# Susceptibility of an Ising chain with long-range couplings: bounds proved in Lean

## Problem

Spins ±1 on the integers have weight exp((19/100) Σ σ(x) σ(y) / |x − y|^(3/2)), summed over the pairs x < y, which is above the critical temperature. The number is the susceptibility: the sum over all x, including x = 0, of the mean of σ(0) σ(x) on the infinite chain.

## Result

The exact value is between 8.022749711574140401463996039476849761237724685 and 8.02274971157414040146399603947684976130026398. The gap is 7.8e-39 of its size. This result is probabilistic: some of the numerical facts use random numbers, and the proof shows that the chance of a false bound passing is at most 10⁻⁹.

## The claim in Lean 4

```lean
import Mathlib

namespace Problem

noncomputable section

def chain (n : ℕ) : Finset ℤ := Finset.Icc (-(n : ℤ)) n

/-- A configuration is given by its set `S` of minus spins. -/
def spin (S : Finset ℤ) (x : ℤ) : ℝ := if x ∈ S then -1 else 1

def coupling (r : ℝ) : ℝ := 19 / 100 / (r * Real.sqrt r)

def weight (n : ℕ) (S : Finset ℤ) : ℝ :=
  Real.exp (∑ x ∈ chain n, ∑ y ∈ chain n,
    if x < y then coupling ((y : ℝ) - x) * spin S x * spin S y else 0)

/-- The susceptibility of `chain n` with free ends, which increases with `n`. -/
def susceptibility (n : ℕ) : ℝ :=
  (∑ S ∈ (chain n).powerset, spin S 0 * (∑ x ∈ chain n, spin S x) * weight n S)
    / ∑ S ∈ (chain n).powerset, weight n S

end

end Problem

noncomputable def value : ℝ :=
  ⨆ n : ℕ, Problem.susceptibility n

def Lower (b : ℝ) : Prop := b ≤ value

def Upper (b : ℝ) : Prop := value ≤ b
```

## Numerical facts

The proof assumes some finite numerical facts, as the proposition `Facts`, with their definitions in the namespace `Numerics`. They were checked in ball arithmetic by a generated program, which isn't shown.

Some assertions are random. `Passes d` says that those hold for a draw `d` of independent uniform numbers, whose law is `Chance.law`. Of them, `Facts` says only that they hold with probability above 10⁻⁹.

## Proof

These are the proof's source modules, each compiled separately. Generated modules, and some other modules and declarations, are left out, often including the final theorem. Some of these lemmas weren't needed in the end, and some belong to baselines or tests with numerical facts of their own. Only the facts behind the result above were checked. Comments that start with `-->` or `/->` are Lean's own output: what is new in the first goal and its hypotheses before the next tactic, apart from very long entries. In them, … is a subterm that hasn't changed since that goal or hypothesis was last shown.

```lean
section -- Fock.Space
/-! The Fock space of `j` modes.  A vector is any function of the list of occupations, last (softest) mode first.
Inner products and operators take a cutoff `d` on the occupations, so all sums are finite. -/
namespace Fock
open Finset Filter Topology

noncomputable section

abbrev Vec := List ℕ → ℝ
abbrev Form := Vec →ₗ[ℝ] Vec →ₗ[ℝ] ℝ

/-- The component in which the last mode has occupation `n`. -/
def sl (n : ℕ) : Vec →ₗ[ℝ] Vec := .funLeft ℝ ℝ (n :: ·)

def glue : (ℕ → Vec) →ₗ[ℝ] Vec where
  toFun f a := f (a.headD 0) a.tail
  map_add' _ _ := rfl
  map_smul' _ _ := rfl

def vac (j : ℕ) : Vec →ₗ[ℝ] ℝ := .proj (List.replicate j 0)

def dot (d : ℕ) : ℕ → Form
  | 0 => (LinearMap.mul ℝ ℝ).compl₁₂ (vac 0) (vac 0)
  | j + 1 => ∑ n ∈ range (d + 1), (dot d j).compl₁₂ (sl n) (sl n)

def nrm (d j : ℕ) (x : Vec) : ℝ := √(dot d j x x)

/-- The part of `dot d (j + 1)` in which mode `j` is occupied. -/
def shell (d j : ℕ) : Form := ∑ n ∈ range d, (dot d j).compl₁₂ (sl (n + 1)) (sl (n + 1))

/-- `dot` with weight `v k` on the states whose last occupied mode is `k`, and weight `0` on the vacuum. -/
def wdot (d : ℕ) (v : ℕ → ℝ) : ℕ → Form
  | 0 => 0
  | j + 1 => (wdot d v j).compl₁₂ (sl 0) (sl 0) + v j • shell d j

/-- The tensor product of the matrices `O k`, `k < j`.  The cutoff applies to the argument only. -/
def act (d : ℕ) (O : ℕ → ℕ → ℕ → ℝ) : ℕ → Vec →ₗ[ℝ] Vec
  | 0 => .id
  | j + 1 => glue ∘ₗ .pi fun n => ∑ m ∈ range (d + 1), O j n m • act d O j ∘ₗ sl m

variable {d d' j n : ℕ} {x y : Vec} {v v' : ℕ → ℝ} {O O' O'' : ℕ → ℕ → ℕ → ℝ} {a b c : ℝ}

@[simp] theorem sl_glue (f : ℕ → Vec) : sl n (glue f) = f n := rfl

theorem vac_succ : vac (j + 1) x = vac j (sl 0 x) := rfl

theorem dot_zero : dot d 0 x y = vac 0 x * vac 0 y := rfl

theorem dot_succ : dot d (j + 1) x y = ∑ n ∈ range (d + 1), dot d j (sl n x) (sl n y) := by simp [dot]

theorem shell_apply : shell d j x y = ∑ n ∈ range d, dot d j (sl (n + 1) x) (sl (n + 1) y) := by simp [shell]

theorem dot_succ' : dot d (j + 1) x y = dot d j (sl 0 x) (sl 0 y) + shell d j x y := by
  rw [dot_succ, sum_range_succ', shell_apply, add_comm]

@[simp] theorem wdot_zero : wdot d v 0 x y = 0 := rfl

theorem wdot_succ : wdot d v (j + 1) x y = wdot d v j (sl 0 x) (sl 0 y) + v j * shell d j x y := rfl

@[simp] theorem act_zero : act d O 0 y = y := rfl

theorem sl_act : sl n (act d O (j + 1) y) = ∑ m ∈ range (d + 1), O j n m • act d O j (sl m y) := by simp [act]

theorem dot_act_succ : dot d (j + 1) x (act d' O (j + 1) y) =
    ∑ n ∈ range (d + 1), ∑ m ∈ range (d' + 1), O j n m * dot d j (sl n x) (act d' O j (sl m y)) := by
  simp [dot_succ, sl_act]

theorem dot_comm (x y : Vec) : dot d j x y = dot d j y x := by
  induction j generalizing x y with
  --> ⊢ ((dot d 0) x) y = ((dot d 0) y) x
  | zero => exact mul_comm _ _
  --> ih : ∀ (x y : Vec), ((dot d j) x) y = ((dot d j) y) x
  --> ⊢ ((dot d (j + 1)) x) y = ((dot d (j + 1)) y) x
  | succ j ih => simp only [dot_succ, ih (sl _ x)]

theorem shell_comm (x y : Vec) : shell d j x y = shell d j y x := by simp only [shell_apply, dot_comm (sl _ x)]

theorem wdot_comm (x y : Vec) : wdot d v j x y = wdot d v j y x := by
  induction j generalizing x y with
  --> ⊢ ((wdot d v 0) x) y = ((wdot d v 0) y) x
  | zero => rfl
  --> ih : ∀ (x y : Vec), ((wdot d v j) x) y = ((wdot d v j) y) x
  --> ⊢ ((wdot d v (j + 1)) x) y = ((wdot d v (j + 1)) y) x
  | succ j ih => rw [wdot_succ, wdot_succ, ih, shell_comm]

theorem dot_nonneg (d j : ℕ) (x : Vec) : 0 ≤ dot d j x x := by
  induction j generalizing x with
  --> ⊢ 0 ≤ ((dot d 0) x) x
  | zero => exact mul_self_nonneg _
  --> ih : ∀ (x : Vec), 0 ≤ ((dot d j) x) x  ⊢ 0 ≤ ((dot d (j + 1)) x) x
  | succ j ih => rw [dot_succ]; /-> ⊢ 0 ≤ ∑ n ∈ range (d + 1), ((dot d j) ((sl n) x)) ((sl n) x) -/ exact sum_nonneg fun _ _ => ih _

theorem shell_nonneg (d j : ℕ) (x : Vec) : 0 ≤ shell d j x x := by
  rw [shell_apply]; /-> ⊢ 0 ≤ ∑ n ∈ range d, ((dot d j) ((sl (n + 1)) x)) ((sl (n + 1)) x) -/ exact sum_nonneg fun _ _ => dot_nonneg _ _ _

theorem dot_mono (j : ℕ) (x : Vec) : Monotone (dot · j x x) := fun d d' e => by
  --> ⊢ (fun x_1 => ((dot x_1 j) x) x) d ≤ (fun x_1 => ((dot x_1 j) x) x) d'
  induction j generalizing x with
  --> ⊢ (fun x_1 => ((dot x_1 0) x) x) d ≤ (fun x_1 => ((dot x_1 0) x) x) d'
  | zero => exact le_rfl
  | succ j ih =>
    --> ih : ∀ (x : Vec), (fun x_1 => ((dot x_1 j) x) x) d ≤ (fun x_1 => ((dot x_1 j) x) x) d'
    --> ⊢ (fun x_1 => ((dot x_1 (j + 1)) x) x) d ≤ (fun x_1 => ((dot x_1 (j + 1)) x) x) d'
    simp only [dot_succ]
    --> ⊢ ∑ n ∈ range (d + 1), ((dot d j) ((sl n) x)) ((sl n) x) ≤ ∑ n ∈ range (d' + 1), ((dot d' j) ((sl n) x)) ((sl n) x)
    exact (sum_le_sum fun _ _ => ih _).trans
      (sum_le_sum_of_subset_of_nonneg (by gcongr) fun _ _ _ => dot_nonneg _ _ _)

theorem nrm_nonneg (d j : ℕ) (x : Vec) : 0 ≤ nrm d j x := Real.sqrt_nonneg _

theorem nrm_sq (d j : ℕ) (x : Vec) : nrm d j x ^ 2 = dot d j x x := Real.sq_sqrt (dot_nonneg _ _ _)

theorem nrm_sl_le : nrm d j (sl 0 x) ≤ nrm d (j + 1) x := Real.sqrt_le_sqrt (by simp [dot_succ', shell_nonneg])

theorem abs_le_of_quad (h : ∀ t, 0 ≤ a * (t * t) + 2 * b * t + c) : |b| ≤ √a * √c := by
  rw [← Real.sqrt_mul' _ (by simpa using h 0)]
  --> ⊢ |b| ≤ √(a * c)
  have := discrim_le_zero h
  --> this : discrim a (2 * b) c ≤ 0
  exact Real.abs_le_sqrt (by unfold discrim at this; /-> this : (2 * b) ^ 2 - 4 * a * c ≤ 0  ⊢ b ^ 2 ≤ a * c -/ linarith)

theorem abs_le_of_dom {B : Form} (K : Form) (s : B y x = B x y) (h : ∀ x, |B x x| ≤ K x x) :
    |B x y| ≤ √(K x x) * √(K y y) := abs_le_of_quad fun t => by
  --> ⊢ 0 ≤ (K x) x * (t * t) + 2 * (B x) y * t + (K y) y
  have a := neg_le_of_abs_le (h (t • x + y))
  --> a : -(K (t • x + y)) (t • x + y) ≤ (B (t • x + y)) (t • x + y)
  have b := le_of_abs_le (h (t • x - y))
  --> b : (B (t • x - y)) (t • x - y) ≤ (K (t • x - y)) (t • x - y)
  simp only [map_add, map_sub, map_smul, LinearMap.add_apply, LinearMap.sub_apply, LinearMap.smul_apply,
    smul_eq_mul, s] at a b
  --> a : -(t * (t * (K x) x + (K y) x) + (t * (K x) y + (K y) y)) ≤ t * (t * (B x) x + (B x) y) + (t * (B x) y + (B y) y)
  --> b : t * (t * (B x) x - (B x) y) - (t * (B x) y - (B y) y) ≤ t * (t * (K x) x - (K y) x) - (t * (K x) y - (K y) y)
  linarith

theorem abs_dot_le (d j : ℕ) (x y : Vec) : |dot d j x y| ≤ nrm d j x * nrm d j y :=
  abs_le_of_dom _ (dot_comm _ _) fun _ => (abs_of_nonneg (dot_nonneg _ _ _)).le

theorem abs_dot_le_wdot (hv : ∀ k < j, 0 < v k) (hx : vac j x = 0) :
    |dot d j x y| ≤ √(wdot d v j x x) * √(wdot d v⁻¹ j y y) := abs_le_of_quad fun t => by
  --> ⊢ 0 ≤ ((wdot d v j) x) x * (t * t) + 2 * ((dot d j) x) y * t + ((wdot d v⁻¹ j) y) y
  induction j generalizing x y with
  --> hv : ∀ k < 0, 0 < v k;  hx : (vac 0) x = 0
  --> ⊢ 0 ≤ ((wdot d v 0) x) x * (t * t) + 2 * ((dot d 0) x) y * t + ((wdot d v⁻¹ 0) y) y
  | zero => simp [dot_zero, hx]
  | succ j ih =>
    --> ih : ∀ {x y : Vec}, (∀ k < j, 0 < v k) → (vac j) x = 0 → 0 ≤ ((wdot d v j) x) x * (t * t) + 2 * ((dot d j) x) y * t + ((wdot d v⁻¹ j) y) y
    --> hv : ∀ k < j + 1, 0 < v k;  hx : (vac (j + 1)) x = 0
    --> ⊢ 0 ≤ ((wdot d v (j + 1)) x) x * (t * t) + 2 * ((dot d (j + 1)) x) y * t + ((wdot d v⁻¹ (j + 1)) y) y
    obtain ⟨hv, p⟩ := Nat.forall_lt_succ_right.1 hv
    --> hv : ∀ m < j, 0 < v m;  p : 0 < v j
    refine (add_nonneg (ih (x := sl 0 x) (y := sl 0 y) hv hx)
      (div_nonneg (shell_nonneg d j ((t * v j) • x + y)) p.le)).trans_eq ?_
    --> ⊢ ((wdot d v j) ((sl 0) x)) ((sl 0) x) * (t * t) + 2 * ((dot d j) ((sl 0) x)) ((sl 0) y) * t + ((wdot d v⁻¹ j) ((sl 0) y)) ((sl 0) y) + ((shell d j) ((t * v j) • x + y)) ((t * v j) • x + y) / v j = …
    simp [wdot_succ, dot_succ', shell_comm y x]
    --> ⊢ … + (t * v j * (t * v j * ((shell d j) x) x + ((shell d j) x) y) + (t * v j * ((shell d j) x) y + ((shell d j) y) y)) / v j = (((wdot d v j) ((sl 0) x)) ((sl 0) x) + v j * ((shell d j) x) x) * (t * t) + 2 * (((dot d j) ((sl 0) x)) ((sl 0) y) + ((shell d j) x) y) * t + (((wdot d v⁻¹ j) ((sl 0) y)) ((sl 0) y) + (v j)⁻¹ * ((shell d j) y) y)
    field_simp; /-> ⊢ (t * (… * t + …) + …) * v j + … = t * v j * (t * … + …) + (… * v j + ((shell d j) y) y) -/ ring

theorem wdot_le (h : ∀ k < j, a * v k + c ≤ b * v' k) (d : ℕ) (x : Vec) :
    a * wdot d v j x x + c * (dot d j x x - vac j x ^ 2) ≤ b * wdot d v' j x x := by
  induction j generalizing x with
  --> h : ∀ k < 0, a * v k + c ≤ b * v' k
  --> ⊢ a * ((wdot d v 0) x) x + c * (((dot d 0) x) x - (vac 0) x ^ 2) ≤ b * ((wdot d v' 0) x) x
  | zero => simp [dot_zero, sq]
  | succ j ih =>
    --> ih : (∀ k < j, a * v k + c ≤ b * v' k) → ∀ (x : Vec), a * ((wdot d v j) x) x + c * (((dot d j) x) x - (vac j) x ^ 2) ≤ b * ((wdot d v' j) x) x
    --> h : ∀ k < j + 1, a * v k + c ≤ b * v' k
    --> ⊢ a * ((wdot d v (j + 1)) x) x + c * (((dot d (j + 1)) x) x - (vac (j + 1)) x ^ 2) ≤ b * ((wdot d v' (j + 1)) x) x
    rw [Nat.forall_lt_succ_right] at h
    --> h : (∀ m < j, a * v m + c ≤ b * v' m) ∧ a * v j + c ≤ b * v' j
    rw [wdot_succ, wdot_succ, dot_succ', vac_succ]
    --> ⊢ a * (((wdot d v j) ((sl 0) x)) ((sl 0) x) + v j * ((shell d j) x) x) + c * (((dot d j) ((sl 0) x)) ((sl 0) x) + ((shell d j) x) x - (vac j) ((sl 0) x) ^ 2) ≤ b * (((wdot d v' j) ((sl 0) x)) ((sl 0) x) + v' j * ((shell d j) x) x)
    linarith [ih h.1 (sl 0 x), mul_le_mul_of_nonneg_right h.2 (shell_nonneg d j x)]

theorem wdot_mono (h : ∀ k < j, v k ≤ v' k) : wdot d v j x x ≤ wdot d v' j x x := by
  simpa using wdot_le (a := 1) (b := 1) (c := 0) (by simpa using h) d x

/-- `ψ j` is the part of `ψ M` in which the modes from `j` on are empty. -/
def Tower (M : ℕ) (ψ : ℕ → Vec) : Prop := ∀ j < M, sl 0 (ψ (j + 1)) = ψ j

theorem Tower.wdot_eq {ψ : ℕ → Vec} (h : Tower n ψ) (hj : j ≤ n) :
    wdot d v j (ψ j) (ψ j) = ∑ k ∈ range j, v k * shell d k (ψ (k + 1)) (ψ (k + 1)) := by
  induction j with
  --> hj : 0 ≤ n  ⊢ ((wdot d v 0) (ψ 0)) (ψ 0) = ∑ k ∈ range 0, v k * ((shell d k) (ψ (k + 1))) (ψ (k + 1))
  | zero => rfl
  --> ih : j ≤ n → ((wdot d v j) (ψ j)) (ψ j) = ∑ k ∈ range j, v k * ((shell d k) (ψ (k + 1))) (ψ (k + 1))
  --> hj : j + 1 ≤ n  ⊢ ((wdot d v (j + 1)) (ψ (j + 1))) (ψ (j + 1)) = ∑ k ∈ range (j + 1), …
  | succ j ih => rw [wdot_succ, h j hj, ih (by omega), sum_range_succ]

theorem dot_act_comm (h : ∀ k n m, O k n m = O' k m n) : dot d j x (act d' O j y) = dot d' j y (act d O' j x) := by
  induction j generalizing x y with
  --> ⊢ ((dot d 0) x) ((act d' O 0) y) = ((dot d' 0) y) ((act d O' 0) x)
  | zero => exact mul_comm _ _
  --> ih : ∀ {x y : Vec}, ((dot d j) x) ((act d' O j) y) = ((dot d' j) y) ((act d O' j) x)
  --> ⊢ ((dot d (j + 1)) x) ((act d' O (j + 1)) y) = ((dot d' (j + 1)) y) ((act d O' (j + 1)) x)
  | succ j ih => simp only [dot_act_succ, ih, h]; /-> ⊢ ∑ x_1 ∈ range (d + 1), ∑ x_2 ∈ range (d' + 1), O' j x_2 x_1 * ((dot d' j) ((sl x_2) y)) ((act d O' j) ((sl x_1) x)) = ∑ n ∈ range (d' + 1), ∑ m ∈ range (d + 1), O' j n m * ((dot d' j) ((sl n) y)) ((act d O' j) ((sl m) x)) -/ exact sum_comm

theorem dot_act_nonneg (L : ℕ → ℕ → ℕ → ℝ) (h : ∀ k < j, ∀ n m, HasSum (fun l => L k n l * L k m l) (O k n m)) :
    0 ≤ dot d j x (act d O j x) := by
  induction j generalizing x with
  --> h : ∀ k < 0, ∀ (n m : ℕ), HasSum (fun l => L k n l * L k m l) (O k n m)
  --> ⊢ 0 ≤ ((dot d 0) x) ((act d O 0) x)
  | zero => exact mul_self_nonneg _
  | succ j ih =>
    --> ih : ∀ {x : Vec}, (∀ k < j, ∀ (n m : ℕ), HasSum (fun l => L k n l * L k m l) (O k n m)) → 0 ≤ ((dot d j) x) ((act d O j) x)
    --> h : ∀ k < j + 1, ∀ (n m : ℕ), HasSum (fun l => L k n l * L k m l) (O k n m)
    --> ⊢ 0 ≤ ((dot d (j + 1)) x) ((act d O (j + 1)) x)
    rw [Nat.forall_lt_succ_right] at h
    --> h : (∀ m < j, ∀ (n m_1 : ℕ), HasSum (fun l => L m n l * L m m_1 l) (O m n m_1)) ∧ ∀ (n m : ℕ), HasSum (fun l => L j n l * L j m l) (O j n m)
    rw [dot_act_succ, sum_comm]
    --> ⊢ 0 ≤ ∑ y ∈ range (d + 1), ∑ x_1 ∈ range (d + 1), O j x_1 y * ((dot d j) ((sl x_1) x)) ((act d O j) ((sl y) x))
    refine (hasSum_sum fun m _ => hasSum_sum fun n _ => (h.2 n m).mul_right _).nonneg fun l =>
      (ih (x := ∑ n ∈ range (d + 1), L j n l • sl n x) h.1).trans_eq ?_
    --> l : ℕ
    --> ⊢ ((dot d j) (∑ n ∈ range (d + 1), L j n l • (sl n) x)) ((act d O j) (∑ n ∈ range (d + 1), L j n l • (sl n) x)) = ∑ i ∈ range (d + 1), ∑ i_1 ∈ range (d + 1), L j i_1 l * L j i l * ((dot d j) ((sl i_1) x)) ((act d O j) ((sl i) x))
    simp [mul_sum, mul_assoc, mul_left_comm]

theorem tendsto_range_succ {f : ℕ → ℝ} (h : HasSum f a) : Tendsto (fun d => ∑ l ∈ range (d + 1), f l) atTop (𝓝 a) :=
  h.tendsto_sum_nat.comp (tendsto_add_atTop_nat 1)

theorem tendsto_act_act (h : ∀ k n m, HasSum (fun l => O k n l * O' k l m) (v k * O'' k n m)) :
    Tendsto (fun e => dot d j x (act e O j (act d' O' j y))) atTop
      (𝓝 ((∏ k ∈ range j, v k) * dot d j x (act d' O'' j y))) := by
  induction j generalizing x y with
  --> ⊢ Tendsto (fun e => ((dot d 0) x) ((act e O 0) ((act d' O' 0) y))) atTop (𝓝 ((∏ k ∈ range 0, v k) * ((dot d 0) x) ((act d' O'' 0) y)))
  | zero => simp
  | succ j ih =>
    --> ih : ∀ {x y : Vec}, Tendsto (fun e => ((dot d j) x) ((act e O j) ((act d' O' j) y))) atTop (𝓝 ((∏ k ∈ range j, v k) * ((dot d j) x) ((act d' O'' j) y)))
    --> ⊢ Tendsto (fun e => ((dot d (j + 1)) x) ((act e O (j + 1)) ((act d' O' (j + 1)) y))) atTop (𝓝 ((∏ k ∈ range (j + 1), v k) * ((dot d (j + 1)) x) ((act d' O'' (j + 1)) y)))
    simp only [dot_act_succ, sl_act, map_sum, map_smul, smul_eq_mul, mul_sum, prod_range_succ]
    --> ⊢ Tendsto (fun e => ∑ x_1 ∈ range (d + 1), ∑ x_2 ∈ range (e + 1), ∑ i ∈ range (d' + 1), O j x_1 x_2 * (O' j x_2 i * ((dot d j) ((sl x_1) x)) ((act e O j) ((act d' O' j) ((sl i) y))))) atTop (𝓝 (∑ x_1 ∈ range (d + 1), ∑ i ∈ range (d' + 1), (∏ k ∈ range j, v k) * v j * (O'' j x_1 i * ((dot d j) ((sl x_1) x)) ((act d' O'' j) ((sl i) y)))))
    refine tendsto_finsetSum _ fun n _ => .congr (fun _ => sum_comm) (tendsto_finsetSum _ fun m _ => ?_)
    --> n : ℕ;  x✝¹ : n ∈ range (d + 1);  m : ℕ;  x✝ : m ∈ range (d' + 1)
    --> ⊢ Tendsto (fun x_1 => ∑ y_1 ∈ range (x_1 + 1), O j n y_1 * (O' j y_1 m * ((dot d j) ((sl n) x)) ((act x_1 O j) ((act d' O' j) ((sl m) y))))) atTop (𝓝 ((∏ k ∈ range j, v k) * v j * (O'' j n m * ((dot d j) ((sl n) x)) ((act d' O'' j) ((sl m) y)))))
    convert (tendsto_range_succ (h j n m)).mul (ih (x := sl n x) (y := sl m y)) using 2
    --> ⊢ ∑ y_1 ∈ range (x✝ + 1), O j n y_1 * (O' j y_1 m * ((dot d j) ((sl n) x)) ((act x✝ O j) ((act d' O' j) ((sl m) y)))) = (∑ l ∈ range (x✝ + 1), O j n l * O' j l m) * ((dot d j) ((sl n) x)) ((act x✝ O j) ((act d' O' j) ((sl m) y)))
    · simp only [sum_mul, mul_assoc]
    --> ⊢ (∏ k ∈ range j, v k) * v j * … = v j * O'' j n m * ((∏ k ∈ range j, v k) * ((dot d j) ((sl n) x)) ((act d' O'' j) ((sl m) y)))
    · ring

/-! ### One mode -/

def herm (μ α β : ℝ) (n m : ℕ) : ℝ :=
  ∑ l ∈ range (n + 1), (n.choose l : ℝ) * ((m.choose l : ℝ) * (l.factorial : ℝ) * μ ^ l * α ^ (n - l) * β ^ (m - l))

/-- The matrix of `exp (α a†) μ ^ (a† a) exp (β a)`. -/
def G (μ α β : ℝ) (n m : ℕ) : ℝ := herm μ α β n m / (√(n.factorial : ℝ) * √(m.factorial : ℝ))

variable (μ α β μ' α' β' : ℝ) (n m : ℕ)

theorem herm_zero : herm μ α β 0 m = β ^ m := by simp [herm]

theorem herm_succ : herm μ α β (n + 1) m = α * herm μ α β n m + μ * (m * herm μ α β n (m - 1)) := by
  rw [herm, sum_choose_succ_mul fun l i => m.choose l * l.factorial * μ ^ l * α ^ i * β ^ (m - l)]
  --> ⊢ ∑ i ∈ range (n + 1), ↑(n.choose i) * (↑(m.choose i) * ↑i.factorial * μ ^ i * α ^ (n + 1 - i) * β ^ (m - i)) + ∑ i ∈ range (n + 1), ↑(n.choose i) * (↑(m.choose (i + 1)) * ↑(i + 1).factorial * μ ^ (i + 1) * α ^ (n - i) * β ^ (m - (i + 1))) = …
  simp only [herm, mul_sum]
  --> ⊢ … = ∑ i ∈ range (n + 1), α * (↑(n.choose i) * (↑(m.choose i) * ↑i.factorial * μ ^ i * α ^ (n - i) * β ^ (m - i))) + ∑ i ∈ range (n + 1), μ * (↑m * (↑(n.choose i) * (↑((m - 1).choose i) * ↑i.factorial * μ ^ i * α ^ (n - i) * β ^ (m - 1 - i))))
  congr 1 <;> refine sum_congr rfl fun l hl => ?_
  --> l : ℕ;  hl : l ∈ range (n + 1)
  --> ⊢ ↑(n.choose l) * (↑(m.choose l) * ↑l.factorial * μ ^ l * α ^ (n + 1 - l) * β ^ (m - l)) = α * (↑(n.choose l) * (↑(m.choose l) * ↑l.factorial * μ ^ l * α ^ (n - l) * β ^ (m - l)))
  · rw [Nat.sub_add_comm (mem_range_succ_iff.1 hl)]; /-> ⊢ ↑(n.choose l) * (… * α ^ (n - l + 1) * β ^ (m - l)) = … -/ ring
  --> l : ℕ;  hl : l ∈ range (n + 1)
  --> ⊢ ↑(n.choose l) * (↑(m.choose (l + 1)) * ↑(l + 1).factorial * μ ^ (l + 1) * α ^ (n - l) * β ^ (m - (l + 1))) = μ * (↑m * (↑(n.choose l) * (↑((m - 1).choose l) * ↑l.factorial * μ ^ l * α ^ (n - l) * β ^ (m - 1 - l))))
  obtain _ | m := m
  --> ⊢ ↑(n.choose l) * (↑(Nat.choose 0 (l + 1)) * ↑(l + 1).factorial * μ ^ (l + 1) * α ^ (n - l) * β ^ (0 - (l + 1))) = μ * (↑0 * (↑(n.choose l) * (↑((0 - 1).choose l) * ↑l.factorial * μ ^ l * α ^ (n - l) * β ^ (0 - 1 - l))))
  · simp
  --> ⊢ ↑(n.choose l) * (↑((m + 1).choose (l + 1)) * ↑(l + 1).factorial * μ ^ (l + 1) * α ^ (n - l) * β ^ (m + 1 - (l + 1))) = μ * (↑(m + 1) * (↑(n.choose l) * (↑((m + 1 - 1).choose l) * ↑l.factorial * μ ^ l * α ^ (n - l) * β ^ (m + 1 - 1 - l))))
  have : (m + 1 : ℝ) * m.choose l = (m + 1).choose (l + 1) * (l + 1) := by exact_mod_cast m.add_one_mul_choose_eq l
  push_cast [Nat.factorial_succ, pow_succ]
  --> ⊢ ↑(n.choose l) * (↑((m + 1).choose (l + 1)) * ((↑l + 1) * ↑l.factorial) * (μ ^ l * μ) * α ^ (n - l) * β ^ (m - l)) = μ * ((↑m + 1) * (↑(n.choose l) * (↑(m.choose l) * ↑l.factorial * μ ^ l * α ^ (n - l) * β ^ (m - l))))
  grind

theorem herm_succ' : herm μ α β n (m + 1) = β * herm μ α β n m + μ * (n * herm μ α β (n - 1) m) := by
  induction n generalizing m with
  --> ⊢ herm μ α β 0 (m + 1) = β * herm μ α β 0 m + μ * (↑0 * herm μ α β (0 - 1) m)
  | zero => simp [herm_zero, pow_succ']
  | succ n ih =>
    --> ih : ∀ (m : ℕ), herm μ α β n (m + 1) = β * herm μ α β n m + μ * (↑n * herm μ α β (n - 1) m)
    --> ⊢ herm μ α β (n + 1) (m + 1) = β * herm μ α β (n + 1) m + μ * (↑(n + 1) * herm μ α β (n + 1 - 1) m)
    have a : n * herm μ α β n m = n * herm μ α β (n - 1 + 1) m := by cases n <;> simp
    have b : m * herm μ α β n m = m * herm μ α β n (m - 1 + 1) := by cases m <;> simp
    push_cast [herm_succ, ih] at a b ⊢
    --> a : ↑n * herm μ α β n m = ↑n * (α * herm μ α β (n - 1) m + μ * (↑m * herm μ α β (n - 1) (m - 1)))
    --> b : ↑m * herm μ α β n m = ↑m * (β * herm μ α β n (m - 1) + μ * (↑n * herm μ α β (n - 1) (m - 1)))
    --> ⊢ α * (β * herm μ α β n m + μ * (↑n * herm μ α β (n - 1) m)) + μ * ((↑m + 1) * herm μ α β n m) = β * (α * herm μ α β n m + μ * (↑m * herm μ α β n (m - 1))) + μ * ((↑n + 1) * herm μ α β n m)
    linear_combination μ * (b - a)

theorem herm_comm : herm μ α β n m = herm μ β α m n := by
  induction n generalizing m with
  --> ⊢ herm μ α β 0 m = herm μ β α m 0
  | zero => induction m <;> simp_all [herm_zero, herm_succ, pow_succ']
  --> ih : ∀ (m : ℕ), herm μ α β n m = herm μ β α m n  ⊢ herm μ α β (n + 1) m = herm μ β α m (n + 1)
  | succ n ih => rw [herm_succ, herm_succ', ih, ih]

theorem G_comm : G μ α β n m = G μ β α m n := by rw [G, G, herm_comm, mul_comm]

theorem G_zero : G μ α β 0 m = β ^ m / √m.factorial := by simp [G, herm_zero]

theorem hasSum_herm : HasSum (fun l => herm μ α β n l * herm μ' α' β' l m / l.factorial)
    (Real.exp (β * α') * herm (μ * μ') (α + μ * α') (β' + μ' * β) n m) := by
  have sh {f g : ℕ → ℝ} {a : ℝ} (h : HasSum (fun l => f l * g (l + 1) / l.factorial) a) :
      HasSum (fun l : ℕ => l * f (l - 1) * g l / l.factorial) a := by
    rw [← hasSum_nat_add_iff' 1]
    --> ⊢ HasSum (fun n => ↑(n + 1) * f (n + 1 - 1) * g (n + 1) / ↑(n + 1).factorial) (a - ∑ i ∈ range 1, ↑i * f (i - 1) * g i / ↑i.factorial)
    simpa [Nat.factorial_succ, mul_assoc, mul_div_mul_left _ _ (Nat.cast_add_one_ne_zero (R := ℝ) _)] using h
  have cg {f g : ℕ → ℝ} {a b : ℝ} (h : HasSum f a) (e : ∀ l, g l = f l) (e' : b = a) : HasSum g b := e' ▸ h.congr_fun e
  induction n generalizing m with
  | zero =>
    --> ⊢ HasSum (fun l => herm μ α β 0 l * herm μ' α' β' l m / ↑l.factorial) (Real.exp (β * α') * herm (μ * μ') (α + μ * α') (β' + μ' * β) 0 m)
    simp only [herm_zero]
    --> ⊢ HasSum (fun l => β ^ l * herm μ' α' β' l m / ↑l.factorial) (Real.exp (β * α') * (β' + μ' * β) ^ m)
    induction m with
    | zero =>
      --> ⊢ HasSum (fun l => β ^ l * herm μ' α' β' l 0 / ↑l.factorial) (Real.exp (β * α') * (β' + μ' * β) ^ 0)
      simpa [herm_comm _ _ _ _ 0, herm_zero, mul_pow, Real.exp_eq_exp_ℝ] using
        NormedSpace.expSeries_div_hasSum_exp (β * α')
    | succ m ih =>
      --> ih : HasSum (fun l => β ^ l * herm μ' α' β' l m / ↑l.factorial) (Real.exp (β * α') * (β' + μ' * β) ^ m)
      --> ⊢ HasSum (fun l => β ^ l * herm μ' α' β' l (m + 1) / ↑l.factorial) (Real.exp (β * α') * (β' + μ' * β) ^ (m + 1))
      exact cg ((ih.mul_left β').add ((sh (f := (herm μ' α' β' · m)) (g := (β ^ ·))
        ((ih.mul_left β).congr_fun fun l => by ring)).mul_left μ')) (fun l => by rw [herm_succ']; ring) (by ring)
  | succ n ih =>
    --> ih : ∀ (m : ℕ), HasSum (fun l => herm μ α β n l * herm μ' α' β' l m / ↑l.factorial) (Real.exp (β * α') * herm (μ * μ') (α + μ * α') (β' + μ' * β) n m)
    --> ⊢ HasSum (fun l => herm μ α β (n + 1) l * herm μ' α' β' l m / ↑l.factorial) (Real.exp (β * α') * herm (μ * μ') (α + μ * α') (β' + μ' * β) (n + 1) m)
    exact cg (((ih m).mul_left α).add ((sh (f := herm μ α β n) (g := (herm μ' α' β' · m))
      ((((ih m).mul_left α').add ((ih (m - 1)).mul_left (μ' * m))).congr_fun fun l => by
        --> l : ℕ
        --> ⊢ herm μ α β n l * herm μ' α' β' (l + 1) m / ↑l.factorial = α' * (herm μ α β n l * herm μ' α' β' l m / ↑l.factorial) + μ' * ↑m * (herm μ α β n l * herm μ' α' β' l (m - 1) / ↑l.factorial)
        rw [herm_succ]; ring)).mul_left μ)) (fun l => by rw [herm_succ]; ring) (by rw [herm_succ]; /-> ⊢ Real.exp (β * α') * ((α + μ * α') * herm (μ * μ') (α + μ * α') (β' + μ' * β) n m + μ * μ' * (↑m * herm (μ * μ') (α + μ * α') (β' + μ' * β) n (m - 1))) = α * (Real.exp (β * α') * herm (μ * μ') (α + μ * α') (β' + μ' * β) n m) + μ * (α' * (Real.exp (β * α') * herm (μ * μ') (α + μ * α') (β' + μ' * β) n m) + μ' * ↑m * (Real.exp (β * α') * herm (μ * μ') (α + μ * α') (β' + μ' * β) n (m - 1))) -/ ring)

theorem hasSum_G : HasSum (fun l => G μ α β n l * G μ' α' β' l m)
    (Real.exp (β * α') * G (μ * μ') (α + μ * α') (β' + μ' * β) n m) := by
  rw [G, ← mul_div_assoc]
  --> ⊢ HasSum … (Real.exp (β * α') * herm (μ * μ') (α + μ * α') (β' + μ' * β) n m / (√↑n.factorial * √↑m.factorial))
  refine ((hasSum_herm ..).div_const _).congr_fun fun l => ?_
  --> l : ℕ
  --> ⊢ G μ α β n l * G μ' α' β' l m = herm μ α β n l * herm μ' α' β' l m / ↑l.factorial / (√↑n.factorial * √↑m.factorial)
  rw [← Real.sq_sqrt l.factorial.cast_nonneg, G, G]; /-> ⊢ herm μ α β n l / (√↑n.factorial * √↑l.factorial) * (herm μ' α' β' l m / (√↑l.factorial * √↑m.factorial)) = herm μ α β n l * herm μ' α' β' l m / √↑l.factorial ^ 2 / (√↑n.factorial * √↑m.factorial) -/ ring

theorem sqrt_factorial_succ : √(n + 1).factorial = √(n + 1) * √n.factorial := by simp [Nat.factorial_succ]

theorem G_succ_zero : √(n + 1) * G μ α β (n + 1) 0 = α * G μ α β n 0 := by
  simp [G, herm_succ, sqrt_factorial_succ]; /-> ⊢ √(↑n + 1) * (α * herm μ α β n 0 / (√(↑n + 1) * √↑n.factorial)) = α * (herm μ α β n 0 / √↑n.factorial) -/ field_simp

theorem G_succ_succ :
    √(n + 1) * G μ α β (n + 1) (m + 1) = α * G μ α β n (m + 1) + μ * √(m + 1) * G μ α β n m := by
  push_cast [G, herm_succ, sqrt_factorial_succ]
  --> ⊢ √(↑n + 1) * ((α * herm μ α β n (m + 1) + μ * ((↑m + 1) * herm μ α β n m)) / (√(↑n + 1) * √↑n.factorial * (√(↑m + 1) * √↑m.factorial))) = α * (herm μ α β n (m + 1) / (√↑n.factorial * (√(↑m + 1) * √↑m.factorial))) + μ * √(↑m + 1) * (herm μ α β n m / (√↑n.factorial * √↑m.factorial))
  field_simp
  --> ⊢ α * herm μ α β n (m + 1) + μ * (↑m + 1) * herm μ α β n m = α * herm μ α β n (m + 1) + μ * herm μ α β n m * √(↑m + 1) ^ 2
  rw [Real.sq_sqrt (by positivity)]; /-> ⊢ … = α * herm μ α β n (m + 1) + μ * herm μ α β n m * (↑m + 1) -/ ring

theorem G_one : G 1 0 0 n m = if n = m then 1 else 0 := by
  induction n generalizing m with
  --> ⊢ G 1 0 0 0 m = if 0 = m then 1 else 0
  | zero => cases m <;> simp [G_zero]
  | succ n ih =>
    --> ih : ∀ (m : ℕ), G 1 0 0 n m = if n = m then 1 else 0
    --> ⊢ G 1 0 0 (n + 1) m = if n + 1 = m then 1 else 0
    apply mul_left_cancel₀ (show √(n + 1) ≠ 0 by positivity)
    --> ⊢ √(↑n + 1) * G 1 0 0 (n + 1) m = √(↑n + 1) * if n + 1 = m then 1 else 0
    cases m <;> simp +contextual [G_succ_zero, G_succ_succ, ih]

end

end Fock
end

section -- Ising.Defs
/-! Real-space Ising model: definitions only.  A configuration on `Λ` is its set `S ⊆ Λ` of minus spins.
A translation-invariant coupling is `J : ℕ → ℝ`, where `J n` acts at distance `n + 1`. -/
namespace Ising
open Finset Problem Filter

noncomputable section

def energy (Λ : Finset ℤ) (K : ℤ → ℤ → ℝ) (h : ℤ → ℝ) (S : Finset ℤ) : ℝ :=
  ∑ x ∈ Λ, ∑ y ∈ Λ, K x y / 2 * (spin S x * spin S y) + ∑ x ∈ Λ, h x * spin S x

def Z (Λ : Finset ℤ) (K : ℤ → ℤ → ℝ) (h : ℤ → ℝ) : ℝ :=
  ∑ S ∈ Λ.powerset, Real.exp (energy Λ K h S)

def avg (Λ : Finset ℤ) (K : ℤ → ℤ → ℝ) (h : ℤ → ℝ) (f : Finset ℤ → ℝ) : ℝ :=
  (∑ S ∈ Λ.powerset, f S * Real.exp (energy Λ K h S)) / Z Λ K h

def cov (Λ : Finset ℤ) (K : ℤ → ℤ → ℝ) (h : ℤ → ℝ) (x y : ℤ) : ℝ :=
  avg Λ K h (fun S => spin S x * spin S y) - avg Λ K h (spin · x) * avg Λ K h (spin · y)

def kern (J : ℕ → ℝ) (x y : ℤ) : ℝ := if x = y then 0 else J ((y - x).natAbs - 1)

def Jtrue (n : ℕ) : ℝ := coupling (n + 1)

def seg (N : ℕ) : Finset ℤ := Ico 0 (N : ℤ)

/-- The partition function of `N` consecutive sites with free ends in the uniform field `h`. -/
def ZN (J : ℕ → ℝ) (N : ℕ) (h : ℝ) : ℝ := Z (seg N) (kern J) fun _ => h

/-- The variance of the total magnetization of `N` consecutive sites in zero field. -/
def varM (J : ℕ → ℝ) (N : ℕ) : ℝ :=
  avg (seg N) (kern J) (fun _ => 0) fun S => (∑ x ∈ seg N, spin S x) ^ 2

def limAvg (J : ℕ → ℝ) (h : ℝ) (f : Finset ℤ → ℝ) : ℝ :=
  limUnder atTop fun Λ : Finset ℤ => avg Λ (kern J) (fun _ => h) f

def mag (J : ℕ → ℝ) (h : ℝ) : ℝ := limAvg J h (spin · 0)

def two (J : ℕ → ℝ) (h : ℝ) (y : ℤ) : ℝ := limAvg J h fun S => spin S 0 * spin S y

def chi (J : ℕ → ℝ) : ℝ := ∑' y : ℤ, two J 0 y

/-- Ferromagnetic, and at most slightly stronger than `Jtrue`. -/
structure Weak (J : ℕ → ℝ) : Prop where
  nonneg : ∀ n, 0 ≤ J n
  le0 : J 0 ≤ 0.1901
  le1 : J 1 ≤ 0.0672
  le2 : J 2 ≤ 0.0366
  le3 : J 3 ≤ 0.0238
  tail : ∀ N, ∑ n ∈ range N, J (n + 4) ≤ 0.1792

/-- Reflection positivity: both Hankel matrices of `c` are positive semidefinite. -/
def Hankel (c : ℕ → ℝ) : Prop :=
  ∀ e ≤ 1, ∀ (n : ℕ) (a : ℕ → ℝ), 0 ≤ ∑ i ∈ range n, ∑ j ∈ range n, a i * a j * c (i + j + e)

/-- The generating function of a coupling. -/
def gen (J : ℕ → ℝ) (x : ℝ) : ℝ := ∑' n, J n * x ^ n

end

end Ising
end

section -- Ising.Basic
/-! Elementary facts about `spin`, `Z`, `avg`, `kern`, and the cone argument behind GKS and reflection positivity. -/
namespace Ising
open Finset Problem Filter Topology
open scoped symmDiff

variable {Λ : Finset ℤ} {K : ℤ → ℤ → ℝ} {h : ℤ → ℝ} {f g : Finset ℤ → ℝ} {J : ℕ → ℝ}

@[simp] theorem spin_mul_self (S : Finset ℤ) (x : ℤ) : spin S x * spin S x = 1 := by
  unfold spin; /-> ⊢ ((if x ∈ S then -1 else 1) * if x ∈ S then -1 else 1) = 1 -/ split_ifs <;> norm_num

@[simp] theorem abs_spin (S : Finset ℤ) (x : ℤ) : |spin S x| = 1 := by
  unfold spin; /-> ⊢ |if x ∈ S then -1 else 1| = 1 -/ split_ifs <;> norm_num

theorem spin_congr {S T : Finset ℤ} {x y : ℤ} (e : x ∈ S ↔ y ∈ T) : spin S x = spin T y := by
  simp only [spin, e]

theorem spin_symmDiff (S T : Finset ℤ) (x : ℤ) : spin (S ∆ T) x = spin S x * spin T x := by
  by_cases a : x ∈ S <;> by_cases b : x ∈ T <;> simp [spin, mem_symmDiff, a, b]

theorem sum_symmDiff {M : Type*} [AddCommMonoid M] {T : Finset ℤ} (hT : T ⊆ Λ) (F : Finset ℤ → M) :
    ∑ S ∈ Λ.powerset, F (S ∆ T) = ∑ S ∈ Λ.powerset, F S := by
  have m : ∀ S ∈ Λ.powerset, S ∆ T ∈ Λ.powerset := fun S hS =>
    mem_powerset.2 (symmDiff_subset_union.trans (union_subset (mem_powerset.1 hS) hT))
  exact sum_nbij' (· ∆ T) (· ∆ T) m m (by simp) (by simp) (by simp)

theorem sum_powerset_union {M : Type*} [AddCommMonoid M] {A B : Finset ℤ} (d : Disjoint A B)
    (F : Finset ℤ → M) :
    ∑ S ∈ (A ∪ B).powerset, F S = ∑ S ∈ A.powerset, ∑ T ∈ B.powerset, F (S ∪ T) := by
  induction A using Finset.induction_on generalizing F with
  --> d : Disjoint ∅ B  ⊢ ∑ S ∈ (∅ ∪ B).powerset, F S = ∑ S ∈ ∅.powerset, ∑ T ∈ B.powerset, F (S ∪ T)
  | empty => simp
  | insert a A ha ih =>
    --> a : ℤ;  ha : a ∉ A
    --> ih : Disjoint A B → ∀ (F : Finset ℤ → M), ∑ S ∈ (A ∪ B).powerset, F S = ∑ S ∈ A.powerset, ∑ T ∈ B.powerset, F (S ∪ T)
    --> d : Disjoint (insert a A) B
    --> ⊢ ∑ S ∈ (insert a A ∪ B).powerset, F S = ∑ S ∈ (insert a A).powerset, ∑ T ∈ B.powerset, F (S ∪ T)
    rw [disjoint_insert_left] at d
    --> d : a ∉ B ∧ Disjoint A B
    rw [insert_union, sum_powerset_insert (by simp [ha, d.1]), sum_powerset_insert ha, ih d.2, ih d.2]
    --> ⊢ ∑ S ∈ A.powerset, ∑ T ∈ B.powerset, F (S ∪ T) + ∑ S ∈ A.powerset, ∑ T ∈ B.powerset, F (insert a (S ∪ T)) = ∑ t ∈ A.powerset, ∑ T ∈ B.powerset, F (t ∪ T) + ∑ t ∈ A.powerset, ∑ T ∈ B.powerset, F (insert a t ∪ T)
    simp only [insert_union]

theorem sum_powerset_image {α M : Type*} [DecidableEq α] [AddCommMonoid M] {e : α → ℤ}
    (he : Function.Injective e) (A : Finset α) (F : Finset ℤ → M) :
    ∑ S ∈ (A.image e).powerset, F S = ∑ S ∈ A.powerset, F (S.image e) := by
  induction A using Finset.induction_on generalizing F with
  --> ⊢ ∑ S ∈ (image e ∅).powerset, F S = ∑ S ∈ ∅.powerset, F (image e S)
  | empty => simp
  | insert a A ha ih =>
    --> a : α;  ha : a ∉ A
    --> ih : ∀ (F : Finset ℤ → M), ∑ S ∈ (image e A).powerset, F S = ∑ S ∈ A.powerset, F (image e S)
    --> ⊢ ∑ S ∈ (image e (insert a A)).powerset, F S = ∑ S ∈ (insert a A).powerset, F (image e S)
    rw [image_insert, sum_powerset_insert (by rwa [he.mem_finset_image]), sum_powerset_insert ha, ih, ih]
    --> ⊢ ∑ S ∈ A.powerset, F (image e S) + ∑ S ∈ A.powerset, F (insert (e a) (image e S)) = ∑ t ∈ A.powerset, F (image e t) + ∑ t ∈ A.powerset, F (image e (insert a t))
    simp only [image_insert]

theorem energy_congr {S T : Finset ℤ} (e : ∀ x ∈ Λ, spin S x = spin T x) :
    energy Λ K h S = energy Λ K h T := by
  unfold energy
  --> ⊢ ∑ x ∈ Λ, ∑ y ∈ Λ, K x y / 2 * (spin S x * spin S y) + ∑ x ∈ Λ, h x * spin S x = ∑ x ∈ Λ, ∑ y ∈ Λ, K x y / 2 * (spin T x * spin T y) + ∑ x ∈ Λ, h x * spin T x
  congr 1
  --> ⊢ ∑ x ∈ Λ, ∑ y ∈ Λ, K x y / 2 * (spin S x * spin S y) = ∑ x ∈ Λ, ∑ y ∈ Λ, K x y / 2 * (spin T x * spin T y)
  · exact sum_congr rfl fun x hx => sum_congr rfl fun y hy => by rw [e x hx, e y hy]
  --> ⊢ ∑ x ∈ Λ, h x * spin S x = ∑ x ∈ Λ, h x * spin T x
  · exact sum_congr rfl fun x hx => by rw [e x hx]

theorem Z_pos (Λ : Finset ℤ) (K : ℤ → ℤ → ℝ) (h : ℤ → ℝ) : 0 < Z Λ K h :=
  sum_pos (fun _ _ => Real.exp_pos _) Λ.powerset_nonempty

theorem ZN_pos (J : ℕ → ℝ) (N : ℕ) (h : ℝ) : 0 < ZN J N h := Z_pos _ _ _

@[simp] theorem avg_const (c : ℝ) : avg Λ K h (fun _ => c) = c := by
  rw [avg, ← mul_sum]; /-> ⊢ (c * ∑ i ∈ Λ.powerset, Real.exp (energy Λ K h i)) / Z Λ K h = c -/ exact mul_div_cancel_right₀ _ (Z_pos Λ K h).ne'

theorem avg_add : avg Λ K h (fun S => f S + g S) = avg Λ K h f + avg Λ K h g := by
  simp only [avg, add_mul, sum_add_distrib, add_div]

theorem avg_sub : avg Λ K h (fun S => f S - g S) = avg Λ K h f - avg Λ K h g := by
  simp only [avg, sub_mul, sum_sub_distrib, sub_div]

theorem avg_const_mul (c : ℝ) : avg Λ K h (fun S => c * f S) = c * avg Λ K h f := by
  simp only [avg, mul_assoc, ← mul_sum, mul_div_assoc]

theorem avg_sum {ι : Type*} (s : Finset ι) (F : ι → Finset ℤ → ℝ) :
    avg Λ K h (fun S => ∑ i ∈ s, F i S) = ∑ i ∈ s, avg Λ K h (F i) := by
  simp only [avg, sum_mul, ← sum_div]; /-> ⊢ (∑ x ∈ Λ.powerset, ∑ i ∈ s, F i x * Real.exp (energy Λ K h x)) / Z Λ K h = (∑ i ∈ s, ∑ S ∈ Λ.powerset, F i S * Real.exp (energy Λ K h S)) / Z Λ K h -/ rw [sum_comm]

theorem avg_mono (e : ∀ S ⊆ Λ, f S ≤ g S) : avg Λ K h f ≤ avg Λ K h g :=
  div_le_div_of_nonneg_right (sum_le_sum fun S hS =>
    mul_le_mul_of_nonneg_right (e S (mem_powerset.1 hS)) (Real.exp_pos _).le) (Z_pos _ _ _).le

theorem avg_congr (e : ∀ S ⊆ Λ, f S = g S) : avg Λ K h f = avg Λ K h g :=
  le_antisymm (avg_mono fun S hS => (e S hS).le) (avg_mono fun S hS => (e S hS).ge)

theorem abs_avg_le {c : ℝ} (e : ∀ S, |f S| ≤ c) : |avg Λ K h f| ≤ c :=
  abs_le.2 ⟨(avg_const _).ge.trans (avg_mono fun S _ => (abs_le.1 (e S)).1),
    (avg_mono fun S _ => (abs_le.1 (e S)).2).trans (avg_const _).le⟩

theorem avg_image {e : ℤ → ℤ} (he : Function.Injective e) :
    avg (Λ.image e) K h f = avg Λ (fun x y => K (e x) (e y)) (fun x => h (e x)) fun S => f (S.image e) := by
  have (S : Finset ℤ) (x : ℤ) : spin (S.image e) (e x) = spin S x := spin_congr he.mem_finset_image
  simp only [avg, Z, sum_powerset_image he, energy, sum_image he.injOn, this]

/-- The Gibbs-Bogoliubov inequality. -/
theorem log_Z_sub_le (Λ : Finset ℤ) (K K' : ℤ → ℤ → ℝ) (h h' : ℤ → ℝ) :
    Real.log (Z Λ K h) - Real.log (Z Λ K' h') ≤ avg Λ K h fun S => energy Λ K h S - energy Λ K' h' S := by
  set c := Real.log (Z Λ K h) - Real.log (Z Λ K' h') with hc
  --> ⊢ c ≤ avg Λ K h fun S => energy Λ K h S - energy Λ K' h' S
  have p := Z_pos Λ K h
  --> p : 0 < Z Λ K h
  have p' := Z_pos Λ K' h'
  --> p' : 0 < Z Λ K' h'
  have a : avg Λ K h (fun S => Real.exp (c - (energy Λ K h S - energy Λ K' h' S))) = 1 := by
    have (S : Finset ℤ) : Real.exp (c - (energy Λ K h S - energy Λ K' h' S)) * Real.exp (energy Λ K h S)
        = Real.exp c * Real.exp (energy Λ K' h' S) := by
      rw [← Real.exp_add, ← Real.exp_add]; congr 1; /-> ⊢ c - (energy Λ K h S - energy Λ K' h' S) + energy Λ K h S = c + energy Λ K' h' S -/ ring
    simp only [avg, this, ← mul_sum]
    --> ⊢ (Real.exp c * ∑ i ∈ Λ.powerset, Real.exp (energy Λ K' h' i)) / Z Λ K h = 1
    rw [← Z, hc, Real.exp_sub, Real.exp_log p, Real.exp_log p']
    --> ⊢ Z Λ K h / Z Λ K' h' * Z Λ K' h' / Z Λ K h = 1
    field_simp
  have b := avg_mono (Λ := Λ) (K := K) (h := h) fun S _ =>
    Real.add_one_le_exp (c - (energy Λ K h S - energy Λ K' h' S))
  --> b : (avg Λ K h fun S => c - (energy Λ K h S - energy Λ K' h' S) + 1) ≤ avg Λ K h fun S => Real.exp (c - (energy Λ K h S - energy Λ K' h' S))
  rw [a, avg_add, avg_sub, avg_const, avg_const] at b
  --> b : (c - avg Λ K h fun S => energy Λ K h S - energy Λ K' h' S) + 1 ≤ 1
  linarith

theorem kern_comm (J : ℕ → ℝ) (x y : ℤ) : kern J x y = kern J y x := by
  simp only [kern, eq_comm (a := x), show (y - x).natAbs = (x - y).natAbs by omega]

@[simp] theorem kern_self (J : ℕ → ℝ) (x : ℤ) : kern J x x = 0 := if_pos rfl

@[simp] theorem kern_add (J : ℕ → ℝ) (x y a : ℤ) : kern J (x + a) (y + a) = kern J x y := by
  simp [kern]

theorem kern_eq (J : ℕ → ℝ) {x y : ℤ} (n : ℕ) (e : (y - x).natAbs = n + 1) : kern J x y = J n := by
  rw [kern, if_neg (by omega), e]; /-> ⊢ J (n + 1 - 1) = J n -/ rfl

theorem kern_congr (J : ℕ → ℝ) {x y x' y' : ℤ} (e : (y - x).natAbs = (y' - x').natAbs) :
    kern J x y = kern J x' y' := by
  simp only [kern, e, show x = y ↔ x' = y' by omega]

theorem kern_nonneg (hJ : ∀ n, 0 ≤ J n) (x y : ℤ) : 0 ≤ kern J x y := by
  unfold kern; split_ifs; /-> h✝ : x = y  ⊢ 0 ≤ 0 -/ exacts [le_rfl, hJ _]

theorem hasSum_kern {a : ℝ} (hJ : HasSum J a) (x : ℤ) : HasSum (kern J x) (2 * a) := by
  rw [← (Equiv.addRight x).hasSum_iff, show 2 * a = a + (kern J x ∘ Equiv.addRight x) 0 + a by simp; /-> ⊢ 2 * a = a + a -/ ring]
  --> ⊢ HasSum (kern J x ∘ ⇑(Equiv.addRight x)) (a + (kern J x ∘ ⇑(Equiv.addRight x)) 0 + a)
  apply HasSum.of_add_one_of_neg_add_one <;>
  exact hJ.congr_fun fun n => kern_eq J n (by simp only [Equiv.coe_addRight]; omega)

theorem seg_eq (N : ℕ) : seg N = (range N).image Nat.cast := by
  ext x
  --> x : ℤ  ⊢ x ∈ seg N ↔ x ∈ image Nat.cast (range N)
  simp only [seg, mem_Ico, mem_image, mem_range]
  --> ⊢ 0 ≤ x ∧ x < ↑N ↔ ∃ a < N, ↑a = x
  exact ⟨fun h => ⟨x.toNat, by omega⟩, by rintro ⟨a, h, rfl⟩; /-> a : ℕ;  h : a < N  ⊢ 0 ≤ ↑a ∧ ↑a < ↑N -/ omega⟩

@[simp] theorem card_seg (N : ℕ) : (seg N).card = N := by simp [seg]

section Cone
variable {α : Type*} (s : Finset α) (M : (α → ℝ) → Prop)

/-- Multiplication by `f` preserves the weights that give every member of `M` a nonnegative sum. -/
def Cone (f : α → ℝ) : Prop :=
  ∀ w : α → ℝ, (∀ g, M g → 0 ≤ ∑ a ∈ s, g a * w a) → ∀ g, M g → 0 ≤ ∑ a ∈ s, g a * (f a * w a)

variable {s M} {u v : α → ℝ}

theorem Cone.gen (hu : ∀ g, M g → M fun a => g a * u a) : Cone s M u := fun w hw g hg => by
  --> ⊢ 0 ≤ ∑ a ∈ s, g a * (u a * w a)
  simpa only [mul_assoc] using hw _ (hu g hg)

theorem Cone.const {c : ℝ} (hc : 0 ≤ c) : Cone s M fun _ => c := fun w hw g hg => by
  --> ⊢ 0 ≤ ∑ a ∈ s, g a * ((fun x => c) a * w a)
  simpa only [mul_sum, mul_left_comm c] using mul_nonneg hc (hw g hg)

theorem Cone.add (hu : Cone s M u) (hv : Cone s M v) : Cone s M fun a => u a + v a := fun w hw g hg => by
  --> ⊢ 0 ≤ ∑ a ∈ s, g a * ((fun a => u a + v a) a * w a)
  simpa only [add_mul, mul_add, sum_add_distrib] using add_nonneg (hu w hw g hg) (hv w hw g hg)

theorem Cone.mul (hu : Cone s M u) (hv : Cone s M v) : Cone s M fun a => u a * v a := fun w hw g hg => by
  --> ⊢ 0 ≤ ∑ a ∈ s, g a * ((fun a => u a * v a) a * w a)
  simpa only [mul_assoc] using hu _ (hv w hw) g hg

theorem Cone.sum {ι : Type*} {t : Finset ι} {F : ι → α → ℝ} (hF : ∀ i ∈ t, Cone s M (F i)) :
    Cone s M fun a => ∑ i ∈ t, F i a := fun w hw g hg => by
  --> ⊢ 0 ≤ ∑ a ∈ s, g a * ((fun a => ∑ i ∈ t, F i a) a * w a)
  simp only [sum_mul, mul_sum]
  --> ⊢ 0 ≤ ∑ x ∈ s, ∑ i ∈ t, g x * (F i x * w x)
  rw [sum_comm]
  --> ⊢ 0 ≤ ∑ y ∈ t, ∑ x ∈ s, g x * (F y x * w x)
  exact sum_nonneg fun i hi => hF i hi w hw g hg

theorem Cone.pow (hu : Cone s M u) (n : ℕ) : Cone s M fun a => u a ^ n := by
  induction n with
  --> ⊢ Cone s M fun a => u a ^ 0
  | zero => simpa using Cone.const zero_le_one
  --> ih : Cone s M fun a => u a ^ n  ⊢ Cone s M fun a => u a ^ (n + 1)
  | succ n ih => simpa only [pow_succ] using ih.mul hu

theorem Cone.exp (hu : Cone s M u) : Cone s M fun a => Real.exp (u a) := fun w hw g hg => by
  --> ⊢ 0 ≤ ∑ a ∈ s, g a * ((fun a => Real.exp (u a)) a * w a)
  have e (a : α) : HasSum (fun n => (n.factorial : ℝ)⁻¹ * u a ^ n) (Real.exp (u a)) := by
    rw [Real.exp_eq_exp_ℝ]; /-> ⊢ HasSum (fun n => (↑n.factorial)⁻¹ * u a ^ n) (NormedSpace.exp (u a)) -/ exact NormedSpace.exp_series_hasSum_exp' (𝕂 := ℝ) (u a)
  exact (hasSum_sum fun a _ => ((e a).mul_right (w a)).mul_left (g a)).nonneg fun n =>
    (Cone.const (by positivity)).mul (hu.pow n) w hw g hg

theorem Cone.nonneg (hu : Cone s M u) (hM : ∀ g, M g → 0 ≤ ∑ a ∈ s, g a) (hv : M v) :
    0 ≤ ∑ a ∈ s, v a * u a := by
  simpa using hu (fun _ => 1) (by simpa using hM) v hv

end Cone

end Ising
end

section -- Ising.GKS
/-! Griffiths' inequalities. -/
namespace Ising
open Finset Problem Filter Topology
open scoped symmDiff

variable {Λ A : Finset ℤ} {K K' : ℤ → ℤ → ℝ} {h h' : ℤ → ℝ} {f g : Finset ℤ → ℝ}

/-- Products of spins. -/
structure IsChar (f : Finset ℤ → ℝ) : Prop where
  abs : ∀ S, |f S| = 1
  map : ∀ S T, f (S ∆ T) = f S * f T

theorem isChar_spin (x : ℤ) : IsChar (spin · x) := ⟨fun S => abs_spin S x, fun S T => spin_symmDiff S T x⟩

theorem isChar_one : IsChar fun _ => 1 := ⟨by simp, by simp⟩

theorem IsChar.mul (hf : IsChar f) (hg : IsChar g) : IsChar fun S => f S * g S :=
  ⟨fun S => by rw [abs_mul, hf.abs, hg.abs, mul_one], fun S T => by rw [hf.map, hg.map]; /-> ⊢ f S * f T * (g S * g T) = f S * g S * (f T * g T) -/ ring⟩

theorem isChar_two (x y : ℤ) : IsChar fun S => spin S x * spin S y := (isChar_spin x).mul (isChar_spin y)

theorem IsChar.sum_nonneg (hf : IsChar f) : 0 ≤ ∑ S ∈ Λ.powerset, f S := by
  have e : (∑ S ∈ Λ.powerset, f S) * ∑ S ∈ Λ.powerset, f S = ∑ T ∈ Λ.powerset, ∑ S ∈ Λ.powerset, f S := by
    rw [mul_sum]
    --> ⊢ ∑ i ∈ Λ.powerset, (∑ S ∈ Λ.powerset, f S) * f i = ∑ T ∈ Λ.powerset, ∑ S ∈ Λ.powerset, f S
    refine sum_congr rfl fun T hT => ?_
    --> T : Finset ℤ;  hT : T ∈ Λ.powerset  ⊢ (∑ S ∈ Λ.powerset, f S) * f T = ∑ S ∈ Λ.powerset, f S
    simp only [sum_mul, ← hf.map, sum_symmDiff (mem_powerset.1 hT)]
  rw [sum_const, nsmul_eq_mul] at e
  --> e : (∑ S ∈ Λ.powerset, f S) * ∑ S ∈ Λ.powerset, f S = ↑(#Λ.powerset) * ∑ S ∈ Λ.powerset, f S
  exact nonneg_of_mul_nonneg_right (e ▸ mul_self_nonneg _) (by simp)

theorem IsChar.cone (hf : IsChar f) : Cone Λ.powerset IsChar f := Cone.gen fun _ hg => hg.mul hf

theorem gks_sum (hK : ∀ x y, 0 ≤ K x y) (hh : ∀ x, 0 ≤ h x) (hf : IsChar f) :
    0 ≤ ∑ S ∈ Λ.powerset, f S * Real.exp (energy Λ K h S) := by
  refine Cone.nonneg (M := IsChar) (Cone.exp (Cone.add ?_ ?_)) (fun _ => IsChar.sum_nonneg) hf
  --> ⊢ Cone Λ.powerset IsChar fun a => ∑ x ∈ Λ, ∑ y ∈ Λ, K x y / 2 * (spin a x * spin a y)
  · exact Cone.sum fun x _ => Cone.sum fun y _ =>
      (Cone.const (div_nonneg (hK x y) zero_le_two)).mul (isChar_two x y).cone
  --> ⊢ Cone Λ.powerset IsChar fun a => ∑ x ∈ Λ, h x * spin a x
  · exact Cone.sum fun x _ => (Cone.const (hh x)).mul (isChar_spin x).cone

theorem gks1 (hK : ∀ x y, 0 ≤ K x y) (hh : ∀ x, 0 ≤ h x) (hf : IsChar f) : 0 ≤ avg Λ K h f :=
  div_nonneg (gks_sum hK hh hf) (Z_pos _ _ _).le

/-- Ginibre's inequality. -/
theorem ginibre (hK : ∀ x y, |K' x y| ≤ K x y) (hh : ∀ x, |h' x| ≤ h x) (hf : IsChar f) (hg : IsChar g) :
    avg Λ K h g * avg Λ K' h' f ≤ avg Λ K h fun S => g S * f S := by
  have pos {a b c : ℝ} (e : |b| ≤ a) (hc : |c| = 1) : 0 ≤ a + b * c := by
    have := neg_abs_le (b * c)
    --> this : -|b * c| ≤ b * c
    rw [abs_mul, hc] at this
    --> this : -(|b| * 1) ≤ b * c
    linarith
  have en (S T : Finset ℤ) : energy Λ (fun x y => K x y + K' x y * (spin T x * spin T y))
      (fun x => h x + h' x * spin T x) S = energy Λ K h S + energy Λ K' h' (T ∆ S) := by
    unfold energy
    --> ⊢ ∑ x ∈ Λ, ∑ y ∈ Λ, … x y / 2 * (spin S x * spin S y) + ∑ x ∈ Λ, (fun x => h x + h' x * spin T x) x * spin S x = ∑ x ∈ Λ, ∑ y ∈ Λ, K x y / 2 * (spin S x * spin S y) + ∑ x ∈ Λ, h x * spin S x + (∑ x ∈ Λ, ∑ y ∈ Λ, K' x y / 2 * (spin (T ∆ S) x * spin (T ∆ S) y) + ∑ x ∈ Λ, h' x * spin (T ∆ S) x)
    rw [add_add_add_comm]
    --> ⊢ … = … + … + (∑ x ∈ Λ, h x * spin S x + ∑ x ∈ Λ, h' x * spin (T ∆ S) x)
    congr 1 <;> simp only [← sum_add_distrib, spin_symmDiff]
    --> ⊢ ∑ x ∈ Λ, ∑ x_1 ∈ Λ, (K x x_1 + K' x x_1 * (spin T x * spin T x_1)) / 2 * (spin S x * spin S x_1) = ∑ x ∈ Λ, ∑ x_1 ∈ Λ, (K x x_1 / 2 * (spin S x * spin S x_1) + K' x x_1 / 2 * (spin T x * spin S x * (spin T x_1 * spin S x_1)))
    · exact sum_congr rfl fun _ _ => sum_congr rfl fun _ _ => by ring
    --> ⊢ ∑ x ∈ Λ, (h x + h' x * spin T x) * spin S x = ∑ x ∈ Λ, (h x * spin S x + h' x * (spin T x * spin S x))
    · exact sum_congr rfl fun _ _ => by ring
  have key := sum_nonneg (s := Λ.powerset) fun T _ => mul_nonneg (sub_nonneg.2 (le_of_abs_le (hf.abs T).le))
    (gks_sum (Λ := Λ) (fun x y => pos (hK x y) ((isChar_two x y).abs T))
      (fun x => pos (hh x) (abs_spin T x)) (hg.mul hf))
  --> key : 0 ≤ ∑ i ∈ Λ.powerset, (1 - f i) * ∑ S ∈ Λ.powerset, g S * f S * Real.exp (energy Λ (fun x y => K x y + K' x y * (spin i x * spin i y)) (fun x => h x + h' x * spin i x) S)
  unfold avg
  --> ⊢ (∑ S ∈ Λ.powerset, g S * Real.exp (energy Λ K h S)) / Z Λ K h * ((∑ S ∈ Λ.powerset, f S * Real.exp (energy Λ K' h' S)) / Z Λ K' h') ≤ (∑ S ∈ Λ.powerset, (fun S => g S * f S) S * Real.exp (energy Λ K h S)) / Z Λ K h
  rw [div_mul_eq_mul_div, div_le_div_iff_of_pos_right (Z_pos _ _ _), ← mul_div_assoc,
    div_le_iff₀ (Z_pos _ _ _), ← sub_nonneg, Z, sum_mul_sum, sum_mul_sum]
  --> ⊢ 0 ≤ ∑ i ∈ Λ.powerset, ∑ j ∈ Λ.powerset, (fun S => g S * f S) i * Real.exp (energy Λ K h i) * Real.exp (energy Λ K' h' j) - ∑ i ∈ Λ.powerset, ∑ j ∈ Λ.powerset, g i * Real.exp (energy Λ K h i) * (f j * Real.exp (energy Λ K' h' j))
  refine key.trans_eq ?_
  --> ⊢ ∑ i ∈ Λ.powerset, (1 - f i) * ∑ S ∈ Λ.powerset, g S * f S * Real.exp (energy Λ (fun x y => K x y + K' x y * (spin i x * spin i y)) (fun x => h x + h' x * spin i x) S) = …
  simp only [en, mul_sum, ← sum_sub_distrib]
  --> ⊢ ∑ x ∈ Λ.powerset, ∑ i ∈ Λ.powerset, (1 - f x) * (g i * f i * Real.exp (energy Λ K h i + energy Λ K' h' (x ∆ i))) = ∑ x ∈ Λ.powerset, ∑ x_1 ∈ Λ.powerset, (g x * f x * Real.exp (energy Λ K h x) * Real.exp (energy Λ K' h' x_1) - g x * Real.exp (energy Λ K h x) * (f x_1 * Real.exp (energy Λ K' h' x_1)))
  rw [sum_comm]
  --> ⊢ ∑ y ∈ Λ.powerset, ∑ x ∈ Λ.powerset, (1 - f x) * (g y * f y * Real.exp (energy Λ K h y + energy Λ K' h' (x ∆ y))) = …
  refine sum_congr rfl fun S hS => Eq.trans ?_ (sum_symmDiff (mem_powerset.1 hS) _)
  --> S : Finset ℤ;  hS : S ∈ Λ.powerset
  --> ⊢ ∑ x ∈ Λ.powerset, (1 - f x) * (g S * f S * Real.exp (energy Λ K h S + energy Λ K' h' (x ∆ S))) = ∑ S_1 ∈ Λ.powerset, (g S * f S * Real.exp (energy Λ K h S) * Real.exp (energy Λ K' h' (S_1 ∆ S)) - g S * Real.exp (energy Λ K h S) * (f (S_1 ∆ S) * Real.exp (energy Λ K' h' (S_1 ∆ S))))
  refine sum_congr rfl fun T _ => ?_
  --> T : Finset ℤ;  x✝ : T ∈ Λ.powerset
  --> ⊢ (1 - f T) * (g S * f S * Real.exp (energy Λ K h S + energy Λ K' h' (T ∆ S))) = … * Real.exp (energy Λ K' h' (T ∆ S)) - g S * Real.exp (energy Λ K h S) * (f (T ∆ S) * Real.exp (energy Λ K' h' (T ∆ S)))
  rw [hf.map, Real.exp_add]; /-> ⊢ (1 - f T) * (g S * f S * (Real.exp (energy Λ K h S) * Real.exp (energy Λ K' h' (T ∆ S)))) = … - g S * Real.exp (energy Λ K h S) * (f T * f S * Real.exp (energy Λ K' h' (T ∆ S))) -/ ring

theorem gks2 (hK : ∀ x y, 0 ≤ K x y) (hh : ∀ x, 0 ≤ h x) (hf : IsChar f) (hg : IsChar g) :
    avg Λ K h f * avg Λ K h g ≤ avg Λ K h fun S => f S * g S :=
  ginibre (fun x y => (abs_of_nonneg (hK x y)).le) (fun x => (abs_of_nonneg (hh x)).le) hg hf

theorem avg_mono_coupling (hK : ∀ x y, |K' x y| ≤ K x y) (hh : ∀ x, |h' x| ≤ h x) (hf : IsChar f) :
    avg Λ K' h' f ≤ avg Λ K h f := by
  simpa using ginibre (Λ := Λ) hK hh hf isChar_one

/-- `f` depends only on the spins in `A`. -/
def Local (A : Finset ℤ) (f : Finset ℤ → ℝ) : Prop := ∀ S T, (∀ x ∈ A, spin S x = spin T x) → f S = f T

theorem Local.mono (hf : Local A f) (e : A ⊆ Λ) : Local Λ f := fun S T a => hf S T fun x hx => a x (e hx)

theorem local_spin {x : ℤ} (hx : x ∈ A) : Local A (spin · x) := fun _ _ e => e x hx

theorem local_two {x y : ℤ} (hx : x ∈ A) (hy : y ∈ A) : Local A fun S => spin S x * spin S y :=
  fun _ _ e => by simp only [e x hx, e y hy]

theorem avg_mono_volume (hK : ∀ x y, 0 ≤ K x y) (hh : ∀ x, 0 ≤ h x) (hf : IsChar f) (hl : Local A f)
    (e : A ⊆ Λ) : avg A K h f ≤ avg Λ K h f := by
  set K' : ℤ → ℤ → ℝ := fun x y => if x ∈ A then if y ∈ A then K x y else 0 else 0
  set h' : ℤ → ℝ := fun x => if x ∈ A then h x else 0
  refine le_trans (le_of_eq ?_) (avg_mono_coupling (K' := K') (h' := h') (fun x y => ?_) (fun x => ?_) hf)
  --> ⊢ avg A K h f = avg Λ K' h' f
  · have en : energy Λ K' h' = energy A K h := by
      ext S
      --> S : Finset ℤ  ⊢ energy Λ K' h' S = energy A K h S
      simp [energy, K', h', ite_div, inter_eq_right.2 e]
    have red {F : Finset ℤ → ℝ} (hF : Local A F) :
        ∑ S ∈ Λ.powerset, F S = (Λ \ A).powerset.card * ∑ S ∈ A.powerset, F S := by
      conv_lhs => rw [← union_sdiff_of_subset e]
      --> ⊢ ∑ S ∈ (A ∪ Λ \ A).powerset, F S = ↑(#(Λ \ A).powerset) * ∑ S ∈ A.powerset, F S
      rw [sum_powerset_union disjoint_sdiff, mul_sum]
      --> ⊢ ∑ S ∈ A.powerset, ∑ T ∈ (Λ \ A).powerset, F (S ∪ T) = ∑ i ∈ A.powerset, ↑(#(Λ \ A).powerset) * F i
      refine sum_congr rfl fun S _ => ?_
      --> S : Finset ℤ;  x✝ : S ∈ A.powerset  ⊢ ∑ T ∈ (Λ \ A).powerset, F (S ∪ T) = ↑(#(Λ \ A).powerset) * F S
      rw [← nsmul_eq_mul, ← sum_const]
      --> ⊢ ∑ T ∈ (Λ \ A).powerset, F (S ∪ T) = ∑ _x ∈ (Λ \ A).powerset, F S
      refine sum_congr rfl fun T hT => hF _ _ fun x hx => spin_congr ?_
      --> T : Finset ℤ;  hT : T ∈ (Λ \ A).powerset;  x : ℤ;  hx : x ∈ A  ⊢ x ∈ S ∪ T ↔ x ∈ S
      have := @mem_powerset.1 hT x
      --> this : x ∈ T → x ∈ Λ \ A
      grind
    rw [avg, avg, Z, Z, en, red, red, mul_div_mul_left _ _ (by simp)]
    --> ⊢ Local A fun S => Real.exp (energy A K h S)
    · exact fun S T a => by simp only [energy_congr a]
    --> ⊢ Local A fun S => f S * Real.exp (energy A K h S)
    · exact fun S T a => by simp only [energy_congr a, hl S T a]
  --> x y : ℤ  ⊢ |K' x y| ≤ K x y
  · simp only [K']; /-> ⊢ |if x ∈ A then if y ∈ A then K x y else 0 else 0| ≤ K x y -/ split_ifs <;> simp [abs_of_nonneg, hK]
  --> x : ℤ  ⊢ |h' x| ≤ h x
  · simp only [h']; /-> ⊢ |if x ∈ A then h x else 0| ≤ h x -/ split_ifs <;> simp [abs_of_nonneg, hh]

end Ising
end

section -- Ising.Cavity
/-! The non-backtracking cavity induction: a zero-free strip and a covariance bound in arbitrary real fields. -/
namespace Ising
open Finset Problem Filter Topology Complex

variable {Λ : Finset ℤ} {K u : ℤ → ℤ → ℝ} {θ α κ : ℝ} {J : ℕ → ℝ}

noncomputable def energyC (Λ : Finset ℤ) (K : ℤ → ℤ → ℝ) (h : ℤ → ℂ) (S : Finset ℤ) : ℂ :=
  energy Λ K (fun _ => 0) S + ∑ x ∈ Λ, h x * spin S x

noncomputable def Zc (Λ : Finset ℤ) (K : ℤ → ℤ → ℝ) (h : ℤ → ℂ) : ℂ :=
  ∑ S ∈ Λ.powerset, exp (energyC Λ K h S)

theorem energyC_ofReal (h : ℤ → ℝ) (S : Finset ℤ) : energyC Λ K (fun x => h x) S = energy Λ K h S := by
  simp [energyC, energy]

theorem Zc_ofReal (h : ℤ → ℝ) : Zc Λ K (fun x => h x) = Z Λ K h := by
  simp [Zc, Z, energyC_ofReal]

theorem energyC_add (h d : ℤ → ℂ) (S : Finset ℤ) :
    energyC Λ K (fun x => h x + d x) S = ∑ x ∈ Λ, d x * spin S x + energyC Λ K h S := by
  simp only [energyC, add_mul, sum_add_distrib]; /-> ⊢ ↑(energy Λ K (fun x => 0) S) + (∑ x ∈ Λ, h x * ↑(spin S x) + ∑ x ∈ Λ, d x * ↑(spin S x)) = ∑ x ∈ Λ, d x * ↑(spin S x) + (↑(energy Λ K (fun x => 0) S) + ∑ x ∈ Λ, h x * ↑(spin S x)) -/ ring

theorem Zc_congr {h h' : ℤ → ℂ} (e : ∀ x ∈ Λ, h x = h' x) : Zc Λ K h = Zc Λ K h' := by
  simp +contextual only [Zc, energyC, e]

theorem sum_insert_energyC (symm : ∀ x y, K x y = K y x) (diag : ∀ x, K x x = 0) {x : ℤ} (hx : x ∉ Λ)
    (h : ℤ → ℂ) (φ : ℝ → ℂ) :
    ∑ S ∈ (insert x Λ).powerset, φ (spin S x) * exp (energyC (insert x Λ) K h S) =
      φ 1 * exp (h x) * Zc Λ K (fun y => h y + K x y) + φ (-1) * exp (-h x) * Zc Λ K fun y => h y - K x y := by
  have e (S : Finset ℤ) : energyC (insert x Λ) K h S =
      h x * spin S x + energyC Λ K (fun y => h y + spin S x * K x y) S := by
    have : ∑ y ∈ Λ, (spin S x : ℂ) * K x y * spin S y = ∑ y ∈ Λ, (K x y : ℂ) / 2 * (spin S x * spin S y) +
        ∑ y ∈ Λ, (K y x : ℂ) / 2 * (spin S y * spin S x) := by
      rw [← sum_add_distrib]; /-> ⊢ … = ∑ x_1 ∈ Λ, (↑(K x x_1) / 2 * (↑(spin S x) * ↑(spin S x_1)) + ↑(K x_1 x) / 2 * (↑(spin S x_1) * ↑(spin S x))) -/ exact sum_congr rfl fun y _ => by rw [symm y]; /-> y : ℤ;  x✝ : y ∈ Λ  ⊢ … = ↑(K x y) / 2 * (↑(spin S x) * ↑(spin S y)) + ↑(K x y) / 2 * (↑(spin S y) * ↑(spin S x)) -/ ring
    rw [energyC_add, this]
    --> ⊢ energyC (insert x Λ) K h S = h x * ↑(spin S x) + (∑ y ∈ Λ, ↑(K x y) / 2 * (↑(spin S x) * ↑(spin S y)) + ∑ y ∈ Λ, ↑(K y x) / 2 * (↑(spin S y) * ↑(spin S x)) + energyC Λ K h S)
    simp only [energyC, energy, sum_insert hx, sum_add_distrib, diag]
    --> ⊢ ↑(0 / 2 * (spin S x * spin S x) + ∑ y ∈ Λ, K x y / 2 * (spin S x * spin S y) + (∑ x_1 ∈ Λ, K x_1 x / 2 * (spin S x_1 * spin S x) + ∑ x ∈ Λ, ∑ y ∈ Λ, K x y / 2 * (spin S x * spin S y)) + (0 * spin S x + ∑ x ∈ Λ, 0 * spin S x)) + (h x * ↑(spin S x) + ∑ x ∈ Λ, h x * ↑(spin S x)) = h x * ↑(spin S x) + (… + (↑(∑ x ∈ Λ, ∑ y ∈ Λ, K x y / 2 * (spin S x * spin S y) + ∑ x ∈ Λ, 0 * spin S x) + ∑ x ∈ Λ, h x * ↑(spin S x)))
    push_cast; ring
  rw [sum_powerset_insert hx, Zc, Zc, mul_sum, mul_sum]
  --> ⊢ ∑ t ∈ Λ.powerset, φ (spin t x) * cexp (energyC (insert x Λ) K h t) + ∑ t ∈ Λ.powerset, φ (spin (insert x t) x) * cexp (energyC (insert x Λ) K h (insert x t)) = ∑ i ∈ Λ.powerset, φ 1 * cexp (h x) * cexp (energyC Λ K (fun y => h y + ↑(K x y)) i) + ∑ i ∈ Λ.powerset, φ (-1) * cexp (-h x) * cexp (energyC Λ K (fun y => h y - ↑(K x y)) i)
  congr 1 <;> refine sum_congr rfl fun S hS => ?_
  --> S : Finset ℤ;  hS : S ∈ Λ.powerset
  --> ⊢ φ (spin S x) * cexp (energyC (insert x Λ) K h S) = φ 1 * cexp (h x) * cexp (energyC Λ K (fun y => h y + ↑(K x y)) S)
  · have : spin S x = 1 := if_neg fun a => hx (mem_powerset.1 hS a)
    simp [e, this, exp_add, mul_assoc]
  --> S : Finset ℤ;  hS : S ∈ Λ.powerset
  --> ⊢ φ (spin (insert x S) x) * cexp (energyC (insert x Λ) K h (insert x S)) = φ (-1) * cexp (-h x) * cexp (energyC Λ K (fun y => h y - ↑(K x y)) S)
  · have : spin (insert x S) x = -1 := if_pos (mem_insert_self _ _)
    have c : ∀ y ∈ Λ, spin (insert x S) y = spin S y := fun y hy => spin_congr (by grind)
    have c' (h : ℤ → ℂ) : energyC Λ K h (insert x S) = energyC Λ K h S := by
      simp +contextual only [energyC, energy_congr c, c]
    simp [e, this, exp_add, mul_assoc, c', sub_eq_add_neg]

/-- Summing out one spin. -/
theorem Z_insert (symm : ∀ x y, K x y = K y x) (diag : ∀ x, K x x = 0) {x : ℤ} (hx : x ∉ Λ) (h : ℤ → ℝ) :
    Z (insert x Λ) K h =
      Real.exp (h x) * Z Λ K (fun y => h y + K x y) + Real.exp (-h x) * Z Λ K fun y => h y - K x y := by
  apply ofReal_injective
  --> ⊢ ↑(Z (insert x Λ) K h) = ↑(… + …)
  simpa [← Zc_ofReal, Zc] using sum_insert_energyC symm diag hx (fun x => h x) fun _ => 1

structure Cavity (K u : ℤ → ℤ → ℝ) (θ α κ : ℝ) : Prop where
  symm : ∀ x y, K x y = K y x
  diag : ∀ x, K x x = 0
  nonneg : ∀ x y, 0 ≤ K x y
  le_one : α ≤ 1
  kappa : 0 ≤ κ
  tan : ∀ q, |q| ≤ α → |Real.sin q| ≤ κ * |q| * Real.cos q
  row : ∀ x Λ, θ + ∑ y ∈ Λ, u x y ≤ α
  step : ∀ x y, κ * K x y * (α - u y x) ≤ u x y

theorem Cavity.tanh (C : Cavity K u θ α κ) {l : ℂ} (hl : |l.im| ≤ α) :
    0 < (cosh l).re ∧ |(sinh l / cosh l).im| ≤ κ * |l.im| := by
  have c : cosh l = ⟨Real.cosh l.re * Real.cos l.im, Real.sinh l.re * Real.sin l.im⟩ := by
    conv_lhs => rw [← re_add_im l, cosh_add, cosh_mul_I, sinh_mul_I]
    --> ⊢ cosh ↑l.re * cos ↑l.im + sinh ↑l.re * (sin ↑l.im * I) = …
    rw [mk_eq_add_mul_I]; push_cast; /-> ⊢ cosh ↑l.re * cos ↑l.im + sinh ↑l.re * (sin ↑l.im * I) = cosh ↑l.re * cos ↑l.im + sinh ↑l.re * sin ↑l.im * I -/ ring
  have s : sinh l = ⟨Real.sinh l.re * Real.cos l.im, Real.cosh l.re * Real.sin l.im⟩ := by
    conv_lhs => rw [← re_add_im l, sinh_add, cosh_mul_I, sinh_mul_I]
    --> ⊢ sinh ↑l.re * cos ↑l.im + cosh ↑l.re * (sin ↑l.im * I) = …
    rw [mk_eq_add_mul_I]; push_cast; /-> ⊢ sinh ↑l.re * cos ↑l.im + cosh ↑l.re * (sin ↑l.im * I) = sinh ↑l.re * cos ↑l.im + cosh ↑l.re * sin ↑l.im * I -/ ring
  have p := Real.cos_pos_of_le_one (hl.trans C.le_one)
  --> p : 0 < Real.cos l.im
  have n : normSq (cosh l) = Real.cos l.im ^ 2 + Real.sinh l.re ^ 2 := by
    rw [c, normSq_mk]
    --> ⊢ Real.cosh l.re * Real.cos l.im * (Real.cosh l.re * Real.cos l.im) + Real.sinh l.re * Real.sin l.im * (Real.sinh l.re * Real.sin l.im) = …
    linear_combination Real.cos l.im ^ 2 * Real.cosh_sq l.re + Real.sinh l.re ^ 2 * Real.sin_sq l.im
  have e : (sinh l / cosh l).im = Real.sin l.im * Real.cos l.im / (Real.cos l.im ^ 2 + Real.sinh l.re ^ 2) := by
    rw [div_im, n, ← sub_div, c, s]
    --> ⊢ ({ re := Real.sinh l.re * Real.cos l.im, im := Real.cosh l.re * Real.sin l.im }.im * { re := Real.cosh l.re * Real.cos l.im, im := Real.sinh l.re * Real.sin l.im }.re - { re := Real.sinh l.re * Real.cos l.im, im := Real.cosh l.re * Real.sin l.im }.re * { re := Real.cosh l.re * Real.cos l.im, im := Real.sinh l.re * Real.sin l.im }.im) / … = Real.sin l.im * Real.cos l.im / (Real.cos l.im ^ 2 + Real.sinh l.re ^ 2)
    congr 1
    --> ⊢ … - … = Real.sin l.im * Real.cos l.im
    linear_combination Real.sin l.im * Real.cos l.im * Real.cosh_sq l.re
  refine ⟨by rw [c]; exact mul_pos (Real.cosh_pos _) p, ?_⟩
  --> ⊢ |(sinh l / cosh l).im| ≤ κ * |l.im|
  have d : 0 < Real.cos l.im ^ 2 + Real.sinh l.re ^ 2 := by positivity
  rw [e, abs_div, abs_mul, abs_of_pos p, abs_of_pos d, div_le_iff₀ d]
  --> ⊢ |Real.sin l.im| * Real.cos l.im ≤ κ * |l.im| * (Real.cos l.im ^ 2 + Real.sinh l.re ^ 2)
  nlinarith [C.tan _ hl, mul_nonneg (mul_nonneg C.kappa (abs_nonneg l.im)) (sq_nonneg (Real.sinh l.re))]

theorem Cavity.moebius (C : Cavity K u θ α κ) {l : ℂ} (hl : |l.im| ≤ α) {j : ℝ} (hj : 0 ≤ j) :
    ∃ m : ℂ, |m.im| ≤ κ * j * |l.im| ∧ cosh (l + j) = exp (2 * m) * cosh (l + (-j : ℝ)) := by
  have T (t : ℝ) := C.tanh (l := l + t) (by simpa using hl)
  --> T : ∀ (t : ℝ), 0 < (cosh (l + ↑t)).re ∧ |(sinh (l + ↑t) / cosh (l + ↑t)).im| ≤ κ * |(l + ↑t).im|
  have d (t : ℝ) : HasDerivAt (fun t : ℝ => (log (cosh (l + t))).im) (sinh (l + t) / cosh (l + t)).im t := by
    have := (((hasDerivAt_id' (t : ℂ)).const_add l).ccosh.clog (Or.inl (T t).1)).comp_ofReal
    --> this : HasDerivAt (fun y => log (cosh (l + ↑y))) (sinh (l + ↑t) * 1 / cosh (l + ↑t)) t
    rw [mul_one] at this
    --> this : HasDerivAt (fun y => log (cosh (l + ↑y))) (sinh (l + ↑t) / cosh (l + ↑t)) t
    exact imCLM.hasFDerivAt.comp_hasDerivAt t this
  have b := convex_univ.norm_image_sub_le_of_norm_hasDerivWithin_le (C := κ * |l.im|) (x := -j) (y := j)
    (fun t _ => (d t).hasDerivWithinAt) (fun t _ => by simpa using (T t).2) trivial trivial
  --> b : ‖(log (cosh (l + ↑j))).im - (log (cosh (l + ↑(-j)))).im‖ ≤ κ * |l.im| * ‖j - -j‖
  have ne (t : ℝ) : cosh (l + t) ≠ 0 := ne_zero_of_re_pos (T t).1
  refine ⟨(log (cosh (l + j)) - log (cosh (l + (-j : ℝ)))) / 2, ?_, ?_⟩
  --> ⊢ |((log (cosh (l + ↑j)) - log (cosh (l + ↑(-j)))) / 2).im| ≤ κ * j * |l.im|
  · rw [Real.norm_of_nonneg (by linarith : 0 ≤ j - -j), Real.norm_eq_abs] at b
    --> b : |(log (cosh (l + ↑j))).im - (log (cosh (l + ↑(-j)))).im| ≤ κ * |l.im| * (j - -j)
    rw [div_ofNat_im, sub_im, abs_div, abs_two]
    --> ⊢ |(log (cosh (l + ↑j))).im - (log (cosh (l + ↑(-j)))).im| / 2 ≤ κ * j * |l.im|
    linarith
  --> ⊢ cosh (l + ↑j) = cexp (2 * ((log (cosh (l + ↑j)) - log (cosh (l + ↑(-j)))) / 2)) * cosh (l + ↑(-j))
  · rw [mul_div_cancel₀ _ two_ne_zero, exp_sub, exp_log (ne _), exp_log (ne _), div_mul_cancel₀ _ (ne _)]

/-- Reversing the real extra field `d` changes the phase of `Zc` by at most `2 * b`. -/
def Phase (Λ : Finset ℤ) (K : ℤ → ℤ → ℝ) (θ : ℝ) (d : ℤ → ℝ) (b : ℝ) : Prop :=
  ∀ h : ℤ → ℂ, (∀ y, |(h y).im| ≤ θ) →
    ∃ l : ℂ, |l.im| ≤ b ∧ Zc Λ K (fun y => h y + d y) = exp (2 * l) * Zc Λ K fun y => h y - d y

theorem Phase.sum {s : Finset ℤ} {d : ℤ → ℤ → ℝ} {b : ℤ → ℝ} (H : ∀ i ∈ s, Phase Λ K θ (d i) (b i)) :
    Phase Λ K θ (fun y => ∑ i ∈ s, d i y) (∑ i ∈ s, b i) := by
  induction s using Finset.induction_on with
  --> H : ∀ i ∈ ∅, Phase Λ K θ (d i) (b i)  ⊢ Phase Λ K θ (fun y => ∑ i ∈ ∅, d i y) (∑ i ∈ ∅, b i)
  | empty => exact fun h _ => ⟨0, by simp⟩
  | insert a s ha ih =>
    --> a : ℤ;  ha : a ∉ s
    --> ih : (∀ i ∈ s, Phase Λ K θ (d i) (b i)) → Phase Λ K θ (fun y => ∑ i ∈ s, d i y) (∑ i ∈ s, b i)
    --> H : ∀ i ∈ insert a s, Phase Λ K θ (d i) (b i)
    --> ⊢ Phase Λ K θ (fun y => ∑ i ∈ insert a s, d i y) (∑ i ∈ insert a s, b i)
    intro h hh
    --> h : ℤ → ℂ;  hh : ∀ (y : ℤ), |(h y).im| ≤ θ
    --> ⊢ ∃ l, |l.im| ≤ ∑ i ∈ insert a s, b i ∧ (Zc Λ K fun y => h y + ↑((fun y => ∑ i ∈ insert a s, d i y) y)) = cexp (2 * l) * Zc Λ K fun y => h y - ↑((fun y => ∑ i ∈ insert a s, d i y) y)
    rw [forall_mem_insert] at H
    --> H : Phase Λ K θ (d a) (b a) ∧ ∀ x ∈ s, Phase Λ K θ (d x) (b x)
    obtain ⟨l, hl, e⟩ := H.1 (fun y => h y + (∑ i ∈ s, d i y : ℝ)) (by simpa using hh)
    --> l : ℂ;  hl : |l.im| ≤ b a
    --> e : (Zc Λ K fun y => h y + ↑(∑ i ∈ s, d i y) + ↑(d a y)) = cexp (2 * l) * Zc Λ K fun y => h y + ↑(∑ i ∈ s, d i y) - ↑(d a y)
    obtain ⟨m, hm, f⟩ := ih H.2 (fun y => h y - d a y) (by simpa using hh)
    --> m : ℂ;  hm : |m.im| ≤ ∑ i ∈ s, b i
    --> f : (Zc Λ K fun y => h y - ↑(d a y) + ↑((fun y => ∑ i ∈ s, d i y) y)) = cexp (2 * m) * Zc Λ K fun y => h y - ↑(d a y) - ↑((fun y => ∑ i ∈ s, d i y) y)
    simp only [sum_insert ha]
    --> ⊢ ∃ l, |l.im| ≤ b a + ∑ i ∈ s, b i ∧ (Zc Λ K fun y => h y + ↑(d a y + ∑ i ∈ s, d i y)) = cexp (2 * l) * Zc Λ K fun y => h y - ↑(d a y + ∑ i ∈ s, d i y)
    refine ⟨l + m, (abs_add_le _ _).trans (add_le_add hl hm), ?_⟩
    --> ⊢ … = cexp (2 * (l + m)) * …
    simp only [ofReal_add, ← sub_sub, mul_add, exp_add, mul_assoc, ← f]
    --> ⊢ (Zc Λ K fun y => h y + (↑(d a y) + ↑(∑ i ∈ s, d i y))) = cexp (2 * l) * Zc Λ K fun y => h y - ↑(d a y) + ↑(∑ i ∈ s, d i y)
    convert e using 3
    --> ⊢ h x✝ + (↑(d a x✝) + ↑(∑ i ∈ s, d i x✝)) = h x✝ + ↑(∑ i ∈ s, d i x✝) + ↑(d a x✝)
    · ring
    --> ⊢ (fun y => h y - ↑(d a y) + ↑(∑ i ∈ s, d i y)) = fun y => h y + ↑(∑ i ∈ s, d i y) - ↑(d a y)
    · ext; /-> ⊢ h x✝ - ↑(d a x✝) + ↑(∑ i ∈ s, d i x✝) = h x✝ + ↑(∑ i ∈ s, d i x✝) - ↑(d a x✝) -/ ring

def CavityClaim (Λ : Finset ℤ) (K u : ℤ → ℤ → ℝ) (θ : ℝ) : Prop :=
  (∀ h : ℤ → ℂ, (∀ y, |(h y).im| ≤ θ) → Zc Λ K h ≠ 0) ∧ ∀ x ∉ Λ, Phase Λ K θ (K x) (∑ y ∈ Λ, u x y)

theorem Cavity.site (C : Cavity K u θ α κ) {x : ℤ} (hx : x ∈ Λ) (H : CavityClaim (Λ.erase x) K u θ)
    {h : ℤ → ℂ} (hh : ∀ y, |(h y).im| ≤ θ) :
    ∃ c l : ℂ, c ≠ 0 ∧ |l.im| ≤ θ + ∑ y ∈ Λ.erase x, u x y ∧ ∀ φ : ℝ → ℂ,
      ∑ S ∈ Λ.powerset, φ (spin S x) * exp (energyC Λ K h S) = c * ((φ 1 * exp l + φ (-1) * exp (-l)) / 2) := by
  obtain ⟨l, hl, e⟩ := H.2 x (notMem_erase _ _) h hh
  --> l : ℂ;  hl : |l.im| ≤ ∑ y ∈ Λ.erase x, u x y
  --> e : (Zc (Λ.erase x) K fun y => h y + ↑(K x y)) = cexp (2 * l) * Zc (Λ.erase x) K fun y => h y - ↑(K x y)
  refine ⟨2 * exp l * Zc (Λ.erase x) K fun y => h y - K x y, h x + l,
    mul_ne_zero (by simp) (H.1 _ (by simpa using hh)), (abs_add_le _ _).trans (add_le_add (hh x) hl), fun φ => ?_⟩
  --> φ : ℝ → ℂ
  --> ⊢ … = (2 * cexp l * Zc (Λ.erase x) K fun y => h y - ↑(K x y)) * ((φ 1 * cexp (h x + l) + φ (-1) * cexp (-(h x + l))) / 2)
  have := sum_insert_energyC C.symm C.diag (notMem_erase x Λ) h φ
  --> this : ∑ S ∈ (insert x (Λ.erase x)).powerset, φ (spin S x) * cexp (energyC (insert x (Λ.erase x)) K h S) = (φ 1 * cexp (h x) * Zc (Λ.erase x) K fun y => h y + ↑(K x y)) + φ (-1) * cexp (-h x) * Zc (Λ.erase x) K fun y => h y - ↑(K x y)
  rw [insert_erase hx] at this
  --> this : ∑ S ∈ Λ.powerset, φ (spin S x) * cexp (energyC Λ K h S) = …
  rw [this, e, two_mul l]
  --> ⊢ (φ 1 * cexp (h x) * (cexp (l + l) * …) + φ (-1) * cexp (-h x) * Zc (Λ.erase x) K fun y => h y - ↑(K x y)) = (2 * cexp l * Zc (Λ.erase x) K fun y => h y - ↑(K x y)) * …
  simp only [exp_neg, exp_add]
  --> ⊢ (φ 1 * cexp (h x) * (cexp l * cexp l * …) + φ (-1) * (cexp (h x))⁻¹ * …) = … * ((φ 1 * (cexp (h x) * cexp l) + φ (-1) * (cexp (h x) * cexp l)⁻¹) / 2)
  field_simp

theorem Cavity.claim (C : Cavity K u θ α κ) (Λ : Finset ℤ) : CavityClaim Λ K u θ := by
  induction Λ using Finset.strongInduction with | H Λ ih => ?_
  --> ih : ∀ t ⊂ Λ, CavityClaim t K u θ
  refine ⟨fun h hh => ?_, fun x hx => ?_⟩
  --> h : ℤ → ℂ;  hh : ∀ (y : ℤ), |(h y).im| ≤ θ  ⊢ Zc Λ K h ≠ 0
  · obtain rfl | ⟨y, hy⟩ := Λ.eq_empty_or_nonempty
    --> ih : ∀ t ⊂ ∅, CavityClaim t K u θ  ⊢ Zc ∅ K h ≠ 0
    · simp [Zc]
    --> y : ℤ;  hy : y ∈ Λ
    obtain ⟨c, l, hc, hl, e⟩ := C.site hy (ih _ (erase_ssubset hy)) hh
    --> c l : ℂ;  hc : c ≠ 0;  hl : |l.im| ≤ θ + ∑ y_1 ∈ Λ.erase y, u y y_1
    --> e : ∀ (φ : ℝ → ℂ), ∑ S ∈ Λ.powerset, φ (spin S y) * cexp (energyC Λ K h S) = c * ((φ 1 * cexp l + φ (-1) * cexp (-l)) / 2)
    have : Zc Λ K h = c * cosh l := by simpa [Zc, cosh] using e fun _ => 1
    exact this ▸ mul_ne_zero hc (ne_zero_of_re_pos (C.tanh (hl.trans (C.row _ _))).1)
  --> x : ℤ;  hx : x ∉ Λ  ⊢ Phase Λ K θ (K x) (∑ y ∈ Λ, u x y)
  have one : ∀ y ∈ Λ, Phase Λ K θ (fun w => if y = w then K x y else 0) (u x y) := by
    intro y hy h hh
    --> y : ℤ;  hy : y ∈ Λ;  h : ℤ → ℂ;  hh : ∀ (y : ℤ), |(h y).im| ≤ θ
    --> ⊢ ∃ l, |l.im| ≤ u x y ∧ (Zc Λ K fun y_1 => h y_1 + ↑(… y_1)) = cexp (2 * l) * Zc Λ K fun y_1 => h y_1 - ↑((fun w => if y = w then K x y else 0) y_1)
    obtain ⟨c, l, hc, hl, e⟩ := C.site hy (ih _ (erase_ssubset hy)) hh
    --> c l : ℂ;  hc : c ≠ 0;  hl : |l.im| ≤ θ + ∑ y_1 ∈ Λ.erase y, u y y_1
    --> e : ∀ (φ : ℝ → ℂ), ∑ S ∈ Λ.powerset, φ (spin S y) * cexp (energyC Λ K h S) = c * ((φ 1 * cexp l + φ (-1) * cexp (-l)) / 2)
    have z (t : ℝ) : Zc Λ K (fun w => h w + (if y = w then t else 0 : ℝ)) = c * cosh (l + t) := by
      simpa [Zc, cosh, energyC_add, apply_ite ofReal, hy, exp_add, mul_comm (exp l)] using e fun s => exp (t * s)
    obtain ⟨m, hm, f⟩ := C.moebius (hl.trans (C.row _ _)) (C.nonneg x y)
    --> m : ℂ;  hm : |m.im| ≤ κ * K x y * |l.im|
    --> f : cosh (l + ↑(K x y)) = cexp (2 * m) * cosh (l + ↑(-K x y))
    refine ⟨m, hm.trans (le_trans ?_ (C.step x y)), ?_⟩
    --> ⊢ κ * K x y * |l.im| ≤ κ * K x y * (α - u y x)
    · have := C.row y (insert x (Λ.erase y))
      --> this : θ + ∑ y_1 ∈ insert x (Λ.erase y), u y y_1 ≤ α
      rw [sum_insert (by simp [hx])] at this
      --> this : θ + (u y x + ∑ x ∈ Λ.erase y, u y x) ≤ α
      exact mul_le_mul_of_nonneg_left (by linarith) (mul_nonneg C.kappa (C.nonneg x y))
    --> ⊢ … = cexp (2 * m) * …
    · rw [z, f, mul_left_comm, ← z]
      --> ⊢ (cexp (2 * m) * Zc Λ K fun w => h w + ↑(if y = w then -K x y else 0)) = …
      congr 2; ext w; dsimp only; /-> w : ℤ  ⊢ h w + ↑(if y = w then -K x y else 0) = h w - ↑(if y = w then K x y else 0) -/ split_ifs <;> simp [sub_eq_add_neg]
  intro h hh
  --> h : ℤ → ℂ;  hh : ∀ (y : ℤ), |(h y).im| ≤ θ
  --> ⊢ ∃ l, |l.im| ≤ ∑ y ∈ Λ, u x y ∧ (Zc Λ K fun y => h y + ↑(K x y)) = cexp (2 * l) * Zc Λ K fun y => h y - ↑(K x y)
  obtain ⟨l, hl, e⟩ := Phase.sum one h hh
  --> l : ℂ;  hl : |l.im| ≤ ∑ i ∈ Λ, u x i
  --> e : (Zc Λ K fun y => h y + ↑((fun y => ∑ i ∈ Λ, if i = y then K x i else 0) y)) = cexp (2 * l) * Zc Λ K fun y => h y - ↑((fun y => ∑ i ∈ Λ, if i = y then K x i else 0) y)
  refine ⟨l, hl, (Zc_congr ?_).trans (e.trans (congrArg _ (Zc_congr ?_)))⟩ <;> simp +contextual

theorem Cavity.im_mag (C : Cavity K u θ α κ) {x : ℤ} (hx : x ∈ Λ) {h : ℤ → ℂ} (hh : ∀ y, |(h y).im| ≤ θ) :
    |((∑ S ∈ Λ.powerset, spin S x * exp (energyC Λ K h S)) / Zc Λ K h).im| ≤ κ * α := by
  obtain ⟨c, l, hc, hl, e⟩ := C.site hx (C.claim _) hh
  --> c l : ℂ;  hc : c ≠ 0;  hl : |l.im| ≤ θ + ∑ y ∈ Λ.erase x, u x y
  --> e : ∀ (φ : ℝ → ℂ), ∑ S ∈ Λ.powerset, φ (spin S x) * cexp (energyC Λ K h S) = c * ((φ 1 * cexp l + φ (-1) * cexp (-l)) / 2)
  have a : Zc Λ K h = c * cosh l := by simpa [Zc, cosh] using e fun _ => 1
  have b : ∑ S ∈ Λ.powerset, spin S x * exp (energyC Λ K h S) = c * sinh l := by
    simpa [sinh, sub_eq_add_neg] using e fun s => s
  have hl := hl.trans (C.row _ _)
  --> hl : |l.im| ≤ α
  rw [a, b, mul_div_mul_left _ _ hc]
  --> ⊢ |(sinh l / cosh l).im| ≤ κ * α
  exact (C.tanh hl).2.trans (mul_le_mul_of_nonneg_left hl C.kappa)

theorem Weak.sum_le (W : Weak J) {w : ℝ → ℝ} (hκ : 0 ≤ κ) (w0 : ∀ a, 0 ≤ a → 0 ≤ w a ∧ w a ≤ κ * a)
    (mono : ∀ a b, 0 ≤ a → a ≤ b → w a ≤ w b) (N : ℕ) :
    ∑ n ∈ range N, w (J n) ≤ w 0.1901 + w 0.0672 + w 0.0366 + w 0.0238 + κ * 0.1792 := by
  refine (sum_le_sum_of_subset_of_nonneg (range_mono (N.le_add_left 4))
    fun n _ _ => (w0 _ (W.nonneg n)).1).trans ?_
  --> ⊢ ∑ i ∈ range (4 + N), w (J i) ≤ w 0.1901 + w 672e-4 + w 366e-4 + w 238e-4 + κ * 0.1792
  rw [sum_range_add]
  --> ⊢ ∑ x ∈ range 4, w (J x) + ∑ x ∈ range N, w (J (4 + x)) ≤ w 0.1901 + w 672e-4 + w 366e-4 + w 238e-4 + κ * 0.1792
  apply add_le_add
  --> ⊢ ∑ x ∈ range 4, w (J x) ≤ w 0.1901 + w 672e-4 + w 366e-4 + w 238e-4
  · simp only [sum_range_succ, sum_range_zero]
    --> ⊢ 0 + w (J 0) + w (J 1) + w (J 2) + w (J 3) ≤ w 0.1901 + w 672e-4 + w 366e-4 + w 238e-4
    linarith [mono _ _ (W.nonneg _) W.le0, mono _ _ (W.nonneg _) W.le1, mono _ _ (W.nonneg _) W.le2,
      mono _ _ (W.nonneg _) W.le3]
  --> ⊢ ∑ x ∈ range N, w (J (4 + x)) ≤ κ * 0.1792
  · refine le_trans ?_ (mul_le_mul_of_nonneg_left (W.tail N) hκ)
    --> ⊢ ∑ x ∈ range N, w (J (4 + x)) ≤ κ * ∑ n ∈ range N, J (n + 4)
    rw [mul_sum]
    --> ⊢ ∑ x ∈ range N, w (J (4 + x)) ≤ ∑ i ∈ range N, κ * J (i + 4)
    exact sum_le_sum fun n _ => add_comm n 4 ▸ (w0 _ (W.nonneg _)).2

theorem Weak.sum_range_le (W : Weak J) (N : ℕ) : ∑ n ∈ range N, J n ≤ 0.4969 :=
  (W.sum_le (w := id) zero_le_one (by simp) (fun _ _ _ h => h) N).trans (by norm_num)

theorem Weak.summable (W : Weak J) : Summable J := summable_of_sum_range_le W.nonneg W.sum_range_le

theorem sum_kern_le (hJ : ∀ n, 0 ≤ J n) {c : ℝ} (hc : ∀ N, ∑ n ∈ range N, J n ≤ c) (x : ℤ) (Λ : Finset ℤ) :
    ∑ y ∈ Λ, kern J x y ≤ 2 * c :=
  (sum_le_hasSum Λ (fun y _ => kern_nonneg hJ x y) (hasSum_kern (summable_of_sum_range_le hJ hc).hasSum x)).trans
    (by linarith [Real.tsum_le_of_sum_range_le hJ hc])

theorem Weak.sum_frac_le (W : Weak J) (hκ : 1 ≤ κ) : ∀ N, ∑ n ∈ range N, κ * J n / (1 + κ * J n) ≤
    κ * 0.1901 / (1 + κ * 0.1901) + κ * 0.0672 / (1 + κ * 0.0672) +
      κ * 0.0366 / (1 + κ * 0.0366) + κ * 0.0238 / (1 + κ * 0.0238) + κ * 0.1792 :=
  W.sum_le (w := fun a => κ * a / (1 + κ * a)) (by linarith)
    (fun a ha => ⟨by positivity, div_le_self (by positivity) (by nlinarith)⟩)
    fun a b ha hb => by rw [div_le_div_iff₀] <;> nlinarith

theorem cavity_kern (hJ : ∀ n, 0 ≤ J n) {B : ℝ} (hB : ∀ N, ∑ n ∈ range N, κ * J n / (1 + κ * J n) ≤ B)
    (hκ : 1 ≤ κ) (h0 : 0 ≤ α) (h1 : α ≤ 0.3) (h2 : α ^ 2 * (κ / 2 - 0.151) ≤ κ - 1) (h3 : θ ≤ α * (1 - 2 * B)) :
    Cavity (kern J) (fun x y => α * kern (fun n => κ * J n / (1 + κ * J n)) x y) θ α κ where
  symm := kern_comm J
  diag := kern_self J
  nonneg := kern_nonneg hJ
  le_one := by linarith
  kappa := by linarith
  tan q hq := by
    --> ⊢ |Real.sin q| ≤ κ * |q| * Real.cos q
    rw [← Real.cos_abs, Real.abs_sin_eq_sin_abs_of_abs_le_pi (by linarith [Real.two_le_pi])]
    --> ⊢ Real.sin |q| ≤ κ * |q| * Real.cos |q|
    have p := abs_nonneg q
    --> p : 0 ≤ |q|
    generalize |q| = r at *
    --> r : ℝ;  hq : r ≤ α;  p : 0 ≤ r  ⊢ Real.sin r ≤ κ * r * Real.cos r
    have s := le_of_abs_le (Real.sin_bound (x := r) (by rw [abs_of_nonneg p]; /-> ⊢ r ≤ 1 -/ linarith))
    --> s : Real.sin r - (r - r ^ 3 / 6) ≤ |r| ^ 5 / 100
    rw [abs_of_nonneg p] at s
    --> s : Real.sin r - (r - r ^ 3 / 6) ≤ r ^ 5 / 100
    have c := mul_le_mul_of_nonneg_left (Real.one_sub_sq_div_two_le_cos (x := r)) (by positivity : 0 ≤ κ * r)
    --> c : κ * r * (1 - r ^ 2 / 2) ≤ κ * r * Real.cos r
    have a : r ^ 2 * (κ / 2 - 0.151) ≤ κ - 1 := le_trans (by gcongr; linarith) h2
    have b (n : ℕ) := mul_le_mul_of_nonneg_left (hq.trans h1) (pow_nonneg p n)
    --> b : ∀ (n : ℕ), r ^ n * r ≤ r ^ n * 0.3
    linarith [mul_le_mul_of_nonneg_left a p, b 3, b 4, pow_nonneg p 3]
  row x Λ := by
    --> ⊢ θ + ∑ y ∈ Λ, α * kern (fun n => κ * J n / (1 + κ * J n)) x y ≤ α
    have := sum_kern_le (fun n => by have := hJ n; positivity) hB x Λ
    --> this : ∑ y ∈ Λ, kern (fun n => κ * J n / (1 + κ * J n)) x y ≤ 2 * B
    rw [← mul_sum]
    --> ⊢ θ + α * ∑ i ∈ Λ, kern (fun n => κ * J n / (1 + κ * J n)) x i ≤ α
    linarith [mul_le_mul_of_nonneg_left this h0]
  step x y := by
    --> ⊢ κ * kern J x y * (α - α * kern (fun n => κ * J n / (1 + κ * J n)) y x) ≤ α * kern (fun n => κ * J n / (1 + κ * J n)) x y
    rw [kern_comm _ y x]
    --> ⊢ κ * kern J x y * (α - …) ≤ α * kern (fun n => κ * J n / (1 + κ * J n)) x y
    unfold kern
    --> ⊢ (κ * if x = y then 0 else J ((y - x).natAbs - 1)) * (α - α * if x = y then 0 else (fun n => κ * J n / (1 + κ * J n)) ((y - x).natAbs - 1)) ≤ α * if x = y then 0 else (fun n => κ * J n / (1 + κ * J n)) ((y - x).natAbs - 1)
    split_ifs
    --> h✝ : x = y  ⊢ κ * 0 * (α - α * 0) ≤ α * 0
    · simp
    --> h✝ : ¬x = y  ⊢ κ * J ((y - x).natAbs - 1) * (α - α * …) ≤ α * …
    have := hJ ((y - x).natAbs - 1)
    --> this : 0 ≤ J ((y - x).natAbs - 1)
    apply le_of_eq; field_simp; /-> ⊢ J ((y - x).natAbs - 1) * α * (1 + κ * J ((y - x).natAbs - 1) - κ * J ((y - x).natAbs - 1)) = J ((y - x).natAbs - 1) * α -/ ring

/-- The zero-free strip. -/
theorem Weak.Zc_ne_zero (W : Weak J) (Λ : Finset ℤ) {h : ℤ → ℂ} (hh : ∀ y, |(h y).im| ≤ 0.015) :
    Zc Λ (kern J) h ≠ 0 := by
  refine ((cavity_kern (κ := 1.033) (α := 0.3) W.nonneg (W.sum_frac_le ?_) ?_ ?_ ?_ ?_ ?_).claim Λ).1 h hh <;> norm_num

theorem sum_mul_cov_le (hJ : ∀ n, 0 ≤ J n) {B a : ℝ} (hB : ∀ N, ∑ n ∈ range N, 1.001 * J n / (1 + 1.001 * J n) ≤ B)
    (a0 : 0 < a) (ha : 1 ≤ a * (1 - 2 * B)) (h : ℤ → ℝ) {x : ℤ} (hx : x ∈ Λ) {ε : ℤ → ℝ} (hε : ∀ y, |ε y| ≤ 1) :
    ∑ y ∈ Λ, ε y * cov Λ (kern J) h x y ≤ 1.001 * a := by
  set M : Finset ℤ → ℝ := fun S => ∑ y ∈ Λ, ε y * spin S y
  set N : (Finset ℤ → ℝ) → ℂ → ℂ := fun f t =>
    ∑ S ∈ Λ.powerset, f S * exp (t * (I * M S) + energy Λ (kern J) h S)
  have z : (Z Λ (kern J) h : ℂ) ≠ 0 := by exact_mod_cast (Z_pos _ _ _).ne'
  have n0 (f) : N f 0 = Z Λ (kern J) h * avg Λ (kern J) h f := by
    simp [N, avg, mul_div_cancel₀ _ z]
  have n1 (f) : HasDerivAt (N f) (I * N (fun S => f S * M S) 0) 0 := by
    simp only [N, mul_sum]
    --> ⊢ HasDerivAt (fun t => ∑ S ∈ Λ.powerset, ↑(f S) * cexp (t * (I * ↑(M S)) + ↑(energy Λ (kern J) h S))) (∑ i ∈ Λ.powerset, I * (↑(f i * M i) * cexp (0 * (I * ↑(M i)) + ↑(energy Λ (kern J) h i)))) 0
    exact HasDerivAt.fun_sum fun S _ =>
      ((((hasDerivAt_id' (0 : ℂ)).mul_const _).add_const _).cexp.const_mul _).congr_deriv (by push_cast; /-> S : Finset ℤ;  x✝ : S ∈ Λ.powerset  ⊢ ↑(f S) * (cexp (0 * (I * ↑(M S)) + ↑(energy Λ (kern J) h S)) * (1 * (I * ↑(M S)))) = I * (↑(f S) * ↑(M S) * cexp (0 * (I * ↑(M S)) + ↑(energy Λ (kern J) h S))) -/ ring)
  have c : ∑ y ∈ Λ, ε y * cov Λ (kern J) h x y = avg Λ (kern J) h (fun S => spin S x * M S) -
      avg Λ (kern J) h (spin · x) * avg Λ (kern J) h M := by
    simp only [M, mul_sum, avg_sum, mul_left_comm (spin _ x), avg_const_mul, ← sum_sub_distrib, cov]
    --> ⊢ ∑ y ∈ Λ, ε y * ((avg Λ (kern J) h fun S => spin S x * spin S y) - … * avg Λ (kern J) h fun x => spin x y) = ∑ x_1 ∈ Λ, ((ε x_1 * avg Λ (kern J) h fun S => spin S x * spin S x_1) - (avg Λ (kern J) h fun x_2 => spin x_2 x) * (ε x_1 * avg Λ (kern J) h fun S => spin S x_1))
    exact sum_congr rfl fun _ _ => by ring
  generalize ∑ y ∈ Λ, ε y * cov Λ (kern J) h x y = D at *
  --> D : ℝ
  --> c : D = (avg Λ (kern J) h fun S => spin S x * M S) - (avg Λ (kern J) h fun x_1 => spin x_1 x) * avg Λ (kern J) h M
  --> ⊢ D ≤ 1.001 * a
  have d : HasDerivAt (fun t => N (spin · x) t / N (fun _ => 1) t) (I * D) (0 : ℝ) := by
    refine ((n1 _).fun_div (n1 _) (by simpa [n0] using z)).congr_deriv ?_
    --> ⊢ (I * N (fun S => spin S x * M S) 0 * N (fun x => 1) 0 - N (fun x_1 => spin x_1 x) 0 * (I * N (fun S => 1 * M S) 0)) / N (fun x => 1) 0 ^ 2 = I * ↑D
    simp only [n0, c, avg_const, one_mul]
    --> ⊢ (I * (↑(Z Λ (kern J) h) * ↑(avg Λ (kern J) h fun S => spin S x * M S)) * (↑(Z Λ (kern J) h) * ↑1) - ↑(Z Λ (kern J) h) * ↑(avg Λ (kern J) h fun x_1 => spin x_1 x) * (I * (↑(Z Λ (kern J) h) * ↑(avg Λ (kern J) h fun S => M S)))) / (↑(Z Λ (kern J) h) * ↑1) ^ 2 = I * ↑((avg Λ (kern J) h fun S => spin S x * M S) - (avg Λ (kern J) h fun x_1 => spin x_1 x) * avg Λ (kern J) h M)
    push_cast; /-> ⊢ (… * (↑(Z Λ (kern J) h) * 1) - …) / (↑(Z Λ (kern J) h) * 1) ^ 2 = I * (↑… - ↑… * ↑(avg Λ (kern J) h M)) -/ field_simp
  --> d : HasDerivAt (fun t => N (fun x_1 => spin x_1 x) t / N (fun x => 1) t) (I * ↑D) ↑0
  have d' := (imCLM.hasFDerivAt.comp_hasDerivAt _ d.comp_ofReal).tendsto_slope_zero_right
  --> d' : Tendsto (fun t => t⁻¹ • ((⇑imCLM ∘ fun y => N (fun x_1 => spin x_1 x) ↑y / N (fun x => 1) ↑y) (0 + t) - (⇑imCLM ∘ fun y => N (fun x_1 => spin x_1 x) ↑y / N (fun x => 1) ↑y) 0)) (𝓝[>] 0) (𝓝 (imCLM (I * ↑D)))
  rw [show imCLM (I * D) = D by simp] at d'
  --> d' : Tendsto … (𝓝[>] 0) (𝓝 D)
  refine le_of_tendsto d' ?_
  --> ⊢ ∀ᶠ (c : ℝ) in 𝓝[>] 0, c⁻¹ • ((⇑imCLM ∘ fun y => N (fun x_1 => spin x_1 x) ↑y / N (fun x => 1) ↑y) (0 + c) - (⇑imCLM ∘ fun y => N (fun x_1 => spin x_1 x) ↑y / N (fun x => 1) ↑y) 0) ≤ 1.001 * a
  filter_upwards [Ioo_mem_nhdsGT (show 0 < 0.01 / a by positivity)] with t ⟨t0, t1⟩
  --> t : ℝ;  t0 : 0 < t;  t1 : t < 1e-2 / a  ⊢ t⁻¹ • (… (0 + t) - …) ≤ 1.001 * a
  rw [lt_div_iff₀ a0] at t1
  --> t1 : t * a < 1e-2
  have p := mul_pos a0 t0
  --> p : 0 < a * t
  have b := (cavity_kern hJ hB (α := a * t) (θ := t) (by norm_num) p.le (by linarith)
    (by nlinarith) (by nlinarith)).im_mag hx (h := fun y => h y + t * (I * ε y))
    fun y => by simpa [abs_of_pos t0, t0] using hε y
  --> b : |((∑ S ∈ Λ.powerset, ↑(spin S x) * cexp (energyC Λ (kern J) (fun y => ↑(h y) + ↑t * (I * ↑(ε y))) S)) / Zc Λ (kern J) fun y => ↑(h y) + ↑t * (I * ↑(ε y))).im| ≤ 1.001 * (a * t)
  have e (S) : energyC Λ (kern J) (fun y => h y + t * (I * ε y)) S = t * (I * M S) + energy Λ (kern J) h S := by
    simp [energyC_add, energyC_ofReal, M, mul_sum, mul_assoc]
  have b' : (N (spin · x) t / N (fun _ => 1) t).im ≤ 1.001 * (a * t) := by
    simpa only [N, Zc, e, ofReal_one, one_mul] using le_of_abs_le b
  --> b' : (N (fun x_1 => spin x_1 x) ↑t / N (fun x => 1) ↑t).im ≤ 1.001 * (a * t)
  simp only [Function.comp, imCLM_apply, zero_add, ofReal_zero, n0, ← ofReal_mul, ← ofReal_div, ofReal_im,
    smul_eq_mul, inv_mul_le_iff₀ t0]
  --> ⊢ (N (fun x_1 => spin x_1 x) ↑t / N (fun x => 1) ↑t).im - 0 ≤ t * (1.001 * a)
  linarith

/-- The susceptibility is at most 13 in every volume and in arbitrary real fields. -/
theorem Weak.sum_abs_cov_le (W : Weak J) (h : ℤ → ℝ) {x : ℤ} (hx : x ∈ Λ) :
    ∑ y ∈ Λ, |cov Λ (kern J) h x y| ≤ 13 := by
  refine le_trans (b := 1.001 * 12.9) ?_ (by norm_num)
  --> ⊢ ∑ y ∈ Λ, |cov Λ (kern J) h x y| ≤ 1.001 * 12.9
  simpa using sum_mul_cov_le (a := 12.9) W.nonneg (W.sum_frac_le (by norm_num)) (by norm_num) (by norm_num) h hx
    (ε := fun y => SignType.sign (cov Λ (kern J) h x y)) fun y => by cases SignType.sign (cov Λ (kern J) h x y) <;> simp

end Ising
end

section -- Ising.Jtrue
/-! The coupling of the problem, and finite sums of exponentials. -/
namespace Ising
open Finset Problem Filter Topology MeasureTheory

theorem Jtrue_pos (n : ℕ) : 0 < Jtrue n := by unfold Jtrue coupling; /-> ⊢ 0 < 19 / 100 / ((↑n + 1) * √(↑n + 1)) -/ positivity

theorem Jtrue_le (n : ℕ) (s : ℝ) {c : ℝ} (h : 0 < s ∧ s ^ 2 ≤ n + 1 ∧ 19 / 100 / ((n + 1) * s) ≤ c) :
    Jtrue n ≤ c := by
  obtain ⟨a, b, d⟩ := h
  --> a : 0 < s;  b : s ^ 2 ≤ ↑n + 1;  d : 19 / 100 / ((↑n + 1) * s) ≤ c
  refine le_trans ?_ d
  --> ⊢ Jtrue n ≤ 19 / 100 / ((↑n + 1) * s)
  unfold Jtrue coupling
  --> ⊢ 19 / 100 / ((↑n + 1) * √(↑n + 1)) ≤ 19 / 100 / ((↑n + 1) * s)
  gcongr
  --> ⊢ s ≤ √(↑n + 1)
  exact Real.le_sqrt_of_sq_le b

theorem coupling_le_sub {r : ℝ} (hr : 1 ≤ r) : coupling r ≤ 0.38 / √(r - 1 / 2) - 0.38 / √(r + 1 / 2) := by
  have (x : ℝ) (hx : 0 < x) : ∃ a, √x = a ∧ 0 < a ∧ a ^ 2 = x := ⟨_, rfl, by positivity, Real.sq_sqrt hx.le⟩
  obtain ⟨a, ea, pa, ha⟩ := this (r - 1 / 2) (by linarith)
  --> a : ℝ;  ea : √(r - 1 / 2) = a;  pa : 0 < a;  ha : a ^ 2 = r - 1 / 2
  obtain ⟨b, eb, pb, hb⟩ := this (r + 1 / 2) (by linarith)
  --> b : ℝ;  eb : √(r + 1 / 2) = b;  pb : 0 < b;  hb : b ^ 2 = r + 1 / 2
  obtain ⟨s, es, ps, hs⟩ := this r (by linarith)
  --> s : ℝ;  es : √r = s;  ps : 0 < s;  hs : s ^ 2 = r
  rw [coupling, ea, eb, es]
  --> ⊢ 19 / 100 / (r * s) ≤ 0.38 / a - 0.38 / b
  have h1 : a * b ≤ r := by nlinarith [sq_nonneg (a - b)]
  have h2 : (a + b) / 2 ≤ s := by nlinarith
  calc _ ≤ 19 / 100 / (a * b * ((a + b) / 2)) := by gcongr
    _ = _ := by field_simp; /-> ⊢ 19 * 2 = 100 * (a + b) * 0.38 * (b - a) -/ nlinarith

theorem Jtrue_tail_le (k N : ℕ) : ∑ n ∈ range N, Jtrue (n + k) ≤ 0.38 / √(k + 1 / 2) := by
  set F : ℕ → ℝ := fun n => 0.38 / √(n + k + 1 / 2)
  calc _ ≤ ∑ n ∈ range N, (F n - F (n + 1)) := by
        refine sum_le_sum fun n _ => (coupling_le_sub (le_add_of_nonneg_left (Nat.cast_nonneg _))).trans_eq ?_
        --> n : ℕ;  x✝ : n ∈ range N
        --> ⊢ 0.38 / √(↑(n + k) + 1 - 1 / 2) - 0.38 / √(↑(n + k) + 1 + 1 / 2) = F n - F (n + 1)
        simp only [F]; /-> ⊢ … = 0.38 / √(↑n + ↑k + 1 / 2) - 0.38 / √(↑(n + 1) + ↑k + 1 / 2) -/ congr 3 <;> push_cast <;> ring
    _ ≤ F 0 := by rw [sum_range_sub']; /-> ⊢ F 0 - F N ≤ F 0 -/ exact sub_le_self _ (by positivity)
    _ = _ := by simp [F]

theorem weak_Jtrue : Weak Jtrue where
  nonneg n := (Jtrue_pos n).le
  le0 := Jtrue_le _ 1 (by norm_num)
  le1 := Jtrue_le _ 1.414 (by norm_num)
  le2 := Jtrue_le _ 1.732 (by norm_num)
  le3 := Jtrue_le _ 2 (by norm_num)
  tail N := by
    --> ⊢ ∑ n ∈ range N, Jtrue (n + 4) ≤ 0.1792
    refine (Jtrue_tail_le 4 N).trans (le_trans (b := 0.38 / 2.121) ?_ (by norm_num))
    --> ⊢ 0.38 / √(↑4 + 1 / 2) ≤ 0.38 / 2.121
    gcongr
    --> ⊢ 2.121 ≤ √(↑4 + 1 / 2)
    exact Real.le_sqrt_of_sq_le (by norm_num)

theorem coupling_eq_integral {r : ℝ} (hr : 0 < r) :
    coupling r = ∫ t in Set.Ioi (0 : ℝ), 0.38 / √Real.pi * (√t * Real.exp (-(r * t))) := by
  have e := Real.integral_rpow_mul_exp_neg_mul_Ioi (a := 1 / 2 + 1) (by norm_num) hr
  --> e : ∫ (t : ℝ) in Set.Ioi 0, t ^ (1 / 2 + 1 - 1) * Real.exp (-(r * t)) = (1 / r) ^ (1 / 2 + 1) * Real.Gamma (1 / 2 + 1)
  rw [Real.Gamma_add_one (by norm_num), Real.Gamma_one_half_eq, Real.rpow_add_one (by positivity)] at e
  --> e : … = (1 / r) ^ (1 / 2) * (1 / r) * (1 / 2 * √Real.pi)
  simp only [add_sub_cancel_right, ← Real.sqrt_eq_rpow] at e
  --> e : ∫ (t : ℝ) in Set.Ioi 0, √t * Real.exp (-(r * t)) = √(1 / r) * (1 / r) * (1 / 2 * √Real.pi)
  rw [integral_const_mul, e, coupling, one_div r, Real.sqrt_inv]
  --> ⊢ 19 / 100 / (r * √r) = 0.38 / √Real.pi * ((√r)⁻¹ * r⁻¹ * (1 / 2 * √Real.pi))
  field_simp; /-> ⊢ 19 * 2 = 100 * 0.38 -/ norm_num

theorem Jtrue_eq_integral (n : ℕ) :
    Jtrue n = ∫ t in Set.Ioi (0 : ℝ), 0.38 / √Real.pi * √t * Real.exp (-t) * Real.exp (-t) ^ n := by
  rw [Jtrue, coupling_eq_integral (by positivity)]
  --> ⊢ ∫ (t : ℝ) in Set.Ioi 0, 0.38 / √Real.pi * (√t * Real.exp (-((↑n + 1) * t))) = …
  simp only [mul_assoc, ← Real.exp_nat_mul, ← Real.exp_add]
  --> ⊢ … = ∫ (t : ℝ) in Set.Ioi 0, 0.38 / √Real.pi * (√t * Real.exp (-t + ↑n * -t))
  congr 1; ext t; congr 3; /-> t : ℝ  ⊢ -((↑n + 1) * t) = -t + ↑n * -t -/ ring

theorem integrable_Jtrue (n : ℕ) :
    IntegrableOn (fun t => 0.38 / √Real.pi * √t * Real.exp (-t) * Real.exp (-t) ^ n) (Set.Ioi 0) :=
  .of_integral_ne_zero (Jtrue_eq_integral n ▸ (Jtrue_pos n).ne')

theorem hankel_geom {w s : ℝ} (hw : 0 ≤ w) (hs : 0 ≤ s) : Hankel fun n => w * s ^ n := fun e _ n a => by
  --> ⊢ 0 ≤ ∑ i ∈ range n, ∑ j ∈ range n, a i * a j * (fun n => w * s ^ n) (i + j + e)
  refine (mul_nonneg (mul_nonneg hw (pow_nonneg hs e)) (mul_self_nonneg (∑ i ∈ range n, a i * s ^ i))).trans_eq ?_
  --> ⊢ w * s ^ e * ((∑ i ∈ range n, a i * s ^ i) * ∑ i ∈ range n, a i * s ^ i) = …
  rw [sum_mul_sum]
  --> ⊢ w * s ^ e * ∑ i ∈ range n, ∑ j ∈ range n, a i * s ^ i * (a j * s ^ j) = …
  simp only [mul_sum]
  --> ⊢ ∑ x ∈ range n, ∑ i ∈ range n, w * s ^ e * (a x * s ^ x * (a i * s ^ i)) = ∑ x ∈ range n, ∑ x_1 ∈ range n, a x * a x_1 * (w * s ^ (x + x_1 + e))
  exact sum_congr rfl fun _ _ => sum_congr rfl fun _ _ => by ring

theorem Hankel.sum {ι : Type*} {I : Finset ι} {c : ι → ℕ → ℝ} (H : ∀ k ∈ I, Hankel (c k)) :
    Hankel fun n => ∑ k ∈ I, c k n := fun e he n a => by
  --> ⊢ 0 ≤ ∑ i ∈ range n, ∑ j ∈ range n, a i * a j * (fun n => ∑ k ∈ I, c k n) (i + j + e)
  simp only [mul_sum, sum_comm (t := I)]
  --> ⊢ 0 ≤ ∑ y ∈ I, ∑ x ∈ range n, ∑ x_1 ∈ range n, a x * a x_1 * c y (x + x_1 + e)
  exact sum_nonneg fun k hk => H k hk e he n a

theorem hankel_Jtrue : Hankel Jtrue := fun e he n a => by
  --> ⊢ 0 ≤ ∑ i ∈ range n, ∑ j ∈ range n, a i * a j * Jtrue (i + j + e)
  have i1 (i j) := (integrable_Jtrue (i + j + e)).const_mul (a i * a j)
  --> i1 : ∀ (i j : ℕ), Integrable (fun x => a i * a j * (0.38 / √Real.pi * √x * Real.exp (-x) * Real.exp (-x) ^ (i + j + e))) (volume.restrict (Set.Ioi 0))
  refine (integral_nonneg (μ := volume.restrict (Set.Ioi 0)) fun t : ℝ =>
    hankel_geom (w := 0.38 / √Real.pi * √t * Real.exp (-t)) (by positivity) (Real.exp_pos (-t)).le e he n a).trans_eq ?_
  --> ⊢ ∫ (x : ℝ) in Set.Ioi 0, ∑ i ∈ range n, ∑ j ∈ range n, a i * a j * (fun n => 0.38 / √Real.pi * √x * Real.exp (-x) * Real.exp (-x) ^ n) (i + j + e) = …
  rw [integral_finsetSum _ fun i _ => integrable_finsetSum _ fun j _ => i1 i j]
  --> ⊢ ∑ i ∈ range n, ∫ (a_1 : ℝ) in Set.Ioi 0, ∑ i_1 ∈ range n, a i * a i_1 * (0.38 / √Real.pi * √a_1 * Real.exp (-a_1) * Real.exp (-a_1) ^ (i + i_1 + e)) = …
  refine sum_congr rfl fun i _ => ?_
  --> i : ℕ;  x✝ : i ∈ range n
  --> ⊢ ∫ (a_1 : ℝ) in Set.Ioi 0, ∑ i_1 ∈ range n, a i * a i_1 * (0.38 / √Real.pi * √a_1 * Real.exp (-a_1) * Real.exp (-a_1) ^ (i + i_1 + e)) = ∑ j ∈ range n, a i * a j * Jtrue (i + j + e)
  rw [integral_finsetSum _ fun j _ => i1 i j]
  --> ⊢ ∑ i_1 ∈ range n, ∫ (a_1 : ℝ) in Set.Ioi 0, … = …
  simp only [Jtrue_eq_integral, integral_const_mul]

/-- The coupling of finitely many modes with weights `w k = g k ^ 2` and ratios `s k`. -/
def Jsum {ι : Type*} (I : Finset ι) (w s : ι → ℝ) (n : ℕ) : ℝ := ∑ k ∈ I, w k * s k ^ n

section Jsum
variable {ι : Type*} {I : Finset ι} {w s : ι → ℝ} (H : ∀ k ∈ I, 0 ≤ w k ∧ 0 ≤ s k ∧ s k < 1)
include H

theorem hankel_Jsum : Hankel (Jsum I w s) := Hankel.sum fun k hk => hankel_geom (H k hk).1 (H k hk).2.1

theorem Jsum_nonneg (n : ℕ) : 0 ≤ Jsum I w s n :=
  sum_nonneg fun k hk => mul_nonneg (H k hk).1 (pow_nonneg (H k hk).2.1 _)

theorem hasSum_Jsum (m : ℕ) {x : ℝ} (hx : x ∈ Set.Icc 0 1) :
    HasSum (fun n => Jsum I w s (n + m) * x ^ n) (∑ k ∈ I, w k * s k ^ m / (1 - s k * x)) := by
  simp only [Jsum, sum_mul]
  --> ⊢ HasSum (fun n => ∑ i ∈ I, w i * s i ^ (n + m) * x ^ n) (∑ k ∈ I, w k * s k ^ m / (1 - s k * x))
  refine hasSum_sum fun k hk => ?_
  --> k : ι;  hk : k ∈ I  ⊢ HasSum (fun n => w k * s k ^ (n + m) * x ^ n) (w k * s k ^ m / (1 - s k * x))
  obtain ⟨-, a, b⟩ := H k hk
  --> a : 0 ≤ s k;  b : s k < 1
  exact ((hasSum_geometric_of_lt_one (mul_nonneg a hx.1) (by nlinarith [hx.2])).mul_left _).congr_fun
    fun n => by ring

theorem gen_Jsum {x : ℝ} (hx : x ∈ Set.Icc 0 1) : gen (Jsum I w s) x = ∑ k ∈ I, w k / (1 - s k * x) := by
  simpa [gen] using (hasSum_Jsum H 0 hx).tsum_eq

theorem weak_Jsum (h0 : ∑ k ∈ I, w k ≤ 0.1901) (h1 : ∑ k ∈ I, w k * s k ≤ 0.0672)
    (h2 : ∑ k ∈ I, w k * s k ^ 2 ≤ 0.0366) (h3 : ∑ k ∈ I, w k * s k ^ 3 ≤ 0.0238)
    (h4 : ∑ k ∈ I, w k * s k ^ 4 / (1 - s k) ≤ 0.1792) : Weak (Jsum I w s) := by
  refine ⟨Jsum_nonneg H, by simpa [Jsum] using h0, by simpa [Jsum] using h1, h2, h3, fun N => ?_⟩
  --> N : ℕ  ⊢ ∑ n ∈ range N, Jsum I w s (n + 4) ≤ 0.1792
  exact (sum_le_hasSum _ (fun _ _ => Jsum_nonneg H _) (by simpa using hasSum_Jsum H 4 (x := 1) (by simp))).trans h4

end Jsum

theorem energy_eq_sum_lt (Λ : Finset ℤ) (J : ℕ → ℝ) (h : ℤ → ℝ) (S : Finset ℤ) : energy Λ (kern J) h S =
    (∑ x ∈ Λ, ∑ y ∈ Λ, if x < y then kern J x y * spin S x * spin S y else 0) + ∑ x ∈ Λ, h x * spin S x := by
  set F : ℤ → ℤ → ℝ := fun x y => if x < y then kern J x y * spin S x * spin S y else 0
  have (x y : ℤ) : kern J x y / 2 * (spin S x * spin S y) = (F x y + F y x) / 2 := by
    rcases lt_trichotomy x y with a | rfl | a
    --> a : x < y
    · simp [F, a, a.not_gt]; /-> ⊢ kern J x y / 2 * (spin S x * spin S y) = kern J x y * spin S x * spin S y / 2 -/ ring
    --> ⊢ kern J x x / 2 * (spin S x * spin S x) = (F x x + F x x) / 2
    · simp [F]
    --> a : y < x
    · simp [F, a, a.not_gt, kern_comm J x]; /-> ⊢ kern J y x / 2 * (spin S x * spin S y) = kern J y x * spin S y * spin S x / 2 -/ ring
  simp only [energy, this, ← sum_div, sum_add_distrib]
  --> ⊢ (∑ x ∈ Λ, ∑ x_1 ∈ Λ, F x x_1 + ∑ x ∈ Λ, ∑ x_1 ∈ Λ, F x_1 x) / 2 + ∑ x ∈ Λ, h x * spin S x = …
  rw [sum_comm (f := fun x y => F y x), add_self_div_two]

theorem susceptibility_eq (n : ℕ) : susceptibility n =
    ∑ y ∈ chain n, avg (chain n) (kern Jtrue) (fun _ => 0) fun S => spin S 0 * spin S y := by
  have (S : Finset ℤ) : weight n S = Real.exp (energy (chain n) (kern Jtrue) (fun _ => 0) S) := by
    simp only [energy_eq_sum_lt, weight, zero_mul, sum_const_zero, add_zero]
    --> ⊢ Real.exp (∑ x ∈ chain n, ∑ y ∈ chain n, if x < y then coupling (↑y - ↑x) * spin S x * spin S y else 0) = Real.exp (∑ x ∈ chain n, ∑ y ∈ chain n, if x < y then kern Jtrue x y * spin S x * spin S y else 0)
    refine congrArg _ (sum_congr rfl fun x _ => sum_congr rfl fun y _ => ite_congr rfl (fun a => ?_) fun _ => rfl)
    --> x : ℤ;  x✝¹ : x ∈ chain n;  y : ℤ;  x✝ : y ∈ chain n;  a : x < y
    --> ⊢ coupling (↑y - ↑x) * spin S x * spin S y = kern Jtrue x y * spin S x * spin S y
    obtain ⟨k, rfl⟩ := Int.lt.dest a
    --> k : ℕ;  x✝ : x + ↑k.succ ∈ chain n;  a : x < x + ↑k.succ
    --> ⊢ coupling (↑(x + ↑k.succ) - ↑x) * spin S x * spin S (x + ↑k.succ) = kern Jtrue x (x + ↑k.succ) * spin S x * spin S (x + ↑k.succ)
    rw [kern_eq _ k (by omega)]
    --> ⊢ coupling (↑(x + ↑k.succ) - ↑x) * spin S x * spin S (x + ↑k.succ) = Jtrue k * spin S x * spin S (x + ↑k.succ)
    simp [Jtrue]
  --> this : ∀ (S : Finset ℤ), weight n S = Real.exp (energy (chain n) (kern Jtrue) (fun x => 0) S)
  rw [← avg_sum]
  --> ⊢ susceptibility n = avg (chain n) (kern Jtrue) (fun x => 0) fun S => ∑ i ∈ chain n, spin S 0 * spin S i
  simp only [susceptibility, this, avg, Z, mul_sum]

end Ising
end

section -- Ising.Limit
/-! The infinite-volume limit: `value = chi Jtrue` and `varM J N / N → chi J`. -/
namespace Ising
open Finset Problem Filter Topology
open scoped symmDiff

variable {Λ A : Finset ℤ} {J J' : ℕ → ℝ} {h : ℝ} {f : Finset ℤ → ℝ}

theorem energy_flip (K : ℤ → ℤ → ℝ) (h : ℤ → ℝ) (S : Finset ℤ) :
    energy Λ K h (S ∆ Λ) = energy Λ K (fun x => -h x) S := by
  have : ∀ x ∈ Λ, spin Λ x = -1 := fun x hx => if_pos hx
  simp +contextual [energy, spin_symmDiff, this]

theorem Z_neg (K : ℤ → ℤ → ℝ) (h : ℤ → ℝ) : Z Λ K (fun x => -h x) = Z Λ K h := by
  simp only [Z, ← energy_flip]
  --> ⊢ ∑ x ∈ Λ.powerset, Real.exp (energy Λ K h (x ∆ Λ)) = ∑ S ∈ Λ.powerset, Real.exp (energy Λ K h S)
  exact sum_symmDiff subset_rfl fun S => Real.exp (energy Λ K h S)

theorem ZN_neg (J : ℕ → ℝ) (N : ℕ) (h : ℝ) : ZN J N (-h) = ZN J N h := Z_neg _ _

theorem avg_spin_zero (K : ℤ → ℤ → ℝ) {x : ℤ} (hx : x ∈ Λ) : avg Λ K (fun _ => 0) (spin · x) = 0 := by
  have := sum_symmDiff (Λ := Λ) subset_rfl fun S => spin S x * Real.exp (energy Λ K (fun _ => 0) S)
  --> this : ∑ S ∈ Λ.powerset, spin (S ∆ Λ) x * Real.exp (energy Λ K (fun x => 0) (S ∆ Λ)) = ∑ S ∈ Λ.powerset, spin S x * Real.exp (energy Λ K (fun x => 0) S)
  simp only [energy_flip, spin_symmDiff, show spin Λ x = -1 from if_pos hx, neg_zero, mul_neg_one, neg_mul,
    sum_neg_distrib] at this
  --> this : -∑ x_1 ∈ Λ.powerset, spin x_1 x * Real.exp (energy Λ K (fun x => 0) x_1) = …
  exact div_eq_zero_iff.2 (.inl (by linarith))

theorem avg_shift (F : ℝ → ℝ → ℝ) (a x y : ℤ) :
    avg (Λ.image (· + a)) (kern J) (fun _ => h) (fun S => F (spin S (x + a)) (spin S (y + a))) =
      avg Λ (kern J) (fun _ => h) fun S => F (spin S x) (spin S y) := by
  have (S : Finset ℤ) (x : ℤ) : spin (S.image (· + a)) (x + a) = spin S x := spin_congr (by simp)
  simp only [avg_image (add_left_injective a), kern_add, this]

theorem avg_two_shift (x y : ℤ) :
    avg (Λ.image (· + -x)) (kern J) (fun _ => h) (fun S => spin S 0 * spin S (y + -x)) =
      avg Λ (kern J) (fun _ => h) fun S => spin S x * spin S y := by
  simpa only [add_neg_cancel] using avg_shift (· * ·) (-x) x y

theorem tendsto_of_eventually_mem {α : Type*} {l : Filter α} {F : α → Finset ℤ} (H : ∀ x, ∀ᶠ a in l, x ∈ F a) :
    Tendsto F l atTop := tendsto_atTop.2 fun s => (eventually_all_finset s).2 fun x _ => H x

theorem eventually_mem_finset (x : ℤ) : ∀ᶠ Λ : Finset ℤ in atTop, x ∈ Λ :=
  (eventually_ge_atTop {x}).mono fun _ => singleton_subset_iff.1

theorem tendsto_shift (a : ℤ) : Tendsto (fun Λ : Finset ℤ => Λ.image (· + a)) atTop atTop :=
  tendsto_of_eventually_mem fun x => (eventually_mem_finset (x + -a)).mono (by simp)

theorem tendsto_chain : Tendsto chain atTop atTop :=
  tendsto_of_eventually_mem fun x => (eventually_ge_atTop x.natAbs).mono fun n hn => mem_Icc.2 (by omega)

theorem cesaro {F : Finset ℤ → ℝ} {L B : ℝ} (hF : Tendsto F atTop (𝓝 L)) (hb : ∀ Λ, 0 ∈ Λ → |F Λ| ≤ B) :
    Tendsto (fun N : ℕ => (∑ x ∈ seg N, F ((seg N).image (· + -x))) / N) atTop (𝓝 L) := by
  refine Metric.tendsto_nhds.2 fun ε hε => ?_
  --> ε : ℝ;  hε : ε > 0
  --> ⊢ ∀ᶠ (x : ℕ) in atTop, dist ((∑ x_1 ∈ seg x, F (image (fun x => x + -x_1) (seg x))) / ↑x) L < ε
  obtain ⟨A, hA⟩ := eventually_atTop.1 (Metric.tendsto_nhds.1 hF _ (half_pos hε))
  --> A : Finset ℤ;  hA : ∀ (b : Finset ℤ), A ⊆ b → dist (F b) L < ε / 2
  obtain ⟨n, hn⟩ := (tendsto_chain.eventually_ge_atTop A).exists
  --> n : ℕ;  hn : A ⊆ chain n
  have B0 : 0 ≤ B := (abs_nonneg _).trans (hb {0} (by simp))
  filter_upwards [eventually_gt_atTop 0,
    (tendsto_const_div_atTop_nhds_zero_nat ((n + n) * (B + |L|))).eventually_lt_const (half_pos hε)] with N N0 hN
  --> N : ℕ;  N0 : 0 < N;  hN : (↑n + ↑n) * (B + |L|) / ↑N < ε / 2
  --> ⊢ dist ((∑ x ∈ seg N, F (image (fun x_1 => x_1 + -x) (seg N))) / ↑N) L < ε
  have N0 : (0 : ℝ) < N := by exact_mod_cast N0
  set E := seg n ∪ Ico (N - n : ℤ) N
  have b : ∀ x ∈ seg N, |F ((seg N).image (· + -x)) - L| ≤ ε / 2 + if x ∈ E then B + |L| else 0 := by
    intro x hx
    --> x : ℤ;  hx : x ∈ seg N
    split_ifs with e
    --> e : x ∈ E  ⊢ |F (image (fun x_1 => x_1 + -x) (seg N)) - L| ≤ ε / 2 + (B + |L|)
    · linarith [hb ((seg N).image (· + -x)) (by simpa using hx), abs_sub (F ((seg N).image (· + -x))) L]
    --> e : x ∉ E  ⊢ |F (image (fun x_1 => x_1 + -x) (seg N)) - L| ≤ ε / 2 + 0
    · refine (hA _ (hn.trans fun y hy => ?_)).le.trans (by simp)
      --> y : ℤ;  hy : y ∈ chain n  ⊢ y ∈ image (fun x_1 => x_1 + -x) (seg N)
      simp [E, seg, chain] at hx hy e ⊢
      --> hx : 0 ≤ x ∧ x < ↑N;  hy : -↑n ≤ y ∧ y ≤ ↑n;  e : (0 ≤ x → ↑n ≤ x) ∧ (↑N ≤ x + ↑n → ↑N ≤ x)
      --> ⊢ 0 ≤ y + x ∧ y + x < ↑N
      omega
  have c : ((seg N ∩ E).card : ℝ) ≤ n + n := by
    exact_mod_cast (card_le_card inter_subset_right).trans ((card_union_le _ _).trans (by simp))
  have d := (abs_sum_le_sum_abs _ _).trans (sum_le_sum b)
  --> d : |∑ i ∈ seg N, (F (image (fun x => x + -i) (seg N)) - L)| ≤ ∑ i ∈ seg N, (ε / 2 + if i ∈ E then B + |L| else 0)
  rw [sum_add_distrib, sum_ite_mem, sum_const, sum_const, sum_sub_distrib, sum_const] at d
  --> d : |∑ x ∈ seg N, F (image (fun x_1 => x_1 + -x) (seg N)) - #(seg N) • L| ≤ #(seg N) • (ε / 2) + #(seg N ∩ E) • (B + |L|)
  simp only [card_seg, nsmul_eq_mul] at d
  --> d : |∑ x ∈ seg N, F (image (fun x_1 => x_1 + -x) (seg N)) - ↑N * L| ≤ ↑N * (ε / 2) + ↑(#(seg N ∩ E)) * (B + |L|)
  rw [div_lt_iff₀ N0] at hN
  --> hN : (↑n + ↑n) * (B + |L|) < ε / 2 * ↑N
  rw [Real.dist_eq, div_sub' N0.ne', abs_div, abs_of_pos N0, div_lt_iff₀ N0]
  --> ⊢ |∑ x ∈ seg N, F (image (fun x_1 => x_1 + -x) (seg N)) - ↑N * L| < ε * ↑N
  nlinarith [abs_nonneg L]

section Ferro
variable (hJ : ∀ n, 0 ≤ J n) (hh : 0 ≤ h)
include hJ hh

theorem tendsto_limAvg (hf : IsChar f) (hl : Local A f) :
    Tendsto (fun Λ => avg Λ (kern J) (fun _ => h) f) atTop (𝓝 (limAvg J h f)) := by
  refine tendsto_nhds_limUnder ⟨_, (tendsto_atTop_ciSup (f := fun Λ => avg (Λ ∪ A) (kern J) (fun _ => h) f)
    (fun a b e => ?_) ⟨1, ?_⟩).congr' ?_⟩
  --> a b : Finset ℤ;  e : a ⊆ b
  --> ⊢ (fun Λ => avg (Λ ∪ A) (kern J) (fun x => h) f) a ≤ (fun Λ => avg (Λ ∪ A) (kern J) (fun x => h) f) b
  · exact avg_mono_volume (kern_nonneg hJ) (fun _ => hh) hf (hl.mono subset_union_right) (union_subset_union_left e)
  --> ⊢ 1 ∈ upperBounds (Set.range fun Λ => avg (Λ ∪ A) (kern J) (fun x => h) f)
  · exact Set.forall_mem_range.2 fun _ => le_of_abs_le (abs_avg_le fun S => (hf.abs S).le)
  --> ⊢ (fun Λ => avg (Λ ∪ A) (kern J) (fun x => h) f) =ᶠ[atTop] fun Λ => avg Λ (kern J) (fun x => h) f
  · filter_upwards [eventually_ge_atTop A] with Λ e
    --> Λ : Finset ℤ;  e : A ⊆ Λ  ⊢ avg (Λ ∪ A) (kern J) (fun x => h) f = avg Λ (kern J) (fun x => h) f
    rw [union_eq_left.2 e]

theorem avg_le_limAvg (hf : IsChar f) (hl : Local Λ f) : avg Λ (kern J) (fun _ => h) f ≤ limAvg J h f :=
  ge_of_tendsto (tendsto_limAvg hJ hh hf hl) <|
    (eventually_ge_atTop Λ).mono fun _ => avg_mono_volume (kern_nonneg hJ) (fun _ => hh) hf hl

theorem tendsto_mag (x : ℤ) : Tendsto (fun Λ => avg Λ (kern J) (fun _ => h) (spin · x)) atTop (𝓝 (mag J h)) :=
  ((tendsto_limAvg hJ hh (isChar_spin 0) (local_spin (mem_singleton_self 0))).comp (tendsto_shift (-x))).congr
    fun Λ => by simpa only [add_neg_cancel, Function.comp] using avg_shift (fun a _ => a) (-x) x x

theorem tendsto_two (x y : ℤ) :
    Tendsto (fun Λ => avg Λ (kern J) (fun _ => h) fun S => spin S x * spin S y) atTop (𝓝 (two J h (y - x))) :=
  ((tendsto_limAvg hJ hh (isChar_two _ _) (local_two (A := {0, y + -x}) (by simp) (by simp))).comp
    (tendsto_shift (-x))).congr fun _ => avg_two_shift x y

theorem tendsto_cov (x y : ℤ) :
    Tendsto (fun Λ => cov Λ (kern J) (fun _ => h) x y) atTop (𝓝 (two J h (y - x) - mag J h ^ 2)) :=
  sq (mag J h) ▸ (tendsto_two hJ hh x y).sub ((tendsto_mag hJ hh x).mul (tendsto_mag hJ hh y))

theorem two_neg (y : ℤ) : two J h (-y) = two J h y := by
  simpa using tendsto_nhds_unique (tendsto_two hJ hh y 0) ((tendsto_two hJ hh 0 y).congr (by simp [mul_comm]))

theorem mag_sq_le_two (y : ℤ) : mag J h ^ 2 ≤ two J h y := by
  simpa using ge_of_tendsto' (tendsto_cov hJ hh 0 y) fun _ =>
    sub_nonneg.2 (gks2 (kern_nonneg hJ) (fun _ => hh) (isChar_spin _) (isChar_spin _))

theorem two_nonneg (y : ℤ) : 0 ≤ two J h y := (sq_nonneg _).trans (mag_sq_le_two hJ hh y)

theorem two_le_one (y : ℤ) : two J h y ≤ 1 := by
  simpa using le_of_tendsto' (b := 1) (tendsto_two hJ hh 0 y) fun _ => le_of_abs_le (abs_avg_le (by simp))

theorem abs_mul_avg_le (d : ℝ) {y : ℤ} (h0 : 0 ∈ Λ) (hy : y ∈ Λ) :
    |d * avg Λ (kern J) (fun _ => h) fun S => spin S 0 * spin S y| ≤ |d * two J h y| := by
  rw [abs_mul, abs_mul]
  --> ⊢ |d| * |avg Λ (kern J) (fun x => h) fun S => spin S 0 * spin S y| ≤ |d| * |two J h y|
  exact mul_le_mul_of_nonneg_left (abs_le_abs_of_nonneg (gks1 (kern_nonneg hJ) (fun _ => hh) (isChar_two _ _))
    (avg_le_limAvg hJ hh (isChar_two _ _) (local_two h0 hy))) (abs_nonneg _)

theorem tendsto_sum_two {D : ℤ → ℝ} (hD : Summable fun y => D y * two J h y) :
    Tendsto (fun Λ => ∑ y ∈ Λ, D y * avg Λ (kern J) (fun _ => h) fun S => spin S 0 * spin S y) atTop
      (𝓝 (∑' y, D y * two J h y)) := by
  refine (tendsto_tsum_of_dominated_convergence hD.abs (fun y => ?_) ?_).congr
    fun Λ => (sum_eq_tsum_indicator _ Λ).symm
  --> y : ℤ
  --> ⊢ Tendsto (fun x => (↑x).indicator (fun y => D y * avg x (kern J) (fun x => h) fun S => spin S 0 * spin S y) y) atTop (𝓝 (D y * two J h y))
  · have := (tendsto_two hJ hh 0 y).const_mul (D y)
    --> this : Tendsto (fun x => D y * avg x (kern J) (fun x => h) fun S => spin S 0 * spin S y) atTop (𝓝 (D y * two J h (y - 0)))
    rw [sub_zero] at this
    --> this : Tendsto (fun x => D y * avg x (kern J) (fun x => h) fun S => spin S 0 * spin S y) atTop (𝓝 (D y * two J h y))
    exact this.congr' ((eventually_mem_finset y).mono fun Λ e => by simp [e])
  --> ⊢ ∀ᶠ (n : Finset ℤ) in atTop, ∀ (k : ℤ), ‖(↑n).indicator (fun y => D y * avg n (kern J) (fun x => h) fun S => spin S 0 * spin S y) k‖ ≤ |D k * two J h k|
  · filter_upwards [eventually_mem_finset 0] with Λ h0 y
    --> Λ : Finset ℤ;  h0 : 0 ∈ Λ;  y : ℤ
    --> ⊢ ‖(↑Λ).indicator (fun y => D y * avg Λ (kern J) (fun x => h) fun S => spin S 0 * spin S y) y‖ ≤ |D y * two J h y|
    by_cases hy : y ∈ Λ
    --> hy : y ∈ Λ
    · rw [Set.indicator_of_mem hy]; /-> ⊢ ‖D y * avg Λ (kern J) (fun x => h) fun S => spin S 0 * spin S y‖ ≤ |D y * two J h y| -/ exact abs_mul_avg_le hJ hh _ h0 hy
    --> hy : y ∉ Λ
    · rw [Set.indicator_of_notMem hy, norm_zero]; /-> ⊢ 0 ≤ |D y * two J h y| -/ exact abs_nonneg _

theorem tendsto_sum_sum_two {D : ℤ → ℝ} (hD : Summable fun y => D y * two J h y) :
    Tendsto (fun N : ℕ => (∑ x ∈ seg N, ∑ y ∈ seg N,
      D (y - x) * avg (seg N) (kern J) (fun _ => h) fun S => spin S x * spin S y) / N) atTop
      (𝓝 (∑' y, D y * two J h y)) := by
  refine (cesaro (tendsto_sum_two hJ hh hD) fun Λ h0 => (abs_sum_le_sum_abs _ _).trans <|
    (sum_le_sum fun y => abs_mul_avg_le hJ hh _ h0).trans <|
      hD.abs.sum_le_tsum _ fun _ _ => abs_nonneg _).congr fun N => ?_
  --> N : ℕ
  --> ⊢ (∑ x ∈ seg N, ∑ y ∈ image (fun x_1 => x_1 + -x) (seg N), D y * avg (image (fun x_1 => x_1 + -x) (seg N)) (kern J) (fun x => h) fun S => spin S 0 * spin S y) / ↑N = …
  simp only [sum_image (add_left_injective (_ : ℤ)).injOn, avg_two_shift, sub_eq_add_neg]

end Ferro

theorem mag_zero (hJ : ∀ n, 0 ≤ J n) : mag J 0 = 0 :=
  tendsto_nhds_unique_of_eventuallyEq (tendsto_mag hJ le_rfl 0) tendsto_const_nhds <|
    (eventually_mem_finset 0).mono fun _ => avg_spin_zero _

theorem Weak.sum_two_le (W : Weak J) (hh : 0 ≤ h) (s : Finset ℤ) : ∑ y ∈ s, (two J h y - mag J h ^ 2) ≤ 13 := by
  have := tendsto_finsetSum s fun y _ => tendsto_cov W.nonneg hh 0 y
  --> this : Tendsto (fun b => ∑ c ∈ s, cov b (kern J) (fun x => h) 0 c) atTop (𝓝 (∑ c ∈ s, (two J h (c - 0) - mag J h ^ 2)))
  simp only [sub_zero] at this
  --> this : Tendsto (fun b => ∑ c ∈ s, cov b (kern J) (fun x => h) 0 c) atTop (𝓝 (∑ x ∈ s, (two J h x - mag J h ^ 2)))
  refine le_of_tendsto this ?_
  --> ⊢ ∀ᶠ (c : Finset ℤ) in atTop, ∑ c_1 ∈ s, cov c (kern J) (fun x => h) 0 c_1 ≤ 13
  filter_upwards [eventually_mem_finset 0, eventually_ge_atTop s] with Λ h0 e
  --> Λ : Finset ℤ;  h0 : 0 ∈ Λ;  e : s ⊆ Λ  ⊢ ∑ c ∈ s, cov Λ (kern J) (fun x => h) 0 c ≤ 13
  exact (sum_le_sum fun _ _ => le_abs_self _).trans <|
    (sum_le_sum_of_subset_of_nonneg e fun _ _ _ => abs_nonneg _).trans (W.sum_abs_cov_le _ h0)

theorem Weak.sum_two_zero_le (W : Weak J) (s : Finset ℤ) : ∑ y ∈ s, two J 0 y ≤ 13 := by
  simpa [mag_zero W.nonneg] using W.sum_two_le le_rfl s

theorem Weak.summable_two (W : Weak J) : Summable (two J 0) :=
  summable_of_sum_le (two_nonneg W.nonneg le_rfl) W.sum_two_zero_le

theorem Weak.chi_le (W : Weak J) : chi J ≤ 13 := W.summable_two.tsum_le_of_sum_le W.sum_two_zero_le

theorem Weak.tendsto_varM (W : Weak J) : Tendsto (fun N : ℕ => varM J N / N) atTop (𝓝 (chi J)) := by
  simpa only [varM, chi, sq, sum_mul_sum, avg_sum, one_mul] using
    tendsto_sum_sum_two W.nonneg le_rfl (W.summable_two.mul_left 1)

theorem Weak.sum_avg_le_chi (W : Weak J) {x : ℤ} (hx : x ∈ Λ) :
    ∑ y ∈ Λ, avg Λ (kern J) (fun _ => 0) (fun S => spin S x * spin S y) ≤ chi J := by
  refine le_trans ?_ (W.summable_two.sum_le_tsum (Λ.image (· + -x)) fun _ _ => two_nonneg W.nonneg le_rfl _)
  --> ⊢ … ≤ ∑ i ∈ image (fun x_1 => x_1 + -x) Λ, two J 0 i
  rw [sum_image (add_left_injective _).injOn]
  --> ⊢ (∑ y ∈ Λ, avg Λ (kern J) (fun x => 0) fun S => spin S x * spin S y) ≤ ∑ x_1 ∈ Λ, two J 0 (x_1 + -x)
  exact sum_le_sum fun y hy => (avg_two_shift x y).ge.trans <|
    avg_le_limAvg W.nonneg le_rfl (isChar_two _ _) (local_two (by simpa using hx) (by simpa using hy))

theorem Weak.varM_le (W : Weak J) (N : ℕ) : varM J N ≤ N * chi J := by
  simpa [varM, sq, sum_mul_sum, avg_sum] using sum_le_sum fun x => W.sum_avg_le_chi (Λ := seg N) (x := x)

theorem Weak.mono (W : Weak J) (h0 : ∀ n, 0 ≤ J' n) (e : ∀ n, J' n ≤ J n) : Weak J' :=
  ⟨h0, (e _).trans W.le0, (e _).trans W.le1, (e _).trans W.le2, (e _).trans W.le3,
    fun N => (sum_le_sum fun _ _ => e _).trans (W.tail N)⟩

theorem Weak.chi_mono (W : Weak J) (h0 : ∀ n, 0 ≤ J' n) (e : ∀ n, J' n ≤ J n) : chi J' ≤ chi J := by
  refine le_of_tendsto_of_tendsto' (W.mono h0 e).tendsto_varM W.tendsto_varM fun N => ?_
  --> N : ℕ  ⊢ varM J' N / ↑N ≤ varM J N / ↑N
  simp only [varM, sq, sum_mul_sum, avg_sum]
  --> ⊢ (∑ x ∈ seg N, ∑ i ∈ seg N, avg (seg N) (kern J') (fun x => 0) fun S => spin S x * spin S i) / ↑N ≤ (∑ x ∈ seg N, ∑ i ∈ seg N, avg (seg N) (kern J) (fun x => 0) fun S => spin S x * spin S i) / ↑N
  gcongr
  --> x : ℤ;  a✝¹ : x ∈ seg N;  i : ℤ;  a✝ : i ∈ seg N
  --> ⊢ (avg (seg N) (kern J') (fun x => 0) fun S => spin S x * spin S i) ≤ …
  refine avg_mono_coupling (fun x y => ?_) (by simp) (isChar_two _ _)
  --> a✝¹ : x✝ ∈ seg N;  y : ℤ  ⊢ |kern J' x y| ≤ kern J x y
  rw [abs_of_nonneg (kern_nonneg h0 _ _)]
  --> ⊢ kern J' x y ≤ kern J x y
  unfold kern; split_ifs; exacts [le_rfl, e _]

theorem value_eq_chi : value = chi Jtrue := by
  have W := weak_Jtrue
  --> W : Weak Jtrue
  have t : Tendsto susceptibility atTop (𝓝 (chi Jtrue)) := by
    simpa only [one_mul, Function.comp_def, ← susceptibility_eq, chi] using
      (tendsto_sum_two W.nonneg le_rfl (W.summable_two.mul_left 1)).comp tendsto_chain
  exact ciSup_eq_of_forall_le_of_forall_lt_exists_gt
    (fun n => (susceptibility_eq n).trans_le (W.sum_avg_le_chi (by simp [chain])))
    fun w hw => (t.eventually_const_lt hw).exists

theorem susceptibility_le_value (n : ℕ) : susceptibility n ≤ value := by
  rw [value_eq_chi, susceptibility_eq]
  --> ⊢ (∑ y ∈ chain n, avg (chain n) (kern Jtrue) (fun x => 0) fun S => spin S 0 * spin S y) ≤ chi Jtrue
  exact weak_Jtrue.sum_avg_le_chi (by simp [chain])

theorem value_le : value ≤ 13 := value_eq_chi.trans_le weak_Jtrue.chi_le

end Ising
end

section -- Ising.Moment
/-! A summable `Hankel` sequence is a Hausdorff moment sequence (in dual form). -/
namespace Ising
open Finset Filter Topology Polynomial

variable {c d : ℕ → ℝ}

noncomputable def moment (c : ℕ → ℝ) : ℝ[X] →ₗ[ℝ] ℝ := lsum fun n => c n • LinearMap.id

theorem moment_monomial (c : ℕ → ℝ) (n : ℕ) (a : ℝ) : moment c (monomial n a) = a * c n := by
  simp [moment, mul_comm]

theorem Hankel.moment_sq (H : Hankel c) (a : ℕ) (q : ℝ[X]) : 0 ≤ moment c (X ^ a * q ^ 2) := by
  rw [show X ^ a * q ^ 2 = X ^ (a % 2) * ((X ^ (a / 2) * q) * (X ^ (a / 2) * q)) by
    conv_lhs => rw [← Nat.mod_add_div a 2]
    --> ⊢ X ^ (a % 2 + 2 * (a / 2)) * q ^ 2 = X ^ (a % 2) * (X ^ (a / 2) * q * (X ^ (a / 2) * q))
    ring]
  --> ⊢ 0 ≤ (moment c) (X ^ (a % 2) * (X ^ (a / 2) * q * (X ^ (a / 2) * q)))
  generalize X ^ (a / 2) * q = p
  --> p : ℝ[X]  ⊢ 0 ≤ (moment c) (X ^ (a % 2) * (p * p))
  rw [p.as_sum_range, sum_mul_sum]
  --> ⊢ 0 ≤ (moment c) (X ^ (a % 2) * ∑ i ∈ range (p.natDegree + 1), ∑ j ∈ range (p.natDegree + 1), (monomial i) (p.coeff i) * (monomial j) (p.coeff j))
  simp only [mul_sum, map_sum, monomial_mul_monomial, X_pow_mul_monomial, moment_monomial]
  --> ⊢ 0 ≤ ∑ x ∈ range (p.natDegree + 1), ∑ x_1 ∈ range (p.natDegree + 1), p.coeff x * p.coeff x_1 * c (x + x_1 + a % 2)
  exact H _ (by omega) _ _

theorem Hankel.bernstein (H : Hankel c) (hc : Summable c) (a b : ℕ) (q : ℝ[X]) :
    0 ≤ moment c (X ^ a * ((1 - X) ^ b * q ^ 2)) := by
  induction b using Nat.twoStepInduction generalizing q with
  --> ⊢ 0 ≤ (moment c) (X ^ a * ((1 - X) ^ 0 * q ^ 2))
  | zero => simpa using H.moment_sq a q
  --> ih : ∀ (q : ℝ[X]), 0 ≤ (moment c) (X ^ a * ((1 - X) ^ b * q ^ 2))
  --> a✝ : ∀ (q : ℝ[X]), 0 ≤ (moment c) (X ^ a * ((1 - X) ^ (b + 1) * q ^ 2))
  --> ⊢ 0 ≤ (moment c) (X ^ a * ((1 - X) ^ (b + 2) * q ^ 2))
  | more b ih _ => exact (ih ((1 - X) * q)).trans_eq (congrArg _ (by ring))
  | one =>
    --> ⊢ 0 ≤ (moment c) (X ^ a * ((1 - X) ^ 1 * q ^ 2))
    have t (p : ℝ[X]) : Tendsto (fun a : ℕ => moment c (X ^ a * p)) atTop (𝓝 0) := by
      induction p using Polynomial.induction_on' with
      --> hp : Tendsto (fun a => (moment c) (X ^ a * p)) atTop (𝓝 0)
      --> hq : Tendsto (fun a => (moment c) (X ^ a * q)) atTop (𝓝 0)
      --> ⊢ Tendsto (fun a => (moment c) (X ^ a * (p + q))) atTop (𝓝 0)
      | add p q hp hq => simpa [mul_add] using hp.add hq
      | monomial n r =>
        --> n : ℕ;  r : ℝ  ⊢ Tendsto (fun a => (moment c) (X ^ a * (monomial n) r)) atTop (𝓝 0)
        simpa [moment_monomial, add_comm] using (hc.tendsto_atTop_zero.comp (tendsto_add_atTop_nat n)).const_mul r
    refine (antitone_nat_of_succ_le fun a => ?_).le_of_tendsto (t _) a
    --> ⊢ (moment c) (X ^ (a + 1) * ((1 - X) ^ 1 * q ^ 2)) ≤ (moment c) (X ^ a * ((1 - X) ^ 1 * q ^ 2))
    rw [← sub_nonneg, ← map_sub]
    --> ⊢ 0 ≤ (moment c) (X ^ a * ((1 - X) ^ 1 * q ^ 2) - X ^ (a + 1) * ((1 - X) ^ 1 * q ^ 2))
    exact (H.moment_sq a ((1 - X) * q)).trans_eq (congrArg _ (by ring))

theorem Hankel.poly (H : Hankel c) (hc : Summable c) (p : ℝ[X]) (hp : ∀ x ∈ Set.Icc 0 1, 0 ≤ p.eval x)
    (a b : ℕ) (q : ℝ[X]) : 0 ≤ moment c (p * (X ^ a * ((1 - X) ^ b * q ^ 2))) := by
  induction hn : p.natDegree using Nat.strong_induction_on generalizing p a b q with | _ n ih => ?_
  --> n : ℕ
  --> ih : ∀ m < n, ∀ (p : ℝ[X]), (∀ x ∈ Set.Icc 0 1, 0 ≤ eval x p) → ∀ (a b : ℕ) (q : ℝ[X]), p.natDegree = m → 0 ≤ (moment c) (p * (X ^ a * ((1 - X) ^ b * q ^ 2)))
  --> hn : p.natDegree = n
  obtain ⟨x, hx, m⟩ := isCompact_Icc.exists_isMinOn (Set.nonempty_Icc.2 zero_le_one) p.continuousOn
  --> x : ℝ;  hx : x ∈ Set.Icc 0 1;  m : IsMinOn (fun x => eval x p) (Set.Icc 0 1) x
  suffices 0 ≤ moment c ((p - C (p.eval x)) * (X ^ a * ((1 - X) ^ b * q ^ 2))) by
    --> this : 0 ≤ (moment c) ((p - C (eval x p)) * (X ^ a * ((1 - X) ^ b * q ^ 2)))
    rw [sub_mul, map_sub, C_mul', map_smul, sub_nonneg] at this
    --> this : eval x p • (moment c) (X ^ a * ((1 - X) ^ b * q ^ 2)) ≤ (moment c) (p * (X ^ a * ((1 - X) ^ b * q ^ 2)))
    exact (mul_nonneg (hp x hx) (H.bernstein hc a b q)).trans this
  by_cases z : p - C (p.eval x) = 0
  --> z : p - C (eval x p) = 0
  · simp [z]
  --> z : ¬p - C (eval x p) = 0
  have key (g r : ℝ[X]) (e : p - C (p.eval x) = g * r) (g0 : g.IsRoot x)
      (pos : ∀ y ∈ Set.Ioo 0 1, y - x ≠ 0 → 0 < g.eval y) (a b : ℕ) (q : ℝ[X]) :
      0 ≤ moment c (r * (X ^ a * ((1 - X) ^ b * q ^ 2))) := by
    rw [e, mul_eq_zero, not_or] at z
    --> z : ¬g = 0 ∧ ¬r = 0
    refine ih _ ?_ r ?_ a b q rfl
    --> ⊢ r.natDegree < n
    · have := natDegree_pos_iff_degree_pos.2 (degree_pos_of_root z.1 g0)
      --> this : 0 < g.natDegree
      have := natDegree_mul z.1 z.2
      --> this : (g * r).natDegree = g.natDegree + r.natDegree
      rw [← e, natDegree_sub_C] at this
      --> this : p.natDegree = g.natDegree + r.natDegree
      omega
    --> ⊢ ∀ x ∈ Set.Icc 0 1, 0 ≤ eval x r
    have cl := isClosed_le (continuous_const (y := 0)) r.continuous
    --> cl : IsClosed {b | 0 ≤ eval b r}
    rw [← closure_Ioo zero_ne_one]
    --> ⊢ ∀ x ∈ closure (Set.Ioo 0 1), 0 ≤ eval x r
    refine closure_minimal (((dense_compl_singleton x).open_subset_closure_inter isOpen_Ioo).trans
      (closure_minimal (fun y hy => ?_) cl)) cl
    --> y : ℝ;  hy : y ∈ Set.Ioo 0 1 ∩ {x}ᶜ  ⊢ y ∈ fun x => Real.le✝ 0 (eval x r)
    refine nonneg_of_mul_nonneg_right (b := r.eval y) ?_ (pos y hy.1 (sub_ne_zero.2 hy.2))
    --> ⊢ 0 ≤ eval y g * eval y r
    rw [← eval_mul, ← e]
    --> ⊢ 0 ≤ eval y (p - C (eval x p))
    simpa using m (Set.Ioo_subset_Icc_self hy.1)
  obtain ⟨r, e⟩ := X_sub_C_dvd_sub_C_eval (a := x) (p := p)
  --> r : ℝ[X];  e : p - C (eval x p) = (X - C x) * r
  obtain rfl | x0 := hx.1.eq_or_lt
  --> hx : 0 ∈ Set.Icc 0 1;  m : IsMinOn (fun x => eval x p) (Set.Icc 0 1) 0;  z : ¬p - C (eval 0 p) = 0
  --> key : ∀ (g r : ℝ[X]), p - C (eval 0 p) = g * r → g.IsRoot 0 → (∀ y ∈ Set.Ioo 0 1, y - 0 ≠ 0 → 0 < eval y g) → …
  --> e : p - C (eval 0 p) = (X - C 0) * r
  --> ⊢ 0 ≤ (moment c) ((p - C (eval 0 p)) * (X ^ a * ((1 - X) ^ b * q ^ 2)))
  · refine (key _ r e (by simp) (by simp +contextual) (a + 1) b q).trans_eq (congrArg _ ?_)
    --> ⊢ r * (X ^ (a + 1) * ((1 - X) ^ b * q ^ 2)) = (p - C (eval 0 p)) * (X ^ a * ((1 - X) ^ b * q ^ 2))
    rw [e, C_0]; /-> ⊢ r * (X ^ (a + 1) * ((1 - X) ^ b * q ^ 2)) = (X - 0) * r * (X ^ a * ((1 - X) ^ b * q ^ 2)) -/ ring
  --> x0 : 0 < x
  obtain rfl | x1 := hx.2.eq_or_lt
  --> hx : 1 ∈ Set.Icc 0 1;  m : IsMinOn (fun x => eval x p) (Set.Icc 0 1) 1;  z : ¬p - C (eval 1 p) = 0
  --> key : ∀ (g r : ℝ[X]), p - C (eval 1 p) = g * r → g.IsRoot 1 → (∀ y ∈ Set.Ioo 0 1, y - 1 ≠ 0 → 0 < eval y g) → …
  --> e : p - C (eval 1 p) = (X - C 1) * r;  x0 : 0 < 1
  --> ⊢ 0 ≤ (moment c) ((p - C (eval 1 p)) * (X ^ a * ((1 - X) ^ b * q ^ 2)))
  · refine (key (1 - X) (-r) ?_ (by simp) (by simp +contextual) a (b + 1) q).trans_eq (congrArg _ ?_) <;>
    rw [e, C_1] <;> ring
  --> x1 : x < 1
  obtain ⟨s, rfl⟩ : X - C x ∣ r := by
    have d := (m.isLocalMin (Icc_mem_nhds x0 x1)).hasDerivAt_eq_zero (p.hasDerivAt x)
    --> d : eval x (derivative p) = 0
    simpa [dvd_iff_isRoot, d] using congrArg (fun p => (derivative p).eval x) e.symm
  refine (key ((X - C x) ^ 2) s (by rw [e]; ring) (by simp) (fun y _ hy => ?_) a b ((X - C x) * q)).trans_eq
    (congrArg _ (by rw [e]; /-> ⊢ s * (X ^ a * ((1 - X) ^ b * ((X - C x) * q) ^ 2)) = (X - C x) * ((X - C x) * s) * (X ^ a * ((1 - X) ^ b * q ^ 2)) -/ ring))
  --> y : ℝ;  x✝ : y ∈ Set.Ioo 0 1;  hy : y - x ≠ 0  ⊢ 0 < eval y ((X - C x) ^ 2)
  simpa using sq_pos_of_ne_zero hy

theorem summable_bdd_mul {B : ℝ} (hd : ∀ n, |d n| ≤ B) (hc : Summable c) : Summable fun n => d n * c n :=
  (hc.abs.mul_left B).of_norm_bounded fun n => by rw [norm_mul]; /-> ⊢ ‖d n‖ * ‖c n‖ ≤ B * |c n| -/ exact mul_le_mul_of_nonneg_right (hd n) (abs_nonneg _)

theorem norm_mul_pow_le {x : ℝ} (hx : x ∈ Set.Icc 0 1) (a : ℝ) (n : ℕ) : ‖a * x ^ n‖ ≤ |a| := by
  rw [norm_mul, norm_pow, Real.norm_of_nonneg hx.1]
  --> ⊢ ‖a‖ * x ^ n ≤ |a|
  exact mul_le_of_le_one_right (abs_nonneg _) (pow_le_one₀ hx.1 hx.2)

theorem hasSum_gen (hd : Summable d) {x : ℝ} (hx : x ∈ Set.Icc 0 1) : HasSum (fun n => d n * x ^ n) (gen d x) :=
  (hd.abs.of_norm_bounded fun n => norm_mul_pow_le hx _ n).hasSum

theorem Hankel.tsum_nonneg_of_summable (H : Hankel c) (hc : Summable c) (hd : Summable d)
    (pos : ∀ x ∈ Set.Icc 0 1, 0 ≤ gen d x) : 0 ≤ ∑' n, d n * c n := by
  have t := (summable_bdd_mul (fun n => hd.abs.le_tsum n fun _ _ => abs_nonneg _) hc).tendsto_sum_tsum_nat.add
    ((tendsto_sum_nat_add fun n => |d n|).mul_const (c 0))
  --> t : Tendsto (fun x => ∑ i ∈ range x, d i * c i + (∑' (k : ℕ), |d (k + x)|) * c 0) atTop (𝓝 (∑' (i : ℕ), d i * c i + 0 * c 0))
  rw [zero_mul, add_zero] at t
  --> t : Tendsto … atTop (𝓝 (∑' (i : ℕ), d i * c i))
  refine ge_of_tendsto' t fun N => ?_
  --> N : ℕ  ⊢ 0 ≤ ∑ i ∈ range N, d i * c i + (∑' (k : ℕ), |d (k + N)|) * c 0
  refine (H.poly hc (∑ n ∈ range N, monomial n (d n) + monomial 0 (∑' k, |d (k + N)|)) (fun x hx => ?_) 0 0 1).trans_eq
    (by simp only [pow_zero, one_pow, mul_one, map_add, map_sum, moment_monomial])
  --> x : ℝ;  hx : x ∈ Set.Icc 0 1
  --> ⊢ 0 ≤ eval x (∑ n ∈ range N, (monomial n) (d n) + (monomial 0) (∑' (k : ℕ), |d (k + N)|))
  refine (pos x hx).trans ?_
  --> ⊢ gen d x ≤ eval x (∑ n ∈ range N, (monomial n) (d n) + (monomial 0) (∑' (k : ℕ), |d (k + N)|))
  rw [gen, ← (hasSum_gen hd hx).summable.sum_add_tsum_nat_add N]
  --> ⊢ ∑ i ∈ range N, d i * x ^ i + ∑' (i : ℕ), d (i + N) * x ^ (i + N) ≤ …
  simpa [eval_finsetSum] using le_of_abs_le <|
    tsum_of_norm_bounded ((summable_nat_add_iff N).2 hd.abs).hasSum fun k => norm_mul_pow_le hx _ (k + N)

theorem Hankel.tsum_nonneg (H : Hankel c) (hc : Summable c) {B : ℝ} (hd : ∀ n, |d n| ≤ B)
    (pos : ∀ x ∈ Set.Ico 0 1, 0 ≤ gen d x) : 0 ≤ ∑' n, d n * c n := by
  have ev : ∀ᶠ r : ℝ in 𝓝[<] 1, r ∈ Set.Ico 0 1 := Ico_mem_nhdsLT one_pos
  refine ge_of_tendsto (tendsto_tsum_of_dominated_convergence (summable_bdd_mul hd hc).abs (fun n => ?_)
    (ev.mono fun r hr n => norm_mul_pow_le ⟨hr.1, hr.2.le⟩ _ n)) (ev.mono fun r ⟨r0, r1⟩ => ?_)
  --> n : ℕ  ⊢ Tendsto (fun x => d n * c n * x ^ n) (𝓝[<] 1) (𝓝 (d n * c n))
  · exact (Continuous.tendsto' (by fun_prop) _ _ (by simp)).mono_left nhdsWithin_le_nhds
  --> r : ℝ;  x✝ : r ∈ Set.Ico 0 1;  r0 : 0 ≤ r;  r1 : r < 1  ⊢ 0 ≤ ∑' (k : ℕ), d k * c k * r ^ k
  simp only [mul_right_comm _ (c _)]
  --> ⊢ 0 ≤ ∑' (k : ℕ), d k * r ^ k * c k
  refine H.tsum_nonneg_of_summable hc (summable_bdd_mul hd (summable_geometric_of_lt_one r0 r1)) fun x hx => ?_
  --> x : ℝ;  hx : x ∈ Set.Icc 0 1  ⊢ 0 ≤ gen (fun k => d k * r ^ k) x
  simpa only [gen, mul_pow, mul_assoc] using pos (r * x) ⟨mul_nonneg r0 hx.1, by nlinarith [hx.2]⟩

theorem Hankel.tsum_le (H : Hankel c) (hc : Summable c) (hd : Summable d) {ε : ℝ}
    (le : ∀ x ∈ Set.Ico 0 1, (1 - x) * gen d x ≤ ε) : ∑' n, d n * c n ≤ ε * ∑' n, c n := by
  have b (n : ℕ) := hd.abs.le_tsum n fun _ _ => abs_nonneg _
  --> b : ∀ (n : ℕ), |d n| ≤ ∑' (i : ℕ), |d i|
  rw [← sub_nonneg, ← tsum_mul_left, ← (hc.mul_left ε).tsum_sub (summable_bdd_mul b hc)]
  --> ⊢ 0 ≤ ∑' (b : ℕ), (ε * c b - d b * c b)
  simp only [← sub_mul]
  --> ⊢ 0 ≤ ∑' (b : ℕ), (ε - d b) * c b
  refine H.tsum_nonneg hc (fun n => (abs_sub _ _).trans (add_le_add le_rfl (b n))) fun x hx => ?_
  --> x : ℝ;  hx : x ∈ Set.Ico 0 1  ⊢ 0 ≤ gen (fun b => ε - d b) x
  simp only [gen, sub_mul]
  --> ⊢ 0 ≤ ∑' (n : ℕ), (ε * x ^ n - d n * x ^ n)
  rw [(((hasSum_geometric_of_lt_one hx.1 hx.2).mul_left ε).sub (hasSum_gen hd ⟨hx.1, hx.2.le⟩)).tsum_eq,
    sub_nonneg, le_mul_inv_iff₀ (sub_pos.2 hx.2), mul_comm]
  --> ⊢ (1 - x) * gen d x ≤ ε
  exact le x hx

end Ising
end

section -- Ising.RP
/-! Reflection positivity, and the comparison of the free energies of two couplings. -/
namespace Ising
open Finset Problem Filter Topology

variable {A B : Finset ℤ} {K : ℤ → ℤ → ℝ} {J J' : ℕ → ℝ} {h : ℝ}

theorem energy_union (symm : ∀ x y, K x y = K y x) (d : Disjoint A B) (h : ℤ → ℝ) (S : Finset ℤ) :
    energy (A ∪ B) K h S =
      energy A K h S + energy B K h S + ∑ x ∈ A, ∑ y ∈ B, K x y * (spin S x * spin S y) := by
  have : ∑ x ∈ A, ∑ y ∈ B, K x y * (spin S x * spin S y) = ∑ x ∈ A, ∑ y ∈ B, K x y / 2 * (spin S x * spin S y) +
      ∑ x ∈ B, ∑ y ∈ A, K x y / 2 * (spin S x * spin S y) := by
    simp only [sum_comm (s := B), ← sum_add_distrib]
    --> ⊢ … = ∑ x ∈ A, ∑ x_1 ∈ B, (K x x_1 / 2 * (spin S x * spin S x_1) + K x_1 x / 2 * (spin S x_1 * spin S x))
    exact sum_congr rfl fun x _ => sum_congr rfl fun y _ => by rw [symm y]; /-> x : ℤ;  x✝¹ : x ∈ A;  y : ℤ;  x✝ : y ∈ B  ⊢ K x y * (spin S x * spin S y) = K x y / 2 * (spin S x * spin S y) + K x y / 2 * (spin S y * spin S x) -/ ring
  simp only [energy, sum_union d, sum_add_distrib, this]; ring

theorem rp_finite {l r : ℕ → ℤ} (hl : l.Injective) (hr : r.Injective) (lr : ∀ i j, l i ≠ r j)
    (lB : ∀ i, l i ∉ B) (rB : ∀ i, r i ∉ B) (symm : ∀ x y, K x y = K y x)
    (rr : ∀ i j, K (r i) (r j) = K (l i) (l j)) (Br : ∀ x ∈ B, ∀ i, K x (r i) = K x (l i))
    {n m : ℕ} {v : Fin m → ℕ → ℝ} (hv : ∀ i ∈ range n, ∀ j ∈ range n, K (l i) (r j) = ∑ k, v k i * v k j)
    (F : (ℕ → ℝ) → ℝ) :
    0 ≤ avg (B ∪ ((range n).image l ∪ (range n).image r)) K (fun _ => h)
      fun S => F (fun i => spin S (l i)) * F fun i => spin S (r i) := by
  have d1 : Disjoint ((range n).image l) ((range n).image r) := by
    simp only [disjoint_left, mem_image]; /-> ⊢ ∀ ⦃a : ℤ⦄, (∃ a_1 ∈ range n, l a_1 = a) → ¬∃ a_2 ∈ range n, r a_2 = a -/ grind
  have d2 : Disjoint B ((range n).image l ∪ (range n).image r) := by
    simp only [disjoint_left, mem_image, mem_union]; /-> ⊢ ∀ ⦃a : ℤ⦄, a ∈ B → ¬((∃ a_2 ∈ range n, l a_2 = a) ∨ ∃ a_2 ∈ range n, r a_2 = a) -/ grind
  set E : Finset ℤ → (ℕ → ℝ) → ℝ := fun U s => ∑ i ∈ range n, ∑ j ∈ range n, K (l i) (l j) / 2 * (s i * s j) +
    ∑ i ∈ range n, h * s i + ∑ x ∈ B, ∑ i ∈ range n, K x (l i) * (spin U x * s i)
  set V : Fin m → (ℕ → ℝ) → ℝ := fun k s => ∑ i ∈ range n, v k i * s i
  have cross (s t : ℕ → ℝ) : ∑ i ∈ range n, ∑ j ∈ range n, K (l i) (r j) * (s i * t j) = ∑ k, V k s * V k t := by
    simp only [V, sum_mul_sum, sum_comm (s := (univ : Finset (Fin m)))]
    --> ⊢ … = ∑ x ∈ range n, ∑ y ∈ range n, ∑ x_1, v x_1 x * s x * (v x_1 y * t y)
    refine sum_congr rfl fun i hi => sum_congr rfl fun j hj => ?_
    --> i : ℕ;  hi : i ∈ range n;  j : ℕ;  hj : j ∈ range n
    --> ⊢ K (l i) (r j) * (s i * t j) = ∑ x, v x i * s i * (v x j * t j)
    rw [hv i hi j hj, sum_mul]
    --> ⊢ ∑ i_1, v i_1 i * v i_1 j * (s i * t j) = ∑ x, v x i * s i * (v x j * t j)
    exact sum_congr rfl fun _ _ => by ring
  refine div_nonneg ?_ (Z_pos _ _ _).le
  --> ⊢ 0 ≤ ∑ S ∈ ….powerset, (fun S => …) S * Real.exp (energy (B ∪ (image l (range n) ∪ image r (range n))) K (fun x => h) S)
  rw [sum_powerset_union d2]
  --> ⊢ 0 ≤ ∑ S ∈ B.powerset, ∑ T ∈ ….powerset, … (S ∪ T) * Real.exp (energy … K (fun x => h) (S ∪ T))
  refine sum_nonneg fun U hU => ?_
  --> U : Finset ℤ;  hU : U ∈ B.powerset
  --> ⊢ 0 ≤ ∑ T ∈ …, … (U ∪ T) * Real.exp (energy … K (fun x => h) (U ∪ T))
  simp only [sum_powerset_union d1, sum_powerset_image hl, sum_powerset_image hr]
  --> ⊢ 0 ≤ ∑ S ∈ (range n).powerset, ∑ S_1 ∈ (range n).powerset, ((F fun i => spin (U ∪ (image l S ∪ image r S_1)) (l i)) * F fun i => spin (U ∪ (image l S ∪ image r S_1)) (r i)) * Real.exp (energy … K (fun x => h) (U ∪ (image l S ∪ image r S_1)))
  rw [← sum_product']
  --> ⊢ 0 ≤ ∑ x ∈ (range n).powerset ×ˢ (range n).powerset, ((F fun i => spin (U ∪ (image l x.1 ∪ image r x.2)) (l i)) * F fun i => spin (U ∪ (image l x.1 ∪ image r x.2)) (r i)) * Real.exp (energy … K (fun x => h) (U ∪ (image l x.1 ∪ image r x.2)))
  set σ : Finset ℕ → ℕ → ℝ := fun S i => if i ∈ S then -1 else 1
  set M : (Finset ℕ × Finset ℕ → ℝ) → Prop := fun g => ∃ φ : Finset ℕ → ℝ, ∀ p, g p = φ p.1 * φ p.2
  have C : Cone ((range n).powerset ×ˢ (range n).powerset) M fun p => ∑ k, V k (σ p.1) * V k (σ p.2) :=
    Cone.sum fun k _ => Cone.gen fun g ⟨φ, e⟩ => ⟨fun S => φ S * V k (σ S), fun p => by simp only [e]; /-> k : Fin m;  x✝¹ : k ∈ univ;  g : Finset ℕ × Finset ℕ → ℝ;  x✝ : M g;  φ : Finset ℕ → ℝ;  e : ∀ (p : Finset ℕ × Finset ℕ), g p = φ p.1 * φ p.2;  p : Finset ℕ × Finset ℕ  ⊢ φ p.1 * φ p.2 * (V k (σ p.1) * V k (σ p.2)) = φ p.1 * V k (σ p.1) * (φ p.2 * V k (σ p.2)) -/ ring⟩
  refine (C.exp.nonneg (fun g ⟨φ, e⟩ => ?_)
    ⟨fun S => F (σ S) * Real.exp (energy B K (fun _ => h) U / 2 + E U (σ S)), fun _ => rfl⟩).trans_eq
    (sum_congr rfl fun ⟨S, T⟩ _ => ?_)
  --> g : Finset ℕ × Finset ℕ → ℝ;  x✝ : M g;  φ : Finset ℕ → ℝ
  --> e : ∀ (p : Finset ℕ × Finset ℕ), g p = φ p.1 * φ p.2
  --> ⊢ 0 ≤ ∑ a ∈ (range n).powerset ×ˢ (range n).powerset, g a
  · simp only [e, sum_product, ← sum_mul_sum, mul_self_nonneg]
  --> x✝¹ : Finset ℕ × Finset ℕ;  S T : Finset ℕ;  x✝ : (S, T) ∈ (range n).powerset ×ˢ (range n).powerset
  --> ⊢ (long)
  have hU : ∀ x ∈ U, x ∈ B := fun x hx => mem_powerset.1 hU hx
  dsimp only
  --> ⊢ F (σ S) * Real.exp (energy B K (fun x => h) U / 2 + E U (σ S)) * (F (σ T) * Real.exp (energy B K (fun x => h) U / 2 + E U (σ T))) * Real.exp (∑ k, V k (σ S) * V k (σ T)) = ((F fun i => spin (U ∪ (image l S ∪ image r T)) (l i)) * F fun i => spin (U ∪ (image l S ∪ image r T)) (r i)) * Real.exp (energy … K (fun x => h) (U ∪ (image l S ∪ image r T)))
  generalize hX : U ∪ (S.image l ∪ T.image r) = X
  --> X : Finset ℤ;  hX : U ∪ (image l S ∪ image r T) = X
  --> ⊢ … = ((F fun i => spin X (l i)) * F fun i => spin X (r i)) * Real.exp (energy … K (fun x => h) X)
  have e1 (i : ℕ) : spin X (l i) = σ S i := by simp [spin, σ, ← hX, hl.eq_iff, (lr _ _).symm, mt (hU _) (lB i)]
  have e2 (i : ℕ) : spin X (r i) = σ T i := by simp [spin, σ, ← hX, hr.eq_iff, lr, mt (hU _) (rB i)]
  have e3 : ∀ x ∈ B, spin X x = spin U x := fun x hx => spin_congr <| by
    --> x : ℤ;  hx : x ∈ B  ⊢ x ∈ X ↔ x ∈ U
    simp [← hX, (ne_of_mem_of_not_mem hx (lB _)).symm, (ne_of_mem_of_not_mem hx (rB _)).symm]
  rw [mul_mul_mul_comm, mul_assoc, ← Real.exp_add, ← Real.exp_add, energy_union symm d2, energy_union symm d1,
    energy_congr e3]
  --> ⊢ F (σ S) * F (σ T) * Real.exp (energy B K (fun x => h) U / 2 + E U (σ S) + … + ∑ k, V k (σ S) * V k (σ T)) = … * Real.exp (energy B K (fun x => h) U + (energy (image l (range n)) K (fun x => h) X + energy (image r (range n)) K (fun x => h) X + ∑ x ∈ image l (range n), ∑ y ∈ image r (range n), K x y * (spin X x * spin X y)) + ∑ x ∈ B, ∑ y ∈ image l (range n) ∪ image r (range n), K x y * (spin X x * spin X y))
  simp +contextual only [energy, E, sum_union d1, sum_image hl.injOn, sum_image hr.injOn, e1, e2, e3, rr, Br,
    cross, sum_add_distrib]
  congr 2; ring

theorem Hankel.sum_sq (H : Hankel J) {e : ℕ} (he : e ≤ 1) (n : ℕ) :
    ∃ (m : ℕ) (v : Fin m → ℕ → ℝ), ∀ i ∈ range n, ∀ j ∈ range n, J (i + j + e) = ∑ k, v k i * v k j := by
  have : (Matrix.of fun i j : Fin n => J (i + j + e)).PosSemidef := by
    refine .of_dotProduct_mulVec_nonneg (by ext; simp [add_comm]) fun a => ?_
    --> a : Fin n → ℝ  ⊢ 0 ≤ star a ⬝ᵥ (Matrix.of fun i j => J (↑i + ↑j + e)).mulVec a
    refine (H e he n fun i => if hi : i < n then a ⟨i, hi⟩ else 0).trans_eq ?_
    --> ⊢ ∑ i ∈ range n, ∑ j ∈ range n, ((if hi : i < n then a ⟨i, hi⟩ else 0) * if hi : j < n then a ⟨j, hi⟩ else 0) * J (i + j + e) = …
    simp [sum_range, dotProduct, Matrix.mulVec, mul_sum, mul_assoc, mul_comm (J _)]
  obtain ⟨m, v, hv⟩ := Matrix.posSemidef_iff_eq_sum_vecMulVec.1 this
  --> m : ℕ;  v : Fin m → Fin n → ℝ
  --> hv : (Matrix.of fun i j => J (↑i + ↑j + e)) = ∑ i, Matrix.vecMulVec (v i) (star (v i))
  refine ⟨m, fun k i => if hi : i < n then v k ⟨i, hi⟩ else 0, fun i hi j hj => ?_⟩
  --> i : ℕ;  hi : i ∈ range n;  j : ℕ;  hj : j ∈ range n
  --> ⊢ J (i + j + e) = ∑ k, (fun k i => if hi : i < n then v k ⟨i, hi⟩ else 0) k i * (fun k i => if hi : i < n then v k ⟨i, hi⟩ else 0) k j
  rw [mem_range] at hi hj
  --> hi : i < n;  hj : j < n
  simpa [hi, hj, Matrix.sum_apply, Matrix.vecMulVec] using congrFun₂ hv ⟨i, hi⟩ ⟨j, hj⟩

/-- The truncated two-point function at distance `n + 1`. -/
noncomputable def conn (J : ℕ → ℝ) (h : ℝ) (n : ℕ) : ℝ := two J h (n + 1) - mag J h ^ 2

theorem Hankel.conn (H : Hankel J) (hJ : ∀ n, 0 ≤ J n) (hh : 0 ≤ h) : Hankel (conn J h) := fun e he n a => by
  --> ⊢ 0 ≤ ∑ i ∈ range n, ∑ j ∈ range n, a i * a j * Ising.conn J h (i + j + e)
  set l : ℕ → ℤ := fun i => -1 - i
  set r : ℕ → ℤ := fun i => i + e
  have t (i j : ℕ) : Tendsto (fun Λ => avg Λ (kern J) (fun _ => h)
      fun S => (spin S (l i) - mag J h) * (spin S (r j) - mag J h)) atTop (𝓝 (Ising.conn J h (i + j + e))) := by
    simp only [sub_mul, mul_sub, avg_sub, mul_comm (spin _ _) (mag J h), avg_const_mul, avg_const]
    --> ⊢ Tendsto (fun Λ => ((avg Λ (kern J) (fun x => h) fun S => spin S (l i) * spin S (r j)) - mag J h * avg Λ (kern J) (fun x => h) fun S => spin S (r j)) - ((mag J h * avg Λ (kern J) (fun x => h) fun S => spin S (l i)) - mag J h * mag J h)) atTop (𝓝 (Ising.conn J h (i + j + e)))
    convert ((tendsto_two hJ hh (l i) (r j)).sub ((tendsto_mag hJ hh (r j)).const_mul (mag J h))).sub
      (((tendsto_mag hJ hh (l i)).const_mul (mag J h)).sub_const (mag J h * mag J h)) using 2
    --> ⊢ Ising.conn J h (i + j + e) = two J h (r j - l i) - mag J h * mag J h - (mag J h * mag J h - mag J h * mag J h)
    rw [Ising.conn, sq, sub_self, sub_zero]
    --> ⊢ two J h (↑(i + j + e) + 1) - mag J h * mag J h = two J h (r j - l i) - mag J h * mag J h
    congr 2; simp only [l, r]; /-> ⊢ ↑(i + j + e) + 1 = ↑j + ↑e - (-1 - ↑i) -/ omega
  --> t : ∀ (i j : ℕ), Tendsto (fun Λ => avg Λ (kern J) (fun x => h) fun S => (spin S (l i) - mag J h) * (spin S (r j) - mag J h)) atTop (𝓝 (Ising.conn J h (i + j + e)))
  have v : Tendsto (fun N => seg e ∪ ((range N).image l ∪ (range N).image r)) atTop atTop := by
    refine tendsto_of_eventually_mem fun x => (eventually_gt_atTop x.natAbs).mono fun N hN => ?_
    --> x : ℤ;  N : ℕ;  hN : x.natAbs < N  ⊢ x ∈ seg e ∪ (image l (range N) ∪ image r (range N))
    simp only [mem_union, mem_image, mem_range, seg, mem_Ico, l, r]
    --> ⊢ 0 ≤ x ∧ x < ↑e ∨ (∃ a < N, -1 - ↑a = x) ∨ ∃ a < N, ↑a + ↑e = x
    by_cases a : x < 0
    --> a : x < 0
    · exact .inr (.inl ⟨(-1 - x).toNat, by omega⟩)
    --> a : ¬x < 0
    by_cases b : x < e
    --> b : x < ↑e
    · exact .inl (by omega)
    --> b : ¬x < ↑e
    · exact .inr (.inr ⟨(x - e).toNat, by omega⟩)
  refine ge_of_tendsto' ((tendsto_finsetSum _ fun i _ => tendsto_finsetSum _ fun j _ =>
    (t i j).const_mul _).comp v) fun N => ?_
  --> N : ℕ
  --> ⊢ 0 ≤ ((fun b => ∑ c ∈ range n, ∑ c_1 ∈ range n, a c * a c_1 * avg b (kern J) (fun x => h) fun S => (spin S (l c) - mag J h) * (spin S (r c_1) - mag J h)) ∘ fun N => seg e ∪ (image l (range N) ∪ image r (range N))) N
  obtain ⟨m, v, hv⟩ := H.sum_sq he N
  --> m : ℕ;  v : Fin m → ℕ → ℝ;  hv : ∀ i ∈ range N, ∀ j ∈ range N, J (i + j + e) = ∑ k, v k i * v k j
  refine (rp_finite (B := seg e) (l := l) (r := r) (h := h) (fun _ _ => ?_) (fun _ _ => ?_) (fun _ _ => ?_)
    (fun _ => ?_) (fun _ => ?_) (kern_comm J) (fun _ _ => kern_congr J ?_) (fun _ _ _ => kern_congr J ?_)
    (fun i hi j hj => (kern_eq J _ ?_).trans (hv i hi j hj))
    fun s => ∑ i ∈ range n, a i * (s i - mag J h)).trans_eq ?_
  --> ⊢ l x✝¹ = l x✝ → x✝¹ = x✝
  iterate 8 (simp only [l, r, seg, mem_Ico] at *; omega)
  --> ⊢ (avg (seg e ∪ …) (kern J) (fun x => h) fun S => (∑ i ∈ range n, a i * ((fun i => spin S (l i)) i - mag J h)) * ∑ i ∈ range n, a i * ((fun i => spin S (r i)) i - mag J h)) = ((fun b => ∑ c ∈ range n, ∑ c_1 ∈ range n, a c * a c_1 * avg b (kern J) (fun x => h) fun S => (spin S (l c) - mag J h) * (spin S (r c_1) - mag J h)) ∘ fun N => seg e ∪ (image l (range N) ∪ image r (range N))) N
  simp only [sum_mul_sum, avg_sum, Function.comp, ← avg_const_mul]
  --> ⊢ (∑ x ∈ range n, ∑ i ∈ range n, avg … (kern J) (fun x => h) fun S => a x * (spin S (l x) - mag J h) * (a i * (spin S (r i) - mag J h))) = ∑ x ∈ range n, ∑ x_1 ∈ range n, avg (seg e ∪ …) (kern J) (fun x => h) fun S => a x * a x_1 * ((spin S (l x) - mag J h) * (spin S (r x_1) - mag J h))
  exact sum_congr rfl fun _ _ => sum_congr rfl fun _ _ => avg_congr fun _ _ => by ring

theorem kern_mul_two (hJ : ∀ n, 0 ≤ J n) (hh : 0 ≤ h) (d : ℕ → ℝ) (c : ℝ) (y : ℤ) :
    kern (fun n => d n * (two J h (n + 1) - c)) 0 y = kern d 0 y * (two J h y - c) := by
  unfold kern
  --> ⊢ (if 0 = y then 0 else … ((y - 0).natAbs - 1)) = (if 0 = y then 0 else d ((y - 0).natAbs - 1)) * (two J h y - c)
  split_ifs with e
  --> e : 0 = y  ⊢ 0 = 0 * (two J h y - c)
  · simp
  --> e : ¬0 = y
  --> ⊢ (fun n => d n * (two J h (↑n + 1) - c)) ((y - 0).natAbs - 1) = d ((y - 0).natAbs - 1) * (two J h y - c)
  obtain e | e : ((y - 0).natAbs - 1 : ℕ) + 1 = y ∨ ((y - 0).natAbs - 1 : ℕ) + 1 = -y := by omega
  all_goals simp only [e, two_neg hJ hh]

theorem conn_nonneg (hJ : ∀ n, 0 ≤ J n) (hh : 0 ≤ h) (n : ℕ) : 0 ≤ conn J h n :=
  sub_nonneg.2 (mag_sq_le_two hJ hh _)

theorem sum_conn_le (hJ : ∀ n, 0 ≤ J n) (hh : 0 ≤ h) {c : ℝ}
    (hc : ∀ s, ∑ y ∈ s, (two J h y - mag J h ^ 2) ≤ c) (N : ℕ) : ∑ n ∈ range N, conn J h n ≤ c / 2 := by
  have := hc ((range N).image (fun n : ℕ => n + 1) ∪ (range N).image fun n : ℕ => -(n + 1))
  --> this : ∑ y ∈ image (fun n => ↑n + 1) (range N) ∪ image (fun n => -(↑n + 1)) (range N), (two J h y - mag J h ^ 2) ≤ c
  rw [sum_union (by simp only [disjoint_left, mem_image]; grind), sum_image (by simp [Set.InjOn]),
    sum_image (by simp [Set.InjOn])] at this
  --> this : ∑ x ∈ range N, (two J h (↑x + 1) - mag J h ^ 2) + ∑ x ∈ range N, (two J h (-(↑x + 1)) - mag J h ^ 2) ≤ c
  simp only [two_neg hJ hh] at this
  --> this : ∑ x ∈ range N, (two J h (↑x + 1) - mag J h ^ 2) + ∑ x ∈ range N, (two J h (↑x + 1) - mag J h ^ 2) ≤ c
  unfold conn; /-> ⊢ ∑ n ∈ range N, (two J h (↑n + 1) - mag J h ^ 2) ≤ c / 2 -/ linarith

/-- If `gen J - gen J'` is at most `ε₁ / (1 - x)` on `[0, 1)` and at most `ε₀` at `1`, then the free energy of `J`
exceeds that of `J'` by at most `ε₀ + ε₁ * c / 2`, where `c` bounds the susceptibility of `J`. -/
theorem log_ZN_sub_le_aux (H : Hankel J) (hJ : ∀ n, 0 ≤ J n) (sJ : Summable J) (sJ' : Summable J') (hh : 0 ≤ h)
    {c ε₀ ε₁ ε : ℝ} (hc : ∀ s, ∑ y ∈ s, (two J h y - mag J h ^ 2) ≤ c) (p0 : 0 ≤ ε₀) (p1 : 0 ≤ ε₁)
    (h0 : gen J 1 - gen J' 1 ≤ ε₀) (h1 : ∀ x ∈ Set.Ico 0 1, (1 - x) * (gen J x - gen J' x) ≤ ε₁)
    (hε : ε₀ + ε₁ * (c / 2) < ε) : ∀ᶠ N : ℕ in atTop, (Real.log (ZN J N h) - Real.log (ZN J' N h)) / N < ε := by
  set d : ℕ → ℝ := fun n => J n - J' n
  have g {x : ℝ} (hx : x ∈ Set.Icc 0 1) : HasSum (fun n => d n * x ^ n) (gen J x - gen J' x) := by
    simpa only [d, sub_mul] using (hasSum_gen sJ hx).sub (hasSum_gen sJ' hx)
  have sd : Summable d := sJ.sub sJ'
  have sc := summable_of_sum_range_le (conn_nonneg hJ hh) (sum_conn_le hJ hh hc)
  --> sc : Summable (conn J h)
  have b1 := ((H.conn hJ hh).tsum_le sc sd fun x hx => by
    --> x : ℝ;  hx : x ∈ Set.Ico 0 1  ⊢ (1 - x) * gen d x ≤ ε₁
    rw [gen, (g ⟨hx.1, hx.2.le⟩).tsum_eq]; exact h1 x hx).trans <|
    mul_le_mul_of_nonneg_left (Real.tsum_le_of_sum_range_le (conn_nonneg hJ hh) (sum_conn_le hJ hh hc)) p1
  --> b1 : ∑' (n : ℕ), d n * conn J h n ≤ ε₁ * (c / 2)
  have b0 := mul_le_mul h0 ((mag_sq_le_two hJ hh 0).trans (two_le_one hJ hh 0)) (sq_nonneg _) p0
  --> b0 : (gen J 1 - gen J' 1) * mag J h ^ 2 ≤ ε₀ * 1
  have s := hasSum_kern (J := fun n => d n * (two J h (n + 1) - 0)) (x := 0) <|
    (((g (x := 1) (by simp)).mul_right (mag J h ^ 2)).add (summable_bdd_mul
      (fun n => sd.abs.le_tsum n fun _ _ => abs_nonneg _) sc).hasSum).congr_fun fun n => by simp only [conn]; /-> n : ℕ  ⊢ d n * (two J h (↑n + 1) - 0) = d n * 1 ^ n * mag J h ^ 2 + d n * (two J h (↑n + 1) - mag J h ^ 2) -/ ring
  --> s : HasSum (kern (fun n => d n * (two J h (↑n + 1) - 0)) 0) (2 * ((gen J 1 - gen J' 1) * mag J h ^ 2 + ∑' (b : ℕ), d b * conn J h b))
  rw [funext (kern_mul_two hJ hh d 0)] at s
  --> s : HasSum (fun x => kern d 0 x * (two J h x - 0)) …
  simp only [sub_zero] at s
  --> s : HasSum (fun x => kern d 0 x * two J h x) …
  have t := (tendsto_sum_sum_two hJ hh s.summable).div_const 2
  --> t : Tendsto (fun a => (∑ x ∈ seg a, ∑ y ∈ seg a, kern d 0 (y - x) * avg (seg a) (kern J) (fun x => h) fun S => spin S x * spin S y) / ↑a / 2) atTop (𝓝 ((∑' (y : ℤ), kern d 0 y * two J h y) / 2))
  rw [s.tsum_eq] at t
  --> t : Tendsto … atTop (𝓝 (2 * ((gen J 1 - gen J' 1) * mag J h ^ 2 + ∑' (b : ℕ), d b * conn J h b) / 2))
  refine (t.eventually_lt_const (u := ε) (by linarith)).mono fun N => lt_of_le_of_lt ?_
  --> N : ℕ
  --> ⊢ … ≤ (∑ x ∈ seg N, ∑ y ∈ seg N, kern d 0 (y - x) * avg (seg N) (kern J) (fun x => h) fun S => spin S x * spin S y) / ↑N / 2
  rw [div_right_comm]
  --> ⊢ … ≤ … / 2 / ↑N
  gcongr
  --> ⊢ Real.log (ZN J N h) - Real.log (ZN J' N h) ≤ …
  refine (log_Z_sub_le _ _ _ _ _).trans_eq ?_
  --> ⊢ (avg (seg N) (kern J) (fun x => h) fun S => energy (seg N) (kern J) (fun x => h) S - energy (seg N) (kern J') (fun x => h) S) = …
  simp only [energy, add_sub_add_right_eq_sub, ← sum_sub_distrib, avg_sum, sum_div, avg_sub, avg_const_mul]
  --> ⊢ ∑ x ∈ seg N, ∑ x_1 ∈ seg N, ((kern J x x_1 / 2 * avg (seg N) (kern J) (fun x => h) fun S => spin S x * spin S x_1) - kern J' x x_1 / 2 * avg (seg N) (kern J) (fun x => h) fun S => spin S x * spin S x_1) = ∑ x ∈ seg N, ∑ i ∈ seg N, (kern d 0 (i - x) * avg (seg N) (kern J) (fun x => h) fun S => spin S x * spin S i) / 2
  refine sum_congr rfl fun x _ => sum_congr rfl fun y _ => ?_
  --> x : ℤ;  x✝¹ : x ∈ seg N;  y : ℤ;  x✝ : y ∈ seg N
  --> ⊢ ((kern J x y / 2 * avg (seg N) (kern J) (fun x => h) fun S => spin S x * spin S y) - kern J' x y / 2 * avg (seg N) (kern J) (fun x => h) fun S => spin S x * spin S y) = (kern d 0 (y - x) * avg (seg N) (kern J) (fun x => h) fun S => spin S x * spin S y) / 2
  rw [kern_congr d (x' := x) (y' := y) (by simp)]
  --> ⊢ … = (kern d x y * …) / 2
  generalize avg _ _ _ _ = a
  --> a : ℝ  ⊢ kern J x y / 2 * a - kern J' x y / 2 * a = kern d x y * a / 2
  simp only [kern, d]; /-> ⊢ (if x = y then 0 else J ((y - x).natAbs - 1)) / 2 * a - (if x = y then 0 else J' ((y - x).natAbs - 1)) / 2 * a = (if x = y then 0 else J ((y - x).natAbs - 1) - J' ((y - x).natAbs - 1)) * a / 2 -/ split_ifs <;> ring

end Ising
end

section -- Ising.LeeYang
/-! The Lee-Yang theorem, the resulting product formula for `ZN`, and its first consequences. -/
namespace Ising
open Finset Problem Filter Topology
open scoped symmDiff ComplexConjugate

variable {Λ : Finset ℤ} {K : ℤ → ℤ → ℝ} {J : ℕ → ℝ}

section
open Complex

theorem Zc_neg (h : ℤ → ℂ) : Zc Λ K (fun x => -h x) = Zc Λ K h := by
  have : ∀ x ∈ Λ, spin Λ x = -1 := fun x hx => if_pos hx
  rw [Zc, ← sum_symmDiff subset_rfl]
  --> ⊢ ∑ S ∈ Λ.powerset, cexp (energyC Λ K (fun x => -h x) (S ∆ Λ)) = Zc Λ K h
  simp +contextual [Zc, energyC, energy_flip, spin_symmDiff, this]

theorem Zc_conj (h : ℤ → ℂ) : Zc Λ K (fun x => conj (h x)) = conj (Zc Λ K h) := by
  simp [Zc, energyC, ← exp_conj]

theorem affine_max_principle {a b c d : ℂ} (ha : a ≠ 0) (nz : ∀ t : ℂ, 0 ≤ t.re → a * exp t + b * exp (-t) ≠ 0)
    (bd : ∀ t : ℂ, t.re = 0 → ‖c * exp t + d * exp (-t)‖ ≤ ‖a * exp t + b * exp (-t)‖) {t : ℂ} (ht : 0 ≤ t.re) :
    ‖c * exp t + d * exp (-t)‖ ≤ ‖a * exp t + b * exp (-t)‖ := by
  have e (a b t : ℂ) : a * exp t + b * exp (-t) = exp t * (a + b * exp (-2 * t)) := by
    rw [mul_add, mul_left_comm, ← exp_add]; /-> ⊢ a * cexp t + b * cexp (-t) = cexp t * a + b * cexp (t + -2 * t) -/ ring_nf
  have s {w : ℂ} (hw : w ≠ 0) : ∃ t, w = exp (-2 * t) :=
    ⟨log w / -2, by rw [mul_div_cancel₀ _ (by simp), exp_log hw]⟩
  simp only [e, norm_mul, norm_exp, mul_le_mul_iff_right₀ (Real.exp_pos _), mul_ne_zero_iff] at nz bd ⊢
  --> nz : ∀ (t : ℂ), 0 ≤ t.re → cexp t ≠ 0 ∧ a + b * cexp (-2 * t) ≠ 0
  --> bd : ∀ (t : ℂ), t.re = 0 → ‖c + d * cexp (-2 * t)‖ ≤ ‖a + b * cexp (-2 * t)‖
  --> ⊢ ‖c + d * cexp (-2 * t)‖ ≤ ‖a + b * cexp (-2 * t)‖
  rw [← div_le_one (norm_pos_iff.2 (nz t ht).2), ← norm_div]
  --> ⊢ ‖(c + d * cexp (-2 * t)) / (a + b * cexp (-2 * t))‖ ≤ 1
  refine norm_le_of_forall_mem_frontier_norm_le (f := fun w => (c + d * w) / (a + b * w))
    (Metric.isBounded_ball (x := 0) (r := 1)) (DifferentiableOn.diffContOnCl ?_) (fun w hw => ?_) ?_
  --> ⊢ DifferentiableOn ℂ (fun w => (c + d * w) / (a + b * w)) (closure (Metric.ball 0 1))
  · refine .div (by fun_prop) (by fun_prop) fun w hw => ?_
    --> w : ℂ;  hw : w ∈ closure (Metric.ball 0 1)  ⊢ a + b * w ≠ 0
    obtain rfl | w0 := eq_or_ne w 0
    --> hw : 0 ∈ closure (Metric.ball 0 1)  ⊢ a + b * 0 ≠ 0
    · simpa
    --> w0 : w ≠ 0
    obtain ⟨t, rfl⟩ := s w0
    --> ht : 0 ≤ t✝.re;  hw : cexp (-2 * t) ∈ closure (Metric.ball 0 1);  w0 : cexp (-2 * t) ≠ 0
    --> ⊢ a + b * cexp (-2 * t) ≠ 0
    exact (nz t (by simpa [closure_ball, norm_exp] using hw)).2
  --> w : ℂ;  hw : w ∈ frontier (Metric.ball 0 1)  ⊢ ‖(c + d * w) / (a + b * w)‖ ≤ 1
  · rw [frontier_ball _ one_ne_zero] at hw
    --> hw : w ∈ Metric.sphere 0 1
    obtain ⟨t, rfl⟩ := s (w := w) (by rintro rfl; /-> hw : 0 ∈ Metric.sphere 0 1  ⊢ False -/ simp at hw)
    --> ht : 0 ≤ t✝.re;  hw : cexp (-2 * t) ∈ Metric.sphere 0 1
    --> ⊢ ‖(c + d * cexp (-2 * t)) / (a + b * cexp (-2 * t))‖ ≤ 1
    rw [norm_div]
    --> ⊢ ‖c + d * cexp (-2 * t)‖ / ‖a + b * cexp (-2 * t)‖ ≤ 1
    exact div_le_one_of_le₀ (bd t (by simpa [norm_exp] using hw)) (norm_nonneg _)
  --> ⊢ cexp (-2 * t) ∈ closure (Metric.ball 0 1)
  · simpa [closure_ball, norm_exp]

theorem lee_yang (symm : ∀ x y, K x y = K y x) (diag : ∀ x, K x x = 0) (pos : ∀ x y, y ≠ x → 0 < K x y)
    (Λ : Finset ℤ) (h : ℤ → ℂ) (hh : ∀ y ∈ Λ, 0 < (h y).re) : Zc Λ K h ≠ 0 := by
  induction Λ using Finset.strongInduction generalizing h with | H Λ ih => ?_
  --> ih : ∀ t ⊂ Λ, ∀ (h : ℤ → ℂ), (∀ y ∈ t, 0 < (h y).re) → Zc t K h ≠ 0
  have step {A : Finset ℤ} {x : ℤ} (hx : x ∈ A) (h : ℤ → ℂ) : Zc A K h =
      exp (h x) * Zc (A.erase x) K (fun y => h y + K x y) + exp (-h x) * Zc (A.erase x) K fun y => h y - K x y := by
    simpa [Zc, hx] using sum_insert_energyC symm diag (notMem_erase x A) h fun _ => 1
  obtain rfl | ⟨x, hx⟩ := Λ.eq_empty_or_nonempty
  --> ih : ∀ t ⊂ ∅, ∀ (h : ℤ → ℂ), (∀ y ∈ t, 0 < (h y).re) → Zc t K h ≠ 0;  hh : ∀ y ∈ ∅, 0 < (h y).re
  --> ⊢ Zc ∅ K h ≠ 0
  · simp [Zc]
  --> x : ℤ;  hx : x ∈ Λ
  have key (B : Finset ℤ) (hB : B ⊆ Λ.erase x) (g : ℤ → ℂ)
      (hg : ∀ y ∈ Λ.erase x, 0 ≤ (g y).re ∧ (y ∉ B → (g y).re = 0)) :
      ‖Zc (Λ.erase x) K fun y => g y + -K x y‖ ≤ ‖Zc (Λ.erase x) K fun y => g y + K x y‖ := by
    induction B using Finset.induction_on generalizing g with
    | empty =>
      --> hB : ∅ ⊆ Λ.erase x;  hg : ∀ y ∈ Λ.erase x, 0 ≤ (g y).re ∧ (y ∉ ∅ → (g y).re = 0)
      rw [← norm_conj, ← Zc_conj, ← Zc_neg, Zc_congr]
      --> ⊢ ∀ x_1 ∈ Λ.erase x, -(starRingEnd ℂ) (g x_1 + -↑(K x x_1)) = g x_1 + ↑(K x x_1)
      intro y hy
      --> y : ℤ;  hy : y ∈ Λ.erase x  ⊢ -(starRingEnd ℂ) (g y + -↑(K x y)) = g y + ↑(K x y)
      simp [Complex.ext_iff, (hg y hy).2]
    | insert y B _ ihB =>
      --> y : ℤ;  a✝ : y ∉ B
      --> ihB : B ⊆ Λ.erase x → ∀ (g : ℤ → ℂ), (∀ y ∈ Λ.erase x, 0 ≤ (g y).re ∧ (y ∉ B → (g y).re = 0)) → ‖Zc (Λ.erase x) K fun y => g y + -↑(K x y)‖ ≤ ‖Zc (Λ.erase x) K fun y => g y + ↑(K x y)‖
      --> hB : insert y B ⊆ Λ.erase x
      --> hg : ∀ y_1 ∈ Λ.erase x, 0 ≤ (g y_1).re ∧ (y_1 ∉ insert y B → (g y_1).re = 0)
      obtain ⟨hy, hB⟩ := insert_subset_iff.1 hB
      --> hy : y ∈ Λ.erase x;  hB : B ⊆ Λ.erase x
      have e (d : ℤ → ℂ) (t : ℂ) : Zc (Λ.erase x) K (fun w => Function.update g y t w + d w) =
          exp (d y) * Zc ((Λ.erase x).erase y) K (fun w => g w + d w + K y w) * exp t +
          exp (-d y) * Zc ((Λ.erase x).erase y) K (fun w => g w + d w - K y w) * exp (-t) := by
        rw [step hy, Function.update_self, add_comm t, neg_add, exp_add, exp_add, mul_right_comm,
          mul_right_comm (exp (-d y))]
        --> ⊢ (cexp (d y) * Zc ((Λ.erase x).erase y) K fun y_1 => Function.update g y t y_1 + d y_1 + ↑(K y y_1)) * cexp t + (cexp (-d y) * Zc ((Λ.erase x).erase y) K fun y_1 => Function.update g y t y_1 + d y_1 - ↑(K y y_1)) * cexp (-t) = …
        congr 3 <;> exact Zc_congr fun w hw => by rw [Function.update_of_ne (ne_of_mem_erase hw)]
      have p (w : ℤ) (hw : w ∈ Λ.erase x) := add_pos_of_nonneg_of_pos (hg w hw).1 (pos x w (ne_of_mem_erase hw))
      --> p : ∀ w ∈ Λ.erase x, 0 < (g w).re + K x w
      rw [← Function.update_eq_self y g, e, e]
      --> ⊢ ‖(cexp (-↑(K x y)) * Zc ((Λ.erase x).erase y) K fun w => g w + -↑(K x w) + ↑(K y w)) * cexp (g y) + (cexp (- -↑(K x y)) * Zc ((Λ.erase x).erase y) K fun w => g w + -↑(K x w) - ↑(K y w)) * cexp (-g y)‖ ≤ ‖(cexp ↑(K x y) * Zc ((Λ.erase x).erase y) K fun w => g w + ↑(K x w) + ↑(K y w)) * cexp (g y) + (cexp (-↑(K x y)) * Zc ((Λ.erase x).erase y) K fun w => g w + ↑(K x w) - ↑(K y w)) * cexp (-g y)‖
      refine affine_max_principle (mul_ne_zero (exp_ne_zero _) ?_) (fun t ht => ?_) (fun t ht => ?_) (hg y hy).1
      --> ⊢ (Zc ((Λ.erase x).erase y) K fun w => g w + ↑(K x w) + ↑(K y w)) ≠ 0
      · exact ih _ ((erase_ssubset hy).trans (erase_ssubset hx)) _ fun w hw =>
          add_pos (p w (mem_of_mem_erase hw)) (pos y w (ne_of_mem_erase hw))
      --> t : ℂ;  ht : 0 ≤ t.re  ⊢ … * cexp t + … * cexp (-t) ≠ 0
      · rw [← e fun w => K x w]
        --> ⊢ (Zc (Λ.erase x) K fun w => Function.update g y t w + ↑(K x w)) ≠ 0
        refine ih _ (erase_ssubset hx) _ fun w hw => ?_
        --> w : ℤ;  hw : w ∈ Λ.erase x  ⊢ 0 < (Function.update g y t w + ↑(K x w)).re
        rw [Function.update_apply]; split_ifs
        --> h✝ : w = y  ⊢ 0 < (t + ↑(K x w)).re
        exacts [add_pos_of_nonneg_of_pos ht (pos x w (ne_of_mem_erase hw)), p w hw]
      --> t : ℂ;  ht : t.re = 0  ⊢ ‖… * cexp t + … * cexp (-t)‖ ≤ ‖… * cexp t + … * cexp (-t)‖
      · rw [← e fun w => K x w, ← e fun w => -K x w]
        --> ⊢ ‖Zc (Λ.erase x) K fun w => Function.update g y t w + -↑(K x w)‖ ≤ ‖Zc (Λ.erase x) K fun w => Function.update g y t w + ↑(K x w)‖
        refine ihB hB _ fun w hw => ?_
        --> w : ℤ;  hw : w ∈ Λ.erase x
        --> ⊢ 0 ≤ (Function.update g y t w).re ∧ (w ∉ B → (Function.update g y t w).re = 0)
        rw [Function.update_apply]; split_ifs with a
        --> a : w = y  ⊢ 0 ≤ t.re ∧ (w ∉ B → t.re = 0)
        · simp [ht]
        --> a : ¬w = y  ⊢ 0 ≤ (g w).re ∧ (w ∉ B → (g w).re = 0)
        · simpa [a] using hg w hw
  have k := key _ subset_rfl h fun y hy => ⟨(hh y (mem_of_mem_erase hy)).le, fun a => (a hy).elim⟩
  --> k : ‖Zc (Λ.erase x) K fun y => h y + -↑(K x y)‖ ≤ ‖Zc (Λ.erase x) K fun y => h y + ↑(K x y)‖
  have n := norm_pos_iff.2 <| ih _ (erase_ssubset hx) (fun y => h y + K x y) fun y hy =>
    add_pos (hh y (mem_of_mem_erase hy)) (pos x y (ne_of_mem_erase hy))
  --> n : 0 < ‖Zc (Λ.erase x) K fun y => h y + ↑(K x y)‖
  rw [step hx]
  --> ⊢ ((cexp (h x) * Zc (Λ.erase x) K fun y => h y + ↑(K x y)) + cexp (-h x) * Zc (Λ.erase x) K fun y => h y - ↑(K x y)) ≠ 0
  intro z
  --> z : ((cexp (h x) * Zc (Λ.erase x) K fun y => h y + ↑(K x y)) + cexp (-h x) * Zc (Λ.erase x) K fun y => h y - ↑(K x y)) = 0
  --> ⊢ False
  have z := congrArg norm (eq_neg_of_add_eq_zero_left z)
  --> z : ‖cexp (h x) * …‖ = ‖-(cexp (-h x) * …)‖
  simp only [norm_neg, norm_mul, norm_exp, neg_re, sub_eq_add_neg] at z
  --> z : Real.exp (h x).re * ‖…‖ = Real.exp (-(h x).re) * ‖Zc (Λ.erase x) K fun y => h y + -↑(K x y)‖
  nlinarith [Real.exp_pos (-(h x).re), Real.exp_lt_exp.2 (neg_lt_self (hh x hx))]

open Polynomial in
theorem Zc_eq_prod (Λ : Finset ℤ) (K : ℤ → ℤ → ℝ) : ∃ (c : ℂ) (z : Fin Λ.card → ℂ), (∀ i, z i ≠ 0) ∧
    ∀ h : ℂ, Zc Λ K (fun _ => h) = c * ∏ i, (exp (-h) - z i * exp h) := by
  set P : ℂ[X] := ∑ S ∈ Λ.powerset, monomial S.card (Real.exp (energy Λ K (fun _ => 0) S) : ℂ)
  have co {S : Finset ℤ} (hS : S ⊆ Λ) : P.coeff S.card ≠ 0 := by
    simp only [P, finsetSum_coeff, coeff_monomial, ← sum_filter, ← ofReal_sum, ofReal_ne_zero]
    --> ⊢ ∑ i ∈ Λ.powerset with #i = #S, Real.exp (energy Λ K (fun x => 0) i) ≠ 0
    exact (sum_pos (fun _ _ => Real.exp_pos _) ⟨S, by simpa⟩).ne'
  have deg : P.natDegree = Λ.card := natDegree_eq_of_le_of_coeff_ne_zero (natDegree_sum_le_of_forall_le _ _
    fun S hS => (natDegree_monomial_le _).trans (card_le_card (mem_powerset.1 hS))) (co subset_rfl)
  have ev (h : ℂ) : Zc Λ K (fun _ => h) = P.eval (exp (-2 * h)) * exp h ^ Λ.card := by
    simp only [P, Zc, eval_finsetSum, eval_monomial, sum_mul, ofReal_exp, ← exp_nat_mul, ← exp_add]
    --> ⊢ ∑ S ∈ Λ.powerset, cexp (energyC Λ K (fun x => h) S) = ∑ x ∈ Λ.powerset, cexp (↑(energy Λ K (fun x => 0) x) + ↑(#x) * (-2 * h) + ↑(#Λ) * h)
    refine sum_congr rfl fun S hS => congrArg _ ?_
    --> S : Finset ℤ;  hS : S ∈ Λ.powerset
    --> ⊢ energyC Λ K (fun x => h) S = ↑(energy Λ K (fun x => 0) S) + ↑(#S) * (-2 * h) + ↑(#Λ) * h
    have (x : ℤ) : (spin S x : ℂ) = 1 - if x ∈ S then 2 else 0 := by unfold spin; /-> ⊢ ↑(if x ∈ S then -1 else 1) = 1 - if x ∈ S then 2 else 0 -/ split_ifs <;> norm_num
    simp [energyC, ← mul_sum, this, inter_eq_right.2 (mem_powerset.1 hS)]; /-> ⊢ ↑(energy Λ K (fun x => 0) S) + h * (↑(#Λ) - ↑(#S) * 2) = ↑(energy Λ K (fun x => 0) S) + -(↑(#S) * (2 * h)) + ↑(#Λ) * h -/ ring
  --> ev : ∀ (h : ℂ), (Zc Λ K fun x => h) = eval (cexp (-2 * h)) P * cexp h ^ #Λ
  have sp := IsAlgClosed.splits P
  --> sp : P.Splits
  obtain ⟨l, hl⟩ : ∃ l : List ℂ, P.roots = l := ⟨_, (Multiset.coe_toList _).symm⟩
  rw [sp.natDegree_eq_card_roots, hl, Multiset.coe_card] at deg
  --> deg : l.length = #Λ
  have pr (w : ℂ) : P.eval w = P.leadingCoeff * ∏ i : Fin l.length, (w - l[i.1]) := by
    rw [sp.eval_eq_prod_roots, hl, Fin.prod_univ_fun_getElem]; /-> ⊢ P.leadingCoeff * (Multiset.map (fun x => w - x) ↑l).prod = P.leadingCoeff * (List.map (HSub.hSub w) l).prod -/ simp
  rw [← deg] at ev ⊢
  --> ev : ∀ (h : ℂ), (Zc Λ K fun x => h) = eval (cexp (-2 * h)) P * cexp h ^ l.length
  --> ⊢ ∃ c z, (∀ (i : Fin l.length), z i ≠ 0) ∧ ∀ (h : ℂ), (Zc Λ K fun x => h) = c * ∏ i, (cexp (-h) - z i * cexp h)
  refine ⟨P.leadingCoeff, fun i => l[i.1], fun i z => co (empty_subset _) ?_, fun h => ?_⟩
  --> i : Fin l.length;  z : (fun i => l[↑i]) i = 0  ⊢ P.coeff #∅ = 0
  · rw [card_empty, coeff_zero_eq_eval_zero, pr, prod_eq_zero (mem_univ i) (by simpa using z), mul_zero]
  --> h : ℂ  ⊢ (Zc Λ K fun x => h) = P.leadingCoeff * ∏ i, (cexp (-h) - (fun i => l[↑i]) i * cexp h)
  · rw [ev, pr, mul_assoc, ← Fin.prod_const, ← prod_mul_distrib]
    --> ⊢ P.leadingCoeff * ∏ x, (cexp (-2 * h) - l[↑x]) * cexp h = …
    simp only [sub_mul, ← exp_add, show -2 * h + h = -h by ring]

theorem Weak.Z_sq_eq_prod (W : Weak J) (pos : ∀ n, 0 < J n) (Λ : Finset ℤ) : ∃ (c : ℝ) (x : Fin Λ.card → ℝ),
    (∀ i, x i ∈ Set.Icc (1 / 4445) 1) ∧ ∀ h, Z Λ (kern J) (fun _ => h) ^ 2 = c * ∏ i, (x i + Real.sinh h ^ 2) := by
  obtain ⟨c, z, z0, e⟩ := Zc_eq_prod Λ (kern J)
  --> c : ℂ;  z : Fin #Λ → ℂ;  z0 : ∀ (i : Fin #Λ), z i ≠ 0
  --> e : ∀ (h : ℂ), (Zc Λ (kern J) fun x => h) = c * ∏ i, (cexp (-h) - z i * cexp h)
  have ly (h : ℂ) (z : Zc Λ (kern J) (fun _ => h) = 0) : h.re ≤ 0 := not_lt.1 fun a =>
    lee_yang (kern_comm J) (kern_self J) (fun x y a => by simp [kern, a.symm, pos]) Λ _ (fun _ _ => a) z
  have (i : Fin Λ.card) : ∃ φ : ℝ, 1 / 4445 ≤ Real.sin φ ^ 2 ∧ z i = exp ((2 * φ : ℝ) * I) := by
    have r : Zc Λ (kern J) (fun _ => -(log (z i) / 2)) = 0 := by
      rw [e, prod_eq_zero (mem_univ i), mul_zero]
      --> ⊢ cexp (- -(log (z i) / 2)) - z i * cexp (-(log (z i) / 2)) = 0
      nth_rw 2 [← exp_log (z0 i)]
      --> ⊢ cexp (- -(log (z i) / 2)) - cexp (log (z i)) * cexp (-(log (z i) / 2)) = 0
      rw [← exp_add, sub_eq_zero]; congr 1; /-> ⊢ - -(log (z i) / 2) = log (z i) + -(log (z i) / 2) -/ ring
    --> r : (Zc Λ (kern J) fun x => -(log (z i) / 2)) = 0
    have a := ly _ r
    --> a : (-(log (z i) / 2)).re ≤ 0
    rw [Zc_neg] at r
    --> r : (Zc Λ (kern J) fun x => log (z i) / 2) = 0
    have b := ly _ r
    --> b : (log (z i) / 2).re ≤ 0
    have g : 0.015 ≤ |(log (z i)).im / 2| := le_of_not_ge fun a => W.Zc_ne_zero Λ (by simpa using a) r
    have p : |(log (z i)).im / 2| ≤ Real.pi / 2 := by
      rw [abs_div, abs_two, log_im]; /-> ⊢ |(z i).arg| / 2 ≤ Real.pi / 2 -/ linarith [abs_arg_le_pi (z i)]
    refine ⟨(log (z i)).im / 2, ?_, (exp_log (z0 i)).symm.trans (congrArg _ ?_)⟩
    --> ⊢ 1 / 4445 ≤ Real.sin ((log (z i)).im / 2) ^ 2
    · have := Real.pi_pos
      --> this : 0 < Real.pi
      rw [← sq_abs, Real.abs_sin_eq_sin_abs_of_abs_le_pi (by linarith)]
      --> ⊢ 1 / 4445 ≤ Real.sin |(log (z i)).im / 2| ^ 2
      refine le_trans (by norm_num) (pow_le_pow_left₀ (by norm_num) ((Real.sin_ge_sub_cube (by norm_num)).trans
        (Real.sin_le_sin_of_le_of_le_pi_div_two (by linarith) p g)) 2)
    --> ⊢ log (z i) = ↑(2 * ((log (z i)).im / 2)) * I
    · simp only [neg_re, div_ofNat_re] at a b
      --> a : -((log (z i)).re / 2) ≤ 0;  b : (log (z i)).re / 2 ≤ 0
      rw [mul_div_cancel₀ _ two_ne_zero]
      --> ⊢ log (z i) = ↑(log (z i)).im * I
      simp [Complex.ext_iff]; /-> ⊢ (log (z i)).re = 0 -/ linarith
  choose φ hφ hz using this
  --> φ : Fin #Λ → ℝ;  hφ : ∀ (i : Fin #Λ), 1 / 4445 ≤ Real.sin (φ i) ^ 2
  --> hz : ∀ (i : Fin #Λ), z i = cexp (↑(2 * φ i) * I)
  refine ⟨normSq c * ∏ _i : Fin Λ.card, 4, fun i => Real.sin (φ i) ^ 2, fun i => ⟨hφ i, Real.sin_sq_le_one _⟩, fun h => ?_⟩
  --> h : ℝ
  --> ⊢ (Z Λ (kern J) fun x => h) ^ 2 = (normSq c * ∏ _i, 4) * ∏ i, ((fun i => Real.sin (φ i) ^ 2) i + Real.sinh h ^ 2)
  rw [sq, ← normSq_ofReal, ← Zc_ofReal, e, map_mul, map_prod, mul_assoc, ← prod_mul_distrib]
  --> ⊢ normSq c * ∏ x, normSq (cexp (-↑h) - z x * cexp ↑h) = normSq c * ∏ x, 4 * ((fun i => Real.sin (φ i) ^ 2) x + Real.sinh h ^ 2)
  refine congrArg _ (prod_congr rfl fun i _ => ?_)
  --> i : Fin #Λ;  x✝ : i ∈ univ
  --> ⊢ normSq (cexp (-↑h) - z i * cexp ↑h) = 4 * ((fun i => Real.sin (φ i) ^ 2) i + Real.sinh h ^ 2)
  simp only [hz, ← ofReal_neg, ← ofReal_exp, normSq_apply, sub_re, sub_im, re_mul_ofReal, im_mul_ofReal, ofReal_re,
    ofReal_im, exp_ofReal_mul_I_re, exp_ofReal_mul_I_im, Real.sin_sq_eq_half_sub, Real.sinh_eq]
  --> ⊢ (Real.exp (-h) - Real.cos (2 * φ i) * Real.exp h) * (Real.exp (-h) - Real.cos (2 * φ i) * Real.exp h) + (0 - Real.sin (2 * φ i) * Real.exp h) * (0 - Real.sin (2 * φ i) * Real.exp h) = 4 * (1 / 2 - Real.cos (2 * φ i) / 2 + ((Real.exp h - Real.exp (-h)) / 2) ^ 2)
  have : Real.exp h * Real.exp (-h) = 1 := by simp [← Real.exp_add]
  linear_combination Real.exp h ^ 2 * Real.sin_sq (2 * φ i) + (2 - 2 * Real.cos (2 * φ i)) * this

end

open Real

theorem hasDerivAt_sum_field (f : Finset ℤ → ℝ) (h : ℝ) :
    HasDerivAt (fun h => ∑ S ∈ Λ.powerset, f S * exp (energy Λ K (fun _ => h) S))
      (avg Λ K (fun _ => h) (fun S => f S * ∑ x ∈ Λ, spin S x) * Z Λ K fun _ => h) h := by
  rw [avg, div_mul_cancel₀ _ (Z_pos _ _ _).ne']
  --> ⊢ HasDerivAt … (∑ S ∈ Λ.powerset, (f S * ∑ x ∈ Λ, spin S x) * rexp (energy Λ K (fun x => h) S)) h
  simp only [energy, ← mul_sum]
  --> ⊢ HasDerivAt (fun h => ∑ x ∈ Λ.powerset, f x * rexp (∑ x_1 ∈ Λ, ∑ y ∈ Λ, K x_1 y / 2 * (spin x x_1 * spin x y) + h * ∑ i ∈ Λ, spin x i)) (∑ x ∈ Λ.powerset, (f x * ∑ x_1 ∈ Λ, spin x x_1) * rexp (∑ x_1 ∈ Λ, ∑ y ∈ Λ, K x_1 y / 2 * (spin x x_1 * spin x y) + h * ∑ x_1 ∈ Λ, spin x x_1)) h
  exact HasDerivAt.fun_sum fun S _ =>
    ((((hasDerivAt_id' h).mul_const _).const_add _).exp.const_mul _).congr_deriv (by ring)

theorem hasDerivAt_Z (h : ℝ) :
    HasDerivAt (fun h => Z Λ K fun _ => h) (avg Λ K (fun _ => h) (∑ x ∈ Λ, spin · x) * Z Λ K fun _ => h) h := by
  simpa only [one_mul, Z] using hasDerivAt_sum_field (Λ := Λ) (K := K) (fun _ => 1) h

theorem hasDerivAt_log_Z (h : ℝ) :
    HasDerivAt (fun h => log (Z Λ K fun _ => h)) (avg Λ K (fun _ => h) (∑ x ∈ Λ, spin · x)) h :=
  ((hasDerivAt_Z h).log (Z_pos _ _ _).ne').congr_deriv (mul_div_cancel_right₀ _ (Z_pos _ _ _).ne')

theorem hasDerivAt_mag (h : ℝ) : HasDerivAt (fun h => avg Λ K (fun _ => h) (∑ x ∈ Λ, spin · x))
    (∑ x ∈ Λ, ∑ y ∈ Λ, cov Λ K (fun _ => h) x y) h := by
  have p := (Z_pos Λ K fun _ => h).ne'
  --> p : (Z Λ K fun x => h) ≠ 0
  refine ((hasDerivAt_sum_field _ h).fun_div (hasDerivAt_Z h) p).congr_deriv ?_
  --> ⊢ ((((avg Λ K (fun x => h) fun S => (∑ x ∈ Λ, spin S x) * ∑ x ∈ Λ, spin S x) * Z Λ K fun x => h) * Z Λ K fun x => h) - (∑ S ∈ Λ.powerset, (∑ x ∈ Λ, spin S x) * rexp (energy Λ K (fun x => h) S)) * ((avg Λ K (fun x => h) fun x => ∑ x_1 ∈ Λ, spin x x_1) * Z Λ K fun x => h)) / (Z Λ K fun x => h) ^ 2 = ∑ x ∈ Λ, ∑ y ∈ Λ, cov Λ K (fun x => h) x y
  simp only [cov, sum_sub_distrib, ← sum_mul_sum, ← avg_sum]
  --> ⊢ … = (avg Λ K (fun x => h) fun S => (∑ i ∈ Λ, spin S i) * ∑ i ∈ Λ, spin S i) - (avg Λ K (fun x => h) fun x => ∑ x_1 ∈ Λ, spin x x_1) * avg Λ K (fun x => h) fun x => ∑ x_1 ∈ Λ, spin x x_1
  unfold avg; field_simp

/-- The Lee-Yang product formula.  `x i = sin θᵢ ^ 2`, where `i θᵢ` are the zeros in the field. -/
theorem Weak.product (W : Weak J) (pos : ∀ n, 0 < J n) (N : ℕ) : ∃ x : Fin N → ℝ,
    (∀ i, x i ∈ Set.Icc (1 / 4445) 1) ∧ varM J N = ∑ i, 1 / x i ∧
    (∀ h, log (ZN J N h) - log (ZN J N 0) = ∑ i, log (1 + sinh h ^ 2 / x i) / 2) ∧
    ∀ h, ∑ a ∈ seg N, ∑ b ∈ seg N, cov (seg N) (kern J) (fun _ => h) a b ≤ varM J N := by
  have := W.Z_sq_eq_prod pos (seg N)
  --> this : ∃ c x, (∀ (i : Fin #(seg N)), x i ∈ Set.Icc (1 / 4445) 1) ∧ ∀ (h : ℝ), (Z (seg N) (kern J) fun x => h) ^ 2 = c * ∏ i, (x i + sinh h ^ 2)
  rw [card_seg] at this
  --> this : ∃ c x, (∀ (i : Fin N), x i ∈ Set.Icc (1 / 4445) 1) ∧ …
  obtain ⟨c, x, hx, e⟩ := this
  --> c : ℝ;  x : Fin N → ℝ;  hx : ∀ (i : Fin N), x i ∈ Set.Icc (1 / 4445) 1
  --> e : ∀ (h : ℝ), (Z (seg N) (kern J) fun x => h) ^ 2 = c * ∏ i, (x i + sinh h ^ 2)
  have p (i : Fin N) : 0 < x i := lt_of_lt_of_le (by norm_num) (hx i).1
  have e0 (h : ℝ) : log (ZN J N h) - log (ZN J N 0) = ∑ i, log (1 + sinh h ^ 2 / x i) / 2 := by
    have : ZN J N h ^ 2 / ZN J N 0 ^ 2 = ∏ i, (1 + sinh h ^ 2 / x i) := by
      rw [div_eq_iff (by simp [(ZN_pos J N 0).ne']), ZN, ZN, e, e, mul_left_comm, ← prod_mul_distrib]
      --> ⊢ c * ∏ i, (x i + sinh h ^ 2) = c * ∏ x_1, (1 + sinh h ^ 2 / x x_1) * (x x_1 + sinh 0 ^ 2)
      simp [add_mul, (p _).ne']
    rw [← sum_div, ← log_prod fun i _ => by have := p i; positivity, ← this, ← div_pow, log_pow,
      log_div (ZN_pos _ _ _).ne' (ZN_pos _ _ _).ne']
    --> ⊢ log (ZN J N h) - log (ZN J N 0) = ↑2 * (log (ZN J N h) - log (ZN J N 0)) / 2
    simp
  have e1 (h : ℝ) : avg (seg N) (kern J) (fun _ => h) (∑ x ∈ seg N, spin · x) =
      ∑ i, sinh h * cosh h / (x i + sinh h ^ 2) := by
    refine ((hasDerivAt_log_Z h).sub_const (log (ZN J N 0))).unique
      ((HasDerivAt.fun_sum fun i _ => ?_).congr_of_eventuallyEq (.of_forall e0))
    --> i : Fin N;  x✝ : i ∈ univ
    --> ⊢ HasDerivAt (fun x_1 => log (1 + sinh x_1 ^ 2 / x i) / 2) (sinh h * cosh h / (x i + sinh h ^ 2)) h
    have := p i
    --> this : 0 < x i
    refine (((((hasDerivAt_sinh h).fun_pow 2).div_const _).const_add _).log (by positivity)).div_const 2
      |>.congr_deriv ?_
    --> ⊢ ↑2 * sinh h ^ (2 - 1) * cosh h / x i / (1 + sinh h ^ 2 / x i) / 2 = sinh h * cosh h / (x i + sinh h ^ 2)
    norm_num; /-> ⊢ 2 * sinh h * cosh h / x i / (1 + sinh h ^ 2 / x i) / 2 = sinh h * cosh h / (x i + sinh h ^ 2) -/ field_simp
  --> e1 : ∀ (h : ℝ), (avg (seg N) (kern J) (fun x => h) fun x => ∑ x_1 ∈ seg N, spin x x_1) = ∑ i, sinh h * cosh h / (x i + sinh h ^ 2)
  have e2 (h : ℝ) : ∑ a ∈ seg N, ∑ b ∈ seg N, cov (seg N) (kern J) (fun _ => h) a b =
      ∑ i, (1 / (x i + sinh h ^ 2) - 2 * (1 - x i) * sinh h ^ 2 / (x i + sinh h ^ 2) ^ 2) := by
    refine (hasDerivAt_mag h).unique ((HasDerivAt.fun_sum fun i _ => ?_).congr_of_eventuallyEq (.of_forall e1))
    --> i : Fin N;  x✝ : i ∈ univ  ⊢ HasDerivAt (fun x_1 => sinh x_1 * cosh x_1 / (x i + sinh x_1 ^ 2)) … h
    have := p i
    --> this : 0 < x i
    refine (((hasDerivAt_sinh h).fun_mul (hasDerivAt_cosh h)).fun_div
      (((hasDerivAt_sinh h).fun_pow 2).const_add _) (by positivity)).congr_deriv ?_
    --> ⊢ ((cosh h * cosh h + sinh h * sinh h) * (x i + sinh h ^ 2) - sinh h * cosh h * (↑2 * sinh h ^ (2 - 1) * cosh h)) / (x i + sinh h ^ 2) ^ 2 = 1 / (x i + sinh h ^ 2) - …
    norm_num; field_simp; rw [cosh_sq]; /-> ⊢ (sinh h ^ 2 + 1 + sinh h ^ 2) * (x i + sinh h ^ 2) - (sinh h ^ 2 + 1) * sinh h ^ 2 * 2 = x i + sinh h ^ 2 - sinh h ^ 2 * 2 * (1 - x i) -/ ring
  --> e2 : ∀ (h : ℝ), ∑ a ∈ seg N, ∑ b ∈ seg N, cov (seg N) (kern J) (fun x => h) a b = ∑ i, (1 / (x i + sinh h ^ 2) - 2 * (1 - x i) * sinh h ^ 2 / (x i + sinh h ^ 2) ^ 2)
  have v : varM J N = ∑ i, 1 / x i := by
    simpa +contextual [cov, avg_spin_zero, varM, sq, sum_mul_sum, avg_sum] using e2 0
  refine ⟨x, hx, v, e0, fun h => ?_⟩
  --> h : ℝ
  rw [v, e2]
  --> ⊢ ∑ i, (1 / (x i + sinh h ^ 2) - 2 * (1 - x i) * sinh h ^ 2 / (x i + sinh h ^ 2) ^ 2) ≤ ∑ i, 1 / x i
  refine sum_le_sum fun i _ => (sub_le_self _ ?_).trans (one_div_le_one_div_of_le (p i) (by simp [sq_nonneg]))
  --> i : Fin N;  x✝ : i ∈ univ  ⊢ 0 ≤ 2 * (1 - x i) * sinh h ^ 2 / (x i + sinh h ^ 2) ^ 2
  have := sub_nonneg.2 (hx i).2
  --> this : 0 ≤ 1 - x i
  positivity

/-- The susceptibility is largest in zero field. -/
theorem Weak.sum_two_le_chi (W : Weak J) (pos : ∀ n, 0 < J n) {h : ℝ} (hh : 0 ≤ h) (s : Finset ℤ) :
    ∑ y ∈ s, (two J h y - mag J h ^ 2) ≤ chi J := by
  have t := tendsto_finsetSum s fun y _ => tendsto_cov W.nonneg hh 0 y
  --> t : Tendsto (fun b => ∑ c ∈ s, cov b (kern J) (fun x => h) 0 c) atTop (𝓝 (∑ c ∈ s, (two J h (c - 0) - mag J h ^ 2)))
  simp only [sub_zero] at t
  --> t : Tendsto (fun b => ∑ c ∈ s, cov b (kern J) (fun x => h) 0 c) atTop (𝓝 (∑ x ∈ s, (two J h x - mag J h ^ 2)))
  have b (Λ : Finset ℤ) := (abs_sum_le_sum_abs (cov Λ (kern J) (fun _ => h) 0) (s ∩ Λ)).trans
    (sum_le_sum_of_subset_of_nonneg inter_subset_right fun _ _ _ => abs_nonneg _)
  --> b : ∀ (Λ : Finset ℤ), |∑ i ∈ s ∩ Λ, cov Λ (kern J) (fun x => h) 0 i| ≤ ∑ i ∈ Λ, |cov Λ (kern J) (fun x => h) 0 i|
  refine le_of_tendsto_of_tendsto' (cesaro (t.congr' ?_) fun Λ h0 => (b Λ).trans (W.sum_abs_cov_le _ h0))
    W.tendsto_varM fun N => div_le_div_of_nonneg_right ?_ N.cast_nonneg
  --> ⊢ (fun b => ∑ c ∈ s, cov b (kern J) (fun x => h) 0 c) =ᶠ[atTop] fun Λ => ∑ i ∈ s ∩ Λ, cov Λ (kern J) (fun x => h) 0 i
  · filter_upwards [eventually_ge_atTop s] with Λ e
    --> Λ : Finset ℤ;  e : s ⊆ Λ
    --> ⊢ ∑ c ∈ s, cov Λ (kern J) (fun x => h) 0 c = ∑ i ∈ s ∩ Λ, cov Λ (kern J) (fun x => h) 0 i
    rw [inter_eq_left.2 e]
  --> N : ℕ
  --> ⊢ ∑ x ∈ seg N, ∑ i ∈ s ∩ image (fun x_1 => x_1 + -x) (seg N), cov (image (fun x_1 => x_1 + -x) (seg N)) (kern J) (fun x => h) 0 i ≤ varM J N
  obtain ⟨-, -, -, -, e⟩ := W.product pos N
  --> e : ∀ (h : ℝ), ∑ a ∈ seg N, ∑ b ∈ seg N, cov (seg N) (kern J) (fun x => h) a b ≤ varM J N
  refine (sum_le_sum fun x _ => (le_of_abs_le (b _)).trans_eq ?_).trans (e h)
  --> x : ℤ;  x✝ : x ∈ seg N
  --> ⊢ ∑ i ∈ image (fun x_1 => x_1 + -x) (seg N), |…| = ∑ b ∈ seg N, cov (seg N) (kern J) (fun x => h) x b
  rw [sum_image (add_left_injective _).injOn]
  --> ⊢ ∑ x_1 ∈ seg N, |cov (image (fun x_2 => x_2 + -x) (seg N)) (kern J) (fun x => h) 0 (x_1 + -x)| = …
  refine sum_congr rfl fun y _ => ?_
  --> y : ℤ;  x✝ : y ∈ seg N
  --> ⊢ |cov (image (fun x_1 => x_1 + -x) (seg N)) (kern J) (fun x => h) 0 (y + -x)| = cov (seg N) (kern J) (fun x => h) x y
  rw [cov, abs_of_nonneg (sub_nonneg.2 (gks2 (kern_nonneg W.nonneg) (fun _ => hh) (isChar_spin _) (isChar_spin _))),
    avg_two_shift, ← add_neg_cancel x, avg_shift (fun a _ => a) _ _ 0, avg_shift (fun a _ => a) _ _ 0, cov]

/-- The free energy to second order in the field, uniformly in the volume. -/
theorem Weak.log_ZN_mem (W : Weak J) (pos : ∀ n, 0 < J n) (N : ℕ) (h : ℝ) :
    log (ZN J N h) - log (ZN J N 0) ∈
      Set.Icc (varM J N * (sinh h ^ 2 / (1 + 4445 * sinh h ^ 2) / 2)) (varM J N * (sinh h ^ 2 / 2)) := by
  obtain ⟨x, hx, v, e, -⟩ := W.product pos N
  --> x : Fin N → ℝ;  hx : ∀ (i : Fin N), x i ∈ Set.Icc (1 / 4445) 1;  v : varM J N = ∑ i, 1 / x i
  --> e : ∀ (h : ℝ), log (ZN J N h) - log (ZN J N 0) = ∑ i, log (1 + sinh h ^ 2 / x i) / 2
  rw [e, v, sum_mul, sum_mul]
  --> ⊢ ∑ i, log (1 + sinh h ^ 2 / x i) / 2 ∈ Set.Icc (∑ i, 1 / x i * …) (∑ i, 1 / x i * (sinh h ^ 2 / 2))
  constructor <;> refine sum_le_sum fun i _ => ?_ <;> have p : 0 < x i := lt_of_lt_of_le (by norm_num) (hx i).1
  --> i : Fin N;  x✝ : i ∈ univ;  p : 0 < x i
  --> ⊢ 1 / x i * (sinh h ^ 2 / (1 + 4445 * sinh h ^ 2) / 2) ≤ log (1 + sinh h ^ 2 / x i) / 2
  · grw [← one_sub_inv_le_log_of_pos (by positivity)]
    --> ⊢ 1 / x i * (sinh h ^ 2 / (1 + 4445 * sinh h ^ 2) / 2) ≤ (1 - (1 + sinh h ^ 2 / x i)⁻¹) / 2
    field_simp
    --> ⊢ sinh h ^ 2 * (x i + sinh h ^ 2) ≤ x i * (1 + sinh h ^ 2 * 4445) * (x i + sinh h ^ 2 - x i)
    nlinarith [(hx i).1, sq_nonneg (sinh h ^ 2)]
  --> i : Fin N;  x✝ : i ∈ univ;  p : 0 < x i
  --> ⊢ log (1 + sinh h ^ 2 / x i) / 2 ≤ 1 / x i * (sinh h ^ 2 / 2)
  · grw [log_le_sub_one_of_pos (by positivity)]
    --> ⊢ (1 + sinh h ^ 2 / x i - 1) / 2 ≤ 1 / x i * (sinh h ^ 2 / 2)
    exact le_of_eq (by ring)

end Ising
end

section -- Ising.Rational
/-! Partial fractions of `∏ (z + p k) / (z - b k)`, and two certificates built on them: an optimal stencil for the
slope at `0` of a Lee-Yang free energy, and a uniform bound on the difference of two sums of simple poles. -/
namespace Ising
open Finset

noncomputable section

def res (M : ℕ) (b p : ℕ → ℝ) (k : ℕ) : ℝ := ∏ j ∈ range M, (b k + p j) / if j = k then 1 else b k - b j

def blaschke (M : ℕ) (b p : ℕ → ℝ) (z : ℂ) : ℂ := ∏ k ∈ range M, (z + p k) / (z - b k)

def envelope (M : ℕ) (b p : ℕ → ℝ) (y : ℝ) : ℝ := ∏ k ∈ range M, (p k ^ 2 + y) / (b k ^ 2 + y)

variable {M n : ℕ} {a b p A B : ℕ → ℝ}

theorem blaschke_eq (inj : ∀ k < M, ∀ j < k, b j ≠ b k) {z : ℂ} (hz : ∀ k < M, z - b k ≠ 0) :
    blaschke M b p z = 1 + ∑ k ∈ range M, res M b p k / (z - b k) := by
  induction M generalizing z with
  --> inj : ∀ k < 0, ∀ j < k, b j ≠ b k;  hz : ∀ k < 0, z - ↑(b k) ≠ 0
  --> ⊢ blaschke 0 b p z = 1 + ∑ k ∈ range 0, ↑(res 0 b p k) / (z - ↑(b k))
  | zero => simp [blaschke]
  | succ M ih =>
    --> ih : (∀ k < M, ∀ j < k, b j ≠ b k) → ∀ {z : ℂ}, (∀ k < M, z - ↑(b k) ≠ 0) → blaschke M b p z = 1 + ∑ k ∈ range M, ↑(res M b p k) / (z - ↑(b k))
    --> inj : ∀ k < M + 1, ∀ j < k, b j ≠ b k;  hz : ∀ k < M + 1, z - ↑(b k) ≠ 0
    --> ⊢ blaschke (M + 1) b p z = 1 + ∑ k ∈ range (M + 1), ↑(res (M + 1) b p k) / (z - ↑(b k))
    rw [Nat.forall_lt_succ_right] at inj hz
    --> inj : (∀ m < M, ∀ j < m, b j ≠ b m) ∧ ∀ j < M, b j ≠ b M
    --> hz : (∀ m < M, z - ↑(b m) ≠ 0) ∧ z - ↑(b M) ≠ 0
    have ne (k : ℕ) (hk : k < M) : (b k : ℂ) ≠ b M := by exact_mod_cast inj.2 k hk
    have r : (res (M + 1) b p M : ℂ) = blaschke M b p (b M) * (b M + p M) := by
      rw [res, prod_range_succ, if_pos rfl, div_one, blaschke]
      --> ⊢ ↑((∏ x ∈ range M, (b M + p x) / if x = M then 1 else b M - b x) * (b M + p M)) = (∏ k ∈ range M, (↑(b M) + ↑(p k)) / (↑(b M) - ↑(b k))) * (↑(b M) + ↑(p M))
      push_cast
      --> ⊢ (∏ x ∈ range M, (↑(b M) + ↑(p x)) / ↑(if x = M then 1 else b M - b x)) * (↑(b M) + ↑(p M)) = …
      congr 1
      --> ⊢ ∏ x ∈ range M, … = ∏ k ∈ range M, …
      exact prod_congr rfl fun k hk => by simp [(mem_range.1 hk).ne]
    rw [blaschke, prod_range_succ, ← blaschke, ih inj.1 hz.1, sum_range_succ, r,
      ih inj.1 fun k hk => sub_ne_zero.2 (ne k hk).symm, mul_div_assoc, add_mul, add_mul, sum_mul, sum_mul,
      add_left_comm (Finset.sum _ _), ← add_assoc, ← sum_add_distrib]
    --> ⊢ 1 * ((z + ↑(p M)) / (z - ↑(b M))) + ∑ i ∈ range M, ↑(res M b p i) / (z - ↑(b i)) * ((z + ↑(p M)) / (z - ↑(b M))) = 1 + 1 * ((↑(b M) + ↑(p M)) / (z - ↑(b M))) + ∑ x ∈ range M, (↑(res (M + 1) b p x) / (z - ↑(b x)) + ↑(res M b p x) / (↑(b M) - ↑(b x)) * ((↑(b M) + ↑(p M)) / (z - ↑(b M))))
    have := hz.2
    --> this : z - ↑(b M) ≠ 0
    congr 1
    --> ⊢ 1 * ((z + ↑(p M)) / (z - ↑(b M))) = 1 + 1 * ((↑(b M) + ↑(p M)) / (z - ↑(b M)))
    · field_simp; /-> ⊢ z + ↑(p M) = z - ↑(b M) + (↑(b M) + ↑(p M)) -/ ring
    --> ⊢ ∑ i ∈ range M, ↑(res M b p i) / (z - ↑(b i)) * ((z + ↑(p M)) / (z - ↑(b M))) = ∑ x ∈ range M, (↑(res (M + 1) b p x) / (z - ↑(b x)) + ↑(res M b p x) / (↑(b M) - ↑(b x)) * ((↑(b M) + ↑(p M)) / (z - ↑(b M))))
    refine sum_congr rfl fun k hk => ?_
    --> k : ℕ;  hk : k ∈ range M
    --> ⊢ ↑(res M b p k) / (z - ↑(b k)) * ((z + ↑(p M)) / (z - ↑(b M))) = ↑(res (M + 1) b p k) / (z - ↑(b k)) + ↑(res M b p k) / (↑(b M) - ↑(b k)) * ((↑(b M) + ↑(p M)) / (z - ↑(b M)))
    rw [mem_range] at hk
    --> hk : k < M
    have := hz.1 k hk
    --> this : z - ↑(b k) ≠ 0
    have := sub_ne_zero.2 (ne k hk)
    --> this : ↑(b k) - ↑(b M) ≠ 0
    have := sub_ne_zero.2 (ne k hk).symm
    --> this : ↑(b M) - ↑(b k) ≠ 0
    rw [res.eq_1 (M + 1), prod_range_succ, ← res, if_neg hk.ne']
    --> ⊢ … = ↑(res M b p k * ((b k + p M) / (b k - b M))) / (z - ↑(b k)) + …
    push_cast; field_simp; /-> ⊢ ↑(res M b p k) * (z + ↑(p M)) * (↑(b k) - ↑(b M)) * (↑(b M) - ↑(b k)) = ↑(res M b p k) * ((z - ↑(b M)) * (↑(b k) + ↑(p M)) * (↑(b M) - ↑(b k)) + (z - ↑(b k)) * (↑(b k) - ↑(b M)) * (↑(b M) + ↑(p M))) -/ ring

open Complex in
theorem norm_blaschke (v : ℝ) : ‖blaschke M b p (v * I)‖ ^ 2 = envelope M b p (v ^ 2) := by
  rw [← normSq_eq_norm_sq, blaschke, map_prod]
  --> ⊢ ∏ x ∈ range M, normSq ((↑v * I + ↑(p x)) / (↑v * I - ↑(b x))) = envelope M b p (v ^ 2)
  exact prod_congr rfl fun k _ => by rw [map_div₀]; /-> k : ℕ;  x✝ : k ∈ range M  ⊢ normSq (↑v * I + ↑(p k)) / normSq (↑v * I - ↑(b k)) = (p k ^ 2 + v ^ 2) / (b k ^ 2 + v ^ 2) -/ simp [normSq_apply, sq]

theorem mul_I_sub_ne {c : ℝ} (hc : 0 < c) (v : ℝ) : v * Complex.I - c ≠ 0 := by
  simp [Complex.ext_iff, hc.ne']

def stW (M : ℕ) (a : ℕ → ℝ) (j : ℕ) : ℝ := res M a a j * a j / (a j ^ 2 - 1) ^ 2

def stQ (M : ℕ) (a : ℕ → ℝ) : ℝ := ∑ j ∈ range M, stW M a j * (a j ^ 2 - 1) - 1

def stNorm (M : ℕ) (a : ℕ → ℝ) : ℝ := ∑ j ∈ range M, |stW M a j| + |∑ j ∈ range M, stW M a j|

theorem stencil (ha : ∀ k < M, 1 < a k) (inj : ∀ k < M, ∀ j < k, a j ≠ a k) {t : ℝ} (ht : t ∈ Set.Ioc 0 1) :
    |stQ M a * t - ∑ j ∈ range M, stW M a j * Real.log (1 + (a j ^ 2 - 1) * t)| ≤ t := by
  have Y (j : ℕ) (hj : j ∈ range M) : 0 < a j ^ 2 - 1 := by nlinarith [ha j (mem_range.1 hj)]
  have d (s : ℝ) (hs : 0 ≤ s) := ((hasDerivAt_id' s).const_mul (stQ M a)).fun_sub <| HasDerivAt.fun_sum fun j hj =>
    ((((hasDerivAt_id' s).const_mul (a j ^ 2 - 1)).const_add 1).log (by have := Y j hj; positivity)).const_mul
      (stW M a j)
  --> d : ∀ (s : ℝ), 0 ≤ s → HasDerivAt (fun i => stQ M a * i - ∑ i_1 ∈ range M, stW M a i_1 * Real.log (1 + (a i_1 ^ 2 - 1) * i)) (stQ M a * 1 - ∑ i ∈ range M, stW M a i * ((a i ^ 2 - 1) * 1 / (1 + (a i ^ 2 - 1) * s))) s
  obtain ⟨s, ⟨s0, s1⟩, e⟩ := exists_hasDerivAt_eq_slope _ _ ht.1
    (fun s hs => (d s hs.1).continuousAt.continuousWithinAt) fun s hs => d s hs.1.le
  --> s : ℝ
  --> e : stQ M a * 1 - ∑ i ∈ range M, stW M a i * ((a i ^ 2 - 1) * 1 / (1 + (a i ^ 2 - 1) * s)) = (stQ M a * t - ∑ i ∈ range M, stW M a i * Real.log (1 + (a i ^ 2 - 1) * t) - (stQ M a * 0 - ∑ i ∈ range M, stW M a i * Real.log (1 + (a i ^ 2 - 1) * 0))) / (t - 0)
  --> s0 : 0 < s;  s1 : s < t
  simp only [mul_zero, add_zero, Real.log_one, sum_const_zero, sub_zero, mul_one] at e
  --> e : stQ M a - ∑ x ∈ range M, stW M a x * ((a x ^ 2 - 1) / (1 + (a x ^ 2 - 1) * s)) = (stQ M a * t - …) / t
  rw [← (eq_div_iff ht.1.ne').1 e, abs_mul, abs_of_pos ht.1]
  --> ⊢ |stQ M a - ∑ x ∈ range M, stW M a x * ((a x ^ 2 - 1) / (1 + (a x ^ 2 - 1) * s))| * t ≤ t
  refine mul_le_of_le_one_left ht.1.le ?_
  --> ⊢ |stQ M a - ∑ x ∈ range M, stW M a x * ((a x ^ 2 - 1) / (1 + (a x ^ 2 - 1) * s))| ≤ 1
  obtain ⟨v, rfl⟩ : ∃ v : ℝ, s = (1 + v ^ 2)⁻¹ := ⟨√(s⁻¹ - 1), by
    --> ⊢ s = (1 + √(s⁻¹ - 1) ^ 2)⁻¹
    rw [Real.sq_sqrt (sub_nonneg.2 ((one_le_inv₀ s0).2 (s1.le.trans ht.2)))]; /-> ⊢ s = (1 + (s⁻¹ - 1))⁻¹ -/ simp⟩
  --> ⊢ |stQ M a - ∑ x ∈ range M, stW M a x * ((a x ^ 2 - 1) / (1 + (a x ^ 2 - 1) * (1 + v ^ 2)⁻¹))| ≤ 1
  have n : ‖blaschke M a a (v * Complex.I)‖ = 1 := by
    rw [← pow_eq_one_iff_of_nonneg (norm_nonneg _) two_ne_zero, norm_blaschke]
    --> ⊢ envelope M a a (v ^ 2) = 1
    exact prod_eq_one fun j hj => div_self (by nlinarith [Y j hj])
  refine le_trans (le_of_eq ?_) ((Complex.abs_re_le_norm _).trans n.le)
  --> ⊢ … = |(blaschke M a a (↑v * Complex.I)).re|
  rw [← abs_neg, blaschke_eq inj fun k hk => mul_I_sub_ne (one_pos.trans (ha k hk)) v, stQ, sub_right_comm, neg_sub,
    ← sum_sub_distrib, sub_eq_add_neg, ← sum_neg_distrib, Complex.add_re, Complex.re_sum]
  --> ⊢ |1 + ∑ x ∈ range M, -(stW M a x * (a x ^ 2 - 1) - …)| = |Complex.re 1 + ∑ i ∈ range M, (↑(res M a a i) / (↑v * Complex.I - ↑(a i))).re|
  congr 2
  --> ⊢ ∑ x ∈ range M, -(stW M a x * (a x ^ 2 - 1) - stW M a x * ((a x ^ 2 - 1) / (1 + (a x ^ 2 - 1) * (1 + v ^ 2)⁻¹))) = ∑ i ∈ range M, (↑(res M a a i) / (↑v * Complex.I - ↑(a i))).re
  refine sum_congr rfl fun j hj => ?_
  --> j : ℕ;  hj : j ∈ range M
  --> ⊢ -(stW M a j * (a j ^ 2 - 1) - stW M a j * ((a j ^ 2 - 1) / (1 + (a j ^ 2 - 1) * (1 + v ^ 2)⁻¹))) = (↑(res M a a j) / (↑v * Complex.I - ↑(a j))).re
  have := Y j hj
  --> this : 0 < a j ^ 2 - 1
  have := one_pos.trans (ha j (mem_range.1 hj))
  --> this : 0 < a j
  rw [show 1 + (a j ^ 2 - 1) * (1 + v ^ 2)⁻¹ = (a j ^ 2 + v ^ 2) / (1 + v ^ 2) by field_simp; /-> ⊢ 1 + v ^ 2 + (a j ^ 2 - 1) = a j ^ 2 + v ^ 2 -/ ring]
  --> ⊢ -(stW M a j * (a j ^ 2 - 1) - stW M a j * ((a j ^ 2 - 1) / ((a j ^ 2 + v ^ 2) / (1 + v ^ 2)))) = …
  simp [Complex.div_re, Complex.normSq_apply, stW]
  --> ⊢ res M a a j * a j / (a j ^ 2 - 1) ^ 2 * … - res M a a j * a j / (a j ^ 2 - 1) ^ 2 * (a j ^ 2 - 1) = -(res M a a j * a j) / (a j * a j + v * v)
  field_simp; /-> ⊢ res M a a j * (1 + v ^ 2 - (a j ^ 2 + v ^ 2)) = -(res M a a j * (a j ^ 2 - 1)) -/ ring

def ratG (M : ℕ) (b p : ℕ → ℝ) (x : ℝ) : ℝ := (∏ k ∈ range M, (x - b k)) / ∏ k ∈ range M, (x + p k)

def ratMom (n : ℕ) (A B : ℕ → ℝ) (M : ℕ) (b p : ℕ → ℝ) (e k : ℕ) : ℝ :=
  res M b p k * ∑ i ∈ range n, A i * ratG M b p (B i) ^ e / (B i - b k)

def ratErr (n : ℕ) (A B : ℕ → ℝ) (M : ℕ) (b p : ℕ → ℝ) (y z : ℝ) : ℝ :=
  envelope M b p y * (∑ k ∈ range M, |ratMom n A B M b p 2 k| / √(1 + b k ^ 2 * z) +
    ∑ i ∈ range n, |A i * ratG M b p (B i) ^ 2| / √(1 + B i ^ 2 * z))

variable (hb : ∀ k < M, 0 < b k ∧ b k ≤ p k) (inj : ∀ k < M, ∀ j < k, b j ≠ b k)
  (hB : ∀ i < n, 0 < B i ∧ ∀ k < M, B i ≠ b k)
include hb inj hB

theorem rat_identity {z : ℂ} (hz : ∀ c : ℝ, 0 < c → z - c ≠ 0) :
    ∑ i ∈ range n, A i / (B i - z) - ∑ k ∈ range M, ratMom n A B M b p 1 k / (b k - z) =
      blaschke M b p z * ∑ k ∈ range M, ratMom n A B M b p 2 k / (b k - z) +
      blaschke M b p z ^ 2 * ∑ i ∈ range n, (A i * ratG M b p (B i) ^ 2 : ℝ) / (B i - z) := by
  have key (e : ℕ) : ∑ k ∈ range M, ratMom n A B M b p (e + 1) k / (b k - z) =
      ∑ i ∈ range n, (A i * ratG M b p (B i) ^ e : ℝ) / (B i - z) -
      blaschke M b p z * ∑ i ∈ range n, (A i * ratG M b p (B i) ^ (e + 1) : ℝ) / (B i - z) := by
    simp only [ratMom, mul_sum, Complex.ofReal_sum, sum_div]
    --> ⊢ ∑ x ∈ range M, ∑ i ∈ range n, ↑(res M b p x * (A i * ratG M b p (B i) ^ (e + 1) / (B i - b x))) / (↑(b x) - z) = … - ∑ i ∈ range n, blaschke M b p z * (↑(A i * ratG M b p (B i) ^ (e + 1)) / (↑(B i) - z))
    rw [sum_comm, ← sum_sub_distrib]
    --> ⊢ ∑ y ∈ range n, ∑ x ∈ range M, ↑(res M b p x * (A y * ratG M b p (B y) ^ (e + 1) / (B y - b x))) / (↑(b x) - z) = ∑ x ∈ range n, (↑(A x * ratG M b p (B x) ^ e) / (↑(B x) - z) - blaschke M b p z * (↑(A x * ratG M b p (B x) ^ (e + 1)) / (↑(B x) - z)))
    refine sum_congr rfl fun i hi => ?_
    --> i : ℕ;  hi : i ∈ range n
    --> ⊢ ∑ x ∈ range M, ↑(res M b p x * (A i * ratG M b p (B i) ^ (e + 1) / (B i - b x))) / (↑(b x) - z) = ↑(A i * ratG M b p (B i) ^ e) / (↑(B i) - z) - blaschke M b p z * (↑(A i * ratG M b p (B i) ^ (e + 1)) / (↑(B i) - z))
    obtain ⟨B0, ne⟩ := hB i (mem_range.1 hi)
    --> B0 : 0 < B i;  ne : ∀ k < M, B i ≠ b k
    have ne (k : ℕ) (hk : k < M) : (B i : ℂ) - b k ≠ 0 := by exact_mod_cast sub_ne_zero.2 (ne k hk)
    have g : ratG M b p (B i) * blaschke M b p (B i) = 1 := by
      rw [ratG, ← prod_div_distrib, Complex.ofReal_prod, blaschke, ← prod_mul_distrib]
      --> ⊢ ∏ x ∈ range M, ↑((B i - b x) / (B i + p x)) * ((↑(B i) + ↑(p x)) / (↑(B i) - ↑(b x))) = 1
      refine prod_eq_one fun k hk => ?_
      --> k : ℕ;  hk : k ∈ range M
      --> ⊢ ↑((B i - b k) / (B i + p k)) * ((↑(B i) + ↑(p k)) / (↑(B i) - ↑(b k))) = 1
      rw [mem_range] at hk
      --> hk : k < M
      have := ne k hk
      --> this : ↑(B i) - ↑(b k) ≠ 0
      have : (B i : ℂ) + p k ≠ 0 := by norm_cast; /-> ⊢ ¬B i + p k = 0 -/ linarith [hb k hk]
      push_cast; /-> ⊢ (↑(B i) - ↑(b k)) / (↑(B i) + ↑(p k)) * ((↑(B i) + ↑(p k)) / (↑(B i) - ↑(b k))) = 1 -/ field_simp
    trans A i * ratG M b p (B i) ^ (e + 1) / (B i - z) * (blaschke M b p (B i) - blaschke M b p z)
    --> ⊢ … = ↑(A i) * ↑(ratG M b p (B i)) ^ (e + 1) / (↑(B i) - z) * (blaschke M b p ↑(B i) - blaschke M b p z)
    · rw [blaschke_eq inj ne, blaschke_eq inj fun k hk => hz _ (hb k hk).1, add_sub_add_left_eq_sub,
        ← sum_sub_distrib, mul_sum]
      --> ⊢ … = ∑ i_1 ∈ range M, … * (↑(res M b p i_1) / (↑(B i) - ↑(b i_1)) - ↑(res M b p i_1) / (z - ↑(b i_1)))
      refine sum_congr rfl fun k hk => ?_
      --> k : ℕ;  hk : k ∈ range M
      --> ⊢ ↑(res M b p k * (A i * ratG M b p (B i) ^ (e + 1) / (B i - b k))) / (↑(b k) - z) = … * (↑(res M b p k) / (↑(B i) - ↑(b k)) - ↑(res M b p k) / (z - ↑(b k)))
      rw [mem_range] at hk
      --> hk : k < M
      have := ne k hk
      --> this : ↑(B i) - ↑(b k) ≠ 0
      have a1 := hz _ B0
      --> a1 : z - ↑(B i) ≠ 0
      have a2 := hz _ (hb k hk).1
      --> a2 : z - ↑(b k) ≠ 0
      have := sub_ne_zero.2 (sub_ne_zero.1 a1).symm
      --> this : ↑(B i) - z ≠ 0
      have := sub_ne_zero.2 (sub_ne_zero.1 a2).symm
      --> this : ↑(b k) - z ≠ 0
      push_cast; field_simp; /-> ⊢ ↑(res M b p k) * ↑(A i) * ↑(ratG M b p (B i)) ^ (e + 1) * (↑(B i) - z) * (z - ↑(b k)) = ↑(res M b p k) * ↑(A i) * ↑(ratG M b p (B i)) ^ (e + 1) * (↑(b k) - z) * (z - ↑(b k) - (↑(B i) - ↑(b k))) -/ ring
    --> ⊢ ↑(A i) * ↑(ratG M b p (B i)) ^ (e + 1) / (↑(B i) - z) * (blaschke M b p ↑(B i) - blaschke M b p z) = …
    · push_cast
      --> ⊢ … = ↑(A i) * ↑(ratG M b p (B i)) ^ e / (↑(B i) - z) - blaschke M b p z * (↑(A i) * ↑(ratG M b p (B i)) ^ (e + 1) / (↑(B i) - z))
      linear_combination A i * ratG M b p (B i) ^ e / (B i - z) * g
  rw [key 0, key 1]
  --> ⊢ … - (∑ i ∈ range n, ↑(A i * ratG M b p (B i) ^ 0) / (↑(B i) - z) - blaschke M b p z * ∑ i ∈ range n, ↑(A i * ratG M b p (B i) ^ (0 + 1)) / (↑(B i) - z)) = blaschke M b p z * (∑ i ∈ range n, ↑(A i * ratG M b p (B i) ^ 1) / (↑(B i) - z) - blaschke M b p z * ∑ i ∈ range n, ↑(A i * ratG M b p (B i) ^ (1 + 1)) / (↑(B i) - z)) + …
  simp only [pow_zero, mul_one, zero_add, Nat.reduceAdd]
  --> ⊢ … - (∑ i ∈ range n, ↑(A i) / (↑(B i) - z) - blaschke M b p z * ∑ x ∈ range n, ↑(A x * ratG M b p (B x) ^ 1) / (↑(B x) - z)) = blaschke M b p z * (∑ x ∈ range n, ↑(A x * ratG M b p (B x) ^ 1) / (↑(B x) - z) - blaschke M b p z * ∑ x ∈ range n, ↑(A x * ratG M b p (B x) ^ 2) / (↑(B x) - z)) + blaschke M b p z ^ 2 * ∑ x ∈ range n, ↑(A x * ratG M b p (B x) ^ 2) / (↑(B x) - z)
  ring

theorem rat_bound {y y' z : ℝ} (y0 : 0 < y) (h0 : 0 ≤ y') (h1 : y' ≤ y) (h2 : 0 ≤ z) (h3 : z * y ≤ 1) :
    |∑ i ∈ range n, A i * (y / (B i ^ 2 + y)) - ∑ k ∈ range M, ratMom n A B M b p 1 k * (y / (b k ^ 2 + y))| ≤
      ratErr n A B M b p y' z := by
  obtain ⟨v, v0, rfl⟩ : ∃ v : ℝ, 0 < v ∧ v ^ 2 = y := ⟨√y, by positivity, Real.sq_sqrt y0.le⟩
  --> ⊢ |∑ i ∈ range n, A i * (v ^ 2 / (B i ^ 2 + v ^ 2)) - ∑ k ∈ range M, ratMom n A B M b p 1 k * (v ^ 2 / (b k ^ 2 + v ^ 2))| ≤ ratErr n A B M b p y' z
  have im (n : ℕ) (A B : ℕ → ℝ) : ∑ i ∈ range n, A i * (v ^ 2 / (B i ^ 2 + v ^ 2)) =
      (v * ∑ i ∈ range n, A i / (B i - v * Complex.I)).im := by
    rw [mul_sum, Complex.im_sum]
    --> ⊢ … = ∑ i ∈ range n, (↑v * (↑(A i) / (↑(B i) - ↑v * Complex.I))).im
    exact sum_congr rfl fun i _ => by simp [Complex.div_im, Complex.normSq_apply]; /-> i : ℕ;  x✝ : i ∈ range n  ⊢ A i * (v ^ 2 / (B i ^ 2 + v ^ 2)) = -(v * (-(A i * v) / (B i * B i + v * v))) -/ ring
  have nm (n : ℕ) (A B : ℕ → ℝ) :
      ‖v * ∑ i ∈ range n, A i / (B i - v * Complex.I)‖ ≤ ∑ i ∈ range n, |A i| / √(1 + B i ^ 2 * z) := by
    rw [mul_sum]
    --> ⊢ ‖∑ i ∈ range n, ↑v * (↑(A i) / (↑(B i) - ↑v * Complex.I))‖ ≤ ∑ i ∈ range n, |A i| / √(1 + B i ^ 2 * z)
    refine norm_sum_le_of_le _ fun i _ => le_of_pow_le_pow_left₀ two_ne_zero (by positivity) ?_
    --> i : ℕ;  x✝ : i ∈ range n
    --> ⊢ ‖↑v * (↑(A i) / (↑(B i) - ↑v * Complex.I))‖ ^ 2 ≤ (|A i| / √(1 + B i ^ 2 * z)) ^ 2
    rw [← Complex.normSq_eq_norm_sq, div_pow, Real.sq_sqrt (by positivity), map_mul, map_div₀]
    --> ⊢ Complex.normSq ↑v * (Complex.normSq ↑(A i) / Complex.normSq (↑(B i) - ↑v * Complex.I)) ≤ |A i| ^ 2 / (1 + B i ^ 2 * z)
    simp [Complex.normSq_apply]
    --> ⊢ v * v * (A i * A i / (B i * B i + v * v)) ≤ A i ^ 2 / (1 + B i ^ 2 * z)
    field_simp
    --> ⊢ v ^ 2 * A i ^ 2 * (1 + B i ^ 2 * z) ≤ A i ^ 2 * (B i ^ 2 + v ^ 2)
    nlinarith [mul_le_mul_of_nonneg_left h3 (sq_nonneg (A i * B i))]
  have sq (k : ℕ) (hk : k ∈ range M) : 0 < b k ^ 2 ∧ b k ^ 2 ≤ p k ^ 2 := by
    obtain ⟨c, d⟩ := hb k (mem_range.1 hk)
    --> c : 0 < b k;  d : b k ≤ p k
    exact ⟨by positivity, by gcongr⟩
  have e1 : 1 ≤ envelope M b p (v ^ 2) :=
    one_le_prod fun k hk => (one_le_div (by positivity)).2 (by linarith [sq k hk])
  have e2 : envelope M b p (v ^ 2) ≤ envelope M b p y' := prod_le_prod (fun _ _ => by positivity) fun k hk => by
    --> k : ℕ;  hk : k ∈ range M  ⊢ (p k ^ 2 + v ^ 2) / (b k ^ 2 + v ^ 2) ≤ (p k ^ 2 + y') / (b k ^ 2 + y')
    rw [div_le_div_iff₀] <;> nlinarith [sq k hk]
  rw [← norm_blaschke] at e1 e2
  --> e1 : 1 ≤ ‖blaschke M b p (↑v * Complex.I)‖ ^ 2
  --> e2 : ‖blaschke M b p (↑v * Complex.I)‖ ^ 2 ≤ envelope M b p y'
  rw [im, im, ← Complex.sub_im, ← mul_sub, rat_identity hb inj hB fun c hc => mul_I_sub_ne hc v, mul_add,
    mul_left_comm, mul_left_comm (v : ℂ), ratErr, mul_add]
  --> ⊢ |(blaschke M b p (↑v * Complex.I) * (↑v * ∑ k ∈ range M, ↑(ratMom n A B M b p 2 k) / (↑(b k) - ↑v * Complex.I)) + blaschke M b p (↑v * Complex.I) ^ 2 * (↑v * ∑ i ∈ range n, ↑(A i * ratG M b p (B i) ^ 2) / (↑(B i) - ↑v * Complex.I))).im| ≤ envelope M b p y' * ∑ k ∈ range M, |ratMom n A B M b p 2 k| / √(1 + b k ^ 2 * z) + envelope M b p y' * ∑ i ∈ range n, |A i * ratG M b p (B i) ^ 2| / √(1 + B i ^ 2 * z)
  exact (Complex.abs_im_le_norm _).trans <| norm_add_le_of_le
    (norm_mul_le_of_le (by nlinarith) (nm _ _ _)) (norm_mul_le_of_le (by rwa [norm_pow]) (nm _ _ _))

theorem rat_bound_grid {G : ℕ} {ε y : ℝ} (y0 : 0 < y) (H : ∀ j < G + 1, ratErr n A B M b p
    (if j = G then 0 else Real.exp (3 - j / 2)) (if j = 0 then 0 else Real.exp (j / 2 - 3.5)) ≤ ε) :
    |∑ i ∈ range n, A i * (y / (B i ^ 2 + y)) - ∑ k ∈ range M, ratMom n A B M b p 1 k * (y / (b k ^ 2 + y))| ≤ ε := by
  have ex : ∃ j : ℕ, j = G ∨ Real.exp (3 - j / 2) ≤ y := ⟨G, .inl rfl⟩
  have s := Nat.find_spec ex
  --> s : Nat.find ex = G ∨ Real.exp (3 - ↑(Nat.find ex) / 2) ≤ y
  have m := @Nat.find_min _ _ ex
  --> m : ∀ {m : ℕ}, m < Nat.find ex → ¬(m = G ∨ Real.exp (3 - ↑m / 2) ≤ y)
  refine (rat_bound hb inj hB y0 (by positivity) ?_ (by positivity) ?_).trans
    (H _ (Nat.lt_succ_of_le (Nat.find_min' ex (.inl rfl)))) <;> generalize Nat.find ex = j at * <;> split_ifs with e
  --> j : ℕ;  s : j = G ∨ Real.exp (3 - ↑j / 2) ≤ y
  --> m : ∀ {m : ℕ}, m < j → ¬(m = G ∨ Real.exp (3 - ↑m / 2) ≤ y);  e : j = G  ⊢ 0 ≤ y
  · exact y0.le
  --> j : ℕ;  s : j = G ∨ Real.exp (3 - ↑j / 2) ≤ y
  --> m : ∀ {m : ℕ}, m < j → ¬(m = G ∨ Real.exp (3 - ↑m / 2) ≤ y);  e : ¬j = G  ⊢ Real.exp (3 - ↑j / 2) ≤ y
  · exact s.resolve_left e
  --> j : ℕ;  s : j = G ∨ Real.exp (3 - ↑j / 2) ≤ y
  --> m : ∀ {m : ℕ}, m < j → ¬(m = G ∨ Real.exp (3 - ↑m / 2) ≤ y);  e : j = 0  ⊢ 0 * y ≤ 1
  · simp
  --> j : ℕ;  s : j = G ∨ Real.exp (3 - ↑j / 2) ≤ y
  --> m : ∀ {m : ℕ}, m < j → ¬(m = G ∨ Real.exp (3 - ↑m / 2) ≤ y);  e : ¬j = 0
  --> ⊢ Real.exp (↑j / 2 - 3.5) * y ≤ 1
  obtain ⟨j, rfl⟩ := Nat.exists_eq_succ_of_ne_zero e
  --> s : j.succ = G ∨ Real.exp (3 - ↑j.succ / 2) ≤ y
  --> m : ∀ {m : ℕ}, m < j.succ → ¬(m = G ∨ Real.exp (3 - ↑m / 2) ≤ y);  e : ¬j.succ = 0
  --> ⊢ Real.exp (↑j.succ / 2 - 3.5) * y ≤ 1
  grw [le_of_not_ge (not_or.1 (m j.lt_succ_self)).2]
  --> ⊢ Real.exp (↑j.succ / 2 - 3.5) * Real.exp (3 - ↑j / 2) ≤ 1
  rw [← Real.exp_add, Real.exp_le_one_iff]
  --> ⊢ ↑j.succ / 2 - 3.5 + (3 - ↑j / 2) ≤ 0
  push_cast; /-> ⊢ (↑j + 1) / 2 - 3.5 + (3 - ↑j / 2) ≤ 0 -/ linarith

end

end Ising
end

section -- Ising.Trapezoid
/-! `gen Jtrue` (a polylogarithm) by the trapezoid rule in `log t`, with the error from Poisson summation. -/
namespace Ising
open Finset Problem Filter Topology Real
open scoped FourierTransform ComplexConjugate

noncomputable section

theorem norm_Gamma_le (w : ℝ) : ‖Complex.Gamma (1 / 2 + w * Complex.I + 1)‖ ≤ 44 * exp (-1.5 * |w|) := by
  set s : ℂ := 1 / 2 + w * Complex.I
  --> ⊢ ‖Complex.Gamma (s + 1)‖ ≤ 44 * rexp (-1.5 * |w|)
  have r := congrArg norm (Complex.Gamma_mul_Gamma_one_sub s)
  --> r : ‖Complex.Gamma s * Complex.Gamma (1 - s)‖ = ‖↑π / Complex.sin (↑π * s)‖
  rw [show 1 - s = conj s by norm_num [s, Complex.ext_iff], Complex.Gamma_conj,
    show π * s = (π * w : ℝ) * Complex.I + π / 2 by simp [s]; ring, Complex.sin_add_pi_div_two, Complex.cos_mul_I,
    ← Complex.ofReal_cosh, ← Complex.ofReal_div, Complex.norm_of_nonneg (by positivity), norm_mul,
    Complex.norm_conj, ← cosh_abs, abs_mul, abs_of_pos pi_pos] at r
  --> r : ‖Complex.Gamma s‖ * ‖Complex.Gamma s‖ = π / cosh (π * |w|)
  have a : ‖s‖ ≤ 1 / 2 + |w| := (norm_add_le _ _).trans (by simp)
  have p := abs_nonneg w
  --> p : 0 ≤ |w|
  generalize |w| = v at *
  --> v : ℝ;  r : ‖Complex.Gamma s‖ * ‖Complex.Gamma s‖ = π / cosh (π * v);  a : ‖s‖ ≤ 1 / 2 + v;  p : 0 ≤ v
  --> ⊢ ‖Complex.Gamma (s + 1)‖ ≤ 44 * rexp (-1.5 * v)
  have a : ‖s‖ ≤ 44 / 3 * exp (0.07 * v) := by linarith [add_one_le_exp (0.07 * v)]
  have b : ‖Complex.Gamma s‖ ≤ 3 / exp (1.57 * v) := by
    refine le_of_pow_le_pow_left₀ two_ne_zero (by positivity) ?_
    --> ⊢ ‖Complex.Gamma s‖ ^ 2 ≤ (3 / rexp (1.57 * v)) ^ 2
    have : exp (1.57 * v) ^ 2 ≤ exp (π * v) := by rw [sq, ← exp_add]; gcongr; /-> ⊢ 1.57 * v + 1.57 * v ≤ π * v -/ nlinarith [pi_gt_d2]
    rw [sq, r, div_pow, div_le_div_iff₀ (by positivity) (by positivity), cosh_eq]
    --> ⊢ π * rexp (1.57 * v) ^ 2 ≤ 3 ^ 2 * ((rexp (π * v) + rexp (-(π * v))) / 2)
    nlinarith [pi_le_four, exp_pos (-(π * v)), sq_nonneg (exp (1.57 * v))]
  rw [Complex.Gamma_add_one _ (by simp [s, Complex.ext_iff]), show -1.5 * v = 0.07 * v - 1.57 * v by ring, exp_sub]
  --> ⊢ ‖s * Complex.Gamma s‖ ≤ 44 * (rexp (7e-2 * v) / rexp (1.57 * v))
  exact (norm_mul_le_of_le a b).trans_eq (by ring)

def gumbel (u : ℝ) : ℝ := exp (-(3 / 2) * u) * exp (-exp (-u))

theorem gumbel_le (u : ℝ) : gumbel u ≤ exp (-(1 / 2) * |u|) := by
  rw [gumbel, ← exp_add, exp_le_exp]
  --> ⊢ -(3 / 2) * u + -rexp (-u) ≤ -(1 / 2) * |u|
  rcases abs_cases u with ⟨e, _⟩ | ⟨e, _⟩ <;> linarith [exp_pos (-u), two_mul_le_exp (x := -u)]

variable {Δ r₀ x : ℝ}

theorem fourier_gumbel (hΔ : 0 < Δ) (k : ℝ) : 𝓕 (fun u : ℝ => ((Δ * gumbel (Δ * u) : ℝ) : ℂ)) k =
    Complex.Gamma (1 / 2 + (2 * π / Δ * k : ℝ) * Complex.I + 1) := by
  generalize hw : 2 * π / Δ * k = w
  --> w : ℝ;  hw : 2 * π / Δ * k = w
  --> ⊢ 𝓕 (fun u => ↑(Δ * gumbel (Δ * u))) k = Complex.Gamma (1 / 2 + ↑w * Complex.I + 1)
  rw [show 1 / 2 + w * Complex.I + 1 = ⟨3 / 2, w⟩ by norm_num [Complex.ext_iff],
    Complex.Gamma_eq_integral (by simp), Complex.GammaIntegral_eq_mellin, mellin_eq_fourier,
    fourier_real_eq_integral_exp_smul, fourier_real_eq_integral_exp_smul]
  --> ⊢ ∫ (v : ℝ), Complex.exp (↑(-2 * π * v * k) * Complex.I) • ↑(Δ * gumbel (Δ * v)) = ∫ (v : ℝ), Complex.exp (↑(-2 * π * v * ({ re := 3 / 2, im := w }.im / (2 * π))) * Complex.I) • rexp (-{ re := 3 / 2, im := w }.re * v) • ↑(rexp (-rexp (-v)))
  apply smul_right_injective ℂ (r := |Δ⁻¹|) (by positivity)
  --> ⊢ (fun x => |Δ⁻¹| • x) (∫ (v : ℝ), …) = (fun x => |Δ⁻¹| • x) (∫ (v : ℝ), …)
  dsimp only
  --> ⊢ |Δ⁻¹| • ∫ (v : ℝ), … = |Δ⁻¹| • ∫ (v : ℝ), Complex.exp (↑(-2 * π * v * (w / (2 * π))) * Complex.I) • rexp (-(3 / 2) * v) • ↑(rexp (-rexp (-v)))
  conv_rhs => rw [← MeasureTheory.Measure.integral_comp_mul_left]
  --> ⊢ … = ∫ (x : ℝ), Complex.exp (↑(-2 * π * (Δ * x) * (w / (2 * π))) * Complex.I) • rexp (-(3 / 2) * (Δ * x)) • ↑(rexp (-rexp (-(Δ * x))))
  rw [← MeasureTheory.integral_smul, abs_of_pos (inv_pos.2 hΔ), ← hw]
  --> ⊢ ∫ (a : ℝ), Δ⁻¹ • Complex.exp (↑(-2 * π * a * k) * Complex.I) • ↑(Δ * gumbel (Δ * a)) = ∫ (x : ℝ), Complex.exp (↑(-2 * π * (Δ * x) * (2 * π / Δ * k / (2 * π))) * Complex.I) • …
  congr 1; ext u
  --> u : ℝ
  --> ⊢ Δ⁻¹ • Complex.exp (↑(-2 * π * u * k) * Complex.I) • ↑(Δ * gumbel (Δ * u)) = Complex.exp (↑(-2 * π * (Δ * u) * (2 * π / Δ * k / (2 * π))) * Complex.I) • rexp (-(3 / 2) * (Δ * u)) • ↑(rexp (-rexp (-(Δ * u))))
  have : (Δ : ℂ) ≠ 0 := by exact_mod_cast hΔ.ne'
  simp [gumbel]; /-> ⊢ (↑Δ)⁻¹ * (Complex.exp (-(2 * ↑π * ↑u * ↑k * Complex.I)) * (↑Δ * (Complex.exp (-(3 / 2 * (↑Δ * ↑u))) * Complex.exp (-Complex.exp (-(↑Δ * ↑u)))))) = Complex.exp (-(2 * ↑π * (↑Δ * ↑u) * (2 * ↑π / ↑Δ * ↑k / (2 * ↑π)) * Complex.I)) * (Complex.exp (-(3 / 2 * (↑Δ * ↑u))) * Complex.exp (-Complex.exp (-(↑Δ * ↑u)))) -/ field_simp

theorem trapezoid_gumbel (hΔ : 0 < Δ) (x : ℝ) :
    |∑' i : ℤ, Δ * gumbel (Δ * (x + i)) - √π / 2| ≤ 88 * exp (-3 * π / Δ) / (1 - exp (-3 * π / Δ)) := by
  set f : ℝ → ℂ := fun u => (Δ * gumbel (Δ * u) : ℝ)
  set q := exp (-3 * π / Δ)
  --> ⊢ |∑' (i : ℤ), Δ * gumbel (Δ * (x + ↑i)) - √π / 2| ≤ 88 * q / (1 - q)
  have g := hasSum_kern ((hasSum_geometric_of_lt_one (r := q) (exp_pos _).le
    (exp_lt_one_iff.2 (div_neg_of_neg_of_pos (by linarith [pi_pos]) hΔ))).mul_left (44 * q)) 0
  --> g : HasSum (kern (fun i => 44 * q * q ^ i) 0) (2 * (44 * q * (1 - q)⁻¹))
  have b (x : ℝ) (k : ℤ) : ‖𝓕 f k * fourier k (x : UnitAddCircle) - if k = 0 then ((√π / 2 : ℝ) : ℂ) else 0‖ ≤
      kern (fun n => 44 * q * q ^ n) 0 k := by
    rw [fourier_gumbel hΔ]
    --> ⊢ ‖Complex.Gamma (1 / 2 + ↑(2 * π / Δ * ↑k) * Complex.I + 1) * (fourier k) ↑x - if k = 0 then ↑(√π / 2) else 0‖ ≤ kern (fun n => 44 * q * q ^ n) 0 k
    split_ifs with e
    --> e : k = 0  ⊢ ‖… - ↑(√π / 2)‖ ≤ kern (fun n => 44 * q * q ^ n) 0 k
    · have := Complex.Gamma_ofReal (1 / 2 + 1)
      --> this : Complex.Gamma ↑(1 / 2 + 1) = ↑(Gamma (1 / 2 + 1))
      rw [Gamma_add_one (by simp), Gamma_one_half_eq] at this
      --> this : Complex.Gamma ↑(1 / 2 + 1) = ↑(1 / 2 * √π)
      simpa [e, sub_eq_zero, div_eq_inv_mul] using this
    --> e : ¬k = 0  ⊢ ‖… - 0‖ ≤ kern (fun n => 44 * q * q ^ n) 0 k
    obtain ⟨n, hn⟩ := Nat.exists_eq_succ_of_ne_zero (Int.natAbs_ne_zero.2 e)
    --> n : ℕ;  hn : k.natAbs = n.succ
    rw [kern_eq _ n (by simpa), sub_zero, norm_mul, fourier_apply, Circle.norm_coe, mul_one]
    --> ⊢ ‖Complex.Gamma (1 / 2 + ↑(2 * π / Δ * ↑k) * Complex.I + 1)‖ ≤ 44 * q * q ^ n
    refine (norm_Gamma_le _).trans_eq ?_
    --> ⊢ 44 * rexp (-1.5 * |2 * π / Δ * ↑k|) = 44 * q * q ^ n
    rw [mul_assoc, ← pow_succ', ← exp_nat_mul, abs_mul, abs_of_pos (by positivity), ← Int.cast_abs,
      Int.abs_eq_natAbs, hn]
    --> ⊢ 44 * rexp (-1.5 * (2 * π / Δ * ↑↑n.succ)) = 44 * rexp (↑(n + 1) * (-3 * π / Δ))
    congr 2; push_cast; /-> ⊢ -1.5 * (2 * π / Δ * (↑n + 1)) = (↑n + 1) * (-3 * π / Δ) -/ ring
  have s (x : ℝ) := (g.summable.of_norm_bounded (b x)).hasSum.add (hasSum_ite_eq 0 ((√π / 2 : ℝ) : ℂ))
  --> s : ∀ (x : ℝ), HasSum (fun b => (𝓕 f ↑b * (fourier b) ↑x - if b = 0 then ↑(√π / 2) else 0) + if b = 0 then ↑(√π / 2) else 0) (∑' (b : ℤ), (𝓕 f ↑b * (fourier b) ↑x - if b = 0 then ↑(√π / 2) else 0) + ↑(√π / 2))
  simp only [sub_add_cancel] at s
  --> s : ∀ (x : ℝ), HasSum (fun b => 𝓕 f ↑b * (fourier b) ↑x) …
  have o : f =O[cocompact ℝ] fun x => |x| ^ (-2 : ℝ) := by
    refine .trans (.of_bound Δ (.of_forall fun u => ?_))
      ((isLittleO_exp_neg_mul_rpow_atTop (half_pos hΔ) (-2)).isBigO.comp_tendsto tendsto_norm_cocompact_atTop)
    --> u : ℝ  ⊢ ‖f u‖ ≤ Δ * ‖((fun x => rexp (-(Δ / 2) * x)) ∘ abs) u‖
    rw [Complex.norm_of_nonneg (by unfold gumbel; /-> ⊢ 0 ≤ Δ * (rexp (-(3 / 2) * (Δ * u)) * rexp (-rexp (-(Δ * u)))) -/ positivity)]
    --> ⊢ Δ * gumbel (Δ * u) ≤ Δ * ‖((fun x => rexp (-(Δ / 2) * x)) ∘ abs) u‖
    grw [gumbel_le]
    --> ⊢ Δ * rexp (-(1 / 2) * |Δ * u|) ≤ Δ * ‖((fun x => rexp (-(Δ / 2) * x)) ∘ abs) u‖
    simp [abs_of_pos hΔ, hΔ]; /-> ⊢ Δ / 2 * |u| ≤ 2⁻¹ * (Δ * |u|) -/ linarith
  have p := tsum_eq_tsum_fourier_of_rpow_decay_of_summable (by unfold f gumbel; fun_prop) one_lt_two o
    (by simpa using (s 0).summable) x
  --> p : ∑' (n : ℤ), f (x + ↑n) = ∑' (n : ℤ), 𝓕 f ↑n * (fourier n) ↑x
  rw [← norm_eq_abs, ← Complex.norm_real, Complex.ofReal_sub, Complex.ofReal_tsum, p, (s x).tsum_eq,
    add_sub_cancel_right]
  --> ⊢ ‖∑' (b : ℤ), (𝓕 f ↑b * (fourier b) ↑x - if b = 0 then ↑(√π / 2) else 0)‖ ≤ 88 * q / (1 - q)
  exact (tsum_of_norm_bounded g (b x)).trans_eq (by ring)

def trapC (Δ : ℝ) : ℝ := 0.38 / √π * Δ

/-- The square root of the `i`-th decay rate. -/
def trapR (Δ r₀ : ℝ) (i : ℕ) : ℝ := r₀ * exp (-Δ / 2) ^ i

def trapA (Δ r : ℝ) : ℝ := trapC Δ * r ^ 3 * exp (-r ^ 2)

def trapErr (Δ r₀ : ℝ) : ℝ := 50 * (exp (-3 * π / Δ) / (1 - exp (-3 * π / Δ))) +
  8 * trapC Δ / (r₀ * exp (r₀ ^ 2 / 2)) / (1 - exp (-Δ / 2))

def trapTail (Δ r₀ : ℝ) (n e : ℕ) : ℝ := trapC Δ * trapR Δ r₀ n ^ e / (1 - exp (-Δ / 2) ^ e)

variable (hΔ : 0 < Δ) (hr : 0 < r₀)
include hΔ hr

theorem trapezoid_Jtrue (n : ℕ) :
    ∃ T, HasSum (fun i : ℤ => trapA Δ (r₀ * exp (-Δ / 2) ^ i) * exp (-(r₀ * exp (-Δ / 2) ^ i) ^ 2) ^ n) T ∧
      |T - Jtrue n| ≤ Jtrue n * (100 * (exp (-3 * π / Δ) / (1 - exp (-3 * π / Δ)))) := by
  obtain ⟨s, s0, hs⟩ : ∃ s : ℝ, 0 < s ∧ s ^ 2 = n + 1 := ⟨√(n + 1), by positivity, sq_sqrt (by positivity)⟩
  set x := -2 * log (s * r₀) / Δ
  have sm : Summable fun i : ℤ => gumbel (Δ * (x + i)) := by
    have : Summable fun i : ℤ => exp (|(i : ℝ)| * (-Δ / 2)) := by
      apply Summable.of_nat_of_neg <;> simpa using summable_exp_nat_mul_iff.2 (by linarith : -Δ / 2 < 0)
    refine (this.mul_left (exp (Δ * |x| / 2))).of_nonneg_of_le (fun _ => by unfold gumbel; /-> x✝ : ℤ  ⊢ 0 ≤ rexp (-(3 / 2) * (Δ * (x + ↑x✝))) * rexp (-rexp (-(Δ * (x + ↑x✝)))) -/ positivity)
      fun i => (gumbel_le _).trans ?_
    --> i : ℤ  ⊢ rexp (-(1 / 2) * |Δ * (x + ↑i)|) ≤ rexp (Δ * |x| / 2) * rexp (|↑i| * (-Δ / 2))
    rw [← exp_add, exp_le_exp, abs_mul, abs_of_pos hΔ]
    --> ⊢ -(1 / 2) * (Δ * |x + ↑i|) ≤ Δ * |x| / 2 + |↑i| * (-Δ / 2)
    nlinarith [abs_add' (i : ℝ) x]
  refine ⟨_, ((sm.mul_left Δ).hasSum.mul_left (Jtrue n * (2 / √π))).congr_fun fun i => ?_, ?_⟩
  --> i : ℤ  ⊢ … = Jtrue n * (2 / √π) * (Δ * gumbel (Δ * (x + ↑i)))
  · have e : exp (-(Δ * (x + i)) / 2) = s * (r₀ * exp (-Δ / 2) ^ i) := by
      rw [← mul_assoc, ← exp_log (mul_pos s0 hr), ← rpow_intCast, ← exp_mul, ← exp_add]
      --> ⊢ rexp (-(Δ * (x + ↑i)) / 2) = rexp (log (s * r₀) + -Δ / 2 * ↑i)
      congr 1; unfold x; field_simp; /-> ⊢ -(-(2 * log (s * r₀)) + Δ * ↑i) = 2 * log (s * r₀) + -(Δ * ↑i) -/ ring
    have g (u : ℝ) : gumbel u = exp (-u / 2) ^ 3 * exp (-exp (-u / 2) ^ 2) := by
      simp only [gumbel, ← exp_nat_mul]; /-> ⊢ rexp (-(3 / 2) * u) * rexp (-rexp (-u)) = rexp (↑3 * (-u / 2)) * rexp (-rexp (↑2 * (-u / 2))) -/ ring_nf
    rw [g, e, Jtrue, coupling, ← hs, sqrt_sq s0.le, trapA, trapC, mul_assoc, ← pow_succ', ← exp_nat_mul,
      Nat.cast_succ, ← hs]
    --> ⊢ 0.38 / √π * Δ * (r₀ * rexp (-Δ / 2) ^ i) ^ 3 * rexp (s ^ 2 * -(r₀ * rexp (-Δ / 2) ^ i) ^ 2) = 19 / 100 / (s ^ 2 * s) * (2 / √π) * (Δ * ((s * (r₀ * rexp (-Δ / 2) ^ i)) ^ 3 * rexp (-(s * (r₀ * rexp (-Δ / 2) ^ i)) ^ 2)))
    field_simp; /-> ⊢ 0.38 * 100 = 2 * 19 -/ norm_num
  --> ⊢ |Jtrue n * (2 / √π) * ∑' (b : ℤ), Δ * gumbel (Δ * (x + ↑b)) - Jtrue n| ≤ …
  have b := trapezoid_gumbel hΔ x
  --> b : |∑' (i : ℤ), Δ * gumbel (Δ * (x + ↑i)) - √π / 2| ≤ 88 * rexp (-3 * π / Δ) / (1 - rexp (-3 * π / Δ))
  generalize ∑' i : ℤ, Δ * gumbel (Δ * (x + i)) = T at *
  --> T : ℝ;  b : |T - √π / 2| ≤ 88 * rexp (-3 * π / Δ) / (1 - rexp (-3 * π / Δ))
  --> ⊢ |Jtrue n * (2 / √π) * T - Jtrue n| ≤ Jtrue n * (100 * (rexp (-3 * π / Δ) / (1 - rexp (-3 * π / Δ))))
  have := Jtrue_pos n
  --> this : 0 < Jtrue n
  rw [show Jtrue n * (2 / √π) * T - Jtrue n = Jtrue n * (2 / √π) * (T - √π / 2) by field_simp, abs_mul,
    abs_of_pos (by positivity)]
  --> ⊢ Jtrue n * (2 / √π) * |T - √π / 2| ≤ Jtrue n * (100 * (rexp (-3 * π / Δ) / (1 - rexp (-3 * π / Δ))))
  calc _ ≤ Jtrue n * (2 / 1.76) * (88 * exp (-3 * π / Δ) / (1 - exp (-3 * π / Δ))) := by
        gcongr; /-> ⊢ 1.76 ≤ √π -/ exact le_sqrt_of_sq_le (by linarith [pi_gt_d2])
    _ = _ := by ring

theorem trapezoid_gen (hx : x ∈ Set.Icc 0 1) :
    ∃ S, HasSum (fun i : ℤ => trapA Δ (r₀ * exp (-Δ / 2) ^ i) / (1 - exp (-(r₀ * exp (-Δ / 2) ^ i) ^ 2) * x)) S ∧
      |S - gen Jtrue x| ≤ 50 * (exp (-3 * π / Δ) / (1 - exp (-3 * π / Δ))) := by
  choose T hT b using trapezoid_Jtrue hΔ hr
  --> T : ℕ → ℝ
  --> hT : ∀ (n : ℕ), HasSum (fun i => trapA Δ (r₀ * rexp (-Δ / 2) ^ i) * rexp (-(r₀ * rexp (-Δ / 2) ^ i) ^ 2) ^ n) (T n)
  --> b : ∀ (n : ℕ), |T n - Jtrue n| ≤ Jtrue n * (100 * (rexp (-3 * π / Δ) / (1 - rexp (-3 * π / Δ))))
  generalize exp (-3 * π / Δ) / (1 - exp (-3 * π / Δ)) = q at *
  --> q : ℝ;  b : ∀ (n : ℕ), |T n - Jtrue n| ≤ Jtrue n * (100 * q)  ⊢ ∃ S, … ∧ |S - gen Jtrue x| ≤ 50 * q
  have W := weak_Jtrue
  --> W : Weak Jtrue
  have b' (n : ℕ) := (norm_mul_pow_le hx _ n).trans (b n)
  --> b' : ∀ (n : ℕ), ‖(T n - Jtrue n) * x ^ n‖ ≤ Jtrue n * (100 * q)
  have m := W.summable.hasSum.mul_right (100 * q)
  --> m : HasSum (fun i => Jtrue i * (100 * q)) ((∑' (b : ℕ), Jtrue b) * (100 * q))
  have s := (m.summable.of_norm_bounded b').hasSum.add (hasSum_gen W.summable hx)
  --> s : HasSum (fun b => (T b - Jtrue b) * x ^ b + Jtrue b * x ^ b) (∑' (b : ℕ), (T b - Jtrue b) * x ^ b + gen Jtrue x)
  simp only [← add_mul, sub_add_cancel] at s
  --> s : HasSum (fun b => T b * x ^ b) (∑' (b : ℕ), (T b - Jtrue b) * x ^ b + gen Jtrue x)
  set F : ℕ × ℤ → ℝ := fun p =>
    trapA Δ (r₀ * exp (-Δ / 2) ^ p.2) * exp (-(r₀ * exp (-Δ / 2) ^ p.2) ^ 2) ^ p.1 * x ^ p.1
  have row (n : ℕ) : HasSum (fun i => F (n, i)) (T n * x ^ n) := (hT n).mul_right (x ^ n)
  have x0 := hx.1
  --> x0 : 0 ≤ x
  obtain ⟨S, hS⟩ : Summable F := (summable_prod_of_nonneg fun p => by simp only [F, trapA, trapC]; positivity).2
    ⟨fun n => (row n).summable, s.summable.congr fun n => (row n).tsum_eq.symm⟩
  refine ⟨S, ((Equiv.prodComm ℤ ℕ).hasSum_iff.2 hS).prod_fiberwise fun i => ?_, ?_⟩
  --> i : ℤ  ⊢ HasSum (fun c => (F ∘ ⇑(Equiv.prodComm ℤ ℕ)) (i, c)) (trapA Δ (r₀ * rexp (-Δ / 2) ^ i) / …)
  · refine ((hasSum_geometric_of_lt_one (by positivity) ?_).mul_left _).congr_fun fun n => by simp [F]; /-> n : ℕ  ⊢ trapA Δ (r₀ * rexp (-Δ / 2) ^ i) * … ^ n * x ^ n = trapA Δ (r₀ * rexp (-Δ / 2) ^ i) * (rexp (-(r₀ * rexp (-Δ / 2) ^ i) ^ 2) * x) ^ n -/ ring
    --> ⊢ rexp (-(r₀ * rexp (-Δ / 2) ^ i) ^ 2) * x < 1
    exact mul_lt_one_of_nonneg_of_lt_one_left (exp_pos _).le (exp_lt_one_iff.2 (neg_neg_of_pos (by positivity))) hx.2
  --> ⊢ |S - gen Jtrue x| ≤ 50 * q
  rw [(hS.prod_fiberwise row).unique s, add_sub_cancel_right]
  --> ⊢ |∑' (b : ℕ), (T b - Jtrue b) * x ^ b| ≤ 50 * q
  refine (tsum_of_norm_bounded m b').trans ?_
  --> ⊢ (∑' (b : ℕ), Jtrue b) * (100 * q) ≤ 50 * q
  nlinarith [Real.tsum_le_of_sum_range_le W.nonneg W.sum_range_le,
    nonneg_of_mul_nonneg_right ((abs_nonneg _).trans (b 0)) (Jtrue_pos 0)]

theorem trapezoid_aux (hx : x ∈ Set.Icc 0 1) (n : ℕ) :
    ∃ R, HasSum (fun i => trapA Δ (trapR Δ r₀ (i + n)) / (1 - exp (-trapR Δ r₀ (i + n) ^ 2) * x)) R ∧
      |∑ i ∈ range n, trapA Δ (trapR Δ r₀ i) / (1 - exp (-trapR Δ r₀ i ^ 2) * x) + R - gen Jtrue x| ≤
        trapErr Δ r₀ := by
  obtain ⟨S, hS, b⟩ := trapezoid_gen hΔ hr hx
  --> S : ℝ
  --> hS : HasSum (fun i => trapA Δ (r₀ * rexp (-Δ / 2) ^ i) / (1 - rexp (-(r₀ * rexp (-Δ / 2) ^ i) ^ 2) * x)) S
  --> b : |S - gen Jtrue x| ≤ 50 * (rexp (-3 * π / Δ) / (1 - rexp (-3 * π / Δ)))
  set F : ℝ → ℝ := fun r => trapA Δ r / (1 - exp (-r ^ 2) * x)
  have ρ : exp (-Δ / 2) < 1 := exp_lt_one_iff.2 (by linarith)
  have c : 0 < trapC Δ := by unfold trapC; /-> ⊢ 0 < 0.38 / √π * Δ -/ positivity
  have s1 : Summable fun i : ℕ => F (trapR Δ r₀ i) := (hS.summable.comp_injective Nat.cast_injective).congr
    fun i => by simp only [Function.comp, zpow_natCast, F, trapR]
  have s2 : Summable fun i : ℕ => F (r₀ * exp (-Δ / 2) ^ (-(i + 1) : ℤ)) :=
    (hS.summable.comp_injective (i := fun i : ℕ => (-(i + 1) : ℤ)) fun _ _ => by simp).congr fun _ => rfl
  have uv := tsum_of_norm_bounded (f := fun i : ℕ => F (r₀ * exp (-Δ / 2) ^ (-(i + 1) : ℤ)))
    ((hasSum_geometric_of_lt_one (exp_pos _).le ρ).mul_left (8 * trapC Δ / (r₀ * exp (r₀ ^ 2 / 2)))) fun i => by
      --> i : ℕ
      --> ⊢ ‖F (r₀ * rexp (-Δ / 2) ^ (-(↑i + 1)))‖ ≤ 8 * trapC Δ / (r₀ * rexp (r₀ ^ 2 / 2)) * rexp (-Δ / 2) ^ i
      have a : r₀ / exp (-Δ / 2) ^ i ≤ r₀ * exp (-Δ / 2) ^ (-(i + 1) : ℤ) := by
        rw [div_eq_mul_inv, ← zpow_natCast, ← zpow_neg]
        --> ⊢ r₀ * rexp (-Δ / 2) ^ (-↑i) ≤ r₀ * rexp (-Δ / 2) ^ (-(↑i + 1))
        exact mul_le_mul_of_nonneg_left (zpow_le_zpow_right_of_le_one₀ (exp_pos _) ρ.le (by omega)) hr.le
      generalize r₀ * exp (-Δ / 2) ^ (-(i + 1) : ℤ) = r at *
      --> r : ℝ;  a : r₀ / rexp (-Δ / 2) ^ i ≤ r
      --> ⊢ ‖F r‖ ≤ 8 * trapC Δ / (r₀ * rexp (r₀ ^ 2 / 2)) * rexp (-Δ / 2) ^ i
      have a' := (le_div_self hr.le (by positivity) (pow_le_one₀ (exp_pos _).le ρ.le)).trans a
      --> a' : r₀ ≤ r
      have r0 := hr.trans_le a'
      --> r0 : 0 < r
      have d : exp (-r ^ 2) * (exp (r ^ 2 / 2) * (r ^ 4 / 8)) ≤ 1 - exp (-r ^ 2) * x := by
        have e : exp (-r ^ 2) * (exp (r ^ 2 / 2) * exp (r ^ 2 / 2)) = 1 := by simp [← exp_add]
        rw [← e, ← mul_sub]
        --> ⊢ rexp (-r ^ 2) * (rexp (r ^ 2 / 2) * (r ^ 4 / 8)) ≤ rexp (-r ^ 2) * (rexp (r ^ 2 / 2) * rexp (r ^ 2 / 2) - x)
        gcongr _ * ?_
        --> ⊢ rexp (r ^ 2 / 2) * (r ^ 4 / 8) ≤ rexp (r ^ 2 / 2) * rexp (r ^ 2 / 2) - x
        have p : 0 ≤ r ^ 2 / 2 := by positivity
        nlinarith [hx.2, quadratic_le_exp_of_nonneg p, one_le_exp p]
      simp only [F, trapA]
      --> ⊢ ‖trapC Δ * r ^ 3 * rexp (-r ^ 2) / (1 - rexp (-r ^ 2) * x)‖ ≤ …
      rw [norm_of_nonneg (div_nonneg (by positivity) (le_trans (by positivity) d))]
      --> ⊢ trapC Δ * r ^ 3 * rexp (-r ^ 2) / (1 - rexp (-r ^ 2) * x) ≤ 8 * trapC Δ / (r₀ * rexp (r₀ ^ 2 / 2)) * rexp (-Δ / 2) ^ i
      calc _ ≤ _ := div_le_div_of_nonneg_left (by positivity) (by positivity) d
        _ = 8 * trapC Δ / (r * exp (r ^ 2 / 2)) := by field_simp
        _ ≤ 8 * trapC Δ / (r₀ / exp (-Δ / 2) ^ i * exp (r₀ ^ 2 / 2)) := by gcongr
        _ = _ := by field_simp
  --> uv : ‖∑' (i : ℕ), F (r₀ * rexp (-Δ / 2) ^ (-(↑i + 1)))‖ ≤ 8 * trapC Δ / (r₀ * rexp (r₀ ^ 2 / 2)) * (1 - rexp (-Δ / 2))⁻¹
  refine ⟨_, ((summable_nat_add_iff n).2 s1).hasSum, ?_⟩
  --> ⊢ |… + ∑' (b : ℕ), F (trapR Δ r₀ (b + n)) - gen Jtrue x| ≤ trapErr Δ r₀
  rw [hS.unique (.of_nat_of_neg_add_one (s1.hasSum.congr_fun fun i => by simp only [zpow_natCast, F, trapR])
    s2.hasSum)] at b
  --> b : |∑' (b : ℕ), F (trapR Δ r₀ b) + ∑' (b : ℕ), F (r₀ * rexp (-Δ / 2) ^ (-(↑b + 1))) - gen Jtrue x| ≤ …
  rw [s1.sum_add_tsum_nat_add n]
  --> ⊢ |∑' (i : ℕ), F (trapR Δ r₀ i) - gen Jtrue x| ≤ trapErr Δ r₀
  exact le_trans (le_of_eq (congrArg _ (by ring))) ((abs_sub _ _).trans (add_le_add b uv))

omit hr in
theorem hasSum_trapTail (n e : ℕ) [NeZero e] :
    HasSum (fun i => trapC Δ * trapR Δ r₀ (i + n) ^ e) (trapTail Δ r₀ n e) :=
  ((hasSum_geometric_of_lt_one (by positivity) (pow_lt_one₀ (exp_pos _).le (exp_lt_one_iff.2 (by linarith))
    (NeZero.ne e))).mul_left _).congr_fun fun i => by simp only [trapR]; /-> ⊢ trapC Δ * (r₀ * rexp (-Δ / 2) ^ (i + n)) ^ e = trapC Δ * (r₀ * rexp (-Δ / 2) ^ n) ^ e * (rexp (-Δ / 2) ^ e) ^ i -/ ring

theorem trapezoid_weighted (hx : x ∈ Set.Ico 0 1) (n : ℕ) :
    |(1 - x) * (gen Jtrue x - ∑ i ∈ range n, trapA Δ (trapR Δ r₀ i) / (1 - exp (-trapR Δ r₀ i ^ 2) * x))| ≤
      trapErr Δ r₀ + trapTail Δ r₀ n 3 := by
  obtain ⟨R, hR, b⟩ := trapezoid_aux hΔ hr ⟨hx.1, hx.2.le⟩ n
  --> R : ℝ
  --> hR : HasSum (fun i => trapA Δ (trapR Δ r₀ (i + n)) / (1 - rexp (-trapR Δ r₀ (i + n) ^ 2) * x)) R
  --> b : |∑ i ∈ range n, trapA Δ (trapR Δ r₀ i) / (1 - rexp (-trapR Δ r₀ i ^ 2) * x) + R - gen Jtrue x| ≤ trapErr Δ r₀
  have x1 := sub_pos.2 hx.2
  --> x1 : 0 < 1 - x
  have t := (hR.mul_left (1 - x)).norm_le_of_bounded (hasSum_trapTail (r₀ := r₀) hΔ n 3) fun i => by
    --> i : ℕ
    --> ⊢ ‖(1 - x) * (trapA Δ (trapR Δ r₀ (i + n)) / (1 - rexp (-trapR Δ r₀ (i + n) ^ 2) * x))‖ ≤ trapC Δ * trapR Δ r₀ (i + n) ^ 3
    have c : 0 < trapC Δ * trapR Δ r₀ (i + n) ^ 3 := by unfold trapC trapR; /-> ⊢ 0 < 0.38 / √π * Δ * (r₀ * rexp (-Δ / 2) ^ (i + n)) ^ 3 -/ positivity
    generalize trapR Δ r₀ (i + n) = r at *
    --> r : ℝ;  c : 0 < trapC Δ * r ^ 3
    --> ⊢ ‖(1 - x) * (trapA Δ r / (1 - rexp (-r ^ 2) * x))‖ ≤ trapC Δ * r ^ 3
    have e : exp (-r ^ 2) ≤ 1 := by simp [sq_nonneg]
    have d : 0 < 1 - exp (-r ^ 2) * x := by nlinarith [hx.1]
    rw [trapA, norm_of_nonneg (by positivity), ← mul_div_assoc, div_le_iff₀ d]
    --> ⊢ (1 - x) * (trapC Δ * r ^ 3 * rexp (-r ^ 2)) ≤ trapC Δ * r ^ 3 * (1 - rexp (-r ^ 2) * x)
    nlinarith
  --> t : ‖(1 - x) * R‖ ≤ trapTail Δ r₀ n 3
  have b := norm_mul_le_of_le (a₁ := 1 - x) (r₁ := 1) (by rw [norm_of_nonneg x1.le]; linarith [hx.1]) b
  --> b : ‖(1 - x) * (… - gen Jtrue x)‖ ≤ 1 * trapErr Δ r₀
  rw [one_mul] at b
  --> b : … ≤ trapErr Δ r₀
  exact le_trans (le_of_eq (congrArg abs (by ring))) (norm_add_le_of_le ((norm_neg _).trans_le b) t)

theorem trapezoid_one {n : ℕ} (hn : trapR Δ r₀ n ≤ 1) :
    |gen Jtrue 1 - (∑ i ∈ range n, trapA Δ (trapR Δ r₀ i) / (1 - exp (-trapR Δ r₀ i ^ 2)) +
      trapTail Δ r₀ n 1 - trapTail Δ r₀ n 3 / 2)| ≤ trapErr Δ r₀ + trapTail Δ r₀ n 5 := by
  obtain ⟨R, hR, b⟩ := trapezoid_aux hΔ hr (x := 1) (by simp) n
  --> R : ℝ
  --> hR : HasSum (fun i => trapA Δ (trapR Δ r₀ (i + n)) / (1 - rexp (-trapR Δ r₀ (i + n) ^ 2) * 1)) R
  --> b : |∑ i ∈ range n, trapA Δ (trapR Δ r₀ i) / (1 - rexp (-trapR Δ r₀ i ^ 2) * 1) + R - gen Jtrue 1| ≤ trapErr Δ r₀
  simp only [mul_one] at hR b
  --> hR : HasSum (fun i => trapA Δ (trapR Δ r₀ (i + n)) / (1 - rexp (-trapR Δ r₀ (i + n) ^ 2))) R
  --> b : |∑ x ∈ range n, trapA Δ (trapR Δ r₀ x) / (1 - rexp (-trapR Δ r₀ x ^ 2)) + R - gen Jtrue 1| ≤ trapErr Δ r₀
  have T := hasSum_trapTail (r₀ := r₀) hΔ n
  --> T : ∀ (e : ℕ) [NeZero e], HasSum (fun i => trapC Δ * trapR Δ r₀ (i + n) ^ e) (trapTail Δ r₀ n e)
  have t := (hR.sub ((T 1).sub ((T 3).div_const 2))).norm_le_of_bounded (T 5) fun i => by
    --> i : ℕ
    --> ⊢ ‖trapA Δ (trapR Δ r₀ (i + n)) / (1 - rexp (-trapR Δ r₀ (i + n) ^ 2)) - (trapC Δ * trapR Δ r₀ (i + n) ^ 1 - trapC Δ * trapR Δ r₀ (i + n) ^ 3 / 2)‖ ≤ trapC Δ * trapR Δ r₀ (i + n) ^ 5
    have c : 0 < trapC Δ := by unfold trapC; positivity
    have r0 : 0 < trapR Δ r₀ (i + n) := by unfold trapR; /-> ⊢ 0 < r₀ * rexp (-Δ / 2) ^ (i + n) -/ positivity
    have r1 : trapR Δ r₀ (i + n) ≤ 1 := le_trans (mul_le_mul_of_nonneg_left
      (pow_le_pow_of_le_one (exp_pos _).le (exp_le_one_iff.2 (by linarith)) (by omega)) hr.le) hn
    generalize trapR Δ r₀ (i + n) = r at *
    --> r : ℝ;  r0 : 0 < r;  r1 : r ≤ 1
    --> ⊢ ‖trapA Δ r / (1 - rexp (-r ^ 2)) - (trapC Δ * r ^ 1 - trapC Δ * r ^ 3 / 2)‖ ≤ trapC Δ * r ^ 5
    have t1 : r ^ 2 ≤ 1 := by nlinarith
    have t0 : 0 < r ^ 2 := by positivity
    have d : 0 < exp (r ^ 2) - 1 := by simpa
    have e : |r ^ 2 - (1 - r ^ 2 / 2) * (exp (r ^ 2) - 1)| ≤ (r ^ 2) ^ 2 * (exp (r ^ 2) - 1) := by
      generalize r ^ 2 = t at *
      --> t : ℝ;  t1 : t ≤ 1;  t0 : 0 < t;  d : 0 < rexp t - 1
      --> ⊢ |t - (1 - t / 2) * (rexp t - 1)| ≤ t ^ 2 * (rexp t - 1)
      have e := abs_le.1 (exp_bound (x := t) (by rwa [abs_of_pos t0]) (n := 3) (by simp))
      --> e : -(|t| ^ 3 * (↑(Nat.succ 3) / (↑(Nat.factorial 3) * ↑3))) ≤ rexp t - ∑ m ∈ range 3, t ^ m / ↑m.factorial ∧ rexp t - ∑ m ∈ range 3, t ^ m / ↑m.factorial ≤ |t| ^ 3 * (↑(Nat.succ 3) / (↑(Nat.factorial 3) * ↑3))
      norm_num [Finset.sum_range_succ, abs_of_pos t0, Nat.factorial] at e
      --> e : 1 + t + t ^ 2 / 2 ≤ rexp t + t ^ 3 * (2 / 9) ∧ rexp t ≤ t ^ 3 * (2 / 9) + (1 + t + t ^ 2 / 2)
      refine le_trans (b := t ^ 2 * t) (abs_le.2 ⟨?_, ?_⟩) (by gcongr; linarith [add_one_le_exp t]) <;>
      nlinarith [pow_pos t0 3]
    calc _ = ‖trapC Δ * r / (exp (r ^ 2) - 1) * (r ^ 2 - (1 - r ^ 2 / 2) * (exp (r ^ 2) - 1))‖ := by
          rw [trapA, exp_neg]; congr 1; /-> ⊢ trapC Δ * r ^ 3 * (rexp (r ^ 2))⁻¹ / (1 - (rexp (r ^ 2))⁻¹) - … = … -/ field_simp
      _ ≤ _ := norm_mul_le_of_le (norm_of_nonneg (by positivity)).le e
      _ = _ := by field_simp
  --> t : ‖R - (trapTail Δ r₀ n 1 - trapTail Δ r₀ n 3 / 2)‖ ≤ trapTail Δ r₀ n 5
  exact le_trans (le_of_eq (congrArg abs (by ring))) (norm_add_le_of_le ((abs_neg _).trans_le b) t)

end

end Ising
end

section -- Ising.Disc
/-! Replacing `Jtrue` by finitely many modes.  `DiscCert` is what ./exp/helper6/disc_block.py asserts. -/
namespace Ising
open Finset Problem Filter Topology Real

noncomputable section

variable {J J' a : ℕ → ℝ} {K : ℕ} {ε₀ ε₁ e h : ℝ}

theorem Weak.one_le_chi (W : Weak J) : 1 ≤ chi J := by
  simpa using W.sum_avg_le_chi (mem_singleton_self 0)

/-- The hypotheses on a coupling under which everything in this directory applies. -/
structure Good (J : ℕ → ℝ) : Prop where
  weak : Weak J
  pos : ∀ n, 0 < J n
  hankel : Hankel J

theorem good_Jtrue : Good Jtrue := ⟨weak_Jtrue, Jtrue_pos, hankel_Jtrue⟩

def Close (J J' : ℕ → ℝ) (ε₀ ε₁ : ℝ) : Prop :=
  |gen J 1 - gen J' 1| ≤ ε₀ ∧ ∀ x ∈ Set.Ioo 0 1, |(1 - x) * (gen J x - gen J' x)| ≤ ε₁

theorem Close.symm (C : Close J J' ε₀ ε₁) : Close J' J ε₀ ε₁ := by
  simpa only [Close, abs_mul, abs_sub_comm (gen J _)] using C

theorem continuousOn_gen (hJ : Summable J) : ContinuousOn (gen J) (Set.Icc 0 1) :=
  continuousOn_tsum (fun _ => by fun_prop) hJ.abs fun n _ hx => norm_mul_pow_le hx _ n

theorem Good.log_ZN_sub_lt (G : Good J) (sJ' : Summable J') (C : Close J J' ε₀ ε₁) (he : ε₀ + ε₁ / 2 < e)
    (hh : 0 ≤ h) : ∀ᶠ N : ℕ in atTop, (log (ZN J N h) - log (ZN J' N h)) / N < e * chi J := by
  have W := G.weak
  --> W : Weak J
  have p0 := (abs_nonneg _).trans C.1
  --> p0 : 0 ≤ ε₀
  have cl := closure_Ioo (zero_ne_one' ℝ)
  --> cl : closure (Set.Ioo 0 1) = Set.Icc 0 1
  refine log_ZN_sub_le_aux G.hankel W.nonneg W.summable sJ' hh (W.sum_two_le_chi G.pos hh) p0
    ((abs_nonneg _).trans (C.2 0.5 (by norm_num))) (le_of_abs_le C.1) (fun x hx => ?_) (by nlinarith [W.one_le_chi])
  --> x : ℝ;  hx : x ∈ Set.Ico 0 1  ⊢ (1 - x) * (gen J x - gen J' x) ≤ ε₁
  refine le_on_closure (fun x hx => le_of_abs_le (C.2 x hx)) ?_ continuousOn_const ?_ <;> rw [cl]
  --> ⊢ ContinuousOn (fun x => (1 - x) * (gen J x - gen J' x)) (Set.Icc 0 1)
  · exact .mul (by fun_prop) ((continuousOn_gen W.summable).sub (continuousOn_gen sJ'))
  --> ⊢ x ∈ Set.Icc 0 1
  · exact ⟨hx.1, hx.2.le⟩

/-- The fields at which the stencil samples the free energy. -/
def stH (a : ℕ → ℝ) (j : ℕ) : ℝ := arsinh √((a j ^ 2 - 1) / 4445)

theorem Weak.varM_stencil (W : Weak J) (pos : ∀ n, 0 < J n) (ha : ∀ k < K, 1 < a k ∧ ∀ j < k, a j ≠ a k) (N : ℕ) :
    |stQ K a * varM J N - 8890 * ∑ j ∈ range K, stW K a j * (log (ZN J N (stH a j)) - log (ZN J N 0))| ≤
      varM J N := by
  obtain ⟨x, hx, v, e, -⟩ := W.product pos N
  --> x : Fin N → ℝ;  hx : ∀ (i : Fin N), x i ∈ Set.Icc (1 / 4445) 1;  v : varM J N = ∑ i, 1 / x i
  --> e : ∀ (h : ℝ), log (ZN J N h) - log (ZN J N 0) = ∑ i, log (1 + sinh h ^ 2 / x i) / 2
  simp only [v, e, mul_sum]
  --> ⊢ |∑ i, stQ K a * (1 / x i) - ∑ x_1 ∈ range K, ∑ i, 8890 * (stW K a x_1 * (log (1 + sinh (stH a x_1) ^ 2 / x i) / 2))| ≤ ∑ i, 1 / x i
  rw [sum_comm, ← sum_sub_distrib]
  --> ⊢ |∑ x_1, (stQ K a * (1 / x x_1) - ∑ x_2 ∈ range K, 8890 * (stW K a x_2 * (log (1 + sinh (stH a x_2) ^ 2 / x x_1) / 2)))| ≤ ∑ i, 1 / x i
  refine (abs_sum_le_sum_abs _ _).trans (sum_le_sum fun i _ => ?_)
  --> i : Fin N;  x✝ : i ∈ univ
  --> ⊢ |stQ K a * (1 / x i) - ∑ x_1 ∈ range K, 8890 * (stW K a x_1 * (log (1 + sinh (stH a x_1) ^ 2 / x i) / 2))| ≤ 1 / x i
  have p : 0 < x i := lt_of_lt_of_le (by norm_num) (hx i).1
  have s := stencil (fun k hk => (ha k hk).1) (fun k hk => (ha k hk).2) (t := 1 / (4445 * x i))
    ⟨by positivity, div_le_one_of_le₀ (by linarith [(hx i).1]) (by positivity)⟩
  --> s : |stQ K a * (1 / (4445 * x i)) - ∑ j ∈ range K, stW K a j * log (1 + (a j ^ 2 - 1) * (1 / (4445 * x i)))| ≤ 1 / (4445 * x i)
  have s := mul_le_mul_of_nonneg_left s (abs_nonneg 4445)
  --> s : |4445| * … ≤ |4445| * (1 / (4445 * x i))
  rw [← abs_mul, mul_sub, mul_sum, Nat.abs_ofNat] at s
  --> s : |4445 * (stQ K a * (1 / (4445 * x i))) - ∑ i_1 ∈ range K, 4445 * (stW K a i_1 * log (1 + (a i_1 ^ 2 - 1) * (1 / (4445 * x i))))| ≤ 4445 * (1 / (4445 * x i))
  refine le_trans (le_of_eq (congrArg _ (congrArg₂ _ (by ring) (sum_congr rfl fun j hj => ?_)))) (s.trans_eq (by ring))
  --> j : ℕ;  hj : j ∈ range K
  --> ⊢ 8890 * (stW K a j * (log (1 + sinh (stH a j) ^ 2 / x i) / 2)) = 4445 * (stW K a j * log (1 + (a j ^ 2 - 1) * (1 / (4445 * x i))))
  rw [stH, sinh_arsinh, sq_sqrt (by nlinarith [(ha j (mem_range.1 hj)).1]), div_div, mul_one_div]
  --> ⊢ 8890 * (stW K a j * (log (1 + (a j ^ 2 - 1) / (4445 * x i)) / 2)) = 4445 * (stW K a j * log (1 + (a j ^ 2 - 1) / (4445 * x i)))
  ring

theorem Good.chi_compare (G : Good J) (G' : Good J') (C : Close J J' ε₀ ε₁) (he : ε₀ + ε₁ / 2 < e)
    (ha : ∀ k < K, 1 < a k ∧ ∀ j < k, a j ≠ a k) :
    |stQ K a| * |chi J - chi J'| ≤ (chi J + chi J') * (1 + 4445 * stNorm K a * e) := by
  set D : ℕ → ℝ → ℝ := fun N h => (log (ZN J N h) - log (ZN J' N h)) / N - e * (chi J - chi J') / 2
  have ev {h : ℝ} (hh : 0 ≤ h) : ∀ᶠ N in atTop, |D N h| ≤ e * (chi J + chi J') / 2 := by
    filter_upwards [G.log_ZN_sub_lt G'.weak.summable C he hh, G'.log_ZN_sub_lt G.weak.summable C.symm he hh] with N a b
    --> ha : ∀ k < K, 1 < a✝ k ∧ ∀ j < k, a✝ j ≠ a✝ k;  N : ℕ
    --> a : (log (ZN J N h) - log (ZN J' N h)) / ↑N < e * chi J
    --> b : (log (ZN J' N h) - log (ZN J N h)) / ↑N < e * chi J'
    rw [sub_div] at b
    --> b : log (ZN J' N h) / ↑N - log (ZN J N h) / ↑N < e * chi J'
    exact abs_le.2 ⟨by simp only [D, sub_div]; linarith, by simp only [D]; /-> ⊢ (log (ZN J N h) - log (ZN J' N h)) / ↑N - e * (chi J - chi J') / 2 ≤ e * (chi J + chi J') / 2 -/ linarith⟩
  have t := G.weak.tendsto_varM
  --> t : Tendsto (fun N => varM J N / ↑N) atTop (𝓝 (chi J))
  have t' := G'.weak.tendsto_varM
  --> t' : Tendsto (fun N => varM J' N / ↑N) atTop (𝓝 (chi J'))
  rw [← abs_mul, mul_one_add]
  --> ⊢ |stQ K a * (chi J - chi J')| ≤ chi J + chi J' + (chi J + chi J') * (4445 * stNorm K a * e)
  refine le_of_tendsto_of_tendsto ((t.sub t').const_mul _).abs ((t.add t').add_const _) ?_
  --> ⊢ (fun x => |stQ K a * (varM J x / ↑x - varM J' x / ↑x)|) ≤ᶠ[atTop] fun x => varM J x / ↑x + varM J' x / ↑x + …
  filter_upwards [ev le_rfl, (eventually_all_finset (range K)).2 fun j _ =>
    ev (h := stH a j) (arsinh_nonneg_iff.2 (sqrt_nonneg _))] with N d0 d
  --> N : ℕ;  d0 : |D N 0| ≤ e * (chi J + chi J') / 2
  --> d : ∀ i ∈ range K, |D N (stH a i)| ≤ e * (chi J + chi J') / 2
  --> ⊢ |stQ K a * (varM J N / ↑N - varM J' N / ↑N)| ≤ varM J N / ↑N + varM J' N / ↑N + …
  have s {J : ℕ → ℝ} (G : Good J) := div_le_div_of_nonneg_right (G.weak.varM_stencil G.pos ha N) (abs_nonneg (N : ℝ))
  --> s : ∀ {J : ℕ → ℝ}, Good J → |stQ K a * varM J N - 8890 * ∑ j ∈ range K, stW K a j * (log (ZN J N (stH a j)) - log (ZN J N 0))| / |↑N| ≤ varM J N / |↑N|
  simp only [← abs_div] at s
  --> s : ∀ {J : ℕ → ℝ}, Good J → |(stQ K a * varM J N - …) / ↑N| ≤ varM J N / |↑N|
  simp only [Nat.abs_cast, sub_div, mul_div_assoc, abs_le] at s
  --> s : ∀ {J : ℕ → ℝ}, Good J → -(varM J N / ↑N) ≤ stQ K a * (varM J N / ↑N) - 8890 * ((∑ j ∈ range K, …) / ↑N) ∧ stQ K a * (varM J N / ↑N) - 8890 * ((∑ j ∈ range K, stW K a j * (log (ZN J N (stH a j)) - log (ZN J N 0))) / ↑N) ≤ varM J N / ↑N
  have b : |(∑ j ∈ range K, stW K a j * (log (ZN J N (stH a j)) - log (ZN J N 0))) / N -
      (∑ j ∈ range K, stW K a j * (log (ZN J' N (stH a j)) - log (ZN J' N 0))) / N| ≤
      stNorm K a * (e * (chi J + chi J') / 2) := by
    calc _ = |∑ j ∈ range K, stW K a j * D N (stH a j) - (∑ j ∈ range K, stW K a j) * D N 0| := by
          simp only [sum_div, sum_mul, ← sum_sub_distrib, D]
          --> ⊢ |∑ x ∈ range K, (stW K a x * (log (ZN J N (stH a x)) - log (ZN J N 0)) / ↑N - stW K a x * (log (ZN J' N (stH a x)) - log (ZN J' N 0)) / ↑N)| = |∑ x ∈ range K, (stW K a x * ((log (ZN J N (stH a x)) - log (ZN J' N (stH a x))) / ↑N - e * (chi J - chi J') / 2) - stW K a x * ((log (ZN J N 0) - log (ZN J' N 0)) / ↑N - e * (chi J - chi J') / 2))|
          exact congrArg _ (sum_congr rfl fun _ _ => by ring)
      _ ≤ _ := by
          grw [abs_sub, abs_sum_le_sum_abs]
          --> ⊢ ∑ i ∈ range K, |stW K a i * D N (stH a i)| + |(∑ j ∈ range K, stW K a j) * D N 0| ≤ …
          simp only [abs_mul]
          --> ⊢ ∑ x ∈ range K, |stW K a x| * |D N (stH a x)| + |∑ j ∈ range K, stW K a j| * |D N 0| ≤ …
          rw [stNorm, add_mul, sum_mul]
          --> ⊢ … ≤ ∑ i ∈ range K, |stW K a i| * (e * (chi J + chi J') / 2) + |∑ j ∈ range K, stW K a j| * (e * (chi J + chi J') / 2)
          gcongr with j hj
          --> j : ℕ;  hj : j ∈ range K  ⊢ |D N (stH a j)| ≤ e * (chi J + chi J') / 2
          exact d j hj
  rw [abs_le] at b ⊢
  --> b : -(stNorm K a * (e * (chi J + chi J') / 2)) ≤ … ∧ (∑ j ∈ range K, stW K a j * (log (ZN J N (stH a j)) - log (ZN J N 0))) / ↑N - (∑ j ∈ range K, stW K a j * (log (ZN J' N (stH a j)) - log (ZN J' N 0))) / ↑N ≤ …
  --> ⊢ -(varM J N / ↑N + varM J' N / ↑N + …) ≤ stQ K a * (varM J N / ↑N - varM J' N / ↑N) ∧ stQ K a * (varM J N / ↑N - varM J' N / ↑N) ≤ varM J N / ↑N + varM J' N / ↑N + (chi J + chi J') * (4445 * stNorm K a * e)
  constructor <;> linarith [s G, s G']

variable (M : ℕ) (w s p a par : ℕ → ℝ) (num : ℕ → ℕ) (δ : ℝ)

/-- `par = (Δ, r₀, bound on ratErr, bound on ε₀ + ε₁ / 2)`, `num = (nodes, nodes used at x = 1, grid size, stencil size)`. -/
def DiscCert : Prop :=
  let R := trapR (par 0) (par 1)
  let A := fun i => trapA (par 0) (R i)
  let B := fun i => √(1 - exp (-R i ^ 2))
  let b := fun k => √(1 - s k)
  let T := trapTail (par 0) (par 1)
  0 < par 0 ∧ 0 < par 1 ∧ R (num 1) ≤ 1 ∧ 0 < M ∧ δ ≤ 0.01 ∧
  (∀ k < M, 0 < w k ∧ 0 < s k ∧ s k < 1 ∧ b k ≤ p k ∧ (∀ j < k, b j ≠ b k) ∧ ∀ i < num 0, B i ≠ b k) ∧
  (∀ k < num 3, 1 < a k ∧ ∀ j < k, a j ≠ a k) ∧
  ∑ k ∈ range M, w k ≤ 0.1901 ∧ ∑ k ∈ range M, w k * s k ≤ 0.0672 ∧ ∑ k ∈ range M, w k * s k ^ 2 ≤ 0.0366 ∧
  ∑ k ∈ range M, w k * s k ^ 3 ≤ 0.0238 ∧ ∑ k ∈ range M, w k * s k ^ 4 / (1 - s k) ≤ 0.1792 ∧
  (∀ j < num 2 + 1, ratErr (num 0) A B M b p (if j = num 2 then ((0 : ℝ)) else exp (3 - (j : ℝ) / 2))
    (if j = 0 then (0 : ℝ) else exp ((j : ℝ) / 2 - 3.5)) ≤ par 2) ∧
  trapErr (par 0) (par 1) + T (num 1) 5 +
    |∑ i ∈ range (num 1), A i / (1 - exp (-R i ^ 2)) + T (num 1) 1 - T (num 1) 3 / 2 - ∑ k ∈ range M, w k / (1 - s k)| +
    (trapErr (par 0) (par 1) + T (num 0) 3 + par 2 + ∑ k ∈ range M, |ratMom (num 0) A B M b p 1 k - w k|) / 2 < par 3 ∧
  16.1 * (1 + 4445 * stNorm (num 3) a * par 3) ≤ δ * |stQ (num 3) a|

/-- What `DiscCert` proves. -/
structure Disc : Prop where
  modes : ∀ k < M, 0 < w k ∧ 0 < s k ∧ s k < 1
  good : Good (Jsum (range M) w s)
  upper : ∀ U, chi (Jsum (range M) w s) ≤ U → U ≤ 8.03 → value ≤ U + δ
  lower : ∀ L, L ≤ chi (Jsum (range M) w s) → L ≤ 8.03 → L - δ ≤ value

variable {M w s p a par num δ}

theorem DiscCert.close (C : DiscCert M w s p a par num δ) :
    ∃ ε₀ ε₁, ε₀ + ε₁ / 2 < par 3 ∧ Close Jtrue (Jsum (range M) w s) ε₀ ε₁ := by
  obtain ⟨hΔ, hr, hn, M0, hδ, hk, ha, w0, w1, w2, w3, w4, grid, he, fin⟩ := C
  --> hΔ : 0 < par 0;  hr : 0 < par 1;  hn : trapR (par 0) (par 1) (num 1) ≤ 1;  M0 : 0 < M;  hδ : δ ≤ 1e-2
  --> hk : ∀ k < M, 0 < w k ∧ 0 < s k ∧ s k < 1 ∧ (fun k => √(1 - s k)) k ≤ p k ∧ (∀ j < k, (fun k => √(1 - s k)) j ≠ (fun k => √(1 - s k)) k) ∧ ∀ i < num 0, (fun i => √(1 - rexp (-trapR (par 0) (par 1) i ^ 2))) i ≠ (fun k => √(1 - s k)) k
  --> ha : ∀ k < num 3, 1 < a k ∧ ∀ j < k, a j ≠ a k;  w0 : ∑ k ∈ range M, w k ≤ 0.1901
  --> w1 : ∑ k ∈ range M, w k * s k ≤ 672e-4;  w2 : ∑ k ∈ range M, w k * s k ^ 2 ≤ 366e-4
  --> w3 : ∑ k ∈ range M, w k * s k ^ 3 ≤ 238e-4;  w4 : ∑ k ∈ range M, w k * s k ^ 4 / (1 - s k) ≤ 0.1792
  --> grid : ∀ j < num 2 + 1, ratErr (num 0) (fun i => trapA (par 0) (trapR (par 0) (par 1) i)) (fun i => √(1 - rexp (-trapR (par 0) (par 1) i ^ 2))) M (fun k => √(1 - s k)) p (if j = num 2 then 0 else rexp (3 - ↑j / 2)) (if j = 0 then 0 else rexp (↑j / 2 - 3.5)) ≤ par 2
  --> fin : 16.1 * (1 + 4445 * stNorm (num 3) a * par 3) ≤ δ * |stQ (num 3) a|
  choose wp s0 s1 bp inj ne using hk
  --> wp : ∀ k < M, 0 < w k;  s0 : ∀ k < M, 0 < s k;  s1 : ∀ k < M, s k < 1
  --> bp : ∀ k < M, (fun k => √(1 - s k)) k ≤ p k
  --> inj : ∀ k < M, ∀ j < k, (fun k => √(1 - s k)) j ≠ (fun k => √(1 - s k)) k
  --> ne : ∀ k < M, ∀ i < num 0, (fun i => √(1 - rexp (-trapR (par 0) (par 1) i ^ 2))) i ≠ (fun k => √(1 - s k)) k
  have H : ∀ k ∈ range M, 0 ≤ w k ∧ 0 ≤ s k ∧ s k < 1 := fun k hk =>
    have hk := mem_range.1 hk; ⟨(wp k hk).le, (s0 k hk).le, s1 k hk⟩
  refine ⟨_, _, he, ?_, fun x ⟨x0, x1⟩ => ?_⟩
  --> ⊢ |gen Jtrue 1 - gen (Jsum (range M) w s) 1| ≤ trapErr (par 0) (par 1) + trapTail (par 0) (par 1) (num 1) 5 + |∑ i ∈ range (num 1), (fun i => trapA (par 0) (trapR (par 0) (par 1) i)) i / (1 - rexp (-trapR (par 0) (par 1) i ^ 2)) + trapTail (par 0) (par 1) (num 1) 1 - trapTail (par 0) (par 1) (num 1) 3 / 2 - ∑ k ∈ range M, w k / (1 - s k)|
  · refine (abs_sub_le _ _ _).trans (add_le_add (trapezoid_one hΔ hr hn) ?_)
    --> ⊢ |∑ i ∈ range (num 1), … / … + trapTail (par 0) (par 1) (num 1) 1 - … - gen (Jsum (range M) w s) 1| ≤ |∑ i ∈ range (num 1), (fun i => trapA (par 0) (trapR (par 0) (par 1) i)) i / (1 - rexp (-trapR (par 0) (par 1) i ^ 2)) + trapTail (par 0) (par 1) (num 1) 1 - trapTail (par 0) (par 1) (num 1) 3 / 2 - ∑ k ∈ range M, w k / (1 - s k)|
    simp only [gen_Jsum H (x := 1) (by simp), mul_one, le_refl]
  --> x : ℝ;  x✝ : x ∈ Set.Ioo 0 1;  x0 : 0 < x;  x1 : x < 1
  --> ⊢ |(1 - x) * (gen Jtrue x - gen (Jsum (range M) w s) x)| ≤ trapErr (par 0) (par 1) + trapTail (par 0) (par 1) (num 0) 3 + par 2 + ∑ k ∈ range M, |ratMom (num 0) (fun i => trapA (par 0) (trapR (par 0) (par 1) i)) (fun i => √(1 - rexp (-trapR (par 0) (par 1) i ^ 2))) M (fun k => √(1 - s k)) p 1 k - w k|
  · have y0 := sub_pos.2 x1
    --> y0 : 0 < 1 - x
    have S1 (i : ℕ) : exp (-trapR (par 0) (par 1) i ^ 2) < 1 :=
      exp_lt_one_iff.2 (neg_neg_of_pos (by unfold trapR; /-> i : ℕ  ⊢ 0 < (par 1 * rexp (-par 0 / 2) ^ i) ^ 2 -/ positivity))
    have r := rat_bound_grid (fun k hk => ⟨sqrt_pos.2 (sub_pos.2 (s1 k hk)), bp k hk⟩) inj
      (fun i hi => ⟨sqrt_pos.2 (sub_pos.2 (S1 i)), fun k hk => ne k hk i hi⟩) (div_pos y0 x0) grid
    --> r : |∑ i ∈ range (num 0), trapA (par 0) (trapR (par 0) (par 1) i) * ((1 - x) / x / (√(1 - rexp (-trapR (par 0) (par 1) i ^ 2)) ^ 2 + (1 - x) / x)) - ∑ k ∈ range M, ratMom (num 0) (fun i => trapA (par 0) (trapR (par 0) (par 1) i)) (fun i => √(1 - rexp (-trapR (par 0) (par 1) i ^ 2))) M (fun k => √(1 - s k)) p 1 k * ((1 - x) / x / (√(1 - s k) ^ 2 + (1 - x) / x))| ≤ par 2
    generalize ratMom _ _ _ _ _ _ _ = α at r ⊢
    --> α : ℕ → ℝ;  r : |… - ∑ k ∈ range M, α k * …| ≤ par 2  ⊢ … ≤ … + ∑ k ∈ range M, |α k - w k|
    have cv {n : ℕ} (A : ℕ → ℝ) {s : ℕ → ℝ} (hs : ∀ i < n, s i < 1) :
        ∑ i ∈ range n, A i * ((1 - x) / x / (√(1 - s i) ^ 2 + (1 - x) / x)) =
          (1 - x) * ∑ i ∈ range n, A i / (1 - s i * x) := by
      rw [mul_sum]
      --> ⊢ … = ∑ i ∈ range n, (1 - x) * (A i / (1 - s i * x))
      refine sum_congr rfl fun i hi => ?_
      --> i : ℕ;  hi : i ∈ range n
      --> ⊢ A i * ((1 - x) / x / (√(1 - s i) ^ 2 + (1 - x) / x)) = (1 - x) * (A i / (1 - s i * x))
      rw [sq_sqrt (sub_pos.2 (hs i (mem_range.1 hi))).le, add_div' _ _ _ x0.ne', div_div_div_cancel_right₀ x0.ne']
      --> ⊢ A i * ((1 - x) / ((1 - s i) * x + (1 - x))) = (1 - x) * (A i / (1 - s i * x))
      ring
    rw [cv _ fun i _ => S1 i, cv _ s1] at r
    --> r : |(1 - x) * ∑ i ∈ range (num 0), … / (1 - rexp (-trapR (par 0) (par 1) i ^ 2) * x) - (1 - x) * ∑ i ∈ range M, α i / (1 - s i * x)| ≤ par 2
    have d : |(1 - x) * (∑ k ∈ range M, α k / (1 - s k * x) - ∑ k ∈ range M, w k / (1 - s k * x))| ≤
        ∑ k ∈ range M, |α k - w k| := by
      rw [← sum_sub_distrib, mul_sum]
      --> ⊢ |∑ i ∈ range M, (1 - x) * (α i / (1 - s i * x) - w i / (1 - s i * x))| ≤ ∑ k ∈ range M, |α k - w k|
      refine (abs_sum_le_sum_abs _ _).trans (sum_le_sum fun k hk => ?_)
      --> k : ℕ;  hk : k ∈ range M  ⊢ |(1 - x) * (α k / (1 - s k * x) - w k / (1 - s k * x))| ≤ |α k - w k|
      have : 1 - x ≤ 1 - s k * x := by nlinarith [H k hk]
      rw [← sub_div, mul_div_left_comm, abs_mul, abs_of_pos (div_pos y0 (by linarith))]
      --> ⊢ |α k - w k| * ((1 - x) / (1 - s k * x)) ≤ |α k - w k|
      exact mul_le_of_le_one_right (abs_nonneg _) (div_le_one_of_le₀ this (by linarith))
    refine le_trans (le_of_eq (congrArg abs ?_))
      ((abs_add_three _ _ _).trans (add_le_add_three (trapezoid_weighted hΔ hr ⟨x0.le, x1⟩ _) r d))
    --> ⊢ … = (1 - x) * (gen Jtrue x - ∑ i ∈ range (num 0), trapA (par 0) (trapR (par 0) (par 1) i) / (1 - rexp (-trapR (par 0) (par 1) i ^ 2) * x)) + ((1 - x) * ∑ i ∈ range (num 0), trapA (par 0) (trapR (par 0) (par 1) i) / (1 - rexp (-trapR (par 0) (par 1) i ^ 2) * x) - (1 - x) * ∑ i ∈ range M, α i / (1 - s i * x)) + (1 - x) * (∑ k ∈ range M, α k / (1 - s k * x) - ∑ k ∈ range M, w k / (1 - s k * x))
    rw [gen_Jsum H ⟨x0.le, x1.le⟩]; /-> ⊢ (1 - x) * (gen Jtrue x - ∑ k ∈ range M, w k / (1 - s k * x)) = … -/ ring

theorem DiscCert.disc (C : DiscCert M w s p a par num δ) : Disc M w s δ := by
  obtain ⟨ε₀, ε₁, he, cl⟩ := C.close
  --> ε₀ ε₁ : ℝ;  he : ε₀ + ε₁ / 2 < par 3;  cl : Close Jtrue (Jsum (range M) w s) ε₀ ε₁
  obtain ⟨hΔ, hr, hn, M0, hδ, hk, ha, w0, w1, w2, w3, w4, -, -, fin⟩ := C
  --> hΔ : 0 < par 0;  hr : 0 < par 1;  hn : trapR (par 0) (par 1) (num 1) ≤ 1;  M0 : 0 < M;  hδ : δ ≤ 1e-2
  --> hk : ∀ k < M, 0 < w k ∧ 0 < s k ∧ s k < 1 ∧ (fun k => √(1 - s k)) k ≤ p k ∧ (∀ j < k, (fun k => √(1 - s k)) j ≠ (fun k => √(1 - s k)) k) ∧ ∀ i < num 0, (fun i => √(1 - rexp (-trapR (par 0) (par 1) i ^ 2))) i ≠ (fun k => √(1 - s k)) k
  --> ha : ∀ k < num 3, 1 < a k ∧ ∀ j < k, a j ≠ a k;  w0 : ∑ k ∈ range M, w k ≤ 0.1901
  --> w1 : ∑ k ∈ range M, w k * s k ≤ 672e-4;  w2 : ∑ k ∈ range M, w k * s k ^ 2 ≤ 366e-4
  --> w3 : ∑ k ∈ range M, w k * s k ^ 3 ≤ 238e-4;  w4 : ∑ k ∈ range M, w k * s k ^ 4 / (1 - s k) ≤ 0.1792
  --> fin : 16.1 * (1 + 4445 * stNorm (num 3) a * par 3) ≤ δ * |stQ (num 3) a|
  choose wp s0 s1 bp inj ne using hk
  --> wp : ∀ k < M, 0 < w k;  s0 : ∀ k < M, 0 < s k;  s1 : ∀ k < M, s k < 1
  --> bp : ∀ k < M, (fun k => √(1 - s k)) k ≤ p k
  --> inj : ∀ k < M, ∀ j < k, (fun k => √(1 - s k)) j ≠ (fun k => √(1 - s k)) k
  --> ne : ∀ k < M, ∀ i < num 0, (fun i => √(1 - rexp (-trapR (par 0) (par 1) i ^ 2))) i ≠ (fun k => √(1 - s k)) k
  have H : ∀ k ∈ range M, 0 ≤ w k ∧ 0 ≤ s k ∧ s k < 1 := fun k hk =>
    have hk := mem_range.1 hk; ⟨(wp k hk).le, (s0 k hk).le, s1 k hk⟩
  have G : Good (Jsum (range M) w s) := ⟨weak_Jsum H w0 w1 w2 w3 w4, fun n => sum_pos (fun k hk =>
    mul_pos (wp k (mem_range.1 hk)) (pow_pos (s0 k (mem_range.1 hk)) _)) ⟨0, mem_range.2 M0⟩, hankel_Jsum H⟩
  have key := good_Jtrue.chi_compare G cl he ha
  --> key : |stQ (num 3) a| * |chi Jtrue - chi (Jsum (range M) w s)| ≤ (chi Jtrue + chi (Jsum (range M) w s)) * (1 + 4445 * stNorm (num 3) a * par 3)
  have c1 := G.weak.one_le_chi
  --> c1 : 1 ≤ chi (Jsum (range M) w s)
  have v1 := weak_Jtrue.one_le_chi
  --> v1 : 1 ≤ chi Jtrue
  rw [← value_eq_chi] at key v1
  --> key : |stQ (num 3) a| * |value - chi (Jsum (range M) w s)| ≤ (value + chi (Jsum (range M) w s)) * …
  --> v1 : 1 ≤ value
  have e0 : 0 ≤ par 3 := by linarith only [he, (abs_nonneg _).trans cl.1, (abs_nonneg _).trans (cl.2 0.5 (by norm_num))]
  have dq : 0 < δ * |stQ (num 3) a| := lt_of_lt_of_le (by unfold stNorm; positivity) fin
  have d0 := pos_of_mul_pos_left dq (abs_nonneg _)
  --> d0 : 0 < δ
  have b : 16.1 * |value - chi (Jsum (range M) w s)| ≤ δ * (value + chi (Jsum (range M) w s)) := by
    refine le_of_mul_le_mul_left ?_ (pos_of_mul_pos_right dq d0.le)
    --> ⊢ |stQ (num 3) a| * (16.1 * |value - chi (Jsum (range M) w s)|) ≤ |stQ (num 3) a| * (δ * (value + chi (Jsum (range M) w s)))
    linarith only [key, mul_le_mul_of_nonneg_left fin (by positivity : 0 ≤ value + chi (Jsum (range M) w s))]
  refine ⟨fun k hk => ⟨wp k hk, s0 k hk, s1 k hk⟩, G, ?_, ?_⟩ <;> clear * - b d0 hδ <;>
    generalize chi _ = c at * <;> intro U h1 h2
  --> c : ℝ;  b : 16.1 * |value - c| ≤ δ * (value + c);  U : ℝ;  h1 : c ≤ U;  h2 : U ≤ 8.03
  --> ⊢ value ≤ U + δ
  · nlinarith [le_abs_self (value - c)]
  --> c : ℝ;  b : 16.1 * |value - c| ≤ δ * (value + c);  U : ℝ;  h1 : U ≤ c;  h2 : U ≤ 8.03
  --> ⊢ U - δ ≤ value
  · nlinarith [neg_le_abs (value - c)]

end

end Ising
end

section -- Ising.Pressure
/-! The free energy per site, its response to the field and to the coupling, and `chi` from its values. -/
namespace Ising
open Finset Problem Filter Topology Real

variable {J J' : ℕ → ℝ} {h : ℝ}

noncomputable def dyadic : Ultrafilter ℕ := (hyperfilter ℕ).map (2 ^ ·)

theorem dyadic_le : (dyadic : Filter ℕ) ≤ atTop :=
  (tendsto_pow_atTop_atTop_of_one_lt one_lt_two).mono_left Nat.hyperfilter_le_atTop

noncomputable def pres (J : ℕ → ℝ) (h : ℝ) : ℝ := limUnder dyadic fun N : ℕ => log (ZN J N h) / N

theorem Weak.abs_log_ZN (W : Weak J) (N : ℕ) (h : ℝ) : |log (ZN J N h) - N * log 2| ≤ N * (1 / 2 + |h|) := by
  have e (S) : |energy (seg N) (kern J) (fun _ => h) S| ≤ N * (1 / 2 + |h|) := by
    rw [energy, ← sum_add_distrib]
    --> ⊢ |∑ x ∈ seg N, (∑ y ∈ seg N, kern J x y / 2 * (spin S x * spin S y) + h * spin S x)| ≤ ↑N * (1 / 2 + |h|)
    refine (abs_sum_le_sum_abs _ _).trans ((sum_le_card_nsmul _ _ (1 / 2 + |h|) fun x _ => ?_).trans_eq
      (by rw [card_seg, nsmul_eq_mul]))
    --> x : ℤ;  x✝ : x ∈ seg N
    --> ⊢ |∑ y ∈ seg N, kern J x y / 2 * (spin S x * spin S y) + h * spin S x| ≤ 1 / 2 + |h|
    grw [abs_add_le, abs_sum_le_sum_abs]
    --> ⊢ ∑ i ∈ seg N, |kern J x i / 2 * (spin S x * spin S i)| + |h * spin S x| ≤ 1 / 2 + |h|
    simp only [abs_mul, abs_spin, abs_div, abs_of_nonneg (kern_nonneg W.nonneg _ _), abs_two, mul_one, ← sum_div]
    --> ⊢ (∑ i ∈ seg N, kern J x i) / 2 + |h| ≤ 1 / 2 + |h|
    linarith [sum_kern_le W.nonneg W.sum_range_le x (seg N)]
  --> e : ∀ (S : Finset ℤ), |energy (seg N) (kern J) (fun x => h) S| ≤ ↑N * (1 / 2 + |h|)
  have z (S) : energy (seg N) 0 0 S = 0 := by simp [energy]
  rw [show N * log 2 = log (Z (seg N) 0 0) by simp [Z, z], abs_sub_le_iff]
  --> ⊢ log (ZN J N h) - log (Z (seg N) 0 0) ≤ ↑N * (1 / 2 + |h|) ∧ log (Z (seg N) 0 0) - log (ZN J N h) ≤ ↑N * (1 / 2 + |h|)
  constructor <;> exact (log_Z_sub_le _ _ _ _ _).trans (le_of_abs_le (abs_avg_le (by simpa [z] using e)))

theorem Weak.pres_spec (W : Weak J) (h : ℝ) :
    Tendsto (fun N : ℕ => log (ZN J N h) / N) dyadic (𝓝 (pres J h)) ∧ |pres J h - log 2| ≤ 1 / 2 + |h| := by
  obtain ⟨x, b, t⟩ := (isCompact_closedBall (log 2) (1 / 2 + |h|)).ultrafilter_le_nhds'
    (dyadic.map fun N : ℕ => log (ZN J N h) / N) <| dyadic_le <| (eventually_gt_atTop 0).mono fun N hN => by
      --> N : ℕ;  hN : 0 < N  ⊢ (fun N => log (ZN J N h) / ↑N) N ∈ Metric.closedBall (log 2) (1 / 2 + |h|)
      show |log (ZN J N h) / N - log 2| ≤ _
      --> ⊢ |log (ZN J N h) / ↑N - log 2| ≤ 1 / 2 + |h|
      rw [div_sub' (by positivity), abs_div, Nat.abs_cast, div_le_iff₀' (by positivity)]
      --> ⊢ |log (ZN J N h) - ↑N * log 2| ≤ ↑N * (1 / 2 + |h|)
      exact W.abs_log_ZN N h
  --> x : ℝ;  b : x ∈ Metric.closedBall (log 2) (1 / 2 + |h|)
  --> t : ↑(Ultrafilter.map (fun N => log (ZN J N h) / ↑N) dyadic) ≤ 𝓝 x
  rw [pres, Tendsto.limUnder_eq t]
  --> ⊢ Tendsto (fun N => log (ZN J N h) / ↑N) (↑dyadic) (𝓝 x) ∧ |x - log 2| ≤ 1 / 2 + |h|
  exact ⟨t, b⟩

theorem Weak.tendsto_pres_sub (W : Weak J) (W' : Weak J') (h h' : ℝ) :
    Tendsto (fun N : ℕ => (log (ZN J N h) - log (ZN J' N h')) / N) dyadic (𝓝 (pres J h - pres J' h')) := by
  simpa only [sub_div] using (W.pres_spec h).1.sub (W'.pres_spec h').1

theorem tendsto_sum_mag (hJ : ∀ n, 0 ≤ J n) (hh : 0 ≤ h) :
    Tendsto (fun N : ℕ => avg (seg N) (kern J) (fun _ => h) (∑ x ∈ seg N, spin · x) / N) atTop (𝓝 (mag J h)) := by
  refine (cesaro (B := 1) (tendsto_mag hJ hh 0) fun _ _ => abs_avg_le (by simp)).congr fun N => ?_
  --> N : ℕ
  --> ⊢ (∑ x ∈ seg N, avg (image (fun x_1 => x_1 + -x) (seg N)) (kern J) (fun x => h) fun x => spin x 0) / ↑N = …
  rw [avg_sum]
  --> ⊢ … = (∑ i ∈ seg N, avg (seg N) (kern J) (fun x => h) fun x => spin x i) / ↑N
  congr 2 with x
  --> x : ℤ
  --> ⊢ (avg … (kern J) (fun x => h) fun x => spin x 0) = avg (seg N) (kern J) (fun x => h) fun x_1 => spin x_1 x
  simpa only [add_neg_cancel] using avg_shift (fun a _ => a) (-x) x x

theorem taylor_le {f f' f'' : ℝ → ℝ} {C : ℝ} (d1 : ∀ x, HasDerivAt f (f' x) x) (d2 : ∀ x, HasDerivAt f' (f'' x) x)
    (b : ∀ x, f'' x ≤ C) (h x : ℝ) : f (h + x) - f h ≤ f' h * x + C * (x ^ 2 / 2) := by
  have l (t : ℝ) := ((hasDerivAt_id' t).mul_const x).const_add h
  --> l : ∀ (t : ℝ), HasDerivAt (fun x_1 => h + x_1 * x) (1 * x) t
  have mvt {g g' : ℝ → ℝ} {t : ℝ} (ht : 0 < t) (d : ∀ x, HasDerivAt g (g' x) x) :=
    exists_hasDerivAt_eq_slope g g' ht (fun s _ => (d s).continuousAt.continuousWithinAt) fun s _ => d s
  --> mvt : ∀ {g g' : ℝ → ℝ} {t : ℝ}, 0 < t → (∀ (x : ℝ), HasDerivAt g (g' x) x) → ∃ c ∈ Set.Ioo 0 t, g' c = (g t - g 0) / (t - 0)
  obtain ⟨t, ⟨t0, -⟩, e1⟩ := mvt one_pos fun t =>
    ((d1 _).comp t (l t)).fun_sub ((hasDerivAt_pow 2 t).mul_const (C * (x ^ 2 / 2)))
  --> t : ℝ
  --> e1 : f' (h + t * x) * (1 * x) - ↑2 * t ^ (2 - 1) * (C * (x ^ 2 / 2)) = ((f ∘ fun x_1 => h + x_1 * x) 1 - 1 ^ 2 * (C * (x ^ 2 / 2)) - ((f ∘ fun x_1 => h + x_1 * x) 0 - 0 ^ 2 * (C * (x ^ 2 / 2)))) / (1 - 0)
  --> t0 : 0 < t
  obtain ⟨s, -, e2⟩ := mvt t0 fun t => ((d2 _).comp t (l t)).mul_const x
  --> s : ℝ
  --> e2 : f'' (h + s * x) * (1 * x) * x = ((f' ∘ fun x_1 => h + x_1 * x) t * x - (f' ∘ fun x_1 => h + x_1 * x) 0 * x) / (t - 0)
  norm_num [eq_div_iff t0.ne'] at e1 e2
  --> e1 : f' (h + t * x) * x - 2 * t * (C * (x ^ 2 / 2)) = f (h + x) - C * (x ^ 2 / 2) - f h
  --> e2 : f'' (h + s * x) * x * x * t = f' (h + t * x) * x - f' h * x
  linarith [mul_le_mul_of_nonneg_right (b (h + s * x)) (by positivity : 0 ≤ x ^ 2 * t)]

/-- Gaussian domination. -/
theorem Weak.pres_add_le (W : Weak J) (pos : ∀ n, 0 < J n) (hh : 0 ≤ h) (x : ℝ) :
    pres J (h + x) - pres J h ≤ mag J h * x + chi J * (x ^ 2 / 2) := by
  refine le_of_tendsto_of_tendsto' (W.tendsto_pres_sub W _ _)
    ((((tendsto_sum_mag W.nonneg hh).mul_const _).add (W.tendsto_varM.mul_const _)).mono_left dyadic_le) fun N => ?_
  --> N : ℕ
  --> ⊢ (log (ZN J N (h + x)) - log (ZN J N h)) / ↑N ≤ (avg (seg N) (kern J) (fun x => h) fun x => ∑ x_1 ∈ seg N, spin x x_1) / ↑N * x + varM J N / ↑N * (x ^ 2 / 2)
  obtain ⟨-, -, -, -, e⟩ := W.product pos N
  --> e : ∀ (h : ℝ), ∑ a ∈ seg N, ∑ b ∈ seg N, cov (seg N) (kern J) (fun x => h) a b ≤ varM J N
  exact (div_le_div_of_nonneg_right (taylor_le hasDerivAt_log_Z hasDerivAt_mag e h x) N.cast_nonneg).trans_eq (by ring)

theorem mag_mem (hJ : ∀ n, 0 ≤ J n) (hh : 0 ≤ h) : mag J h ∈ Set.Icc 0 1 :=
  isClosed_Icc.mem_of_tendsto (tendsto_mag hJ hh 0) <| .of_forall fun _ =>
    ⟨gks1 (kern_nonneg hJ) (fun _ => hh) (isChar_spin 0), le_of_abs_le (abs_avg_le (by simp))⟩

theorem Weak.mag_le (W : Weak J) (pos : ∀ n, 0 < J n) (hh : 0 ≤ h) : mag J h ≤ chi J * h := by
  obtain rfl | p := hh.eq_or_lt
  --> hh : 0 ≤ 0  ⊢ mag J 0 ≤ chi J * 0
  · simp [mag_zero W.nonneg]
  --> p : 0 < h
  have := W.pres_add_le pos hh (-h - h)
  --> this : pres J (h + (-h - h)) - pres J h ≤ mag J h * (-h - h) + chi J * ((-h - h) ^ 2 / 2)
  simp only [add_sub_cancel, pres, ZN_neg] at this
  --> this : (((↑dyadic).limUnder fun N => log (ZN J N h) / ↑N) - (↑dyadic).limUnder fun N => log (ZN J N h) / ↑N) ≤ …
  nlinarith

theorem Weak.pres_sub_le (W : Weak J) (W' : Weak J') (hh : 0 ≤ h) (h' : ℝ) {c ν ε : ℝ}
    (hc : ∀ s, ∑ y ∈ s, (two J h y - mag J h ^ 2) ≤ c) (hν : HasSum (fun n => J n - J' n) ν) (p : 0 ≤ ε)
    (hε : ∀ n, J n - J' n ≤ ε) : pres J h - pres J' h' ≤ ν * mag J h ^ 2 + ε * (c / 2) + (h - h') * mag J h := by
  set d : ℕ → ℝ := fun n => J n - J' n
  have hJ := W.nonneg
  --> hJ : ∀ (n : ℕ), 0 ≤ J n
  have sc := summable_of_sum_range_le (conn_nonneg hJ hh) (sum_conn_le hJ hh hc)
  --> sc : Summable (conn J h)
  have sd := (summable_bdd_mul (fun n => hν.summable.abs.le_tsum n fun _ _ => abs_nonneg _) sc).hasSum
  --> sd : HasSum (fun n => d n * conn J h n) (∑' (b : ℕ), d b * conn J h b)
  have b := (hasSum_le (fun n => mul_le_mul_of_nonneg_right (hε n) (conn_nonneg hJ hh n)) sd (sc.hasSum.mul_left ε)).trans
    (mul_le_mul_of_nonneg_left (Real.tsum_le_of_sum_range_le (conn_nonneg hJ hh) (sum_conn_le hJ hh hc)) p)
  --> b : ∑' (b : ℕ), d b * conn J h b ≤ ε * (c / 2)
  have s := hasSum_kern (J := fun n => d n * (two J h (n + 1) - 0)) (x := 0) <|
    ((hν.mul_right (mag J h ^ 2)).add sd).congr_fun fun n => by simp only [conn]; /-> n : ℕ  ⊢ d n * (two J h (↑n + 1) - 0) = d n * mag J h ^ 2 + d n * (two J h (↑n + 1) - mag J h ^ 2) -/ ring
  --> s : HasSum (kern (fun n => d n * (two J h (↑n + 1) - 0)) 0) (2 * (ν * mag J h ^ 2 + ∑' (b : ℕ), d b * conn J h b))
  rw [funext (kern_mul_two hJ hh d 0)] at s
  --> s : HasSum (fun x => kern d 0 x * (two J h x - 0)) (2 * (ν * mag J h ^ 2 + ∑' (b : ℕ), d b * conn J h b))
  simp only [sub_zero] at s
  --> s : HasSum (fun x => kern d 0 x * two J h x) (2 * (ν * mag J h ^ 2 + ∑' (b : ℕ), d b * conn J h b))
  have t := ((tendsto_sum_sum_two hJ hh s.summable).div_const 2).add ((tendsto_sum_mag hJ hh).const_mul (h - h'))
  --> t : Tendsto (fun x => (∑ x_1 ∈ seg x, ∑ y ∈ seg x, kern d 0 (y - x_1) * avg (seg x) (kern J) (fun x => h) fun S => spin S x_1 * spin S y) / ↑x / 2 + (h - h') * ((avg (seg x) (kern J) (fun x => h) fun x_1 => ∑ x ∈ seg x, spin x_1 x) / ↑x)) atTop (𝓝 ((∑' (y : ℤ), kern d 0 y * two J h y) / 2 + (h - h') * mag J h))
  rw [s.tsum_eq] at t
  --> t : Tendsto … atTop (𝓝 (2 * (ν * mag J h ^ 2 + ∑' (b : ℕ), d b * conn J h b) / 2 + (h - h') * mag J h))
  refine (le_of_tendsto_of_tendsto' (W.tendsto_pres_sub W' _ _) (t.mono_left dyadic_le) fun N => ?_).trans (by linarith)
  --> N : ℕ
  --> ⊢ (log (ZN J N h) - log (ZN J' N h')) / ↑N ≤ (∑ x ∈ seg N, ∑ y ∈ seg N, kern d 0 (y - x) * avg (seg N) (kern J) (fun x => h) fun S => spin S x * spin S y) / ↑N / 2 + (h - h') * ((avg (seg N) (kern J) (fun x => h) fun x => ∑ x_1 ∈ seg N, spin x x_1) / ↑N)
  rw [div_right_comm, ← mul_div_assoc, ← add_div]
  --> ⊢ … ≤ (… / 2 + (h - h') * avg (seg N) (kern J) (fun x => h) fun x => ∑ x_1 ∈ seg N, spin x x_1) / ↑N
  gcongr
  --> ⊢ log (ZN J N h) - log (ZN J' N h') ≤ … + …
  refine (log_Z_sub_le _ _ _ _ _).trans_eq ?_
  --> ⊢ (avg (seg N) (kern J) (fun x => h) fun S => energy (seg N) (kern J) (fun x => h) S - energy (seg N) (kern J') (fun x => h') S) = …
  simp only [energy, add_sub_add_comm, ← mul_sum, ← sub_mul, ← sum_sub_distrib, avg_sum, sum_div, avg_add, avg_const_mul]
  --> ⊢ ((∑ x ∈ seg N, ∑ x_1 ∈ seg N, (kern J x x_1 / 2 - kern J' x x_1 / 2) * avg (seg N) (kern J) (fun x => h) fun S => spin S x * spin S x_1) + (h - h') * ∑ i ∈ seg N, avg (seg N) (kern J) (fun x => h) fun S => spin S i) = ∑ x ∈ seg N, ∑ i ∈ seg N, (kern d 0 (i - x) * avg (seg N) (kern J) (fun x => h) fun S => spin S x * spin S i) / 2 + (h - h') * ∑ i ∈ seg N, avg (seg N) (kern J) (fun x => h) fun S => spin S i
  congr 1
  --> ⊢ (∑ x ∈ seg N, ∑ x_1 ∈ seg N, (kern J x x_1 / 2 - kern J' x x_1 / 2) * avg (seg N) (kern J) (fun x => h) fun S => spin S x * spin S x_1) = ∑ x ∈ seg N, ∑ i ∈ seg N, (kern d 0 (i - x) * avg (seg N) (kern J) (fun x => h) fun S => spin S x * spin S i) / 2
  refine sum_congr rfl fun x _ => sum_congr rfl fun y _ => ?_
  --> x : ℤ;  x✝¹ : x ∈ seg N;  y : ℤ;  x✝ : y ∈ seg N
  --> ⊢ ((kern J x y / 2 - kern J' x y / 2) * avg (seg N) (kern J) (fun x => h) fun S => spin S x * spin S y) = (kern d 0 (y - x) * avg (seg N) (kern J) (fun x => h) fun S => spin S x * spin S y) / 2
  rw [kern_congr d (x := 0) (x' := x) (y' := y) (by simp)]
  --> ⊢ … = (kern d x y * …) / 2
  generalize avg _ _ _ _ = a
  --> a : ℝ  ⊢ (kern J x y / 2 - kern J' x y / 2) * a = kern d x y * a / 2
  simp only [kern, d]; /-> ⊢ ((if x = y then 0 else J ((y - x).natAbs - 1)) / 2 - (if x = y then 0 else J' ((y - x).natAbs - 1)) / 2) * a = (if x = y then 0 else J ((y - x).natAbs - 1) - J' ((y - x).natAbs - 1)) * a / 2 -/ split_ifs <;> ring

theorem Weak.chi_le_of_sum (W : Weak J) {ν c : ℝ} (hν : HasSum J ν) (K : ℕ) (c0 : 0 < c)
    (hc : 1.001 ≤ c * (1 - 2.002 * (ν - ∑ n ∈ range K, J n ^ 2 / (1 + J n)))) : chi J ≤ c := by
  have hJ := W.nonneg
  --> hJ : ∀ (n : ℕ), 0 ≤ J n
  have s := (hν.sub (hasSum_subtype_iff_indicator.1 ((range K).hasSum fun n => J n ^ 2 / (1 + J n)))).mul_left 1.001
  --> s : HasSum (fun i => 1.001 * (J i - (↑(range K)).indicator (fun n => J n ^ 2 / (1 + J n)) i)) (1.001 * (ν - ∑ b ∈ range K, J b ^ 2 / (1 + J b)))
  have e (n) : 1.001 * J n / (1 + 1.001 * J n) ≤
      1.001 * (J n - Set.indicator (range K) (fun n => J n ^ 2 / (1 + J n)) n) := by
    have := hJ n
    --> this : 0 ≤ J n
    trans 1.001 * (J n - J n ^ 2 / (1 + J n))
    --> ⊢ 1.001 * J n / (1 + 1.001 * J n) ≤ 1.001 * (J n - J n ^ 2 / (1 + J n))
    · field_simp; /-> ⊢ J n * (1 + J n) ≤ J n * (1 + 1.001 * J n) * (1 + J n - J n) -/ nlinarith
    --> ⊢ 1.001 * (J n - J n ^ 2 / (1 + J n)) ≤ 1.001 * (J n - (↑(range K)).indicator (fun n => J n ^ 2 / (1 + J n)) n)
    · gcongr; /-> ⊢ (↑(range K)).indicator (fun n => J n ^ 2 / (1 + J n)) n ≤ J n ^ 2 / (1 + J n) -/ exact Set.indicator_apply_le' (fun _ => le_rfl) fun _ => by positivity
  refine le_of_tendsto' W.tendsto_varM fun N => div_le_of_le_mul₀ N.cast_nonneg c0.le ?_
  --> N : ℕ  ⊢ varM J N ≤ c * ↑N
  have := sum_le_sum fun x (hx : x ∈ seg N) => sum_mul_cov_le (a := c / 1.001) (ε := 1) hJ
    (fun N => (sum_le_sum fun n _ => e n).trans (sum_le_hasSum _ (fun n _ => (e n).trans' (by have := hJ n; positivity)) s))
    (by positivity) (by rw [div_mul_eq_mul_div, one_le_div] <;> linarith) (fun _ => 0) hx (by simp)
  --> this : ∑ i ∈ seg N, ∑ y ∈ seg N, 1 y * cov (seg N) (kern J) (fun x => 0) i y ≤ ∑ i ∈ seg N, 1.001 * (c / 1.001)
  rw [mul_div_cancel₀ _ (by norm_num)] at this
  --> this : ∑ i ∈ seg N, ∑ y ∈ seg N, 1 y * cov (seg N) (kern J) (fun x => 0) i y ≤ ∑ i ∈ seg N, c
  simpa +contextual [cov, avg_spin_zero, varM, sq, sum_mul_sum, avg_sum, mul_comm c] using this

/-- The Padé weight of the field `h j`. -/
noncomputable def pade (K : ℕ) (h p : ℕ → ℝ) (j : ℕ) : ℝ := 2 * res K (fun j => -(1 / sinh (h j) ^ 2)) p j

theorem Weak.pres_stencil (W : Weak J) (pos : ∀ n, 0 < J n) {K : ℕ} {h p : ℕ → ℝ} {s : ℝ}
    (hh : ∀ k < K, 0 < h k ∧ ∀ j < k, h j ≠ h k) (hp : ∀ t ∈ Set.Icc 0 4445, 0 ≤ s * ∏ j ∈ range K, (t + p j)) :
    0 ≤ s * (chi J + ∑ j ∈ range K, pade K h p j * (pres J (h j) - pres J 0)) := by
  have Y {j : ℕ} (hj : j < K) : 0 < sinh (h j) := sinh_pos_iff.2 (hh j hj).1
  have d (t : ℝ) (ht : 0 ≤ t) := HasDerivAt.const_mul s <| (hasDerivAt_id' t).fun_add <| HasDerivAt.fun_sum (u := range K) fun j _ =>
    (((((hasDerivAt_id' t).const_mul (sinh (h j) ^ 2)).const_add 1).log (by positivity)).div_const 2).const_mul
      (pade K h p j)
  --> d : ∀ (t : ℝ), 0 ≤ t → HasDerivAt (fun y => s * (y + ∑ i ∈ range K, pade K h p i * (log (1 + sinh (h i) ^ 2 * y) / 2))) (s * (1 + ∑ i ∈ range K, pade K h p i * (sinh (h i) ^ 2 * 1 / (1 + sinh (h i) ^ 2 * t) / 2))) t
  refine ge_of_tendsto' (((W.tendsto_varM.mono_left dyadic_le).add <| tendsto_finsetSum _ fun j _ =>
    (W.tendsto_pres_sub W _ _).const_mul _).const_mul s) fun N => ?_
  --> N : ℕ
  --> ⊢ 0 ≤ s * (varM J N / ↑N + ∑ c ∈ range K, pade K h p c * ((log (ZN J N (h c)) - log (ZN J N 0)) / ↑N))
  simp only [← mul_div_assoc, ← sum_div, ← add_div]
  --> ⊢ 0 ≤ s * (varM J N + ∑ i ∈ range K, pade K h p i * (log (ZN J N (h i)) - log (ZN J N 0))) / ↑N
  refine div_nonneg ?_ N.cast_nonneg
  --> ⊢ 0 ≤ s * (varM J N + ∑ i ∈ range K, pade K h p i * (log (ZN J N (h i)) - log (ZN J N 0)))
  obtain ⟨x, hx, v, e, -⟩ := W.product pos N
  --> x : Fin N → ℝ;  hx : ∀ (i : Fin N), x i ∈ Set.Icc (1 / 4445) 1;  v : varM J N = ∑ i, 1 / x i
  --> e : ∀ (h : ℝ), log (ZN J N h) - log (ZN J N 0) = ∑ i, log (1 + sinh h ^ 2 / x i) / 2
  simp only [v, e, mul_sum]
  --> ⊢ 0 ≤ s * (∑ i, 1 / x i + ∑ x_1 ∈ range K, ∑ i, pade K h p x_1 * (log (1 + sinh (h x_1) ^ 2 / x i) / 2))
  rw [sum_comm, ← sum_add_distrib, mul_sum]
  --> ⊢ 0 ≤ ∑ i, s * (1 / x i + ∑ x_1 ∈ range K, pade K h p x_1 * (log (1 + sinh (h x_1) ^ 2 / x i) / 2))
  refine sum_nonneg fun i _ => ?_
  --> i : Fin N;  x✝ : i ∈ univ
  --> ⊢ 0 ≤ s * (1 / x i + ∑ x_1 ∈ range K, pade K h p x_1 * (log (1 + sinh (h x_1) ^ 2 / x i) / 2))
  have x0 : 0 < x i := lt_of_lt_of_le (by norm_num) (hx i).1
  obtain ⟨t, ⟨t0, t1⟩, e⟩ := exists_hasDerivAt_eq_slope _ _ (one_div_pos.2 x0)
    (fun s hs => (d s hs.1).continuousAt.continuousWithinAt) fun s hs => d s hs.1.le
  --> t : ℝ
  --> e : s * (1 + ∑ i ∈ range K, pade K h p i * (sinh (h i) ^ 2 * 1 / (1 + sinh (h i) ^ 2 * t) / 2)) = (s * (1 / x i + ∑ i_1 ∈ range K, pade K h p i_1 * (log (1 + sinh (h i_1) ^ 2 * (1 / x i)) / 2)) - s * (0 + ∑ i ∈ range K, pade K h p i * (log (1 + sinh (h i) ^ 2 * 0) / 2))) / (1 / x i - 0)
  --> t0 : 0 < t;  t1 : t < 1 / x i
  simp only [mul_zero, add_zero, log_one, sum_const_zero, sub_zero, mul_one, zero_div, mul_one_div] at e
  --> e : s * (1 + ∑ x ∈ range K, pade K h p x * (sinh (h x) ^ 2 / (1 + sinh (h x) ^ 2 * t) / 2)) = s * (1 / x i + ∑ x_1 ∈ range K, pade K h p x_1 * (log (1 + sinh (h x_1) ^ 2 / x i) / 2)) / (1 / x i)
  rw [← (eq_div_iff (by positivity)).1 e]
  --> ⊢ 0 ≤ s * (1 + ∑ x ∈ range K, pade K h p x * (sinh (h x) ^ 2 / (1 + sinh (h x) ^ 2 * t) / 2)) * (1 / x i)
  have q (j : ℕ) : 0 < t - -(1 / sinh (h j) ^ 2) := by rw [sub_neg_eq_add]; /-> ⊢ 0 < t + 1 / sinh (h j) ^ 2 -/ positivity
  have b := blaschke_eq (M := K) (b := fun j => -(1 / sinh (h j) ^ 2)) (p := p) (z := t)
    (fun k hk j hj => by simpa [(Y hk).le, (Y (hj.trans hk)).le, -sinh_nonneg_iff] using (hh k hk).2 j hj)
    fun k _ => by exact_mod_cast (q k).ne'
  --> b : blaschke K (fun j => -(1 / sinh (h j) ^ 2)) p ↑t = 1 + ∑ k ∈ range K, ↑(res K (fun j => -(1 / sinh (h j) ^ 2)) p k) / (↑t - ↑(-(1 / sinh (h k) ^ 2)))
  rw [blaschke, prod_div_distrib] at b
  --> b : (∏ x ∈ range K, (↑t + ↑(p x))) / ∏ x ∈ range K, (↑t - ↑(-(1 / sinh (h x) ^ 2))) = …
  norm_cast at b
  --> b : (∏ i ∈ range K, (t + p i)) / ∏ x ∈ range K, (t - -(1 / sinh (h x) ^ 2)) = 1 + ∑ x ∈ range K, res K (fun j => -(1 / sinh (h j) ^ 2)) p x / (t - -(1 / sinh (h x) ^ 2))
  refine mul_nonneg ((div_nonneg (hp t ⟨t0.le, t1.le.trans ((one_div_le (by norm_num) x0).1 (hx i).1)⟩)
    (prod_pos (s := range K) fun j _ => q j).le).trans_eq ?_) (by positivity)
  --> ⊢ (s * ∏ j ∈ range K, (t + p j)) / ∏ i ∈ range K, (t - -(1 / sinh (h i) ^ 2)) = …
  rw [mul_div_assoc, b]
  --> ⊢ s * (1 + ∑ x ∈ range K, res K (fun j => -(1 / sinh (h j) ^ 2)) p x / (t - -(1 / sinh (h x) ^ 2))) = …
  congr 2
  --> ⊢ ∑ x ∈ range K, res K (fun j => -(1 / sinh (h j) ^ 2)) p x / (t - -(1 / sinh (h x) ^ 2)) = ∑ x ∈ range K, pade K h p x * (sinh (h x) ^ 2 / (1 + sinh (h x) ^ 2 * t) / 2)
  refine sum_congr rfl fun j hj => ?_
  --> j : ℕ;  hj : j ∈ range K
  --> ⊢ res K (fun j => -(1 / sinh (h j) ^ 2)) p j / (t - -(1 / sinh (h j) ^ 2)) = pade K h p j * (sinh (h j) ^ 2 / (1 + sinh (h j) ^ 2 * t) / 2)
  have := Y (mem_range.1 hj)
  --> this : 0 < sinh (h j)
  rw [pade, sub_neg_eq_add]
  --> ⊢ … / (t + 1 / sinh (h j) ^ 2) = 2 * res K (fun j => -(1 / sinh (h j) ^ 2)) p j * …
  field_simp; /-> ⊢ … * (1 + t * sinh (h j) ^ 2) = … * (t * sinh (h j) ^ 2 + 1) -/ ring

theorem prod_pair_nonneg {q : ℕ → ℝ} {s t : ℝ} (h0 : 0 ≤ s * (t + q 0)) (K : ℕ) :
    0 ≤ s * ∏ j ∈ range (2 * K + 1), (t + q ((j + 1) / 2)) := by
  induction K with
  --> ⊢ 0 ≤ s * ∏ j ∈ range (2 * 0 + 1), (t + q ((j + 1) / 2))
  | zero => simpa
  | succ K ih =>
    --> ih : 0 ≤ s * ∏ j ∈ range (2 * K + 1), (t + q ((j + 1) / 2))
    --> ⊢ 0 ≤ s * ∏ j ∈ range (2 * (K + 1) + 1), (t + q ((j + 1) / 2))
    rw [Nat.mul_succ, prod_range_succ, prod_range_succ, mul_assoc, ← mul_assoc,
      show (2 * K + 2 + 1) / 2 = (2 * K + 1 + 1) / 2 by omega]
    --> ⊢ 0 ≤ (s * ∏ x ∈ range (2 * K + 1), (t + q ((x + 1) / 2))) * ((t + q ((2 * K + 1 + 1) / 2)) * (t + q ((2 * K + 1 + 1) / 2)))
    exact mul_nonneg ih (mul_self_nonneg _)

end Ising
end

section -- Fock.Transfer
/-! The transfer operator `T` of the first `j` modes.  Its norm is the exponential of the free energy:
`Model.Ok.B_le` and `Model.Ok.exists_lt_B`. -/
namespace Fock
open Finset Filter Topology Real Ising Asymptotics

noncomputable section

def sg (σ : Bool) : ℝ := if σ then 1 else -1

def words : ℕ → Finset (List Bool)
  | 0 => {[]}
  | N + 1 => (univ ×ˢ words N).image fun p => p.1 :: p.2

theorem sum_words {A : Type*} [AddCommMonoid A] (N : ℕ) (f : List Bool → A) :
    ∑ s ∈ words (N + 1), f s = ∑ σ, ∑ s ∈ words N, f (σ :: s) := by
  rw [words, sum_image fun _ _ _ _ => by simp [Prod.ext_iff], sum_product]

/-- Mode `k` has ratio `lam k` and couples to `g k * (σ - sh k)`.  The spin `σ` has weight `exp (b σ - F)`. -/
structure Model where
  (lam g sh : ℕ → ℝ)
  (b F : ℝ)

namespace Model
variable (X : Model)

def γ (k : ℕ) (σ : Bool) : ℝ := X.g k * (sg σ - X.sh k)

def W (σ : Bool) (k : ℕ) : ℕ → ℕ → ℝ := G (X.lam k) (X.γ k σ) (X.γ k σ)

def c (σ : Bool) : ℝ := exp (X.b * sg σ - X.F)

def T (d j : ℕ) (y : Vec) : Vec := ∑ σ, X.c σ • act d (X.W σ) j y

def S (σ : Bool) (d j : ℕ) : Form := X.c σ • (dot d j).compl₂ (act d (X.W σ) j)

/-- The form of `T` with an extra factor `f σ`. -/
def B (f : Bool → ℝ) (d j : ℕ) : Form := ∑ σ, f σ • X.S σ d j

def nu (k : ℕ) : ℝ := X.g k ^ 2 / (1 - X.lam k)

def J (j : ℕ) : ℕ → ℝ := Jsum (range j) (fun k => X.g k ^ 2) X.lam

def field (j : ℕ) : ℝ := X.b - ∑ k ∈ range j, 2 * X.nu k * X.sh k

def const (j : ℕ) : ℝ := ∑ k ∈ range j, X.nu k * X.sh k ^ 2 - X.F

def P (j : ℕ) : ℝ := pres (X.J j) (X.field j) + X.const j

def L (j : ℕ) : ℝ := exp (X.P j)

structure Ok (j : ℕ) : Prop where
  modes : ∀ k < j, 0 < X.g k ^ 2 ∧ 0 < X.lam k ∧ X.lam k < 1
  weak : Weak (X.J j)

def al (k : ℕ) : List Bool → ℝ
  | [] => 0
  | σ :: s => X.γ k σ + X.lam k * al k s

def be (k : ℕ) : List Bool → ℝ
  | [] => 0
  | σ :: s => be k s + X.lam k ^ s.length * X.γ k σ

def lw (j : ℕ) : List Bool → ℝ
  | [] => 0
  | σ :: s => X.b * sg σ - X.F + lw j s + ∑ k ∈ range j, X.γ k σ * X.al k s

def Ws (s : List Bool) (k : ℕ) : ℕ → ℕ → ℝ := G (X.lam k ^ s.length) (X.al k s) (X.be k s)

/-- `T ^ N y`, with no cutoff after the first. -/
def pw (d j N : ℕ) (y : Vec) : Vec := ∑ s ∈ words N, exp (X.lw j s) • act d (X.Ws s) j y

def dsp (k : ℕ) : ℝ := X.g k * X.sh k / (1 - X.lam k)

theorem L_pos (j : ℕ) : 0 < X.L j := exp_pos _

variable {X} {d d' j k : ℕ} {x y : Vec} {f : Bool → ℝ} {σ : Bool} {ℓ κ : ℝ}

theorem B_apply : X.B f d j x y = ∑ σ, f σ * X.S σ d j x y := by simp [B]

theorem dot_T : dot d j x (X.T d j y) = X.B 1 d j x y := by simp [T, B, S]

theorem S_succ : X.S σ d (j + 1) x y =
    ∑ n ∈ range (d + 1), ∑ m ∈ range (d + 1), X.W σ j n m * X.S σ d j (sl n x) (sl m y) := by
  simp [S, dot_act_succ, mul_sum, mul_left_comm]

theorem B_comm (x y : Vec) : X.B f d j x y = X.B f d j y x := by
  simp [B, S, dot_act_comm (x := x) (O := X.W _) (O' := X.W _) fun _ => G_comm _ _ _]

theorem Ok.S_nonneg (H : X.Ok j) : 0 ≤ X.S σ d j x x :=
  mul_nonneg (exp_pos _).le <| dot_act_nonneg (fun k => G √(X.lam k) (X.γ k σ) 0) fun k hk n m => by
    --> ⊢ HasSum (fun l => G (√(X.lam k)) (X.γ k σ) 0 n l * G (√(X.lam k)) (X.γ k σ) 0 m l) (X.W σ k n m)
    simpa [W, (H.modes k hk).2.1.le, G_comm _ 0] using hasSum_G √(X.lam k) (X.γ k σ) 0 √(X.lam k) 0 (X.γ k σ) n m

theorem Ok.abs_B_le_of (H : X.Ok j) (p : 0 ≤ ℓ) (h : ∀ y, X.B 1 d j y y ≤ ℓ * dot d j y y) (hf : ∀ σ, |f σ| ≤ κ) :
    |X.B f d j x y| ≤ κ * ℓ * (nrm d j x * nrm d j y) := by
  have k0 := (abs_nonneg _).trans (hf true)
  --> k0 : 0 ≤ κ
  refine (abs_le_of_dom ((κ * ℓ) • dot d j) (B_comm _ _) fun y => ?_).trans_eq ?_ <;>
    simp only [LinearMap.smul_apply, smul_eq_mul]
  --> ⊢ |((X.B f d j) y) y| ≤ κ * ℓ * ((dot d j) y) y
  · grw [mul_assoc, ← h, B_apply, B_apply, abs_sum_le_sum_abs, mul_sum]
    --> ⊢ ∑ i, |f i * ((X.S i d j) y) y| ≤ ∑ i, κ * (1 i * ((X.S i d j) y) y)
    refine sum_le_sum fun σ _ => ?_
    --> σ : Bool;  x✝ : σ ∈ univ  ⊢ |f σ * ((X.S σ d j) y) y| ≤ κ * (1 σ * ((X.S σ d j) y) y)
    simpa [abs_of_nonneg H.S_nonneg] using mul_le_mul_of_nonneg_right (hf σ) H.S_nonneg
  --> ⊢ √(κ * ℓ * ((dot d j) x) x) * √(κ * ℓ * ((dot d j) y) y) = κ * ℓ * (nrm d j x * nrm d j y)
  · have := mul_nonneg k0 p
    --> this : 0 ≤ κ * ℓ
    rw [sqrt_mul this, sqrt_mul this, mul_mul_mul_comm, mul_self_sqrt this, nrm, nrm]

theorem Ok.sum_exp_eq (H : X.Ok j) (N : ℕ) (z : ℕ → ℝ) (f : ℤ → ℝ) (hf : ∀ (x : ℤ) (n : ℕ), x + n + 1 = N →
      f x = X.field j + ∑ k ∈ range j, X.g k * X.lam k ^ n * (z k + X.dsp k)) :
    ∑ s ∈ words N, exp (X.lw j s + ∑ k ∈ range j,
      (z k * X.al k s + X.dsp k * (z k * (1 - X.lam k ^ s.length) - X.be k s))) =
      exp (N * X.const j) * Z (seg N) (kern (X.J j)) f := by
  induction N generalizing z f with
  --> hf : ∀ (x : ℤ) (n : ℕ), x + ↑n + 1 = ↑0 → f x = X.field j + ∑ k ∈ range j, X.g k * X.lam k ^ n * (z k + X.dsp k)
  --> ⊢ ∑ s ∈ words 0, … = rexp (↑0 * X.const j) * Z (seg 0) (kern (X.J j)) f
  | zero => simp [words, lw, al, be, seg, Z, energy]
  | succ N ih =>
    --> ih : ∀ (z : ℕ → ℝ) (f : ℤ → ℝ), (∀ (x : ℤ) (n : ℕ), x + ↑n + 1 = ↑N → f x = X.field j + ∑ k ∈ range j, X.g k * X.lam k ^ n * (z k + X.dsp k)) → ∑ s ∈ words N, rexp (X.lw j s + ∑ k ∈ range j, (z k * X.al k s + X.dsp k * (z k * (1 - X.lam k ^ s.length) - X.be k s))) = rexp (↑N * X.const j) * Z (seg N) (kern (X.J j)) f
    --> hf : ∀ (x : ℤ) (n : ℕ), x + ↑n + 1 = ↑(N + 1) → …
    --> ⊢ ∑ s ∈ words (N + 1), … = rexp (↑(N + 1) * X.const j) * Z (seg (N + 1)) (kern (X.J j)) f
    have : Z (seg (N + 1)) (kern (X.J j)) f =
        ∑ σ, exp (sg σ * f N) * Z (seg N) (kern (X.J j)) fun y => f y + sg σ * kern (X.J j) N y := by
      rw [seg_eq, range_add_one, image_insert, ← seg_eq, Z_insert (kern_comm _) (kern_self _) (by simp [seg])]
      --> ⊢ ((rexp (f ↑N) * Z (seg N) (kern (X.J j)) fun y => f y + kern (X.J j) (↑N) y) + rexp (-f ↑N) * Z (seg N) (kern (X.J j)) fun y => f y - kern (X.J j) (↑N) y) = …
      simp [sg, sub_eq_add_neg]
    rw [this, sum_words, mul_sum]
    --> ⊢ ∑ σ, ∑ s ∈ words N, rexp (X.lw j (σ :: s) + ∑ k ∈ range j, (z k * X.al k (σ :: s) + X.dsp k * (z k * (1 - X.lam k ^ (σ :: s).length) - X.be k (σ :: s)))) = ∑ i, rexp (↑(N + 1) * X.const j) * (rexp (sg i * f ↑N) * Z (seg N) (kern (X.J j)) fun y => f y + sg i * kern (X.J j) (↑N) y)
    refine sum_congr rfl fun σ _ => ?_
    --> σ : Bool;  x✝ : σ ∈ univ
    --> ⊢ … = rexp (↑(N + 1) * X.const j) * (rexp (sg σ * f ↑N) * Z (seg N) (kern (X.J j)) fun y => f y + sg σ * kern (X.J j) (↑N) y)
    rw [Nat.cast_succ, add_comm, one_add_mul, exp_add, mul_mul_mul_comm,
      ← ih (fun k => X.lam k * z k + X.γ k σ), mul_sum]
    --> ⊢ … = ∑ i ∈ words N, rexp (X.const j) * rexp (sg σ * f ↑N) * rexp (X.lw j i + ∑ k ∈ range j, ((X.lam k * z k + X.γ k σ) * X.al k i + X.dsp k * ((X.lam k * z k + X.γ k σ) * (1 - X.lam k ^ i.length) - X.be k i)))
    · refine sum_congr rfl fun s _ => ?_
      --> s : List Bool;  x✝ : s ∈ words N
      --> ⊢ … = … * rexp (X.lw j s + ∑ k ∈ range j, ((X.lam k * z k + X.γ k σ) * X.al k s + X.dsp k * ((X.lam k * z k + X.γ k σ) * (1 - X.lam k ^ s.length) - X.be k s)))
      rw [← exp_add, ← exp_add, hf N 0 (by simp), exp_eq_exp, lw, const, field, add_assoc, ← sum_add_distrib,
        sum_congr rfl (g := fun k => X.nu k * X.sh k ^ 2 +
          sg σ * (X.g k * X.lam k ^ 0 * (z k + X.dsp k) - 2 * X.nu k * X.sh k) + ((X.lam k * z k + X.γ k σ) *
          X.al k s + X.dsp k * ((X.lam k * z k + X.γ k σ) * (1 - X.lam k ^ s.length) - X.be k s))),
        sum_add_distrib, sum_add_distrib, ← mul_sum, sum_sub_distrib]
      · ring
      --> ⊢ ∀ x ∈ range j, X.γ x σ * X.al x s + (z x * X.al x (σ :: s) + X.dsp x * (z x * (1 - X.lam x ^ (σ :: s).length) - X.be x (σ :: s))) = X.nu x * X.sh x ^ 2 + sg σ * (X.g x * X.lam x ^ 0 * (z x + X.dsp x) - 2 * X.nu x * X.sh x) + ((X.lam x * z x + X.γ x σ) * X.al x s + X.dsp x * ((X.lam x * z x + X.γ x σ) * (1 - X.lam x ^ s.length) - X.be x s))
      intro k hk
      --> k : ℕ;  hk : k ∈ range j
      --> ⊢ X.γ k σ * X.al k s + (z k * X.al k (σ :: s) + X.dsp k * (z k * (1 - X.lam k ^ (σ :: s).length) - X.be k (σ :: s))) = X.nu k * X.sh k ^ 2 + sg σ * (X.g k * X.lam k ^ 0 * (z k + X.dsp k) - 2 * X.nu k * X.sh k) + ((X.lam k * z k + X.γ k σ) * X.al k s + X.dsp k * ((X.lam k * z k + X.γ k σ) * (1 - X.lam k ^ s.length) - X.be k s))
      have := sub_pos.2 (H.modes k (mem_range.1 hk)).2.2
      --> this : 0 < 1 - X.lam k
      simp only [al, be, nu, dsp, γ, List.length_cons]
      field_simp; ring
    --> ⊢ ∀ (x : ℤ) (n : ℕ), x + ↑n + 1 = ↑N → f x + sg σ * kern (X.J j) (↑N) x = X.field j + ∑ k ∈ range j, X.g k * X.lam k ^ n * (X.lam k * z k + X.γ k σ + X.dsp k)
    · intro x n e
      --> x : ℤ;  n : ℕ;  e : x + ↑n + 1 = ↑N
      rw [hf x (n + 1) (by omega), kern_eq _ n (by omega), J, Jsum, mul_sum, add_assoc, ← sum_add_distrib]
      --> ⊢ X.field j + ∑ x ∈ range j, (X.g x * X.lam x ^ (n + 1) * (z x + X.dsp x) + sg σ * (X.g x ^ 2 * X.lam x ^ n)) = …
      refine congrArg _ (sum_congr rfl fun k hk => ?_)
      --> k : ℕ;  hk : k ∈ range j
      --> ⊢ X.g k * X.lam k ^ (n + 1) * (z k + X.dsp k) + sg σ * (X.g k ^ 2 * X.lam k ^ n) = …
      have := sub_pos.2 (H.modes k (mem_range.1 hk)).2.2
      --> this : 0 < 1 - X.lam k
      rw [γ, dsp]
      --> ⊢ X.g k * X.lam k ^ (n + 1) * (z k + X.g k * X.sh k / (1 - X.lam k)) + sg σ * (X.g k ^ 2 * X.lam k ^ n) = X.g k * X.lam k ^ n * (X.lam k * z k + X.g k * (sg σ - X.sh k) + X.g k * X.sh k / (1 - X.lam k))
      field_simp; /-> ⊢ X.g k * (X.lam k ^ (n + 1) * (z k * (1 - X.lam k) + X.g k * X.sh k) + X.g k * (1 - X.lam k) * sg σ * X.lam k ^ n) = X.g k * X.lam k ^ n * ((1 - X.lam k) * (z k * X.lam k + X.g k * (sg σ - X.sh k)) + X.g k * X.sh k) -/ ring

theorem isBigO_word (h : 0 < X.lam k ∧ X.lam k < 1) (φ : ℝ × ℝ × ℝ → ℝ) (hφ : Continuous φ) :
    (fun s : List Bool => φ (X.lam k ^ s.length, X.al k s, X.be k s)) =O[⊤] fun _ => (1 : ℝ) := by
  obtain ⟨l0, l1⟩ := h
  --> l0 : 0 < X.lam k;  l1 : X.lam k < 1
  have t := sub_pos.2 l1
  --> t : 0 < 1 - X.lam k
  obtain ⟨C, C0, hC⟩ : ∃ C, 0 ≤ C ∧ ∀ σ, |X.γ k σ| ≤ C * (1 - X.lam k) :=
    ⟨(∑ σ, |X.γ k σ|) / (1 - X.lam k), by positivity, by simp [t.ne']⟩
  have b (s : List Bool) : |X.al k s| ≤ C ∧ |X.be k s| ≤ C - C * X.lam k ^ s.length := by
    induction s with
    --> ⊢ |X.al k []| ≤ C ∧ |X.be k []| ≤ C - C * X.lam k ^ [].length
    | nil => simp [al, be, C0]
    | cons σ s ih =>
      --> σ : Bool;  ih : |X.al k s| ≤ C ∧ |X.be k s| ≤ C - C * X.lam k ^ s.length
      --> ⊢ |X.al k (σ :: s)| ≤ C ∧ |X.be k (σ :: s)| ≤ C - C * X.lam k ^ (σ :: s).length
      grw [al, be, abs_add_le, abs_add_le, abs_mul, abs_mul, abs_pow, abs_of_pos l0, hC, ih.1, ih.2, List.length_cons,
        pow_succ]
      --> ⊢ C * (1 - X.lam k) + X.lam k * C ≤ C ∧ C - C * X.lam k ^ s.length + X.lam k ^ s.length * (C * (1 - X.lam k)) ≤ C - C * (X.lam k ^ s.length * X.lam k)
      constructor <;> linarith
  have K (r : ℝ) := isCompact_closedBall (0 : ℝ) r
  --> K : ∀ (r : ℝ), IsCompact (Metric.closedBall 0 r)
  obtain ⟨E, hE⟩ := ((K 1).prod ((K C).prod (K C))).exists_bound_of_continuousOn hφ.continuousOn
  --> E : ℝ;  hE : ∀ x ∈ Metric.closedBall 0 1 ×ˢ Metric.closedBall 0 C ×ˢ Metric.closedBall 0 C, ‖φ x‖ ≤ E
  refine isBigO_top.2 ⟨E, fun s => (hE _ ?_).trans (by simp)⟩
  --> s : List Bool  ⊢ … ∈ Metric.closedBall 0 1 ×ˢ Metric.closedBall 0 C ×ˢ Metric.closedBall 0 C
  simp [(b s).1, (b s).2.trans (sub_le_self _ (by positivity)), abs_of_pos l0, pow_le_one₀ l0.le l1.le]

theorem isBigO_act (h : ∀ k < j, 0 < X.lam k ∧ X.lam k < 1) (d : ℕ) (x y : Vec) :
    (fun s => dot d j x (act d (X.Ws s) j y)) =O[⊤] fun _ => (1 : ℝ) := by
  induction j generalizing x y with
  --> h : ∀ k < 0, 0 < X.lam k ∧ X.lam k < 1
  --> ⊢ (fun s => ((dot d 0) x) ((act d (X.Ws s) 0) y)) =O[⊤] fun x => 1
  | zero => exact isBigO_const_one ℝ (dot d 0 x y) _
  | succ j ih =>
    --> ih : (∀ k < j, 0 < X.lam k ∧ X.lam k < 1) → ∀ (x y : Vec), (fun s => ((dot d j) x) ((act d (X.Ws s) j) y)) =O[⊤] fun x => 1
    --> h : ∀ k < j + 1, 0 < X.lam k ∧ X.lam k < 1
    --> ⊢ (fun s => ((dot d (j + 1)) x) ((act d (X.Ws s) (j + 1)) y)) =O[⊤] fun x => 1
    rw [Nat.forall_lt_succ_right] at h
    --> h : (∀ m < j, 0 < X.lam m ∧ X.lam m < 1) ∧ 0 < X.lam j ∧ X.lam j < 1
    simp only [dot_act_succ]
    --> ⊢ (fun s => ∑ n ∈ range (d + 1), ∑ m ∈ range (d + 1), X.Ws s j n m * ((dot d j) ((sl n) x)) ((act d (X.Ws s) j) ((sl m) y))) =O[⊤] fun x => 1
    refine .fun_sum fun n _ => .fun_sum fun m _ => ?_
    --> n : ℕ;  x✝¹ : n ∈ range (d + 1);  m : ℕ;  x✝ : m ∈ range (d + 1)
    --> ⊢ (fun s => X.Ws s j n m * ((dot d j) ((sl n) x)) ((act d (X.Ws s) j) ((sl m) y))) =O[⊤] fun x => 1
    exact ((isBigO_word h.2 (fun p => G p.1 p.2.1 p.2.2 n m) (by unfold G herm; fun_prop)).mul
      (ih h.1 _ _)).congr_right fun _ => one_mul _

theorem Ok.growth (H : X.Ok j) : ∃ (Y : ℕ → ℝ) (E : ℝ), (∀ C, Tendsto (fun N => (Y N + C) / N) dyadic (𝓝 (X.P j))) ∧
    ∀ N, exp (Y N + -E) ≤ ∑ s ∈ words N, exp (X.lw j s) ∧ ∑ s ∈ words N, exp (X.lw j s) ≤ exp (Y N + E) := by
  obtain ⟨E, hE⟩ := isBigO_top.1 <| IsBigO.fun_sum fun k hk => isBigO_word (H.modes k (mem_range.1 hk)).2
    (fun p => -X.dsp k * p.2.1 + X.dsp k * (-X.dsp k * (1 - p.1) - p.2.2)) (by fun_prop)
  --> E : ℝ
  --> hE : ∀ (x : List Bool), ‖∑ c ∈ range j, (-X.dsp c * (X.lam c ^ x.length, X.al c x, X.be c x).2.1 + X.dsp c * (-X.dsp c * (1 - (X.lam c ^ x.length, X.al c x, X.be c x).1) - (X.lam c ^ x.length, X.al c x, X.be c x).2.2))‖ ≤ E * ‖1‖
  simp only [norm_one, mul_one, norm_eq_abs, abs_le] at hE
  --> hE : ∀ (x : List Bool), -E ≤ ∑ x_1 ∈ range j, (-X.dsp x_1 * X.al x_1 x + X.dsp x_1 * (-X.dsp x_1 * (1 - X.lam x_1 ^ x.length) - X.be x_1 x)) ∧ ∑ x_1 ∈ range j, (-X.dsp x_1 * X.al x_1 x + X.dsp x_1 * (-X.dsp x_1 * (1 - X.lam x_1 ^ x.length) - X.be x_1 x)) ≤ E
  refine ⟨fun N => N * X.const j + log (ZN (X.J j) N (X.field j)), E, fun C => ?_, fun N => ?_⟩
  --> C : ℝ
  --> ⊢ Tendsto (fun N => ((fun N => ↑N * X.const j + log (ZN (X.J j) N (X.field j))) N + C) / ↑N) (↑dyadic) (𝓝 (X.P j))
  · rw [← add_zero (X.P j)]
    --> ⊢ Tendsto … (↑dyadic) (𝓝 (X.P j + 0))
    refine (((H.weak.pres_spec _).1.add_const _).add
      ((tendsto_const_div_atTop_nhds_zero_nat C).mono_left dyadic_le)).congr' ?_
    --> ⊢ (fun x => log (ZN (X.J j) x (X.field j)) / ↑x + X.const j + C / ↑x) =ᶠ[↑dyadic] fun N => …
    filter_upwards [dyadic_le (eventually_gt_atTop 0)] with N (hN : 0 < N)
    --> N : ℕ;  hN : 0 < N  ⊢ log (ZN (X.J j) N (X.field j)) / ↑N + X.const j + C / ↑N = (… + C) / ↑N
    field_simp; /-> ⊢ log (ZN (X.J j) N (X.field j)) + ↑N * X.const j + C = ↑N * X.const j + log (ZN (X.J j) N (X.field j)) + C -/ ring
  --> N : ℕ
  --> ⊢ rexp ((fun N => ↑N * X.const j + log (ZN (X.J j) N (X.field j))) N + -E) ≤ ∑ s ∈ words N, rexp (X.lw j s) ∧ ∑ s ∈ words N, rexp (X.lw j s) ≤ rexp ((fun N => ↑N * X.const j + log (ZN (X.J j) N (X.field j))) N + E)
  rw [exp_add, exp_add _ E, exp_add, exp_log (ZN_pos ..), ZN, ← H.sum_exp_eq N (-X.dsp ·) _ (by simp), sum_mul, sum_mul]
  --> ⊢ ∑ i ∈ words N, rexp (X.lw j i + ∑ k ∈ range j, (-X.dsp k * X.al k i + X.dsp k * (-X.dsp k * (1 - X.lam k ^ i.length) - X.be k i))) * rexp (-E) ≤ ∑ s ∈ words N, rexp (X.lw j s) ∧ ∑ s ∈ words N, rexp (X.lw j s) ≤ ∑ i ∈ words N, rexp (X.lw j i + ∑ k ∈ range j, (-X.dsp k * X.al k i + X.dsp k * (-X.dsp k * (1 - X.lam k ^ i.length) - X.be k i))) * rexp E
  constructor <;> refine sum_le_sum fun s _ => ?_ <;> rw [← exp_add, exp_le_exp] <;> linarith [hE s]

theorem tendsto_T_pw (N : ℕ) :
    Tendsto (fun e => dot d' j x (X.T e j (X.pw d j N y))) atTop (𝓝 (dot d' j x (X.pw d j (N + 1) y))) := by
  simp only [T, pw, sum_words, map_sum, map_smul, smul_eq_mul, mul_sum, lw, exp_add, exp_sum, mul_assoc]
  --> ⊢ Tendsto (fun e => ∑ x_1, ∑ i ∈ words N, X.c x_1 * (rexp (X.lw j i) * ((dot d' j) x) ((act e (X.W x_1) j) ((act d (X.Ws i) j) y)))) atTop (𝓝 (∑ x_1, ∑ x_2 ∈ words N, rexp (X.b * sg x_1 - X.F) * (rexp (X.lw j x_2) * ((∏ x ∈ range j, rexp (X.γ x x_1 * X.al x x_2)) * ((dot d' j) x) ((act d (X.Ws (x_1 :: x_2)) j) y)))))
  refine tendsto_finsetSum _ fun σ _ => tendsto_finsetSum _ fun s _ =>
    ((tendsto_act_act fun k n m => ?_).const_mul _).const_mul _
  --> σ : Bool;  x✝¹ : σ ∈ univ;  s : List Bool;  x✝ : s ∈ words N;  k n m : ℕ
  --> ⊢ HasSum (fun l => X.W σ k n l * X.Ws s k l m) (rexp (X.γ k σ * X.al k s) * X.Ws (σ :: s) k n m)
  simp only [Ws, List.length_cons, pow_succ']
  --> ⊢ HasSum (fun l => X.W σ k n l * G (X.lam k ^ s.length) (X.al k s) (X.be k s) l m) (rexp (X.γ k σ * X.al k s) * G (X.lam k * X.lam k ^ s.length) (X.al k (σ :: s)) (X.be k (σ :: s)) n m)
  exact hasSum_G ..

theorem dot_pw_le (N : ℕ) : dot d' j (X.pw d j N y) (X.pw d j N y) ≤ dot d j y (X.pw d j (N + N) y) := by
  set I := fun s u : List Bool => exp (X.lw j s + X.lw j u + ∑ k ∈ range j, X.al k s * X.al k u) *
    dot d j y (act d (fun k => G (X.lam k ^ s.length * X.lam k ^ u.length)
      (X.be k s + X.lam k ^ s.length * X.al k u) (X.be k u + X.lam k ^ u.length * X.al k s)) j y)
  have e (σ s u) : I (σ :: s) u = I s (σ :: u) := by
    simp only [I, lw, al, be, List.length_cons]
    congr 2
    --> ⊢ X.b * sg σ - X.F + X.lw j s + ∑ k ∈ range j, X.γ k σ * X.al k s + X.lw j u + ∑ k ∈ range j, (X.γ k σ + X.lam k * X.al k s) * X.al k u = X.lw j s + (X.b * sg σ - X.F + X.lw j u + ∑ k ∈ range j, X.γ k σ * X.al k u) + ∑ k ∈ range j, X.al k s * (X.γ k σ + X.lam k * X.al k u)
    · simp only [mul_add, add_mul, sum_add_distrib]; ring_nf; simp only [mul_comm, mul_left_comm]; /-> ⊢ X.b * sg σ - X.F + X.lw j s + ∑ x ∈ range j, X.al x s * X.γ x σ + X.lw j u + ∑ x ∈ range j, X.al x u * X.γ x σ + ∑ x ∈ range j, X.al x s * (X.al x u * X.lam x) = X.b * sg σ - X.F + X.lw j s + X.lw j u + ∑ x ∈ range j, X.al x u * X.γ x σ + ∑ x ∈ range j, X.al x s * X.γ x σ + ∑ x ∈ range j, X.al x s * (X.al x u * X.lam x) -/ ring
    · congr 2; funext k; /-> k : ℕ  ⊢ G (X.lam k ^ (s.length + 1) * X.lam k ^ u.length) (X.be k s + X.lam k ^ s.length * X.γ k σ + X.lam k ^ (s.length + 1) * X.al k u) (X.be k u + X.lam k ^ u.length * (X.γ k σ + X.lam k * X.al k s)) = G (X.lam k ^ s.length * X.lam k ^ (u.length + 1)) (X.be k s + X.lam k ^ s.length * (X.γ k σ + X.lam k * X.al k u)) (X.be k u + X.lam k ^ u.length * X.γ k σ + X.lam k ^ (u.length + 1) * X.al k s) -/ congr 1 <;> ring
  have q (N K : ℕ) : ∑ s ∈ words N, ∑ u ∈ words K, I s u = dot d j y (X.pw d j (N + K) y) := by
    induction N generalizing K with
    --> ⊢ ∑ s ∈ words 0, ∑ u ∈ words K, I s u = ((dot d j) y) (X.pw d j (0 + K) y)
    | zero => unfold pw Ws; /-> ⊢ ∑ s ∈ words 0, ∑ u ∈ words K, I s u = ((dot d j) y) (∑ s ∈ words (0 + K), rexp (X.lw j s) • (act d (fun k => G (X.lam k ^ s.length) (X.al k s) (X.be k s)) j) y) -/ simp [words, I, lw, al, be]
    | succ N ih =>
      --> ih : ∀ (K : ℕ), ∑ s ∈ words N, ∑ u ∈ words K, I s u = ((dot d j) y) (X.pw d j (N + K) y)
      --> ⊢ ∑ s ∈ words (N + 1), ∑ u ∈ words K, I s u = ((dot d j) y) (X.pw d j (N + 1 + K) y)
      rw [add_right_comm, add_assoc, ← ih]
      --> ⊢ ∑ s ∈ words (N + 1), ∑ u ∈ words K, I s u = ∑ s ∈ words N, ∑ u ∈ words (K + 1), I s u
      simp only [sum_words, e]
      --> ⊢ ∑ x, ∑ x_1 ∈ words N, ∑ x_2 ∈ words K, I x_1 (x :: x_2) = ∑ x ∈ words N, ∑ σ, ∑ s ∈ words K, I x (σ :: s)
      exact sum_comm
  refine (dot_mono j _).ge_of_tendsto ?_ d'
  --> ⊢ Tendsto (fun x => ((dot x j) (X.pw d j N y)) (X.pw d j N y)) atTop (𝓝 (((dot d j) y) (X.pw d j (N + N) y)))
  rw [← q]
  --> ⊢ Tendsto (fun x => ((dot x j) (X.pw d j N y)) (X.pw d j N y)) atTop (𝓝 (∑ s ∈ words N, ∑ u ∈ words N, I s u))
  nth_rw 2 [pw]
  --> ⊢ Tendsto (fun x => ((dot x j) (X.pw d j N y)) (∑ s ∈ words N, rexp (X.lw j s) • (act d (X.Ws s) j) y)) atTop …
  simp only [map_sum, map_smul, dot_act_comm (O := X.Ws _) (O' := fun k n m => X.Ws _ k m n) fun _ _ _ => rfl]
  --> ⊢ Tendsto (fun x => ∑ x_1 ∈ words N, rexp (X.lw j x_1) • ((dot d j) y) ((act x (fun k n m => X.Ws x_1 k m n) j) (X.pw d j N y))) atTop …
  simp only [pw, I, map_sum, map_smul, smul_eq_mul, mul_sum, exp_add, exp_sum, mul_assoc]
  refine tendsto_finsetSum _ fun s _ => tendsto_finsetSum _ fun u _ =>
    ((tendsto_act_act fun k n m => ?_).const_mul _).const_mul _
  --> s : List Bool;  x✝¹ : s ∈ words N;  u : List Bool;  x✝ : u ∈ words N;  k n m : ℕ
  --> ⊢ HasSum (fun l => X.Ws s k l n * X.Ws u k l m) (rexp (X.al k s * X.al k u) * G (X.lam k ^ s.length * X.lam k ^ u.length) (X.be k s + X.lam k ^ s.length * X.al k u) (X.be k u + X.lam k ^ u.length * X.al k s) n m)
  simp only [Ws, G_comm _ (X.al k s)]
  --> ⊢ HasSum (fun l => G (X.lam k ^ s.length) (X.be k s) (X.al k s) n l * G (X.lam k ^ u.length) (X.al k u) (X.be k u) l m) …
  exact hasSum_G ..

theorem Ok.B_le (H : X.Ok j) (d : ℕ) (y : Vec) : X.B 1 d j y y ≤ X.L j * dot d j y y := by
  obtain z | n0 := (dot_nonneg d j y).eq_or_lt'
  --> z : ((dot d j) y) y = 0
  · simpa [nrm, z, dot_T] using le_of_abs_le (abs_dot_le d j y (X.T d j y))
  --> n0 : 0 < ((dot d j) y) y
  rw [← div_le_iff₀ n0]
  --> ⊢ ((X.B 1 d j) y) y / ((dot d j) y) y ≤ X.L j
  set m := fun N => dot d j y (X.pw d j N y) / dot d j y y
  rw [show X.B 1 d j y y / dot d j y y = m 1 by
    rw [← dot_T]; unfold m pw T Ws W; rw [sum_words]; /-> ⊢ ((dot d j) y) (∑ σ, X.c σ • (act d (fun k => G (X.lam k) (X.γ k σ) (X.γ k σ)) j) y) / ((dot d j) y) y = ((dot d j) y) (∑ σ, ∑ s ∈ words 0, rexp (X.lw j (σ :: s)) • (act d (fun k => G (X.lam k ^ (σ :: s).length) (X.al k (σ :: s)) (X.be k (σ :: s))) j) y) / ((dot d j) y) y -/ simp [words, lw, al, be, c]]
  --> ⊢ m 1 ≤ X.L j
  obtain p | p := le_or_gt (m 1) 0
  --> p : m 1 ≤ 0
  · exact p.trans (exp_pos _).le
  --> p : 0 < m 1
  have lo (k : ℕ) : m 1 ^ 2 ^ k ≤ m (2 ^ k) := by
    induction k with
    --> ⊢ m 1 ^ 2 ^ 0 ≤ m (2 ^ 0)
    | zero => simp
    | succ k ih =>
      --> ih : m 1 ^ 2 ^ k ≤ m (2 ^ k)  ⊢ m 1 ^ 2 ^ (k + 1) ≤ m (2 ^ (k + 1))
      grw [pow_succ, pow_mul, ih, mul_two]
      --> ⊢ m (2 ^ k) ^ 2 ≤ m (2 ^ k + 2 ^ k)
      simp only [m]
      --> ⊢ (((dot d j) y) (X.pw d j (2 ^ k) y) / ((dot d j) y) y) ^ 2 ≤ ((dot d j) y) (X.pw d j (2 ^ k + 2 ^ k) y) / ((dot d j) y) y
      grw [div_pow, ← sq_abs, abs_dot_le, mul_pow, nrm_sq, nrm_sq, dot_pw_le]
      --> ⊢ ((dot d j) y) y * … / ((dot d j) y) y ^ 2 ≤ ((dot d j) y) (X.pw d j (2 ^ k + 2 ^ k) y) / ((dot d j) y) y
      exact le_of_eq (by field_simp)
  obtain ⟨Y, E, t, b⟩ := H.growth
  --> Y : ℕ → ℝ;  E : ℝ;  t : ∀ (C : ℝ), Tendsto (fun N => (Y N + C) / ↑N) (↑dyadic) (𝓝 (X.P j))
  --> b : ∀ (N : ℕ), rexp (Y N + -E) ≤ ∑ s ∈ words N, rexp (X.lw j s) ∧ ∑ s ∈ words N, rexp (X.lw j s) ≤ rexp (Y N + E)
  obtain ⟨C, hC⟩ := isBigO_top.1 ((isBigO_act (fun k hk => (H.modes k hk).2) d y y).const_mul_left (dot d j y y)⁻¹)
  --> C : ℝ;  hC : ∀ (x : List Bool), ‖(((dot d j) y) y)⁻¹ * ((dot d j) y) ((act d (X.Ws x) j) y)‖ ≤ C * ‖1‖
  have hi (N : ℕ) : m N ≤ exp (Y N + (E + C)) := by
    grw [← add_assoc, exp_add, ← (b N).2, ← add_one_le_exp C]
    --> ⊢ m N ≤ (∑ s ∈ words N, rexp (X.lw j s)) * (C + 1)
    simp only [m, pw, map_sum, map_smul, smul_eq_mul, sum_div, sum_mul, mul_div_assoc]
    --> ⊢ ∑ x ∈ words N, rexp (X.lw j x) * (((dot d j) y) ((act d (X.Ws x) j) y) / ((dot d j) y) y) ≤ ∑ i ∈ words N, rexp (X.lw j i) * (C + 1)
    gcongr with s
    --> s : List Bool;  a✝ : s ∈ words N  ⊢ ((dot d j) y) ((act d (X.Ws s) j) y) / ((dot d j) y) y ≤ C + 1
    exact (le_of_abs_le (a := _ / _) (b := C) (by simpa [inv_mul_eq_div, abs_div] using hC s)).trans (by simp)
  refine (log_le_iff_le_exp p).1 (ge_of_tendsto (t (E + C)) (eventually_map.2 (.of_forall fun k => ?_)))
  --> k : ℕ  ⊢ log (m 1) ≤ (Y (2 ^ k) + (E + C)) / ↑(2 ^ k)
  rw [le_div_iff₀' (by positivity), ← log_pow, log_le_iff_le_exp (by positivity)]
  --> ⊢ m 1 ^ 2 ^ k ≤ rexp (Y (2 ^ k) + (E + C))
  exact (lo k).trans (hi _)

theorem Ok.abs_B_le (H : X.Ok j) (hf : ∀ σ, |f σ| ≤ κ) : |X.B f d j x y| ≤ κ * X.L j * (nrm d j x * nrm d j y) :=
  H.abs_B_le_of (X.L_pos j).le (H.B_le d) hf

theorem nrm_le_of (p : 0 ≤ κ) (h : dot d j x x ≤ nrm d j x * κ) : nrm d j x ≤ κ := by
  nlinarith [nrm_sq d j x]

theorem Ok.exists_lt_B (H : X.Ok j) (p : 0 < ℓ) (h : ℓ < X.L j) :
    ∀ᶠ d in atTop, ∃ y, ℓ * dot d j y y < X.B 1 d j y y := by
  contrapose! h
  --> h : ∃ᶠ (x : ℕ) in atTop, ∀ (y : Vec), ((X.B 1 x j) y) y ≤ ℓ * ((dot x j) y) y  ⊢ X.L j ≤ ℓ
  have a (s j) : dot 0 j 1 (act 0 (X.Ws s) j 1) = 1 ∧ dot 0 j 1 1 = 1 := by
    induction j with
    --> H : X.Ok j;  h : ∃ᶠ (x : ℕ) in atTop, ∀ (y : Vec), ((X.B 1 x j) y) y ≤ ℓ * ((dot x j) y) y
    --> ⊢ ((dot 0 0) 1) ((act 0 (X.Ws s) 0) 1) = 1 ∧ ((dot 0 0) 1) 1 = 1
    | zero => exact ⟨one_mul _, one_mul _⟩
    --> ih : ((dot 0 j) 1) ((act 0 (X.Ws s) j) 1) = 1 ∧ ((dot 0 j) 1) 1 = 1
    --> ⊢ ((dot 0 (j + 1)) 1) ((act 0 (X.Ws s) (j + 1)) 1) = 1 ∧ ((dot 0 (j + 1)) 1) 1 = 1
    | succ j ih => rw [dot_act_succ, dot_succ]; /-> ⊢ ∑ n ∈ range (0 + 1), ∑ m ∈ range (0 + 1), X.Ws s j n m * ((dot 0 j) ((sl n) 1)) ((act 0 (X.Ws s) j) ((sl m) 1)) = 1 ∧ ∑ n ∈ range (0 + 1), ((dot 0 j) ((sl n) 1)) ((sl n) 1) = 1 -/ simpa [Ws, G_zero, show sl 0 1 = 1 from rfl]
  have b (N d : ℕ) : nrm d j (X.pw 0 j N 1) ≤ ℓ ^ N := by
    induction N generalizing d with
    --> ⊢ nrm d j (X.pw 0 j 0 1) ≤ ℓ ^ 0
    | zero => grw [nrm, dot_pw_le]; /-> ⊢ √(((dot 0 j) 1) (X.pw 0 j (0 + 0) 1)) ≤ ℓ ^ 0 -/ simp [pw, words, lw, a]
    | succ N ih =>
      --> ih : ∀ (d : ℕ), nrm d j (X.pw 0 j N 1) ≤ ℓ ^ N  ⊢ nrm d j (X.pw 0 j (N + 1) 1) ≤ ℓ ^ (N + 1)
      refine nrm_le_of (by positivity) (le_of_tendsto_of_frequently (tendsto_T_pw N) ?_)
      --> ⊢ ∃ᶠ (c : ℕ) in atTop, ((dot d j) (X.pw 0 j (N + 1) 1)) (X.T c j (X.pw 0 j N 1)) ≤ nrm d j (X.pw 0 j (N + 1) 1) * ℓ ^ (N + 1)
      refine (h.and_eventually (eventually_ge_atTop d)).mono fun e ⟨h, de⟩ => ?_
      --> e : ℕ;  x✝ : (∀ (y : Vec), ((X.B 1 e j) y) y ≤ ℓ * ((dot e j) y) y) ∧ d ≤ e
      --> h : ∀ (y : Vec), ((X.B 1 e j) y) y ≤ ℓ * ((dot e j) y) y;  de : d ≤ e
      --> ⊢ ((dot d j) (X.pw 0 j (N + 1) 1)) (X.T e j (X.pw 0 j N 1)) ≤ nrm d j (X.pw 0 j (N + 1) 1) * ℓ ^ (N + 1)
      refine (le_of_abs_le (abs_dot_le ..)).trans (mul_le_mul_of_nonneg_left ?_ (nrm_nonneg ..))
      --> ⊢ nrm d j (X.T e j (X.pw 0 j N 1)) ≤ ℓ ^ (N + 1)
      refine (sqrt_le_sqrt (dot_mono j _ de)).trans (nrm_le_of (by positivity) ?_)
      --> ⊢ ((dot e j) (X.T e j (X.pw 0 j N 1))) (X.T e j (X.pw 0 j N 1)) ≤ nrm e j (X.T e j (X.pw 0 j N 1)) * ℓ ^ (N + 1)
      have := nrm_nonneg e j (X.T e j (X.pw 0 j N 1))
      --> this : 0 ≤ nrm e j (X.T e j (X.pw 0 j N 1))
      grw [dot_T, le_of_abs_le (H.abs_B_le_of (κ := 1) p.le h (by simp)), ih]
      --> ⊢ 1 * ℓ * (nrm e j (X.T e j (X.pw 0 j N 1)) * ℓ ^ N) ≤ nrm e j (X.T e j (X.pw 0 j N 1)) * ℓ ^ (N + 1)
      exact le_of_eq (by ring)
  obtain ⟨Y, E, t, g⟩ := H.growth
  --> Y : ℕ → ℝ;  E : ℝ;  t : ∀ (C : ℝ), Tendsto (fun N => (Y N + C) / ↑N) (↑dyadic) (𝓝 (X.P j))
  --> g : ∀ (N : ℕ), rexp (Y N + -E) ≤ ∑ s ∈ words N, rexp (X.lw j s) ∧ ∑ s ∈ words N, rexp (X.lw j s) ≤ rexp (Y N + E)
  refine (le_log_iff_exp_le p).1 (le_of_tendsto (t (-E)) ?_)
  --> ⊢ ∀ᶠ (c : ℕ) in ↑dyadic, (Y c + -E) / ↑c ≤ log ℓ
  filter_upwards [dyadic_le (eventually_gt_atTop 0)] with N (hN : 0 < N)
  --> N : ℕ;  hN : 0 < N  ⊢ (Y N + -E) / ↑N ≤ log ℓ
  grw [div_le_iff₀' (by positivity), ← log_pow, le_log_iff_exp_le (by positivity), (g N).1, ← b N 0]
  --> ⊢ ∑ s ∈ words N, rexp (X.lw j s) ≤ nrm 0 j (X.pw 0 j N 1)
  convert le_of_abs_le (abs_dot_le 0 j 1 (X.pw 0 j N 1)) using 1
  --> ⊢ ∑ s ∈ words N, rexp (X.lw j s) = ((dot 0 j) 1) (X.pw 0 j N 1)
  · simp [pw, a]
  --> ⊢ nrm 0 j (X.pw 0 j N 1) = nrm 0 j 1 * nrm 0 j (X.pw 0 j N 1)
  · simp [nrm, a []]

end Model

end

end Fock
end

section -- Fock.Hardy
/-! Adding one mode preserves the Hardy inequality `wdot D ≤ 1 - T / ‖T‖` off the vacuum: `Model.Hardy.succ`. -/
namespace Fock
open Finset Filter Topology Real Ising

noncomputable section

variable {d j k n : ℕ} {x y u : Vec} {w D D' : ℕ → ℝ} {f : Bool → ℝ} {σ : Bool} {a e s z β δ χ κ Γ : ℝ}

def scale (d : ℕ) (w : ℕ → ℝ) (y : Vec) : Vec := fun a => w (min (a.headD 0) (d + 1)) * y a

theorem sl_scale : sl n (scale d w y) = w (min n (d + 1)) • sl n y := rfl

/-- The annihilation operator of the last mode. -/
def low (d : ℕ) (y : Vec) : Vec := glue fun n => if n < d then √(n + 1) • sl (n + 1) y else 0

theorem lyapunov {A : Form} (symm : ∀ x y, A x y = A y x) (hw : ∀ n, 0 < w n)
    (h : ∀ φ, 0 ≤ A (scale d w (scale d φ y)) (scale d φ y)) : 0 ≤ A y y := by
  obtain ⟨c, hc⟩ : ∃ c : ℕ → ℕ → ℝ, ∀ φ φ', A (scale d φ y) (scale d φ' y) =
      ∑ m ∈ range (d + 2), ∑ n ∈ range (d + 2), φ' m * (φ n * c n m) := by
    set E := fun n => scale d (Pi.single n 1) y
    have (φ : ℕ → ℝ) : scale d φ y = ∑ n ∈ range (d + 2), φ n • E n := by ext a; /-> a : List ℕ  ⊢ scale d φ y a = (∑ n ∈ range (d + 2), φ n • E n) a -/ simp [E, scale, Pi.single_apply]
    exact ⟨fun n m => A (E n) (E m), by simp [this, mul_sum]⟩
  have D (n) (τ : ℝ) := (hasDerivAt_const_mul (x := τ) (w n)).exp
  --> D : ∀ (n : ℕ) (τ : ℝ), HasDerivAt (fun x => rexp (w n * x)) (rexp (w n * τ) * w n) τ
  have t (n) := tendsto_exp_atBot.comp (tendsto_id.const_mul_atBot (hw n))
  --> t : ∀ (n : ℕ), Tendsto (rexp ∘ fun x => w n * id x) atBot (𝓝 0)
  have m := monotone_of_hasDerivAt_nonneg (fun τ => HasDerivAt.fun_sum (u := range (d + 2)) fun m _ =>
      HasDerivAt.fun_sum (u := range (d + 2)) fun n _ => (D m τ).fun_mul ((D n τ).mul_const (c n m))) fun τ => by
    --> τ : ℝ
    --> ⊢ 0 τ ≤ ∑ i ∈ range (d + 2), ∑ i_1 ∈ range (d + 2), (rexp (w i * τ) * w i * (rexp (w i_1 * τ) * c i_1 i) + rexp (w i * τ) * (rexp (w i_1 * τ) * w i_1 * c i_1 i))
    have := h fun n => exp (w n * τ)
    --> this : 0 ≤ (A (scale d w (scale d (fun n => rexp (w n * τ)) y))) (scale d (fun n => rexp (w n * τ)) y)
    rw [show scale d w (scale d (fun n => exp (w n * τ)) y) = scale d (fun n => exp (w n * τ) * w n) y by
      ext; simp only [scale]; ring] at this
    --> this : 0 ≤ (A (scale d (fun n => rexp (w n * τ) * w n) y)) (scale d (fun n => rexp (w n * τ)) y)
    simp only [sum_add_distrib, ← hc]
    --> ⊢ 0 τ ≤ (A (scale d (fun n => rexp (w n * τ)) y)) (scale d (fun m => rexp (w m * τ) * w m) y) + (A (scale d (fun m => rexp (w m * τ) * w m) y)) (scale d (fun n => rexp (w n * τ)) y)
    exact add_nonneg (this.trans_eq (symm _ _)) this
  --> m : Monotone fun y => ∑ i ∈ range (d + 2), ∑ i_1 ∈ range (d + 2), rexp (w i * y) * (rexp (w i_1 * y) * c i_1 i)
  have := m.le_of_tendsto (tendsto_finsetSum _ fun m _ => tendsto_finsetSum _ fun n _ =>
    (t m).mul ((t n).mul_const _)) 0
  --> this : ∑ c_1 ∈ range (d + 2), ∑ c_2 ∈ range (d + 2), 0 * (0 * c c_2 c_1) ≤ ∑ i ∈ range (d + 2), ∑ i_1 ∈ range (d + 2), rexp (w i * 0) * (rexp (w i_1 * 0) * c i_1 i)
  rw [← show scale d 1 y = y from one_mul y, hc]
  --> ⊢ 0 ≤ ∑ m ∈ range (d + 2), ∑ n ∈ range (d + 2), 1 m * (1 n * c n m)
  simpa using this

theorem young {v c p q : ℝ} (h : |v| ≤ c * (√p * √q)) (p0 : 0 ≤ p) (q0 : 0 ≤ q) (a0 : 0 ≤ a) (e0 : 0 ≤ e)
    (hc : c ^ 2 ≤ 4 * a * e) : |v| ≤ a * p + e * q := by
  refine h.trans (le_of_sq_le_sq ?_ (by positivity))
  --> ⊢ (c * (√p * √q)) ^ 2 ≤ (a * p + e * q) ^ 2
  grw [mul_pow, hc, mul_pow, sq_sqrt p0, sq_sqrt q0]
  --> ⊢ 4 * a * e * (p * q) ≤ (a * p + e * q) ^ 2
  linarith [sq_nonneg (a * p - e * q)]

theorem dot_low : dot d (j + 1) (low d y) (low d y) = dot d (j + 1) (scale d Nat.cast y) y ∧
    shell d j (scale d Nat.cast y) y = dot d (j + 1) (low d y) (low d y) ∧
    shell d j y y ≤ dot d (j + 1) (low d y) (low d y) := by
  have a : shell d j (scale d Nat.cast y) y = dot d (j + 1) (low d y) (low d y) := by
    rw [dot_succ, sum_range_succ, shell_apply]
    --> ⊢ ∑ n ∈ range d, ((dot d j) ((sl (n + 1)) (scale d Nat.cast y))) ((sl (n + 1)) y) = ∑ x ∈ range d, ((dot d j) ((sl x) (low d y))) ((sl x) (low d y)) + ((dot d j) ((sl d) (low d y))) ((sl d) (low d y))
    refine (sum_congr rfl fun n hn => ?_).trans (left_eq_add.2 (by simp [low]))
    --> n : ℕ;  hn : n ∈ range d  ⊢ … = ((dot d j) ((sl n) (low d y))) ((sl n) (low d y))
    simp [low, sl_scale, mem_range.1 hn, mem_range_le hn, ← mul_assoc, mul_self_sqrt n.cast_add_one_pos.le]
  rw [← a]
  --> ⊢ … = ((dot d (j + 1)) (scale d Nat.cast y)) y ∧ ((shell d j) (scale d Nat.cast y)) y = ((shell d j) (scale d Nat.cast y)) y ∧ ((shell d j) y) y ≤ ((shell d j) (scale d Nat.cast y)) y
  refine ⟨by simp [dot_succ', sl_scale], rfl, ?_⟩
  --> ⊢ ((shell d j) y) y ≤ ((shell d j) (scale d Nat.cast y)) y
  rw [shell_apply, shell_apply]
  --> ⊢ ∑ n ∈ range d, ((dot d j) ((sl (n + 1)) y)) ((sl (n + 1)) y) ≤ ∑ n ∈ range d, ((dot d j) ((sl (n + 1)) (scale d Nat.cast y))) ((sl (n + 1)) y)
  refine sum_le_sum fun n hn => ?_
  --> n : ℕ;  hn : n ∈ range d
  --> ⊢ ((dot d j) ((sl (n + 1)) y)) ((sl (n + 1)) y) ≤ ((dot d j) ((sl (n + 1)) (scale d Nat.cast y))) ((sl (n + 1)) y)
  simp [sl_scale, mem_range_le hn, add_mul, mul_nonneg, dot_nonneg]

/-- What Gaussian domination needs in order to give `z V ≤ 1 - T / ‖T‖ + s`. -/
def GD (sh δ χ s z : ℝ) : Prop :=
  let x := log ((1 + z * (1 - sh)) / (1 - z * (1 + sh))) / 2
  0 < 1 + z * (1 - sh) ∧ 0 < 1 - z * (1 + sh) ∧ (1 + z * (1 - sh)) * exp ((sh - 1) * x + δ * |x| + χ * (x ^ 2 / 2)) ≤ 1 + s

namespace Model
variable (X : Model)

structure Pos (j : ℕ) : Prop extends X.Ok j where
  field : ∀ k ≤ j, 0 ≤ X.field k

def mg (j : ℕ) : ℝ := mag (X.J j) (X.field j)

/-- `B` divided by the norm of `T`. -/
def N (f : Bool → ℝ) (d j : ℕ) : Form := (X.L j)⁻¹ • X.B f d j

def Hardy (D : ℕ → ℝ) (j : ℕ) : Prop := ∀ d y, vac j y = 0 → wdot d D j y y ≤ dot d j y y - X.N 1 d j y y

variable {X}

theorem N_apply : X.N f d j x y = X.B f d j x y / X.L j := inv_mul_eq_div _ _

theorem N_comm (x y : Vec) : X.N f d j x y = X.N f d j y x := by rw [N_apply, N_apply, B_comm]

theorem Ok.B_nonneg (H : X.Ok j) (d : ℕ) (y : Vec) : 0 ≤ X.B 1 d j y y := by
  simp [B, add_nonneg, H.S_nonneg]

theorem J_succ : X.J (j + 1) n = X.J j n + X.g j ^ 2 * X.lam j ^ n := sum_range_succ _ _

theorem Ok.modes' (H : X.Ok j) (hk : k ≤ j) (i : ℕ) (hi : i ∈ range k) : 0 ≤ X.g i ^ 2 ∧ 0 ≤ X.lam i ∧ X.lam i < 1 :=
  (H.modes i ((mem_range.1 hi).trans_le hk)).imp le_of_lt (.imp_left le_of_lt)

theorem Ok.J_le (H : X.Ok j) (hk : k ≤ j) (n : ℕ) : X.J k n ≤ X.J j n :=
  sum_le_sum_of_subset_of_nonneg (range_mono hk) fun i hi _ => by have := (H.modes' le_rfl i hi).2.1; /-> this : 0 ≤ X.lam i  ⊢ 0 ≤ (fun k => X.g k ^ 2) i * X.lam i ^ n -/ positivity

theorem Pos.mono (H : X.Pos j) (hk : k ≤ j) : X.Pos k :=
  ⟨⟨fun i hi => H.modes i (by omega), H.weak.mono (Jsum_nonneg (H.modes' hk)) (H.J_le hk)⟩,
    fun i hi => H.field i (by omega)⟩

theorem Ok.J_pos (H : X.Ok (j + 1)) (n : ℕ) : 0 < X.J (j + 1) n :=
  sum_pos (fun k hk => have h := H.modes k (mem_range.1 hk); mul_pos h.1 (pow_pos h.2.1 _)) (by simp)

theorem Pos.L_succ (H : X.Pos (j + 1)) : X.L j ≤ X.L (j + 1) ∧
    X.L (j + 1) ≤ X.L j * exp (X.nu j * (X.mg (j + 1) - X.sh j) ^ 2 + X.g j ^ 2 * (chi (X.J (j + 1)) / 2)) := by
  obtain ⟨g0, l0, l1⟩ := H.modes j j.lt_succ_self
  --> g0 : 0 < X.g j ^ 2;  l0 : 0 < X.lam j;  l1 : X.lam j < 1
  have W := (H.mono j.le_succ).weak
  --> W : Weak (X.J j)
  have s := (hasSum_geometric_of_lt_one l0.le l1).mul_left (X.g j ^ 2)
  --> s : HasSum (fun i => X.g j ^ 2 * X.lam j ^ i) (X.g j ^ 2 * (1 - X.lam j)⁻¹)
  rw [← div_eq_mul_inv, ← nu] at s
  --> s : HasSum (fun i => X.g j ^ 2 * X.lam j ^ i) (X.nu j)
  have f0 := H.field j j.le_succ
  --> f0 : 0 ≤ X.field j
  have f1 := H.field _ le_rfl
  --> f1 : 0 ≤ X.field (j + 1)
  have a := H.weak.pres_sub_le W f1 (X.field j) (H.weak.sum_two_le_chi H.J_pos f1) (s.congr_fun (by simp [J_succ])) g0.le
    (by simp [J_succ, g0, pow_le_one₀ l0.le l1.le])
  --> a : pres (X.J (j + 1)) (X.field (j + 1)) - pres (X.J j) (X.field j) ≤ X.nu j * mag (X.J (j + 1)) (X.field (j + 1)) ^ 2 + X.g j ^ 2 * (chi (X.J (j + 1)) / 2) + (X.field (j + 1) - X.field j) * mag (X.J (j + 1)) (X.field (j + 1))
  have b := W.pres_sub_le H.weak f0 (X.field (j + 1)) (W.sum_two_le f0) (s.neg.congr_fun (by simp [J_succ])) le_rfl
    (by simp [J_succ, g0, l0.le])
  --> b : pres (X.J j) (X.field j) - pres (X.J (j + 1)) (X.field (j + 1)) ≤ -X.nu j * mag (X.J j) (X.field j) ^ 2 + 0 * (13 / 2) + (X.field j - X.field (j + 1)) * mag (X.J j) (X.field j)
  have c := mul_nonneg (s.nonneg fun _ => by positivity) (sq_nonneg (mag (X.J j) (X.field j) - X.sh j))
  --> c : 0 ≤ X.nu j * (mag (X.J j) (X.field j) - X.sh j) ^ 2
  have e : X.field j - X.field (j + 1) = 2 * X.nu j * X.sh j := by simp [Model.field, sum_range_succ]
  rw [← neg_sub (X.field j), e] at a
  --> a : … ≤ … + -(2 * X.nu j * X.sh j) * mag (X.J (j + 1)) (X.field (j + 1))
  rw [e] at b
  --> b : … ≤ … + 2 * X.nu j * X.sh j * mag (X.J j) (X.field j)
  simp only [L, ← exp_add, exp_le_exp, P, const, sum_range_succ, mg]
  constructor <;> linarith

theorem Pos.tilt (H : X.Pos (j + 1)) (hχ : chi (X.J (j + 1)) ≤ χ) (x : ℝ) (p : 0 ≤ a) (hf : ∀ σ, f σ ≤ a * exp (x * sg σ)) :
    X.N f d (j + 1) y y ≤ a * exp (X.mg (j + 1) * x + χ * (x ^ 2 / 2)) * dot d (j + 1) y y := by
  set Y : Model := { X with b := X.b + x }
  have e (σ) : Y.S σ d (j + 1) y y = exp (x * sg σ) * X.S σ d (j + 1) y y := by
    show exp ((X.b + x) * _ - X.F) * dot d (j + 1) y (act d (X.W σ) _ y) = _ * (exp _ * _)
    --> ⊢ rexp ((X.b + x) * sg σ - X.F) * ((dot d (j + 1)) y) ((act d (X.W σ) (j + 1)) y) = rexp (x * sg σ) * (rexp (X.b * sg σ - X.F) * ((LinearMap.compl₂ (dot d (j + 1)) (act d (X.W σ) (j + 1))) y) y)
    rw [← mul_assoc, ← exp_add]; congr 2; /-> ⊢ (X.b + x) * sg σ - X.F = x * sg σ + (X.b * sg σ - X.F) -/ ring
  have l : Y.L (j + 1) ≤ exp (X.mg (j + 1) * x + χ * (x ^ 2 / 2)) * X.L (j + 1) := by
    grw [L, L, ← exp_add, exp_le_exp, ← hχ, mg, ← H.weak.pres_add_le H.J_pos (H.field _ le_rfl), P, P,
      ← add_assoc, sub_add_cancel, Model.field, Model.field, sub_add_eq_add_sub]
    --> ⊢ pres (Y.J (j + 1)) (Y.b - ∑ k ∈ range (j + 1), 2 * Y.nu k * Y.sh k) + Y.const (j + 1) ≤ pres (X.J (j + 1)) (X.b + x - ∑ k ∈ range (j + 1), 2 * X.nu k * X.sh k) + X.const (j + 1)
    rfl
  have := dot_nonneg d (j + 1) y
  --> this : 0 ≤ ((dot d (j + 1)) y) y
  rw [N_apply, div_le_iff₀ (L_pos ..)]
  --> ⊢ ((X.B f d (j + 1)) y) y ≤ a * rexp (X.mg (j + 1) * x + χ * (x ^ 2 / 2)) * ((dot d (j + 1)) y) y * X.L (j + 1)
  trans a * Y.B 1 d (j + 1) y y
  --> ⊢ ((X.B f d (j + 1)) y) y ≤ a * ((Y.B 1 d (j + 1)) y) y
  · simp only [B_apply, e, mul_sum, Pi.one_apply, one_mul, ← mul_assoc]
    --> ⊢ ∑ σ, f σ * ((X.S σ d (j + 1)) y) y ≤ ∑ x_1, a * rexp (x * sg x_1) * ((X.S x_1 d (j + 1)) y) y
    exact sum_le_sum fun σ _ => mul_le_mul_of_nonneg_right (hf σ) H.S_nonneg
  --> ⊢ a * ((Y.B 1 d (j + 1)) y) y ≤ …
  · grw [Ok.B_le (X := Y) ⟨H.modes, H.weak⟩, l]
    --> ⊢ a * (… * X.L (j + 1) * ((dot d (j + 1)) y) y) ≤ a * rexp (X.mg (j + 1) * x + χ * (x ^ 2 / 2)) * ((dot d (j + 1)) y) y * X.L (j + 1)
    exact le_of_eq (by ring)

theorem N_add : X.N (fun σ => 1 + z * f σ) d j x y = X.N 1 d j x y + z * X.N f d j x y := by
  simp [N, B]; /-> ⊢ (X.L j)⁻¹ * ((1 + z * f true) * ((X.S true d j) x) y) + (X.L j)⁻¹ * ((1 + z * f false) * ((X.S false d j) x) y) = (X.L j)⁻¹ * ((X.S true d j) x) y + (X.L j)⁻¹ * ((X.S false d j) x) y + z * ((X.L j)⁻¹ * (f true * ((X.S true d j) x) y) + (X.L j)⁻¹ * (f false * ((X.S false d j) x) y)) -/ ring

theorem Pos.gd (H : X.Pos (j + 1)) (hχ : chi (X.J (j + 1)) ≤ χ) (hδ : |X.mg (j + 1) - a| ≤ δ) (h : GD a δ χ s z)
    (d : ℕ) (y : Vec) : X.N 1 d (j + 1) y y + z * X.N (sg · - a) d (j + 1) y y ≤ (1 + s) * dot d (j + 1) y y := by
  obtain ⟨p, q, h⟩ := h
  --> p : 0 < 1 + z * (1 - a);  q : 0 < 1 - z * (1 + a)
  --> h : (1 + z * (1 - a)) * rexp ((a - 1) * (log ((1 + z * (1 - a)) / (1 - z * (1 + a))) / 2) + δ * |log ((1 + z * (1 - a)) / (1 - z * (1 + a))) / 2| + χ * ((log ((1 + z * (1 - a)) / (1 - z * (1 + a))) / 2) ^ 2 / 2)) ≤ 1 + s
  set x := log ((1 + z * (1 - a)) / (1 - z * (1 + a))) / 2
  rw [← N_add]
  --> ⊢ ((X.N (fun σ => 1 + z * (sg σ - a)) d (j + 1)) y) y ≤ (1 + s) * ((dot d (j + 1)) y) y
  refine (H.tilt hχ x (mul_pos p (exp_pos (-x))).le fun σ => le_of_eq ?_).trans
    (mul_le_mul_of_nonneg_right (h.trans' ?_) (dot_nonneg ..)) <;> rw [mul_assoc, ← exp_add]
  --> σ : Bool  ⊢ 1 + z * (sg σ - a) = (1 + z * (1 - a)) * rexp (-x + x * sg σ)
  · cases σ
    --> ⊢ 1 + z * (sg false - a) = (1 + z * (1 - a)) * rexp (-x + x * sg false)
    · rw [sg, if_neg (by simp), mul_neg_one, ← neg_add, add_halves, exp_neg, exp_log (div_pos p q)]
      --> ⊢ 1 + z * (-1 - a) = (1 + z * (1 - a)) * ((1 + z * (1 - a)) / (1 - z * (1 + a)))⁻¹
      field_simp; /-> ⊢ 1 + z * (-1 - a) = 1 - z * (1 + a) -/ ring
    --> ⊢ 1 + z * (sg true - a) = (1 + z * (1 - a)) * rexp (-x + x * sg true)
    · simp [sg]
  --> ⊢ (1 + z * (1 - a)) * rexp (-x + (X.mg (j + 1) * x + χ * (x ^ 2 / 2))) ≤ (1 + z * (1 - a)) * rexp ((a - 1) * x + δ * |x| + χ * (x ^ 2 / 2))
  · grw [← hδ, ← abs_mul, ← le_abs_self]
    --> ⊢ … ≤ (1 + z * (1 - a)) * rexp ((a - 1) * x + (X.mg (j + 1) - a) * x + χ * (x ^ 2 / 2))
    exact le_of_eq (by congr 2; /-> ⊢ -x + (X.mg (j + 1) * x + χ * (x ^ 2 / 2)) = (a - 1) * x + (X.mg (j + 1) - a) * x + χ * (x ^ 2 / 2) -/ ring)

theorem Ok.abs_sum_B_le (H : X.Ok j) {φ : ℕ → Bool → ℝ} (hw : HasSum w κ) (h : ∀ n σ, |φ n σ| ≤ w n) :
    |∑ n ∈ range d, X.B (φ n) d j (sl (n + 1) y) x| ≤ κ * X.L j * (√(shell d j y y) * nrm d j x) := by
  have := X.L_pos j
  --> this : 0 < X.L j
  have := nrm_nonneg d j x
  --> this : 0 ≤ nrm d j x
  refine (abs_sum_le_sum_abs _ _).trans <| (sum_le_sum fun n hn => ?_).trans <| sum_le_hasSum _ (fun n _ => ?_)
    ((hw.mul_right _).mul_right _)
  --> n : ℕ;  hn : n ∈ range d
  --> ⊢ |((X.B (φ n) d j) ((sl (n + 1)) y)) x| ≤ w n * X.L j * (√(((shell d j) y) y) * nrm d j x)
  all_goals have := (abs_nonneg _).trans (h n true)
  --> this : 0 ≤ w n
  · grw [H.abs_B_le (h n), nrm, shell_apply, ← single_le_sum (fun n _ => dot_nonneg d j (sl (n + 1) y)) hn]
  --> x✝ : n ∉ range d;  this : 0 ≤ w n  ⊢ 0 ≤ w n * X.L j * (√(((shell d j) y) y) * nrm d j x)
  · positivity

theorem abs_W_le (h : |X.γ j σ| ≤ Γ) (hk : k ^ 2 ≤ n.factorial) : |k * X.W σ j n 0| ≤ Γ ^ n := by
  grw [W, G_comm, G_zero, abs_mul, abs_div, abs_pow, ← h, abs_le_sqrt (x := k) (y := n.factorial) (by norm_cast),
    abs_of_nonneg (sqrt_nonneg _), mul_div_cancel₀ _ (by positivity)]

section Flat
variable (hu : ∀ n, sl (n + 1) u = 0)
include hu

theorem B_flat : X.B f d (j + 1) y u = ∑ n ∈ range (d + 1), X.B (fun σ => f σ * X.W σ j n 0) d j (sl n y) (sl 0 u) := by
  simp [B_apply, S_succ, sum_range_succ', hu, mul_assoc, mul_add, mul_sum, sum_add_distrib]; ring

theorem B_flat' : X.B f d (j + 1) y u - X.B f d j (sl 0 y) (sl 0 u) =
    ∑ n ∈ range d, X.B (fun σ => f σ * X.W σ j (n + 1) 0) d j (sl (n + 1) y) (sl 0 u) := by
  simp [B_flat hu, sum_range_succ', W, G_zero]

theorem B_flat_self : X.B f d (j + 1) u u = X.B f d j (sl 0 u) (sl 0 u) :=
  sub_eq_zero.1 (by simp [B_flat' hu, hu])

variable (H : X.Ok j) (hΓ : ∀ σ, |X.γ j σ| ≤ Γ) (g1 : Γ < 1)
include H hΓ g1

theorem Ok.cross₁ (hf : ∀ σ, |f σ| ≤ κ) : |X.B f d (j + 1) y u - X.B f d j (sl 0 y) (sl 0 u)| ≤
    κ * Γ / (1 - Γ) * X.L j * (√(shell d j y y) * nrm d j (sl 0 u)) := by
  rw [B_flat' hu]
  --> ⊢ |∑ n ∈ range d, ((X.B (fun σ => f σ * X.W σ j (n + 1) 0) d j) ((sl (n + 1)) y)) ((sl 0) u)| ≤ …
  refine H.abs_sum_B_le ((hasSum_geometric_of_lt_one ((abs_nonneg _).trans (hΓ true)) g1).mul_left _) fun n σ => ?_
  --> n : ℕ;  σ : Bool  ⊢ |f σ * X.W σ j (n + 1) 0| ≤ κ * Γ * Γ ^ n
  rw [mul_assoc, ← pow_succ']
  --> ⊢ |f σ * X.W σ j (n + 1) 0| ≤ κ * Γ ^ (n + 1)
  exact norm_mul_le_of_le (a₁ := f σ) (hf σ) (by simpa using abs_W_le (k := 1) (hΓ σ) (n + 1).factorial_pos)

theorem Ok.cross₂ : |X.B (X.γ j) d (j + 1) (low d y) u - (X.B 1 d (j + 1) y u - X.B 1 d j (sl 0 y) (sl 0 u))| ≤
    Γ ^ 2 / (1 - Γ) * X.L j * (√(shell d j y y) * nrm d j (sl 0 u)) := by
  refine le_of_eq_of_le (congrArg abs ?_) (H.abs_sum_B_le (φ := fun n σ => n * X.W σ j (n + 1) 0)
    (w := fun n => if n = 0 then 0 else Γ ^ (n + 1)) ?_ fun n σ => ?_)
  --> ⊢ … = ∑ n ∈ range d, ((X.B (fun σ => ↑n * X.W σ j (n + 1) 0) d j) ((sl (n + 1)) y)) ((sl 0) u)
  · rw [B_flat' hu, B_flat hu, sum_range_succ, show sl d (low d y) = 0 by simp [low], LinearMap.map_zero₂, add_zero,
      ← sum_sub_distrib]
    --> ⊢ ∑ x ∈ range d, (((X.B (fun σ => X.γ j σ * X.W σ j x 0) d j) ((sl x) (low d y))) ((sl 0) u) - ((X.B (fun σ => 1 σ * X.W σ j (x + 1) 0) d j) ((sl (x + 1)) y)) ((sl 0) u)) = …
    refine sum_congr rfl fun n hn => ?_
    --> n : ℕ;  hn : n ∈ range d
    --> ⊢ ((X.B (fun σ => X.γ j σ * X.W σ j n 0) d j) ((sl n) (low d y))) ((sl 0) u) - ((X.B (fun σ => 1 σ * X.W σ j (n + 1) 0) d j) ((sl (n + 1)) y)) ((sl 0) u) = …
    simp [low, mem_range.1 hn, W, ← G_succ_zero, B_apply, mul_add, ← mul_assoc, mul_self_sqrt n.cast_add_one_pos.le]
    ring
  --> ⊢ HasSum (fun n => if n = 0 then 0 else Γ ^ (n + 1)) (Γ ^ 2 / (1 - Γ))
  · rw [← hasSum_nat_add_iff' 1]
    --> ⊢ HasSum (fun n => if n + 1 = 0 then 0 else Γ ^ (n + 1 + 1)) (Γ ^ 2 / (1 - Γ) - ∑ i ∈ range 1, if i = 0 then 0 else Γ ^ (i + 1))
    simpa [pow_succ, mul_assoc, inv_mul_eq_div] using
      (hasSum_geometric_of_lt_one ((abs_nonneg _).trans (hΓ true)) g1).mul_right (Γ * Γ)
  --> n : ℕ;  σ : Bool  ⊢ |↑n * X.W σ j (n + 1) 0| ≤ if n = 0 then 0 else Γ ^ (n + 1)
  split_ifs with e
  --> e : n = 0  ⊢ |↑n * X.W σ j (n + 1) 0| ≤ 0
  · simp [e]
  --> e : ¬n = 0  ⊢ |↑n * X.W σ j (n + 1) 0| ≤ Γ ^ (n + 1)
  · exact abs_W_le (hΓ σ) (sq n ▸ Nat.mul_le_mul n.le_succ n.self_le_factorial)

end Flat

theorem S_pull : X.S σ d (j + 1) (scale d Nat.cast y) y =
    X.lam j * X.S σ d (j + 1) (low d y) (low d y) + X.γ j σ * X.S σ d (j + 1) (low d y) y := by
  rw [S_succ, S_succ, S_succ, mul_sum, mul_sum, ← sum_add_distrib, sum_range_succ', sum_range_succ (fun _ => _ + _)]
  refine congrArg₂ _ (sum_congr rfl fun n hn => ?_) (by simp [low, sl_scale])
  --> n : ℕ;  hn : n ∈ range d
  --> ⊢ ∑ m ∈ range (d + 1), X.W σ j (n + 1) m * ((X.S σ d j) ((sl (n + 1)) (scale d Nat.cast y))) ((sl m) y) = X.lam j * ∑ m ∈ range (d + 1), X.W σ j n m * ((X.S σ d j) ((sl n) (low d y))) ((sl m) (low d y)) + X.γ j σ * ∑ m ∈ range (d + 1), X.W σ j n m * ((X.S σ d j) ((sl n) (low d y))) ((sl m) y)
  rw [sum_range_succ', sum_range_succ, sum_range_succ', show sl d (low d y) = 0 by simp [low], map_zero, mul_zero,
    add_zero, mul_add, ← add_assoc, mul_sum, mul_sum, ← sum_add_distrib,
    show sl (n + 1) (scale d Nat.cast y) = √(n + 1) • sl n (low d y) by
      simp [sl_scale, low, mem_range.1 hn, mem_range_le hn, smul_smul, mul_self_sqrt n.cast_add_one_pos.le]]
  simp only [LinearMap.map_smul₂, smul_eq_mul, ← mul_assoc, mul_comm _ √(n + 1), W, G_succ_zero, G_succ_succ]
  refine congrArg₂ _ (sum_congr rfl fun m hm => ?_) rfl
  --> m : ℕ;  hm : m ∈ range d
  --> ⊢ (X.γ j σ * G (X.lam j) (X.γ j σ) (X.γ j σ) n (m + 1) + X.lam j * √(↑m + 1) * G (X.lam j) (X.γ j σ) (X.γ j σ) n m) * ((X.S σ d j) ((sl n) (low d y))) ((sl (m + 1)) y) = X.lam j * G (X.lam j) (X.γ j σ) (X.γ j σ) n m * … + X.γ j σ * G (X.lam j) (X.γ j σ) (X.γ j σ) n (m + 1) * ((X.S σ d j) ((sl n) (low d y))) ((sl (m + 1)) y)
  rw [show sl m (low d y) = √(m + 1) • sl (m + 1) y by simp [low, mem_range.1 hm], map_smul, smul_eq_mul]
  --> ⊢ … = … * (√(↑m + 1) * …) + X.γ j σ * G (X.lam j) (X.γ j σ) (X.γ j σ) n (m + 1) * ((X.S σ d j) ((sl n) (low d y))) ((sl (m + 1)) y)
  ring

theorem Pos.gd_cross (H : X.Pos (j + 1)) (hχ : chi (X.J (j + 1)) ≤ χ) (hδ : |X.mg (j + 1) - X.sh j| ≤ δ)
    (gp : GD (X.sh j) δ χ s z) (gm : GD (X.sh j) δ χ s (-z)) (z0 : 0 < z) (a0 : 0 ≤ a) (e0 : 0 ≤ e)
    (h : X.g j ^ 2 ≤ 4 * a * e * z ^ 2) (d : ℕ) (x y : Vec) : |X.N (X.γ j) d (j + 1) x y| ≤
      a * ((1 + s) * dot d (j + 1) x x - X.N 1 d (j + 1) x x) + e * ((1 + s) * dot d (j + 1) y y - X.N 1 d (j + 1) y y) := by
  have b (y) : |z * X.N (sg · - X.sh j) d (j + 1) y y| ≤ (1 + s) * dot d (j + 1) y y - X.N 1 d (j + 1) y y :=
    abs_le.2 ⟨by linarith [H.gd hχ hδ gm d y], by linarith [H.gd hχ hδ gp d y]⟩
  rw [← div_le_iff₀ (by positivity), ← div_pow, ← sq_abs] at h
  --> h : |X.g j / z| ^ 2 ≤ 4 * a * e
  refine young ?_ ((abs_nonneg _).trans (b x)) ((abs_nonneg _).trans (b y)) a0 e0 h
  --> ⊢ |((X.N (X.γ j) d (j + 1)) x) y| ≤ |X.g j / z| * (√… * √…)
  rw [show X.N (X.γ j) d (j + 1) x y = X.g j / z * (z * X.N (sg · - X.sh j) d (j + 1) x y) by
    simp [N, B, γ]; field_simp, abs_mul]
  --> ⊢ |X.g j / z| * |z * ((X.N (fun x => sg x - X.sh j) d (j + 1)) x) y| ≤ …
  gcongr
  --> ⊢ |z * ((X.N (fun x => sg x - X.sh j) d (j + 1)) x) y| ≤ √((1 + s) * ((dot d (j + 1)) x) x - ((X.N 1 d (j + 1)) x) x) * √((1 + s) * ((dot d (j + 1)) y) y - ((X.N 1 d (j + 1)) y) y)
  exact abs_le_of_dom (B := z • X.N _ d (j + 1)) ((1 + s) • dot d (j + 1) - X.N 1 d (j + 1))
    (congrArg (z * ·) (N_comm _ _)) b

theorem Hardy.succ' {α : ℝ} (h : X.Hardy D j) (H : X.Pos (j + 1)) (hχ : chi (X.J (j + 1)) ≤ χ) (hδ : |X.mg (j + 1) - X.sh j| ≤ δ)
    (hΓ : ∀ σ, |X.γ j σ| ≤ Γ) (g1 : Γ < 1) (gp : GD (X.sh j) δ χ s z) (gm : GD (X.sh j) δ χ s (-z))
    (z0 : 0 < z) (e0 : 0 < e) (e1 : e ≤ 1) (b0 : 0 < β) (ha : a ≤ 1 - X.lam j) (α0 : 0 ≤ α) (α1 : α ≤ 1 - a) (hz : X.g j ^ 2 ≤ 2 * α * e * z ^ 2)
    (old : ∀ k < j, (1 + e) * D' k + (2 * e * s + β) ≤ (1 - e) * D k) (p : 0 ≤ D' j + s)
    (new : (1 + e) * (D' j + s) + (Γ ^ 2 / (1 - Γ)) ^ 2 / (4 * β) ≤ a + (1 - α) * s) : X.Hardy D' (j + 1) := by
  intro d y₀ hy
  --> d : ℕ;  y₀ : Vec;  hy : (vac (j + 1)) y₀ = 0
  --> ⊢ ((wdot d D' (j + 1)) y₀) y₀ ≤ ((dot d (j + 1)) y₀) y₀ - ((X.N 1 d (j + 1)) y₀) y₀
  rw [← sub_nonneg]
  --> ⊢ 0 ≤ ((dot d (j + 1)) y₀) y₀ - ((X.N 1 d (j + 1)) y₀) y₀ - ((wdot d D' (j + 1)) y₀) y₀
  set P : ℕ → ℝ := fun n => if n = 0 then 1 else 0
  refine lyapunov (A := dot d (j + 1) - X.N 1 d (j + 1) - wdot d D' (j + 1)) (d := d) (w := fun n => n + P n + e)
    (fun x y => by simp [dot_comm x, N_comm x, wdot_comm x]) (fun n => by positivity) fun φ => ?_
  --> φ : ℕ → ℝ
  --> ⊢ 0 ≤ ((dot d (j + 1) - X.N 1 d (j + 1) - wdot d D' (j + 1)) (scale d (fun n => ↑n + P n + e) (scale d φ y₀))) (scale d φ y₀)
  replace hy : vac j (sl 0 (scale d φ y₀)) = 0 := mul_eq_zero_of_right _ hy
  generalize scale d φ y₀ = y at *
  --> y : Vec;  hy : (vac j) ((sl 0) y) = 0
  --> ⊢ 0 ≤ ((dot d (j + 1) - X.N 1 d (j + 1) - wdot d D' (j + 1)) (scale d (fun n => ↑n + P n + e) y)) y
  rw [show scale d (fun n => n + P n + e) y = scale d Nat.cast y + scale d P y + e • y by ext; /-> x✝ : List ℕ  ⊢ scale d (fun n => ↑n + P n + e) y x✝ = (scale d Nat.cast y + scale d P y + e • y) x✝ -/ simp [scale, add_mul]]
  --> ⊢ 0 ≤ ((dot d (j + 1) - X.N 1 d (j + 1) - wdot d D' (j + 1)) (scale d Nat.cast y + scale d P y + e • y)) y
  have hu (n : ℕ) : sl (n + 1) (scale d P y) = 0 := by simp [sl_scale, P]
  have u0 : sl 0 (scale d P y) = sl 0 y := by simp [sl_scale, P]
  generalize scale d P y = u at *
  --> u : Vec;  hu : ∀ (n : ℕ), (sl (n + 1)) u = 0;  u0 : (sl 0) u = (sl 0) y
  --> ⊢ 0 ≤ ((dot d (j + 1) - X.N 1 d (j + 1) - wdot d D' (j + 1)) (scale d Nat.cast y + u + e • y)) y
  have O := (H.mono j.le_succ).toOk
  --> O : X.Ok j
  have L0 := X.L_pos j
  --> L0 : 0 < X.L j
  have L1 := X.L_pos (j + 1)
  --> L1 : 0 < X.L (j + 1)
  have gd := H.gd_cross (a := α / 2) hχ hδ gp gm z0 (by positivity) e0.le
    (by linarith) d (low d y)
  --> gd : ∀ (y_1 : Vec), |((X.N (X.γ j) d (j + 1)) (low d y)) y_1| ≤ α / 2 * ((1 + s) * ((dot d (j + 1)) (low d y)) (low d y) - ((X.N 1 d (j + 1)) (low d y)) (low d y)) + e * ((1 + s) * ((dot d (j + 1)) y_1) y_1 - ((X.N 1 d (j + 1)) y_1) y_1)
  have c : |X.N (X.γ j) d (j + 1) (low d y) u - (X.N 1 d (j + 1) u y - X.N 1 d (j + 1) u u)| ≤
      (Γ ^ 2 / (1 - Γ)) ^ 2 / (4 * β) * shell d j y y + β * dot d j (sl 0 y) (sl 0 y) := by
    have := sub_pos.2 g1
    --> this : 0 < 1 - Γ
    refine young (c := Γ ^ 2 / (1 - Γ)) ?_ (shell_nonneg ..) (dot_nonneg ..) (by positivity) b0.le
      (le_of_eq (by field_simp))
    --> ⊢ … ≤ Γ ^ 2 / (1 - Γ) * (√(((shell d j) y) y) * √(((dot d j) ((sl 0) y)) ((sl 0) y)))
    have c := O.cross₂ hu hΓ g1 (d := d) (y := y)
    --> c : |((X.B (X.γ j) d (j + 1)) (low d y)) u - (((X.B 1 d (j + 1)) y) u - ((X.B 1 d j) ((sl 0) y)) ((sl 0) u))| ≤ Γ ^ 2 / (1 - Γ) * X.L j * (√(((shell d j) y) y) * nrm d j ((sl 0) u))
    rw [u0, nrm] at c
    --> c : |… - (((X.B 1 d (j + 1)) y) u - ((X.B 1 d j) ((sl 0) y)) ((sl 0) y))| ≤ Γ ^ 2 / (1 - Γ) * X.L j * (√(((shell d j) y) y) * √(((dot d j) ((sl 0) y)) ((sl 0) y)))
    simp only [N_apply, ← sub_div, B_flat_self hu, u0, B_comm u y]
    --> ⊢ |(((X.B (X.γ j) d (j + 1)) (low d y)) u - (((X.B 1 d (j + 1)) y) u - ((X.B 1 d j) ((sl 0) y)) ((sl 0) y))) / X.L (j + 1)| ≤ …
    grw [abs_div, c, H.L_succ.1, abs_of_pos L1]
    --> ⊢ Γ ^ 2 / (1 - Γ) * X.L (j + 1) * … / X.L (j + 1) ≤ Γ ^ 2 / (1 - Γ) * (√(((shell d j) y) y) * √(((dot d j) ((sl 0) y)) ((sl 0) y)))
    exact le_of_eq (by field_simp)
  have pull : X.N 1 d (j + 1) (scale d Nat.cast y) y =
      X.lam j * X.N 1 d (j + 1) (low d y) (low d y) + X.N (X.γ j) d (j + 1) (low d y) y := by
    simp [N, B, S_pull]; ring
  have hj : wdot d D j (sl 0 y) (sl 0 y) ≤ dot d j (sl 0 y) (sl 0 y) - X.N 1 d (j + 1) u u := by
    have := O.B_nonneg d (sl 0 y)
    --> this : 0 ≤ ((X.B 1 d j) ((sl 0) y)) ((sl 0) y)
    grw [h d _ hy, N_apply, N_apply, B_flat_self hu, u0, ← H.L_succ.1]
  have w := wdot_le old d (sl 0 y)
  --> w : (1 + e) * ((wdot d D' j) ((sl 0) y)) ((sl 0) y) + (2 * e * s + β) * (((dot d j) ((sl 0) y)) ((sl 0) y) - (vac j) ((sl 0) y) ^ 2) ≤ (1 - e) * ((wdot d D j) ((sl 0) y)) ((sl 0) y)
  have gu := le_of_abs_le (gd u)
  --> gu : ((X.N (X.γ j) d (j + 1)) (low d y)) u ≤ α / 2 * ((1 + s) * ((dot d (j + 1)) (low d y)) (low d y) - ((X.N 1 d (j + 1)) (low d y)) (low d y)) + e * ((1 + s) * ((dot d (j + 1)) u) u - ((X.N 1 d (j + 1)) u) u)
  have gy := le_of_abs_le (gd y)
  --> gy : ((X.N (X.γ j) d (j + 1)) (low d y)) y ≤ α / 2 * ((1 + s) * ((dot d (j + 1)) (low d y)) (low d y) - ((X.N 1 d (j + 1)) (low d y)) (low d y)) + e * ((1 + s) * ((dot d (j + 1)) y) y - ((X.N 1 d (j + 1)) y) y)
  obtain ⟨l1, l2, l3⟩ := @dot_low d j y
  --> l1 : ((dot d (j + 1)) (low d y)) (low d y) = ((dot d (j + 1)) (scale d Nat.cast y)) y
  --> l2 : ((shell d j) (scale d Nat.cast y)) y = ((dot d (j + 1)) (low d y)) (low d y)
  --> l3 : ((shell d j) y) y ≤ ((dot d (j + 1)) (low d y)) (low d y)
  have su (y) : shell d j u y = 0 := by simp [shell_apply, hu]
  simp only [LinearMap.sub_apply, LinearMap.map_add₂, LinearMap.map_smul₂, smul_eq_mul, wdot_succ, ← l1, l2, su, u0, hy,
    pull, dot_succ' (x := u), dot_succ' (x := y), show sl 0 (scale d Nat.cast y) = 0 by simp [sl_scale],
    LinearMap.map_zero₂] at gu gy w ⊢
  --> gu : … ≤ … + e * ((1 + s) * (((dot d j) ((sl 0) y)) ((sl 0) y) + 0) - ((X.N 1 d (j + 1)) u) u)
  --> gy : … ≤ … + e * ((1 + s) * (((dot d j) ((sl 0) y)) ((sl 0) y) + ((shell d j) y) y) - ((X.N 1 d (j + 1)) y) y)
  --> w : … + (2 * e * s + β) * (((dot d j) ((sl 0) y)) ((sl 0) y) - 0 ^ 2) ≤ …  ⊢ (long)
  linarith only [gu, gy, w, neg_le_of_abs_le c, mul_le_mul_of_nonneg_left hj (sub_nonneg.2 e1),
    mul_le_mul_of_nonneg_left ha (N_apply ▸ div_nonneg (H.B_nonneg d (low d y)) L1.le),
    mul_le_mul_of_nonneg_left (N_apply ▸ (div_le_iff₀' L1).2 (H.B_le d (low d y))) (sub_nonneg.2 α1),
    mul_le_mul_of_nonneg_left new (dot_nonneg d (j + 1) (low d y)),
    mul_le_mul_of_nonneg_left l3 (by positivity : 0 ≤ e * (D' j + s) + (Γ ^ 2 / (1 - Γ)) ^ 2 / (4 * β))]

theorem Hardy.succ (h : X.Hardy D j) (H : X.Pos (j + 1)) (hχ : chi (X.J (j + 1)) ≤ χ) (hδ : |X.mg (j + 1) - X.sh j| ≤ δ)
    (hΓ : ∀ σ, |X.γ j σ| ≤ Γ) (g1 : Γ < 1) (gp : GD (X.sh j) δ χ s z) (gm : GD (X.sh j) δ χ s (-z))
    (z0 : 0 < z) (e0 : 0 < e) (e1 : e ≤ 1) (b0 : 0 < β) (ha : a ≤ 1 - X.lam j) (hz : X.g j ^ 2 ≤ 2 * (1 - a) * e * z ^ 2)
    (old : ∀ k < j, (1 + e) * D' k + (2 * e * s + β) ≤ (1 - e) * D k) (p : 0 ≤ D' j + s)
    (new : (1 + e) * (D' j + s) + (Γ ^ 2 / (1 - Γ)) ^ 2 / (4 * β) ≤ a * (1 + s)) : X.Hardy D' (j + 1) :=
  h.succ' H hχ hδ hΓ g1 gp gm z0 e0 e1 b0 ha (by linarith [H.modes j j.lt_succ_self]) le_rfl hz old p (by linarith)

end Model

end

end Fock
end

section -- Block.Defs
/-! The statement of the block theorem, `Plan.Claim`.  `T = X.B 1`, `V = X.B sg` and `H = 1 - T`, for a model with no shifts and `X.L M = 1`.

From the softest mode to the hardest, bond `k` carries `N k` explicit vectors.  At bond `M` they are the three orders of the residual, and zeros.
Site `k` forms linear combinations of their levels.  It keeps `N k` of them and emits the others, each at the cost of a form `W k b`. -/
namespace Block
open Finset Fock

noncomputable section

def PSD (n : ℕ) (m : ℕ → ℕ → ℝ) : Prop := … (left out)

/-- The reverse order gives the checker a sparser Cholesky factor. -/
def Psd (n : ℕ) (m : ℕ → ℕ → ℝ) : Prop := PSD n fun a b => m (n - 1 - a) (n - 1 - b)

/-- Gaussian domination on the first `k` modes. -/
def Dom (X : Model) (d k : ℕ) (c xm : ℝ) : Prop := ∀ v x, |x| ≤ xm → X.B 1 d k v v + x * X.B sg d k v v ≤ (1 + c * x ^ 2) * dot d k v v

/-- `(H + τ - x V)⁻¹ ≤ W` on the first `k` modes: on all vectors if `perp = 0`, and else off the vacuum. -/
def Blk (X : Model) (d k perp : ℕ) (τ xm : ℝ) (W : Form) : Prop := ∀ y v x, |x| ≤ xm → perp = 0 ∨ vac k v = 0 →
  2 * dot d k y v + X.B 1 d k v v + x * X.B sg d k v v ≤ (1 + τ) * dot d k v v + W y y

/-- A sparse matrix.  Entry `s < cnt p` of row `p` is `val p s`, and multiplies level `lev p s` of vector `src p s`.
Only the proof uses `ty` and `cpl`.  The test vector of row `p` is even, odd, even and off the vacuum, or chosen by the proof, for `ty p = 0, 1, 2, 3`. -/
structure Node where
  rows : ℕ
  (ty grp cnt : ℕ → ℕ)
  (lev src : ℕ → ℕ → ℕ)
  (val cpl : ℕ → ℕ → ℝ)

namespace Node
variable (G : Node)

def row (r : ℕ → Vec) (n p : ℕ) : Vec := ∑ s ∈ range (G.cnt p), G.val p s • sl (n + G.lev p s) (r (G.src p s))

def cost (W : ℕ → Form) (kept : ℕ) (y : ℕ → Vec) : ℝ := ∑ p ∈ range G.rows, if p < kept then 0 else W (G.grp p) (y p) (y p)

def dense (p n i : ℕ) : ℝ := ∑ s ∈ range (G.cnt p), if G.lev p s = n ∧ G.src p s = i then G.val p s else 0

def link (kept p p' : ℕ) : ℝ := if kept ≤ p ∧ kept ≤ p' ∧ G.grp p = G.grp p' then G.cpl p p' else 0

end Node

/-- `node k 0` acts on the levels `0..3` of mode `k`, and its first `N k` rows are kept.  `node k 1` has `lev = 0`, and acts on each level `n ≥ 4`.
Below the base, `N = rows = 0`.  Group `b < nb k` needs `Blk` for `perp k b`, `τ k b`, `x k b`.  `c₀` is a prior lower bound on `θ * (χ - 1) / 2`.
The test vectors at bond `k` have the budget `Q k 0 ⊗ H + Q k 1 ⊗ V + Q k 2 ⊗ 1`.  `D`, `q` and `xq` bound the couplings to the levels `n ≥ 4`. -/
structure Plan where
  (N nb : ℕ → ℕ)
  node : ℕ → ℕ → Node
  Q' : ℕ → ℕ → ℕ → ℕ → ℝ
  perp : ℕ → ℕ → ℕ
  (τ x D : ℕ → ℕ → ℝ)
  (c q xq : ℕ → ℝ)
  (xm c' θ c₀ : ℝ)

abbrev Within (a b : ℕ) : Prop := a = b ∨ a = 2 ∧ b = 0

namespace Plan
variable (P : Plan) (lam g : ℕ → ℝ) (M k o : ℕ)

def Y (W : ℕ → ℕ → Form) (d : ℕ) : ℕ → (ℕ → Vec) → ℝ
  | 0, _ => 0
  | k + 1, r => Y W d k ((P.node k 0).row r 0) + (P.node k 0).cost (W k) (P.N k) ((P.node k 0).row r 0) +
      ∑ n ∈ Ico 4 (d + 1), (P.node k 1).cost (W k) 0 ((P.node k 1).row r n)

def Q (f i j : ℕ) : ℝ := if i = j ∨ max i j < 4 then P.Q' k f i j else 0

def kept : ℕ := if o = 0 then P.N k else 0

def oldTy (n i : ℕ) : ℕ :=
  let t := (P.node (k + 1) 0).ty i
  if t = 3 then 3 else if o = 0 then (if n = 0 then t else (t + n) % 2) else 0

def old (f n i m j : ℕ) : ℝ :=
  let w := (if (f + n + m) % 2 = 0 then P.Q (k + 1) 0 i j else -P.Q (k + 1) 1 i j) * if o = 0 then G (lam k) (g k) (g k) n m else lam k ^ 4
  let l := if n = m ∧ i = j then 3 * P.q k * ((4 * P.q k) ^ (3 - (4 * o + n))) ^ 2 * P.D k i else 0
  let a := w - l * lam k ^ (4 * o + n + 1)
  if f = 0 then a else if f = 1 then -w else (if n = m then P.Q (k + 1) 0 i j + P.Q (k + 1) 2 i j - l else 0) - a

def new (f p p' : ℕ) : ℝ :=
  if p < P.kept k o ∧ p' < P.kept k o then P.Q k f p p' else if f = 1 then P.x k ((P.node k o).grp p) * (P.node k o).link (P.kept k o) p p'
  else if p = p' then (if f = 0 then 1 else P.τ k ((P.node k o).grp p)) else 0

def slack (f p p' : ℕ) : ℝ :=
  let G := P.node k o
  ∑ s ∈ range (G.cnt p), G.val p s * ∑ t ∈ range (G.cnt p'), (if G.src p s = G.src p' t ∨ max (G.src p s) (G.src p' t) < 4 then
    G.val p' t * P.old lam g k o f (G.lev p s) (G.src p s) (G.lev p' t) (G.src p' t) else 0) - P.new k o f p p'

def Shape : Prop :=
  let G := P.node k o
  ∀ p < G.rows, G.grp p < P.nb k ∧ (p < P.kept k o ∨ G.ty p ≠ 0 ∨ P.perp k (G.grp p) = 0) ∧ ∀ s < G.cnt p, G.lev p s < 4 - 3 * o ∧
    G.src p s < P.N (k + 1) ∧ (P.oldTy k o (G.lev p s) (G.src p s) = 3 ∨ Within (G.ty p) (P.oldTy k o (G.lev p s) (G.src p s)))

def gram (s n i m j : ℕ) : ℝ :=
  let G := P.node k o
  if Within s (P.oldTy k o n i) ∧ Within s (P.oldTy k o m j) then
    (∑ p ∈ range G.rows, if Within s (G.ty p) then G.dense p n i * G.dense p m j else 0) - if n = m ∧ i = j then (1 / 2) ^ 250 else 0
  else if n = m ∧ i = j then 1 else 0

def NodeOk : Prop :=
  let G := P.node k o
  let N := P.N (k + 1)
  P.Shape k o ∧ (∀ s < 3, Psd ((4 - 3 * o) * N) fun a b => P.gram k o s (a / N) (a % N) (b / N) (b % N)) ∧
    (PSD G.rows fun a b => (if a = b then 1 else 0) - |G.link (P.kept k o) a b|) ∧
    (P.c' ≤ P.c k ∨ ∀ s < 2, Psd G.rows fun a b => P.xm * P.slack lam g k o 0 a b + (-1) ^ s * P.slack lam g k o 1 a b) ∧
    Psd (G.rows * 2) fun a b => P.slack lam g k o (a % 2 + b % 2) (a / 2) (b / 2) / P.c k ^ (a % 2 * (b % 2))

def Site : Prop :=
  let μ := lam k + g k ^ 2
  (P.N k ≤ (P.node k 0).rows ∧ ∀ o < 2, P.NodeOk lam g k o) ∧ 0 < P.c k ∧ (∀ b < P.nb k, 0 ≤ P.x k b) ∧
    (0 ≤ g k ∧ μ < 1 ∧ 0 < P.q k ∧ 4 * P.q k ≤ 1 ∧ 0 < P.xq k ∧ P.xq k ≤ 1 ∧ 1 ≤ P.c' ∧
      P.c' * g k ^ 2 ≤ (P.q k * μ) ^ 2 * (1 - μ) ∧ P.xq k * g k ≤ P.q k * μ * (1 - μ)) ∧
    PSD (P.N (k + 1)) fun a b => (if a = b then P.D k a else 0) - (|P.Q (k + 1) 0 a b| + |P.Q (k + 1) 1 a b| / P.xq k)

/-- `θ (2 H(e, u) + H[w] - 2 V(e, w)) + c₀ T[e]`, for the test vectors `u, w, e`. -/
def top (f i j : ℕ) : ℝ :=
  if i + j = 4 then (f - 1) * P.c₀ else if i + j = f + 2 then (-1) ^ f * P.θ else 0

/-- What ./exp/helper3/emit.py asserts. -/
def Checks : Prop :=
  let ty := (P.node M 0).ty
  (∀ k < M, P.N (k + 1) = 0 ∧ P.N k + (P.node k 0).rows + (P.node k 1).rows = 0 ∨ P.N (k + 1) ≠ 0 ∧ P.Site lam g k) ∧
    P.N 0 = 0 ∧ 3 ≤ P.N M ∧ 0 < P.xm ∧ |P.θ| = 1 ∧
    ty 0 = 3 ∧ (ty 1 = 1 ∨ P.θ < 0 ∧ ty 1 = 3) ∧ ty 2 = 2 ∧ (∀ i < P.N M, i < 3 ∨ ty i ≠ 3) ∧
    ∀ f < 3, ∀ i < 3, ∀ j < 3, P.Q M f i j = P.top f i j

/-- What helper6 proves. -/
def Inputs (X : Model) (M d : ℕ) (W : ℕ → ℕ → Form) : Prop := ∀ k < M, P.N (k + 1) ≠ 0 →
  Dom X d k (P.c k) P.xm ∧ Dom X d k P.c' (1 / P.c') ∧ ∀ b < P.nb k, Blk X d k (P.perp k b) (P.τ k b) (P.x k b) (W k b)

/-- If `(H - h V + h ^ 2 c T) (e + h w + h ^ 2 e₂) = r 0 + h r 1 + h ^ 2 r 2` modulo `h ^ 3`.  The other `r i` are arbitrary.
`Block/Main.lean` proves `P.Checks X.lam X.g M → X.Ok M → (∀ k, X.sh k = 0) → 3 ≤ d → P.Inputs X M d W → X.L M = 1 → P.Claim X M d W`. -/
def Claim (X : Model) (M d : ℕ) (W : ℕ → ℕ → Form) : Prop := ∀ (e w e₂ : Vec) (r : ℕ → Vec) (c : ℝ), P.c₀ ≤ P.θ * c → vac M e = 0 →
  (∀ a : List ℕ, a.length = M → (if a.sum % 2 = 0 then w a else e a) = 0) →
  (∀ v, dot d M v (r 0) = dot d M v e - X.B 1 d M v e) →
  (∀ v, dot d M v (r 1) = dot d M v w - X.B 1 d M v w - X.B sg d M v e) →
  dot d M e (r 2) = dot d M e e₂ - X.B 1 d M e e₂ - X.B sg d M e w + c * X.B 1 d M e e →
  P.θ * (dot d M e (r 2) + dot d M w (r 1) + dot d M e₂ (r 0)) ≤ P.Y W d M r

end Plan

end

end Block
end

section -- Block.Lmi
/-! What `PSD` implies for families of vectors.  The main lemma is `lmi`. -/
namespace Block
open Finset Fock

noncomputable section

section
open Matrix MatrixOrder
variable {n : ℕ} {A B C : Matrix (Fin n) (Fin n) ℝ} {c xm : ℝ}

theorem exists_diag (hA : A.PosDef) (hC : C.IsHermitian) :
    ∃ (R : Matrix (Fin n) (Fin n) ℝ) (w : Fin n → ℝ), IsUnit R ∧ A = star R * diagonal 1 * R ∧ C = star R * diagonal w * R := by
  obtain ⟨_, ⟨b, rfl⟩, rfl⟩ := CStarAlgebra.isStrictlyPositive_iff_eq_star_mul_self.1 hA.isStrictlyPositive
  --> b : (Matrix (Fin n) (Fin n) ℝ)ˣ;  hA : (star ↑b * ↑b).PosDef
  --> ⊢ ∃ R w, IsUnit R ∧ star ↑b * ↑b = star R * diagonal 1 * R ∧ C = star R * diagonal w * R
  have h := isHermitian_conjTranspose_mul_mul b⁻¹.1 hC
  --> h : ((↑b⁻¹)ᴴ * C * ↑b⁻¹).IsHermitian
  refine ⟨star h.eigenvectorUnitary.1 * b.1, h.eigenvalues, Unitary.isUnit_coe.star.mul b.isUnit, ?_, ?_⟩
  --> ⊢ star ↑b * ↑b = star (star ↑h.eigenvectorUnitary * ↑b) * diagonal 1 * (star ↑h.eigenvectorUnitary * ↑b)
  · simp [← mul_assoc, mul_assoc (star b.1)]
  --> ⊢ C = star (star ↑h.eigenvectorUnitary * ↑b) * diagonal h.eigenvalues * (star ↑h.eigenvectorUnitary * ↑b)
  · have e := congrArg (star b.1 * · * b.1) h.spectral_theorem
    --> e : star ↑b * ((↑b⁻¹)ᴴ * C * ↑b⁻¹) * ↑b = star ↑b * ((Unitary.conjStarAlgAut ℝ (Matrix (Fin n) (Fin n) ℝ)) h.eigenvectorUnitary) (diagonal (RCLike.ofReal ∘ h.eigenvalues)) * ↑b
    simp only [← mul_assoc, ← star_eq_conjTranspose, ← star_mul, Units.inv_mul, Units.inv_mul_cancel_right] at e
    --> e : star 1 * C = star ↑b * (… ⋯.eigenvectorUnitary) … * ↑b
    exact (by simp : C = star 1 * C).trans (e.trans (by simp [mul_assoc]; /-> ⊢ star ↑b * (↑⋯.eigenvectorUnitary * (diagonal h.eigenvalues * (star ↑⋯.eigenvectorUnitary * ↑b))) = star ↑b * (↑⋯.eigenvectorUnitary * (diagonal h.eigenvalues * (star ↑⋯.eigenvectorUnitary * ↑b))) -/ rfl))

theorem dot_diag (w x y : Fin n → ℝ) : x ⬝ᵥ (star A * diagonal w * A) *ᵥ y = ∑ e, (A *ᵥ x) e * (w e * (A *ᵥ y) e) := by
  rw [← mulVec_mulVec, ← mulVec_mulVec, dotProduct_mulVec, show star A = Aᵀ from rfl, vecMul_transpose]
  --> ⊢ A *ᵥ x ⬝ᵥ diagonal w *ᵥ A *ᵥ y = ∑ e, (A *ᵥ x) e * (w e * (A *ᵥ y) e)
  simp only [dotProduct, mulVec_diagonal]

theorem exists_lmi (hA : A.PosDef) (hB : B.IsHermitian) (hC : C.IsHermitian) (c0 : 0 < c)
    (h : ∀ x y, 0 ≤ x ⬝ᵥ A *ᵥ x + 2 * x ⬝ᵥ C *ᵥ y + y ⬝ᵥ B *ᵥ y / c) :
    ∃ (R S : Matrix (Fin n) (Fin n) ℝ) (w : Fin n → ℝ), ((∀ x, |x ⬝ᵥ C *ᵥ x| ≤ xm * x ⬝ᵥ A *ᵥ x) → ∀ e, |w e| ≤ xm) ∧
      A = star R * diagonal 1 * R ∧ C = star R * diagonal w * R ∧ B - star R * diagonal (c * w · ^ 2) * R = star S * diagonal 1 * S := by
  obtain ⟨R, w, u, rfl, rfl⟩ := exists_diag hA hC
  --> R : Matrix (Fin n) (Fin n) ℝ;  w : Fin n → ℝ;  u : IsUnit R;  hA : (star R * diagonal 1 * R).PosDef
  --> hC : (star R * diagonal w * R).IsHermitian
  --> h : ∀ (x y : Fin n → ℝ), 0 ≤ x ⬝ᵥ (star R * diagonal 1 * R) *ᵥ x + 2 * x ⬝ᵥ (star R * diagonal w * R) *ᵥ y + y ⬝ᵥ B *ᵥ y / c
  --> ⊢ ∃ R_1 S w_1, ((∀ (x : Fin n → ℝ), |x ⬝ᵥ (star R * diagonal w * R) *ᵥ x| ≤ xm * x ⬝ᵥ (star R * diagonal 1 * R) *ᵥ x) → ∀ (e : Fin n), |w_1 e| ≤ xm) ∧ star R * diagonal 1 * R = star R_1 * diagonal 1 * R_1 ∧ star R * diagonal w * R = star R_1 * diagonal w_1 * R_1 ∧ B - (star R_1 * diagonal fun x => c * w_1 x ^ 2) * R_1 = star S * diagonal 1 * S
  choose i hi using mulVec_surjective_iff_isUnit.2 u
  --> i : (Fin n → ℝ) → Fin n → ℝ;  hi : ∀ (b : Fin n → ℝ), R *ᵥ i b = b
  simp only [dot_diag] at h
  --> h : ∀ (x y : Fin n → ℝ), 0 ≤ ∑ e, (R *ᵥ x) e * (1 e * (R *ᵥ x) e) + 2 * ∑ e, (R *ᵥ x) e * (w e * (R *ᵥ y) e) + y ⬝ᵥ B *ᵥ y / c
  have : (B - star R * diagonal (c * w · ^ 2) * R).PosSemidef := by
    refine .of_dotProduct_mulVec_nonneg (hB.sub (isHermitian_conjTranspose_mul_mul _ (isHermitian_diagonal _))) fun y => ?_
    --> y : Fin n → ℝ  ⊢ 0 ≤ star y ⬝ᵥ (B - (star R * diagonal fun x => c * w x ^ 2) * R) *ᵥ y
    refine (mul_nonneg (h (i fun e => -w e * (R *ᵥ y) e) y) c0.le).trans_eq ?_
    --> ⊢ (∑ e, (R *ᵥ i fun e => -w e * (R *ᵥ y) e) e * (1 e * (R *ᵥ i fun e => -w e * (R *ᵥ y) e) e) + 2 * ∑ e, (R *ᵥ i fun e => -w e * (R *ᵥ y) e) e * (w e * (R *ᵥ y) e) + y ⬝ᵥ B *ᵥ y / c) * c = …
    rw [hi, star_trivial, sub_mulVec, dotProduct_sub, dot_diag, add_mul, div_mul_cancel₀ _ c0.ne', sub_eq_neg_add, mul_sum,
      ← sum_add_distrib, sum_mul, ← sum_neg_distrib]
    --> ⊢ ∑ i, (-w i * (R *ᵥ y) i * (1 i * (-w i * (R *ᵥ y) i)) + 2 * (-w i * (R *ᵥ y) i * (w i * (R *ᵥ y) i))) * c + y ⬝ᵥ B *ᵥ y = ∑ x, -((R *ᵥ y) x * (c * w x ^ 2 * (R *ᵥ y) x)) + y ⬝ᵥ B *ᵥ y
    exact congrArg (· + _) (sum_congr rfl fun _ _ => by rw [Pi.one_apply]; /-> x✝¹ : Fin n;  x✝ : x✝¹ ∈ univ  ⊢ (-w x✝¹ * (R *ᵥ y) x✝¹ * (1 * (-w x✝¹ * (R *ᵥ y) x✝¹)) + 2 * (-w x✝¹ * (R *ᵥ y) x✝¹ * (w x✝¹ * (R *ᵥ y) x✝¹))) * c = -((R *ᵥ y) x✝¹ * (c * w x✝¹ ^ 2 * (R *ᵥ y) x✝¹)) -/ ring)
  obtain ⟨S, e⟩ := CStarAlgebra.nonneg_iff_eq_star_mul_self.1 this.nonneg
  --> S : Matrix (Fin n) (Fin n) ℝ;  e : B - (star R * diagonal fun x => c * w x ^ 2) * R = star S * S
  exact ⟨R, S, w, fun r e => by simp only [dot_diag] at r; simpa [hi, Pi.single_apply] using r (i (Pi.single e 1)), rfl, rfl, by simp [e]⟩

def symm (n : ℕ) (m : ℕ → ℕ → ℝ) : Matrix (Fin n) (Fin n) ℝ := fun i j => (m i j + m j i) / 2

theorem symm_herm (m) : (symm n m).IsHermitian := by ext; /-> i✝ j✝ : Fin n  ⊢ (symm n m)ᴴ i✝ j✝ = symm n m i✝ j✝ -/ simp [symm, add_comm]

theorem sum_symm (m F : ℕ → ℕ → ℝ) : ∑ i, ∑ j, symm n m i j * F i j =
    (∑ i ∈ range n, ∑ j ∈ range n, m i j * F i j + ∑ i ∈ range n, ∑ j ∈ range n, m i j * F j i) / 2 := by
  rw [sum_comm (f := fun i j => m i j * F j i)]
  --> ⊢ ∑ i, ∑ j, symm n m i j * F ↑i ↑j = (… + ∑ y ∈ range n, ∑ x ∈ range n, m x y * F y x) / 2
  simp only [sum_range, symm, div_mul_eq_mul_div, add_mul, ← sum_div, sum_add_distrib]

theorem dot_symm (m) (x y : ℕ → ℝ) : x ∘ Fin.val ⬝ᵥ symm n m *ᵥ y ∘ Fin.val =
    (∑ i ∈ range n, ∑ j ∈ range n, x i * m i j * y j + ∑ i ∈ range n, ∑ j ∈ range n, y i * m i j * x j) / 2 := by
  simpa only [dotProduct, mulVec, Function.comp, Finset.mul_sum, mul_comm, mul_left_comm] using sum_symm (n := n) m (x · * y ·)

theorem fin_surj (x : Fin n → ℝ) : ∃ y : ℕ → ℝ, y ∘ Fin.val = x := Fin.val_injective.surjective_comp_right x

theorem Psd.psd {m} (h : Psd n m) : PSD n m := fun x => (h fun a => x (n - 1 - a)).trans_eq <|
  (sum_congr rfl fun _ _ => sum_range_reflect (fun j => _ * m _ j * x j) n).trans (sum_range_reflect (fun i => ∑ j ∈ range n, x i * m i j * x j) n)

theorem PSD.posDef {m} (h : PSD n m) (c0 : 0 < c) : (symm n m + c • 1).PosDef := by
  refine .posSemidef_add (.of_dotProduct_mulVec_nonneg (symm_herm m) fun x => ?_) (.smul .one c0)
  --> x : Fin n → ℝ  ⊢ 0 ≤ star x ⬝ᵥ symm n m *ᵥ x
  obtain ⟨x, rfl⟩ := fin_surj x
  --> x : ℕ → ℝ  ⊢ 0 ≤ star (x ∘ Fin.val) ⬝ᵥ symm n m *ᵥ x ∘ Fin.val
  rw [star_trivial, dot_symm, add_self_div_two]; exact h x

theorem PSD.solve {m} (h : PSD n m) (s : ∀ i j, m i j = m j i) (c0 : 0 < c) (y : ℕ → ℝ) :
    ∃ x : ℕ → ℝ, ∀ i < n, ∑ j ∈ range n, (m i j + if i = j then c else 0) * x j = y i := by
  obtain ⟨x, e⟩ := mulVec_surjective_iff_isUnit.2 (h.posDef c0).isUnit (y ·)
  --> x : Fin n → ℝ;  e : (symm n m + c • 1) *ᵥ x = fun x => y ↑x
  obtain ⟨x, rfl⟩ := fin_surj x
  --> x : ℕ → ℝ;  e : (symm n m + c • 1) *ᵥ x ∘ Fin.val = fun x => y ↑x
  exact ⟨x, fun i hi => by simpa [sum_range, mulVec, dotProduct, symm, s i, one_apply, Fin.ext_iff] using congrFun e ⟨i, hi⟩⟩

theorem sum_two (f : ℕ → ℕ → ℝ) : ∑ a ∈ range (n * 2), f (a % 2) (a / 2) = ∑ i ∈ range n, (f 0 i + f 1 i) := by
  induction n with
  --> ⊢ ∑ a ∈ range (0 * 2), f (a % 2) (a / 2) = ∑ i ∈ range 0, (f 0 i + f 1 i)
  | zero => rfl
  --> ih : ∑ a ∈ range (n * 2), f (a % 2) (a / 2) = ∑ i ∈ range n, (f 0 i + f 1 i)
  --> ⊢ ∑ a ∈ range ((n + 1) * 2), f (a % 2) (a / 2) = ∑ i ∈ range (n + 1), (f 0 i + f 1 i)
  | succ n ih => simp [add_mul, sum_range_succ, ih, show (n * 2 + 1) / 2 = n by omega, add_assoc]

def pair (n : ℕ) (m : ℕ → ℕ → ℕ → ℝ) (F : ℕ → Form) (a : ℕ → Vec) : ℝ :=
  ∑ i ∈ range n, ∑ j ∈ range n, ∑ f ∈ range 3, m f i j * F f (a i) (a j)

theorem sum_three (f : ℕ → ℝ) : ∑ i ∈ range 3, f i = f 0 + f 1 + f 2 := by simp [sum_range_succ]

theorem lmi {m : ℕ → ℕ → ℕ → ℝ} {F : ℕ → Form} (c0 : 0 < c) (x0 : 0 < xm)
    (h : PSD (n * 2) fun a b => m (a % 2 + b % 2) (a / 2) (b / 2) / c ^ (a % 2 * (b % 2))) (s : ∀ f x y, F f x y = F f y x) (p : ∀ v, 0 ≤ F 2 v v)
    (gd : ∀ v x, ((∀ s < 2, Psd n fun a b => xm * m 0 a b + (-1) ^ s * m 1 a b) → |x| ≤ xm) → 0 ≤ F 0 v v + x * F 1 v v + c * x ^ 2 * F 2 v v)
    (a : ℕ → Vec) : 0 ≤ pair n m F a := by
  let q (f) (x y : ℕ → ℝ) := ∑ i ∈ range n, ∑ j ∈ range n, x i * m f i j * y j
  replace h (x y) : 0 ≤ q 0 x x + (q 1 x y + q 1 y x) + q 2 y y / c := by
    let z (e : ℕ) := if e = 0 then x else y
    have := (h fun a => z (a % 2) (a / 2)).trans_eq ((sum_congr rfl fun a _ => sum_two fun f j => _ * (m (_ + f) _ j / c ^ (_ * f)) * z f j).trans
      (sum_two fun e i => ∑ j ∈ range n, (z e i * (m (e + 0) i j / c ^ (e * 0)) * x j + z e i * (m (e + 1) i j / c ^ (e * 1)) * y j)))
    --> this : 0 ≤ ∑ i ∈ range n, (∑ j ∈ range n, (z 0 i * (m (0 + 0) i j / c ^ (0 * 0)) * x j + z 0 i * (m (0 + 1) i j / c ^ (0 * 1)) * y j) + ∑ j ∈ range n, (z 1 i * (m (1 + 0) i j / c ^ (1 * 0)) * x j + z 1 i * (m (1 + 1) i j / c ^ (1 * 1)) * y j))
    simp [z, sum_add_distrib, mul_div, div_mul_eq_mul_div, ← sum_div] at this
    linarith only [this]
  let t (A : Matrix (Fin n) (Fin n) ℝ) (f) := ∑ i, ∑ j, A i j * F f (a i) (a j)
  have td (R : Matrix (Fin n) (Fin n) ℝ) (w f) : t (star R * diagonal w * R) f = ∑ e, w e * F f (∑ i, R e i • a i) (∑ i, R e i • a i) := by
    simp only [t, mul_apply (N := R), mul_diagonal, star_apply, star_trivial, LinearMap.map_sum₂, LinearMap.map_smul₂, smul_eq_mul]
    --> ⊢ ∑ x, ∑ x_1, (∑ x_2, R x_2 x * w x_2 * R x_2 x_1) * ((F f) (a ↑x)) (a ↑x_1) = ∑ x, w x * ∑ x_1, R x x_1 * ((F f) (a ↑x_1)) (∑ i, R x i • a ↑i)
    simp only [map_sum, LinearMap.map_smul, smul_eq_mul, Finset.mul_sum, Finset.sum_mul]
    --> ⊢ ∑ x, ∑ x_1, ∑ i, R i x * w i * R i x_1 * ((F f) (a ↑x)) (a ↑x_1) = ∑ x, ∑ x_1, ∑ i, w x * (R x x_1 * (R x i * ((F f) (a ↑x_1)) (a ↑i)))
    exact sum_comm_cycle.trans (sum_congr rfl fun _ _ => sum_congr rfl fun _ _ => sum_congr rfl fun _ _ => by ring)
  have ts (f) : t (symm n (m f)) f = ∑ i ∈ range n, ∑ j ∈ range n, m f i j * F f (a i) (a j) :=
    (sum_symm _ fun i j => F f (a i) (a j)).trans (by simp only [s f, add_self_div_two])
  refine le_of_forall_pos_le_add fun δ δ0 => ?_
  --> δ : ℝ;  δ0 : 0 < δ  ⊢ 0 ≤ pair n m F a + δ
  obtain ⟨ε, ε0, hε⟩ := exists_pos_mul_lt δ0 (t 1 0)
  --> ε : ℝ;  ε0 : 0 < ε;  hε : t 1 0 * ε < δ
  have le (x) : x ⬝ᵥ symm n (m 0) *ᵥ x ≤ x ⬝ᵥ (symm n (m 0) + ε • 1) *ᵥ x := by
    simpa [add_mulVec] using (PosSemidef.one.smul ε0.le).dotProduct_mulVec_nonneg x
  obtain ⟨R, S, w, hw, eA, eC, eB⟩ := exists_lmi (xm := xm) (PSD.posDef (m := m 0) (fun x => by simpa [q] using h x 0) ε0)
    (symm_herm (m 2)) (symm_herm (m 1)) c0 fun x y => by
      --> x y : Fin n → ℝ
      --> ⊢ 0 ≤ x ⬝ᵥ (symm n (m 0) + ε • 1) *ᵥ x + 2 * x ⬝ᵥ symm n (m 1) *ᵥ y + y ⬝ᵥ symm n (m 2) *ᵥ y / c
      obtain ⟨x, rfl⟩ := fin_surj x
      --> x : ℕ → ℝ
      --> ⊢ 0 ≤ x ∘ Fin.val ⬝ᵥ (symm n (m 0) + ε • 1) *ᵥ x ∘ Fin.val + 2 * x ∘ Fin.val ⬝ᵥ symm n (m 1) *ᵥ y + y ⬝ᵥ symm n (m 2) *ᵥ y / c
      obtain ⟨y, rfl⟩ := fin_surj y
      --> y : ℕ → ℝ
      --> ⊢ 0 ≤ … + 2 * x ∘ Fin.val ⬝ᵥ symm n (m 1) *ᵥ y ∘ Fin.val + y ∘ Fin.val ⬝ᵥ symm n (m 2) *ᵥ y ∘ Fin.val / c
      grw [← le, dot_symm, dot_symm, dot_symm, add_self_div_two, add_self_div_two]; linarith only [h x y]
  --> R S : Matrix (Fin n) (Fin n) ℝ;  w : Fin n → ℝ
  --> hw : (∀ (x : Fin n → ℝ), |x ⬝ᵥ symm n (m 1) *ᵥ x| ≤ xm * x ⬝ᵥ (symm n (m 0) + ε • 1) *ᵥ x) → ∀ (e : Fin n), |w e| ≤ xm
  --> eA : symm n (m 0) + ε • 1 = star R * diagonal 1 * R;  eC : symm n (m 1) = star R * diagonal w * R
  --> eB : symm n (m 2) - (star R * diagonal fun x => c * w x ^ 2) * R = star S * diagonal 1 * S
  have a0 := td R 1 0
  --> a0 : t (star R * diagonal 1 * R) 0 = ∑ e, 1 e * ((F 0) (∑ i, R e i • a ↑i)) (∑ i, R e i • a ↑i)
  have a1 := td R w 1
  --> a1 : t (star R * diagonal w * R) 1 = ∑ e, w e * ((F 1) (∑ i, R e i • a ↑i)) (∑ i, R e i • a ↑i)
  have a2 := td S 1 2
  --> a2 : t (star S * diagonal 1 * S) 2 = ∑ e, 1 e * ((F 2) (∑ i, S e i • a ↑i)) (∑ i, S e i • a ↑i)
  have a3 := td R (c * w · ^ 2) 2
  --> a3 : t ((star R * diagonal fun x => c * w x ^ 2) * R) 2 = ∑ e, c * w e ^ 2 * ((F 2) (∑ i, R e i • a ↑i)) (∑ i, R e i • a ↑i)
  have b0 := sum_nonneg (s := univ) fun e _ => gd (∑ i, R e i • a i) _ fun r => hw (e := e) fun x => by
    --> e : Fin n;  x✝ : e ∈ univ;  r : ∀ s < 2, Psd n fun a b => xm * m 0 a b + (-1) ^ s * m 1 a b
    --> x : Fin n → ℝ  ⊢ |x ⬝ᵥ symm n (m 1) *ᵥ x| ≤ xm * x ⬝ᵥ (symm n (m 0) + ε • 1) *ᵥ x
    obtain ⟨x, rfl⟩ := fin_surj x
    --> x : ℕ → ℝ
    --> ⊢ |x ∘ Fin.val ⬝ᵥ symm n (m 1) *ᵥ x ∘ Fin.val| ≤ xm * x ∘ Fin.val ⬝ᵥ (symm n (m 0) + ε • 1) *ᵥ x ∘ Fin.val
    replace r (s h) := (r s h).psd x
    simp only [mul_add, add_mul, mul_left_comm _ xm, mul_left_comm _ (_ ^ _), mul_assoc xm, mul_assoc (_ ^ _), sum_add_distrib, ← Finset.mul_sum] at r
    --> r : ∀ s < 2, 0 ≤ xm * ∑ i ∈ range n, ∑ i_1 ∈ range n, x i * m 0 i i_1 * x i_1 + (-1) ^ s * ∑ i ∈ range n, ∑ i_1 ∈ range n, x i * m 1 i i_1 * x i_1
    grw [← le, dot_symm, dot_symm, add_self_div_two, add_self_div_two]
    --> ⊢ |∑ i ∈ range n, ∑ j ∈ range n, x i * m 1 i j * x j| ≤ xm * ∑ i ∈ range n, ∑ j ∈ range n, x i * m 0 i j * x j
    exact abs_le.2 ⟨by linarith only [r 0 two_pos], by linarith only [r 1 one_lt_two]⟩
  --> b0 : 0 ≤ ∑ i, (((F 0) (∑ i_1, R i i_1 • a ↑i_1)) (∑ i_1, R i i_1 • a ↑i_1) + w i * ((F 1) (∑ i_1, R i i_1 • a ↑i_1)) (∑ i_1, R i i_1 • a ↑i_1) + c * w i ^ 2 * ((F 2) (∑ i_1, R i i_1 • a ↑i_1)) (∑ i_1, R i i_1 • a ↑i_1))
  have b1 := sum_nonneg (s := univ) fun e _ => p (∑ i, S e i • a i)
  --> b1 : 0 ≤ ∑ i, ((F 2) (∑ i_1, S i i_1 • a ↑i_1)) (∑ i_1, S i i_1 • a ↑i_1)
  simp only [pair, sum_three, sum_add_distrib, ← ts, ← eA, ← eB, ← eC, t, Matrix.add_apply, Matrix.sub_apply, Matrix.smul_apply, smul_eq_mul, add_mul, sub_mul,
    sum_sub_distrib, mul_assoc ε, ← Finset.mul_sum, Pi.one_apply, one_mul] at a0 a1 a2 a3 b0 hε ⊢
  --> hε : (∑ i, ∑ j, 1 i j * ((F 0) (a ↑i)) (a ↑j)) * ε < δ
  --> a3 : ∑ i, ∑ j, … i j * ((F 2) (a ↑i)) (a ↑j) = …
  --> a0 : ∑ x, ∑ x_1, symm n (m 0) x x_1 * ((F 0) (a ↑x)) (a ↑x_1) + ε * ∑ i, ∑ i_1, 1 i i_1 * ((F 0) (a ↑i)) (a ↑i_1) = ∑ x, ((F 0) (∑ i, R x i • a ↑i)) (∑ i, R x i • a ↑i)
  --> a1 : ∑ i, ∑ j, symm n (m 1) i j * ((F 1) (a ↑i)) (a ↑j) = …
  --> a2 : ∑ x, ∑ x_1, symm n (m 2) x x_1 * ((F 2) (a ↑x)) (a ↑x_1) - ∑ x, ∑ x_1, ((star R * diagonal fun x => c * w x ^ 2) * R) x x_1 * ((F 2) (a ↑x)) (a ↑x_1) = ∑ x, ((F 2) (∑ i, S x i • a ↑i)) (∑ i, S x i • a ↑i)
  --> b0 : 0 ≤ ∑ x, ((F 0) (∑ i, R x i • a ↑i)) (∑ i, R x i • a ↑i) + ∑ x, w x * ((F 1) (∑ i, R x i • a ↑i)) (∑ i, R x i • a ↑i) + ∑ x, c * w x ^ 2 * ((F 2) (∑ i, R x i • a ↑i)) (∑ i, R x i • a ↑i)
  --> ⊢ 0 ≤ ∑ i, ∑ j, symm n (m 0) i j * ((F 0) (a ↑i)) (a ↑j) + ∑ i, ∑ j, symm n (m 1) i j * ((F 1) (a ↑i)) (a ↑j) + ∑ i, ∑ j, symm n (m 2) i j * ((F 2) (a ↑i)) (a ↑j) + δ
  linarith only [a0, a1, a2, a3, b0, b1, hε]

end

theorem PSD.dom {n : ℕ} {K R : ℕ → ℕ → ℝ} {D N : ℕ → ℝ} (h : PSD n fun a b => (if a = b then D a else 0) - K a b) (p : ∀ i < n, 0 ≤ N i)
    (b : ∀ i < n, ∀ j < n, |R i j - if i = j then D i * N i else 0| ≤ K i j * (√(N i) * √(N j))) : 0 ≤ ∑ i ∈ range n, ∑ j ∈ range n, R i j := by
  refine (h fun i => √(N i)).trans (sum_le_sum fun i hi => sum_le_sum fun j hj => ?_)
  --> i : ℕ;  hi : i ∈ range n;  j : ℕ;  hj : j ∈ range n
  --> ⊢ √(N i) * (fun a b => (if a = b then D a else 0) - K a b) i j * √(N j) ≤ R i j
  rw [mem_range] at hi hj
  --> hi : i < n;  hj : j < n
  have e : (if i = j then D i * N i else 0) = (if i = j then D i else 0) * (√(N i) * √(N j)) := by
    split_ifs with e
    --> e : i = j  ⊢ D i * N i = D i * (√(N i) * √(N j))
    · rw [← e, Real.mul_self_sqrt (p i hi)]
    --> e : ¬i = j  ⊢ 0 = 0 * (√(N i) * √(N j))
    · rw [zero_mul]
  linarith only [e, neg_le_of_abs_le (b i hi j hj)]

end

end Block
end

section -- Block.Mode
/-! One soft mode.  Up to `loss`, the levels `n ≥ 4` are free and decouple: `rest_le`. -/
namespace Block
open Finset Fock Real

noncomputable section

variable {l g q xq c μ : ℝ} {X : Model} {d k e n : ℕ} {x y : Vec}

theorem G_sign (σ : Bool) (n m : ℕ) : G l (g * sg σ) (g * sg σ) n m = sg σ ^ (n + m) * G l g g n m := by
  cases σ; swap; /-> ⊢ G l (g * sg true) (g * sg true) n m = sg true ^ (n + m) * G l g g n m -/ simp [sg]
  --> ⊢ G l (g * sg false) (g * sg false) n m = sg false ^ (n + m) * G l g g n m
  rw [G, G, mul_div, show sg false = -1 from rfl]; congr 1
  --> ⊢ herm l (g * -1) (g * -1) n m = (-1) ^ (n + m) * herm l g g n m
  induction n generalizing m with
  --> ⊢ herm l (g * -1) (g * -1) 0 m = (-1) ^ (0 + m) * herm l g g 0 m
  | zero => rw [herm_zero, herm_zero]; /-> ⊢ (g * -1) ^ m = (-1) ^ (0 + m) * g ^ m -/ ring
  --> ih : ∀ (m : ℕ), herm l (g * -1) (g * -1) n m = (-1) ^ (n + m) * herm l g g n m
  --> ⊢ herm l (g * -1) (g * -1) (n + 1) m = (-1) ^ (n + 1 + m) * herm l g g (n + 1) m
  | succ n ih => rw [herm_succ, herm_succ, ih, ih]; /-> ⊢ g * -1 * ((-1) ^ (n + m) * herm l g g n m) + l * (↑m * ((-1) ^ (n + (m - 1)) * herm l g g n (m - 1))) = (-1) ^ (n + 1 + m) * (g * herm l g g n m + l * (↑m * herm l g g n (m - 1))) -/ cases m <;> simp only [Nat.cast_zero, Nat.add_sub_cancel] <;> ring

theorem herm_mem (l0 : 0 ≤ l) (g0 : 0 ≤ g) (n j : ℕ) :
    0 ≤ herm l g g n (n + j) ∧ herm l g g n (n + j) ≤ (n + j).factorial / j.factorial * g ^ j * (l + g ^ 2) ^ n := by
  rw [herm, add_pow, mul_sum]
  --> ⊢ 0 ≤ ∑ l_1 ∈ range (n + 1), ↑(n.choose l_1) * (↑((n + j).choose l_1) * ↑l_1.factorial * l ^ l_1 * g ^ (n - l_1) * g ^ (n + j - l_1)) ∧ ∑ l_1 ∈ range (n + 1), ↑(n.choose l_1) * (↑((n + j).choose l_1) * ↑l_1.factorial * l ^ l_1 * g ^ (n - l_1) * g ^ (n + j - l_1)) ≤ ∑ i ∈ range (n + 1), … * (l ^ i * (g ^ 2) ^ (n - i) * ↑(n.choose i))
  refine ⟨by positivity, sum_le_sum fun i hi => ?_⟩
  --> i : ℕ;  hi : i ∈ range (n + 1)
  --> ⊢ ↑(n.choose i) * (↑((n + j).choose i) * ↑i.factorial * l ^ i * g ^ (n - i) * g ^ (n + j - i)) ≤ …
  have hi := mem_range_succ_iff.1 hi
  --> hi : i ≤ n
  grw [← Nat.choose_mul_factorial_mul_factorial (hi.trans (n.le_add_right j)), Nat.sub_add_comm hi, ← Nat.factorial_le (j.le_add_left (n - i))]
  --> ⊢ ↑(n.choose i) * (… * g ^ (n - i + j)) ≤ ↑((n + j).choose i * i.factorial * j.factorial) / ↑j.factorial * g ^ j * …
  push_cast; rw [mul_div_cancel_right₀ _ (by positivity)]
  --> ⊢ … ≤ ↑((n + j).choose i) * ↑i.factorial * g ^ j * …
  exact le_of_eq (by ring)

theorem G_diag (l0 : 0 ≤ l) (g0 : 0 ≤ g) (n : ℕ) : l ^ n ≤ G l g g n n ∧ G l g g n n ≤ (l + g ^ 2) ^ n := by
  have p : (0 : ℝ) < n.factorial := by positivity
  rw [G, mul_self_sqrt p.le, le_div_iff₀' p, div_le_iff₀' p]
  --> ⊢ ↑n.factorial * l ^ n ≤ herm l g g n n ∧ herm l g g n n ≤ ↑n.factorial * (l + g ^ 2) ^ n
  exact ⟨le_trans (by simp) (single_le_sum (fun _ _ => by positivity) (self_mem_range_succ n)), by simpa using (herm_mem l0 g0 n 0).2⟩

theorem G_sq_le (l0 : 0 ≤ l) (g0 : 0 ≤ g) (n j : ℕ) : G l g g n (n + j) ^ 2 ≤ ((n + 1) * g ^ 2) ^ j / j.factorial * ((l + g ^ 2) ^ n) ^ 2 := by
  obtain ⟨a, b⟩ := herm_mem l0 g0 n j
  --> a : 0 ≤ herm l g g n (n + j)
  --> b : herm l g g n (n + j) ≤ ↑(n + j).factorial / ↑j.factorial * g ^ j * (l + g ^ 2) ^ n
  have c : ((n + j).choose j : ℝ) ≤ (n + 1) ^ j := mod_cast Nat.choose_add_le_add_one_pow n j
  grw [G, div_pow, b, mul_pow (n + 1 : ℝ), ← c, mul_pow √_, sq_sqrt (by positivity), sq_sqrt (by positivity), ← Nat.add_choose_mul_factorial_mul_factorial]
  --> ⊢ (↑((n + j).choose j * n.factorial * j.factorial) / ↑j.factorial * g ^ j * (l + g ^ 2) ^ n) ^ 2 / (↑n.factorial * ↑((n + j).choose j * n.factorial * j.factorial)) ≤ ↑((n + j).choose j) * (g ^ 2) ^ j / ↑j.factorial * ((l + g ^ 2) ^ n) ^ 2
  have := Nat.choose_pos (j.le_add_left n)
  --> this : 0 < (n + j).choose j
  exact le_of_eq (by push_cast; rw [pow_right_comm g]; /-> ⊢ (↑((n + j).choose j) * ↑n.factorial * ↑j.factorial / ↑j.factorial * g ^ j * (l + g ^ 2) ^ n) ^ 2 / (↑n.factorial * (↑((n + j).choose j) * ↑n.factorial * ↑j.factorial)) = ↑((n + j).choose j) * (g ^ j) ^ 2 / ↑j.factorial * ((l + g ^ 2) ^ n) ^ 2 -/ field_simp)

theorem pow_mul_term (m0 : 0 ≤ μ) (m1 : μ < 1) (n j : ℕ) : μ ^ (n + 1) * (((n + 1) * (1 - μ)) ^ (j + 1) / (j + 1).factorial) ≤ 1 - μ ^ (n + 1) := by
  have := sub_pos.2 m1
  --> this : 0 < 1 - μ
  have a := sum_le_exp_of_nonneg (x := (n + 1) * (1 - μ)) (by positivity) (j + 2)
  --> a : ∑ i ∈ range (j + 2), ((↑n + 1) * (1 - μ)) ^ i / ↑i.factorial ≤ rexp ((↑n + 1) * (1 - μ))
  grw [sum_range_succ, ← single_le_sum (fun _ _ => by positivity) (mem_range.2 j.succ_pos)] at a
  --> a : ((↑n + 1) * (1 - μ)) ^ 0 / ↑(Nat.factorial 0) + ((↑n + 1) * (1 - μ)) ^ (j + 1) / ↑(j + 1).factorial ≤ rexp ((↑n + 1) * (1 - μ))
  have b := mul_le_mul (pow_le_pow_left₀ m0 (by simpa using add_one_le_exp (μ - 1)) (n + 1)) a (by positivity) (by positivity)
  --> b : μ ^ (n + 1) * (((↑n + 1) * (1 - μ)) ^ 0 / ↑(Nat.factorial 0) + ((↑n + 1) * (1 - μ)) ^ (j + 1) / ↑(j + 1).factorial) ≤ rexp (μ - 1) ^ (n + 1) * rexp ((↑n + 1) * (1 - μ))
  rw [← exp_nat_mul, ← exp_add, Nat.cast_succ, ← mul_add] at b
  --> b : … ≤ rexp ((↑n + 1) * (μ - 1 + (1 - μ)))
  simp at b; /-> b : μ ^ (n + 1) * (1 + ((↑n + 1) * (1 - μ)) ^ (j + 1) / ↑(j + 1).factorial) ≤ 1 -/ linarith only [b]

def Small (l g q xq c : ℝ) : Prop :=
  let μ := l + g ^ 2
  0 ≤ g ∧ μ < 1 ∧ 0 < q ∧ 4 * q ≤ 1 ∧ 0 < xq ∧ xq ≤ 1 ∧ 1 ≤ c ∧ c * g ^ 2 ≤ (q * μ) ^ 2 * (1 - μ) ∧ xq * g ≤ q * μ * (1 - μ)

theorem Small.entry (h : Small l g q xq c) (l0 : 0 < l) {I T V : ℝ} (hV : |V| ≤ T) (hT : T ≤ I) (gd : V ^ 2 ≤ 4 * (c * I) * (I - T)) (he : e < 2) (n j : ℕ) :
    |xq ^ e * (G l g g n (n + j) - if j = 0 then l ^ n else 0) * if (e + j) % 2 = 0 then T else V| ≤
      q ^ (if j = 0 then 2 else j) * (I - l ^ (n + 1) * T) := by
  obtain ⟨g0, m1, q0, -, x0, x1, c1, hc, hx⟩ := h
  --> g0 : 0 ≤ g;  m1 : l + g ^ 2 < 1;  q0 : 0 < q;  x0 : 0 < xq;  x1 : xq ≤ 1;  c1 : 1 ≤ c
  --> hc : c * g ^ 2 ≤ (q * (l + g ^ 2)) ^ 2 * (1 - (l + g ^ 2))
  --> hx : xq * g ≤ q * (l + g ^ 2) * (1 - (l + g ^ 2))
  have T0 := (abs_nonneg _).trans hV
  --> T0 : 0 ≤ T
  have I0 := T0.trans hT
  --> I0 : 0 ≤ I
  have H0 := sub_nonneg.2 hT
  --> H0 : 0 ≤ I - T
  have s := G_sq_le l0.le g0 n j
  --> s : G l g g n (n + j) ^ 2 ≤ ((↑n + 1) * g ^ 2) ^ j / ↑j.factorial * ((l + g ^ 2) ^ n) ^ 2
  obtain ⟨d1, d2⟩ := G_diag l0.le g0 n
  --> d1 : l ^ n ≤ G l g g n n;  d2 : G l g g n n ≤ (l + g ^ 2) ^ n
  have lm := le_add_of_nonneg_right (a := l) (sq_nonneg g)
  --> lm : l ≤ l + g ^ 2
  have em := add_sub_cancel_left l (g ^ 2)
  --> em : l + g ^ 2 - l = g ^ 2
  generalize l + g ^ 2 = μ at *
  --> μ : ℝ;  m1 : μ < 1;  hc : c * g ^ 2 ≤ (q * μ) ^ 2 * (1 - μ);  hx : xq * g ≤ q * μ * (1 - μ)
  --> s : G l g g n (n + j) ^ 2 ≤ ((↑n + 1) * g ^ 2) ^ j / ↑j.factorial * (μ ^ n) ^ 2
  --> d2 : G l g g n n ≤ μ ^ n;  lm : l ≤ μ;  em : μ - l = g ^ 2
  have m0 := l0.trans_le lm
  --> m0 : 0 < μ
  have t0 := sub_pos.2 m1
  --> t0 : 0 < 1 - μ
  have hg := (le_mul_of_one_le_left (sq_nonneg g) c1).trans hc
  --> hg : g ^ 2 ≤ (q * μ) ^ 2 * (1 - μ)
  have t := pow_mul_term m0.le m1 n
  --> t : ∀ (j : ℕ), μ ^ (n + 1) * (((↑n + 1) * (1 - μ)) ^ (j + 1) / ↑(j + 1).factorial) ≤ 1 - μ ^ (n + 1)
  have u0 := (t 0).trans' (c := 0) (by positivity)
  --> u0 : 0 ≤ 1 - μ ^ (n + 1)
  have E1 : (1 - μ ^ (n + 1)) * I ≤ I - l ^ (n + 1) * T := by grw [lm, hT, one_sub_mul]
  rw [abs_mul, abs_mul, abs_pow, abs_of_pos x0]
  --> ⊢ xq ^ e * |G l g g n (n + j) - if j = 0 then l ^ n else 0| * |if (e + j) % 2 = 0 then T else V| ≤ …
  by_cases f : e = 0 ∧ j = 1
  --> f : e = 0 ∧ j = 1
  · obtain ⟨rfl, rfl⟩ := f
    --> he : 0 < 2;  s : G l g g n (n + 1) ^ 2 ≤ ((↑n + 1) * g ^ 2) ^ 1 / ↑(Nat.factorial 1) * (μ ^ n) ^ 2
    --> ⊢ xq ^ 0 * |G l g g n (n + 1) - if 1 = 0 then l ^ n else 0| * |if (0 + 1) % 2 = 0 then T else V| ≤ (q ^ if 1 = 0 then 2 else 1) * (I - l ^ (n + 1) * T)
    have E2 := four_mul_le_sq_add ((1 - μ ^ (n + 1)) * I) (μ ^ (n + 1) * (I - T))
    --> E2 : 4 * ((1 - μ ^ (n + 1)) * I) * (μ ^ (n + 1) * (I - T)) ≤ ((1 - μ ^ (n + 1)) * I + μ ^ (n + 1) * (I - T)) ^ 2
    nth_grw 1 [← t 0] at E2
    --> E2 : 4 * (μ ^ (n + 1) * (((↑n + 1) * (1 - μ)) ^ (0 + 1) / ↑(0 + 1).factorial) * I) * (μ ^ (n + 1) * (I - T)) ≤ …
    grw [show (1 - μ ^ (n + 1)) * I + μ ^ (n + 1) * (I - T) ≤ I - l ^ (n + 1) * T by grw [lm]; linarith only] at E2
    --> E2 : … ≤ (I - l ^ (n + 1) * T) ^ 2
    refine le_of_sq_le_sq ?_ (by grw [← E1]; /-> ⊢ 0 ≤ (q ^ if 1 = 0 then 2 else 1) * ((1 - μ ^ (n + 1)) * I) -/ positivity)
    --> ⊢ (… * |if (0 + 1) % 2 = 0 then T else V|) ^ 2 ≤ ((q ^ if 1 = 0 then 2 else 1) * (I - l ^ (n + 1) * T)) ^ 2
    simp only [Nat.reduceAdd, Nat.reduceMod, one_ne_zero, if_false, sub_zero, mul_pow, sq_abs]
    --> ⊢ (xq ^ 0) ^ 2 * G l g g n (n + 1) ^ 2 * V ^ 2 ≤ (q ^ 1) ^ 2 * (I - l ^ (n + 1) * T) ^ 2
    grw [s, gd, ← E2]
    --> ⊢ (xq ^ 0) ^ 2 * (((↑n + 1) * g ^ 2) ^ 1 / ↑(Nat.factorial 1) * (μ ^ n) ^ 2) * (4 * (c * I) * (I - T)) ≤ (q ^ 1) ^ 2 * (4 * (μ ^ (n + 1) * (((↑n + 1) * (1 - μ)) ^ (0 + 1) / ↑(0 + 1).factorial) * I) * (μ ^ (n + 1) * (I - T)))
    simp only [zero_add, Nat.factorial_one, Nat.cast_one]
    --> ⊢ (xq ^ 0) ^ 2 * (((↑n + 1) * g ^ 2) ^ 1 / 1 * (μ ^ n) ^ 2) * (4 * (c * I) * (I - T)) ≤ (q ^ 1) ^ 2 * (4 * (μ ^ (n + 1) * (((↑n + 1) * (1 - μ)) ^ 1 / 1) * I) * (μ ^ (n + 1) * (I - T)))
    linear_combination 4 * (n + 1) * (μ ^ n) ^ 2 * I * (I - T) * hc
  --> f : ¬(e = 0 ∧ j = 1)
  grw [← E1, show |if (e + j) % 2 = 0 then T else V| ≤ I by split_ifs; exacts [by rwa [abs_of_nonneg T0], hV.trans hT], ← mul_assoc]
  --> ⊢ … * I ≤ (q ^ if j = 0 then 2 else j) * (1 - μ ^ (n + 1)) * I
  refine mul_le_mul_of_nonneg_right ?_ I0
  --> ⊢ xq ^ e * |G l g g n (n + j) - if j = 0 then l ^ n else 0| ≤ (q ^ if j = 0 then 2 else j) * (1 - μ ^ (n + 1))
  obtain _ | _ | j := j
  --> s : G l g g n (n + 0) ^ 2 ≤ ((↑n + 1) * g ^ 2) ^ 0 / ↑(Nat.factorial 0) * (μ ^ n) ^ 2
  --> f : ¬(e = 0 ∧ 0 = 1)
  --> ⊢ xq ^ e * |G l g g n (n + 0) - if 0 = 0 then l ^ n else 0| ≤ (q ^ if 0 = 0 then 2 else 0) * (1 - μ ^ (n + 1))
  · have := le_of_abs_le (abs_pow_sub_pow_le μ l (n + 1))
    --> this : μ ^ (n + 1) - l ^ (n + 1) ≤ |μ - l| * ↑(n + 1) * max |μ| |l| ^ (n + 1 - 1)
    grw [em, abs_sq, hg, abs_of_pos l0, abs_of_pos m0, max_eq_left lm, pow_succ l, mul_le_mul_of_nonneg_left lm (by positivity)] at this
    --> this : μ ^ (n + 1) - l ^ n * μ ≤ (q * μ) ^ 2 * (1 - μ) * ↑(n + 1) * μ ^ (n + 1 - 1)
    grw [x1, one_pow, if_pos rfl, if_pos rfl, add_zero, abs_of_nonneg (sub_nonneg.2 d1), d2, ← t 0]
    --> ⊢ 1 * (μ ^ n - l ^ n) ≤ q ^ 2 * (μ ^ (n + 1) * (((↑n + 1) * (1 - μ)) ^ (0 + 1) / ↑(0 + 1).factorial))
    exact le_of_mul_le_mul_left (by simp at this ⊢; linear_combination this) m0
  --> s : G l g g n (n + (0 + 1)) ^ 2 ≤ ((↑n + 1) * g ^ 2) ^ (0 + 1) / ↑(0 + 1).factorial * (μ ^ n) ^ 2
  --> f : ¬(e = 0 ∧ 0 + 1 = 1)
  --> ⊢ xq ^ e * |G l g g n (n + (0 + 1)) - if 0 + 1 = 0 then l ^ n else 0| ≤ (q ^ if 0 + 1 = 0 then 2 else 0 + 1) * (1 - μ ^ (n + 1))
  · obtain rfl : e = 1 := by omega
    --> ⊢ xq ^ 1 * … ≤ …
    have : |G l g g n (n + 1)| ≤ (n + 1) * g * μ ^ n :=
      abs_le_of_sq_le_sq (s.trans (sub_nonneg.1 (by simp only [zero_add, Nat.factorial_one]; ring_nf; positivity))) (by positivity)
    grw [← t 0]; simp; grw [this]
    --> ⊢ xq * ((↑n + 1) * g * μ ^ n) ≤ q * (μ ^ (n + 1) * ((↑n + 1) * (1 - μ)))
    linear_combination (n + 1) * μ ^ n * hx
  --> s : G l g g n (n + (j + 1 + 1)) ^ 2 ≤ ((↑n + 1) * g ^ 2) ^ (j + 1 + 1) / ↑(j + 1 + 1).factorial * (μ ^ n) ^ 2
  --> f : ¬(e = 0 ∧ j + 1 + 1 = 1)
  --> ⊢ xq ^ e * |G l g g n (n + (j + 1 + 1)) - if j + 1 + 1 = 0 then l ^ n else 0| ≤ (q ^ if j + 1 + 1 = 0 then 2 else j + 1 + 1) * (1 - μ ^ (n + 1))
  grw [x1, one_pow, one_mul, if_neg (by simp), if_neg (by simp), sub_zero]
  --> ⊢ |G l g g n (n + (j + 1 + 1))| ≤ q ^ (j + 1 + 1) * (1 - μ ^ (n + 1))
  refine abs_le_of_sq_le_sq (s.trans ?_) (by positivity)
  --> ⊢ ((↑n + 1) * g ^ 2) ^ (j + 1 + 1) / ↑(j + 1 + 1).factorial * (μ ^ n) ^ 2 ≤ (q ^ (j + 1 + 1) * (1 - μ ^ (n + 1))) ^ 2
  grw [hg, mul_pow (q ^ _), sq (1 - _), ← mul_le_mul (t 0) (t j) (by positivity) u0, ← Nat.factorial_le (j + 1).le_succ, pow_succ]
  --> ⊢ ((↑n + 1) * ((q * μ) ^ 2 * (1 - μ))) ^ (j + 1) * ((↑n + 1) * ((q * μ) ^ 2 * (1 - μ))) / ↑(j + 1).factorial * (μ ^ n) ^ 2 ≤ (q ^ (j + 1 + 1)) ^ 2 * (μ ^ (n + 1) * (((↑n + 1) * (1 - μ)) ^ (0 + 1) / ↑(0 + 1).factorial) * (μ ^ (n + 1) * (((↑n + 1) * (1 - μ)) ^ (j + 1) / ↑(j + 1).factorial)))
  nth_grw 1 [m1]
  --> ⊢ ((↑n + 1) * ((q * 1) ^ 2 * (1 - μ))) ^ (j + 1) * … / ↑(j + 1).factorial * (μ ^ n) ^ 2 ≤ …
  generalize (n + 1 : ℝ) = a, 1 - μ = b
  --> a b : ℝ
  --> ⊢ (a * ((q * 1) ^ 2 * b)) ^ (j + 1) * (a * ((q * μ) ^ 2 * b)) / ↑(j + 1).factorial * (μ ^ n) ^ 2 ≤ (q ^ (j + 1 + 1)) ^ 2 * (μ ^ (n + 1) * ((a * b) ^ (0 + 1) / ↑(0 + 1).factorial) * (μ ^ (n + 1) * ((a * b) ^ (j + 1) / ↑(j + 1).factorial)))
  exact le_of_eq (by simp; /-> ⊢ (a * (q ^ 2 * b)) ^ (j + 1) * (a * ((q * μ) ^ 2 * b)) / ↑(j + 1).factorial * (μ ^ n) ^ 2 = (q ^ (j + 1 + 1)) ^ 2 * (μ ^ (n + 1) * (a * b) * …) -/ ring)

def decay (n m : ℕ) : ℝ := if n = m then 1 / 4 else 4 * 4 ^ min n m / 4 ^ max n m

theorem decay_comm (n m : ℕ) : decay n m = decay m n := by simp only [decay, min_comm, max_comm, eq_comm]

theorem sum_decay (d n : ℕ) : ∑ m ∈ range d, decay n m ≤ 3 := by
  have a (d) (h : d ≤ n) : ∑ m ∈ range d, decay n m ≤ 4 / 3 * (4 ^ d / 4 ^ n) := by
    induction d with
    --> h : 0 ≤ n  ⊢ ∑ m ∈ range 0, decay n m ≤ 4 / 3 * (4 ^ 0 / 4 ^ n)
    | zero => rw [sum_range_zero]; /-> ⊢ 0 ≤ 4 / 3 * (4 ^ 0 / 4 ^ n) -/ positivity
    | succ d ih =>
      --> ih : d ≤ n → ∑ m ∈ range d, decay n m ≤ 4 / 3 * (4 ^ d / 4 ^ n);  h : d + 1 ≤ n
      --> ⊢ ∑ m ∈ range (d + 1), decay n m ≤ 4 / 3 * (4 ^ (d + 1) / 4 ^ n)
      replace h : d < n := h
      grw [sum_range_succ, ih h.le, decay, if_neg h.ne', min_eq_right h.le, max_eq_left h.le]
      --> ⊢ 4 / 3 * (4 ^ d / 4 ^ n) + 4 * 4 ^ d / 4 ^ n ≤ 4 / 3 * (4 ^ (d + 1) / 4 ^ n)
      exact le_of_eq (by ring)
  have b (d) (h : n < d) : ∑ m ∈ range d, decay n m ≤ 3 - 16 / 3 * (4 ^ n / 4 ^ d) := by
    induction d, h using Nat.le_induction with
    --> ⊢ ∑ m ∈ range n.succ, decay n m ≤ 3 - 16 / 3 * (4 ^ n / 4 ^ n.succ)
    | base => grw [sum_range_succ, a n le_rfl]; /-> ⊢ 4 / 3 * (4 ^ n / 4 ^ n) + decay n n ≤ 3 - 16 / 3 * (4 ^ n / 4 ^ n.succ) -/ norm_num [decay, pow_succ, ← div_div]
    | succ d h ih =>
      --> h : n.succ ≤ d;  ih : ∑ m ∈ range d, decay n m ≤ 3 - 16 / 3 * (4 ^ n / 4 ^ d)
      --> ⊢ ∑ m ∈ range (d + 1), decay n m ≤ 3 - 16 / 3 * (4 ^ n / 4 ^ (d + 1))
      replace h : n < d := h
      grw [sum_range_succ, ih, decay, if_neg h.ne, min_eq_left h.le, max_eq_right h.le]
      --> ⊢ 3 - 16 / 3 * (4 ^ n / 4 ^ d) + 4 * 4 ^ n / 4 ^ d ≤ 3 - 16 / 3 * (4 ^ n / 4 ^ (d + 1))
      exact le_of_eq (by ring)
  exact (sum_le_sum_of_subset_of_nonneg (range_mono (by omega)) fun _ _ _ => by unfold decay; positivity).trans
    ((b (d + n + 1) (by omega)).trans (sub_le_self _ (by positivity)))

section
variable (X : Model) (d k : ℕ)

def tv (e : ℕ) : Form := X.B (sg · ^ e) d k

/-- `H`, `V` and `1`, after `T` and `V` are multiplied by `μ`. -/
def form (μ : ℝ) : ℕ → Form
  | 0 => dot d k - μ • X.B 1 d k
  | 1 => μ • X.B sg d k
  | _ => dot d k

def restW (n m : ℕ) : ℝ := if n < 4 ∧ m < 4 then 0 else G (X.lam k) (X.g k) (X.g k) n m - if n = m then X.lam k ^ n else 0

def rest (e : ℕ) (x y : Vec) : ℝ := ∑ n ∈ range (d + 1), ∑ m ∈ range (d + 1), restW X k n m * tv X d k (e + n + m) (sl n x) (sl m y)

def loss (q : ℝ) (x : Vec) : ℝ := ∑ n ∈ range (d + 1), 3 * (q * ((4 * q) ^ (3 - n)) ^ 2 * form X d k (X.lam k ^ (n + 1)) 0 (sl n x) (sl n x))

end

theorem form_zero : form X d k μ 0 x y = dot d k x y - μ * X.B 1 d k x y := rfl

theorem form_one : form X d k μ 1 x y = μ * X.B sg d k x y := rfl

theorem form_two : form X d k μ 2 = dot d k := rfl

theorem form_comm : ∀ f x y, form X d k μ f x y = form X d k μ f y x
  | 0, _, _ => by rw [form_zero, form_zero, dot_comm, Model.B_comm]
  | 1, _, _ => by rw [form_one, form_one, Model.B_comm]
  | _ + 2, _, _ => dot_comm _ _

theorem tv_eq : tv X d k e x y = if e % 2 = 0 then X.B 1 d k x y else X.B sg d k x y := by
  obtain h | h := e.mod_two_eq_zero_or_one <;> simp [tv, Model.B_apply, sg, neg_one_pow_eq_pow_mod_two (n := e), h]

theorem abs_V_le (O : X.Ok k) (d v) : |X.B sg d k v v| ≤ X.B 1 d k v v := by
  simp [Model.B_apply, sg, abs_le, O.S_nonneg, add_assoc]

theorem Dom.T_le (h : Dom X d k c xq) (p : 0 ≤ xq) (v) : X.B 1 d k v v ≤ dot d k v v := by simpa using h v 0 (by simpa)

theorem Dom.all (h : Dom X d k c (1 / c)) (O : X.Ok k) (c0 : 0 < c) (v x) : X.B 1 d k v v + x * X.B sg d k v v ≤ (1 + c * x ^ 2) * dot d k v v := by
  obtain ⟨y, y0, e, h⟩ : ∃ y, 0 ≤ y ∧ c * y = 0.5 ∧ Dom X d k c y := ⟨_, by positivity, mul_div_cancel₀ _ c0.ne', fun v x p => h v x (p.trans (by gcongr; /-> p : |x| ≤ 0.5 / c  ⊢ 0.5 ≤ 1 -/ norm_num))⟩
  have a := abs_le.1 ((abs_V_le O d v).trans (h.T_le y0 v))
  --> a : -((dot d k) v) v ≤ ((X.B sg d k) v) v ∧ ((X.B sg d k) v) v ≤ ((dot d k) v) v
  have n := dot_nonneg d k v
  --> n : 0 ≤ ((dot d k) v) v
  obtain p | p := le_total 0 (x - y)
  --> p : 0 ≤ x - y
  · linear_combination h v y (abs_of_nonneg y0).le + (x - y) * a.2 + c * (x - y) ^ 2 * n - 2 * (x - y) * dot d k v v * e
  --> p : x - y ≤ 0
  obtain q | q := le_total 0 (-x - y)
  --> q : 0 ≤ -x - y
  · linear_combination h v (-y) (by rw [abs_neg, abs_of_nonneg y0]) + (-x - y) * a.1 + c * (x + y) ^ 2 * n + 2 * (x + y) * dot d k v v * e
  --> q : -x - y ≤ 0
  exact h v x (abs_le.2 ⟨by linear_combination q, sub_nonpos.1 p⟩)

theorem tv_succ (sh : X.sh k = 0) (hd : 3 ≤ d) (e x y) : tv X d (k + 1) e x y = rest X d k e x y +
    ∑ n ∈ range 4, ∑ m ∈ range 4, G (X.lam k) (X.g k) (X.g k) n m * tv X d k (e + n + m) (sl n x) (sl m y) +
    ∑ n ∈ Ico 4 (d + 1), X.lam k ^ n * tv X d k e (sl n x) (sl n y) := by
  have a : range 4 = {n ∈ range (d + 1) | n < 4} := by ext; simp; /-> ⊢ a✝ < 4 → a✝ ≤ d -/ omega
  have b : Ico 4 (d + 1) = {n ∈ range (d + 1) | ¬n < 4} := by ext; simp; /-> ⊢ 4 ≤ a✝ ∧ a✝ ≤ d ↔ a✝ ≤ d ∧ 4 ≤ a✝ -/ omega
  trans ∑ n ∈ range (d + 1), ∑ m ∈ range (d + 1), G (X.lam k) (X.g k) (X.g k) n m * tv X d k (e + n + m) (sl n x) (sl m y)
  --> ⊢ ((tv X d (k + 1) e) x) y = ∑ n ∈ range (d + 1), ∑ m ∈ range (d + 1), …
  · simp only [tv, Model.B_apply, Model.S_succ, Model.W, Model.γ, sh, sub_zero, G_sign, mul_sum]
    --> ⊢ ∑ x_1, ∑ x_2 ∈ range (d + 1), ∑ i ∈ range (d + 1), sg x_1 ^ e * (sg x_1 ^ (x_2 + i) * G (X.lam k) (X.g k) (X.g k) x_2 i * ((X.S x_1 d k) ((sl x_2) x)) ((sl i) y)) = ∑ x_1 ∈ range (d + 1), ∑ x_2 ∈ range (d + 1), ∑ i, G (X.lam k) (X.g k) (X.g k) x_1 x_2 * (sg i ^ (e + x_1 + x_2) * ((X.S i d k) ((sl x_1) x)) ((sl x_2) y))
    exact sum_comm_cycle.symm.trans (sum_congr rfl fun _ _ => sum_congr rfl fun _ _ => sum_congr rfl fun _ _ => by ring)
  --> ⊢ ∑ n ∈ range (d + 1), ∑ m ∈ range (d + 1), … = rest X d k e x y + ∑ n ∈ range 4, ∑ m ∈ range 4, G (X.lam k) (X.g k) (X.g k) n m * ((tv X d k (e + n + m)) ((sl n) x)) ((sl m) y) + …
  simp only [rest, a, b, sum_filter, ← sum_add_distrib]
  --> ⊢ … = ∑ x_1 ∈ range (d + 1), ((∑ m ∈ range (d + 1), restW X k x_1 m * ((tv X d k (e + x_1 + m)) ((sl x_1) x)) ((sl m) y) + if x_1 < 4 then ∑ a ∈ range (d + 1), if a < 4 then G (X.lam k) (X.g k) (X.g k) x_1 a * ((tv X d k (e + x_1 + a)) ((sl x_1) x)) ((sl a) y) else 0 else 0) + if ¬x_1 < 4 then X.lam k ^ x_1 * ((tv X d k e) ((sl x_1) x)) ((sl x_1) y) else 0)
  refine sum_congr rfl fun n hn => ?_
  --> n : ℕ;  hn : n ∈ range (d + 1)
  --> ⊢ … = (∑ m ∈ range (d + 1), restW X k n m * ((tv X d k (e + n + m)) ((sl n) x)) ((sl m) y) + if n < 4 then ∑ a ∈ range (d + 1), if a < 4 then G (X.lam k) (X.g k) (X.g k) n a * ((tv X d k (e + n + a)) ((sl n) x)) ((sl a) y) else 0 else 0) + if ¬n < 4 then X.lam k ^ n * ((tv X d k e) ((sl n) x)) ((sl n) y) else 0
  split_ifs with h
  --> h : n < 4
  --> ⊢ ∑ m ∈ range (d + 1), G (X.lam k) (X.g k) (X.g k) n m * ((tv X d k (e + n + m)) ((sl n) x)) ((sl m) y) = (∑ m ∈ range (d + 1), restW X k n m * ((tv X d k (e + n + m)) ((sl n) x)) ((sl m) y) + ∑ a ∈ range (d + 1), if a < 4 then G (X.lam k) (X.g k) (X.g k) n a * ((tv X d k (e + n + a)) ((sl n) x)) ((sl a) y) else 0) + 0
  · rw [add_zero, ← sum_add_distrib]
    --> ⊢ … = ∑ x_1 ∈ range (d + 1), (restW X k n x_1 * ((tv X d k (e + n + x_1)) ((sl n) x)) ((sl x_1) y) + if x_1 < 4 then G (X.lam k) (X.g k) (X.g k) n x_1 * ((tv X d k (e + n + x_1)) ((sl n) x)) ((sl x_1) y) else 0)
    refine sum_congr rfl fun m _ => ?_
    --> m : ℕ;  x✝ : m ∈ range (d + 1)
    --> ⊢ … = restW X k n m * ((tv X d k (e + n + m)) ((sl n) x)) ((sl m) y) + if m < 4 then G (X.lam k) (X.g k) (X.g k) n m * ((tv X d k (e + n + m)) ((sl n) x)) ((sl m) y) else 0
    by_cases g : m < 4
    --> g : m < 4
    · simp [restW, h, g]
    --> g : ¬m < 4
    · simp [restW, g, show n ≠ m by omega]
  --> h : ¬n < 4
  --> ⊢ ∑ m ∈ range (d + 1), G (X.lam k) (X.g k) (X.g k) n m * ((tv X d k (e + n + m)) ((sl n) x)) ((sl m) y) = ∑ m ∈ range (d + 1), restW X k n m * ((tv X d k (e + n + m)) ((sl n) x)) ((sl m) y) + 0 + X.lam k ^ n * ((tv X d k e) ((sl n) x)) ((sl n) y)
  · simp [restW, h, sub_mul, hn, tv_eq, show (e + n + n) % 2 = e % 2 by omega, -mul_ite]

variable (O : X.Ok k) (l0 : 0 < X.lam k) (h : Small (X.lam k) (X.g k) q xq c) (gd : Dom X d k c (1 / c))
include O l0 h gd

theorem form_mono {n m : ℕ} (le : n ≤ m) (v) : 0 ≤ form X d k (X.lam k ^ n) 0 v v ∧ form X d k (X.lam k ^ n) 0 v v ≤ form X d k (X.lam k ^ m) 0 v v := by
  obtain ⟨-, m1, -, -, -, -, c1, -⟩ := h
  --> m1 : X.lam k + X.g k ^ 2 < 1;  c1 : 1 ≤ c
  have l1 := (le_add_of_nonneg_right (sq_nonneg _)).trans m1.le
  --> l1 : X.lam k ≤ 1
  have := O.B_nonneg d v
  --> this : 0 ≤ ((X.B 1 d k) v) v
  exact ⟨sub_nonneg.2 (by grw [l1, one_pow, one_mul]; exact gd.T_le (by positivity) v : _ * X.B 1 d k v v ≤ _),
    by grw [form_zero, form_zero, pow_le_pow_of_le_one l0.le l1 le]⟩

theorem rest_term (he : e < 2) (n m : ℕ) (x y : Vec) : 0 ≤ decay n m * (q * ((4 * q) ^ (3 - n)) ^ 2 * form X d k (X.lam k ^ (n + 1)) 0 x x) +
    2 * (xq ^ e * (restW X k n m * tv X d k (e + n + m) x y)) + decay m n * (q * ((4 * q) ^ (3 - m)) ^ 2 * form X d k (X.lam k ^ (m + 1)) 0 y y) := by
  wlog le : n ≤ m generalizing n m x y
  --> this : ∀ (n m : ℕ) (x y : Vec), n ≤ m → 0 ≤ decay n m * (q * ((4 * q) ^ (3 - n)) ^ 2 * ((form X d k (X.lam k ^ (n + 1)) 0) x) x) + 2 * (xq ^ e * (restW X k n m * ((tv X d k (e + n + m)) x) y)) + decay m n * (q * ((4 * q) ^ (3 - m)) ^ 2 * ((form X d k (X.lam k ^ (m + 1)) 0) y) y)
  --> le : ¬n ≤ m
  · have s : restW X k m n = restW X k n m := by simp [restW, G_comm _ _ _ n, and_comm, show n ≠ m ∧ m ≠ n by omega]
    have := this m n y x (by omega)
    --> this : 0 ≤ … + 2 * (xq ^ e * (restW X k m n * ((tv X d k (e + m + n)) y) x)) + decay n m * (q * ((4 * q) ^ (3 - n)) ^ 2 * ((form X d k (X.lam k ^ (n + 1)) 0) x) x)
    rw [s, add_right_comm e, tv, Model.B_comm, ← tv] at this
    --> this : 0 ≤ … + 2 * (xq ^ e * (restW X k n m * ((tv X d k (e + n + m)) x) y)) + …
    linarith only [this]
  --> le : n ≤ m
  have ⟨_, _, q0, q1, _, _, c1, _⟩ := h
  --> left✝³ : 0 ≤ X.g k;  left✝² : X.lam k + X.g k ^ 2 < 1;  q0 : 0 < q;  q1 : 4 * q ≤ 1;  left✝¹ : 0 < xq
  --> left✝ : xq ≤ 1;  c1 : 1 ≤ c
  --> right✝ : c * X.g k ^ 2 ≤ (q * (X.lam k + X.g k ^ 2)) ^ 2 * (1 - (X.lam k + X.g k ^ 2)) ∧ xq * X.g k ≤ q * (X.lam k + X.g k ^ 2) * (1 - (X.lam k + X.g k ^ 2))
  have a := (form_mono O l0 h gd (le_refl (n + 1)) x).1
  --> a : 0 ≤ ((form X d k (X.lam k ^ (n + 1)) 0) x) x
  obtain ⟨b, b'⟩ := form_mono O l0 h gd (add_le_add_left le 1) y
  --> b : 0 ≤ ((form X d k (X.lam k ^ (n + 1)) 0) y) y
  --> b' : ((form X d k (X.lam k ^ (n + 1)) 0) y) y ≤ ((form X d k (X.lam k ^ (m + 1)) 0) y) y
  have : 0 ≤ decay n m := by unfold decay; /-> ⊢ 0 ≤ if n = m then 1 / 4 else 4 * 4 ^ min n m / 4 ^ max n m -/ positivity
  grw [decay_comm m, ← b', restW]
  --> ⊢ 0 ≤ … + 2 * (xq ^ e * ((if n < 4 ∧ m < 4 then 0 else G (X.lam k) (X.g k) (X.g k) n m - if n = m then X.lam k ^ n else 0) * ((tv X d k (e + n + m)) x) y)) + decay n m * (q * ((4 * q) ^ (3 - m)) ^ 2 * ((form X d k (X.lam k ^ (n + 1)) 0) y) y)
  by_cases f : n < 4 ∧ m < 4
  --> f : n < 4 ∧ m < 4
  · rw [if_pos f, zero_mul]; /-> ⊢ 0 ≤ … + 2 * (xq ^ e * 0) + … -/ positivity
  --> f : ¬(n < 4 ∧ m < 4)
  obtain ⟨j, rfl⟩ := Nat.exists_eq_add_of_le le
  --> j : ℕ;  le : n ≤ n + j
  --> b' : ((form X d k (X.lam k ^ (n + 1)) 0) y) y ≤ ((form X d k (X.lam k ^ (n + j + 1)) 0) y) y
  --> this : 0 ≤ decay n (n + j);  f : ¬(n < 4 ∧ n + j < 4)
  --> ⊢ 0 ≤ decay n (n + j) * … + 2 * (xq ^ e * ((if n < 4 ∧ n + j < 4 then 0 else G (X.lam k) (X.g k) (X.g k) n (n + j) - if n = n + j then X.lam k ^ n else 0) * ((tv X d k (e + n + (n + j))) x) y)) + decay n (n + j) * (q * ((4 * q) ^ (3 - (n + j))) ^ 2 * …)
  have T := gd.T_le (by positivity)
  --> T : ∀ (v : Vec), ((X.B 1 d k) v) v ≤ ((dot d k) v) v
  have disc (v) : X.B sg d k v v ^ 2 ≤ 4 * (c * dot d k v v) * (dot d k v v - X.B 1 d k v v) := sub_nonpos.1 <| discrim_le_zero fun x => by
    --> a : 0 ≤ ((form X d k (X.lam k ^ (n + 1)) 0) x✝) x✝;  v : Vec;  x : ℝ
    --> ⊢ 0 ≤ c * ((dot d k) v) v * (x * x) + ((X.B sg d k) v) v * x + (((dot d k) v) v - ((X.B 1 d k) v) v)
    linear_combination gd.all O (by positivity) v (-x)
  have E (v) := abs_le.1 (h.entry l0 (abs_V_le O d v) (T v) (disc v) he n j)
  have w0 : 0 < (4 * q) ^ (3 - n) := by positivity
  have K : q ^ (if j = 0 then 2 else j) ≤ decay n (n + j) * q * (4 * q) ^ (3 - n) := by
    grw [← pow_le_pow_of_le_one (by positivity) q1 (show 3 - n ≤ j - 1 by omega)]
    --> ⊢ (q ^ if j = 0 then 2 else j) ≤ decay n (n + j) * q * (4 * q) ^ (j - 1)
    cases j <;> simp [decay]
    --> le : n ≤ n + 0
    --> b' : ((form X d k (X.lam k ^ (n + 1)) 0) y) y ≤ ((form X d k (X.lam k ^ (n + 0 + 1)) 0) y) y
    --> this : 0 ≤ decay n (n + 0);  f : ¬(n < 4 ∧ n + 0 < 4)  ⊢ q ^ 2 ≤ 4⁻¹ * q
    · linear_combination q / 4 * q1
    --> le : n ≤ n + (n✝ + 1)
    --> b' : ((form X d k (X.lam k ^ (n + 1)) 0) y) y ≤ ((form X d k (X.lam k ^ (n + (n✝ + 1) + 1)) 0) y) y
    --> this : 0 ≤ decay n (n + (n✝ + 1));  f : ¬(n < 4 ∧ n + (n✝ + 1) < 4)
    --> ⊢ q ^ (n✝ + 1) ≤ 4 * 4 ^ n / 4 ^ (n + (n✝ + 1)) * q * (4 * q) ^ n✝
    · exact le_of_eq (by field_simp; /-> ⊢ q ^ (n✝ + 1) * 4 ^ (n + (n✝ + 1)) = 4 * 4 ^ n * q * (4 * q) ^ n✝ -/ ring)
  rw [show 3 - (n + j) = 0 by omega, if_neg f, tv_eq, show (e + n + (n + j)) % 2 = (e + j) % 2 by omega]
  --> ⊢ 0 ≤ … + 2 * (xq ^ e * ((… - …) * if (e + j) % 2 = 0 then ((X.B 1 d k) x) y else ((X.B sg d k) x) y)) + decay n (n + j) * (q * ((4 * q) ^ 0) ^ 2 * …)
  simp only [← tv_eq, ← form_zero, left_eq_add] at E ⊢
  --> E : ∀ (v : Vec), -((q ^ if j = 0 then 2 else j) * ((form X d k (X.lam k ^ (n + 1)) 0) v) v) ≤ xq ^ e * (G (X.lam k) (X.g k) (X.g k) n (n + j) - if j = 0 then X.lam k ^ n else 0) * ((tv X d k (e + j)) v) v ∧ xq ^ e * (G (X.lam k) (X.g k) (X.g k) n (n + j) - if j = 0 then X.lam k ^ n else 0) * ((tv X d k (e + j)) v) v ≤ (q ^ if j = 0 then 2 else j) * ((form X d k (X.lam k ^ (n + 1)) 0) v) v
  --> ⊢ 0 ≤ … + 2 * (xq ^ e * ((… - if j = 0 then X.lam k ^ n else 0) * ((tv X d k (e + j)) x) y)) + …
  generalize (4 * q) ^ (3 - n) = w at K w0 ⊢
  --> w : ℝ;  K : (q ^ if j = 0 then 2 else j) ≤ decay n (n + j) * q * w;  w0 : 0 < w
  --> ⊢ 0 ≤ decay n (n + j) * (q * w ^ 2 * …) + … + …
  have E1 := (E (w • x + y)).1
  --> E1 : -((q ^ if j = 0 then 2 else j) * ((form X d k (X.lam k ^ (n + 1)) 0) (w • x + y)) (w • x + y)) ≤ xq ^ e * (G (X.lam k) (X.g k) (X.g k) n (n + j) - if j = 0 then X.lam k ^ n else 0) * ((tv X d k (e + j)) (w • x + y)) (w • x + y)
  have E2 := (E (w • x - y)).2
  --> E2 : xq ^ e * (G (X.lam k) (X.g k) (X.g k) n (n + j) - if j = 0 then X.lam k ^ n else 0) * ((tv X d k (e + j)) (w • x - y)) (w • x - y) ≤ (q ^ if j = 0 then 2 else j) * ((form X d k (X.lam k ^ (n + 1)) 0) (w • x - y)) (w • x - y)
  simp only [LinearMap.map_add, LinearMap.map_sub, LinearMap.map_smul, LinearMap.add_apply, LinearMap.sub_apply, LinearMap.smul_apply, smul_eq_mul,
    show tv X d k (e + j) y x = tv X d k (e + j) x y from Model.B_comm _ _] at E1 E2
  --> E1 : -((q ^ if j = 0 then 2 else j) * (w * (w * ((form X d k (X.lam k ^ (n + 1)) 0) x) x) + w * ((form X d k (X.lam k ^ (n + 1)) 0) y) x + (w * ((form X d k (X.lam k ^ (n + 1)) 0) x) y + ((form X d k (X.lam k ^ (n + 1)) 0) y) y))) ≤ … * (w * (w * ((tv X d k (e + j)) x) x) + w * ((tv X d k (e + j)) x) y + (w * ((tv X d k (e + j)) x) y + ((tv X d k (e + j)) y) y))
  --> E2 : … * (w * (w * ((tv X d k (e + j)) x) x) - w * ((tv X d k (e + j)) x) y - (w * ((tv X d k (e + j)) x) y - ((tv X d k (e + j)) y) y)) ≤ (q ^ if j = 0 then 2 else j) * (w * (w * ((form X d k (X.lam k ^ (n + 1)) 0) x) x) - w * ((form X d k (X.lam k ^ (n + 1)) 0) y) x - (w * ((form X d k (X.lam k ^ (n + 1)) 0) x) y - ((form X d k (X.lam k ^ (n + 1)) 0) y) y))
  exact nonneg_of_mul_nonneg_right (by linear_combination E1 / 2 + E2 / 2 + mul_le_mul_of_nonneg_left K (add_nonneg (mul_nonneg (sq_nonneg w) a) b)) w0

theorem loss_nonneg (x : Vec) : 0 ≤ loss X d k q x := sum_nonneg fun n _ => by
  --> ⊢ 0 ≤ 3 * (q * ((4 * q) ^ (3 - n)) ^ 2 * ((form X d k (X.lam k ^ (n + 1)) 0) ((sl n) x)) ((sl n) x))
  have := (form_mono O l0 h gd (le_refl (n + 1)) (sl n x)).1
  --> this : 0 ≤ ((form X d k (X.lam k ^ (n + 1)) 0) ((sl n) x)) ((sl n) x)
  have := h.2.2.1
  --> this : 0 < q
  positivity

theorem rest_le (he : e < 2) (x y : Vec) : |xq ^ e * rest X d k e x y| ≤ √(loss X d k q x) * √(loss X d k q y) := abs_le_of_quad fun t => by
  --> ⊢ 0 ≤ loss X d k q x * (t * t) + 2 * (xq ^ e * rest X d k e x y) * t + loss X d k q y
  have a := sum_nonneg (s := range (d + 1)) fun n _ => sum_nonneg (s := range (d + 1)) fun m _ => rest_term O l0 h gd he n m (sl n (t • x)) (sl m y)
  --> a : 0 ≤ ∑ i ∈ range (d + 1), ∑ i_1 ∈ range (d + 1), (decay i i_1 * (q * ((4 * q) ^ (3 - i)) ^ 2 * ((form X d k (X.lam k ^ (i + 1)) 0) ((sl i) (t • x))) ((sl i) (t • x))) + 2 * (xq ^ e * (restW X k i i_1 * ((tv X d k (e + i + i_1)) ((sl i) (t • x))) ((sl i_1) y))) + decay i_1 i * (q * ((4 * q) ^ (3 - i_1)) ^ 2 * ((form X d k (X.lam k ^ (i_1 + 1)) 0) ((sl i_1) y)) ((sl i_1) y)))
  have b (x) : _ ≤ loss X d k q x := sum_le_sum fun n _ => mul_le_mul_of_nonneg_right (sum_decay (d + 1) n)
    (mul_nonneg (mul_nonneg h.2.2.1.le (sq_nonneg _)) (form_mono O l0 h gd le_rfl _).1)
  --> b : ∀ (x : Vec), ∑ i ∈ range (d + 1), (∑ m ∈ range (d + 1), decay i m) * (q * ((4 * q) ^ (3 - i)) ^ 2 * ((form X d k (X.lam k ^ (i + 1)) 0) ((sl i) x)) ((sl i) x)) ≤ loss X d k q x
  simp only [sum_add_distrib, sum_mul] at a b
  --> b : ∀ (x : Vec), ∑ x_1 ∈ range (d + 1), ∑ i ∈ range (d + 1), decay x_1 i * (q * ((4 * q) ^ (3 - x_1)) ^ 2 * ((form X d k (X.lam k ^ (x_1 + 1)) 0) ((sl x_1) x)) ((sl x_1) x)) ≤ loss X d k q x
  refine a.trans (add_le_add_three ((b _).trans_eq ?_) (le_of_eq ?_) (sum_comm.trans_le (b y))) <;>
    simp only [loss, rest, sum_mul, mul_sum, LinearMap.map_smul, LinearMap.smul_apply, smul_eq_mul]
  --> ⊢ ∑ x_1 ∈ range (d + 1), 3 * (q * ((4 * q) ^ (3 - x_1)) ^ 2 * (t * (t * ((form X d k (X.lam k ^ (x_1 + 1)) 0) ((sl x_1) x)) ((sl x_1) x)))) = ∑ i ∈ range (d + 1), 3 * (q * ((4 * q) ^ (3 - i)) ^ 2 * ((form X d k (X.lam k ^ (i + 1)) 0) ((sl i) x)) ((sl i) x)) * (t * t)
  exacts [sum_congr rfl fun _ _ => by ring, sum_congr rfl fun _ _ => sum_congr rfl fun _ _ => by ring]

end

end Block
end

section -- Block.Main
/-! The block theorem, `Plan.Checks.claim`.  The induction is `Plan.Holds`: the pairing of the explicit vectors with test vectors
is at most the budget of the test vectors plus `Y`.  A site changes the test vectors by the inverse transpose of its matrix. -/
namespace Block
open Finset Fock Real

noncomputable section

def kind (a : List ℕ) : ℕ := if a.sum = 0 then 0 else 2 - a.sum % 2

def Typed (o t : ℕ) (z : Vec) : Prop := ∀ a, z a ≠ 0 → Within (if o = 0 then kind a else 0) t

def Node.back (G : Node) (ζ : ℕ → Vec) (n i : ℕ) : Vec := ∑ p ∈ range G.rows, G.dense p n i • ζ p

def gain (X : Model) (d k : ℕ) (μ : ℝ) (N : ℕ) (Q : ℕ → ℕ → ℕ → ℝ) (r z : ℕ → Vec) : ℝ :=
  2 * ∑ i ∈ range N, dot d k (r i) (z i) - pair N Q (form X d k μ) z

def cut (k : ℕ) (x : Vec) : Vec := fun a => if a.length = k then x a else 0

variable {P : Plan} {X : Model} {M d k o perp : ℕ} {W : ℕ → ℕ → Form} {μ τ c x : ℝ}

theorem dot_cut (x y : Vec) : dot d k (cut k x) y = dot d k x y := by
  induction k generalizing x y with
  --> ⊢ ((dot d 0) (cut 0 x)) y = ((dot d 0) x) y
  | zero => rfl
  --> ih : ∀ (x y : Vec), ((dot d k) (cut k x)) y = ((dot d k) x) y
  --> ⊢ ((dot d (k + 1)) (cut (k + 1) x)) y = ((dot d (k + 1)) x) y
  | succ k ih => simp only [dot_succ, ← ih (sl _ x)]; /-> ⊢ ∑ n ∈ range (d + 1), ((dot d k) ((sl n) (cut (k + 1) x))) ((sl n) y) = ∑ x_1 ∈ range (d + 1), ((dot d k) (cut k ((sl x_1) x))) ((sl x_1) y) -/ exact sum_congr rfl fun n _ => congrArg (dot d k · _) (by ext; /-> n : ℕ;  x✝¹ : n ∈ range (d + 1);  x✝ : List ℕ  ⊢ (sl n) (cut (k + 1) x) x✝ = cut k ((sl n) x) x✝ -/ simp [cut, sl])

theorem B_cut (f) (x y : Vec) : X.B f d k (cut k x) y = X.B f d k x y := by simp [Model.B_apply, Model.S, dot_cut]

theorem ok_mono (O : X.Ok M) (h : k ≤ M) : X.Ok k := ⟨fun i hi => O.modes i (by omega), O.weak.mono (Ising.Jsum_nonneg (O.modes' h)) (O.J_le h)⟩

theorem Blk.abs_le {W : Form} (h : Blk X d k perp τ x W) (O : X.Ok k) (x0 : 0 ≤ x) (m0 : 0 ≤ μ) (m1 : μ ≤ 1) (y) {v} (p : perp = 0 ∨ vac k v = 0) :
    |x * form X d k μ 1 v v| ≤ form X d k μ 0 v v + τ * dot d k v v + (W y y - 2 * dot d k y v) := by
  have a := mul_le_mul_of_nonneg_left (h y v x (abs_of_nonneg x0).le p) m0
  --> a : μ * (2 * ((dot d k) y) v + ((X.B 1 d k) v) v + x * ((X.B sg d k) v) v) ≤ μ * ((1 + τ) * ((dot d k) v) v + (W y) y)
  have b := mul_le_mul_of_nonneg_left (h y v (-x) (by rw [abs_neg, abs_of_nonneg x0]) p) m0
  --> b : μ * (2 * ((dot d k) y) v + ((X.B 1 d k) v) v + -x * ((X.B sg d k) v) v) ≤ μ * ((1 + τ) * ((dot d k) v) v + (W y) y)
  have c := mul_le_mul_of_nonneg_left (sub_le_sub (h y v 0 (by simpa) p) (O.B_nonneg d v)) (sub_nonneg.2 m1)
  --> c : (1 - μ) * (2 * ((dot d k) y) v + ((X.B 1 d k) v) v + 0 * ((X.B sg d k) v) v - ((X.B 1 d k) v) v) ≤ (1 - μ) * ((1 + τ) * ((dot d k) v) v + (W y) y - 0)
  rw [form_zero, form_one, _root_.abs_le]
  --> ⊢ -(((dot d k) v) v - μ * ((X.B 1 d k) v) v + τ * ((dot d k) v) v + ((W y) y - 2 * ((dot d k) y) v)) ≤ x * (μ * ((X.B sg d k) v) v) ∧ x * (μ * ((X.B sg d k) v) v) ≤ ((dot d k) v) v - μ * ((X.B 1 d k) v) v + τ * ((dot d k) v) v + ((W y) y - 2 * ((dot d k) y) v)
  exact ⟨by linear_combination b + c, by linear_combination a + c⟩

namespace Plan

theorem Shape.sum_back (h : P.Shape k o) (ζ : ℕ → Vec) (f : ℕ → ℕ → Vec →ₗ[ℝ] ℝ) :
    ∑ i ∈ range (P.N (k + 1)), ∑ n ∈ range (4 - 3 * o), f n i ((P.node k o).back ζ n i) = ∑ p ∈ range (P.node k o).rows,
      ∑ s ∈ range ((P.node k o).cnt p), (P.node k o).val p s * f ((P.node k o).lev p s) ((P.node k o).src p s) (ζ p) := by
  simp only [Shape, Node.back, Node.dense, map_sum, LinearMap.map_smul, smul_eq_mul, sum_mul] at h ⊢
  --> h : ∀ p < (P.node k o).rows, (P.node k o).grp p < P.nb k ∧ (p < P.kept k o ∨ (P.node k o).ty p ≠ 0 ∨ P.perp k ((P.node k o).grp p) = 0) ∧ ∀ s < (P.node k o).cnt p, (P.node k o).lev p s < 4 - 3 * o ∧ (P.node k o).src p s < P.N (k + 1) ∧ (P.oldTy k o ((P.node k o).lev p s) ((P.node k o).src p s) = 3 ∨ Within ((P.node k o).ty p) (P.oldTy k o ((P.node k o).lev p s) ((P.node k o).src p s)))
  --> ⊢ ∑ x ∈ range (P.N (k + 1)), ∑ n ∈ range (4 - 3 * o), ∑ x_1 ∈ range (P.node k o).rows, ∑ i ∈ range ((P.node k o).cnt x_1), (if (P.node k o).lev x_1 i = n ∧ (P.node k o).src x_1 i = x then (P.node k o).val x_1 i else 0) * (f n x) (ζ x_1) = …
  refine sum_comm_cycle.trans (sum_congr rfl fun p hp => sum_comm_cycle.trans (sum_congr rfl fun s hs => ?_))
  --> p : ℕ;  hp : p ∈ range (P.node k o).rows;  s : ℕ;  hs : s ∈ range ((P.node k o).cnt p)
  --> ⊢ ∑ x ∈ range (P.N (k + 1)), ∑ y ∈ range (4 - 3 * o), (if (P.node k o).lev p s = y ∧ (P.node k o).src p s = x then (P.node k o).val p s else 0) * (f y x) (ζ p) = …
  obtain ⟨a, b, -⟩ := (h p (mem_range.1 hp)).2.2 s (mem_range.1 hs)
  --> a : (P.node k o).lev p s < 4 - 3 * o;  b : (P.node k o).src p s < P.N (k + 1)
  simp only [ite_and, ite_mul, zero_mul, sum_ite_eq, mem_range, a, b, if_true]

theorem NodeOk.solve (h : P.NodeOk X.lam X.g k o) (z : ℕ → ℕ → Vec)
    (hz : ∀ i < P.N (k + 1), (P.node (k + 1) 0).ty i ≠ 3 → ∀ n, Typed o (P.oldTy k o n i) (z n i)) :
    ∃ ζ : ℕ → Vec, (∀ p, Typed o ((P.node k o).ty p) (ζ p)) ∧ ∀ ζ' : ℕ → Vec, (∀ p, (P.node k o).ty p ≠ 3 → ζ' p = ζ p) →
      ∀ i < P.N (k + 1), (P.node (k + 1) 0).ty i ≠ 3 → ∀ n < 4 - 3 * o, (P.node k o).back ζ' n i = z n i := by
  obtain ⟨sh, g, -⟩ := h
  --> sh : P.Shape k o
  --> g : ∀ s < 3, Psd ((4 - 3 * o) * P.N (k + 1)) fun a b => P.gram k o s (a / P.N (k + 1)) (a % P.N (k + 1)) (b / P.N (k + 1)) (b % P.N (k + 1))
  obtain ⟨κ, hκ⟩ : ∃ κ : List ℕ → ℕ, ∀ a, (if o = 0 then kind a else 0) = κ a := ⟨_, fun _ => rfl⟩
  have k3 (a) : κ a < 3 := by rw [← hκ, kind]; /-> ⊢ (if o = 0 then if a.sum = 0 then 0 else 2 - a.sum % 2 else 0) < 3 -/ split_ifs <;> omega
  simp only [Typed, Shape, gram, hκ] at hz sh g ⊢
  --> sh : ∀ p < (P.node k o).rows, (P.node k o).grp p < P.nb k ∧ (p < P.kept k o ∨ (P.node k o).ty p ≠ 0 ∨ P.perp k ((P.node k o).grp p) = 0) ∧ ∀ s < (P.node k o).cnt p, (P.node k o).lev p s < 4 - 3 * o ∧ (P.node k o).src p s < P.N (k + 1) ∧ (P.oldTy k o ((P.node k o).lev p s) ((P.node k o).src p s) = 3 ∨ Within ((P.node k o).ty p) (P.oldTy k o ((P.node k o).lev p s) ((P.node k o).src p s)))
  --> hz : ∀ i < P.N (k + 1), (P.node (k + 1) 0).ty i ≠ 3 → ∀ (n : ℕ) (a : List ℕ), z n i a ≠ 0 → Within (κ a) (P.oldTy k o n i)
  --> ⊢ ∃ ζ, (∀ (p : ℕ) (a : List ℕ), ζ p a ≠ 0 → Within (κ a) ((P.node k o).ty p)) ∧ …
  generalize P.node k o = G, P.N (k + 1) = N at *
  --> G : Node;  N : ℕ
  --> sh : ∀ p < G.rows, G.grp p < P.nb k ∧ (p < P.kept k o ∨ G.ty p ≠ 0 ∨ P.perp k (G.grp p) = 0) ∧ ∀ s < G.cnt p, G.lev p s < 4 - 3 * o ∧ G.src p s < N ∧ (P.oldTy k o (G.lev p s) (G.src p s) = 3 ∨ Within (G.ty p) (P.oldTy k o (G.lev p s) (G.src p s)))
  --> g : ∀ s < 3, Psd ((4 - 3 * o) * N) fun a b => if Within s (P.oldTy k o (a / N) (a % N)) ∧ Within s (P.oldTy k o (b / N) (b % N)) then (∑ p ∈ range G.rows, if Within s (G.ty p) then G.dense p (a / N) (a % N) * G.dense p (b / N) (b % N) else 0) - if a / N = b / N ∧ a % N = b % N then (1 / 2) ^ 250 else 0 else if a / N = b / N ∧ a % N = b % N then 1 else 0
  --> hz : ∀ i < N, (P.node (k + 1) 0).ty i ≠ 3 → ∀ (n : ℕ) (a : List ℕ), z n i a ≠ 0 → Within (κ a) (P.oldTy k o n i)
  --> ⊢ ∃ ζ, (∀ (p : ℕ) (a : List ℕ), ζ p a ≠ 0 → Within (κ a) (G.ty p)) ∧ ∀ (ζ' : ℕ → Vec), (∀ (p : ℕ), G.ty p ≠ 3 → ζ' p = ζ p) → ∀ i < N, (P.node (k + 1) 0).ty i ≠ 3 → ∀ n < 4 - 3 * o, G.back ζ' n i = z n i
  choose x hx using fun a => (g _ (k3 a)).psd.solve (c := (1 / 2) ^ 250)
    (fun i j => by simp only [@and_comm (Within _ (P.oldTy k o (i / N) _)) (Within _ (P.oldTy k o (j / N) _)), mul_comm,
      @eq_comm _ (i / N) (j / N), @eq_comm _ (i % N) (j % N)]) (by positivity) fun b => z (b / N) (b % N) a
  --> x : List ℕ → ℕ → ℝ
  refine ⟨fun p a => if Within (κ a) (G.ty p) then ∑ b ∈ range ((4 - 3 * o) * N),
    if Within (κ a) (P.oldTy k o (b / N) (b % N)) then G.dense p (b / N) (b % N) * x a b else 0 else 0,
    fun p a h => (ite_ne_right_iff.1 h).1, fun ζ e i hi t n hn => funext fun a => ?_⟩
  --> ζ : ℕ → Vec
  --> e : ∀ (p : ℕ), G.ty p ≠ 3 → ζ p = (fun p a => if Within (κ a) (G.ty p) then ∑ b ∈ range ((4 - 3 * o) * N), if Within (κ a) (P.oldTy k o (b / N) (b % N)) then G.dense p (b / N) (b % N) * x a b else 0 else 0) p
  --> i : ℕ;  hi : i < N;  t : (P.node (k + 1) 0).ty i ≠ 3;  n : ℕ;  hn : n < 4 - 3 * o;  a : List ℕ
  --> ⊢ G.back ζ n i a = z n i a
  have t' : P.oldTy k o n i ≠ 3 := by simp only [oldTy, t, if_false]; /-> ⊢ (if o = 0 then if n = 0 then (P.node (k + 1) 0).ty i else ((P.node (k + 1) 0).ty i + n) % 2 else 0) ≠ 3 -/ split_ifs <;> omega
  have D (p) (hp : p ∈ range G.rows) (h : ¬Within (G.ty p) (P.oldTy k o n i)) : G.dense p n i = 0 := sum_eq_zero fun s hs => if_neg <| by
    --> p : ℕ;  hp : p ∈ range G.rows;  h : ¬Within (G.ty p) (P.oldTy k o n i);  s : ℕ
    --> hs : s ∈ range (G.cnt p)  ⊢ ¬(G.lev p s = n ∧ G.src p s = i)
    rintro ⟨rfl, rfl⟩
    --> hn : G.lev p s < 4 - 3 * o;  hi : G.src p s < N;  t : (P.node (k + 1) 0).ty (G.src p s) ≠ 3
    --> t' : P.oldTy k o (G.lev p s) (G.src p s) ≠ 3
    --> h : ¬Within (G.ty p) (P.oldTy k o (G.lev p s) (G.src p s))  ⊢ False
    exact ((sh p (mem_range.1 hp)).2.2 s (mem_range.1 hs)).2.2.elim t' h
  have E (p hp) := mul_eq_mul_left_iff.2 ((ne_or_eq (G.ty p) 3).imp (fun h => congrFun (e p h) a) fun h => D p hp (by unfold Within; /-> p : ℕ;  hp : p ∈ range G.rows;  h : G.ty p = 3  ⊢ ¬(G.ty p = P.oldTy k o n i ∨ G.ty p = 2 ∧ P.oldTy k o n i = 0) -/ omega))
  --> E : ∀ p ∈ range G.rows, G.dense p n i * ζ p a = G.dense p n i * (fun p a => if Within (κ a) (G.ty p) then ∑ b ∈ range ((4 - 3 * o) * N), if Within (κ a) (P.oldTy k o (b / N) (b % N)) then G.dense p (b / N) (b % N) * x a b else 0 else 0) p a
  refine (Finset.sum_apply ..).trans ((sum_congr rfl E).trans ?_)
  --> ⊢ ∑ x_1 ∈ range G.rows, G.dense x_1 n i * (fun p a => if Within (κ a) (G.ty p) then ∑ b ∈ range ((4 - 3 * o) * N), if Within (κ a) (P.oldTy k o (b / N) (b % N)) then G.dense p (b / N) (b % N) * x a b else 0 else 0) x_1 a = z n i a
  by_cases w : Within (κ a) (P.oldTy k o n i)
  --> w : Within (κ a) (P.oldTy k o n i)
  · specialize hx a (i + n * N) (by grw [← Nat.succ_le_of_lt hn, Nat.succ_mul]; /-> ⊢ i + n * N < n * N + N -/ omega)
    rw [Nat.add_mul_div_right _ _ (by omega), Nat.add_mul_mod_self_right, Nat.div_eq_of_lt hi, Nat.mod_eq_of_lt hi, zero_add] at hx
    --> hx : ∑ j ∈ range ((4 - 3 * o) * N), ((if Within (κ a) (P.oldTy k o n i) ∧ Within (κ a) (P.oldTy k o (j / N) (j % N)) then (∑ p ∈ range G.rows, if Within (κ a) (G.ty p) then G.dense p n i * G.dense p (j / N) (j % N) else 0) - if n = j / N ∧ i = j % N then (1 / 2) ^ 250 else 0 else if n = j / N ∧ i = j % N then 1 else 0) + if i + n * N = j then (1 / 2) ^ 250 else 0) * x a j = z n i a
    simp only [← hx, ite_sum_zero, mul_sum]
    refine sum_comm.trans (sum_congr rfl fun b _ => ?_)
    --> b : ℕ;  x✝ : b ∈ range ((4 - 3 * o) * N)  ⊢ (long)
    have : n = b / N ∧ i = b % N ↔ i + n * N = b := by rw [eq_comm, eq_comm (a := i), Nat.div_mod_unique (by omega), and_iff_left hi, mul_comm]
    by_cases w' : Within (κ a) (P.oldTy k o (b / N) (b % N))
    --> w' : Within (κ a) (P.oldTy k o (b / N) (b % N))  ⊢ (long)
    · simp only [w, w', this, and_self, if_true, sub_add_cancel, sum_mul, mul_ite, ite_mul, mul_zero, zero_mul, mul_assoc]
    --> w' : ¬Within (κ a) (P.oldTy k o (b / N) (b % N))  ⊢ (long)
    · have f : ¬(n = b / N ∧ i = b % N) := fun h => w' (h.1 ▸ h.2 ▸ w)
      simp only [w', ← this, f, and_false, if_false]; /-> ⊢ (∑ x ∈ range G.rows, G.dense x n i * if Within (κ a) (G.ty x) then 0 else 0) = (0 + 0) * x a b -/ simp
  --> w : ¬Within (κ a) (P.oldTy k o n i)
  refine (sum_eq_zero fun p hp => ?_).trans (not_not.1 (mt (hz i hi t n a) w)).symm
  --> p : ℕ;  hp : p ∈ range G.rows  ⊢ G.dense p n i * … p a = 0
  beta_reduce; split_ifs with u
  --> u : Within (κ a) (G.ty p)  ⊢ (G.dense p n i * …) = 0
  exacts [mul_eq_zero_of_left (D p hp (by unfold Within at u w ⊢; omega)) _, mul_zero _]

variable (P X d k o μ) in
def oldPair (i j : ℕ) (x y : ℕ → Vec) : ℝ :=
  ∑ n ∈ range (4 - 3 * o), ∑ m ∈ range (4 - 3 * o), ∑ f ∈ range 3, P.old X.lam X.g k o f n i m j * form X d k μ f (x n) (y m)

theorem Shape.pull (h : P.Shape k o) (ζ : ℕ → Vec) :
    ∑ i ∈ range (P.N (k + 1)), ∑ j ∈ range (P.N (k + 1)), P.oldPair X d k o μ i j ((P.node k o).back ζ · i) ((P.node k o).back ζ · j) -
      pair (P.node k o).rows (P.new k o) (form X d k μ) ζ = pair (P.node k o).rows (P.slack X.lam X.g k o) (form X d k μ) ζ := by
  have a (f n i x) := h.sum_back ζ fun m j => P.old X.lam X.g k o f n i m j • form X d k μ f x
  --> a : ∀ (f n i : ℕ) (x : Vec), ∑ i_1 ∈ range (P.N (k + 1)), ∑ n_1 ∈ range (4 - 3 * o), (P.old X.lam X.g k o f n i n_1 i_1 • (form X d k μ f) x) ((P.node k o).back ζ n_1 i_1) = ∑ p ∈ range (P.node k o).rows, ∑ s ∈ range ((P.node k o).cnt p), (P.node k o).val p s * (P.old X.lam X.g k o f n i ((P.node k o).lev p s) ((P.node k o).src p s) • (form X d k μ f) x) (ζ p)
  have b (f m j y) := h.sum_back ζ fun n i => P.old X.lam X.g k o f n i m j • (form X d k μ f).flip y
  --> b : ∀ (f m j : ℕ) (y : Vec), ∑ i ∈ range (P.N (k + 1)), ∑ n ∈ range (4 - 3 * o), (P.old X.lam X.g k o f n i m j • (LinearMap.flip (form X d k μ f)) y) ((P.node k o).back ζ n i) = ∑ p ∈ range (P.node k o).rows, ∑ s ∈ range ((P.node k o).cnt p), (P.node k o).val p s * (P.old X.lam X.g k o f ((P.node k o).lev p s) ((P.node k o).src p s) m j • (LinearMap.flip (form X d k μ f)) y) (ζ p)
  simp only [LinearMap.smul_apply, LinearMap.flip_apply, smul_eq_mul] at a b
  --> b : ∀ (f m j : ℕ) (y : Vec), ∑ i ∈ range (P.N (k + 1)), ∑ n ∈ range (4 - 3 * o), P.old X.lam X.g k o f n i m j * ((form X d k μ f) ((P.node k o).back ζ n i)) y = ∑ p ∈ range (P.node k o).rows, ∑ s ∈ range ((P.node k o).cnt p), (P.node k o).val p s * (… * ((form X d k μ f) (ζ p)) y)
  --> a : ∀ (f n i : ℕ) (x : Vec), ∑ x_1 ∈ range (P.N (k + 1)), ∑ x_2 ∈ range (4 - 3 * o), P.old X.lam X.g k o f n i x_2 x_1 * ((form X d k μ f) x) ((P.node k o).back ζ x_2 x_1) = ∑ x_1 ∈ range (P.node k o).rows, ∑ x_2 ∈ range ((P.node k o).cnt x_1), (P.node k o).val x_1 x_2 * (P.old X.lam X.g k o f n i ((P.node k o).lev x_1 x_2) ((P.node k o).src x_1 x_2) * ((form X d k μ f) x) (ζ x_1))
  have c (v f n i m j) : (if i = j ∨ max i j < 4 then v * P.old X.lam X.g k o f n i m j else 0) = v * P.old X.lam X.g k o f n i m j :=
    ite_eq_left_iff.2 fun h => by simp only [old, Q, if_neg h]; /-> v : ℝ;  f n i m j : ℕ;  h : ¬(i = j ∨ max i j < 4)  ⊢ (long) -/ simp [(not_or.1 h).1]
  simp only [oldPair, pair, slack, c, sub_mul, sum_sub_distrib, sub_left_inj, sum_comm (t := range 3)]
  generalize P.node k o = G, range (P.N (k + 1)) = S, range (4 - 3 * o) = T at *
  --> G : Node;  S T : Finset ℕ
  --> b : ∀ (f m j : ℕ) (y : Vec), ∑ i ∈ S, ∑ n ∈ T, P.old X.lam X.g k o f n i m j * ((form X d k μ f) (G.back ζ n i)) y = ∑ p ∈ range G.rows, ∑ s ∈ range (G.cnt p), G.val p s * (P.old X.lam X.g k o f (G.lev p s) (G.src p s) m j * ((form X d k μ f) (ζ p)) y)
  --> a : ∀ (f n i : ℕ) (x : Vec), ∑ x_1 ∈ S, ∑ x_2 ∈ T, P.old X.lam X.g k o f n i x_2 x_1 * ((form X d k μ f) x) (G.back ζ x_2 x_1) = ∑ x_1 ∈ range G.rows, ∑ x_2 ∈ range (G.cnt x_1), G.val x_1 x_2 * (P.old X.lam X.g k o f n i (G.lev x_1 x_2) (G.src x_1 x_2) * ((form X d k μ f) x) (ζ x_1))
  --> ⊢ ∑ y ∈ range 3, ∑ x ∈ S, ∑ x_1 ∈ S, ∑ x_2 ∈ T, ∑ x_3 ∈ T, P.old X.lam X.g k o y x_2 x x_3 x_1 * ((form X d k μ y) (G.back ζ x_2 x)) (G.back ζ x_3 x_1) = ∑ y ∈ range 3, ∑ x ∈ range G.rows, ∑ x_1 ∈ range G.rows, (∑ x_2 ∈ range (G.cnt x), G.val x x_2 * ∑ x_3 ∈ range (G.cnt x_1), G.val x_1 x_3 * P.old X.lam X.g k o y (G.lev x x_2) (G.src x x_2) (G.lev x_1 x_3) (G.src x_1 x_3)) * ((form X d k μ y) (ζ x)) (ζ x_1)
  refine sum_congr rfl fun f _ => (sum_congr rfl fun _ _ => sum_comm).trans ?_
  --> f : ℕ;  x✝ : f ∈ range 3
  --> ⊢ ∑ x ∈ S, ∑ y ∈ T, ∑ x_1 ∈ S, ∑ x_2 ∈ T, P.old X.lam X.g k o f y x x_2 x_1 * ((form X d k μ f) (G.back ζ y x)) (G.back ζ x_2 x_1) = ∑ x ∈ range G.rows, ∑ x_1 ∈ range G.rows, (∑ x_2 ∈ range (G.cnt x), G.val x x_2 * ∑ x_3 ∈ range (G.cnt x_1), G.val x_1 x_3 * P.old X.lam X.g k o f (G.lev x x_2) (G.src x x_2) (G.lev x_1 x_3) (G.src x_1 x_3)) * ((form X d k μ f) (ζ x)) (ζ x_1)
  simp only [a, sum_comm_cycle (s := S) (t := T), ← mul_sum, b]
  --> ⊢ ∑ x ∈ range G.rows, ∑ x_1 ∈ range (G.cnt x), G.val x x_1 * ∑ p ∈ range G.rows, ∑ s ∈ range (G.cnt p), G.val p s * (P.old X.lam X.g k o f (G.lev p s) (G.src p s) (G.lev x x_1) (G.src x x_1) * ((form X d k μ f) (ζ p)) (ζ x)) = …
  simp only [mul_sum, sum_mul]
  refine Eq.trans (sum_congr rfl fun _ _ => ?_) sum_comm
  --> x✝ : x✝¹ ∈ range G.rows  ⊢ (long)
  exact sum_comm.trans (sum_congr rfl fun _ _ => sum_comm.trans (sum_congr rfl fun _ _ => sum_congr rfl fun _ _ => by ring))

variable (P X d k W) in
structure Ready : Prop where
  ok : X.Ok k
  lam : 0 < X.lam k ∧ X.lam k < 1
  sh : X.sh k = 0
  large : 3 ≤ d
  xm : 0 < P.xm
  site : P.Site X.lam X.g k
  input : Dom X d k (P.c k) P.xm ∧ Dom X d k P.c' (1 / P.c') ∧ ∀ b < P.nb k, Blk X d k (P.perp k b) (P.τ k b) (P.x k b) (W k b)

theorem Ready.emit (R : P.Ready X d k W) (ho : o < 2) (m0 : 0 ≤ μ) (m1 : μ ≤ 1) (y : ℕ → Vec) {ζ : ℕ → Vec}
    (hζ : ∀ p, P.kept k o ≤ p → Typed o ((P.node k o).ty p) (ζ p)) :
    gain X d k μ (P.node k o).rows (P.new k o) y ζ ≤ gain X d k μ (P.kept k o) (P.Q k) y ζ + (P.node k o).cost (W k) (P.kept k o) y := by
  obtain ⟨⟨le, h⟩, -, x0, -⟩ := R.site
  --> le : P.N k ≤ (P.node k 0).rows;  h : ∀ o < 2, P.NodeOk X.lam X.g k o;  x0 : ∀ b < P.nb k, 0 ≤ P.x k b
  obtain ⟨sh, -, h, -⟩ := h o ho
  --> sh : P.Shape k o
  --> h : PSD (P.node k o).rows fun a b => (if a = b then 1 else 0) - |(P.node k o).link (P.kept k o) a b|
  replace le : range (P.kept k o) = {p ∈ range (P.node k o).rows | p < P.kept k o} := by 
    have : P.kept k o ≤ (P.node k o).rows := by cases o; /-> ho : 0 < 2;  hζ : ∀ (p : ℕ), P.kept k 0 ≤ p → Typed 0 ((P.node k 0).ty p) (ζ p);  sh : P.Shape k 0;  h : PSD (P.node k 0).rows fun a b => (if a = b then 1 else 0) - |(P.node k 0).link (P.kept k 0) a b|  ⊢ P.kept k 0 ≤ (P.node k 0).rows -/ exacts [le, bot_le]
    ext; simp; /-> ⊢ a✝ < P.kept k o → a✝ < (P.node k o).rows -/ omega
  simp only [gain, pair, new, Shape, Node.cost, le, sum_filter, ite_sum_zero, ← ite_and] at sh ⊢
  --> sh : ∀ p < (P.node k o).rows, (P.node k o).grp p < P.nb k ∧ (p < P.kept k o ∨ (P.node k o).ty p ≠ 0 ∨ P.perp k ((P.node k o).grp p) = 0) ∧ ∀ s < (P.node k o).cnt p, (P.node k o).lev p s < 4 - 3 * o ∧ (P.node k o).src p s < P.N (k + 1) ∧ (P.oldTy k o ((P.node k o).lev p s) ((P.node k o).src p s) = 3 ∨ Within ((P.node k o).ty p) (P.oldTy k o ((P.node k o).lev p s) ((P.node k o).src p s)))
  --> ⊢ (long)
  generalize P.node k o = G, P.kept k o = K at *
  --> G : Node;  K : ℕ;  hζ : ∀ (p : ℕ), K ≤ p → Typed o (G.ty p) (ζ p)
  --> sh : ∀ p < G.rows, G.grp p < P.nb k ∧ (p < K ∨ G.ty p ≠ 0 ∨ P.perp k (G.grp p) = 0) ∧ ∀ s < G.cnt p, G.lev p s < 4 - 3 * o ∧ G.src p s < P.N (k + 1) ∧ (P.oldTy k o (G.lev p s) (G.src p s) = 3 ∨ Within (G.ty p) (P.oldTy k o (G.lev p s) (G.src p s)))
  --> h : PSD G.rows fun a b => (if a = b then 1 else 0) - |G.link K a b|
  --> le : range K = {p ∈ range G.rows | p < K}  ⊢ (long)
  have v (p) (hp : p < G.rows) (l : K ≤ p) : P.perp k (G.grp p) = 0 ∨ vac k (ζ p) = 0 :=
    ((sh p hp).2.1.resolve_left l.not_gt).symm.imp_right (not_imp_comm.1 fun h => by simpa [kind, Within, eq_comm] using hζ p l _ h)
  have B (p) (hp : p < G.rows) := (R.input.2.2 _ (sh p hp).1).abs_le R.ok (x0 _ (sh p hp).1) m0 m1
  --> B : ∀ p < G.rows, ∀ (y : Vec) {v : Vec}, P.perp k (G.grp p) = 0 ∨ (vac k) v = 0 → |P.x k (G.grp p) * ((form X d k μ 1) v) v| ≤ ((form X d k μ 0) v) v + P.τ k (G.grp p) * ((dot d k) v) v + (((W k (G.grp p)) y) y - 2 * ((dot d k) y) v)
  --> ⊢ (long)
  let F := form X d k μ
  let N (p) := if p < K then 0 else F 0 (ζ p) (ζ p) + P.τ k (G.grp p) * dot d k (ζ p) (ζ p) + (W k (G.grp p) (y p) (y p) - 2 * dot d k (y p) (ζ p))
  refine sub_nonneg.1 ((h.dom (N := N) (R := fun p q => G.link K p q * (P.x k (G.grp p) * F 1 (ζ p) (ζ q)) + if p = q then 1 * N p else 0)
    (fun p hp => ?_) fun p hp q hq => ?_).trans_eq ?_)
  --> p : ℕ;  hp : p < G.rows  ⊢ 0 ≤ N p
  · by_cases l : p < K
    --> l : p < K
    exacts [(if_pos l).ge, ((abs_nonneg _).trans (B p hp _ (v p hp (not_lt.1 l)))).trans (if_neg l).ge]
  --> p : ℕ;  hp : p < G.rows;  q : ℕ;  hq : q < G.rows
  --> ⊢ |(G.link K p q * (P.x k (G.grp p) * ((F 1) (ζ p)) (ζ q)) + if p = q then 1 * N p else 0) - if p = q then 1 * N p else 0| ≤ |G.link K p q| * (√(N p) * √(N q))
  · rw [add_sub_cancel_right, abs_mul, Node.link]
    --> ⊢ |if K ≤ p ∧ K ≤ q ∧ G.grp p = G.grp q then G.cpl p q else 0| * |P.x k (G.grp p) * ((F 1) (ζ p)) (ζ q)| ≤ |if K ≤ p ∧ K ≤ q ∧ G.grp p = G.grp q then G.cpl p q else 0| * (√(N p) * √(N q))
    split_ifs with l; swap; /-> l : ¬(K ≤ p ∧ K ≤ q ∧ G.grp p = G.grp q)  ⊢ |0| * |P.x k (G.grp p) * ((F 1) (ζ p)) (ζ q)| ≤ |0| * (√(N p) * √(N q)) -/ simp
    --> l : K ≤ p ∧ K ≤ q ∧ G.grp p = G.grp q
    --> ⊢ |G.cpl p q| * |P.x k (G.grp p) * ((F 1) (ζ p)) (ζ q)| ≤ |G.cpl p q| * (√(N p) * √(N q))
    refine mul_le_mul_of_nonneg_left (abs_le_of_quad fun t => ?_) (abs_nonneg _)
    --> t : ℝ  ⊢ 0 ≤ N p * (t * t) + 2 * (P.x k (G.grp p) * ((F 1) (ζ p)) (ζ q)) * t + N q
    replace B (s : ℝ) := abs_le.1 (B p hp (t • y p + s • y q) (v := t • ζ p + s • ζ q) (by
      --> s : ℝ  ⊢ P.perp k (G.grp p) = 0 ∨ (vac k) (t • ζ p + s • ζ q) = 0
      obtain a | a := v p hp l.1; /-> a : P.perp k (G.grp p) = 0 -/ exact .inl a
      --> a : (vac k) (ζ p) = 0
      exact (l.2.2 ▸ v q hq l.2.1).imp_right fun b => by simp [a, b]))
    simp only [N, F, l.1.not_gt, l.2.1.not_gt, if_false, ← l.2.2, LinearMap.map_add, LinearMap.map_smul, LinearMap.add_apply,
      LinearMap.smul_apply, smul_eq_mul, form_comm 1 (ζ q) (ζ p)] at B ⊢
    --> ⊢ 0 ≤ (((form X d k μ 0) (ζ p)) (ζ p) + P.τ k (G.grp p) * ((dot d k) (ζ p)) (ζ p) + (((W k (G.grp p)) (y p)) (y p) - 2 * ((dot d k) (y p)) (ζ p))) * (t * t) + 2 * (P.x k (G.grp p) * ((form X d k μ 1) (ζ p)) (ζ q)) * t + (((form X d k μ 0) (ζ q)) (ζ q) + P.τ k (G.grp p) * ((dot d k) (ζ q)) (ζ q) + (((W k (G.grp p)) (y q)) (y q) - 2 * ((dot d k) (y q)) (ζ q)))
    linear_combination (B 1).1 / 2 + (B (-1)).2 / 2
  simp only [mul_sum, ← sum_sub_distrib, ← sum_add_distrib]
  refine sum_congr rfl fun p hp => ?_
  --> p : ℕ;  hp : p ∈ range G.rows  ⊢ (long)
  rw [show ∀ a b c d e : ℝ, a - b + c - (d - e) = e - b + (a + c - d) by intros; ring, ← sum_ite_eq_of_mem _ p (fun _ => 2 * _ + _ - _) hp,
    ← sum_sub_distrib, ← sum_add_distrib]
  refine sum_congr rfl fun q _ => ?_
  --> q : ℕ;  x✝ : q ∈ range G.rows  ⊢ (long)
  simp only [sum_three, N, F, Node.link, ← not_lt, form_two]
  obtain rfl | e := eq_or_ne p q
  · by_cases a : p < K <;> simp [a]; ring
  --> e : p ≠ q  ⊢ (long)
  · by_cases a : p < K ∧ q < K <;> simp [a, e, -mul_ite, -ite_mul]; /-> a : ¬(p < K ∧ q < K)  ⊢ (if K ≤ p ∧ K ≤ q ∧ G.grp p = G.grp q then G.cpl p q else 0) * (P.x k (G.grp p) * ((form X d k μ 1) (ζ p)) (ζ q)) = (P.x k (G.grp p) * if K ≤ p ∧ K ≤ q ∧ G.grp p = G.grp q then G.cpl p q else 0) * ((form X d k μ 1) (ζ p)) (ζ q) -/ ring

theorem Ready.node (R : P.Ready X d k W) (ho : o < 2) (m0 : 0 ≤ μ) (m1 : μ ≤ 1) (r : ℕ → Vec) (l : ℕ) {ζ : ℕ → Vec} {z : ℕ → ℕ → Vec}
    (hζ : ∀ p, P.kept k o ≤ p → Typed o ((P.node k o).ty p) (ζ p))
    (hz : ∀ i ∈ range (P.N (k + 1)), ∀ n ∈ range (4 - 3 * o), z n i = (P.node k o).back ζ n i) :
    2 * ∑ i ∈ range (P.N (k + 1)), ∑ n ∈ range (4 - 3 * o), dot d k (sl (l + n) (r i)) (z n i) -
      ∑ i ∈ range (P.N (k + 1)), ∑ j ∈ range (P.N (k + 1)), P.oldPair X d k o μ i j (z · i) (z · j) ≤
      gain X d k μ (P.kept k o) (P.Q k) ((P.node k o).row r l) ζ + (P.node k o).cost (W k) (P.kept k o) ((P.node k o).row r l) := by
  obtain ⟨⟨-, h⟩, c0, -⟩ := R.site
  --> h : ∀ o < 2, P.NodeOk X.lam X.g k o;  c0 : 0 < P.c k
  obtain ⟨sh, -, -, a, b⟩ := h o ho
  --> sh : P.Shape k o
  --> a : P.c' ≤ P.c k ∨ ∀ s < 2, Psd (P.node k o).rows fun a b => P.xm * P.slack X.lam X.g k o 0 a b + (-1) ^ s * P.slack X.lam X.g k o 1 a b
  --> b : Psd ((P.node k o).rows * 2) fun a b => P.slack X.lam X.g k o (a % 2 + b % 2) (a / 2) (b / 2) / P.c k ^ (a % 2 * (b % 2))
  have := lmi (F := form X d k μ) c0 R.xm b.psd form_comm (dot_nonneg d k) (fun v x hx => by
    --> v : Vec;  x : ℝ
    --> hx : (∀ s < 2, Psd (P.node k o).rows fun a b => P.xm * P.slack X.lam X.g k o 0 a b + (-1) ^ s * P.slack X.lam X.g k o 1 a b) → |x| ≤ P.xm
    --> ⊢ 0 ≤ ((form X d k μ 0) v) v + x * ((form X d k μ 1) v) v + P.c k * x ^ 2 * ((form X d k μ 2) v) v
    have n := dot_nonneg d k v
    --> n : 0 ≤ ((dot d k) v) v
    have := a.elim (fun h => (R.input.2.1.all R.ok (one_pos.trans_le R.site.2.2.2.1.2.2.2.2.2.2.1) v (-x)).trans (by grw [h]))
      fun h => R.input.1 v (-x) ((abs_neg x).trans_le (hx h))
    --> this : ((X.B 1 d k) v) v + -x * ((X.B sg d k) v) v ≤ (1 + P.c k * (-x) ^ 2) * ((dot d k) v) v
    rw [form_zero, form_one, form_two]
    --> ⊢ 0 ≤ ((dot d k) v) v - μ * ((X.B 1 d k) v) v + x * (μ * ((X.B sg d k) v) v) + P.c k * x ^ 2 * ((dot d k) v) v
    linear_combination mul_le_mul_of_nonneg_left this m0 + (1 + P.c k * x ^ 2) * mul_le_of_le_one_left n m1) ζ
  --> this : 0 ≤ pair (P.node k o).rows (P.slack X.lam X.g k o) (form X d k μ) ζ
  rw [← sh.pull, sub_nonneg] at this
  --> this : pair (P.node k o).rows (P.new k o) (form X d k μ) ζ ≤ ∑ i ∈ range (P.N (k + 1)), ∑ j ∈ range (P.N (k + 1)), P.oldPair X d k o μ i j (fun x => (P.node k o).back ζ x i) fun x => (P.node k o).back ζ x j
  refine le_trans (sub_le_sub (le_of_eq ?_) (this.trans_eq ?_)) (R.emit ho m0 m1 _ hζ) <;> simp +contextual only [oldPair, hz]
  --> ⊢ 2 * ∑ x ∈ range (P.N (k + 1)), ∑ x_1 ∈ range (4 - 3 * o), ((dot d k) ((sl (l + x_1)) (r x))) ((P.node k o).back ζ x_1 x) = 2 * ∑ i ∈ range (P.node k o).rows, ((dot d k) ((P.node k o).row r l i)) (ζ i)
  simp only [sh.sum_back ζ fun n i => dot d k (sl (l + n) (r i)), Node.row, LinearMap.map_sum₂, LinearMap.map_smul₂, smul_eq_mul]

theorem Ready.split (R : P.Ready X d k W) (f : ℕ → ℝ) : ∑ n ∈ range (d + 1), f n = ∑ n ∈ range 4, f n + ∑ n ∈ Ico 4 (d + 1), f n :=
  (sum_range_add_sum_Ico f (Nat.succ_le_succ R.large)).symm

theorem Ready.mode (R : P.Ready X d k W) (z : ℕ → Vec) : ∑ i ∈ range (P.N (k + 1)), ∑ j ∈ range (P.N (k + 1)),
    (P.oldPair X d k 0 1 i j (sl · (z i)) (sl · (z j)) +
      ∑ n ∈ Ico 4 (d + 1), P.oldPair X d k 1 (X.lam k ^ (n - 4)) i j (fun _ => sl n (z i)) fun _ => sl n (z j)) ≤
    pair (P.N (k + 1)) (P.Q (k + 1)) (form X d (k + 1) 1) z := by
  obtain ⟨-, -, -, s, D⟩ := R.site
  --> s : 0 ≤ X.g k ∧ X.lam k + X.g k ^ 2 < 1 ∧ 0 < P.q k ∧ 4 * P.q k ≤ 1 ∧ 0 < P.xq k ∧ P.xq k ≤ 1 ∧ 1 ≤ P.c' ∧ P.c' * X.g k ^ 2 ≤ (P.q k * (X.lam k + X.g k ^ 2)) ^ 2 * (1 - (X.lam k + X.g k ^ 2)) ∧ P.xq k * X.g k ≤ P.q k * (X.lam k + X.g k ^ 2) * (1 - (X.lam k + X.g k ^ 2))
  --> D : PSD (P.N (k + 1)) fun a b => (if a = b then P.D k a else 0) - (|P.Q (k + 1) 0 a b| + |P.Q (k + 1) 1 a b| / P.xq k)
  rw [← sub_nonneg]
  --> ⊢ 0 ≤ … - ∑ i ∈ range (P.N (k + 1)), ∑ j ∈ range (P.N (k + 1)), ((P.oldPair X d k 0 1 i j (fun x => (sl x) (z i)) fun x => (sl x) (z j)) + ∑ n ∈ Ico 4 (d + 1), P.oldPair X d k 1 (X.lam k ^ (n - 4)) i j (fun x => (sl n) (z i)) fun x => (sl n) (z j))
  simp only [pair, ← sum_sub_distrib]
  --> ⊢ 0 ≤ ∑ x ∈ range (P.N (k + 1)), ∑ x_1 ∈ range (P.N (k + 1)), (∑ f ∈ range 3, P.Q (k + 1) f x x_1 * ((form X d (k + 1) 1 f) (z x)) (z x_1) - ((P.oldPair X d k 0 1 x x_1 (fun x_2 => (sl x_2) (z x)) fun x => (sl x) (z x_1)) + ∑ n ∈ Ico 4 (d + 1), P.oldPair X d k 1 (X.lam k ^ (n - 4)) x x_1 (fun x_2 => (sl n) (z x)) fun x => (sl n) (z x_1)))
  refine D.dom (fun i _ => loss_nonneg R.ok R.lam.1 s R.input.2.1 (z i)) fun i _ j _ => ?_
  --> i : ℕ;  x✝¹ : i < P.N (k + 1);  j : ℕ;  x✝ : j < P.N (k + 1)  ⊢ (long)
  let Q (f) := P.Q (k + 1) f i j
  trans |Q 1 / P.xq k * (P.xq k ^ 1 * rest X d k 1 (z i) (z j)) - Q 0 * (P.xq k ^ 0 * rest X d k 0 (z i) (z j))|; swap
  --> ⊢ |Q 1 / P.xq k * (P.xq k ^ 1 * rest X d k 1 (z i) (z j)) - Q 0 * (P.xq k ^ 0 * rest X d k 0 (z i) (z j))| ≤ (|P.Q (k + 1) 0 i j| + |P.Q (k + 1) 1 i j| / P.xq k) * (√(loss X d k (P.q k) (z i)) * √(loss X d k (P.q k) (z j)))
  · have b {e} (he : e < 2) := rest_le R.ok R.lam.1 s R.input.2.1 he (z i) (z j)
    --> b : ∀ {e : ℕ}, e < 2 → |P.xq k ^ e * rest X d k e (z i) (z j)| ≤ √(loss X d k (P.q k) (z i)) * √(loss X d k (P.q k) (z j))
    have x0 := s.2.2.2.2.1
    --> x0 : 0 < P.xq k
    grw [abs_sub, abs_mul, b one_lt_two, abs_mul, b two_pos, abs_div, abs_of_pos x0, add_mul, add_comm]
  let E (n) := (if i = j then P.D k i else 0) * (3 * (P.q k * ((4 * P.q k) ^ (3 - n)) ^ 2 * form X d k (X.lam k ^ (n + 1)) 0 (sl n (z i)) (sl n (z j))))
  let I (n) := (Q 0 + Q 2) * dot d k (sl n (z i)) (sl n (z j)) - E n
  let t (w e n m) := w * tv X d k e (sl n (z i)) (sl m (z j))
  let w := G (X.lam k) (X.g k) (X.g k)
  have a : (if i = j then P.D k i * loss X d k (P.q k) (z i) else 0) = ∑ n ∈ range (d + 1), E n := by
    by_cases e : i = j <;> simp [E, e, loss, ← mul_sum]
  have b : P.oldPair X d k 0 1 i j (sl · (z i)) (sl · (z j)) =
      ∑ n ∈ range 4, (I n + ∑ m ∈ range 4, (Q 1 * t (w n m) (1 + n + m) n m - Q 0 * t (w n m) (0 + n + m) n m)) := by
    refine sum_congr rfl fun n hn => ?_
    --> n : ℕ;  hn : n ∈ range 4
    --> ⊢ ∑ m ∈ range (4 - 3 * 0), ∑ f ∈ range 3, P.old X.lam X.g k 0 f n i m j * ((form X d k 1 f) ((fun x => (sl x) (z i)) n)) ((fun x => (sl x) (z j)) m) = I n + …
    rw [← sum_ite_eq_of_mem _ _ I hn, ← sum_add_distrib]
    --> ⊢ … = ∑ x ∈ range 4, ((if n = x then I x else 0) + (Q 1 * t (w n x) (1 + n + x) n x - Q 0 * t (w n x) (0 + n + x) n x))
    refine sum_congr rfl fun m _ => ?_
    --> m : ℕ;  x✝ : m ∈ range 4
    --> ⊢ … = (if n = m then I m else 0) + (Q 1 * t (w n m) (1 + n + m) n m - Q 0 * t (w n m) (0 + n + m) n m)
    simp only [sum_three, old, I, E, Q, t, w, tv_eq, form_zero, form_one, form_two, add_assoc, ← Nat.add_mod_mod _ (n + m)]
    obtain p | p := (n + m).mod_two_eq_zero_or_one <;> rw [p] <;> by_cases e : n = m <;> by_cases f : i = j <;> simp [e, f] <;> ring
  have c (n) (hn : n ∈ Ico 4 (d + 1)) : P.oldPair X d k 1 (X.lam k ^ (n - 4)) i j (fun _ => sl n (z i)) (fun _ => sl n (z j)) =
      I n + (Q 1 * t (X.lam k ^ n) 1 n n - Q 0 * t (X.lam k ^ n) 0 n n) := by
    obtain ⟨n, rfl⟩ := Nat.exists_eq_add_of_le' (mem_Ico.1 hn).1
    --> hn : n + 4 ∈ Ico 4 (d + 1)
    --> ⊢ (P.oldPair X d k 1 (X.lam k ^ (n + 4 - 4)) i j (fun x => (sl (n + 4)) (z i)) fun x => (sl (n + 4)) (z j)) = I (n + 4) + (Q 1 * t (X.lam k ^ (n + 4)) 1 (n + 4) (n + 4) - Q 0 * t (X.lam k ^ (n + 4)) 0 (n + 4) (n + 4))
    by_cases f : i = j <;> simp [oldPair, sum_three, old, I, E, Q, t, tv_eq, form_zero, form_one, form_two, f] <;> ring
  --> c : ∀ n ∈ Ico 4 (d + 1), (P.oldPair X d k 1 (X.lam k ^ (n - 4)) i j (fun x => (sl n) (z i)) fun x => (sl n) (z j)) = I n + (Q 1 * t (X.lam k ^ n) 1 n n - Q 0 * t (X.lam k ^ n) 0 n n)
  --> ⊢ (long)
  have u (e) := (tv_succ R.sh R.large e (z i) (z j)).symm.trans tv_eq
  --> u : ∀ (e : ℕ), rest X d k e (z i) (z j) + ∑ n ∈ range 4, ∑ m ∈ range 4, G (X.lam k) (X.g k) (X.g k) n m * ((tv X d k (e + n + m)) ((sl n) (z i))) ((sl m) (z j)) + ∑ n ∈ Ico 4 (d + 1), X.lam k ^ n * ((tv X d k e) ((sl n) (z i))) ((sl n) (z j)) = if e % 2 = 0 then ((X.B 1 d (k + 1)) (z i)) (z j) else ((X.B sg d (k + 1)) (z i)) (z j)
  --> ⊢ (long)
  rw [a, b, sum_congr rfl c, sum_three, form_zero, form_one, form_two, dot_succ, R.split, R.split, pow_one, ← mul_assoc (_ / _),
    div_mul_cancel₀ _ s.2.2.2.2.1.ne', ← (u 0).trans (if_pos rfl), ← (u 1).trans (if_neg one_ne_zero)]
  simp only [I, t, sum_add_distrib, sum_sub_distrib, ← mul_sum]
  exact (congrArg abs (by simp only [Q]; ring)).le

variable (P X d k W) in
def Holds : Prop := ∀ r z : ℕ → Vec, (∀ i < P.N k, (P.node k 0).ty i ≠ 3 → Typed 0 ((P.node k 0).ty i) (z i)) →
  ∃ z' : ℕ → Vec, (∀ i, (i < P.N k → (P.node k 0).ty i ≠ 3) → z' i = z i) ∧ gain X d k 1 (P.N k) (P.Q k) r z' ≤ P.Y W d k r

theorem Holds.succ (ih : P.Holds X d k W) (R : P.Ready X d k W) : P.Holds X d (k + 1) W := fun r z hz => by
  --> ⊢ ∃ z', (∀ (i : ℕ), (i < P.N (k + 1) → (P.node (k + 1) 0).ty i ≠ 3) → z' i = z i) ∧ gain X d (k + 1) 1 (P.N (k + 1)) (P.Q (k + 1)) r z' ≤ P.Y W d (k + 1) r
  obtain ⟨ζ₀, t0, e0⟩ := (R.site.1.2 0 two_pos).solve (fun n i => sl n (z i)) fun i hi t n a h => by
    --> i : ℕ;  hi : i < P.N (k + 1);  t : (P.node (k + 1) 0).ty i ≠ 3;  n : ℕ;  a : List ℕ
    --> h : (sl n) (z i) a ≠ 0  ⊢ Within (if 0 = 0 then kind a else 0) (P.oldTy k 0 n i)
    have := hz i hi t (n :: a) h
    --> this : Within (if 0 = 0 then kind (n :: a) else 0) ((P.node (k + 1) 0).ty i)
    rw [if_pos rfl, kind, List.sum_cons] at this
    --> this : Within (if n + a.sum = 0 then 0 else 2 - (n + a.sum) % 2) ((P.node (k + 1) 0).ty i)
    simp only [oldTy, t, kind, if_true, if_false]
    --> ⊢ Within (if a.sum = 0 then 0 else 2 - a.sum % 2) (if n = 0 then (P.node (k + 1) 0).ty i else ((P.node (k + 1) 0).ty i + n) % 2)
    clear * - this; grind
  --> ζ₀ : ℕ → Vec;  t0 : ∀ (p : ℕ), Typed 0 ((P.node k 0).ty p) (ζ₀ p)
  --> e0 : ∀ (ζ' : ℕ → Vec), (∀ (p : ℕ), (P.node k 0).ty p ≠ 3 → ζ' p = ζ₀ p) → ∀ i < P.N (k + 1), (P.node (k + 1) 0).ty i ≠ 3 → ∀ n < 4 - 3 * 0, (P.node k 0).back ζ' n i = (sl n) (z i)
  choose ξ t1 e1 using fun n => (R.site.1.2 1 one_lt_two).solve (fun _ i => sl n (z i)) fun i _ t _ _ _ => .inl (by simp [oldTy, t])
  --> ξ : ℕ → ℕ → Vec;  t1 : ∀ (n p : ℕ), Typed 1 ((P.node k 1).ty p) (ξ n p)
  --> e1 : ∀ (n : ℕ) (ζ' : ℕ → Vec), (∀ (p : ℕ), (P.node k 1).ty p ≠ 3 → ζ' p = ξ n p) → ∀ i < P.N (k + 1), (P.node (k + 1) 0).ty i ≠ 3 → ∀ n_1 < 4 - 3 * 1, (P.node k 1).back ζ' n_1 i = (sl n) (z i)
  obtain ⟨ζ, e, ih⟩ := ih ((P.node k 0).row r 0) ζ₀ fun i _ _ => t0 i
  --> ζ : ℕ → Vec;  e : ∀ (i : ℕ), (i < P.N k → (P.node k 0).ty i ≠ 3) → ζ i = ζ₀ i
  --> ih : gain X d k 1 (P.N k) (P.Q k) ((P.node k 0).row r 0) ζ ≤ P.Y W d k ((P.node k 0).row r 0)
  let z' (i) := if i < P.N (k + 1) → (P.node (k + 1) 0).ty i ≠ 3 then z i else
    glue fun n => if n < 4 then (P.node k 0).back ζ n i else (P.node k 1).back (ξ n) 0 i
  refine ⟨z', fun i h => if_pos h, ?_⟩
  --> ⊢ gain X d (k + 1) 1 (P.N (k + 1)) (P.Q (k + 1)) r z' ≤ P.Y W d (k + 1) r
  have a := R.node (ζ := ζ) (z := fun n i => sl n (z' i)) two_pos zero_le_one le_rfl r 0 (fun p h => e p (absurd · h.not_gt) ▸ t0 p) fun i hi n hn => by
    --> i : ℕ;  hi : i ∈ range (P.N (k + 1));  n : ℕ;  hn : n ∈ range (4 - 3 * 0)
    --> ⊢ (sl n) (z' i) = (P.node k 0).back ζ n i
    rw [mem_range] at hi hn
    --> hi : i < P.N (k + 1);  hn : n < 4 - 3 * 0
    by_cases t : (P.node (k + 1) 0).ty i = 3
    --> t : (P.node (k + 1) 0).ty i = 3
    · simp [z', hi, t, show n < 4 from hn]
    --> t : ¬(P.node (k + 1) 0).ty i = 3
    · simp [z', t, e0 ζ (fun p h => e p fun _ => h) i hi t n hn]
  --> a : (2 * ∑ i ∈ range (P.N (k + 1)), ∑ n ∈ range (4 - 3 * 0), ((dot d k) ((sl (0 + n)) (r i))) ((sl n) (z' i)) - ∑ i ∈ range (P.N (k + 1)), ∑ j ∈ range (P.N (k + 1)), P.oldPair X d k 0 1 i j (fun x => (sl x) (z' i)) fun x => (sl x) (z' j)) ≤ gain X d k 1 (P.kept k 0) (P.Q k) ((P.node k 0).row r 0) ζ + (P.node k 0).cost (W k) (P.kept k 0) ((P.node k 0).row r 0)
  have b := sum_le_sum fun n (hn : n ∈ Ico 4 (d + 1)) => R.node (z := fun _ i => sl n (z' i)) one_lt_two (pow_pos R.lam.1 (n - 4)).le
    (pow_le_one₀ R.lam.1.le R.lam.2.le) r n (fun p _ => t1 n p) fun i hi m hm => by
    --> n : ℕ;  hn : n ∈ Ico 4 (d + 1);  i : ℕ;  hi : i ∈ range (P.N (k + 1));  m : ℕ
    --> hm : m ∈ range (4 - 3 * 1)  ⊢ (sl n) (z' i) = (P.node k 1).back (ξ n) m i
    rw [mem_range] at hi hm
    --> hi : i < P.N (k + 1);  hm : m < 4 - 3 * 1
    obtain rfl : m = 0 := by omega
    --> ⊢ (sl n) (z' i) = (P.node k 1).back (ξ n) 0 i
    by_cases t : (P.node (k + 1) 0).ty i = 3
    --> t : (P.node (k + 1) 0).ty i = 3
    · simp [z', hi, t, (mem_Ico.1 hn).1.not_gt]
    --> t : ¬(P.node (k + 1) 0).ty i = 3
    · simp [z', t, e1 n (ξ n) (fun _ _ => rfl) i hi t 0 hm]
  have c := R.mode z'
  --> c : ∑ i ∈ range (P.N (k + 1)), ∑ j ∈ range (P.N (k + 1)), ((P.oldPair X d k 0 1 i j (fun x => (sl x) (z' i)) fun x => (sl x) (z' j)) + ∑ n ∈ Ico 4 (d + 1), P.oldPair X d k 1 (X.lam k ^ (n - 4)) i j (fun x => (sl n) (z' i)) fun x => (sl n) (z' j)) ≤ pair (P.N (k + 1)) (P.Q (k + 1)) (form X d (k + 1) 1) z'
  have g (μ y ζ) : gain X d k μ 0 (P.Q k) y ζ = 0 := by simp [gain, pair]
  clear_value z'
  rw [gain, Y]
  --> ⊢ 2 * ∑ i ∈ range (P.N (k + 1)), ((dot d (k + 1)) (r i)) (z' i) - pair (P.N (k + 1)) (P.Q (k + 1)) (form X d (k + 1) 1) z' ≤ P.Y W d k ((P.node k 0).row r 0) + (P.node k 0).cost (W k) (P.N k) ((P.node k 0).row r 0) + ∑ n ∈ Ico 4 (d + 1), (P.node k 1).cost (W k) 0 ((P.node k 1).row r n)
  simp only [kept, if_true, one_ne_zero, if_false, g, Nat.reduceMul, Nat.reduceSub, sum_range_one, zero_add, add_zero, dot_succ, R.split,
    sum_add_distrib, sum_sub_distrib, ← mul_sum, sum_comm (t := Ico _ _)] at a b c ⊢
  --> a : (2 * ∑ x ∈ range (P.N (k + 1)), ∑ x_1 ∈ range 4, ((dot d k) ((sl x_1) (r x))) ((sl x_1) (z' x)) - …) ≤ gain X d k 1 (P.N k) (P.Q k) ((P.node k 0).row r 0) ζ + (P.node k 0).cost (W k) (P.N k) ((P.node k 0).row r 0)
  --> b : (2 * ∑ i ∈ Ico 4 (d + 1), ∑ x ∈ range (P.N (k + 1)), ((dot d k) ((sl i) (r x))) ((sl i) (z' x)) - ∑ x ∈ Ico 4 (d + 1), ∑ i ∈ range (P.N (k + 1)), ∑ j ∈ range (P.N (k + 1)), P.oldPair X d k 1 (X.lam k ^ (x - 4)) i j (fun x_1 => (sl x) (z' i)) fun x_1 => (sl x) (z' j)) ≤ ∑ x ∈ Ico 4 (d + 1), (P.node k 1).cost (W k) 0 ((P.node k 1).row r x)
  --> c : ((∑ x ∈ range (P.N (k + 1)), ∑ x_1 ∈ range (P.N (k + 1)), P.oldPair X d k 0 1 x x_1 (fun x_2 => (sl x_2) (z' x)) fun x => (sl x) (z' x_1)) + ∑ y ∈ Ico 4 (d + 1), ∑ x ∈ range (P.N (k + 1)), ∑ x_1 ∈ range (P.N (k + 1)), P.oldPair X d k 1 (X.lam k ^ (y - 4)) x x_1 (fun x_2 => (sl y) (z' x)) fun x => (sl y) (z' x_1)) ≤ …
  --> ⊢ 2 * (∑ x ∈ range (P.N (k + 1)), ∑ n ∈ range 4, ((dot d k) ((sl n) (r x))) ((sl n) (z' x)) + ∑ y ∈ Ico 4 (d + 1), ∑ x ∈ range (P.N (k + 1)), ((dot d k) ((sl y) (r x))) ((sl y) (z' x))) - … ≤ …
  linear_combination a + b + c + ih

theorem Checks.holds (C : P.Checks X.lam X.g M) (O : X.Ok M) (sh : ∀ k, X.sh k = 0) (hd : 3 ≤ d) (I : P.Inputs X M d W) (hk : k ≤ M) : P.Holds X d k W := by
  obtain ⟨C, n0, -, x0, -⟩ := C
  --> C : ∀ k < M, P.N (k + 1) = 0 ∧ P.N k + (P.node k 0).rows + (P.node k 1).rows = 0 ∨ P.N (k + 1) ≠ 0 ∧ P.Site X.lam X.g k
  --> n0 : P.N 0 = 0;  x0 : 0 < P.xm
  induction k with
  --> hk : 0 ≤ M  ⊢ P.Holds X d 0 W
  | zero => exact fun r z _ => ⟨z, fun _ _ => rfl, by simp [gain, pair, n0, Y]⟩
  | succ k ih =>
    --> ih : k ≤ M → P.Holds X d k W;  hk : k + 1 ≤ M  ⊢ P.Holds X d (k + 1) W
    specialize ih (by omega)
    --> ih : P.Holds X d k W
    by_cases n : P.N (k + 1) = 0
    swap; /-> n : ¬P.N (k + 1) = 0 -/ exact ih.succ ⟨ok_mono O (by omega), (O.modes k hk).2, sh k, hd, x0, ((C k hk).resolve_left (n ·.1)).2, I k hk n⟩
    --> n : P.N (k + 1) = 0
    have h := ((C k hk).resolve_right (·.1 n)).2
    --> h : P.N k + (P.node k 0).rows + (P.node k 1).rows = 0
    simp only [Nat.add_eq_zero_iff] at h
    --> h : (P.N k = 0 ∧ (P.node k 0).rows = 0) ∧ (P.node k 1).rows = 0
    refine fun r z _ => ⟨z, fun _ _ => rfl, ?_⟩
    --> r z : ℕ → Vec
    --> x✝ : ∀ i < P.N (k + 1), (P.node (k + 1) 0).ty i ≠ 3 → Typed 0 ((P.node (k + 1) 0).ty i) (z i)
    --> ⊢ gain X d (k + 1) 1 (P.N (k + 1)) (P.Q (k + 1)) r z ≤ P.Y W d (k + 1) r
    obtain ⟨_, -, ih⟩ := ih ((P.node k 0).row r 0) 0 (by simp [h])
    --> ih : gain X d k 1 (P.N k) (P.Q k) ((P.node k 0).row r 0) w✝ ≤ P.Y W d k ((P.node k 0).row r 0)
    simpa [gain, pair, Y, Node.cost, h, n] using ih

theorem Checks.claim (C : P.Checks X.lam X.g M) (O : X.Ok M) (sh : ∀ k, X.sh k = 0) (hd : 3 ≤ d) (I : P.Inputs X M d W) (L : X.L M = 1) :
    P.Claim X M d W := fun e w e₂ r c hc v par h0 h1 h2 => by
  --> ⊢ P.θ * (((dot d M) e) (r 2) + ((dot d M) w) (r 1) + ((dot d M) e₂) (r 0)) ≤ P.Y W d M r
  have H := C.holds O sh hd I le_rfl r fun i => if i = 1 then P.θ • cut M w else if i = 2 then P.θ • cut M e else 0
  --> H : (∀ i < P.N M, (P.node M 0).ty i ≠ 3 → Typed 0 ((P.node M 0).ty i) (if i = 1 then P.θ • cut M w else if i = 2 then P.θ • cut M e else 0)) → ∃ z', (∀ (i : ℕ), (i < P.N M → (P.node M 0).ty i ≠ 3) → z' i = if i = 1 then P.θ • cut M w else if i = 2 then P.θ • cut M e else 0) ∧ gain X d M 1 (P.N M) (P.Q M) r z' ≤ P.Y W d M r
  obtain ⟨-, -, n3, -, th, t0, t1, t2, t3, Q⟩ := C
  --> n3 : 3 ≤ P.N M;  th : |P.θ| = 1;  t0 : (P.node M 0).ty 0 = 3
  --> t1 : (P.node M 0).ty 1 = 1 ∨ P.θ < 0 ∧ (P.node M 0).ty 1 = 3;  t2 : (P.node M 0).ty 2 = 2
  --> t3 : ∀ i < P.N M, i < 3 ∨ (P.node M 0).ty i ≠ 3
  --> Q : ∀ f < 3, ∀ i < 3, ∀ j < 3, P.Q M f i j = P.top f i j
  obtain ⟨z, hz, H⟩ := H fun i _ t a h => by
    --> i : ℕ;  x✝ : i < P.N M;  t : (P.node M 0).ty i ≠ 3;  a : List ℕ
    --> h : (if i = 1 then P.θ • cut M w else if i = 2 then P.θ • cut M e else 0) a ≠ 0
    --> ⊢ Within (if 0 = 0 then kind a else 0) ((P.node M 0).ty i)
    split_ifs at h with i1 i2; rotate_right; /-> i1 : ¬i = 1;  i2 : ¬i = 2;  h : 0 a ≠ 0 -/ exact absurd rfl h
    --> i1 : i = 1;  h : (P.θ • cut M w) a ≠ 0
    all_goals
      obtain ⟨l, h⟩ := ite_ne_right_iff.1 (right_ne_zero_of_mul h)
      specialize par a l
      subst i
    --> par : (if a.sum % 2 = 0 then w a else e a) = 0;  l : a.length = M;  h : w a ≠ 0;  x✝ : 1 < P.N M
    --> t : (P.node M 0).ty 1 ≠ 3  ⊢ Within (if 0 = 0 then kind a else 0) ((P.node M 0).ty 1)
    · have p : a.sum % 2 ≠ 0 := fun p => h (by rwa [if_pos p] at par)
      rw [if_pos rfl, kind, if_neg (by omega), t1.resolve_right (t ·.2)]; left; /-> ⊢ 2 - a.sum % 2 = 1 -/ omega
    --> par : (if a.sum % 2 = 0 then w a else e a) = 0;  h✝ : (P.θ • cut M e) a ≠ 0;  l : a.length = M
    --> h : e a ≠ 0;  x✝ : 2 < P.N M;  t : (P.node M 0).ty 2 ≠ 3;  i1 : ¬2 = 1
    --> ⊢ Within (if 0 = 0 then kind a else 0) ((P.node M 0).ty 2)
    · have p : ¬a.sum % 2 ≠ 0 := fun p => h (by rwa [if_neg p] at par)
      rw [if_pos rfl, kind, if_neg fun s => h (List.eq_replicate_iff.2 ⟨l, List.sum_eq_zero_iff.1 s⟩ ▸ v)]; left; /-> ⊢ 2 - a.sum % 2 = (P.node M 0).ty 2 -/ omega
  --> z : ℕ → Vec
  --> hz : ∀ (i : ℕ), (i < P.N M → (P.node M 0).ty i ≠ 3) → z i = if i = 1 then P.θ • cut M w else if i = 2 then P.θ • cut M e else 0
  --> H : gain X d M 1 (P.N M) (P.Q M) r z ≤ P.Y W d M r
  have s (f : ℕ → ℝ) (h : ∀ i, z i = 0 → f i = 0) : ∑ i ∈ range (P.N M), f i = f 0 + f 1 + f 2 :=
    (sum_subset (range_mono n3) fun i _ l => h i (by
      --> f : ℕ → ℝ;  h : ∀ (i : ℕ), z i = 0 → f i = 0;  i : ℕ;  x✝ : i ∈ range (P.N M);  l : i ∉ range 3
      --> ⊢ z i = 0
      rw [mem_range] at l
      --> l : ¬i < 3
      rw [hz i fun h => (t3 i h).resolve_left l, if_neg (by omega), if_neg (by omega)])).symm.trans (sum_three f)
  rw [gain, pair, s _ fun i h => by simp [h], s _ fun i h => by simp [h], s _ fun i h => by simp [h], s _ fun i h => by simp [h],
    s _ fun i h => by simp [h]] at H
  have p : P.θ * form X d M 1 0 (z 1 - P.θ • cut M w) (z 1 - P.θ • w) ≤ 0 := by
    obtain t | t := t1
    --> t : (P.node M 0).ty 1 = 1
    · simp [hz 1 (by omega)]
    --> t : P.θ < 0 ∧ (P.node M 0).ty 1 = 3
    have := O.B_le d (z 1 - P.θ • w)
    --> this : ((X.B 1 d M) (z 1 - P.θ • w)) (z 1 - P.θ • w) ≤ X.L M * ((dot d M) (z 1 - P.θ • w)) (z 1 - P.θ • w)
    exact mul_nonpos_of_nonpos_of_nonneg t.1.le (sub_nonneg.2 (by simpa [L, dot_cut, B_cut] using this))
  have cm (f x y) : X.B f d M x (cut M y) = X.B f d M x y := by rw [Model.B_comm, B_cut, Model.B_comm]
  simp only [sum_three, dot_comm (r _), hz 2 (by omega), Q, Nat.reduceLT, top, Nat.reduceAdd, Nat.reduceEqDiff, ↓reduceIte, zero_mul, add_zero, zero_add] at H
  simp only [LinearMap.map_sub, LinearMap.map_smul, LinearMap.sub_apply, LinearMap.smul_apply, smul_eq_mul, form_zero, form_one, form_two, dot_cut, B_cut, cm,
    h0, h1, h2, dot_comm (z 0) (cut M e), dot_comm e (cut M e), dot_comm (z 0) e, dot_comm w (z 1), dot_comm e₂ e,
    Model.B_comm (z 0) e, Model.B_comm (z 1) e, Model.B_comm w e, Model.B_comm w (z 1), Model.B_comm e₂ e] at H p ⊢
  --> p : P.θ * (((dot d M) (z 1)) (z 1) - 1 * ((X.B 1 d M) (z 1)) (z 1) - P.θ * (((dot d M) (z 1)) w - 1 * ((X.B 1 d M) (z 1)) w) - (P.θ * (((dot d M) (z 1)) w - 1 * ((X.B 1 d M) (z 1)) w) - P.θ * (P.θ * (((dot d M) w) w - 1 * ((X.B 1 d M) w) w)))) ≤ 0
  --> ⊢ P.θ * (((dot d M) e) e₂ - ((X.B 1 d M) e) e₂ - ((X.B sg d M) e) w + c * ((X.B 1 d M) e) e + (((dot d M) w) w - ((X.B 1 d M) w) w - ((X.B sg d M) e) w) + (((dot d M) e) e₂ - ((X.B 1 d M) e) e₂)) ≤ P.Y W d M r
  replace hc := mul_le_mul_of_nonneg_right hc (O.B_nonneg d e)
  --> hc : P.c₀ * ((X.B 1 d M) e) e ≤ P.θ * c * ((X.B 1 d M) e) e
  obtain t | t := (abs_eq zero_le_one).1 th <;> rw [t] at H p hc ⊢ <;> linear_combination H + p + hc

end Plan

end

end Block
end

section -- Block.Glue
namespace Block
open Numerics

noncomputable def plan : Plan :=
  ⟨bN, bNb, fun k o => ⟨bRows k o, bTy k o, bGrp k o, bCnt k o, bLev k o, bSrc k o, bVal k o, bCpl k o⟩,
    bRaw, bPerp, bTau, bX, bD, bC, bq, bXq, bXm, bCc, bTh, bC0⟩

end Block
end

section -- Block.Test
open Numerics in
theorem Block.test (F : Facts) : Block.plan.Checks modeS gg M := F.2.1
end

section -- Fock.Flow
/-! From an approximate eigenvector to a bound on `‖T‖` that is quadratic in its residual: `Flow.Cert.L_le`.
The Hardy inequality is carried from `0` to `M` modes by scalar inequalities between the numbers in a `Flow`,
which ./exp/helper6/flow.py finds and asserts. -/
namespace Fock
open Finset Filter Topology Real Ising Model

noncomputable section

def Shells (d : ℕ) (p : ℕ → ℝ) : ℕ → Vec → Prop
  | 0, _ => True
  | j + 1, ψ => Shells d p j (sl 0 ψ) ∧ shell d j ψ ψ ≤ p j ^ 2

/-- With `j` modes, `D j` are the Hardy weights and `lo j` their minimum, `x j ≥ |1 - 1 / ‖T‖|`,
`η j ^ 2 ≥ (1 - T / ‖T‖)[ψ]`, `ρ j` bounds the residual due to the missing modes, and `vv j` the mean of `σ - m` in `ψ`.
With `j + 1` modes, `χ j` bounds the susceptibility and `δ j` the distance of the magnetization from `sh j`.
`z a e s β` are the parameters of `Hardy.succ`.  For `p m n R` see `Trial`. -/
structure Flow where
  D : ℕ → ℕ → ℝ
  (χ p z a e s β δ η ρ vv x lo : ℕ → ℝ)
  (m ξ n R : ℝ)

namespace Flow
variable (F : Flow) (X : Model) (M d j : ℕ) (ψ : Vec)

def W : ℝ := √(∑ k ∈ range j, F.p k ^ 2 / F.D j k)

def Level : Prop :=
  0 ≤ X.field j ∧ 0 < F.lo j ∧ 0 ≤ F.ρ j ∧ (∀ k < j, F.lo j ≤ F.D j k ∧ F.D M k ≤ F.D j k) ∧
    F.x j * F.W j + 2 * F.R + F.ρ j / √(F.lo j) < F.η j

def Back : Prop :=
  let Γ := |X.g j| * F.ξ
  let E := exp (X.nu j * F.ξ ^ 2 + X.g j ^ 2 * (F.χ j / 2))
  1 + |X.sh j| ≤ F.ξ ∧ Γ < 1 ∧ 0 ≤ F.p j ∧ Γ / (1 - Γ) * F.p j + E * F.ρ (j + 1) ≤ F.ρ j ∧
    2 * (F.ξ * Γ / (1 - Γ)) * F.p j * F.n + E * (F.vv (j + 1) + F.ξ * F.p j ^ 2) ≤ F.vv j

def Mag : Prop :=
  let μ := F.δ j - |F.m - X.sh j|
  (X.sh j ≤ F.δ j ∧ F.χ j * X.field (j + 1) - X.sh j ≤ F.δ j) ∨ (0 < μ ∧ F.η j ^ 2 + F.vv j / F.χ j ≤ 0.09 ∧
    X.nu j * F.δ j ^ 2 + X.g j ^ 2 * (F.χ j / 2) + 1.1 * (F.η j ^ 2 + μ * (F.vv j / F.χ j)) < μ ^ 2 / F.χ j / 2)

def Step : Prop :=
  let Γ := |X.g j| * F.ξ
  GD (X.sh j) (F.δ j) (F.χ j) (F.s j) (F.z j) ∧ GD (X.sh j) (F.δ j) (F.χ j) (F.s j) (-F.z j) ∧
    0 < F.z j ∧ 0 < F.e j ∧ F.e j ≤ 1 ∧ 0 < F.β j ∧ F.a j ≤ 1 - X.lam j ∧
    X.g j ^ 2 ≤ 2 * (1 - F.a j) * F.e j * F.z j ^ 2 ∧
    (∀ k < j, (1 + F.e j) * F.D (j + 1) k + (2 * F.e j * F.s j + F.β j) ≤ (1 - F.e j) * F.D j k) ∧
    0 ≤ F.D (j + 1) j + F.s j ∧
    (1 + F.e j) * (F.D (j + 1) j + F.s j) + (Γ ^ 2 / (1 - Γ)) ^ 2 / (4 * F.β j) ≤ F.a j * (1 + F.s j) ∧
    F.η j ^ 2 + F.ρ j + 2 * F.R + (X.nu j * F.δ j ^ 2 + X.g j ^ 2 * (F.χ j / 2)) ≤ F.x (j + 1)

/-- What flow.py asserts. -/
def Checks : Prop :=
  (∀ j < M + 1, F.Level X M j) ∧ (∀ j < M, F.Back X j ∧ F.Mag X j ∧ F.Step X j) ∧
    |X.b| + X.F ≤ 0.88 ∧ 0 ≤ F.R ∧ 0 ≤ F.m ∧ F.m ≤ 1 ∧ 1 + F.m ≤ F.ξ ∧ 1 ≤ F.x 0 ∧ F.ρ M ≤ 0 ∧
    F.x M * F.W M ^ 2 + 2 * F.W M * F.R ≤ 0.001

structure Cert : Prop where
  ok : X.Ok M
  chi : ∀ j < M, chi (X.J (j + 1)) ≤ F.χ j
  checks : F.Checks X M

/-- All that has to be known about the trial vector, apart from its Rayleigh quotient. -/
structure Trial : Prop where
  vac : 1 ≤ vac M ψ ^ 2
  nrm : nrm d M ψ ≤ F.n
  shells : Shells d F.p M ψ
  mag : 2 * |X.B (sg · - F.m) d M ψ ψ| ≤ F.vv M
  res : dot d M (ψ - X.T d M ψ) (ψ - X.T d M ψ) ≤ F.R ^ 2
  wres : wdot d (F.D M)⁻¹ M (ψ - X.T d M ψ) (ψ - X.T d M ψ) ≤ F.R ^ 2

structure At : Prop where
  vac : 1 ≤ vac j ψ ^ 2
  norm : nrm d j ψ ≤ F.n
  shells : Shells d F.p j ψ
  mag : |X.B (sg · - F.m) d j ψ ψ| ≤ X.L j * F.vv j
  res : ∃ r, nrm d j r ≤ F.R ∧ wdot d (F.D M)⁻¹ j r r ≤ F.R ^ 2 ∧
    ∀ y, |dot d j y ψ - X.B 1 d j y ψ - dot d j y r| ≤ X.L j * F.ρ j * nrm d j y

end Flow

variable {F : Flow} {X : Model} {M d j k : ℕ} {ψ : Vec} {η κ ε : ℝ}

theorem Shells.wdot_le {p D : ℕ → ℝ} (h : Shells d p j ψ) (hD : ∀ k < j, 0 < D k) :
    wdot d D⁻¹ j ψ ψ ≤ ∑ k ∈ range j, p k ^ 2 / D k := by
  induction j generalizing ψ with
  --> h : Shells d p 0 ψ;  hD : ∀ k < 0, 0 < D k  ⊢ ((wdot d D⁻¹ 0) ψ) ψ ≤ ∑ k ∈ range 0, p k ^ 2 / D k
  | zero => simp
  | succ j ih =>
    --> ih : ∀ {ψ : Vec}, Shells d p j ψ → (∀ k < j, 0 < D k) → ((wdot d D⁻¹ j) ψ) ψ ≤ ∑ k ∈ range j, p k ^ 2 / D k
    --> h : Shells d p (j + 1) ψ;  hD : ∀ k < j + 1, 0 < D k
    --> ⊢ ((wdot d D⁻¹ (j + 1)) ψ) ψ ≤ ∑ k ∈ range (j + 1), p k ^ 2 / D k
    obtain ⟨a, b⟩ := Nat.forall_lt_succ_right.1 hD
    --> a : ∀ m < j, 0 < D m;  b : 0 < D j
    grw [wdot_succ, sum_range_succ, ih h.1 a, Pi.inv_apply, inv_mul_eq_div, h.2]

theorem vac_sq_le (d j : ℕ) (ψ : Vec) : vac j ψ ^ 2 ≤ dot d j ψ ψ := by
  simpa using wdot_le (a := 0) (b := 0) (c := -1) (v := 0) (v' := 0) (j := j) (by simp) d ψ

theorem exists_flat (y : Vec) : ∃ u, (∀ n, sl (n + 1) u = 0) ∧ sl 0 u = y ∧
    ∀ d j x, dot d (j + 1) u x = dot d j y (sl 0 x) :=
  ⟨glue (Pi.single 0 y), by simp [dot_succ', shell_apply]⟩

theorem abs_sg_sub (σ : Bool) (a : ℝ) : |sg σ - a| ≤ 1 + |a| := (abs_sub _ _).trans (by cases σ <;> simp [sg])

theorem Model.Ok.near_top (O : X.Ok j) {lo n : ℝ} (l0 : 0 < lo) (k0 : 0 ≤ κ) (h : κ < η) : ∀ᶠ d in atTop,
    vac j ψ ≠ 0 → nrm d j ψ ≤ n → (∀ e, vac j e = 0 → ∃ E, dot d j e e - X.N 1 d j e e = E ^ 2 ∧
      nrm d j e ≤ E / lo ∧ |dot d j e ψ - X.N 1 d j e ψ| ≤ κ * E) → dot d j ψ ψ - X.N 1 d j ψ ψ ≤ η ^ 2 := by
  have η0 := k0.trans_lt h
  --> η0 : 0 < η
  have := sub_pos.2 h
  --> this : 0 < η - κ
  obtain ⟨c, c0, hc⟩ := exists_pos_mul_lt (by positivity : 0 < (η - κ) / η) (2 * (n ^ 2 / η ^ 2 + 1 / lo ^ 2) + 1)
  --> c : ℝ;  c0 : 0 < c;  hc : (2 * (n ^ 2 / η ^ 2 + 1 / lo ^ 2) + 1) * c < (η - κ) / η
  have c1 : c < 1 := (le_mul_of_one_le_left c0.le (le_add_of_nonneg_left (by positivity))).trans_lt
    (hc.trans_le (div_le_one_of_le₀ (by simpa) η0.le))
  have L0 := X.L_pos j
  --> L0 : 0 < X.L j
  filter_upwards [O.exists_lt_B (mul_pos L0 (sub_pos.2 c1)) (by nlinarith)] with d ⟨y, hy⟩ v hn H
  --> d : ℕ;  y : Vec;  hy : X.L j * (1 - c) * ((dot d j) y) y < ((X.B 1 d j) y) y;  v : (vac j) ψ ≠ 0
  --> hn : nrm d j ψ ≤ n
  --> H : ∀ (e : Vec), (vac j) e = 0 → ∃ E, ((dot d j) e) e - ((X.N 1 d j) e) e = E ^ 2 ∧ nrm d j e ≤ E / lo ∧ |((dot d j) e) ψ - ((X.N 1 d j) e) ψ| ≤ κ * E
  rw [mul_assoc, ← lt_div_iff₀' L0, ← N_apply] at hy
  --> hy : (1 - c) * ((dot d j) y) y < ((X.N 1 d j) y) y
  obtain ⟨k, e, he, rfl⟩ : ∃ (k : ℝ) (e : Vec), vac j e = 0 ∧ k • ψ + e = y :=
    ⟨vac j y / vac j ψ, _, by simp [v], add_sub_cancel _ _⟩
  obtain ⟨E, h1, h2, h3⟩ := H e he
  --> E : ℝ;  h1 : ((dot d j) e) e - ((X.N 1 d j) e) e = E ^ 2;  h2 : nrm d j e ≤ E / lo
  --> h3 : |((dot d j) e) ψ - ((X.N 1 d j) e) ψ| ≤ κ * E
  have := nrm_nonneg d j e
  --> this : 0 ≤ nrm d j e
  have := nrm_nonneg d j ψ
  --> this : 0 ≤ nrm d j ψ
  have a : c * (2 * (k ^ 2 * dot d j ψ ψ + dot d j e e)) ≤ (η - κ) / η * (k ^ 2 * η ^ 2 + E ^ 2) := by
    grw [← hc, ← nrm_sq, ← nrm_sq, hn, h2, ← sub_nonneg]
    --> ⊢ 0 ≤ (2 * (n ^ 2 / η ^ 2 + 1 / lo ^ 2) + 1) * c * (k ^ 2 * η ^ 2 + E ^ 2) - c * (2 * (k ^ 2 * n ^ 2 + (E / lo) ^ 2))
    field_simp; ring_nf; /-> ⊢ 0 ≤ η ^ 2 * lo ^ 2 * c * E ^ 2 + η ^ 4 * lo ^ 2 * c * k ^ 2 + η ^ 4 * c * k ^ 2 * 2 + lo ^ 2 * c * n ^ 2 * E ^ 2 * 2 -/ positivity
  have b : (η - κ) / η * (k ^ 2 * η ^ 2 + E ^ 2) + 2 * |k * (dot d j e ψ - X.N 1 d j e ψ)| ≤ k ^ 2 * η ^ 2 + E ^ 2 := by
    grw [abs_mul, h3, ← sq_abs k]
    --> ⊢ (η - κ) / η * (|k| ^ 2 * η ^ 2 + E ^ 2) + 2 * (|k| * (κ * E)) ≤ |k| ^ 2 * η ^ 2 + E ^ 2
    field_simp
    --> ⊢ (η - κ) * (η ^ 2 * |k| ^ 2 + E ^ 2) + η * κ * |k| * E * 2 ≤ η * (η ^ 2 * |k| ^ 2 + E ^ 2)
    linarith [mul_nonneg k0 (sq_nonneg (|k| * η - E))]
  have p := mul_nonneg c0.le (dot_nonneg d j (k • ψ - e))
  --> p : 0 ≤ c * ((dot d j) (k • ψ - e)) (k • ψ - e)
  simp only [map_add, map_sub, map_smul, LinearMap.add_apply, LinearMap.sub_apply, LinearMap.smul_apply,
    smul_eq_mul, dot_comm ψ e, N_comm ψ e] at p hy
  --> p : 0 ≤ c * (k * (k * ((dot d j) ψ) ψ - ((dot d j) e) ψ) - (k * ((dot d j) e) ψ - ((dot d j) e) e))
  --> hy : (1 - c) * (k * (k * ((dot d j) ψ) ψ + ((dot d j) e) ψ) + (k * ((dot d j) e) ψ + ((dot d j) e) e)) < k * (k * ((X.N 1 d j) ψ) ψ + ((X.N 1 d j) e) ψ) + (k * ((X.N 1 d j) e) ψ + ((X.N 1 d j) e) e)
  refine le_of_not_ge fun g => ?_
  --> g : η ^ 2 ≤ ((dot d j) ψ) ψ - ((X.N 1 d j) ψ) ψ  ⊢ False
  linarith only [a, b, p, hy, h1, mul_le_mul_of_nonneg_left g (sq_nonneg k), neg_le_abs (k * (dot d j e ψ - X.N 1 d j e ψ))]

theorem mag_bound {μ o δ q v ν c χ : ℝ} (h : ∀ x, 1 - (q + |x| * v) ≤ exp (ν * (μ + o) ^ 2 + c + (μ * x + χ * (x ^ 2 / 2))))
    (m1 : |μ| ≤ 1) (q0 : 0 ≤ q) (v0 : 0 ≤ v) (n0 : 0 ≤ ν) (c0 : 0 ≤ c) (x0 : 0 < χ) (d0 : 0 < δ) (h1 : q + v / χ ≤ 0.09)
    (h2 : ν * (δ + |o|) ^ 2 + c + 1.1 * (q + δ * (v / χ)) < δ ^ 2 / χ / 2) : |μ| ≤ δ := by
  have e {u : ℝ} (u0 : 0 ≤ u) (u1 : u ≤ 0.09) : exp (-(1.1 * u)) ≤ 1 - u := by
    grw [exp_neg, ← add_one_le_exp]
    --> ⊢ (1.1 * u + 1)⁻¹ ≤ 1 - u
    field_simp; /-> ⊢ 1 ≤ (1.1 * u + 1) * (1 - u) -/ nlinarith
  specialize h (-μ / χ)
  --> h : 1 - (q + |-μ / χ| * v) ≤ rexp (ν * (μ + o) ^ 2 + c + (μ * (-μ / χ) + χ * ((-μ / χ) ^ 2 / 2)))
  rw [abs_div, abs_neg, abs_of_pos x0, div_mul_eq_mul_div, mul_div_assoc] at h
  --> h : 1 - (q + |μ| * (v / χ)) ≤ rexp (ν * (μ + o) ^ 2 + c + (μ * (-μ / χ) + χ * ((-μ / χ) ^ 2 / 2)))
  replace h := exp_le_exp.1 ((e (by positivity) (by grw [m1, one_mul, h1])).trans h)
  --> h : -(1.1 * (q + |μ| * (v / χ))) ≤ ν * (μ + o) ^ 2 + c + (μ * (-μ / χ) + χ * ((-μ / χ) ^ 2 / 2))
  rw [show μ * (-μ / χ) + χ * ((-μ / χ) ^ 2 / 2) = -(|μ| ^ 2 / χ / 2) by rw [sq_abs]; field_simp; ring] at h
  --> h : -(1.1 * (q + |μ| * (v / χ))) ≤ ν * (μ + o) ^ 2 + c + -(|μ| ^ 2 / χ / 2)
  grw [← sq_abs (μ + o), abs_add_le] at h
  --> h : -(1.1 * (q + |μ| * (v / χ))) ≤ ν * (|μ| + |o|) ^ 2 + c + -(|μ| ^ 2 / χ / 2)
  refine le_of_not_ge fun g => ?_
  --> g : δ ≤ |μ|  ⊢ False
  obtain ⟨k, k1, e⟩ : ∃ k, 0 ≤ k ∧ |μ| = (1 + k) * δ := ⟨(|μ| - δ) / δ, by bound, by field_simp; /-> ⊢ |μ| = δ + (|μ| - δ) -/ ring⟩
  replace h2 := mul_lt_mul_of_pos_left h2 (by positivity : 0 < (1 + k) ^ 2)
  --> h2 : (1 + k) ^ 2 * (ν * (δ + |o|) ^ 2 + c + 1.1 * (q + δ * (v / χ))) < (1 + k) ^ 2 * (δ ^ 2 / χ / 2)
  have : 0 ≤ k * ((2 + k) * (ν * |o| ^ 2 + c + 1.1 * q) + (1 + k) * δ * (2 * ν * |o| + 1.1 * (v / χ))) := by positivity
  refine h.not_gt (e ▸ ?_)
  --> ⊢ ν * ((1 + k) * δ + |o|) ^ 2 + c + -(((1 + k) * δ) ^ 2 / χ / 2) < -(1.1 * (q + (1 + k) * δ * (v / χ)))
  linear_combination h2 + this

namespace Flow.Cert
variable (C : F.Cert X M)
include C

theorem level (hj : j ≤ M) : F.Level X M j := C.checks.1 j (by omega)

theorem pos (hj : j ≤ M) : X.Pos j := Pos.mono ⟨C.ok, fun _ hk => (C.level hk).1⟩ hj

theorem D_pos (hj : j ≤ M) (k : ℕ) (hk : k < j) : 0 < F.D j k :=
  (C.level hj).2.1.trans_le ((C.level hj).2.2.2.1 k hk).1

theorem nu_pos (hj : j < M) : 0 < X.nu j := div_pos (C.ok.modes j hj).1 (sub_pos.2 (C.ok.modes j hj).2.2)

theorem gamma_le (hj : j < M) (σ : Bool) : |X.γ j σ| ≤ |X.g j| * F.ξ := by
  grw [γ, abs_mul, abs_sg_sub, (C.checks.2.1 j hj).1.1]

theorem L_succ (hj : j < M) :
    X.L (j + 1) ≤ X.L j * exp (X.nu j * |X.mg (j + 1) - X.sh j| ^ 2 + X.g j ^ 2 * (F.χ j / 2)) := by
  have := X.L_pos j
  --> this : 0 < X.L j
  grw [(C.pos hj).L_succ.2, C.chi j hj, sq_abs]

theorem mg_mem (hj : j ≤ M) : 0 ≤ X.mg j ∧ X.mg j ≤ 1 := mag_mem (C.pos hj).weak.nonneg (C.level hj).1

theorem inv_L_le (hj : j ≤ M) : (X.L j)⁻¹ ≤ 2 := by
  induction j with
  | zero =>
    --> hj : 0 ≤ M  ⊢ (X.L 0)⁻¹ ≤ 2
    rw [L, ← exp_neg, ← le_log_iff_exp_le two_pos, P, field, const, sum_range_zero, sum_range_zero, sub_zero]
    --> ⊢ -(pres (X.J 0) X.b + (0 - X.F)) ≤ log 2
    linarith [neg_le_of_abs_le ((C.pos hj).weak.pres_spec X.b).2, log_two_gt_d9, C.checks.2.2.1]
  --> ih : j ≤ M → (X.L j)⁻¹ ≤ 2;  hj : j + 1 ≤ M  ⊢ (X.L (j + 1))⁻¹ ≤ 2
  | succ j ih => exact (inv_anti₀ (X.L_pos j) (C.pos hj).L_succ.1).trans (ih (by omega))

theorem at_pred (hj : j < M) (A : F.At X M d (j + 1) ψ) : F.At X M d j (sl 0 ψ) := by
  obtain ⟨hs, g1, p0, hρ, hv⟩ := (C.checks.2.1 j hj).1
  --> hs : 1 + |X.sh j| ≤ F.ξ;  g1 : |X.g j| * F.ξ < 1;  p0 : 0 ≤ F.p j
  --> hρ : |X.g j| * F.ξ / (1 - |X.g j| * F.ξ) * F.p j + rexp (X.nu j * F.ξ ^ 2 + X.g j ^ 2 * (F.χ j / 2)) * F.ρ (j + 1) ≤ F.ρ j
  --> hv : 2 * (F.ξ * (|X.g j| * F.ξ) / (1 - |X.g j| * F.ξ)) * F.p j * F.n + rexp (X.nu j * F.ξ ^ 2 + X.g j ^ 2 * (F.χ j / 2)) * (F.vv (j + 1) + F.ξ * F.p j ^ 2) ≤ F.vv j
  obtain ⟨-, -, -, -, m0, -, hm, -⟩ := C.checks
  --> m0 : 0 ≤ F.m;  hm : 1 + F.m ≤ F.ξ
  have O := (C.pos hj.le).toOk
  --> O : X.Ok j
  have L0 := X.L_pos j
  --> L0 : 0 < X.L j
  have L1 := X.L_pos (j + 1)
  --> L1 : 0 < X.L (j + 1)
  have := C.nu_pos hj
  --> this : 0 < X.nu j
  have := sub_pos.2 g1
  --> this : 0 < 1 - |X.g j| * F.ξ
  have : 0 ≤ F.ξ := by linarith
  have hL := C.L_succ hj
  --> hL : X.L (j + 1) ≤ X.L j * rexp (X.nu j * |X.mg (j + 1) - X.sh j| ^ 2 + X.g j ^ 2 * (F.χ j / 2))
  grw [abs_sub, abs_of_nonneg (C.mg_mem hj).1, (C.mg_mem hj).2, hs] at hL
  swap; /-> hL : X.L (j + 1) ≤ X.L j * rexp (X.nu j * (X.mg j.succ + |X.sh j|) ^ 2 + X.g j ^ 2 * (F.χ j / 2))  ⊢ 0 ≤ X.mg j.succ + |X.sh j| -/ · have := (C.mg_mem hj).1; /-> this : 0 ≤ X.mg j.succ -/ positivity
  --> hL : X.L (j + 1) ≤ X.L j * rexp (X.nu j * F.ξ ^ 2 + X.g j ^ 2 * (F.χ j / 2))
  have hp := (sqrt_le_left p0).2 A.shells.2
  --> hp : √(((shell d j) ψ) ψ) ≤ F.p j
  have hn := nrm_sl_le.trans A.norm
  --> hn : nrm d j ((sl 0) ψ) ≤ F.n
  obtain ⟨r, r1, r2, r3⟩ := A.res
  --> r : Vec;  r1 : nrm d (j + 1) r ≤ F.R;  r2 : ((wdot d (F.D M)⁻¹ (j + 1)) r) r ≤ F.R ^ 2
  --> r3 : ∀ (y : Vec), |((dot d (j + 1)) y) ψ - ((X.B 1 d (j + 1)) y) ψ - ((dot d (j + 1)) y) r| ≤ X.L (j + 1) * F.ρ (j + 1) * nrm d (j + 1) y
  refine ⟨A.vac, hn, A.shells.1, ?_, sl 0 r, nrm_sl_le.trans r1, r2.trans' (le_add_of_nonneg_right
    (mul_nonneg (inv_pos.2 (C.D_pos le_rfl j hj)).le (shell_nonneg d j r))), fun y => ?_⟩
  --> ⊢ |((X.B (fun x => sg x - F.m) d j) ((sl 0) ψ)) ((sl 0) ψ)| ≤ X.L j * F.vv j
  · obtain ⟨u, hu, u0, du⟩ := exists_flat (sl 0 ψ)
    --> u : Vec;  hu : ∀ (n : ℕ), (sl (n + 1)) u = 0;  u0 : (sl 0) u = (sl 0) ψ
    --> du : ∀ (d j : ℕ) (x : Vec), ((dot d (j + 1)) u) x = ((dot d j) ((sl 0) ψ)) ((sl 0) x)
    have a := A.mag
    --> a : |((X.B (fun x => sg x - F.m) d (j + 1)) ψ) ψ| ≤ X.L (j + 1) * F.vv (j + 1)
    have := nonneg_of_mul_nonneg_right ((abs_nonneg _).trans a) L1
    --> this : 0 ≤ F.vv (j + 1)
    set f := (sg · - F.m)
    --> ⊢ |((X.B f d j) ((sl 0) ψ)) ((sl 0) ψ)| ≤ X.L j * F.vv j
    have hf (σ) : |f σ| ≤ F.ξ := (abs_sg_sub _ _).trans (by rwa [abs_of_nonneg m0])
    have b := O.cross₁ hu (C.gamma_le hj) g1 hf (d := d) (y := ψ)
    --> b : |((X.B f d (j + 1)) ψ) u - ((X.B f d j) ((sl 0) ψ)) ((sl 0) u)| ≤ F.ξ * (|X.g j| * F.ξ) / (1 - |X.g j| * F.ξ) * X.L j * (√(((shell d j) ψ) ψ) * nrm d j ((sl 0) u))
    have c := (C.pos (j := j + 1) hj).abs_B_le hf (d := d) (x := ψ - u) (y := ψ - u)
    --> c : |((X.B f d (j + 1)) (ψ - u)) (ψ - u)| ≤ F.ξ * X.L (j + 1) * (nrm d (j + 1) (ψ - u) * nrm d (j + 1) (ψ - u))
    rw [← sq, nrm_sq, show dot d (j + 1) (ψ - u) (ψ - u) = shell d j ψ ψ by simp [dot_succ', shell_apply, hu, u0]] at c
    --> c : |((X.B f d (j + 1)) (ψ - u)) (ψ - u)| ≤ F.ξ * X.L (j + 1) * ((shell d j) ψ) ψ
    have := nrm_nonneg d j (sl 0 ψ)
    --> this : 0 ≤ nrm d j ((sl 0) ψ)
    grw [hL] at a
    --> a : |((X.B f d (j + 1)) ψ) ψ| ≤ X.L j * rexp (X.nu j * F.ξ ^ 2 + X.g j ^ 2 * (F.χ j / 2)) * F.vv (j + 1)
    grw [u0, hp, hn] at b
    --> b : |((X.B f d (j + 1)) ψ) u - ((X.B f d j) ((sl 0) ψ)) ((sl 0) ψ)| ≤ … * (F.p j * F.n)
    grw [A.shells.2, hL] at c
    --> c : … ≤ F.ξ * (X.L j * rexp (X.nu j * F.ξ ^ 2 + X.g j ^ 2 * (F.χ j / 2))) * F.p j ^ 2
    simp only [map_sub, LinearMap.sub_apply, B_flat_self hu, u0, B_comm u ψ] at c
    --> c : |((X.B f d (j + 1)) ψ) ψ - ((X.B f d (j + 1)) ψ) u - (((X.B f d (j + 1)) ψ) u - ((X.B f d j) ((sl 0) ψ)) ((sl 0) ψ))| ≤ …
    grw [← hv]
    --> ⊢ … ≤ X.L j * (2 * (F.ξ * (|X.g j| * F.ξ) / (1 - |X.g j| * F.ξ)) * F.p j * F.n + rexp (X.nu j * F.ξ ^ 2 + X.g j ^ 2 * (F.χ j / 2)) * (F.vv (j + 1) + F.ξ * F.p j ^ 2))
    rw [abs_le] at a b c ⊢
    --> a : -(… * F.vv (j + 1)) ≤ ((X.B f d (j + 1)) ψ) ψ ∧ ((X.B f d (j + 1)) ψ) ψ ≤ X.L j * rexp (X.nu j * F.ξ ^ 2 + X.g j ^ 2 * (F.χ j / 2)) * F.vv (j + 1)
    --> b : -(… * (F.p j * F.n)) ≤ ((X.B f d (j + 1)) ψ) u - ((X.B f d j) ((sl 0) ψ)) ((sl 0) ψ) ∧ ((X.B f d (j + 1)) ψ) u - ((X.B f d j) ((sl 0) ψ)) ((sl 0) ψ) ≤ F.ξ * (|X.g j| * F.ξ) / (1 - |X.g j| * F.ξ) * X.L j * (F.p j * F.n)
    --> c : -(… * F.p j ^ 2) ≤ ((X.B f d (j + 1)) ψ) ψ - ((X.B f d (j + 1)) ψ) u - (((X.B f d (j + 1)) ψ) u - ((X.B f d j) ((sl 0) ψ)) ((sl 0) ψ)) ∧ ((X.B f d (j + 1)) ψ) ψ - ((X.B f d (j + 1)) ψ) u - (((X.B f d (j + 1)) ψ) u - ((X.B f d j) ((sl 0) ψ)) ((sl 0) ψ)) ≤ F.ξ * (X.L j * rexp (X.nu j * F.ξ ^ 2 + X.g j ^ 2 * (F.χ j / 2))) * F.p j ^ 2
    --> ⊢ -(X.L j * …) ≤ ((X.B f d j) ((sl 0) ψ)) ((sl 0) ψ) ∧ ((X.B f d j) ((sl 0) ψ)) ((sl 0) ψ) ≤ X.L j * (2 * (F.ξ * (|X.g j| * F.ξ) / (1 - |X.g j| * F.ξ)) * F.p j * F.n + rexp (X.nu j * F.ξ ^ 2 + X.g j ^ 2 * (F.χ j / 2)) * (F.vv (j + 1) + F.ξ * F.p j ^ 2))
    constructor <;> linarith only [a, b, c]
  --> y : Vec
  --> ⊢ |((dot d j) y) ((sl 0) ψ) - ((X.B 1 d j) y) ((sl 0) ψ) - ((dot d j) y) ((sl 0) r)| ≤ X.L j * F.ρ j * nrm d j y
  · obtain ⟨u, hu, u0, du⟩ := exists_flat y
    --> u : Vec;  hu : ∀ (n : ℕ), (sl (n + 1)) u = 0;  u0 : (sl 0) u = y
    --> du : ∀ (d j : ℕ) (x : Vec), ((dot d (j + 1)) u) x = ((dot d j) y) ((sl 0) x)
    have a := r3 u
    --> a : |((dot d (j + 1)) u) ψ - ((X.B 1 d (j + 1)) u) ψ - ((dot d (j + 1)) u) r| ≤ X.L (j + 1) * F.ρ (j + 1) * nrm d (j + 1) u
    have b := O.cross₁ hu (C.gamma_le hj) g1 (f := 1) (κ := 1) (by simp) (d := d) (y := ψ)
    --> b : |((X.B 1 d (j + 1)) ψ) u - ((X.B 1 d j) ((sl 0) ψ)) ((sl 0) u)| ≤ 1 * (|X.g j| * F.ξ) / (1 - |X.g j| * F.ξ) * X.L j * (√(((shell d j) ψ) ψ) * nrm d j ((sl 0) u))
    have := nrm_nonneg d j y
    --> this : 0 ≤ nrm d j y
    have := (C.level (j := j + 1) hj).2.2.1
    --> this : 0 ≤ F.ρ (j + 1)
    grw [nrm, du, du, du, u0, ← nrm, hL] at a
    --> a : |((dot d j) y) ((sl 0) ψ) - ((X.B 1 d (j + 1)) u) ψ - ((dot d j) y) ((sl 0) r)| ≤ X.L j * rexp (X.nu j * F.ξ ^ 2 + X.g j ^ 2 * (F.χ j / 2)) * F.ρ (j + 1) * nrm d j y
    grw [u0, hp, B_comm ψ, B_comm _ y, one_mul] at b
    --> b : |((X.B 1 d (j + 1)) u) ψ - ((X.B 1 d j) y) ((sl 0) ψ)| ≤ |X.g j| * F.ξ / (1 - |X.g j| * F.ξ) * X.L j * (F.p j * nrm d j y)
    grw [← hρ]
    --> ⊢ … ≤ X.L j * (|X.g j| * F.ξ / (1 - |X.g j| * F.ξ) * F.p j + rexp (X.nu j * F.ξ ^ 2 + X.g j ^ 2 * (F.χ j / 2)) * F.ρ (j + 1)) * nrm d j y
    rw [abs_le] at a b ⊢
    --> a : -(… * nrm d j y) ≤ ((dot d j) y) ((sl 0) ψ) - ((X.B 1 d (j + 1)) u) ψ - ((dot d j) y) ((sl 0) r) ∧ ((dot d j) y) ((sl 0) ψ) - ((X.B 1 d (j + 1)) u) ψ - ((dot d j) y) ((sl 0) r) ≤ X.L j * rexp (X.nu j * F.ξ ^ 2 + X.g j ^ 2 * (F.χ j / 2)) * F.ρ (j + 1) * nrm d j y
    --> b : -(… * (F.p j * nrm d j y)) ≤ ((X.B 1 d (j + 1)) u) ψ - ((X.B 1 d j) y) ((sl 0) ψ) ∧ ((X.B 1 d (j + 1)) u) ψ - ((X.B 1 d j) y) ((sl 0) ψ) ≤ |X.g j| * F.ξ / (1 - |X.g j| * F.ξ) * X.L j * (F.p j * nrm d j y)
    --> ⊢ -(… * nrm d j y) ≤ ((dot d j) y) ((sl 0) ψ) - ((X.B 1 d j) y) ((sl 0) ψ) - ((dot d j) y) ((sl 0) r) ∧ ((dot d j) y) ((sl 0) ψ) - ((X.B 1 d j) y) ((sl 0) ψ) - ((dot d j) y) ((sl 0) r) ≤ X.L j * (|X.g j| * F.ξ / (1 - |X.g j| * F.ξ) * F.p j + rexp (X.nu j * F.ξ ^ 2 + X.g j ^ 2 * (F.χ j / 2)) * F.ρ (j + 1)) * nrm d j y
    constructor <;> linarith only [a, b]

theorem deficit (hj : j ≤ M) (H : X.Hardy (F.D j) j)
    (h : |1 - (X.L j)⁻¹| * F.W j + (X.L j)⁻¹ * F.R + F.ρ j / √(F.lo j) < η) :
    ∀ᶠ d in atTop, F.At X M d j ψ → dot d j ψ ψ - X.N 1 d j ψ ψ ≤ η ^ 2 := by
  obtain ⟨-, l0, ρ0, hD, -⟩ := C.level hj
  --> l0 : 0 < F.lo j;  ρ0 : 0 ≤ F.ρ j;  hD : ∀ k < j, F.lo j ≤ F.D j k ∧ F.D M k ≤ F.D j k
  have R0 := C.checks.2.2.2.1
  --> R0 : 0 ≤ F.R
  have L0 := X.L_pos j
  --> L0 : 0 < X.L j
  rw [W] at h
  --> h : |1 - (X.L j)⁻¹| * √(∑ k ∈ range j, F.p k ^ 2 / F.D j k) + (X.L j)⁻¹ * F.R + F.ρ j / √(F.lo j) < η
  filter_upwards [(C.pos hj).near_top (ψ := ψ) (n := F.n) (sqrt_pos.2 l0) (by positivity) h] with d top A
  --> d : ℕ
  --> top : (vac j) ψ ≠ 0 → nrm d j ψ ≤ F.n → (∀ (e : Vec), (vac j) e = 0 → ∃ E, ((dot d j) e) e - ((X.N 1 d j) e) e = E ^ 2 ∧ nrm d j e ≤ E / √(F.lo j) ∧ |((dot d j) e) ψ - ((X.N 1 d j) e) ψ| ≤ (|1 - (X.L j)⁻¹| * √(∑ k ∈ range j, F.p k ^ 2 / F.D j k) + (X.L j)⁻¹ * F.R + F.ρ j / √(F.lo j)) * E) → ((dot d j) ψ) ψ - ((X.N 1 d j) ψ) ψ ≤ η ^ 2
  --> A : F.At X M d j ψ
  refine top (fun e => by have := A.vac; norm_num [e] at this) A.norm fun e he => ?_
  --> e : Vec;  he : (vac j) e = 0
  --> ⊢ ∃ E, ((dot d j) e) e - ((X.N 1 d j) e) e = E ^ 2 ∧ nrm d j e ≤ E / √(F.lo j) ∧ |((dot d j) e) ψ - ((X.N 1 d j) e) ψ| ≤ (|1 - (X.L j)⁻¹| * √(∑ k ∈ range j, F.p k ^ 2 / F.D j k) + (X.L j)⁻¹ * F.R + F.ρ j / √(F.lo j)) * E
  have a : F.lo j * dot d j e e ≤ wdot d (F.D j) j e e := by
    simpa [he] using wdot_le (a := 0) (b := 1) (c := F.lo j) (v := 0) (v' := F.D j) (j := j)
      (fun k hk => by simp [hD k hk]) d e
  have b (y) := abs_dot_le_wdot (d := d) (y := y) (C.D_pos hj) he
  --> b : ∀ (y : Vec), |((dot d j) e) y| ≤ √(((wdot d (F.D j) j) e) e) * √(((wdot d (F.D j)⁻¹ j) y) y)
  obtain ⟨r, -, r2, r3⟩ := A.res
  --> r : Vec;  r2 : ((wdot d (F.D M)⁻¹ j) r) r ≤ F.R ^ 2
  --> r3 : ∀ (y : Vec), |((dot d j) y) ψ - ((X.B 1 d j) y) ψ - ((dot d j) y) r| ≤ X.L j * F.ρ j * nrm d j y
  have b1 := b ψ
  --> b1 : |((dot d j) e) ψ| ≤ √(((wdot d (F.D j) j) e) e) * √(((wdot d (F.D j)⁻¹ j) ψ) ψ)
  have b2 := b r
  --> b2 : |((dot d j) e) r| ≤ √(((wdot d (F.D j) j) e) e) * √(((wdot d (F.D j)⁻¹ j) r) r)
  grw [H d e he] at a b1 b2
  --> a : F.lo j * ((dot d j) e) e ≤ ((dot d j) e) e - ((X.N 1 d j) e) e
  --> b1 : |((dot d j) e) ψ| ≤ √(((dot d j) e) e - ((X.N 1 d j) e) e) * √(((wdot d (F.D j)⁻¹ j) ψ) ψ)
  --> b2 : |((dot d j) e) r| ≤ √(((dot d j) e) e - ((X.N 1 d j) e) e) * √(((wdot d (F.D j)⁻¹ j) r) r)
  grw [A.shells.wdot_le (C.D_pos hj)] at b1
  --> b1 : |((dot d j) e) ψ| ≤ √(((dot d j) e) e - ((X.N 1 d j) e) e) * √(∑ k ∈ range j, F.p k ^ 2 / F.D j k)
  grw [wdot_mono (v := (F.D j)⁻¹) (v' := (F.D M)⁻¹) fun k hk => inv_anti₀ (C.D_pos le_rfl k (hk.trans_le hj)) (hD k hk).2,
    r2, sqrt_sq R0] at b2
  --> b2 : |((dot d j) e) r| ≤ √(((dot d j) e) e - ((X.N 1 d j) e) e) * F.R
  have n := sqrt_le_sqrt ((le_div_iff₀' l0).2 a)
  --> n : √(((dot d j) e) e) ≤ √((((dot d j) e) e - ((X.N 1 d j) e) e) / F.lo j)
  rw [sqrt_div' _ l0.le, ← nrm] at n
  --> n : nrm d j e ≤ √(((dot d j) e) e - ((X.N 1 d j) e) e) / √(F.lo j)
  refine ⟨_, (sq_sqrt ((mul_nonneg l0.le (dot_nonneg ..)).trans a)).symm, n, ?_⟩
  --> ⊢ … ≤ … * √(((dot d j) e) e - ((X.N 1 d j) e) e)
  rw [show dot d j e ψ - X.N 1 d j e ψ = (1 - (X.L j)⁻¹) * dot d j e ψ +
    (dot d j e ψ - X.B 1 d j e ψ - dot d j e r + dot d j e r) / X.L j by rw [N_apply]; /-> ⊢ ((dot d j) e) ψ - ((X.B 1 d j) e) ψ / X.L j = … -/ ring]
  --> ⊢ |(1 - (X.L j)⁻¹) * ((dot d j) e) ψ + (((dot d j) e) ψ - ((X.B 1 d j) e) ψ - ((dot d j) e) r + ((dot d j) e) r) / X.L j| ≤ …
  grw [abs_add_le, abs_div, abs_add_le, abs_mul, b1, b2, r3, n, abs_of_pos L0]
  --> ⊢ |1 - (X.L j)⁻¹| * (… * √(∑ k ∈ range j, F.p k ^ 2 / F.D j k)) + (X.L j * F.ρ j * (√(((dot d j) e) e - ((X.N 1 d j) e) e) / √(F.lo j)) + √(((dot d j) e) e - ((X.N 1 d j) e) e) * F.R) / X.L j ≤ (|1 - (X.L j)⁻¹| * √(∑ k ∈ range j, F.p k ^ 2 / F.D j k) + (X.L j)⁻¹ * F.R + F.ρ j / √(F.lo j)) * √(((dot d j) e) e - ((X.N 1 d j) e) e)
  exact le_of_eq (by field_simp; /-> ⊢ … * (X.L j * |(X.L j - 1) / X.L j| * √(∑ x ∈ range j, F.p x ^ 2 / F.D j x) * √(F.lo j) + (X.L j * F.ρ j + √(F.lo j) * F.R)) = … * (√(F.lo j) * (X.L j * |(X.L j - 1) / X.L j| * √(∑ x ∈ range j, F.p x ^ 2 / F.D j x) + F.R) + X.L j * F.ρ j) -/ ring)

theorem mg_sub (hj : j < M) (A : F.At X M d j ψ) (h : dot d j ψ ψ - X.N 1 d j ψ ψ ≤ F.η j ^ 2) :
    |X.mg (j + 1) - X.sh j| ≤ F.δ j := by
  have H : X.Pos (j + 1) := C.pos hj
  have f0 := H.field _ le_rfl
  --> f0 : 0 ≤ X.field (j + 1)
  have g := C.mg_mem (j := j + 1) hj
  --> g : 0 ≤ X.mg (j + 1) ∧ X.mg (j + 1) ≤ 1
  obtain ⟨a, b⟩ | ⟨d0, h1, h2⟩ := (C.checks.2.1 j hj).2.1
  --> a : X.sh j ≤ F.δ j;  b : F.χ j * X.field (j + 1) - X.sh j ≤ F.δ j
  · grw [← C.chi j hj, ← H.weak.mag_le H.J_pos f0] at b
    --> b : mag (X.J (j + 1)) (X.field (j + 1)) - X.sh j ≤ F.δ j
    exact abs_le.2 ⟨by linarith, b⟩
  --> d0 : 0 < F.δ j - |F.m - X.sh j|;  h1 : F.η j ^ 2 + F.vv j / F.χ j ≤ 9e-2
  --> h2 : X.nu j * F.δ j ^ 2 + X.g j ^ 2 * (F.χ j / 2) + 1.1 * (F.η j ^ 2 + (F.δ j - |F.m - X.sh j|) * (F.vv j / F.χ j)) < (F.δ j - |F.m - X.sh j|) ^ 2 / F.χ j / 2
  obtain ⟨-, -, -, -, m0, m1, -⟩ := C.checks
  --> m0 : 0 ≤ F.m;  m1 : F.m ≤ 1
  have L0 := X.L_pos j
  --> L0 : 0 < X.L j
  have v0 := nonneg_of_mul_nonneg_right ((abs_nonneg _).trans A.mag) L0
  --> v0 : 0 ≤ F.vv j
  grw [abs_sub_le _ F.m, ← le_sub_iff_add_le]
  --> ⊢ |X.mg (j + 1) - F.m| ≤ F.δ j - |F.m - X.sh j|
  have x0 : 0 < F.χ j := by linarith [H.weak.one_le_chi, C.chi j hj]
  refine mag_bound (o := F.m - X.sh j) (c := X.g j ^ 2 * (F.χ j / 2)) (fun x => ?_) (abs_le.2 ⟨by linarith, by linarith⟩)
    (sq_nonneg _) v0 (C.nu_pos hj).le (by positivity) x0 d0 h1 (by rwa [sub_add_cancel])
  --> x : ℝ
  --> ⊢ 1 - (F.η j ^ 2 + |x| * F.vv j) ≤ rexp (X.nu j * (X.mg (j + 1) - F.m + (F.m - X.sh j)) ^ 2 + X.g j ^ 2 * (F.χ j / 2) + ((X.mg (j + 1) - F.m) * x + F.χ j * (x ^ 2 / 2)))
  obtain ⟨u, hu, u0, du⟩ := exists_flat ψ
  --> u : Vec;  hu : ∀ (n : ℕ), (sl (n + 1)) u = 0;  u0 : (sl 0) u = ψ
  --> du : ∀ (d j : ℕ) (x : Vec), ((dot d (j + 1)) u) x = ((dot d j) ψ) ((sl 0) x)
  have t := H.tilt (f := fun σ => 1 + x * (sg σ - F.m)) (d := d) (y := u) (C.chi j hj) x (exp_pos (-(x * F.m))).le
    fun σ => by grw [← exp_add, ← add_one_le_exp]; /-> σ : Bool  ⊢ 1 + x * (sg σ - F.m) ≤ -(x * F.m) + x * sg σ + 1 -/ linarith
  --> t : ((X.N (fun σ => 1 + x * (sg σ - F.m)) d (j + 1)) u) u ≤ rexp (-(x * F.m)) * rexp (X.mg (j + 1) * x + F.χ j * (x ^ 2 / 2)) * ((dot d (j + 1)) u) u
  have n1 := A.vac.trans (vac_sq_le d j ψ)
  --> n1 : 1 ≤ ((dot d j) ψ) ψ
  rw [N_add, N_apply, N_apply, B_flat_self hu, B_flat_self hu, du, u0, ← mul_div_assoc, ← add_div, div_le_iff₀ (L_pos ..)] at t
  --> t : ((X.B 1 d j) ψ) ψ + x * ((X.B (fun σ => sg σ - F.m) d j) ψ) ψ ≤ … * ((dot d j) ψ) ψ * X.L (j + 1)
  rw [N_apply, sub_le_comm, le_div_iff₀ L0] at h
  --> h : (((dot d j) ψ) ψ - F.η j ^ 2) * X.L j ≤ ((X.B 1 d j) ψ) ψ
  grw [C.L_succ hj, ← h, ← neg_abs_le (x * X.B _ d j ψ ψ), abs_mul, A.mag, sq_abs] at t
  --> t : (((dot d j) ψ) ψ - F.η j ^ 2) * X.L j + -(|x| * (X.L j * F.vv j)) ≤ … * (X.L j * rexp (X.nu j * (X.mg (j + 1) - X.sh j) ^ 2 + X.g j ^ 2 * (F.χ j / 2)))
  rw [sub_add_sub_cancel, exp_add, show (X.mg (j + 1) - F.m) * x = -(x * F.m) + X.mg (j + 1) * x by ring, add_assoc,
    exp_add (-_)]
  --> ⊢ 1 - (F.η j ^ 2 + |x| * F.vv j) ≤ rexp (X.nu j * (X.mg (j + 1) - X.sh j) ^ 2 + X.g j ^ 2 * (F.χ j / 2)) * (rexp (-(x * F.m)) * rexp (X.mg (j + 1) * x + F.χ j * (x ^ 2 / 2)))
  refine le_of_mul_le_mul_left ?_ (by positivity : 0 < X.L j * dot d j ψ ψ)
  --> ⊢ X.L j * ((dot d j) ψ) ψ * (1 - (F.η j ^ 2 + |x| * F.vv j)) ≤ X.L j * ((dot d j) ψ) ψ * (… * …)
  linarith only [t, mul_le_mul_of_nonneg_left n1 (by positivity : 0 ≤ X.L j * (F.η j ^ 2 + |x| * F.vv j))]

theorem hardy (hj : j ≤ M) (A : ∀ᶠ d in atTop, F.At X M d j ψ) : X.Hardy (F.D j) j ∧ |1 - (X.L j)⁻¹| ≤ F.x j := by
  obtain ⟨-, S, -, R0, -, -, -, x1, -⟩ := C.checks
  --> S : ∀ j < M, F.Back X j ∧ F.Mag X j ∧ F.Step X j;  R0 : 0 ≤ F.R;  x1 : 1 ≤ F.x 0
  have i0 (j) := inv_pos.2 (X.L_pos j)
  --> i0 : ∀ (j : ℕ), 0 < (X.L j)⁻¹
  induction j generalizing ψ with
  | zero =>
    --> hj : 0 ≤ M;  A : ∀ᶠ (d : ℕ) in atTop, F.At X M d 0 ψ  ⊢ X.Hardy (F.D 0) 0 ∧ |1 - (X.L 0)⁻¹| ≤ F.x 0
    exact ⟨fun d y hy => by simp [N, B, Model.S, dot_zero, hy], abs_le.2 ⟨by linarith [C.inv_L_le hj], by linarith [i0 0]⟩⟩
  | succ j ih =>
    --> ih : ∀ {ψ : Vec}, j ≤ M → (∀ᶠ (d : ℕ) in atTop, F.At X M d j ψ) → X.Hardy (F.D j) j ∧ |1 - (X.L j)⁻¹| ≤ F.x j
    --> hj : j + 1 ≤ M;  A : ∀ᶠ (d : ℕ) in atTop, F.At X M d (j + 1) ψ
    --> ⊢ X.Hardy (F.D (j + 1)) (j + 1) ∧ |1 - (X.L (j + 1))⁻¹| ≤ F.x (j + 1)
    have jM : j ≤ M := by omega
    replace A := A.mono fun _ => C.at_pred hj
    --> A : ∀ᶠ (x : ℕ) in atTop, F.At X M x j ((sl 0) ψ)
    obtain ⟨H, hx⟩ := ih jM A
    --> H : X.Hardy (F.D j) j;  hx : |1 - (X.L j)⁻¹| ≤ F.x j
    obtain ⟨-, -, ρ0, -, hη⟩ := C.level jM
    --> ρ0 : 0 ≤ F.ρ j;  hη : F.x j * F.W j + 2 * F.R + F.ρ j / √(F.lo j) < F.η j
    have : 0 ≤ F.W j := sqrt_nonneg _
    obtain ⟨d, A, h⟩ := (A.and (C.deficit (ψ := sl 0 ψ) jM H (hη.trans_le' (by grw [hx, C.inv_L_le jM])))).exists
    --> d : ℕ;  A : F.At X M d j ((sl 0) ψ)
    --> h : F.At X M d j ((sl 0) ψ) → ((dot d j) ((sl 0) ψ)) ((sl 0) ψ) - ((X.N 1 d j) ((sl 0) ψ)) ((sl 0) ψ) ≤ F.η j ^ 2
    specialize h A
    --> h : ((dot d j) ((sl 0) ψ)) ((sl 0) ψ) - ((X.N 1 d j) ((sl 0) ψ)) ((sl 0) ψ) ≤ F.η j ^ 2
    have hδ := C.mg_sub hj A h
    --> hδ : |X.mg (j + 1) - X.sh j| ≤ F.δ j
    obtain ⟨⟨-, g1, -⟩, -, gp, gm, z0, e0, e1, b0, ha, hz, old, p, new, hX⟩ := S j hj
    --> g1 : |X.g j| * F.ξ < 1;  gp : GD (X.sh j) (F.δ j) (F.χ j) (F.s j) (F.z j)
    --> gm : GD (X.sh j) (F.δ j) (F.χ j) (F.s j) (-F.z j);  z0 : 0 < F.z j;  e0 : 0 < F.e j;  e1 : F.e j ≤ 1
    --> b0 : 0 < F.β j;  ha : F.a j ≤ 1 - X.lam j;  hz : X.g j ^ 2 ≤ 2 * (1 - F.a j) * F.e j * F.z j ^ 2
    --> old : ∀ k < j, (1 + F.e j) * F.D (j + 1) k + (2 * F.e j * F.s j + F.β j) ≤ (1 - F.e j) * F.D j k
    --> p : 0 ≤ F.D (j + 1) j + F.s j
    --> new : (1 + F.e j) * (F.D (j + 1) j + F.s j) + ((|X.g j| * F.ξ) ^ 2 / (1 - |X.g j| * F.ξ)) ^ 2 / (4 * F.β j) ≤ F.a j * (1 + F.s j)
    --> hX : F.η j ^ 2 + F.ρ j + 2 * F.R + (X.nu j * F.δ j ^ 2 + X.g j ^ 2 * (F.χ j / 2)) ≤ F.x (j + 1)
    refine ⟨H.succ (C.pos hj) (C.chi j hj) hδ (C.gamma_le hj) g1 gp gm z0 e0 e1 b0 ha hz old p new, le_trans ?_ hX⟩
    --> ⊢ |1 - (X.L (j + 1))⁻¹| ≤ F.η j ^ 2 + F.ρ j + 2 * F.R + (X.nu j * F.δ j ^ 2 + X.g j ^ 2 * (F.χ j / 2))
    clear S ih gp gm hz old new hX hη
    generalize sl 0 ψ = φ at A h
    --> φ : Vec;  A : F.At X M d j φ;  h : ((dot d j) φ) φ - ((X.N 1 d j) φ) φ ≤ F.η j ^ 2
    have L0 := X.L_pos j
    --> L0 : 0 < X.L j
    have := C.nu_pos hj
    --> this : 0 < X.nu j
    have hL := C.L_succ hj
    --> hL : X.L (j + 1) ≤ X.L j * rexp (X.nu j * |X.mg (j + 1) - X.sh j| ^ 2 + X.g j ^ 2 * (F.χ j / 2))
    grw [hδ] at hL
    --> hL : X.L (j + 1) ≤ X.L j * rexp (X.nu j * F.δ j ^ 2 + X.g j ^ 2 * (F.χ j / 2))
    generalize X.nu j * _ + _ = Δ at hL ⊢
    --> Δ : ℝ;  hL : X.L (j + 1) ≤ X.L j * rexp Δ  ⊢ |1 - (X.L (j + 1))⁻¹| ≤ F.η j ^ 2 + F.ρ j + 2 * F.R + Δ
    have l1 := (C.pos hj).L_succ.1
    --> l1 : X.L j ≤ X.L (j + 1)
    have Δ0 : 0 ≤ Δ := by simpa [L0] using l1.trans hL
    have n1 := A.vac.trans (vac_sq_le d j φ)
    --> n1 : 1 ≤ ((dot d j) φ) φ
    obtain ⟨r, r1, -, r3⟩ := A.res
    --> r : Vec;  r1 : nrm d j r ≤ F.R
    --> r3 : ∀ (y : Vec), |((dot d j) y) φ - ((X.B 1 d j) y) φ - ((dot d j) y) r| ≤ X.L j * F.ρ j * nrm d j y
    have n : nrm d j φ ≤ dot d j φ φ := sqrt_le_iff.2 ⟨by linarith, by nlinarith⟩
    have a : |(X.L j)⁻¹ * dot d j φ φ - X.N 1 d j φ φ| ≤ (F.ρ j + 2 * F.R) * dot d j φ φ := by
      have := nrm_nonneg d j φ
      --> this : 0 ≤ nrm d j φ
      grw [← C.inv_L_le jM, inv_mul_eq_div, N_apply, ← sub_div, ← sub_add_cancel (_ - _) (dot d j φ r), abs_div, abs_add_le,
        r3, abs_dot_le, r1, n, abs_of_pos L0]
      --> ⊢ (X.L j * F.ρ j * ((dot d j) φ) φ + ((dot d j) φ) φ * F.R) / X.L j ≤ (F.ρ j + (X.L j)⁻¹ * F.R) * ((dot d j) φ) φ
      exact le_of_eq (by field_simp)
    have b : X.N 1 d j φ φ ≤ dot d j φ φ := (inv_mul_le_iff₀ L0).2 ((C.pos jM).B_le d φ)
    rw [abs_le] at a ⊢
    --> a : -((F.ρ j + 2 * F.R) * ((dot d j) φ) φ) ≤ … ∧ (X.L j)⁻¹ * ((dot d j) φ) φ - ((X.N 1 d j) φ) φ ≤ (F.ρ j + 2 * F.R) * ((dot d j) φ) φ
    --> ⊢ -(F.η j ^ 2 + F.ρ j + 2 * F.R + Δ) ≤ 1 - (X.L (j + 1))⁻¹ ∧ 1 - (X.L (j + 1))⁻¹ ≤ F.η j ^ 2 + F.ρ j + 2 * F.R + Δ
    constructor
    --> ⊢ -(F.η j ^ 2 + F.ρ j + 2 * F.R + Δ) ≤ 1 - (X.L (j + 1))⁻¹
    · have : (X.L j)⁻¹ ≤ 1 + F.ρ j + 2 * F.R := by nlinarith only [a.2, b, n1]
      linarith [inv_anti₀ L0 l1, sq_nonneg (F.η j)]
    --> ⊢ 1 - (X.L (j + 1))⁻¹ ≤ F.η j ^ 2 + F.ρ j + 2 * F.R + Δ
    · have : 1 - (F.η j ^ 2 + F.ρ j + 2 * F.R) ≤ (X.L j)⁻¹ := by nlinarith only [a.1, h, n1, sq_nonneg (F.η j)]
      grw [← inv_anti₀ (L_pos ..) hL, mul_inv, ← exp_neg, ← this]
      --> ⊢ 1 - (1 - (F.η j ^ 2 + F.ρ j + 2 * F.R)) * rexp (-Δ) ≤ F.η j ^ 2 + F.ρ j + 2 * F.R + Δ
      nlinarith only [add_one_le_exp (-Δ), exp_le_one_iff.2 (neg_nonpos.2 Δ0), sq_nonneg (F.η j), ρ0, R0]

theorem at_top (T : F.Trial X M d ψ) : F.At X M d M ψ := by
  have L0 := X.L_pos M
  --> L0 : 0 < X.L M
  refine ⟨T.vac, T.nrm, T.shells, ?_, _, (sqrt_le_left C.checks.2.2.2.1).2 T.res, T.wres, fun y => ?_⟩
  --> ⊢ |((X.B (fun x => sg x - F.m) d M) ψ) ψ| ≤ X.L M * F.vv M
  · grw [← T.mag, ← C.inv_L_le le_rfl, mul_inv_cancel_left₀ L0.ne']
  --> y : Vec
  --> ⊢ |((dot d M) y) ψ - ((X.B 1 d M) y) ψ - ((dot d M) y) (ψ - X.T d M ψ)| ≤ X.L M * F.ρ M * nrm d M y
  · simp [dot_T, mul_nonneg, L0.le, nrm_nonneg, (C.level le_rfl).2.2.1]

/-- The upper bound. -/
theorem L_le (T : ∀ᶠ d in atTop, F.Trial X M d ψ) (e0 : 0 ≤ ε)
    (h : ∀ᶠ d in atTop, F.R ^ 2 - 0.999 * ε ≤ dot d M ψ ψ - X.B 1 d M ψ ψ) : X.L M ≤ 1 + ε := by
  have A := T.mono fun _ => C.at_top
  --> A : ∀ᶠ (x : ℕ) in atTop, F.At X M x M ψ
  obtain ⟨H, hx⟩ := C.hardy le_rfl A
  --> H : X.Hardy (F.D M) M;  hx : |1 - (X.L M)⁻¹| ≤ F.x M
  obtain ⟨-, -, -, R0, -, -, -, -, ρ0, fin⟩ := C.checks
  --> R0 : 0 ≤ F.R;  ρ0 : F.ρ M ≤ 0;  fin : F.x M * F.W M ^ 2 + 2 * F.W M * F.R ≤ 1e-3
  by_contra! g
  --> g : 1 + ε < X.L M  ⊢ False
  have i0 := inv_pos.2 (X.L_pos M)
  --> i0 : 0 < (X.L M)⁻¹
  have D (η) := C.deficit (ψ := ψ) (η := η) le_rfl H
  --> D : ∀ (η : ℝ), |1 - (X.L M)⁻¹| * F.W M + (X.L M)⁻¹ * F.R + F.ρ M / √(F.lo M) < η → ∀ᶠ (d : ℕ) in atTop, F.At X M d M ψ → ((dot d M) ψ) ψ - ((X.N 1 d M) ψ) ψ ≤ η ^ 2
  rw [← inv_mul_lt_one₀ (L_pos ..)] at g
  --> g : (X.L M)⁻¹ * (1 + ε) < 1
  simp only [ρ0.antisymm (C.level le_rfl).2.2.1, zero_div, add_zero, N, LinearMap.smul_apply, smul_eq_mul] at D
  --> D : ∀ (η : ℝ), … < η → ∀ᶠ (d : ℕ) in atTop, F.At X M d M ψ → ((dot d M) ψ) ψ - (X.L M)⁻¹ * ((X.B 1 d M) ψ) ψ ≤ η ^ 2
  generalize (X.L M)⁻¹ = i at *
  --> i : ℝ;  hx : |1 - i| ≤ F.x M;  g : i * (1 + ε) < 1;  i0 : 0 < i
  --> D : ∀ (η : ℝ), |1 - i| * F.W M + i * F.R < η → ∀ᶠ (d : ℕ) in atTop, F.At X M d M ψ → ((dot d M) ψ) ψ - i * ((X.B 1 d M) ψ) ψ ≤ η ^ 2
  have x0 : 0 < 1 - i := by nlinarith
  have i1 := (sub_pos.1 x0).le
  --> i1 : i ≤ 1
  have : 0 ≤ F.W M := sqrt_nonneg _
  rw [abs_of_pos x0] at hx D
  --> hx : 1 - i ≤ F.x M;  D : ∀ (η : ℝ), (1 - i) * F.W M + i * F.R < η → …
  have k : ((1 - i) * F.W M + i * F.R) ^ 2 < (1 - i) * 0.001 + 1 * i * F.R ^ 2 + (1 - i * (1 + ε)) / 2 := calc
    _ = (1 - i) * ((1 - i) * F.W M ^ 2 + i * (2 * F.W M * F.R)) + i * i * F.R ^ 2 := by ring
    _ ≤ (1 - i) * (F.x M * F.W M ^ 2 + 1 * (2 * F.W M * F.R)) + 1 * i * F.R ^ 2 := by gcongr
    _ < _ := by grw [one_mul, fin]; /-> ⊢ (1 - i) * 1e-3 + 1 * i * F.R ^ 2 < (1 - i) * 1e-3 + 1 * i * F.R ^ 2 + (1 - i * (1 + ε)) / 2 -/ linarith
  obtain ⟨d, A, h, D⟩ := (A.and (h.and (D _ (lt_sqrt_of_sq_lt k)))).exists
  --> d : ℕ;  A : F.At X M d M ψ;  h : F.R ^ 2 - 0.999 * ε ≤ ((dot d M) ψ) ψ - ((X.B 1 d M) ψ) ψ
  --> D : F.At X M d M ψ → … ≤ √((1 - i) * 1e-3 + 1 * i * F.R ^ 2 + (1 - i * (1 + ε)) / 2) ^ 2
  rw [sq_sqrt ((sq_nonneg _).trans k.le)] at D
  --> D : F.At X M d M ψ → … ≤ (1 - i) * 1e-3 + 1 * i * F.R ^ 2 + (1 - i * (1 + ε)) / 2
  linarith only [D A, g, mul_le_mul_of_nonneg_left h i0.le, mul_le_mul_of_nonneg_left (A.vac.trans (vac_sq_le d M ψ)) x0.le]

end Flow.Cert

/-- The lower bound, which needs no residual. -/
theorem Model.Ok.le_L (O : X.Ok M) (v : 1 ≤ vac M ψ ^ 2) (e0 : 0 ≤ ε) (h : dot d M ψ ψ - X.B 1 d M ψ ψ ≤ ε) :
    1 - ε ≤ X.L M := by
  nlinarith [O.B_le d ψ, v.trans (vac_sq_le d M ψ)]

end

end Fock
end

section -- Mps.Gram
/-! Matrix product states as Fock vectors: their images under product operators, their Gram matrices as the cutoff
tends to infinity, and their towers. -/
namespace Fock
open Finset Filter Topology

noncomputable section

variable {j k M : ℕ} {O O' K : ℕ → ℕ → ℕ → ℝ}

/-- The inner product without cutoff is `c`. -/
def HasDot (j : ℕ) (x y : Vec) (c : ℝ) : Prop := Tendsto (dot · j x y) atTop (𝓝 c)

theorem HasDot.symm {x y : Vec} {c : ℝ} (h : HasDot j x y c) : HasDot j y x c := h.congr fun _ => dot_comm _ _

theorem HasDot.of_eq {x y : Vec} {c e : ℝ} (h : HasDot j x y c) (eq : c = e) : HasDot j x y e := eq ▸ h

theorem HasDot.sum {s t : Finset ℕ} {x y : ℕ → Vec} {c : ℕ → ℕ → ℝ} (h : ∀ a ∈ s, ∀ b ∈ t, HasDot j (x a) (y b) (c a b))
    (u v : ℕ → ℝ) : HasDot j (∑ a ∈ s, u a • x a) (∑ b ∈ t, v b • y b) (∑ a ∈ s, u a * ∑ b ∈ t, v b * c a b) := by
  simp only [HasDot, LinearMap.map_sum₂, LinearMap.map_smul₂]
  --> ⊢ Tendsto (fun x_1 => ∑ x_2 ∈ s, u x_2 • ((dot x_1 j) (x x_2)) (∑ b ∈ t, v b • y b)) atTop (𝓝 …)
  simp only [map_sum, map_smul]
  --> ⊢ Tendsto (fun x_1 => ∑ x_2 ∈ s, u x_2 • ∑ x_3 ∈ t, v x_3 • ((dot x_1 j) (x x_2)) (y x_3)) atTop …
  exact tendsto_finsetSum _ fun a ha => (tendsto_finsetSum _ fun b hb => (h a ha b hb).const_mul _).const_mul _

theorem HasDot.glue {s t : Finset ℕ} {x y : ℕ → Vec} {c B B' C : ℕ → ℕ → ℝ}
    (h : ∀ a ∈ s, ∀ b ∈ t, HasDot j (x a) (y b) (c a b)) (hB : ∀ a b, HasSum (fun n => B n a * B' n b) (C a b)) :
    HasDot (j + 1) (glue fun n => ∑ a ∈ s, B n a • x a) (glue fun n => ∑ b ∈ t, B' n b • y b)
      (∑ a ∈ s, ∑ b ∈ t, C a b * c a b) := by
  refine (tendsto_finsetSum _ fun a ha => tendsto_finsetSum _ fun b hb =>
    (tendsto_range_succ (hB a b)).mul (h a ha b hb)).congr fun d => ?_
  --> d : ℕ
  --> ⊢ ∑ c ∈ s, ∑ c_1 ∈ t, (∑ l ∈ range (d + 1), B l c * B' l c_1) * ((dot d j) (x c)) (y c_1) = ((dot d (j + 1)) …) …
  simp only [dot_succ, sl_glue, LinearMap.map_sum₂, LinearMap.map_smul₂]
  --> ⊢ … = ∑ n ∈ range (d + 1), ∑ x_1 ∈ s, B n x_1 • ((dot d j) (x x_1)) (∑ b ∈ t, B' n b • y b)
  simp only [map_sum, map_smul, smul_eq_mul, mul_sum, sum_mul, mul_assoc, sum_comm (s := range (d + 1))]

theorem Tower.tendsto_shell {ψ : ℕ → Vec} {n : ℕ → ℝ} (T : Tower M ψ) (h : ∀ k ≤ M, HasDot k (ψ k) (ψ k) (n k))
    (hk : k < M) : Tendsto (shell · k (ψ (k + 1)) (ψ (k + 1))) atTop (𝓝 (n (k + 1) - n k)) :=
  ((h (k + 1) hk).sub (h k hk.le)).congr (by simp [dot_succ', T k hk])

/-- Site `k` has `top k` levels.  With level `n`, state `b` of bond `k + 1` contains `A k n b a` times state
`a < cnt k n b` of bond `k`. -/
structure Mps where
  top : ℕ → ℕ
  cnt : ℕ → ℕ → ℕ → ℕ
  A : ℕ → ℕ → ℕ → ℕ → ℝ

namespace Mps
variable (S : Mps)

/-- The image under `O` of state `b` of bond `k`. -/
def E (O : ℕ → ℕ → ℕ → ℝ) : ℕ → ℕ → Vec
  | 0, _ => 1
  | k + 1, b => glue fun l => ∑ n ∈ range (S.top k), O k l n • ∑ a ∈ range (S.cnt k n b), S.A k n b a • E O k a

def next (k : ℕ) (K F : ℕ → ℕ → ℝ) (a b : ℕ) : ℝ :=
  ∑ n ∈ range (S.top k), ∑ i ∈ range (S.cnt k n a), S.A k n a i *
    ∑ m ∈ range (S.top k), K n m * ∑ j ∈ range (S.cnt k m b), S.A k m b j * F i j

def prev (k D : ℕ) (o v : ℕ → ℝ) (a : ℕ) : ℝ :=
  ∑ b ∈ range D, v b * ∑ n ∈ range (S.top k), o n * if a < S.cnt k n b then S.A k n b a else 0

theorem act_E (O : ℕ → ℕ → ℕ → ℝ) (k : ℕ) : ∀ᶠ d in atTop, ∀ b, act d O k (S.E (fun _ => G 1 0 0) k b) = S.E O k b := by
  induction k with
  --> ⊢ ∀ᶠ (d : ℕ) in atTop, ∀ (b : ℕ), (act d O 0) (S.E (fun x => G 1 0 0) 0 b) = S.E O 0 b
  | zero => exact .of_forall fun _ _ => rfl
  | succ k ih =>
    --> ih : ∀ᶠ (d : ℕ) in atTop, ∀ (b : ℕ), (act d O k) (S.E (fun x => G 1 0 0) k b) = S.E O k b
    --> ⊢ ∀ᶠ (d : ℕ) in atTop, ∀ (b : ℕ), (act d O (k + 1)) (S.E (fun x => G 1 0 0) (k + 1) b) = S.E O (k + 1) b
    filter_upwards [ih, eventually_ge_atTop (S.top k)] with d ih hd b
    --> d : ℕ;  ih : ∀ (b : ℕ), (act d O k) (S.E (fun x => G 1 0 0) k b) = S.E O k b;  hd : S.top k ≤ d
    --> b : ℕ
    rw [act, E.eq_2 S O, LinearMap.comp_apply]
    --> ⊢ glue ((LinearMap.pi fun n => ∑ m ∈ range (d + 1), O k n m • act d O k ∘ₗ sl m) (S.E (fun x => G 1 0 0) (k + 1) b)) = glue fun l => ∑ n ∈ range (S.top k), O k l n • ∑ a ∈ range (S.cnt k n b), S.A k n b a • S.E O k a
    refine congrArg glue (funext fun l => ?_)
    --> l : ℕ  ⊢ … (S.E (fun x => G 1 0 0) (k + 1) b) l = …
    simp [E, G_one, apply_ite (act d O k), ih, -mem_range, hd.trans d.le_succ]

theorem hasDot_E {F : ℕ → ℕ → ℕ → ℝ} (hK : ∀ k n m, HasSum (fun l => O k l n * O' k l m) (K k n m))
    (h0 : ∀ a b, F 0 a b = 1) (h : ∀ k < M, F (k + 1) = S.next k (K k) (F k)) (hk : k ≤ M) (a b : ℕ) :
    HasDot k (S.E O k a) (S.E O' k b) (F k a b) := by
  induction k generalizing a b with
  --> hk : 0 ≤ M  ⊢ HasDot 0 (S.E O 0 a) (S.E O' 0 b) (F 0 a b)
  | zero => exact tendsto_const_nhds.congr fun _ => (h0 a b).trans (mul_one 1).symm
  | succ k ih =>
    --> ih : k ≤ M → ∀ (a b : ℕ), HasDot k (S.E O k a) (S.E O' k b) (F k a b);  hk : k + 1 ≤ M
    --> ⊢ HasDot (k + 1) (S.E O (k + 1) a) (S.E O' (k + 1) b) (F (k + 1) a b)
    rw [E, E, h k hk]
    --> ⊢ HasDot (k + 1) (glue fun l => ∑ n ∈ range (S.top k), O k l n • ∑ a_1 ∈ range (S.cnt k n a), S.A k n a a_1 • S.E O k a_1) (glue fun l => ∑ n ∈ range (S.top k), O' k l n • ∑ a ∈ range (S.cnt k n b), S.A k n b a • S.E O' k a) (S.next k (K k) (F k) a b)
    refine (HasDot.glue (fun n _ m _ => .sum (fun a _ b _ => ih (by omega) a b) _ _) (hK k)).of_eq
      (sum_congr rfl fun n _ => ?_)
    --> n : ℕ;  x✝ : n ∈ range (S.top k)
    --> ⊢ ∑ b_1 ∈ range (S.top k), K k n b_1 * ∑ a_1 ∈ range (S.cnt k n a), S.A k n a a_1 * ∑ b_2 ∈ range (S.cnt k b_1 b), S.A k b_1 b b_2 * F k a_1 b_2 = ∑ i ∈ range (S.cnt k n a), S.A k n a i * ∑ m ∈ range (S.top k), K k n m * ∑ j ∈ range (S.cnt k m b), S.A k m b j * F k i j
    simp only [mul_sum, mul_left_comm (K _ _ _)]
    --> ⊢ ∑ x ∈ range (S.top k), ∑ x_1 ∈ range (S.cnt k n a), ∑ x_2 ∈ range (S.cnt k x b), S.A k n a x_1 * (S.A k x b x_2 * (K k n x * F k x_1 x_2)) = ∑ x ∈ range (S.cnt k n a), ∑ x_1 ∈ range (S.top k), ∑ i ∈ range (S.cnt k x_1 b), S.A k n a x * (S.A k x_1 b i * (K k n x_1 * F k x i))
    exact sum_comm

theorem tower {D : ℕ → ℕ} {v : ℕ → ℕ → ℝ} (hD : ∀ k < M, ∀ b < D (k + 1), ∀ n < S.top k, S.cnt k n b ≤ D k)
    (h : ∀ k < M, v k = S.prev k (D (k + 1)) (O k 0) (v (k + 1))) :
    Tower M fun k => ∑ a ∈ range (D k), v k a • S.E O k a := fun k hk => by
  --> ⊢ (sl 0) ((fun k => ∑ a ∈ range (D k), v k a • S.E O k a) (k + 1)) = (fun k => ∑ a ∈ range (D k), v k a • S.E O k a) k
  simp only [h k hk, prev, E, map_sum, map_smul, sl_glue, sum_smul, mul_smul, sum_comm (s := range (D k)), ← smul_sum,
    ite_smul, zero_smul, ← sum_filter]
  --> ⊢ ∑ x ∈ range (D (k + 1)), v (k + 1) x • ∑ n ∈ range (S.top k), O k 0 n • ∑ a ∈ range (S.cnt k n x), S.A k n x a • S.E O k a = ∑ x ∈ range (D (k + 1)), v (k + 1) x • ∑ x_1 ∈ range (S.top k), O k 0 x_1 • ∑ a ∈ range (D k) with a < S.cnt k x_1 x, S.A k x_1 x a • S.E O k a
  refine sum_congr rfl fun b hb => congrArg _ (sum_congr rfl fun n hn => ?_)
  --> b : ℕ;  hb : b ∈ range (D (k + 1));  n : ℕ;  hn : n ∈ range (S.top k)
  --> ⊢ O k 0 n • ∑ a ∈ range (S.cnt k n b), S.A k n b a • S.E O k a = O k 0 n • ∑ a ∈ range (D k) with a < S.cnt k n b, S.A k n b a • S.E O k a
  have := hD k hk b (mem_range.1 hb) n (mem_range.1 hn)
  --> this : S.cnt k n b ≤ D k
  congr 2; ext; simp; /-> ⊢ a✝ < S.cnt k n b → a✝ < D k -/ omega

end Mps

end

end Fock
end

section -- Fock.Final
/-! From the inner products of the towers of `ψ`, `T₊ ψ`, `T₋ ψ` to the free energy, and from there to `value`. -/
namespace Fock
open Finset Filter Topology Real Ising Model

noncomputable section

variable {F : Flow} {X : Model} {M : ℕ} {ψ r : ℕ → Vec} {nn rr : ℕ → ℝ} {tp tm ε ε' : ℝ}

def Model.ChiChecks (X : Model) (M : ℕ) (χ : ℕ → ℝ) : Prop := ∀ j < M, 0 < χ j ∧
  1.001 ≤ χ j * (1 - 2.002 * (∑ k ∈ range (j + 1), X.nu k - ∑ n ∈ range 30, X.J (j + 1) n ^ 2 / (1 + X.J (j + 1) n)))

theorem Model.Ok.chi_le (O : X.Ok M) {χ : ℕ → ℝ} (h : X.ChiChecks M χ) (j : ℕ) (hj : j < M) : chi (X.J (j + 1)) ≤ χ j :=
  (O.weak.mono (Jsum_nonneg (O.modes' hj)) (O.J_le hj)).chi_le_of_sum
    (by simpa [nu] using hasSum_Jsum (O.modes' hj) 0 (x := 1) (by simp)) 30 (h j hj).1 (h j hj).2

/-- `nn k` and `rr k` are the squared norms of `ψ` and its residual on `k` modes; `tp` and `tm` are `T₊[ψ]` and `T₋[ψ]`. -/
def Flow.Fits (F : Flow) (M : ℕ) (nn rr : ℕ → ℝ) (tp tm ε ε' : ℝ) : Prop :=
  1 < nn 0 ∧ √(nn M) < F.n ∧ (∀ k < M, nn (k + 1) - nn k < F.p k ^ 2) ∧
    2 * |(1 - F.m) * tp + (-1 - F.m) * tm| < F.vv M ∧ rr M < F.R ^ 2 ∧
    ∑ k ∈ range M, (rr (k + 1) - rr k) / F.D M k < F.R ^ 2 ∧
    0 ≤ ε ∧ F.R ^ 2 - 0.999 * ε < nn M - (tp + tm) ∧ 0 ≤ ε' ∧ ε' < 1 ∧ nn M - (tp + tm) < ε'

theorem Flow.Cert.P_mem (C : F.Cert X M) (Tψ : Tower M ψ) (Tr : Tower M r) (hr : ∀ᶠ d in atTop, ψ M - X.T d M (ψ M) = r M)
    (hn : ∀ k ≤ M, HasDot k (ψ k) (ψ k) (nn k)) (hrr : ∀ k ≤ M, HasDot k (r k) (r k) (rr k))
    (hp : Tendsto (X.S true · M (ψ M) (ψ M)) atTop (𝓝 tp)) (hm : Tendsto (X.S false · M (ψ M) (ψ M)) atTop (𝓝 tm))
    (h : F.Fits M nn rr tp tm ε ε') : X.P M ∈ Set.Icc (log (1 - ε')) ε := by
  obtain ⟨h0, h1, h2, h3, h4, h5, e0, h6, e0', e1, h7⟩ := h
  --> h0 : 1 < nn 0;  h1 : √(nn M) < F.n;  h2 : ∀ k < M, nn (k + 1) - nn k < F.p k ^ 2
  --> h3 : 2 * |(1 - F.m) * tp + (-1 - F.m) * tm| < F.vv M;  h4 : rr M < F.R ^ 2
  --> h5 : ∑ k ∈ range M, (rr (k + 1) - rr k) / F.D M k < F.R ^ 2;  e0 : 0 ≤ ε
  --> h6 : F.R ^ 2 - 0.999 * ε < nn M - (tp + tm);  e0' : 0 ≤ ε';  e1 : ε' < 1;  h7 : nn M - (tp + tm) < ε'
  have a (k) (hk : k ≤ M) : ∀ᶠ d in atTop, 1 ≤ vac k (ψ k) ^ 2 ∧ Shells d F.p k (ψ k) := by
    induction k with
    --> hk : 0 ≤ M  ⊢ ∀ᶠ (d : ℕ) in atTop, 1 ≤ (vac 0) (ψ 0) ^ 2 ∧ Shells d F.p 0 (ψ 0)
    | zero => exact ((hn 0 hk).eventually_const_le h0).mono fun _ h => ⟨h.trans (sq _).ge, trivial⟩
    | succ k ih =>
      --> ih : k ≤ M → ∀ᶠ (d : ℕ) in atTop, 1 ≤ (vac k) (ψ k) ^ 2 ∧ Shells d F.p k (ψ k);  hk : k + 1 ≤ M
      --> ⊢ ∀ᶠ (d : ℕ) in atTop, 1 ≤ (vac (k + 1)) (ψ (k + 1)) ^ 2 ∧ Shells d F.p (k + 1) (ψ (k + 1))
      filter_upwards [ih (by omega), (Tψ.tendsto_shell hn hk).eventually_le_const (h2 k hk)] with d a b
      --> d : ℕ;  a : 1 ≤ (vac k) (ψ k) ^ 2 ∧ Shells d F.p k (ψ k)
      --> b : ((shell d k) (ψ (k + 1))) (ψ (k + 1)) ≤ F.p k ^ 2
      rw [← Tψ k hk] at a
      --> a : 1 ≤ (vac k) ((sl 0) (ψ (k + 1))) ^ 2 ∧ Shells d F.p k ((sl 0) (ψ (k + 1)))
      exact ⟨a.1, a.2, b⟩
  have q : Tendsto (fun d => dot d M (ψ M) (ψ M) - X.B 1 d M (ψ M) (ψ M)) atTop _ :=
    ((hn M le_rfl).sub (hp.add hm)).congr (by simp [B])
  --> q : Tendsto (fun d => ((dot d M) (ψ M)) (ψ M) - ((X.B 1 d M) (ψ M)) (ψ M)) atTop (𝓝 (nn M - (tp + tm)))
  constructor
  --> ⊢ log (1 - ε') ≤ X.P M
  · obtain ⟨d, a, b⟩ := ((a M le_rfl).and (q.eventually_le_const h7)).exists
    --> d : ℕ;  a : 1 ≤ (vac M) (ψ M) ^ 2 ∧ Shells d F.p M (ψ M)
    --> b : ((dot d M) (ψ M)) (ψ M) - ((X.B 1 d M) (ψ M)) (ψ M) ≤ ε'
    exact (log_le_iff_le_exp (sub_pos.2 e1)).2 (C.ok.le_L a.1 e0' b)
  --> ⊢ X.P M ≤ ε
  refine exp_le_exp.1 ((C.L_le ?_ e0 (q.eventually_const_le h6)).trans (by linarith [add_one_le_exp ε]))
  --> ⊢ ∀ᶠ (d : ℕ) in atTop, F.Trial X M d (ψ M)
  filter_upwards [a M le_rfl, hr, (hn M le_rfl).sqrt.eventually_le_const h1,
    (((hp.const_mul _).add (hm.const_mul _)).abs.const_mul _).eventually_le_const h3, (hrr M le_rfl).eventually_le_const h4,
    (tendsto_finsetSum _ fun k hk => (Tr.tendsto_shell hrr (mem_range.1 hk)).div_const _).eventually_le_const h5]
    with d a e h1 h3 h4 h5
  --> d : ℕ;  a : 1 ≤ (vac M) (ψ M) ^ 2 ∧ Shells d F.p M (ψ M);  e : ψ M - X.T d M (ψ M) = r M
  --> h1 : √(((dot d M) (ψ M)) (ψ M)) ≤ F.n
  --> h3 : 2 * |(1 - F.m) * ((X.S true d M) (ψ M)) (ψ M) + (-1 - F.m) * ((X.S false d M) (ψ M)) (ψ M)| ≤ F.vv M
  --> h4 : ((dot d M) (r M)) (r M) ≤ F.R ^ 2
  --> h5 : ∑ c ∈ range M, ((shell d c) (r (c + 1))) (r (c + 1)) / F.D M c ≤ F.R ^ 2
  exact ⟨a.1, h1, a.2, by simpa [B, sg] using h3, e ▸ h4, by simpa [e, Tr.wdot_eq le_rfl, inv_mul_eq_div] using h5⟩

/-- An upper bound on `-s * chi`, if the free energy in the field `h j` is between `lo j` and `hi j`, and `h K = 0`. -/
def padeBound (K : ℕ) (h lo hi q : ℕ → ℝ) (s : ℝ) : ℝ :=
  let c := fun j => s * (2 * res K (fun j => -(1 / ((exp (h j) - exp (-h j)) / 2) ^ 2)) (fun j => q ((j + 1) / 2)) j)
  ∑ j ∈ range K, max (c j * lo j) (c j * hi j) + max (-(∑ j ∈ range K, c j) * lo K) (-(∑ j ∈ range K, c j) * hi K)

theorem le_padeBound {J h lo hi q : ℕ → ℝ} {K : ℕ} {s : ℝ} (G : Good J) (odd : K % 2 = 1) (h0 : h K = 0)
    (hh : ∀ k < K, 0 < h k ∧ ∀ j < k, h j ≠ h k) (mem : ∀ j < K + 1, pres J (h j) ∈ Set.Icc (lo j) (hi j))
    (q0 : 0 ≤ s * q 0) (q1 : 0 ≤ s * (4445 + q 0)) : -(s * chi J) ≤ padeBound K h lo hi q s := by
  have b (c : ℝ) {j : ℕ} (hj : j ≤ K) : c * pres J (h j) ≤ max (c * lo j) (c * hi j) := by
    obtain ⟨a, b⟩ := mem j (by omega)
    --> a : lo j ≤ pres J (h j);  b : pres J (h j) ≤ hi j
    exact le_max_iff.2 ((le_total c 0).imp (mul_le_mul_of_nonpos_left a) (mul_le_mul_of_nonneg_left b))
  have := G.weak.pres_stencil (p := fun j => q ((j + 1) / 2)) (s := s) G.pos hh fun t ⟨t0, t1⟩ => by
    --> t : ℝ;  x✝ : t ∈ Set.Icc 0 4445;  t0 : 0 ≤ t;  t1 : t ≤ 4445
    --> ⊢ 0 ≤ s * ∏ j ∈ range K, (t + q ((j + 1) / 2))
    rw [show K = 2 * (K / 2) + 1 by omega]
    --> ⊢ 0 ≤ s * ∏ j ∈ range (2 * (K / 2) + 1), (t + q ((j + 1) / 2))
    exact prod_pair_nonneg (by nlinarith) _
  --> this : 0 ≤ s * (chi J + ∑ j ∈ range K, pade K h (fun j => q ((j + 1) / 2)) j * (pres J (h j) - pres J 0))
  refine le_trans ?_ (add_le_add (sum_le_sum fun j hj => b _ (mem_range_le hj)) (b _ le_rfl))
  --> ⊢ -(s * chi J) ≤ ∑ i ∈ range K, s * (2 * res K (fun j => -(1 / ((rexp (h j) - rexp (-h j)) / 2) ^ 2)) (fun j => q ((j + 1) / 2)) i) * pres J (h i) + (-∑ j ∈ range K, (fun j => s * (2 * res K (fun j => -(1 / ((rexp (h j) - rexp (-h j)) / 2) ^ 2)) (fun j => q ((j + 1) / 2)) j)) j) * pres J (h K)
  simp only [pade, sinh_eq, h0, mul_sub, sum_sub_distrib, mul_assoc s, ← mul_sum, ← sum_mul] at this ⊢
  --> this : 0 ≤ s * (chi J + (∑ x ∈ range K, 2 * res K (fun j => -(1 / ((rexp (h j) - rexp (-h j)) / 2) ^ 2)) (fun j => q ((j + 1) / 2)) x * pres J (h x) - (2 * ∑ i ∈ range K, res K (fun j => -(1 / ((rexp (h j) - rexp (-h j)) / 2) ^ 2)) (fun j => q ((j + 1) / 2)) i) * pres J 0))
  --> ⊢ -(s * chi J) ≤ s * ∑ i ∈ range K, 2 * … * pres J (h i) + -(s * (2 * ∑ i ∈ range K, res K … (fun j => q ((j + 1) / 2)) i)) * pres J 0
  linarith

end

end Fock
end

section -- Gen1.Main
/-! Generation 1: the glue for the program written by ./exp/helper6/gen1.py. -/
namespace Gen1
open Finset Filter Topology Ising Fock Numerics

noncomputable section

def model (q : ℕ) : Model := ⟨modeS, gg, sh q, bb q, FF q⟩

def flow (q : ℕ) : Fock.Flow := ⟨fD q, chiB, fl q 0, fl q 1, fl q 2, fl q 3, fl q 4, fl q 5, fl q 6, fl q 7, fl q 8, fl q 9,
  fl q 10, fl q 11, nodeM q, fs q 0, fs q 1, fs q 2⟩

def mps (q : ℕ) : Mps := ⟨top, fun k => cnt (slot q k) k, fun k n b a => Numerics.val (off (col (slot q k) k n b) + a)⟩

def oper (q o k : ℕ) : ℕ → ℕ → ℝ := G (mu o k) (al q o k) (al q o k)

def psi (q o k : ℕ) : Vec := ∑ a ∈ range (dim k), vec (M - k) q o a • (mps q).E (oper q o) k a

theorem gram_succ (q c : ℕ) : ∀ k < M, Gram q c (k + 1) = (mps q).next k (kk (slot q k) (c % 3) (snd c) k) (Gram q c k) := by
  intro k hk
  --> k : ℕ;  hk : k < M
  funext a b
  --> a b : ℕ  ⊢ Gram q c (k + 1) a b = (mps q).next k (kk (slot q k) (c % 3) (snd c) k) (Gram q c k) a b
  unfold M at hk
  --> hk : k < 48
  interval_cases k <;> simp only [Mps.next, Gram, mps, slot, nJ, ↓reduceIte, Nat.reduceLT, Nat.reduceAdd] <;> rfl

theorem hasDot_psi (q c k : ℕ) (hk : k ≤ M) : HasDot k (psi q (c % 3) k) (psi q (snd c) k) (ip q c k) := by
  refine .sum (fun a _ b _ => (mps q).hasDot_E (fun k n m => ?_) (fun _ _ => rfl) (gram_succ q c) hk a b) _ _
  --> hk : k✝ ≤ M;  a : ℕ;  x✝¹ : a ∈ range (dim k✝);  b : ℕ;  x✝ : b ∈ range (dim k✝);  n m : ℕ
  --> ⊢ HasSum (fun l => oper q (c % 3) k l n * oper q (snd c) k l m) (kk (slot q k) (c % 3) (snd c) k n m)
  have (o : ℕ) : al (slot q k) o k = al q o k := by by_cases h : k < nJ <;> simp [al, sh, slot, h]
  simp only [kk, this, oper, G_comm _ _ _ _ n]
  --> ⊢ HasSum (fun l => G (mu (c % 3) k) (al q (c % 3) k) (al q (c % 3) k) n l * G (mu (snd c) k) (al q (snd c) k) (al q (snd c) k) l m) (Real.exp (al q (c % 3) k * al q (snd c) k) * GG (mu (c % 3) k * mu (snd c) k) (al q (c % 3) k + mu (c % 3) k * al q (snd c) k) (al q (snd c) k + mu (snd c) k * al q (c % 3) k) n m)
  exact hasSum_G ..

theorem tower_psi {q : ℕ} (h : ∀ k < M, ∀ b < dim (k + 1), ∀ n < top k, cnt (slot q k) k n b ≤ dim k) (o : ℕ) :
    Tower M (psi q o) := (mps q).tower (v := fun k => vec (M - k) q o) h fun k hk => by
  --> ⊢ vec (M - k) q o = (mps q).prev k (dim (k + 1)) (oper q o k 0) (vec (M - (k + 1)) q o)
  funext a
  --> a : ℕ  ⊢ vec (M - k) q o a = (mps q).prev k (dim (k + 1)) (oper q o k 0) (vec (M - (k + 1)) q o) a
  rw [vec, if_neg (by omega), Nat.sub_sub_self hk.le]
  --> ⊢ (∑ b ∈ range (dim (k + 1)), vec (M - k - 1) q o b * ∑ n ∈ range (top k), row q o k n * if a < cnt (slot q k) k n b then Numerics.val (off (col (slot q k) k n b) + a) else 0) = …
  rfl

theorem node {q : ℕ} (C : (flow q).Cert (model q) M) (T : ∀ o, Tower M (psi q o))
    (h : (flow q).Fits M (ip q 0) (rr q) (tp q) (tm q) (fs q 3) (fs q 4)) : pres (Jsum (range M) modeW modeS) (hh q) ∈
      Set.Icc (Real.log (1 - fs q 4) - (model q).const M) (fs q 3 - (model q).const M) := by
  have e (σ : Bool) : ∀ᶠ d in atTop, act d ((model q).W σ) M (psi q 0 M) = psi q (if σ then 1 else 2) M := by
    rw [show (model q).W σ = oper q (if σ then 1 else 2) by cases σ <;> rfl]
    --> ⊢ ∀ᶠ (d : ℕ) in atTop, (act d (oper q (if σ = true then 1 else 2)) M) (psi q 0 M) = psi q (if σ = true then 1 else 2) M
    filter_upwards [(mps q).act_E (oper q (if σ then 1 else 2)) M] with d h
    --> d : ℕ
    --> h : ∀ (b : ℕ), (act d (oper q (if σ = true then 1 else 2)) M) ((mps q).E (fun x => G 1 0 0) M b) = (mps q).E (oper q (if σ = true then 1 else 2)) M b
    have (o a : ℕ) : vec 0 q o a = nodeS q := by rw [vec, if_pos rfl]
    simp only [psi, map_sum, map_smul, ← h, Nat.sub_self, this]; /-> ⊢ ∑ x ∈ range (dim M), nodeS q • … ((mps q).E (oper q 0) M x) = ∑ x ∈ range (dim M), nodeS q • (act d (oper q (if σ = true then 1 else 2)) M) ((mps q).E (fun x => G 1 0 0) M x) -/ rfl
  have H := hasDot_psi q
  --> H : ∀ (c k : ℕ), k ≤ M → HasDot k (psi q (c % 3) k) (psi q (snd c) k) (ip q c k)
  have := C.P_mem (r := fun k => ∑ o ∈ range 3, coef q o • psi q o k) (T 0) (fun k hk => by simp [T _ k hk]) ?_ (H 0)
    (fun k hk => (tendsto_finsetSum _ fun c _ => (H c k hk).const_mul _).congr fun d => ?_)
    (((H 3 M le_rfl).const_mul _).congr' ((e true).mono fun d h => ?_))
    (((H 5 M le_rfl).symm.const_mul _).congr' ((e false).mono fun d h => ?_)) h
  --> this : (model q).P M ∈ Set.Icc (Real.log (1 - fs q 4)) (fs q 3)
  · rwa [Model.P, show (model q).field M = hh q from add_sub_cancel_right _ _, Set.add_mem_Icc_iff_left] at this
  --> ⊢ ∀ᶠ (d : ℕ) in atTop, psi q 0 M - (model q).T d M (psi q 0 M) = ∑ o ∈ range 3, coef q o • psi q o M
  · filter_upwards [e true, e false] with d a b
    --> d : ℕ;  a : (act d ((model q).W true) M) (psi q 0 M) = psi q (if true = true then 1 else 2) M
    --> b : (act d ((model q).W false) M) (psi q 0 M) = psi q (if false = true then 1 else 2) M
    simp only [Model.T, Fintype.sum_bool, a, b]
    --> ⊢ psi q 0 M - ((model q).c true • psi q (if True then 1 else 2) M + (model q).c false • psi q (if false = true then 1 else 2) M) = ∑ o ∈ range 3, coef q o • psi q o M
    simp [sum_range_succ, coef, Model.c, model, sg]; /-> ⊢ psi q 0 M - (Real.exp (bb q - FF q) • psi q 1 M + Real.exp (-bb q - FF q) • psi q 2 M) = psi q 0 M + -(Real.exp (bb q - FF q) • psi q 1 M) + -(Real.exp (-bb q - FF q) • psi q 2 M) -/ abel
  --> k : ℕ;  hk : k ≤ M;  d : ℕ
  --> ⊢ ∑ c ∈ range 6, ↑(1 + c / 3) * coef q (c % 3) * coef q (snd c) * ((dot d k) (psi q (c % 3) k)) (psi q (snd c) k) = ((dot d k) (∑ o ∈ range 3, coef q o • psi q o k)) (∑ o ∈ range 3, coef q o • psi q o k)
  · simp [sum_range_succ, snd, dot_comm (psi q 0 k), dot_comm (psi q 1 k) (psi q 2 k)]; ring
  --> d : ℕ;  h : (act d ((model q).W true) M) (psi q 0 M) = psi q (if true = true then 1 else 2) M
  --> ⊢ -coef q 1 * ((dot d M) (psi q (3 % 3) M)) (psi q (snd 3) M) = (fun x => (((model q).S true x M) (psi q 0 M)) (psi q 0 M)) d
  all_goals simp [Model.S, h]; simp [coef, snd, Model.c, model, sg]

theorem bounds (F : Facts) : LOWER ≤ value ∧ value ≤ UPPER := by
  obtain ⟨D, hχ, C, fits, T, hh, ⟨r0, r1⟩, ⟨l0, l1⟩, ⟨u0, u1⟩, -⟩ := F
  --> hχ : ∀ j < M, 0 < chiB j ∧ 1.001 ≤ chiB j * (1 - 2.002 * (∑ k ∈ range (j + 1), nu k - ∑ n ∈ range 30, fJ (j + 1) n ^ 2 / (1 + fJ (j + 1) n)))
  --> fits : ∀ q < nK + 1, 1 < ip q 0 0 ∧ √(ip q 0 M) < fs q 1 ∧ (∀ k < M, ip q 0 (k + 1) - ip q 0 k < fl q 0 k ^ 2) ∧ 2 * |(1 - nodeM q) * tp q + (-1 - nodeM q) * tm q| < fl q 9 M ∧ rr q M < fs q 2 ^ 2 ∧ ∑ k ∈ range M, (rr q (k + 1) - rr q k) / fD q M k < fs q 2 ^ 2 ∧ 0 ≤ fs q 3 ∧ fs q 2 ^ 2 - 0.999 * fs q 3 < ip q 0 M - (tp q + tm q) ∧ 0 ≤ fs q 4 ∧ fs q 4 < 1 ∧ ip q 0 M - (tp q + tm q) < fs q 4
  --> T : ∀ q < nK + 1, ∀ k < M, ∀ b < dim (k + 1), ∀ n < top k, cnt (slot q k) k n b ≤ dim k
  --> hh : ∀ k < nK, 0 < Numerics.hh k ∧ ∀ j < k, Numerics.hh j ≠ Numerics.hh k;  r0 : 0 ≤ root 0 0
  --> r1 : root 1 0 ≤ -4445;  l0 : LOWER + dDelta ≤ -chiBound 0 1;  l1 : -chiBound 0 1 ≤ 8.03
  --> u0 : chiBound 1 (-1) + dDelta ≤ UPPER;  u1 : chiBound 1 (-1) ≤ 8.03
  replace D : Disc M modeW modeS dDelta := DiscCert.disc (p := dp) (a := da) (par := dpar) (num := dnum) D
  have O (q) : (model q).Ok M := ⟨D.modes, D.good.weak⟩
  have b (u s) : _ → _ → _ ≤ chiBound u s := le_padeBound (q := root u) (s := s) D.good rfl (if_pos rfl) hh fun q hq =>
    node ⟨O q, (O q).chi_le hχ, C q hq⟩ (tower_psi (T q hq)) (fits q hq)
  --> b : ∀ (u : ℕ) (s : ℝ), 0 ≤ s * root u 0 → 0 ≤ s * (4445 + root u 0) → -(s * chi (Jsum (range M) modeW modeS)) ≤ chiBound u s
  constructor
  --> ⊢ LOWER ≤ value
  · linarith only [l0, D.lower _ (by linarith [b 0 1 (by linarith) (by linarith)]) l1]
  --> ⊢ value ≤ UPPER
  · exact (D.upper _ (by linarith [b 1 (-1) (by linarith) (by linarith)]) u1).trans u0

theorem lower (F : Facts) : Lower LOWER := (bounds F).1

theorem upper (F : Facts) : Upper UPPER := (bounds F).2

end

end Gen1
end

section -- Gen1.Lower
end

section -- Gen1.Upper
end

section -- Gen2.Weight
/-! INTERFACE with helper6, who proves `Prior`. -/
namespace Gen2
open Finset Fock

noncomputable section

/-- The model at zero field, normalised so that `L M = 1`.  `exp F ≈ 2.058`. -/
def bare (lam g : ℕ → ℝ) (M : ℕ) : Model := ⟨lam, g, 0, 0, Ising.pres (Ising.Jsum (range M) (fun k => g k ^ 2) lam) 0⟩

/-- `Γ(θ)` on `k` modes. -/
def gam (θ : ℕ → ℝ) (d : ℕ) : ℕ → Form
  | 0 => dot d 0
  | k + 1 => ∑ n ∈ range (d + 1), θ k ^ n • (gam θ d k).compl₁₂ (sl n) (sl n)

/-- `∑ j ≤ k, w j * Γ(θ on the modes below j)`. -/
def exits (θ w : ℕ → ℝ) (d : ℕ) : ℕ → Form
  | 0 => w 0 • dot d 0
  | k + 1 => ∑ n ∈ range (d + 1), (exits θ w d k).compl₁₂ (sl n) (sl n) + w (k + 1) • gam θ d (k + 1)

def weight (θ w : ℕ → ℝ) (c : ℕ → ℕ → ℕ → ℝ) (d k b : ℕ) : Form := c k b 0 • exits θ w d k + c k b 1 • gam θ d k

/-- Any positive `D` will do.  `Λ` should be within about `10⁻¹¹` of `exp F`. -/
structure Prior (X : Model) (M : ℕ) (P : Block.Plan) (θ w : ℕ → ℝ) (c : ℕ → ℕ → ℕ → ℝ) (Λ : ℝ) : Prop where
  inputs : ∀ᶠ d in .atTop, P.Inputs X M d (weight θ w c d)
  hardy : ∃ D, X.Hardy D M ∧ ∀ k < M, 0 < D k
  norm : Real.exp X.F ≤ Λ

end

end Gen2
end

section -- Sketch.Quad
/-! Nonnegative quadratic forms. -/
open Finset

variable {E E' ι : Type*} [AddCommGroup E] [Module ℝ E] [AddCommGroup E'] [Module ℝ E'] {Q Q' : E → ℝ} {a : ℝ}

structure Quad (Q : E → ℝ) : Prop where
  nonneg (v) : 0 ≤ Q v
  quad (s t : ℝ) (u v) : Q (s • u + t • v) = s ^ 2 * Q u + t ^ 2 * Q v + s * t * (Q (u + v) - Q u - Q v)

namespace Quad

theorem of_form (B : E →ₗ[ℝ] E →ₗ[ℝ] ℝ) (h : ∀ v, 0 ≤ B v v) : Quad fun v => B v v := ⟨h, fun _ _ _ _ => by simp; /-> ⊢ x✝³ * (x✝³ * (B x✝¹) x✝¹ + x✝² * (B x✝¹) x✝) + x✝² * (x✝³ * (B x✝) x✝¹ + x✝² * (B x✝) x✝) = x✝³ ^ 2 * (B x✝¹) x✝¹ + x✝² ^ 2 * (B x✝) x✝ + x✝³ * x✝² * ((B x✝¹) x✝¹ + (B x✝¹) x✝ + ((B x✝) x✝¹ + (B x✝) x✝) - (B x✝¹) x✝¹ - (B x✝) x✝) -/ ring⟩

theorem sq : Quad fun x : ℝ => x ^ 2 := ⟨sq_nonneg, fun _ _ _ _ => by simp; /-> ⊢ (x✝³ * x✝¹ + x✝² * x✝) ^ 2 = x✝³ ^ 2 * x✝¹ ^ 2 + x✝² ^ 2 * x✝ ^ 2 + x✝³ * x✝² * ((x✝¹ + x✝) ^ 2 - x✝¹ ^ 2 - x✝ ^ 2) -/ ring⟩

theorem null : Quad fun _ : E => 0 := ⟨by simp, by simp⟩

theorem sum {s : Finset ι} {Q : ι → E → ℝ} (h : ∀ i ∈ s, Quad (Q i)) : Quad fun v => ∑ i ∈ s, Q i v :=
  ⟨fun v => sum_nonneg fun i hi => (h i hi).1 v, fun _ _ _ _ => by
    --> ⊢ ∑ i ∈ s, Q i (x✝³ • x✝¹ + x✝² • x✝) = x✝³ ^ 2 * ∑ i ∈ s, Q i x✝¹ + x✝² ^ 2 * ∑ i ∈ s, Q i x✝ + x✝³ * x✝² * (∑ i ∈ s, Q i (x✝¹ + x✝) - ∑ i ∈ s, Q i x✝¹ - ∑ i ∈ s, Q i x✝)
    simp only [← sum_sub_distrib, mul_sum, ← sum_add_distrib]; /-> ⊢ ∑ i ∈ s, Q i (x✝³ • x✝¹ + x✝² • x✝) = ∑ x ∈ s, (x✝³ ^ 2 * Q x x✝¹ + x✝² ^ 2 * Q x x✝ + x✝³ * x✝² * (Q x (x✝¹ + x✝) - Q x x✝¹ - Q x x✝)) -/ exact sum_congr rfl fun i hi => (h i hi).2 ..⟩

variable (h : Quad Q)
include h

theorem add (h' : Quad Q') : Quad fun v => Q v + Q' v := ⟨fun v => add_nonneg (h.1 v) (h'.1 v), fun _ _ _ _ => by rw [h.2, h'.2]; /-> ⊢ x✝³ ^ 2 * Q x✝¹ + x✝² ^ 2 * Q x✝ + x✝³ * x✝² * (Q (x✝¹ + x✝) - Q x✝¹ - Q x✝) + (x✝³ ^ 2 * Q' x✝¹ + x✝² ^ 2 * Q' x✝ + x✝³ * x✝² * (Q' (x✝¹ + x✝) - Q' x✝¹ - Q' x✝)) = x✝³ ^ 2 * (Q x✝¹ + Q' x✝¹) + x✝² ^ 2 * (Q x✝ + Q' x✝) + x✝³ * x✝² * (Q (x✝¹ + x✝) + Q' (x✝¹ + x✝) - (Q x✝¹ + Q' x✝¹) - (Q x✝ + Q' x✝)) -/ ring⟩

theorem mul (a0 : 0 ≤ a) : Quad (a * Q ·) := ⟨fun v => mul_nonneg a0 (h.1 v), fun _ _ _ _ => by rw [h.2]; /-> ⊢ a * (x✝³ ^ 2 * Q x✝¹ + x✝² ^ 2 * Q x✝ + x✝³ * x✝² * (Q (x✝¹ + x✝) - Q x✝¹ - Q x✝)) = x✝³ ^ 2 * (a * Q x✝¹) + x✝² ^ 2 * (a * Q x✝) + x✝³ * x✝² * (a * Q (x✝¹ + x✝) - a * Q x✝¹ - a * Q x✝) -/ ring⟩

theorem ite (h' : Quad Q') (c : Prop) [Decidable c] : Quad fun v => if c then Q v else Q' v := by split_ifs <;> assumption

theorem comp (f : E' → E) (e : ∀ (s t : ℝ) u v, f (s • u + t • v) = s • f u + t • f v) : Quad fun v => Q (f v) :=
  ⟨fun _ => h.1 _, fun _ _ u v => by rw [e, h.2, show f (u + v) = f u + f v by simpa using e 1 1 u v]⟩

theorem smul (s : ℝ) (u) : Q (s • u) = s ^ 2 * Q u := by simpa using h.quad s 0 u u

theorem zero : Q 0 = 0 := by simpa using h.smul 0 0

theorem add_smul (t : ℝ) (u v) : Q (u + t • v) = Q u + t ^ 2 * Q v + t * (Q (u + v) - Q u - Q v) := by
  simpa using h.quad 1 t u v

theorem cross (u v) : (Q (u + v) - Q u - Q v) ^ 2 ≤ 4 * Q v * Q u :=
  sub_nonpos.1 (discrim_le_zero fun t => by linarith [h.add_smul t u v, h.nonneg (u + t • v)])

theorem add_le (a0 : 0 < a) (u v) : Q (u + v) ≤ (1 + a) * Q u + (1 + 1 / a) * Q v := by
  field_simp
  --> ⊢ Q (u + v) * a ≤ a * (1 + a) * Q u + (a + 1) * Q v
  linarith [h.quad a (-1) u v, h.nonneg (a • u + (-1 : ℝ) • v)]

theorem young (a0 : 0 < a) (y z) : Q y ≤ (1 + a) * Q z + (1 + 1 / a) * Q (y - z) := by simpa using h.add_le a0 z (y - z)

end Quad
end

section -- Gen2.Auto
/-! `Plan.Y` as an automaton.  Bond `k` carries vectors `y x i` on `k` modes.  The classes `x = 0, 1` have the weights `exits` and `gam`,
and the classes `2, 3` are two copies of the arguments of `Plan.Y`.  This file has the deterministic step, `Auto.Ok.part_le`. -/
namespace Gen2
open Finset Fock Block

noncomputable section

def nsq (d k : ℕ) (y : Vec) : ℝ := dot d k y y

variable {d k n x i o p t : ℕ} {y : Vec} {r v z : ℕ → Vec}

theorem quad_nsq : Quad (nsq d k) := .of_form _ (dot_nonneg d k)

theorem nsq_succ : nsq d (k + 1) y = ∑ n ∈ range (d + 1), nsq d k (sl n y) := dot_succ

theorem sum_grid {A : Type*} [AddCommMonoid A] (f : ℕ → A) (l q : ℕ) :
    ∑ j ∈ range (l * q), f j = ∑ m ∈ range l, ∑ β ∈ range q, f (m * q + β) := by
  induction l <;> simp [add_one_mul, sum_range_add, *]

theorem sum_div_mod {A : Type*} [AddCommMonoid A] (f : ℕ → ℕ → A) (l q : ℕ) :
    ∑ m ∈ range l, ∑ i ∈ range q, f m i = ∑ j ∈ range (l * q), f (j / q) (j % q) := by
  rw [sum_grid]
  --> ⊢ ∑ m ∈ range l, ∑ i ∈ range q, f m i = ∑ m ∈ range l, ∑ β ∈ range q, f ((m * q + β) / q) ((m * q + β) % q)
  refine sum_congr rfl fun m _ => sum_congr rfl fun i hi => ?_
  --> m : ℕ;  x✝ : m ∈ range l;  i : ℕ;  hi : i ∈ range q  ⊢ f m i = f ((m * q + i) / q) ((m * q + i) % q)
  rw [mem_range] at hi
  --> hi : i < q
  rw [Nat.mul_add_mod_of_lt hi, Nat.div_eq_of_lt_le (k := m) le_self_add (by linarith)]

theorem dot_psd {m} (h : PSD n m) (z : ℕ → Vec) : 0 ≤ ∑ a ∈ range n, ∑ b ∈ range n, m a b * dot d k (z b) (z a) := by
  induction k generalizing z with
  --> ⊢ 0 ≤ ∑ a ∈ range n, ∑ b ∈ range n, m a b * ((dot d 0) (z b)) (z a)
  | zero => exact (h (vac 0 <| z ·)).trans_eq (by congr! 2; rw [dot_zero]; /-> a✝¹ : x✝¹ ∈ range n;  a✝ : x✝ ∈ range n  ⊢ (vac 0) (z x✝¹) * m x✝¹ x✝ * (vac 0) (z x✝) = m x✝¹ x✝ * ((vac 0) (z x✝) * (vac 0) (z x✝¹)) -/ ring)
  --> ih : ∀ (z : ℕ → Vec), 0 ≤ ∑ a ∈ range n, ∑ b ∈ range n, m a b * ((dot d k) (z b)) (z a)
  --> ⊢ 0 ≤ ∑ a ∈ range n, ∑ b ∈ range n, m a b * ((dot d (k + 1)) (z b)) (z a)
  | succ k ih => simp only [dot_succ, mul_sum, sum_comm (t := range (d + 1))]; /-> ⊢ 0 ≤ ∑ y ∈ range (d + 1), ∑ x ∈ range n, ∑ x_1 ∈ range n, m x x_1 * ((dot d k) ((sl y) (z x_1))) ((sl y) (z x)) -/ exact sum_nonneg fun _ _ => ih _

theorem nsq_psd {C w : ℕ → ℝ} {g : ℕ → ℕ → ℝ} (h : PSD n fun a b => (if a = b then C a else 0) - ∑ p ∈ range p, w p * g p a * g p b)
    (z : ℕ → Vec) : ∑ p ∈ range p, w p * nsq d k (∑ a ∈ range n, g p a • z a) ≤ ∑ a ∈ range n, C a * nsq d k (z a) := by
  simpa +contextual [nsq, sub_mul, sum_mul, mul_sum, sum_comm (t := range p), mul_assoc, -mem_range] using dot_psd (d := d) (k := k) h z

/-- Site `k` keeps the levels `n < top k`.  Source `p` of class `x` at level `n` is scattered to the `q` vectors of class `t` that have
its parity, with the factor `coef k n x p t`.  The inflation `σ k n` pays for rounding, and `C k` bounds `Y k` a priori. -/
structure Auto where
  P : Plan
  (M q : ℕ)
  δ : ℝ
  top : ℕ → ℕ
  rowPar : (k o p : ℕ) → ℕ
  (θ w : ℕ → ℝ)
  c : (k b t : ℕ) → ℝ
  coef : (k n x p t : ℕ) → ℝ
  (σ C : ℕ → ℕ → ℝ)

def org (x i : ℕ) : ℕ := if x < 2 then i + x else 0

namespace Auto
section
variable (S : Auto) (d k n x i t : ℕ)

def size : ℕ := if x < 2 then S.q * 2 else S.P.N k

def count : ℕ := if x < 2 then S.q * 2 else if n = 0 ∨ 4 ≤ n then (S.P.node k (min n 1)).rows else 0

def src (z : ℕ → Vec) (p : ℕ) : Vec := if x < 2 then sl n (z p) else (S.P.node k (min n 1)).row z n p

def par : ℕ := n + if x < 2 then i else S.rowPar k (min n 1) i

def flow : ℝ := if t = 0 then (if x = 0 then 1 else 0) else (if x = 0 then S.w (k + 1) else 1) * S.θ k ^ n

def need : ℝ := if x < 2 then (if n = 0 ∧ x = t then 0 else S.flow k n x t)
  else if i < S.P.kept k (min n 1) then 0 else S.c k ((S.P.node k (min n 1)).grp i) t

def cap : ℝ := if x = 0 then ∑ j ∈ range (k + 1), S.w j else if x = 1 then 1 else S.C k i

def infl : ℝ := S.σ k (if x < 2 then n else 0)

def sens : ℝ := (1 + 1 / S.infl k n x) * if x = 1 then S.θ k ^ n else S.cap (k + 1) x i

def gain : ℝ := S.q * (1 - S.δ) ^ (2 - (org x i + S.par k n x i + t) % 2) * S.coef k n x i t ^ 2

def rowCap (o p : ℕ) : ℝ := if p < S.P.kept k o then S.C k p else ∑ t ∈ range 2, S.c k ((S.P.node k o).grp p) t * S.cap k t 0

def NodeOk (o : ℕ) : Prop :=
  let G := S.P.node k o
  let N := S.P.N (k + 1)
  G.rows ≤ 256 ∧ (∀ p < G.rows, (∀ t < 2, 0 ≤ S.c k (G.grp p) t) ∧ ∀ s < G.cnt p, G.lev p s < 4 - 3 * o ∧ G.src p s < N) ∧
    PSD ((4 - 3 * o) * N) fun a b => (if a = b then S.C (k + 1) (a % N) else 0) -
      ∑ p ∈ range G.rows, S.rowCap k o p * G.dense p (a / N) (a % N) * G.dense p (b / N) (b % N)

structure Ok : Prop where
  w : ∀ k < S.M + 1, 0 ≤ S.w k ∧ ∀ i < S.P.N k, 0 ≤ S.C k i
  θ : ∀ k < S.M, 0 ≤ S.θ k ∧ S.θ k ≤ 1
  top : ∀ k < S.M, 4 ≤ S.top k ∧ S.top k ≤ 64 ∧ ∀ n < S.top k + 1, 0 < S.σ k n
  node : ∀ k < S.M, S.P.N k ≤ (S.P.node k 0).rows ∧ ∀ o < 2, S.NodeOk k o
  gain : ∀ k < S.M, ∀ n < S.top k, ∀ x < 4, ∀ p < S.count k n x, ∀ t < 2, (1 + S.infl k n x) * S.need k n x p t ≤ S.gain k n x p t
  q : S.q ≤ 128

def F (y : Vec) : ℝ := (if x = 0 then exits S.θ S.w d k else gam S.θ d k) y y

abbrev Y := S.P.Y (weight S.θ S.w S.c d) d k

def part (ℓ : Bool) (v : ℕ → Vec) : ℝ :=
  if x < 2 then ∑ i ∈ range (S.q * 2) with (org x i).bodd = ℓ, S.F d k x (v i) else if ℓ then 0 else S.Y d k v

def cost (y : Vec) : ℝ := ∑ n ∈ range (d + 1), S.sens k (min n (S.top k)) x i * nsq d k (sl n y)

end

variable {S : Auto}

theorem F_succ : S.F d (k + 1) x y = ∑ n ∈ range (d + 1), ∑ t ∈ range 2, S.flow k n x t * S.F d k t (sl n y) := by
  by_cases h : x = 0 <;> simp [F, flow, exits, gam, h, sum_range_succ _ 1, sum_add_distrib, mul_sum, mul_assoc]

theorem weight_eq : weight S.θ S.w S.c d k p y y = ∑ t ∈ range 2, S.c k p t * S.F d k t y := by simp [weight, F, sum_range_succ]

theorem Y_succ (hd : 4 ≤ d + 1) (hx : ¬x < 2) : S.Y d (k + 1) r = S.Y d k (S.src k 0 x r) +
    ∑ n ∈ range (d + 1), ∑ p ∈ range (S.count k n x), ∑ t ∈ range 2, S.need k n x p t * S.F d k t (S.src k n x r p) := by
  rw [Y, Plan.Y, add_assoc, ← sum_range_add_sum_Ico _ hd]
  unfold src
  refine congrArg₂ _ (by simp [hx]) (congrArg₂ _ ?_ (sum_congr rfl fun n hn => ?_))
  --> ⊢ (S.P.node k 0).cost (weight S.θ S.w S.c d k) (S.P.N k) ((S.P.node k 0).row r 0) = ∑ k_1 ∈ range 4, ∑ p ∈ range (S.count k k_1 x), ∑ t ∈ range 2, S.need k k_1 x p t * S.F d k t (if x < 2 then (sl k_1) (r p) else (S.P.node k (min k_1 1)).row r k_1 p)
  · simp [show range 4 = {0, 1, 2, 3} from rfl, count, hx, need, Plan.kept, Node.cost, weight_eq]
  --> n : ℕ;  hn : n ∈ Ico 4 (d + 1)
  --> ⊢ (S.P.node k 1).cost (weight S.θ S.w S.c d k) 0 ((S.P.node k 1).row r n) = ∑ p ∈ range (S.count k n x), ∑ t ∈ range 2, S.need k n x p t * S.F d k t (if x < 2 then (sl n) (r p) else (S.P.node k (min n 1)).row r n p)
  · simp [count, hx, need, Plan.kept, Node.cost, weight_eq, (mem_Ico.1 hn).1, show min n 1 = 1 by grind]

theorem row_lin (G : Node) (s t : ℝ) (u v) : G.row (s • u + t • v) n p = s • G.row u n p + t • G.row v n p := by
  simp [Node.row, sum_add_distrib, smul_sum, smul_comm (G.val ..)]

namespace Ok
variable (H : S.Ok)
include H

theorem flow_nonneg (hk : k < S.M) : 0 ≤ S.flow k n x t := by
  have := (H.θ k hk).1; have := (H.w (k + 1) (by omega)).1; unfold flow; /-> this✝ : 0 ≤ S.θ k;  this : 0 ≤ S.w (k + 1)  ⊢ 0 ≤ if t = 0 then if x = 0 then 1 else 0 else (if x = 0 then S.w (k + 1) else 1) * S.θ k ^ n -/ positivity

theorem infl_pos (hk : k < S.M) (hn : n ≤ S.top k) : 0 < S.infl k n x := (H.top k hk).2.2 _ (by grind)

theorem cap_nonneg (hk : k ≤ S.M) (hi : x < 2 ∨ i < S.size k x) : 0 ≤ S.cap k x i := by
  unfold cap; split_ifs
  --> h✝ : x = 0  ⊢ 0 ≤ ∑ j ∈ range (k + 1), S.w j
  exacts [sum_nonneg fun j hj => (H.w j (by grind)).1, zero_le_one, (H.w k (by omega)).2 i (by grind [size])]

theorem quad_F (hk : k ≤ S.M) : Quad (S.F d k x) := .of_form _ fun y => by
  --> ⊢ 0 ≤ ((if x = 0 then exits S.θ S.w d k else gam S.θ d k) y) y
  induction k generalizing x y with
  --> hk : 0 ≤ S.M  ⊢ 0 ≤ ((if x = 0 then exits S.θ S.w d 0 else gam S.θ d 0) y) y
  | zero => split_ifs; /-> h✝ : x = 0  ⊢ 0 ≤ ((exits S.θ S.w d 0) y) y -/ exacts [mul_nonneg (H.w 0 (by omega)).1 (dot_nonneg d 0 y), dot_nonneg d 0 y]
  --> ih : ∀ {x : ℕ}, k ≤ S.M → ∀ (y : Vec), 0 ≤ ((if x = 0 then exits S.θ S.w d k else gam S.θ d k) y) y
  --> hk : k + 1 ≤ S.M  ⊢ 0 ≤ ((if x = 0 then exits S.θ S.w d (k + 1) else gam S.θ d (k + 1)) y) y
  | succ k ih => exact F_succ.ge.trans' (sum_nonneg fun _ _ => sum_nonneg fun _ _ => mul_nonneg (H.flow_nonneg hk) (ih (by omega) _))

theorem flow_cap (hk : k < S.M) (hx : x < 2) (hn : p ≤ n) :
    ∑ t ∈ range 2, S.flow k n x t * S.cap k t 0 ≤ if x = 1 then S.θ k ^ p else S.cap (k + 1) x i := by
  obtain ⟨a, b⟩ := H.θ k hk
  --> a : 0 ≤ S.θ k;  b : S.θ k ≤ 1
  interval_cases x <;> simp [sum_range_succ, flow, cap]
  --> hx : 0 < 2  ⊢ S.w (k + 1) * S.θ k ^ n ≤ S.w (k + 1)
  exacts [mul_le_of_le_one_right (H.w _ (by omega)).1 (pow_le_one₀ a b), pow_le_pow_of_le_one a b hn]

theorem F_le (hk : k ≤ S.M) (hx : x < 2) : S.F d k x y ≤ S.cap k x i * nsq d k y := by
  induction k generalizing x y i with
  --> hk : 0 ≤ S.M  ⊢ S.F d 0 x y ≤ S.cap 0 x i * nsq d 0 y
  | zero => interval_cases x <;> simp [F, cap, nsq, exits, gam]
  | succ k ih =>
    --> ih : ∀ {x i : ℕ} {y : Vec}, k ≤ S.M → x < 2 → S.F d k x y ≤ S.cap k x i * nsq d k y;  hk : k + 1 ≤ S.M
    --> ⊢ S.F d (k + 1) x y ≤ S.cap (k + 1) x i * nsq d (k + 1) y
    rw [F_succ, nsq_succ, mul_sum]
    --> ⊢ ∑ n ∈ range (d + 1), ∑ t ∈ range 2, S.flow k n x t * S.F d k t ((sl n) y) ≤ ∑ i_1 ∈ range (d + 1), S.cap (k + 1) x i * nsq d k ((sl i_1) y)
    gcongr with n
    --> n : ℕ;  a✝ : n ∈ range (d + 1)
    --> ⊢ ∑ t ∈ range 2, S.flow k n x t * S.F d k t ((sl n) y) ≤ S.cap (k + 1) x i * nsq d k ((sl n) y)
    refine le_trans ?_ (mul_le_mul_of_nonneg_right ((H.flow_cap (i := i) hk hx n.zero_le).trans (by grind [cap])) (quad_nsq.1 _))
    --> ⊢ … ≤ (∑ t ∈ range 2, S.flow k n x t * S.cap k t 0) * nsq d k ((sl n) y)
    simp only [sum_mul, mul_assoc]
    --> ⊢ … ≤ ∑ x_1 ∈ range 2, S.flow k n x x_1 * (S.cap k x_1 0 * nsq d k ((sl n) y))
    exact sum_le_sum fun t ht => mul_le_mul_of_nonneg_left (ih (by omega) (mem_range.1 ht)) (H.flow_nonneg hk)

theorem row_eq (hk : k < S.M) (ho : o < 2) (hp : p < (S.P.node k o).rows) : (S.P.node k o).row r n p =
    ∑ m ∈ range (4 - 3 * o), ∑ i ∈ range (S.P.N (k + 1)), (S.P.node k o).dense p m i • sl (n + m) (r i) := by
  simp only [Node.dense, sum_smul, sum_comm (t := range (Node.cnt ..))]
  --> ⊢ (S.P.node k o).row r n p = ∑ y ∈ range ((S.P.node k o).cnt p), ∑ x ∈ range (4 - 3 * o), ∑ x_1 ∈ range (S.P.N (k + 1)), (if (S.P.node k o).lev p y = x ∧ (S.P.node k o).src p y = x_1 then (S.P.node k o).val p y else 0) • (sl (n + x)) (r x_1)
  exact sum_congr rfl fun s hs => by simp [ite_and, (((H.node k hk).2 o ho).2.1 p hp).2 s (mem_range.1 hs)]

theorem quad_cost (hk : k < S.M) (ho : o < 2) : Quad fun r => (S.P.node k o).cost (weight S.θ S.w S.c d k) i ((S.P.node k o).row r n) := by
  simp only [Node.cost, weight_eq]
  --> ⊢ Quad fun r => ∑ x ∈ range (S.P.node k o).rows, if x < i then 0 else ∑ t ∈ range 2, S.c k ((S.P.node k o).grp x) t * S.F d k t ((S.P.node k o).row r n x)
  exact .sum fun p hp => .ite .null (.sum fun t ht => ((H.quad_F hk.le).comp _ (row_lin _)).mul
    ((((H.node k hk).2 o ho).2.1 p (mem_range.1 hp)).1 t (mem_range.1 ht))) _

theorem quad_Y (hk : k ≤ S.M) : Quad (S.Y d k) := by
  induction k with
  --> hk : 0 ≤ S.M  ⊢ Quad (S.Y d 0)
  | zero => exact .null
  | succ k ih =>
    --> ih : k ≤ S.M → Quad (S.Y d k);  hk : k + 1 ≤ S.M  ⊢ Quad (S.Y d (k + 1))
    exact (((ih (by omega)).comp _ fun _ _ _ _ => funext fun _ => row_lin ..).add (H.quad_cost hk two_pos)).add
      (.sum fun _ _ => H.quad_cost hk one_lt_two)

theorem cost_le (hk : k < S.M) (ho : o < 2) : ∑ p ∈ range (S.P.kept k o), S.C k p * nsq d k ((S.P.node k o).row r n p) +
    (S.P.node k o).cost (weight S.θ S.w S.c d k) (S.P.kept k o) ((S.P.node k o).row r n) ≤
      ∑ m ∈ range (4 - 3 * o), ∑ i ∈ range (S.P.N (k + 1)), S.C (k + 1) i * nsq d k (sl (n + m) (r i)) := by
  obtain ⟨a, h⟩ := H.node k hk
  --> a : S.P.N k ≤ (S.P.node k 0).rows;  h : ∀ o < 2, S.NodeOk k o
  obtain ⟨-, c, h⟩ := h o ho
  --> c : ∀ p < (S.P.node k o).rows, (∀ t < 2, 0 ≤ S.c k ((S.P.node k o).grp p) t) ∧ ∀ s < (S.P.node k o).cnt p, (S.P.node k o).lev p s < 4 - 3 * o ∧ (S.P.node k o).src p s < S.P.N (k + 1)
  --> h : PSD ((4 - 3 * o) * S.P.N (k + 1)) fun a b => (if a = b then S.C (k + 1) (a % S.P.N (k + 1)) else 0) - ∑ p ∈ range (S.P.node k o).rows, S.rowCap k o p * (S.P.node k o).dense p (a / S.P.N (k + 1)) (a % S.P.N (k + 1)) * (S.P.node k o).dense p (b / S.P.N (k + 1)) (b % S.P.N (k + 1))
  rw [sum_div_mod, show range (S.P.kept k o) = {p ∈ range (S.P.node k o).rows | p < S.P.kept k o} by clear * - a; grind [Plan.kept],
    sum_filter, Node.cost, ← sum_add_distrib]
  --> ⊢ ∑ x ∈ range (S.P.node k o).rows, ((if x < S.P.kept k o then S.C k x * nsq d k ((S.P.node k o).row r n x) else 0) + if x < S.P.kept k o then 0 else ((weight S.θ S.w S.c d k ((S.P.node k o).grp x)) ((S.P.node k o).row r n x)) ((S.P.node k o).row r n x)) ≤ ∑ j ∈ range ((4 - 3 * o) * S.P.N (k + 1)), S.C (k + 1) (j % S.P.N (k + 1)) * nsq d k ((sl (n + j / S.P.N (k + 1))) (r (j % S.P.N (k + 1))))
  refine (sum_le_sum fun p hp => ?_).trans (nsq_psd h _)
  --> p : ℕ;  hp : p ∈ range (S.P.node k o).rows
  --> ⊢ ((if p < S.P.kept k o then S.C k p * nsq d k ((S.P.node k o).row r n p) else 0) + if p < S.P.kept k o then 0 else ((weight S.θ S.w S.c d k ((S.P.node k o).grp p)) ((S.P.node k o).row r n p)) ((S.P.node k o).row r n p)) ≤ S.rowCap k o p * nsq d k (∑ a ∈ range ((4 - 3 * o) * S.P.N (k + 1)), (S.P.node k o).dense p (a / S.P.N (k + 1)) (a % S.P.N (k + 1)) • (sl (n + a / S.P.N (k + 1))) (r (a % S.P.N (k + 1))))
  rw [mem_range] at hp
  --> hp : p < (S.P.node k o).rows
  rw [H.row_eq hk ho hp, sum_div_mod, rowCap, weight_eq]
  split_ifs <;> simp only [add_zero, zero_add, le_rfl, sum_mul, mul_assoc]
  --> h✝ : ¬p < S.P.kept k o  ⊢ (long)
  exact sum_le_sum fun t ht => mul_le_mul_of_nonneg_left (H.F_le hk.le (mem_range.1 ht)) ((c p hp).1 t (mem_range.1 ht))

theorem Y_le (hd : 4 ≤ d + 1) (hk : k ≤ S.M) : S.Y d k r ≤ ∑ i ∈ range (S.P.N k), S.C k i * nsq d k (r i) := by
  induction k generalizing r with
  --> hk : 0 ≤ S.M  ⊢ S.Y d 0 r ≤ ∑ i ∈ range (S.P.N 0), S.C 0 i * nsq d 0 (r i)
  | zero => exact sum_nonneg fun i hi => mul_nonneg ((H.w 0 (by omega)).2 i (mem_range.1 hi)) (quad_nsq.1 _)
  | succ k ih =>
    --> ih : ∀ {r : ℕ → Vec}, k ≤ S.M → S.Y d k r ≤ ∑ i ∈ range (S.P.N k), S.C k i * nsq d k (r i)
    --> hk : k + 1 ≤ S.M
    --> ⊢ S.Y d (k + 1) r ≤ ∑ i ∈ range (S.P.N (k + 1)), S.C (k + 1) i * nsq d (k + 1) (r i)
    simp only [nsq_succ, mul_sum]
    --> ⊢ S.Y d (k + 1) r ≤ ∑ x ∈ range (S.P.N (k + 1)), ∑ i ∈ range (d + 1), S.C (k + 1) x * nsq d k ((sl i) (r x))
    rw [sum_comm, ← sum_range_add_sum_Ico _ hd]
    --> ⊢ S.Y d (k + 1) r ≤ ∑ k_1 ∈ range 4, ∑ x ∈ range (S.P.N (k + 1)), S.C (k + 1) x * nsq d k ((sl k_1) (r x)) + ∑ k_1 ∈ Ico 4 (d + 1), ∑ x ∈ range (S.P.N (k + 1)), S.C (k + 1) x * nsq d k ((sl k_1) (r x))
    exact add_le_add ((add_le_add_left (ih (by omega)) _).trans (by simpa [Plan.kept] using H.cost_le (n := 0) hk two_pos))
      (sum_le_sum fun n _ => by simpa [Plan.kept] using H.cost_le hk one_lt_two)

theorem part_nonneg (hk : k ≤ S.M) (ℓ) : 0 ≤ S.part d k x ℓ v :=
  ite_nonneg (sum_nonneg fun _ _ => (H.quad_F hk).1 _) (ite_nonneg le_rfl ((H.quad_Y hk).1 _))

theorem sens_nonneg (hk : k < S.M) (hn : n ≤ S.top k) (hi : i < S.size (k + 1) x) : 0 ≤ S.sens k n x i := by
  have := H.infl_pos (x := x) hk hn; have := H.cap_nonneg hk (.inr hi); have := (H.θ k hk).1; unfold sens; /-> this✝¹ : 0 < S.infl k n x;  this✝ : 0 ≤ S.cap k.succ x i;  this : 0 ≤ S.θ k  ⊢ 0 ≤ (1 + 1 / S.infl k n x) * if x = 1 then S.θ k ^ n else S.cap (k + 1) x i -/ positivity

theorem quad_err (hk : k < S.M) (hi : i < S.size (k + 1) x) : Quad (S.cost d k x i) :=
  .sum fun n _ => (quad_nsq.comp _ (by simp)).mul (H.sens_nonneg hk (min_le_right ..) hi)

theorem part_le (hd : 4 ≤ d + 1) (hk : k < S.M) (ℓ) (v z) : S.part d (k + 1) x ℓ v ≤ (1 + S.σ k 0) * S.part d k x ℓ (S.src k 0 x z) +
    ∑ n ∈ range (d + 1), ∑ p ∈ range (S.count k n x) with (org x p).bodd = ℓ, ∑ t ∈ range 2,
      (1 + S.infl k (min n (S.top k)) x) * S.need k n x p t * S.F d k t (S.src k n x z p) +
    ∑ i ∈ range (S.size (k + 1) x) with (org x i).bodd = ℓ, S.cost d k x i (v i - z i) := by
  by_cases hx : x < 2
  --> hx : x < 2
  · simp only [part, count, size, src, need, hx, if_true]
    rw [sum_comm, mul_sum, ← sum_add_distrib, ← sum_add_distrib]
    --> ⊢ ∑ i ∈ range (S.q * 2) with (org x i).bodd = ℓ, S.F d (k + 1) x (v i) ≤ ∑ x_1 ∈ range (S.q * 2) with (org x x_1).bodd = ℓ, ((1 + S.σ k 0) * S.F d k x ((sl 0) (z x_1)) + ∑ x_2 ∈ range (d + 1), ∑ x_3 ∈ range 2, ((1 + S.infl k (min x_2 (S.top k)) x) * if x_2 = 0 ∧ x = x_3 then 0 else S.flow k x_2 x x_3) * S.F d k x_3 ((sl x_2) (z x_1)) + S.cost d k x x_1 (v x_1 - z x_1))
    gcongr with i
    --> i : ℕ;  a✝ : i ∈ {i ∈ range (S.q * 2) | (org x i).bodd = ℓ}
    --> ⊢ S.F d (k + 1) x (v i) ≤ (1 + S.σ k 0) * S.F d k x ((sl 0) (z i)) + ∑ x_1 ∈ range (d + 1), ∑ x_2 ∈ range 2, ((1 + S.infl k (min x_1 (S.top k)) x) * if x_1 = 0 ∧ x = x_2 then 0 else S.flow k x_1 x x_2) * S.F d k x_2 ((sl x_1) (z i)) + S.cost d k x i (v i - z i)
    rw [F_succ, cost, show (1 + S.σ k 0) * _ = ∑ n ∈ range (d + 1), ∑ t ∈ range 2,
      (1 + S.infl k (min n (S.top k)) x) * (if n = 0 ∧ x = t then S.flow k n x t else 0) * S.F d k t (sl n (z i)) from ?e]
    case e => simp [ite_and, hx, infl]; /-> ⊢ 1 + S.σ k 0 = (1 + S.σ k 0) * S.flow k 0 x x ∨ S.F d k x ((sl 0) (z i)) = 0 -/ simp +contextual [flow]
    --> ⊢ ∑ n ∈ range (d + 1), ∑ t ∈ range 2, S.flow k n x t * S.F d k t ((sl n) (v i)) ≤ ∑ n ∈ range (d + 1), ∑ t ∈ range 2, ((1 + S.infl k (min n (S.top k)) x) * if n = 0 ∧ x = t then S.flow k n x t else 0) * S.F d k t ((sl n) (z i)) + … + ∑ n ∈ range (d + 1), S.sens k (min n (S.top k)) x i * nsq d k ((sl n) (v i - z i))
    simp only [← sum_add_distrib, ← add_mul, ← mul_add, ite_add_ite, add_zero, zero_add, ite_self]
    --> ⊢ … ≤ ∑ x_1 ∈ range (d + 1), (∑ x_2 ∈ range 2, … * S.flow k x_1 x x_2 * S.F d k x_2 ((sl x_1) (z i)) + S.sens k (min x_1 (S.top k)) x i * nsq d k ((sl x_1) (v i - z i)))
    gcongr with n
    --> n : ℕ;  a✝ : n ∈ range (d + 1)
    --> ⊢ … ≤ ∑ x_1 ∈ range 2, (1 + S.infl k (min n (S.top k)) x) * S.flow k n x x_1 * S.F d k x_1 ((sl n) (z i)) + S.sens k (min n (S.top k)) x i * nsq d k ((sl n) (v i - z i))
    have s := H.infl_pos (x := x) hk (min_le_right n _)
    --> s : 0 < S.infl k (min n (S.top k)) x
    have := quad_nsq (d := d) (k := k).1 (sl n (v i) - sl n (z i))
    --> this : 0 ≤ nsq d k ((sl n) (v i) - (sl n) (z i))
    refine ((Quad.sum fun t _ => (H.quad_F hk.le).mul (H.flow_nonneg hk)).young s _ (sl n (z i))).trans ?_
    --> ⊢ (1 + S.infl k (min n (S.top k)) x) * ∑ i_1 ∈ range 2, S.flow k n x i_1 * S.F d k i_1 ((sl n) (z i)) + (1 + 1 / S.infl k (min n (S.top k)) x) * ∑ i_1 ∈ range 2, S.flow k n x i_1 * S.F d k i_1 ((sl n) (v i) - (sl n) (z i)) ≤ …
    grw [sens, map_sub, ← H.flow_cap hk hx (min_le_left ..)]
    --> ⊢ … ≤ … + ((1 + 1 / S.infl k (min n (S.top k)) x) * ∑ t ∈ range 2, S.flow k n x t * S.cap k t 0) * nsq d k ((sl n) (v i) - (sl n) (z i))
    simp only [mul_assoc, ← mul_sum, sum_mul]
    --> ⊢ … ≤ (1 + S.infl k (min n (S.top k)) x) * ∑ i_1 ∈ range 2, S.flow k n x i_1 * S.F d k i_1 ((sl n) (z i)) + … * ∑ x_1 ∈ range 2, S.flow k n x x_1 * (S.cap k x_1 0 * …)
    gcongr with t ht
    --> t : ℕ;  ht : t ∈ range 2  ⊢ 0 ≤ S.flow k n x t
    exacts [H.flow_nonneg hk, H.F_le hk.le (mem_range.1 ht)]
  --> hx : ¬x < 2
  obtain _ | _ := ℓ; swap; /-> ⊢ S.part d (k + 1) x true v ≤ (1 + S.σ k 0) * S.part d k x true (S.src k 0 x z) + ∑ n ∈ range (d + 1), ∑ p ∈ range (S.count k n x) with (org x p).bodd = true, … + ∑ i ∈ range (S.size (k + 1) x) with (org x i).bodd = true, S.cost d k x i (v i - z i) -/ · simp [part, org, hx]
  --> ⊢ S.part d (k + 1) x false v ≤ (1 + S.σ k 0) * S.part d k x false (S.src k 0 x z) + ∑ n ∈ range (d + 1), ∑ p ∈ range (S.count k n x) with (org x p).bodd = false, … + ∑ i ∈ range (S.size (k + 1) x) with (org x i).bodd = false, S.cost d k x i (v i - z i)
  have s := (H.top k hk).2.2 0 (by omega)
  --> s : 0 < S.σ k 0
  grw [part, if_neg hx, if_neg (by simp), (H.quad_Y hk).young s v z, H.Y_le hd hk (r := v - z), Y_succ hd hx]
  --> ⊢ (1 + S.σ k 0) * (S.Y d k (S.src k 0 x z) + ∑ n ∈ range (d + 1), ∑ p ∈ range (S.count k n x), ∑ t ∈ range 2, S.need k n x p t * S.F d k t (S.src k n x z p)) + (1 + 1 / S.σ k 0) * ∑ i ∈ range (S.P.N k.succ), S.C k.succ i * nsq d k.succ ((v - z) i) ≤ …
  simp [part, org, hx, size, infl, cost, sens, cap, show x ≠ 0 ∧ x ≠ 1 by omega, mul_add, mul_sum, mul_assoc, nsq_succ]

end Ok
end Auto

end

end Gen2
end

section -- Jet.Taylor
/-! Second-order Taylor expansions at `0`, with a submultiplicative bound on the remainder. -/

/-- `ℝ[h] / h ^ 3`. -/
@[ext] structure Jet where
  (c0 c1 c2 : ℝ)

namespace Jet
open Finset Filter Topology

noncomputable section

@[simps] instance : Zero Jet := ⟨⟨0, 0, 0⟩⟩
@[simps] instance : One Jet := ⟨⟨1, 0, 0⟩⟩
@[simps] instance : Add Jet := ⟨fun a b => ⟨a.c0 + b.c0, a.c1 + b.c1, a.c2 + b.c2⟩⟩
@[simps] instance : Neg Jet := ⟨fun a => ⟨-a.c0, -a.c1, -a.c2⟩⟩
@[simps] instance : Mul Jet := ⟨fun a b => ⟨a.c0 * b.c0, a.c0 * b.c1 + a.c1 * b.c0, a.c0 * b.c2 + a.c1 * b.c1 + a.c2 * b.c0⟩⟩

instance : CommRing Jet := by apply CommRing.ofMinimalAxioms <;> intros <;> ext <;> simp <;> ring

@[simps] def C : ℝ →+* Jet where
  toFun r := ⟨r, 0, 0⟩
  map_one' := rfl
  map_zero' := rfl
  map_mul' _ _ := by ext <;> simp
  map_add' _ _ := by ext <;> simp

/-- `r * h`. -/
@[simps] def lin (r : ℝ) : Jet := ⟨0, r, 0⟩

@[simps] def jexp (a : Jet) : Jet := ⟨a.c0.exp, a.c0.exp * a.c1, a.c0.exp * (a.c2 + a.c1 ^ 2 / 2)⟩

def co (p : ℕ) (a : Jet) : ℝ := if p = 0 then a.c0 else if p = 1 then a.c1 else a.c2

def ev (h : ℝ) : Jet →+ ℝ := .mk' (fun a => a.c0 + a.c1 * h + a.c2 * h ^ 2) fun _ _ => by simp; /-> ⊢ x✝¹.c0 + x✝.c0 + (x✝¹.c1 + x✝.c1) * h + (x✝¹.c2 + x✝.c2) * h ^ 2 = x✝¹.c0 + x✝¹.c1 * h + x✝¹.c2 * h ^ 2 + (x✝.c0 + x✝.c1 * h + x✝.c2 * h ^ 2) -/ ring

def nm (η : ℝ) (a : Jet) : ℝ := |a.c0| + |a.c1| * |η| + |a.c2| * |η| ^ 2

variable {ι : Type*} {s : Finset ι} {a b : Jet} {c : ι → Jet} {f g : ℝ → ℝ} {F : ι → ℝ → ℝ} {A B h r η : ℝ} {E : ι → ℝ}

@[simp] theorem sub_c0 : (a - b).c0 = a.c0 - b.c0 := rfl
@[simp] theorem sub_c1 : (a - b).c1 = a.c1 - b.c1 := rfl
@[simp] theorem sub_c2 : (a - b).c2 = a.c2 - b.c2 := rfl
@[simp] theorem sum_c0 : (∑ i ∈ s, c i).c0 = ∑ i ∈ s, (c i).c0 := map_sum (AddMonoidHom.mk' c0 fun _ _ => rfl) _ _
@[simp] theorem sum_c1 : (∑ i ∈ s, c i).c1 = ∑ i ∈ s, (c i).c1 := map_sum (AddMonoidHom.mk' c1 fun _ _ => rfl) _ _
@[simp] theorem sum_c2 : (∑ i ∈ s, c i).c2 = ∑ i ∈ s, (c i).c2 := map_sum (AddMonoidHom.mk' c2 fun _ _ => rfl) _ _

theorem jexp_add (a b : Jet) : jexp (a + b) = jexp a * jexp b := by ext <;> simp [Real.exp_add] <;> ring

@[simp] theorem jexp_zero : jexp 0 = 1 := by ext <;> simp

theorem exists_inv (h : a.c0 ≠ 0) : ∃ b, a * b = 1 :=
  ⟨⟨1 / a.c0, -a.c1 / a.c0 ^ 2, (a.c1 ^ 2 - a.c0 * a.c2) / a.c0 ^ 3⟩, by ext <;> simp <;> field_simp <;> ring⟩

theorem nm_nonneg (η : ℝ) (a : Jet) : 0 ≤ nm η a := by unfold nm; /-> ⊢ 0 ≤ |a.c0| + |a.c1| * |η| + |a.c2| * |η| ^ 2 -/ positivity

theorem nm_one : nm 1 a = |a.c0| + |a.c1| + |a.c2| := by simp [nm]

@[simp] theorem nm_C : nm η (C r) = |r| := by simp [nm]

theorem nm_add : nm η (a + b) ≤ nm η a + nm η b := by
  grw [nm, nm, nm, add_c0, add_c1, add_c2, abs_add_le, abs_add_le, abs_add_le]; /-> ⊢ |a.c0| + |b.c0| + (|a.c1| + |b.c1|) * |η| + (|a.c2| + |b.c2|) * |η| ^ 2 ≤ |a.c0| + |a.c1| * |η| + |a.c2| * |η| ^ 2 + (|b.c0| + |b.c1| * |η| + |b.c2| * |η| ^ 2) -/ linarith

theorem nm_mul' : nm η (a * b) + |η| ^ 3 * (|a.c1| * |b.c2| + |a.c2| * |b.c1| + |a.c2| * |b.c2| * |η|) ≤ nm η a * nm η b := by
  grw [nm, nm, nm, mul_c0, mul_c1, mul_c2, abs_add_le, abs_add_three]
  --> ⊢ |a.c0 * b.c0| + (|a.c0 * b.c1| + |a.c1 * b.c0|) * |η| + (|a.c0 * b.c2| + |a.c1 * b.c1| + |a.c2 * b.c0|) * |η| ^ 2 + … ≤ (|a.c0| + |a.c1| * |η| + |a.c2| * |η| ^ 2) * (|b.c0| + |b.c1| * |η| + |b.c2| * |η| ^ 2)
  simp only [abs_mul]; /-> ⊢ |a.c0| * |b.c0| + (|a.c0| * |b.c1| + |a.c1| * |b.c0|) * |η| + (|a.c0| * |b.c2| + |a.c1| * |b.c1| + |a.c2| * |b.c0|) * |η| ^ 2 + … ≤ … -/ linarith

theorem nm_mul : nm η (a * b) ≤ nm η a * nm η b := le_of_add_le_of_nonneg_left nm_mul' (by positivity)

theorem abs_le_nm (a : Jet) : |a.c0| ≤ nm 1 a ∧ |a.c1| ≤ nm 1 a ∧ |a.c2| ≤ nm 1 a := by
  rw [nm_one]; /-> ⊢ |a.c0| ≤ |a.c0| + |a.c1| + |a.c2| ∧ |a.c1| ≤ |a.c0| + |a.c1| + |a.c2| ∧ |a.c2| ≤ |a.c0| + |a.c1| + |a.c2| -/ refine ⟨?_, ?_, ?_⟩ <;> linarith [abs_nonneg a.c0, abs_nonneg a.c1, abs_nonneg a.c2]

theorem abs_ev_le (h1 : |h| ≤ 1) : |ev h a| ≤ nm 1 a := by
  grw [ev, AddMonoidHom.mk'_apply, abs_add_three, abs_mul, abs_mul, abs_pow, h1, nm, abs_one]

theorem nm_le_of_ev (h0 : 0 < h) (h1 : h ≤ 1) (H : ∀ u ∈ ({0, h, -h} : Finset ℝ), |ev u a| ≤ B * h ^ 3) :
    nm 1 a ≤ 4 * B * h := by
  obtain ⟨x, y, z⟩ := by simpa [ev] using H
  --> x : |a.c0| ≤ B * h ^ 3;  y : |a.c0 + a.c1 * h + a.c2 * h ^ 2| ≤ B * h ^ 3
  --> z : |a.c0 + -(a.c1 * h) + a.c2 * h ^ 2| ≤ B * h ^ 3
  have : |a.c0| * 1 ^ 2 + |a.c1 * h| * 1 + |a.c2 * h ^ 2| ≤ B * h ^ 3 + B * h ^ 3 * 1 + 2 * B * h ^ 3 := by
    rw [one_pow, mul_one]
    --> ⊢ |a.c0| + |a.c1 * h| * 1 + |a.c2 * h ^ 2| ≤ B * h ^ 3 + B * h ^ 3 * 1 + 2 * B * h ^ 3
    gcongr ?_ + ?_ * 1 + ?_ <;> rw [abs_le] at x y z ⊢ <;> constructor <;> linarith
  grw [← h1, abs_mul, abs_mul, abs_pow, abs_of_pos h0] at this
  --> this : |a.c0| * h ^ 2 + |a.c1| * h * h + |a.c2| * h ^ 2 ≤ B * h ^ 3 + B * h ^ 3 * 1 + 2 * B * h ^ 3
  exact le_of_mul_le_mul_right (by rw [nm_one]; linarith) (pow_pos h0 2)

/-- `a` is the jet of `f`, and `A` bounds the sum of its coefficients and that of the remainder. -/
def Tay (f : ℝ → ℝ) (a : Jet) (A : ℝ) : Prop := ∀ h, |h| ≤ 1 → |f h - ev h a| ≤ (A - nm 1 a) * |h| ^ 3

def HasJet (f : ℝ → ℝ) (a : Jet) : Prop := ∃ A, Tay f a A

theorem tay_poly (e : ∀ h, f h = ev h a) : Tay f a (nm 1 a) := by simp [Tay, e]

theorem tay_const (r : ℝ) : Tay (fun _ => r) (C r) |r| := by simp [Tay, ev]

namespace Tay

theorem nm_le (H : Tay f a A) : nm 1 a ≤ A := by simpa using (abs_nonneg _).trans (H 1 abs_one.le)

theorem nonneg (H : Tay f a A) : 0 ≤ A := (nm_nonneg _ _).trans H.nm_le

theorem zero (H : Tay f a A) : f 0 = a.c0 := by simpa [ev, sub_eq_zero] using H 0

theorem rem (H : Tay f a A) (h1 : |h| ≤ 1) : |f h - ev h a| ≤ A * |h| ^ 3 := by grw [H h h1, ← nm_nonneg, sub_zero]

theorem lip (H : Tay f a A) (h1 : |h| ≤ 1) : |f h - f 0| ≤ A * |h| := by
  have := sub_nonneg.2 H.nm_le
  --> this : 0 ≤ A - nm 1 a
  grw [show f h - f 0 = f h - ev h a + (a.c1 + a.c2 * h) * h by simp [H.zero, ev]; ring, abs_add_le, H h h1, abs_mul,
    pow_succ, ← mul_assoc, ← add_mul]
  --> ⊢ ((A - nm 1 a) * |h| ^ 2 + |a.c1 + a.c2 * h|) * |h| ≤ A * |h|
  gcongr
  --> ⊢ (A - nm 1 a) * |h| ^ 2 + |a.c1 + a.c2 * h| ≤ A
  grw [abs_add_le, abs_mul, h1, nm_one]
  --> ⊢ (A - (|a.c0| + |a.c1| + |a.c2|)) * 1 ^ 2 + (|a.c1| + |a.c2| * 1) ≤ A
  linarith [abs_nonneg a.c0]

theorem add (H : Tay f a A) (K : Tay g b B) : Tay (fun h => f h + g h) (a + b) (A + B) := fun h h1 => by
  --> ⊢ |(fun h => f h + g h) h - (ev h) (a + b)| ≤ (A + B - nm 1 (a + b)) * |h| ^ 3
  grw [map_add, add_sub_add_comm, abs_add_le, H h h1, K h h1, nm_add]; /-> ⊢ (A - nm 1 a) * |h| ^ 3 + (B - nm 1 b) * |h| ^ 3 ≤ (A + B - (nm 1 a + nm 1 b)) * |h| ^ 3 -/ linarith

theorem mul (H : Tay f a A) (K : Tay g b B) : Tay (fun h => f h * g h) (a * b) (A * B) := fun h h1 => by
  --> ⊢ |(fun h => f h * g h) h - (ev h) (a * b)| ≤ (A * B - nm 1 (a * b)) * |h| ^ 3
  have := sub_nonneg.2 H.nm_le
  --> this : 0 ≤ A - nm 1 a
  have := sub_nonneg.2 K.nm_le
  --> this : 0 ≤ B - nm 1 b
  have e : |g h| ≤ B := by grw [← sub_add_cancel (g h) (ev h b), abs_add_le, K h h1, abs_ev_le h1, h1]; /-> ⊢ (B - nm 1 b) * 1 ^ 3 + nm 1 b ≤ B -/ simp
  have e' : |a.c1 * b.c2 + a.c2 * b.c1 + a.c2 * b.c2 * h| ≤ nm 1 a * nm 1 b - nm 1 (a * b) := by
    grw [← nm_mul', abs_add_three, abs_mul _ h, h1]; /-> ⊢ |a.c1 * b.c2| + |a.c2 * b.c1| + |a.c2 * b.c2| * 1 ≤ nm 1 (a * b) + |1| ^ 3 * (|a.c1| * |b.c2| + |a.c2| * |b.c1| + |a.c2| * |b.c2| * |1|) - nm 1 (a * b) -/ simp
  grw [show f h * g h - ev h (a * b) = (f h - ev h a) * g h + ev h a * (g h - ev h b) +
    (a.c1 * b.c2 + a.c2 * b.c1 + a.c2 * b.c2 * h) * h ^ 3 by simp [ev]; ring, abs_add_three, abs_mul, abs_mul, abs_mul,
    H h h1, K h h1, e, e', abs_ev_le h1, abs_pow]
  --> ⊢ (A - nm 1 a) * |h| ^ 3 * B + nm 1 a * ((B - nm 1 b) * |h| ^ 3) + (nm 1 a * nm 1 b - nm 1 (a * b)) * |h| ^ 3 ≤ (A * B - nm 1 (a * b)) * |h| ^ 3
  linarith

theorem sub (H : Tay f a A) (K : Tay g b B) : Tay (fun h => f h - g h) (a - b) (A + B) := by
  simpa [sub_eq_add_neg] using H.add ((tay_const (-1)).mul K)

theorem pow (H : Tay f a A) : ∀ n : ℕ, Tay (fun h => f h ^ n) (a ^ n) (A ^ n)
  | 0 => by simpa using tay_const 1
  | n + 1 => (H.pow n).mul H

theorem sum (H : ∀ i ∈ s, Tay (F i) (c i) (E i)) : Tay (fun h => ∑ i ∈ s, F i h) (∑ i ∈ s, c i) (∑ i ∈ s, E i) := by
  induction s using Finset.cons_induction with
  --> H : ∀ i ∈ ∅, Tay (F i) (c i) (E i)  ⊢ Tay (fun h => ∑ i ∈ ∅, F i h) (∑ i ∈ ∅, c i) (∑ i ∈ ∅, E i)
  | empty => simpa using tay_const 0
  --> i : ι;  h✝ : i ∉ s
  --> ih : (∀ i ∈ s, Tay (F i) (c i) (E i)) → Tay (fun h => ∑ i ∈ s, F i h) (∑ i ∈ s, c i) (∑ i ∈ s, E i)
  --> H : ∀ i_1 ∈ cons i s h✝, Tay (F i_1) (c i_1) (E i_1)
  --> ⊢ Tay (fun h => ∑ i ∈ cons i s h✝, F i h) (∑ i ∈ cons i s h✝, c i) (∑ i ∈ cons i s h✝, E i)
  | cons i s _ ih => rw [forall_mem_cons] at H; /-> H : Tay (F i) (c i) (E i) ∧ ∀ x ∈ s, Tay (F x) (c x) (E x) -/ simpa only [sum_cons] using H.1.add (ih H.2)

theorem hasSum (H : ∀ i, Tay (F i) (c i) (E i)) (hE : HasSum E A) (hF : ∀ h, HasSum (F · h) (f h))
    (hc : ∀ i ∉ s, c i = 0) : HasJet f (∑ i ∈ s, c i) := by
  refine ⟨A + nm 1 (∑ i ∈ s, c i), fun h h1 => ?_⟩
  --> h : ℝ;  h1 : |h| ≤ 1
  --> ⊢ |f h - (ev h) (∑ i ∈ s, c i)| ≤ (A + nm 1 (∑ i ∈ s, c i) - nm 1 (∑ i ∈ s, c i)) * |h| ^ 3
  rw [add_sub_cancel_right, map_sum]
  --> ⊢ |f h - ∑ x ∈ s, (ev h) (c x)| ≤ A * |h| ^ 3
  exact ((hF h).sub (hasSum_sum_of_ne_finset_zero fun i hi => by simp [hc i hi])).norm_le_of_bounded (hE.mul_right _)
    fun i => (H i).rem h1

end Tay

theorem hasJet_poly (e : ∀ h, f h = ev h a) : HasJet f a := ⟨_, tay_poly e⟩

theorem hasJet_const (r : ℝ) : HasJet (fun _ => r) (C r) := ⟨_, tay_const r⟩

namespace HasJet

theorem add : HasJet f a → HasJet g b → HasJet (fun h => f h + g h) (a + b) := fun ⟨_, H⟩ ⟨_, K⟩ => ⟨_, H.add K⟩

theorem sub : HasJet f a → HasJet g b → HasJet (fun h => f h - g h) (a - b) := fun ⟨_, H⟩ ⟨_, K⟩ => ⟨_, H.sub K⟩

theorem mul : HasJet f a → HasJet g b → HasJet (fun h => f h * g h) (a * b) := fun ⟨_, H⟩ ⟨_, K⟩ => ⟨_, H.mul K⟩

theorem sum (H : ∀ i ∈ s, HasJet (F i) (c i)) : HasJet (fun h => ∑ i ∈ s, F i h) (∑ i ∈ s, c i) := by
  choose! E H using H; /-> E : ι → ℝ;  H : ∀ i ∈ s, Tay (F i) (c i) (E i) -/ exact ⟨_, .sum H⟩

theorem congr (H : HasJet f a) (e : ∀ h, g h = f h) (e' : b = a) : HasJet g b := by rwa [funext e, e']

theorem near (H : HasJet f a) (e : ∀ h, |h| ≤ 1 → |g h - f h| ≤ B * |h| ^ 3) : HasJet g a := by
  obtain ⟨A, H⟩ := H
  --> A : ℝ;  H : Tay f a A
  exact ⟨A + B, fun h h1 => by linarith [H h h1, e h h1, abs_sub_le (g h) (f h) (ev h a)]⟩

theorem unique (H : HasJet f a) (K : HasJet f b) : a = b := by
  obtain ⟨A, H⟩ := H.sub K
  --> A : ℝ;  H : Tay (fun h => f h - f h) (a - b) A
  have := H.nonneg
  --> this : 0 ≤ A
  have t : Tendsto (4 * A * ·) (𝓝[>] 0) (𝓝 (4 * A * 0)) := (tendsto_id.const_mul _).mono_left nhdsWithin_le_nhds
  have : nm 1 (a - b) ≤ _ := ge_of_tendsto t <| by
    --> ⊢ ∀ᶠ (c : ℝ) in 𝓝[>] 0, nm 1 (a - b) ≤ 4 * A * c
    filter_upwards [Ioc_mem_nhdsGT one_pos] with h ⟨h0, h1⟩
    --> h : ℝ;  h0 : 0 < h;  h1 : h ≤ 1  ⊢ nm 1 (a - b) ≤ 4 * A * h
    refine nm_le_of_ev h0 h1 fun u hu => ?_
    --> u : ℝ;  hu : u ∈ {0, h, -h}  ⊢ |(ev u) (a - b)| ≤ A * h ^ 3
    have : |u| ≤ h := by revert u; /-> ⊢ ∀ u ∈ {0, h, -h}, |u| ≤ h -/ simp [abs_of_pos h0, h0.le]
    grw [← this, ← H.rem (this.trans h1), sub_self, zero_sub, abs_neg]
  --> this : nm 1 (a - b) ≤ 4 * A * 0
  have e := abs_le_nm (a - b)
  --> e : |(a - b).c0| ≤ nm 1 (a - b) ∧ |(a - b).c1| ≤ nm 1 (a - b) ∧ |(a - b).c2| ≤ nm 1 (a - b)
  grw [this] at e
  --> e : |(a - b).c0| ≤ 4 * A * 0 ∧ |(a - b).c1| ≤ 4 * A * 0 ∧ |(a - b).c2| ≤ 4 * A * 0
  simpa [Jet.ext_iff, sub_eq_zero] using e

theorem exp (H : HasJet f a) : HasJet (fun h => (f h).exp) (jexp a) := by
  have g := H.sub (hasJet_const (f 0))
  --> g : HasJet (fun h => f h - f 0) (a - C (f 0))
  obtain ⟨A, H⟩ := H
  --> A : ℝ;  H : Tay f a A
  have := H.nonneg
  --> this : 0 ≤ A
  refine (((hasJet_const (f 0).exp).mul (((hasJet_const 1).add g).add ((g.mul g).mul (hasJet_const 2⁻¹)))).near
    (B := (f 0).exp * A ^ 3 * A.exp) fun h h1 => ?_).congr (fun _ => rfl)
    (by ext <;> simp [H.zero, sq, div_eq_mul_inv])
  --> h : ℝ;  h1 : |h| ≤ 1
  --> ⊢ |Real.exp (f h) - Real.exp (f 0) * (1 + (f h - f 0) + (f h - f 0) * (f h - f 0) * 2⁻¹)| ≤ Real.exp (f 0) * A ^ 3 * Real.exp A * |h| ^ 3
  have e := Complex.norm_exp_sub_sum_le_norm_mul_exp (f h - f 0 : ℝ) 3
  --> e : ‖Complex.exp ↑(f h - f 0) - ∑ m ∈ range 3, ↑(f h - f 0) ^ m / ↑m.factorial‖ ≤ ‖↑(f h - f 0)‖ ^ 3 * Real.exp ‖↑(f h - f 0)‖
  norm_cast at e
  --> e : ‖Real.exp (f h - f 0) - ∑ x ∈ range 3, (f h - f 0) ^ x / ↑x.factorial‖ ≤ ‖f h - f 0‖ ^ 3 * Real.exp ‖f h - f 0‖
  grw [Real.norm_eq_abs (f h - f 0), show |f h - f 0|.exp ≤ A.exp by grw [H.lip h1, h1, mul_one], H.lip h1] at e
  --> e : ‖Real.exp (f h - f 0) - ∑ x ∈ range 3, (f h - f 0) ^ x / ↑x.factorial‖ ≤ (A * |h|) ^ 3 * Real.exp A
  convert norm_mul_le_of_le (a₁ := (f 0).exp) (Real.abs_exp _).le e using 1
  --> ⊢ … = ‖Real.exp (f 0) * (Real.exp (f h - f 0) - ∑ x ∈ range 3, (f h - f 0) ^ x / ↑x.factorial)‖
  · congr 1; simp [sum_range_succ, Real.exp_sub]; /-> ⊢ … = Real.exp (f 0) * (Real.exp (f h) / Real.exp (f 0) - (1 + (f h - f 0) + (f h - f 0) ^ 2 / 2)) -/ field_simp
  --> ⊢ Real.exp (f 0) * A ^ 3 * Real.exp A * |h| ^ 3 = Real.exp (f 0) * ((A * |h|) ^ 3 * Real.exp A)
  · ring

end HasJet

end

end Jet
end

section -- Jet.Mode
/-! One mode: jets of `Fock.G`, the displacement, and the decay of the high levels. -/
namespace Jet
open Finset Fock Real

noncomputable section

def GJ (μ : ℝ) (α β : Jet) : ℕ → ℕ → Jet
  | 0, m => β ^ m * C (√m.factorial)⁻¹
  | n + 1, m => (α * GJ μ α β n m + C (μ * √m) * GJ μ α β n (m - 1)) * C (√(n + 1))⁻¹

/-- The matrix of `exp (δ h (a - a†)) * G μ α α`. -/
def DG (μ α δ : ℝ) (l n : ℕ) : Jet := ⟨1, δ * α, δ * δ * (α * α - 1) / 2⟩ * GJ μ ⟨α, -δ, 0⟩ ⟨α, μ * δ, 0⟩ l n

def tailG (μ α y : ℝ) (L n : ℕ) : ℝ :=
  2 * exp (α * y + 2 * (α + μ * y) ^ 2) * √(n.factorial / L.factorial) * (α + μ * y) ^ L / y ^ n

variable {a b a' b' : Jet} {f g : ℝ → ℝ} {A B μ μ' α β δ η y : ℝ} {l n m L N : ℕ}

theorem G_succ : G μ α β (n + 1) m = (α * G μ α β n m + μ * √m * G μ α β n (m - 1)) * (√(n + 1))⁻¹ := by
  rw [eq_mul_inv_iff_mul_eq₀ (by positivity), mul_comm]
  --> ⊢ √(↑n + 1) * G μ α β (n + 1) m = α * G μ α β n m + μ * √↑m * G μ α β n (m - 1)
  cases m <;> simp [G_succ_zero, G_succ_succ]

theorem abs_sqrt (x : ℝ) : |√x| = √x := abs_of_nonneg (sqrt_nonneg _)

theorem Tay.G (H : Tay f a A) (K : Tay g b B) (μ : ℝ) :
    ∀ n m, Tay (fun h => G μ (f h) (g h) n m) (GJ μ a b n m) (G |μ| A B n m)
  | 0, m => by simpa [G_zero, GJ, abs_sqrt, div_eq_mul_inv] using (K.pow m).mul (tay_const (√m.factorial)⁻¹)
  | n + 1, m => by
    --> ⊢ Tay (fun h => Fock.G μ (f h) (g h) (n + 1) m) (GJ μ a b (n + 1) m) (Fock.G |μ| A B (n + 1) m)
    simpa [G_succ, GJ, abs_sqrt] using
      ((H.mul (H.G K μ n m)).add ((tay_const (μ * √m)).mul (H.G K μ n (m - 1)))).mul (tay_const (√(n + 1))⁻¹)

theorem HasJet.G : HasJet f a → HasJet g b → HasJet (fun h => G μ (f h) (g h) n m) (GJ μ a b n m) :=
  fun ⟨_, H⟩ ⟨_, K⟩ => ⟨_, H.G K μ n m⟩

theorem tay_ev (a : Jet) : Tay (ev · a) a (nm 1 a) := tay_poly fun _ => rfl

theorem hasJet_ev (a : Jet) : HasJet (ev · a) a := ⟨_, tay_ev a⟩

theorem GJ_comm : GJ μ a b n m = GJ μ b a m n :=
  ((hasJet_ev a).G (hasJet_ev b)).unique (((hasJet_ev b).G (hasJet_ev a)).congr (fun _ => G_comm ..) rfl)

theorem GJ_C : GJ μ (C α) (C β) n m = C (G μ α β n m) :=
  ((hasJet_const α).G (hasJet_const β)).unique (hasJet_const _)

theorem dvd_GJ : a ^ (n - m) ∣ GJ μ a b n m := by
  induction n generalizing m with
  --> ⊢ a ^ (0 - m) ∣ GJ μ a b 0 m
  | zero => simp
  | succ n ih =>
    --> ih : ∀ {m : ℕ}, a ^ (n - m) ∣ GJ μ a b n m  ⊢ a ^ (n + 1 - m) ∣ GJ μ a b (n + 1) m
    refine (dvd_add (.trans ?_ (mul_dvd_mul_left a ih)) ?_).mul_right _
    --> ⊢ a ^ (n + 1 - m) ∣ a * a ^ (n - m)
    · rw [← pow_succ']; /-> ⊢ a ^ (n + 1 - m) ∣ a ^ (n - m + 1) -/ exact pow_dvd_pow _ (by omega)
    --> ⊢ a ^ (n + 1 - m) ∣ C (μ * √↑m) * GJ μ a b n (m - 1)
    · cases m <;> simp [ih.mul_left]

theorem sum_GJ (h0 : a'.c0 = 0) (hN : m + 3 ≤ N) : ∑ l ∈ range N, GJ μ a b n l * GJ μ' a' b' l m =
    jexp (b * a') * GJ (μ * μ') (a + C μ * a') (b' + C μ' * b) n m := by
  have e := hasJet_ev
  --> e : ∀ (a : Jet), HasJet (fun x => (ev x) a) a
  refine (Tay.hasSum (fun l => ((tay_ev a).G (tay_ev b) μ n l).mul ((tay_ev a').G (tay_ev b') μ' l m)) (hasSum_G ..)
    (fun _ => hasSum_G ..) fun l hl => mul_eq_zero_of_right _ (zero_dvd_iff.1 (.trans ?_ dvd_GJ))).unique
    (((e b).mul (e a')).exp.mul (((e a).add ((hasJet_const μ).mul (e a'))).G ((e b').add ((hasJet_const μ').mul (e b)))))
  --> l : ℕ;  hl : l ∉ range N  ⊢ 0 ∣ a' ^ (l - m)
  rw [show 0 = a' ^ 3 by ext <;> simp [pow_three, h0]]
  --> ⊢ a' ^ 3 ∣ a' ^ (l - m)
  exact pow_dvd_pow _ (by grind)

theorem sum_DG_DG (hN : n + 3 ≤ N) : ∑ l ∈ range N, DG 1 0 δ l n * DG μ α δ l m = C (G μ α α n m) := by
  simp only [mul_comm (DG 1 0 δ _ n)]
  --> ⊢ ∑ x ∈ range N, DG μ α δ x m * DG 1 0 δ x n = C (G μ α α n m)
  simp only [DG, GJ_comm (m := m), mul_mul_mul_comm _ (GJ ..), ← mul_sum]
  --> ⊢ { c0 := 1, c1 := δ * α, c2 := δ * δ * (α * α - 1) / 2 } * { c0 := 1, c1 := δ * 0, c2 := δ * δ * (0 * 0 - 1) / 2 } * ∑ i ∈ range N, GJ μ { c0 := α, c1 := μ * δ, c2 := 0 } { c0 := α, c1 := -δ, c2 := 0 } m i * GJ 1 { c0 := 0, c1 := -δ, c2 := 0 } { c0 := 0, c1 := 1 * δ, c2 := 0 } i n = C (G μ α α n m)
  rw [sum_GJ rfl hN, ← mul_assoc, G_comm, ← GJ_C, ← one_mul (GJ μ _ _ _ _)]
  --> ⊢ … * ({ c0 := α, c1 := -δ, c2 := 0 } * { c0 := 0, c1 := -δ, c2 := 0 }).jexp * GJ (μ * 1) ({ c0 := α, c1 := μ * δ, c2 := 0 } + C μ * { c0 := 0, c1 := -δ, c2 := 0 }) ({ c0 := 0, c1 := 1 * δ, c2 := 0 } + C 1 * { c0 := α, c1 := -δ, c2 := 0 }) m n = 1 * GJ μ (C α) (C α) m n
  congr 1; swap; congr 1
  --> ⊢ μ * 1 = μ
  · ring
  --> ⊢ { c0 := α, c1 := μ * δ, c2 := 0 } + C μ * { c0 := 0, c1 := -δ, c2 := 0 } = C α
  all_goals ext <;> simp <;> ring

/-- Here `γ = α - (1 - μ) δ h` is the displaced coupling. -/
theorem sum_GJ_DG (hN : n + 3 ≤ N) (e : a = C α - lin ((1 - μ) * δ)) :
    ∑ m ∈ range N, GJ μ a a l m * DG 1 0 δ m n = jexp ⟨0, -(2 * α * δ), (1 - μ) * δ ^ 2⟩ * DG μ α δ l n := by
  simp only [DG, mul_left_comm (GJ ..), ← mul_sum]
  --> ⊢ { c0 := 1, c1 := δ * 0, c2 := δ * δ * (0 * 0 - 1) / 2 } * ∑ i ∈ range N, GJ μ a a l i * GJ 1 { c0 := 0, c1 := -δ, c2 := 0 } { c0 := 0, c1 := 1 * δ, c2 := 0 } i n = … * ({ c0 := 1, c1 := δ * α, c2 := δ * δ * (α * α - 1) / 2 } * GJ μ { c0 := α, c1 := -δ, c2 := 0 } { c0 := α, c1 := μ * δ, c2 := 0 } l n)
  rw [sum_GJ rfl hN, ← mul_assoc, ← mul_assoc, mul_one, e]
  --> ⊢ … * ((C α - lin ((1 - μ) * δ)) * { c0 := 0, c1 := -δ, c2 := 0 }).jexp * GJ μ (C α - lin ((1 - μ) * δ) + C μ * { c0 := 0, c1 := -δ, c2 := 0 }) ({ c0 := 0, c1 := 1 * δ, c2 := 0 } + C 1 * (C α - lin ((1 - μ) * δ))) l n = … * … * …
  congr 1; swap; congr 1
  --> ⊢ C α - lin ((1 - μ) * δ) + C μ * { c0 := 0, c1 := -δ, c2 := 0 } = { c0 := α, c1 := -δ, c2 := 0 }
  all_goals ext <;> simp <;> ring

theorem nm_GJ (μ0 : 0 ≤ μ) (ha : nm η a ≤ α) (hb : nm η b ≤ α) : nm η (GJ μ a b n m) ≤ G μ α α n m := by
  have mul {a b A B} (ha : nm η a ≤ A) (hb : nm η b ≤ B) : nm η (a * b) ≤ A * B :=
    nm_mul.trans (mul_le_mul ha hb (nm_nonneg ..) ((nm_nonneg ..).trans ha))
  have c {r : ℝ} (h : 0 ≤ r) : nm η (C r) ≤ r := (nm_C.trans (abs_of_nonneg h)).le
  induction n generalizing m with
  | zero =>
    --> ⊢ nm η (GJ μ a b 0 m) ≤ G μ α α 0 m
    rw [G_zero]
    --> ⊢ nm η (GJ μ a b 0 m) ≤ α ^ m / √↑m.factorial
    refine mul ?_ (c (by positivity))
    --> ⊢ nm η (b ^ m) ≤ α ^ m
    induction m with
    --> ⊢ nm η (b ^ 0) ≤ α ^ 0
    | zero => exact c zero_le_one
    --> ih : nm η (b ^ m) ≤ α ^ m  ⊢ nm η (b ^ (m + 1)) ≤ α ^ (m + 1)
    | succ m ih => exact mul ih hb
  | succ n ih =>
    --> ih : ∀ {m : ℕ}, nm η (GJ μ a b n m) ≤ G μ α α n m  ⊢ nm η (GJ μ a b (n + 1) m) ≤ G μ α α (n + 1) m
    rw [G_succ]
    --> ⊢ nm η (GJ μ a b (n + 1) m) ≤ (α * G μ α α n m + μ * √↑m * G μ α α n (m - 1)) * (√(↑n + 1))⁻¹
    exact mul (nm_add.trans (add_le_add (mul ha ih) (mul (c (by positivity)) ih))) (c (by positivity))

theorem G_nonneg (μ0 : 0 ≤ μ) (α0 : 0 ≤ α) : 0 ≤ G μ α α n m :=
  have : nm 0 0 ≤ α := by simpa [nm]
  (nm_nonneg ..).trans (nm_GJ μ0 this this)

theorem G_le (μ0 : 0 ≤ μ) (α0 : 0 ≤ α) (y0 : 0 < y) :
    G μ α α l n ≤ exp (α * y) * √n.factorial / y ^ n * ((α + μ * y) ^ l / √l.factorial) := by
  induction l generalizing n with
  | zero =>
    --> ⊢ G μ α α 0 n ≤ rexp (α * y) * √↑n.factorial / y ^ n * ((α + μ * y) ^ 0 / √↑(Nat.factorial 0))
    grw [G_zero, ← pow_div_factorial_le_exp (α * y) (by positivity) n]
    --> ⊢ α ^ n / √↑n.factorial ≤ (α * y) ^ n / ↑n.factorial * √↑n.factorial / y ^ n * …
    simp [mul_pow]; field_simp; /-> ⊢ α ^ n * ↑n.factorial ≤ α ^ n * √↑n.factorial ^ 2 -/ simp
  | succ l ih =>
    --> ih : ∀ {n : ℕ}, G μ α α l n ≤ rexp (α * y) * √↑n.factorial / y ^ n * ((α + μ * y) ^ l / √↑l.factorial)
    --> ⊢ G μ α α (l + 1) n ≤ rexp (α * y) * √↑n.factorial / y ^ n * ((α + μ * y) ^ (l + 1) / √↑(l + 1).factorial)
    grw [G_succ, ih, ih, sqrt_factorial_succ]
    --> ⊢ (α * (… * ((α + μ * y) ^ l / √↑l.factorial)) + μ * √↑n * (rexp (α * y) * √↑(n - 1).factorial / y ^ (n - 1) * ((α + μ * y) ^ l / √↑l.factorial))) * (√(↑l + 1))⁻¹ ≤ rexp (α * y) * √↑n.factorial / y ^ n * ((α + μ * y) ^ (l + 1) / (√(↑l + 1) * √↑l.factorial))
    cases n <;> simp [sqrt_factorial_succ, pow_succ] <;> field_simp
    --> ⊢ α * (α + y * μ) ^ l ≤ (α + y * μ) * (α + y * μ) ^ l
    · bound
    --> ⊢ (α + y * μ) * (α + y * μ) ^ l ≤ (α + y * μ) * (α + y * μ) ^ l
    · rfl

theorem sum_G_le (μ0 : 0 ≤ μ) (α0 : 0 ≤ α) (y0 : 0 < y) : ∑ l ∈ range N, G μ α α (L + l) n ≤ tailG μ α y L n := by
  have e (l) : G μ α α (L + l) n ≤ (1 / 2) ^ l * (tailG μ α y L n / 2) := by
    have : 0 ≤ α + μ * y := by positivity
    grw [G_le μ0 α0 y0, tailG, ← Nat.le_of_dvd (L + l).factorial_pos (L.factorial_mul_factorial_dvd_factorial_add l)]
    --> ⊢ rexp (α * y) * √↑n.factorial / y ^ n * ((α + μ * y) ^ (L + l) / √↑(L.factorial * l.factorial)) ≤ (1 / 2) ^ l * (2 * rexp (α * y + 2 * (α + μ * y) ^ 2) * √(↑n.factorial / ↑L.factorial) * (α + μ * y) ^ L / y ^ n / 2)
    generalize α + μ * y = ρ at *
    --> ρ : ℝ;  this : 0 ≤ ρ
    --> ⊢ … * (ρ ^ (L + l) / √↑(L.factorial * l.factorial)) ≤ (1 / 2) ^ l * (2 * rexp (α * y + 2 * ρ ^ 2) * √(↑n.factorial / ↑L.factorial) * ρ ^ L / y ^ n / 2)
    grw [exp_add, show 2 * ρ ^ 2 = (2 * ρ) ^ 2 / 2 by ring, exp_half, ← pow_div_factorial_le_exp _ (sq_nonneg _) l,
      pow_right_comm, sqrt_div (sq_nonneg _), sqrt_sq (by positivity)]
    --> ⊢ … ≤ (1 / 2) ^ l * (2 * (rexp (α * y) * ((2 * ρ) ^ l / √↑l.factorial)) * √(↑n.factorial / ↑L.factorial) * ρ ^ L / y ^ n / 2)
    simp [pow_add, mul_pow]; field_simp; /-> ⊢ ρ ^ L * ρ ^ l ≤ ρ ^ L * ρ ^ l -/ rfl
  have : 0 ≤ tailG μ α y L n := by unfold tailG; /-> ⊢ 0 ≤ 2 * rexp (α * y + 2 * (α + μ * y) ^ 2) * √(↑n.factorial / ↑L.factorial) * (α + μ * y) ^ L / y ^ n -/ positivity
  grw [e, ← sum_mul, sum_geometric_two_le]
  --> ⊢ 2 * (tailG μ α y L n / 2) ≤ tailG μ α y L n
  linarith

theorem sum_sum_G_le (μ0 : 0 ≤ μ) (μ1 : μ < 1) (α0 : 0 ≤ α) : ∃ B, ∀ N, ∑ n ∈ range N, ∑ m ∈ range N, G μ α α n m ≤ B := by
  obtain ⟨y, y0, hy⟩ := exists_pos_lt_mul (sub_pos.2 μ1) α
  --> y : ℝ;  y0 : 0 < y;  hy : α < y * (1 - μ)
  obtain ⟨B, hB⟩ := (summable_geometric_of_lt_one (r := (α + μ * y) / y) (by positivity)
    ((div_lt_one y0).2 (by linarith))).mul_left (2 * exp (α * y + 2 * (α + μ * y) ^ 2))
  --> B : ℝ;  hB : HasSum (fun i => 2 * rexp (α * y + 2 * (α + μ * y) ^ 2) * ((α + μ * y) / y) ^ i) B
  refine ⟨B + B, fun N => ?_⟩
  --> N : ℕ  ⊢ ∑ n ∈ range N, ∑ m ∈ range N, G μ α α n m ≤ B + B
  have e : ∑ n ∈ range N, ∑ m ∈ range N, (if n ≤ m then G μ α α m n else 0) ≤ B := by
    refine (sum_le_sum fun n _ => ?_).trans (sum_le_hasSum _ (fun _ _ => by positivity) hB)
    --> n : ℕ;  x✝ : n ∈ range N
    --> ⊢ (∑ m ∈ range N, if n ≤ m then G μ α α m n else 0) ≤ 2 * rexp (α * y + 2 * (α + μ * y) ^ 2) * ((α + μ * y) / y) ^ n
    grw [← sum_filter, range_eq_Ico, Ico_filter_le_of_left_le n.zero_le, sum_Ico_eq_sum_range, sum_G_le μ0 α0 y0]
    --> ⊢ tailG μ α y n n ≤ 2 * rexp (α * y + 2 * (α + μ * y) ^ 2) * ((α + μ * y) / y) ^ n
    simp [tailG, div_pow, mul_div_assoc, n.factorial_ne_zero]
  refine le_trans ?_ (add_le_add e (sum_comm.trans_le e))
  --> ⊢ … ≤ (∑ n ∈ range N, ∑ m ∈ range N, if n ≤ m then G μ α α m n else 0) + ∑ x ∈ range N, ∑ y ∈ range N, if y ≤ x then G μ α α x y else 0
  simp only [← sum_add_distrib]
  --> ⊢ … ≤ ∑ x ∈ range N, ∑ x_1 ∈ range N, ((if x ≤ x_1 then G μ α α x_1 x else 0) + if x_1 ≤ x then G μ α α x x_1 else 0)
  gcongr with n _ m
  --> n : ℕ;  a✝¹ : n ∈ range N;  m : ℕ;  a✝ : m ∈ range N
  --> ⊢ G μ α α n m ≤ (if n ≤ m then G μ α α m n else 0) + if m ≤ n then G μ α α n m else 0
  grind [G_comm μ α α n m, G_nonneg (n := n) (m := m) μ0 α0]

theorem sum_DG_le (μ0 : 0 ≤ μ) (μ1 : μ ≤ 1) (y0 : 0 < y) (hA : |α| + |δ| * |η| ≤ A) :
    ∑ l ∈ range N, nm η (DG μ α δ (L + l) n) ≤ (1 + A ^ 2) ^ 2 * tailG μ A y L n := by
  have a : |α| ≤ A := le_of_add_le_of_nonneg_left hA (by positivity)
  have b : |δ| * |η| ≤ A := le_of_add_le_of_nonneg_right hA (abs_nonneg _)
  have A0 := (abs_nonneg _).trans a
  --> A0 : 0 ≤ A
  grw [← sum_G_le (N := N) μ0 A0 y0, mul_sum]
  --> ⊢ ∑ l ∈ range N, nm η (DG μ α δ (L + l) n) ≤ ∑ i ∈ range N, (1 + A ^ 2) ^ 2 * G μ A A (L + i) n
  refine sum_le_sum fun l _ => nm_mul.trans (mul_le_mul ?_ (nm_GJ μ0 (by simpa [nm]) ?_) (nm_nonneg ..) (sq_nonneg _))
  --> l : ℕ;  x✝ : l ∈ range N
  --> ⊢ nm η { c0 := 1, c1 := δ * α, c2 := δ * δ * (α * α - 1) / 2 } ≤ (1 + A ^ 2) ^ 2
  · trans 1 + |α| * (|δ| * |η|) + (|δ| * |η|) ^ 2 * (|α * α| + |1|) / 2
    --> ⊢ … ≤ 1 + |α| * (|δ| * |η|) + (|δ| * |η|) ^ 2 * (|α * α| + |1|) / 2
    · grw [← abs_sub]; simp only [nm, abs_mul, abs_div, abs_one, abs_two]; /-> ⊢ 1 + |δ| * |α| * |η| + |δ| * |δ| * |α * α - 1| / 2 * |η| ^ 2 ≤ 1 + |α| * (|δ| * |η|) + (|δ| * |η|) ^ 2 * |α * α - 1| / 2 -/ linarith
    --> ⊢ 1 + |α| * (|δ| * |η|) + (|δ| * |η|) ^ 2 * (|α * α| + |1|) / 2 ≤ (1 + A ^ 2) ^ 2
    · grw [abs_mul, ← sq, a, b, abs_one]; /-> ⊢ 1 + A * A + A ^ 2 * (A ^ 2 + 1) / 2 ≤ (1 + A ^ 2) ^ 2 -/ linarith [sq_nonneg A, sq_nonneg (A ^ 2)]
  --> l : ℕ;  x✝ : l ∈ range N  ⊢ nm η { c0 := α, c1 := μ * δ, c2 := 0 } ≤ A
  · simp [nm, abs_of_nonneg μ0]; /-> ⊢ |α| + μ * |δ| * |η| ≤ A -/ grw [μ1, one_mul, hA]

/-- The best `s` is `δ / g`. -/
def tailDG (μ α δ s : ℝ) (L n o : ℕ) : ℝ :=
  let w := 4 * |s| + 1
  let A := |α| + |δ| / w
  w ^ o * ((1 + A ^ 2) ^ 2 * tailG μ A (A * (n + 1) / (L - n : ℕ) + 1 / 2 ^ 200) L n)

theorem sum_co_le (μ0 : 0 ≤ μ) (μ1 : μ ≤ 1) (s o) : ∑ l ∈ range N, |co o (DG μ α δ (L + l) n)| ≤ tailDG μ α δ s L n o := by
  have w1 : 1 ≤ 4 * |s| + 1 := by simp
  simp only [tailDG]
  --> ⊢ … ≤ (4 * |s| + 1) ^ o * ((1 + (|α| + |δ| / (4 * |s| + 1)) ^ 2) ^ 2 * tailG μ (|α| + |δ| / (4 * |s| + 1)) ((|α| + |δ| / (4 * |s| + 1)) * (↑n + 1) / ↑(L - n) + 1 / 2 ^ 200) L n)
  generalize 4 * |s| + 1 = w at *
  --> w : ℝ;  w1 : 1 ≤ w
  --> ⊢ … ≤ w ^ o * ((1 + (|α| + |δ| / w) ^ 2) ^ 2 * tailG μ (|α| + |δ| / w) ((|α| + |δ| / w) * (↑n + 1) / ↑(L - n) + 1 / 2 ^ 200) L n)
  have e : |w⁻¹| = w⁻¹ := abs_of_pos (by positivity)
  grw [← sum_DG_le (N := N) (α := α) (δ := δ) (η := w⁻¹) μ0 μ1 (by positivity) (by rw [e]; rfl), mul_sum]
  --> ⊢ ∑ l ∈ range N, |co o (DG μ α δ (L + l) n)| ≤ ∑ i ∈ range N, w ^ o * nm w⁻¹ (DG μ α δ (L + i) n)
  gcongr with l
  --> l : ℕ;  a✝ : l ∈ range N  ⊢ |co o (DG μ α δ (L + l) n)| ≤ w ^ o * nm w⁻¹ (DG μ α δ (L + l) n)
  generalize DG .. = a
  --> a : Jet  ⊢ |co o a| ≤ w ^ o * nm w⁻¹ a
  rw [← inv_mul_le_iff₀ (by positivity), ← inv_pow, mul_comm, nm, e, co]
  --> ⊢ |if o = 0 then a.c0 else if o = 1 then a.c1 else a.c2| * w⁻¹ ^ o ≤ |a.c0| + |a.c1| * w⁻¹ + |a.c2| * w⁻¹ ^ 2
  split_ifs with h h
  --> h : o = 0  ⊢ |a.c0| * w⁻¹ ^ o ≤ |a.c0| + |a.c1| * w⁻¹ + |a.c2| * w⁻¹ ^ 2
  · simp [h, add_assoc]; /-> ⊢ 0 ≤ |a.c1| * w⁻¹ + |a.c2| * (w ^ 2)⁻¹ -/ positivity
  --> h✝ : ¬o = 0;  h : o = 1  ⊢ |a.c1| * w⁻¹ ^ o ≤ |a.c0| + |a.c1| * w⁻¹ + |a.c2| * w⁻¹ ^ 2
  · grw [← abs_nonneg a.c0, ← abs_nonneg a.c2, h]; /-> ⊢ |a.c1| * w⁻¹ ^ 1 ≤ 0 + |a.c1| * w⁻¹ + 0 * w⁻¹ ^ 2 -/ simp
  --> h✝ : ¬o = 0;  h : ¬o = 1  ⊢ |a.c2| * w⁻¹ ^ o ≤ |a.c0| + |a.c1| * w⁻¹ + |a.c2| * w⁻¹ ^ 2
  · exact le_add_of_nonneg_of_le (by positivity) (mul_le_mul_of_nonneg_left
      (pow_le_pow_of_le_one (by positivity) (inv_le_one_of_one_le₀ w1) (by omega)) (abs_nonneg _))

/-- The recursion by which numerics.py tabulates `DG`. -/
theorem eq_co_DG {z : ℕ → ℕ → ℕ → ℝ} (h : ∀ l n o, z l n o = if l < L ∧ n < N then
      if 0 < l then (α * z (l - 1) n o - (if o = 0 then 0 else δ * z (l - 1) n (o - 1)) + μ * √n * z (l - 1) (n - 1) o) / √l
      else if 0 < n then (α * z l (n - 1) o + if o = 0 then 0 else μ * δ * z l (n - 1) (o - 1)) / √n
      else co o ⟨1, δ * α, δ * δ * (α * α - 1) / 2⟩ else 0) (hl : l < L) (hn : n < N) :
    ∀ o < 3, z l n o = co o (DG μ α δ l n) := by
  induction l generalizing n with
  | zero =>
    --> hl : 0 < L  ⊢ ∀ o < 3, z 0 n o = co o (DG μ α δ 0 n)
    induction n with
    --> hn : 0 < N  ⊢ ∀ o < 3, z 0 0 o = co o (DG μ α δ 0 0)
    | zero => simp [h 0 0, hl, hn, DG, GJ]
    | succ n ih =>
      --> ih : n < N → ∀ o < 3, z 0 n o = co o (DG μ α δ 0 n);  hn : n + 1 < N
      --> ⊢ ∀ o < 3, z 0 (n + 1) o = co o (DG μ α δ 0 (n + 1))
      intro o ho
      --> o : ℕ;  ho : o < 3
      rw [h, show DG μ α δ 0 (n + 1) = ⟨α, μ * δ, 0⟩ * DG μ α δ 0 n * C (√(n + 1))⁻¹ by simp [DG, GJ, sqrt_factorial_succ]; /-> ⊢ { c0 := 1, c1 := δ * α, c2 := δ * δ * (α * α - 1) / 2 } * ({ c0 := α, c1 := μ * δ, c2 := 0 } ^ (n + 1) * (C (√↑n.factorial)⁻¹ * C (√(↑n + 1))⁻¹)) = { c0 := α, c1 := μ * δ, c2 := 0 } * ({ c0 := 1, c1 := δ * α, c2 := δ * δ * (α * α - 1) / 2 } * ({ c0 := α, c1 := μ * δ, c2 := 0 } ^ n * C (√↑n.factorial)⁻¹)) * C (√(↑n + 1))⁻¹ -/ ring]
      interval_cases o <;> simp [hl, hn, ih (by omega), co, div_eq_mul_inv]
  | succ l ih =>
    --> ih : ∀ {n : ℕ}, l < L → n < N → ∀ o < 3, z l n o = co o (DG μ α δ l n);  hl : l + 1 < L
    --> ⊢ ∀ o < 3, z (l + 1) n o = co o (DG μ α δ (l + 1) n)
    intro o ho
    --> o : ℕ;  ho : o < 3
    rw [h, show DG μ α δ (l + 1) n = (⟨α, -δ, 0⟩ * DG μ α δ l n + C (μ * √n) * DG μ α δ l (n - 1)) * C (√(l + 1))⁻¹ by
      simp only [DG, GJ]; ring]
    interval_cases o <;> simp [hl, hn, ih (by omega), Nat.sub_lt_of_lt hn, co, div_eq_mul_inv, sub_eq_add_neg]

end

end Jet
end

section -- Gen2.Parity
/-! The parity of the number of quanta.  It reduces `T` and `V` to the one product operator `T₊`. -/
namespace Gen2
open Finset Fock Real Model

noncomputable section

abbrev Mat := ℕ → ℕ → ℝ

def proj (p : ℕ) : Vec →ₗ[ℝ] Vec := .mulLeft ℝ fun a => if (a.sum + p) % 2 = 0 then 1 else 0

variable {d k n m p p' c M : ℕ} {x y : Vec} {μ α Λ : ℝ} {O : ℕ → Mat} {lam g : ℕ → ℝ}

theorem proj_apply (a) : proj p y a = if (a.sum + p) % 2 = 0 then y a else 0 := boole_mul ..

theorem sl_proj : sl n (proj p y) = proj (n + p) (sl n y) := by ext; /-> x✝ : List ℕ  ⊢ (sl n) ((proj p) y) x✝ = (proj (n + p)) ((sl n) y) x✝ -/ simp [sl, proj_apply, add_assoc, add_left_comm]

theorem proj_congr (h : (p + p') % 2 = 0) : proj p = proj p' := by ext; /-> x✝¹ : Vec;  x✝ : List ℕ  ⊢ (proj p) x✝¹ x✝ = (proj p') x✝¹ x✝ -/ grind [proj_apply]

theorem proj_proj : proj p (proj p' y) = if (p + p') % 2 = 0 then proj p' y else 0 := by ext; simp [proj_apply, ite_apply]; /-> x✝ : List ℕ  ⊢ (if (x✝.sum + p) % 2 = 0 then if (x✝.sum + p') % 2 = 0 then y x✝ else 0 else 0) = if (p + p') % 2 = 0 then if (x✝.sum + p') % 2 = 0 then y x✝ else 0 else 0 -/ grind

theorem vac_proj : vac k (proj p y) = if p % 2 = 0 then vac k y else 0 := by simp [vac, proj_apply]

theorem dot_proj : dot d k (proj p x) y = dot d k x (proj p y) := by
  induction k generalizing p x y <;> simp [dot_zero, dot_succ, vac_proj, sl_proj, *]

theorem nsq_proj : nsq d k (proj p y) ≤ nsq d k y := by
  simpa [nsq, dot_proj, proj_proj, ← two_mul] using dot_nonneg d k (y - proj p y)

theorem G_neg : G μ (-α) (-α) n m = (-1) ^ n * (-1) ^ m * G μ α α n m := by
  induction n generalizing m with
  --> ⊢ G μ (-α) (-α) 0 m = (-1) ^ 0 * (-1) ^ m * G μ α α 0 m
  | zero => rw [G_zero, G_zero, neg_pow]; /-> ⊢ (-1) ^ m * α ^ m / √↑m.factorial = (-1) ^ 0 * (-1) ^ m * (α ^ m / √↑m.factorial) -/ ring
  --> ih : ∀ {m : ℕ}, G μ (-α) (-α) n m = (-1) ^ n * (-1) ^ m * G μ α α n m
  --> ⊢ G μ (-α) (-α) (n + 1) m = (-1) ^ (n + 1) * (-1) ^ m * G μ α α (n + 1) m
  | succ n ih => cases m <;> simp [Jet.G_succ, ih] <;> ring

/-- The identity for `c = 0`, and `T₊` for `c = 1`. -/
def oper (lam g : ℕ → ℝ) (c k m n : ℕ) : ℝ := if c = 0 then (if m = n then 1 else 0) else G (lam k) (g k) (g k) m n

theorem dot_oper : dot d k x (act d (oper lam g 0) k y) = dot d k x y := by
  induction k generalizing x y with
  --> ⊢ ((dot d 0) x) ((act d (oper lam g 0) 0) y) = ((dot d 0) x) y
  | zero => rfl
  --> ih : ∀ {x y : Vec}, ((dot d k) x) ((act d (oper lam g 0) k) y) = ((dot d k) x) y
  --> ⊢ ((dot d (k + 1)) x) ((act d (oper lam g 0) (k + 1)) y) = ((dot d (k + 1)) x) y
  | succ k ih => rw [dot_act_succ, dot_succ]; /-> ⊢ ∑ n ∈ range (d + 1), ∑ m ∈ range (d + 1), oper lam g 0 k n m * ((dot d k) ((sl n) x)) ((act d (oper lam g 0) k) ((sl m) y)) = ∑ n ∈ range (d + 1), ((dot d k) ((sl n) x)) ((sl n) y) -/ simp +contextual [ih, oper, -mem_range]

theorem S_true : (bare lam g M).S true d k x y = dot d k x (act d (oper lam g 1) k y) / exp (bare lam g M).F := by
  unfold S W oper; /-> ⊢ (((bare lam g M).c true • LinearMap.compl₂ (dot d k) (act d (fun k => G ((bare lam g M).lam k) ((bare lam g M).γ k true) ((bare lam g M).γ k true)) k)) x) y = ((dot d k) x) ((act d (fun k m n => if 1 = 0 then if m = n then 1 else 0 else G (lam k) (g k) (g k) m n) k) y) / rexp (bare lam g M).F -/ simp [Model.c, γ, bare, sg, exp_neg, inv_mul_eq_div]

theorem S_false : (bare lam g M).S false d k (proj p x) (proj p' y) = (-1) ^ (p + p') * (bare lam g M).S true d k (proj p x) (proj p' y) := by
  induction k generalizing x y p p' with
  --> ⊢ (((bare lam g M).S false d 0) ((proj p) x)) ((proj p') y) = (-1) ^ (p + p') * (((bare lam g M).S true d 0) ((proj p) x)) ((proj p') y)
  | zero => simp +contextual [S, dot_zero, vac_proj, pow_add, neg_one_pow_eq_ite, Nat.even_iff, Model.c, bare]
  | succ k ih =>
    --> ih : ∀ {p p' : ℕ} {x y : Vec}, (((bare lam g M).S false d k) ((proj p) x)) ((proj p') y) = (-1) ^ (p + p') * (((bare lam g M).S true d k) ((proj p) x)) ((proj p') y)
    --> ⊢ (((bare lam g M).S false d (k + 1)) ((proj p) x)) ((proj p') y) = (-1) ^ (p + p') * (((bare lam g M).S true d (k + 1)) ((proj p) x)) ((proj p') y)
    simp only [S_succ, sl_proj, ih, mul_sum]
    --> ⊢ ∑ x_1 ∈ range (d + 1), ∑ x_2 ∈ range (d + 1), (bare lam g M).W false k x_1 x_2 * ((-1) ^ (x_1 + p + (x_2 + p')) * (((bare lam g M).S true d k) ((proj (x_1 + p)) ((sl x_1) x))) ((proj (x_2 + p')) ((sl x_2) y))) = ∑ x_1 ∈ range (d + 1), ∑ i ∈ range (d + 1), (-1) ^ (p + p') * ((bare lam g M).W true k x_1 i * (((bare lam g M).S true d k) ((proj (x_1 + p)) ((sl x_1) x))) ((proj (i + p')) ((sl i) y)))
    congr! 2
    --> a✝¹ : x✝¹ ∈ range (d + 1);  a✝ : x✝ ∈ range (d + 1)
    --> ⊢ (bare lam g M).W false k x✝¹ x✝ * ((-1) ^ (x✝¹ + p + (x✝ + p')) * (((bare lam g M).S true d k) ((proj (x✝¹ + p)) ((sl x✝¹) x))) ((proj (x✝ + p')) ((sl x✝) y))) = (-1) ^ (p + p') * ((bare lam g M).W true k x✝¹ x✝ * (((bare lam g M).S true d k) ((proj (x✝¹ + p)) ((sl x✝¹) x))) ((proj (x✝ + p')) ((sl x✝) y)))
    simp [W, γ, bare, sg, G_neg]; ring_nf; simp

theorem B_proj (j : ℕ) : (bare lam g M).B (sg ^ j) d k x (proj p y) =
    2 / exp (bare lam g M).F * dot d k x (proj (j + p) (act d (oper lam g 1) k (proj p y))) := by
  nth_rw 1 [show x = proj (j + p) x + proj (j + p + 1) x by ext; simp [proj_apply]; /-> x✝ : List ℕ  ⊢ x x✝ = (if (x✝.sum + (j + p)) % 2 = 0 then x x✝ else 0) + if (x✝.sum + (j + p + 1)) % 2 = 0 then x x✝ else 0 -/ grind]
  --> ⊢ (((bare lam g M).B (sg ^ j) d k) ((proj (j + p)) x + (proj (j + p + 1)) x)) ((proj p) y) = …
  simp only [B_apply, Fintype.sum_bool, LinearMap.map_add₂, S_false, S_true, dot_proj]
  simp [sg]; ring_nf; simp; /-> ⊢ … * (rexp (bare lam g M).F)⁻¹ + ((dot d k) x) ((proj (j + p)) ((act d (oper lam g 1) k) ((proj p) y))) * (rexp (bare lam g M).F)⁻¹ = ((dot d k) x) ((proj (j + p)) ((act d (oper lam g 1) k) ((proj p) y))) * (rexp (bare lam g M).F)⁻¹ * 2 -/ ring

theorem B_swap (j : ℕ) : (bare lam g M).B (sg ^ j) d k x (proj p y) = (bare lam g M).B (sg ^ j) d k (proj (j + p) x) y := by
  have e (p x y) : (bare lam g M).B (sg ^ j) d k x (proj p y) = (bare lam g M).B (sg ^ j) d k (proj (j + p) x) (proj p y) := by
    simp [B_proj, dot_proj, proj_proj, ← two_mul]
  rw [e, B_comm _ y, e _ y, B_comm, proj_congr (p := j + (j + p)) (p' := p) (by omega)]

theorem L_bare : (bare lam g M).L M = 1 := by simp [L, P, bare, Model.field, const, J]

structure Tame (O : ℕ → Mat) (d k : ℕ) (Λ : ℝ) : Prop where
  pos : 0 < Λ
  symm : ∀ x y, dot d k x (act d O k y) = dot d k y (act d O k x)
  nonneg : ∀ y, 0 ≤ dot d k y (act d O k y)
  le : ∀ y, dot d k y (act d O k y) ≤ Λ * nsq d k y

theorem Tame.nsq_le (h : Tame O d k Λ) : nsq d k (act d O k y) ≤ Λ ^ 2 * nsq d k y := by
  have a := h.nonneg (act d O k y - Λ • y)
  --> a : 0 ≤ ((dot d k) ((act d O k) y - Λ • y)) ((act d O k) ((act d O k) y - Λ • y))
  simp [h.symm y (act d O k y)] at a
  --> a : Λ * (((dot d k) ((act d O k) y)) ((act d O k) y) - Λ * ((dot d k) y) ((act d O k) y)) ≤ ((dot d k) ((act d O k) y)) ((act d O k) ((act d O k) y)) - Λ * ((dot d k) ((act d O k) y)) ((act d O k) y)
  refine le_of_mul_le_mul_left ?_ h.pos
  --> ⊢ Λ * nsq d k ((act d O k) y) ≤ Λ * (Λ ^ 2 * nsq d k y)
  have b := h.le (act d O k y)
  --> b : ((dot d k) ((act d O k) y)) ((act d O k) ((act d O k) y)) ≤ Λ * nsq d k ((act d O k) y)
  have c := mul_le_mul_of_nonneg_left (h.le y) (sq_nonneg Λ)
  --> c : Λ ^ 2 * ((dot d k) y) ((act d O k) y) ≤ Λ ^ 2 * (Λ * nsq d k y)
  unfold nsq at *; /-> b : ((dot d k) ((act d O k) y)) ((act d O k) ((act d O k) y)) ≤ Λ * ((dot d k) ((act d O k) y)) ((act d O k) y);  c : Λ ^ 2 * ((dot d k) y) ((act d O k) y) ≤ Λ ^ 2 * (Λ * ((dot d k) y) y)  ⊢ Λ * ((dot d k) ((act d O k) y)) ((act d O k) y) ≤ Λ * (Λ ^ 2 * ((dot d k) y) y) -/ linarith

theorem tame_oper (O : (bare lam g M).Ok M) (h : exp (bare lam g M).F ≤ 2.1) (hc : c < 2) (hk : k ≤ M) : Tame (oper lam g c) d k (2.1 ^ c) := by
  interval_cases c
  --> hc : 0 < 2  ⊢ Tame (oper lam g 0) d k (2.1 ^ 0)
  · exact ⟨by simp, by simp [dot_oper, dot_comm], by simp [dot_oper, dot_nonneg], by simp [dot_oper, nsq]⟩
  --> hc : 1 < 2  ⊢ Tame (oper lam g 1) d k (2.1 ^ 1)
  have P : (bare lam g M).Pos M := ⟨O, by simp [Model.field, bare]⟩
  have L : (bare lam g M).L k ≤ 1 := by
    induction hk using Nat.decreasingInduction with
    --> ⊢ (bare lam g M).L M ≤ 1
    | self => exact L_bare.le
    --> hk : k < M;  ih : (bare lam g M).L (k + 1) ≤ 1
    | of_succ k hk ih => exact (P.mono hk).L_succ.1.trans ih
  replace O := (P.mono hk).toOk
  --> O : (bare lam g M).Ok k
  have e (y) := (eq_div_iff (exp_ne_zero _)).1 (@S_true d k M y y lam g)
  --> e : ∀ (y : Vec), (((bare lam g M).S true d k) y) y * rexp (bare lam g M).F = ((dot d k) y) ((act d (oper lam g 1) k) y)
  refine ⟨by norm_num, fun _ _ => dot_act_comm fun _ => G_comm _ _ _, fun y => e y ▸ mul_nonneg O.S_nonneg (exp_nonneg _), fun y => ?_⟩
  --> y : Vec  ⊢ ((dot d k) y) ((act d (oper lam g 1) k) y) ≤ 2.1 ^ 1 * nsq d k y
  have a := (O.B_le d y).trans (mul_le_of_le_one_left (dot_nonneg ..) L)
  --> a : (((bare lam g M).B 1 d k) y) y ≤ ((dot d k) y) y
  have b (σ) := O.S_nonneg (σ := σ) (d := d) (x := y)
  --> b : ∀ (σ : Bool), 0 ≤ (((bare lam g M).S σ d k) y) y
  simp [B] at a
  --> a : (((bare lam g M).S true d k) y) y + (((bare lam g M).S false d k) y) y ≤ ((dot d k) y) y
  rw [← e, nsq]; /-> ⊢ (((bare lam g M).S true d k) y) y * rexp (bare lam g M).F ≤ 2.1 ^ 1 * ((dot d k) y) y -/ nlinarith only [a, b true, b false, h]

end

end Gen2
end

section -- Jet.Schur
/-! Second-order perturbation theory in finite boxes `s d`.  If `1 - T h` has an approximate kernel for every `h`, and `1 - T 0` has a gap
off the state `o`, then the jet of `1 - T` has an approximate kernel too: `Gapped.exists_error`. -/
namespace Jet
open Finset Filter Topology Real

noncomputable section

variable {ι R : Type*} [CommRing R]

def resid (s : Finset ι) (t : ι → ι → R) (x : ι → R) (a : ι) : R := x a - ∑ b ∈ s, t a b * x b

theorem resid_comm {s : Finset ι} {t : ι → ι → R} (h : ∀ a b, t a b = t b a) (x y : ι → R) :
    ∑ a ∈ s, x a * resid s t y a = ∑ a ∈ s, y a * resid s t x a := by
  simp only [resid, mul_sub, sum_sub_distrib, mul_sum]
  --> ⊢ ∑ x_1 ∈ s, x x_1 * y x_1 - ∑ x_1 ∈ s, ∑ i ∈ s, x x_1 * (t x_1 i * y i) = ∑ x_1 ∈ s, y x_1 * x x_1 - ∑ x_1 ∈ s, ∑ i ∈ s, y x_1 * (t x_1 i * x i)
  rw [sum_comm]; /-> ⊢ ∑ x_1 ∈ s, x x_1 * y x_1 - ∑ y_1 ∈ s, ∑ x_1 ∈ s, x x_1 * (t x_1 y_1 * y y_1) = … -/ simp only [h, mul_comm, mul_left_comm]

section
variable {s : Finset ι} {t B : ι → ι → ℝ} {T : ℝ → ι → ι → ℝ} {τ : ι → ι → Jet} {x y f : ι → ℝ} {Ω : ι → Jet} {K β γ h : ℝ}

theorem sum_abs_sum_le (ht : ∀ a b, |t a b| ≤ B a b) (hB : ∑ a ∈ s, ∑ b ∈ s, B a b ≤ K) (hx : √(∑ a ∈ s, x a * x a) ≤ β) :
    ∑ a ∈ s, |∑ b ∈ s, t a b * x b| ≤ K * β := by
  have := (sqrt_nonneg _).trans hx
  --> this : 0 ≤ β
  grw [← hB, ← ht, abs_sum_le_sum_abs]
  --> ⊢ ∑ a ∈ s, ∑ i ∈ s, |t a i * x i| ≤ (∑ a ∈ s, ∑ b ∈ s, |t a b|) * β
  simp only [sum_mul, abs_mul]
  --> ⊢ ∑ x_1 ∈ s, ∑ x_2 ∈ s, |t x_1 x_2| * |x x_2| ≤ ∑ x ∈ s, ∑ i ∈ s, |t x i| * β
  gcongr with a _ b hb
  --> a : ι;  a✝ : a ∈ s;  b : ι;  hb : b ∈ s  ⊢ |x b| ≤ β
  exact (abs_le_sqrt (sq (x b) ▸ single_le_sum (fun a _ => mul_self_nonneg (x a)) hb)).trans hx

theorem l2_le (hx : ∑ a ∈ s, |x a| ≤ β) : √(∑ a ∈ s, x a * x a) ≤ β :=
  (sqrt_le_iff.2 ⟨by positivity, by simpa [sq] using sum_sq_le_sq_sum_of_nonneg (s := s) fun a _ => abs_nonneg (x a)⟩).trans hx

theorem abs_sum_mul_le (y : ι → ℝ) (hf : ∑ a ∈ s, |f a| ≤ β) : |∑ a ∈ s, y a * f a| ≤ √(∑ a ∈ s, y a * y a) * β := by
  grw [← hf, abs_sum_le_sum_abs, mul_sum]
  --> ⊢ ∑ i ∈ s, |y i * f i| ≤ ∑ i ∈ s, √(∑ a ∈ s, y a * y a) * |f i|
  refine sum_le_sum fun b hb => norm_mul_le_of_le (a₁ := y b) ?_ le_rfl
  --> b : ι;  hb : b ∈ s  ⊢ ‖y b‖ ≤ √(∑ a ∈ s, y a * y a)
  exact abs_le_sqrt (sq (y b) ▸ single_le_sum (fun a _ => mul_self_nonneg (y a)) hb)

theorem exists_resid (ht : ∀ a b, |t a b| ≤ B a b) (hB : ∑ a ∈ s, ∑ b ∈ s, B a b ≤ K) (γ0 : 0 < γ)
    (gap : ∀ y : ι → ℝ, γ * ∑ a ∈ s, y a * y a ≤ ∑ a ∈ s, y a * resid s t y a) (hf : ∑ a ∈ s, |f a| ≤ β) :
    ∃ x, (∀ a ∈ s, resid s t x a = f a) ∧ ∑ a ∈ s, |x a| ≤ β + K * (β / γ) := by
  have b {x f : ι → ℝ} {β} (e : ∀ a ∈ s, resid s t x a = f a) (hf : ∑ a ∈ s, |f a| ≤ β) : ∑ a ∈ s, |x a| ≤ β + K * (β / γ) := by
    rw [← sum_congr rfl fun a ha => congrArg abs (e a ha)] at hf
    --> hf : ∑ a ∈ s, |resid s t x a| ≤ β
    have g := (gap x).trans (le_of_abs_le (abs_sum_mul_le x hf))
    --> g : γ * ∑ a ∈ s, x a * x a ≤ √(∑ a ∈ s, x a * x a) * β
    nth_rw 1 [← mul_self_sqrt (sum_nonneg fun a _ => mul_self_nonneg (x a))] at g
    --> g : γ * (√(∑ i ∈ s, x i * x i) * √(∑ i ∈ s, x i * x i)) ≤ √(∑ a ∈ s, x a * x a) * β
    refine le_trans ?_ (add_le_add hf (sum_abs_sum_le (x := x) ht hB ((le_div_iff₀ γ0).2 ?_)))
    --> ⊢ ∑ a ∈ s, |x a| ≤ ∑ a ∈ s, |resid s t x a| + ∑ a ∈ s, |∑ b ∈ s, t a b * x b|
    · grw [← sum_add_distrib, ← abs_add_le]; /-> ⊢ ∑ a ∈ s, |x a| ≤ ∑ x_1 ∈ s, |resid s t x x_1 + ∑ b ∈ s, t x_1 b * x b| -/ simp [resid]
    --> ⊢ √(∑ a ∈ s, x a * x a) * γ ≤ β
    · have : 0 ≤ β := le_trans (by positivity) hf
      have := sqrt_nonneg (∑ a ∈ s, x a * x a)
      --> this : 0 ≤ √(∑ a ∈ s, x a * x a)
      contrapose! g; /-> g : β < √(∑ a ∈ s, x a * x a) * γ  ⊢ √(∑ a ∈ s, x a * x a) * β < γ * (√(∑ i ∈ s, x i * x i) * √(∑ i ∈ s, x i * x i)) -/ nlinarith [pos_of_mul_pos_left (g.trans_le' ‹_›) γ0.le]
  classical
  let A := (1 - Matrix.of fun a b : s => t a b).mulVecLin
  have e (x f : ι → ℝ) (h : A (x ∘ Subtype.val) = f ∘ Subtype.val) (a) (ha : a ∈ s) : resid s t x a = f a := by
    simpa [A, resid, Matrix.mulVec, dotProduct, ← s.sum_attach] using congrFun h ⟨a, ha⟩
  have r := (Subtype.val_injective (p := (· ∈ s))).surjective_comp_right (γ := ℝ)
  --> r : Function.Surjective fun g => g ∘ Subtype.val
  obtain ⟨x, hx⟩ := (A.surjective_of_injective <| (injective_iff_map_eq_zero _).2 <| r.forall.2 fun x h => funext fun a => by
    --> x : ι → ℝ;  h : A (x ∘ Subtype.val) = 0;  a : ↥s  ⊢ (x ∘ Subtype.val) a = 0 a
    simpa using (single_le_sum (fun a _ => abs_nonneg (x a)) a.2).trans (b (e x 0 h) le_rfl)).comp r (f ∘ Subtype.val)
  --> x : ι → ℝ;  hx : (⇑A ∘ fun g => g ∘ Subtype.val) x = f ∘ Subtype.val
  exact ⟨x, e x f hx, b (e x f hx) hf⟩

variable (hT : ∀ a b, Tay (T · a b) (τ a b) (B a b))
include hT

theorem exists_resid_jet (K : ℝ) (γ0 : 0 < γ) : ∃ A, ∀ (s : Finset ι) (f : ι → ℝ), ∑ a ∈ s, ∑ b ∈ s, B a b ≤ K →
    (∀ y : ι → ℝ, γ * ∑ a ∈ s, y a * y a ≤ ∑ a ∈ s, y a * resid s (T 0) y a) → ∑ a ∈ s, |f a| ≤ 1 →
    ∃ Ω, (∀ a ∈ s, resid s τ Ω a = C (f a)) ∧ ∑ a ∈ s, nm 1 (Ω a) ≤ A := by
  let P (β) := β + K * (β / γ)
  refine ⟨P 1 + P (K * P 1) + P (K * P (K * P 1) + K * P 1), fun s f hB gap hf => ?_⟩
  --> s : Finset ι;  f : ι → ℝ;  hB : ∑ a ∈ s, ∑ b ∈ s, B a b ≤ K
  --> gap : ∀ (y : ι → ℝ), γ * ∑ a ∈ s, y a * y a ≤ ∑ a ∈ s, y a * resid s (T 0) y a
  --> hf : ∑ a ∈ s, |f a| ≤ 1
  --> ⊢ ∃ Ω, (∀ a ∈ s, resid s τ Ω a = C (f a)) ∧ ∑ a ∈ s, nm 1 (Ω a) ≤ P 1 + P (K * P 1) + P (K * P (K * P 1) + K * P 1)
  have t (a b) : |T 0 a b| ≤ B a b ∧ |(τ a b).c1| ≤ B a b ∧ |(τ a b).c2| ≤ B a b := by
    grw [(hT a b).zero, ← (hT a b).nm_le]; /-> ⊢ |(τ a b).c0| ≤ nm 1 (τ a b) ∧ |(τ a b).c1| ≤ nm 1 (τ a b) ∧ |(τ a b).c2| ≤ nm 1 (τ a b) -/ exact abs_le_nm _
  choose t0 t1 t2 using t
  --> t0 : ∀ (a b : ι), |T 0 a b| ≤ B a b;  t1 : ∀ (a b : ι), |(τ a b).c1| ≤ B a b
  --> t2 : ∀ (a b : ι), |(τ a b).c2| ≤ B a b
  obtain ⟨x, ex, hx⟩ := exists_resid t0 hB γ0 gap hf
  --> x : ι → ℝ;  ex : ∀ a ∈ s, resid s (T 0) x a = f a;  hx : ∑ a ∈ s, |x a| ≤ 1 + K * (1 / γ)
  obtain ⟨y, ey, hy⟩ := exists_resid t0 hB γ0 gap (sum_abs_sum_le t1 hB (l2_le hx))
  --> y : ι → ℝ;  ey : ∀ a ∈ s, resid s (T 0) y a = ∑ b ∈ s, (τ a b).c1 * x b
  --> hy : ∑ a ∈ s, |y a| ≤ K * (1 + K * (1 / γ)) + K * (K * (1 + K * (1 / γ)) / γ)
  obtain ⟨z, ez, hz⟩ := exists_resid t0 hB γ0 gap <| (sum_le_sum fun _ _ => abs_add_le _ _).trans <|
    sum_add_distrib.trans_le (add_le_add (sum_abs_sum_le t1 hB (l2_le hy)) (sum_abs_sum_le t2 hB (l2_le hx)))
  --> z : ι → ℝ;  ez : ∀ a ∈ s, resid s (T 0) z a = ∑ b ∈ s, (τ a b).c1 * y b + ∑ b ∈ s, (τ a b).c2 * x b
  --> hz : ∑ a ∈ s, |z a| ≤ K * (K * (1 + K * (1 / γ)) + K * (K * (1 + K * (1 / γ)) / γ)) + K * (1 + K * (1 / γ)) + K * ((K * (K * (1 + K * (1 / γ)) + K * (K * (1 + K * (1 / γ)) / γ)) + K * (1 + K * (1 / γ))) / γ)
  refine ⟨fun a => ⟨x a, y a, z a⟩, fun a ha => ?_, ?_⟩
  --> a : ι;  ha : a ∈ s  ⊢ resid s τ (fun a => { c0 := x a, c1 := y a, c2 := z a }) a = C (f a)
  · simp only [resid, fun a b => (hT a b).zero] at ex ey ez
    --> ex : ∀ a ∈ s, x a - ∑ x_1 ∈ s, (τ a x_1).c0 * x x_1 = f a
    --> ey : ∀ a ∈ s, y a - ∑ x ∈ s, (τ a x).c0 * y x = ∑ b ∈ s, (τ a b).c1 * x b
    --> ez : ∀ a ∈ s, z a - ∑ x ∈ s, (τ a x).c0 * z x = ∑ b ∈ s, (τ a b).c1 * y b + ∑ b ∈ s, (τ a b).c2 * x b
    ext <;> simp [resid, sum_add_distrib] <;> linarith only [ex a ha, ey a ha, ez a ha]
  --> ⊢ ∑ a ∈ s, nm 1 ((fun a => { c0 := x a, c1 := y a, c2 := z a }) a) ≤ …
  · simpa only [nm_one, sum_add_distrib] using add_le_add_three hx hy hz

variable (hB : ∑ a ∈ s, ∑ b ∈ s, B a b ≤ K) (h1 : |h| ≤ 1)
include hB h1

theorem resid_lip (hy : √(∑ a ∈ s, y a * y a) ≤ 1) : ∑ a ∈ s, |resid s (T 0) y a - resid s (T h) y a| ≤ K * |h| := by
  simpa [resid, sub_mul] using sum_abs_sum_le (K := K * |h|) (fun a b => (hT a b).lip h1) (by simp only [← sum_mul]; gcongr) hy

theorem resid_ev (hΩ : ∑ a ∈ s, nm 1 (Ω a) ≤ β) :
    ∑ a ∈ s, |resid s (T h) (ev h <| Ω ·) a - ev h (resid s τ Ω a)| ≤ (β + K * β) * |h| ^ 3 := by
  have e (a) : Tay (ev · (Ω a)) _ _ := tay_poly fun _ => rfl
  --> e : ∀ (a : ι), Tay (fun x => (ev x) (Ω a)) (Ω a) (nm 1 (Ω a))
  refine (sum_le_sum fun a _ => ((e a).sub (.sum fun b _ => (hT a b).mul (e b))).rem h1).trans ?_
  --> ⊢ ∑ i ∈ s, (nm 1 (Ω i) + ∑ i_1 ∈ s, B i i_1 * nm 1 (Ω i_1)) * |h| ^ 3 ≤ (β + K * β) * |h| ^ 3
  grw [← sum_mul, sum_add_distrib, hΩ, ← sum_abs_sum_le (x := (nm 1 <| Ω ·)) (β := β) (fun a b => (abs_of_nonneg (hT a b).nonneg).le) hB
    (l2_le (by simpa [abs_of_nonneg (nm_nonneg _ _)]))]
  --> ⊢ (β + ∑ x ∈ s, ∑ i ∈ s, B x i * nm 1 (Ω i)) * |h| ^ 3 ≤ (β + ∑ a ∈ s, |∑ b ∈ s, B a b * nm 1 (Ω b)|) * |h| ^ 3
  gcongr; /-> x : ι;  a✝ : x ∈ s  ⊢ ∑ i ∈ s, B x i * nm 1 (Ω i) ≤ |∑ b ∈ s, B x b * nm 1 (Ω b)| -/ exact le_abs_self _

end

structure Gapped (s : ℕ → Finset ι) (o : ι) (T : ℝ → ι → ι → ℝ) (τ : ι → ι → Jet) : Prop where
  mem (d) : o ∈ s d
  symm (a b) : τ a b = τ b a
  tay : ∃ (B : ι → ι → ℝ) (K : ℝ), (∀ a b, Tay (T · a b) (τ a b) (B a b)) ∧ ∀ d, ∑ a ∈ s d, ∑ b ∈ s d, B a b ≤ K
  gap : ∃ γ > 0, ∀ d (y : ι → ℝ), γ * ∑ a ∈ s d, y a * y a ≤ ∑ a ∈ s d, y a * resid (s d) (T 0) y a + y o * y o
  top (h) : ∀ ε > 0, ∀ᶠ d in atTop, ∃ y : ι → ℝ, ∑ a ∈ s d, y a * y a = 1 ∧
    ∀ x, |∑ a ∈ s d, y a * resid (s d) (T h) x a| ≤ ε * √(∑ a ∈ s d, x a * x a)

variable {s : ℕ → Finset ι} {o : ι} {T : ℝ → ι → ι → ℝ} {τ : ι → ι → Jet} {ε : ℝ}

theorem Gapped.exists_kernel (H : Gapped s o T τ) (ε0 : 0 < ε) : ∀ᶠ d in atTop, ∃ Ω : ι → Jet,
    nm 1 (1 - Ω o) ≤ ε ∧ resid (s d) τ Ω o = 1 - Ω o ∧ ∀ a ∈ s d, a ≠ o → resid (s d) τ Ω a = 0 := by
  obtain ⟨mem, -, ⟨B, K, hT, hB⟩, ⟨γ, γ0, gap⟩, top⟩ := H
  --> mem : ∀ (d : ℕ), o ∈ s d
  --> top : ∀ (h ε : ℝ), ε > 0 → ∀ᶠ (d : ℕ) in atTop, ∃ y, ∑ a ∈ s d, y a * y a = 1 ∧ ∀ (x : ι → ℝ), |∑ a ∈ s d, y a * resid (s d) (T h) x a| ≤ ε * √(∑ a ∈ s d, x a * x a)
  --> B : ι → ι → ℝ;  K : ℝ;  hT : ∀ (a b : ι), Tay (fun x => T x a b) (τ a b) (B a b)
  --> hB : ∀ (d : ℕ), ∑ a ∈ s d, ∑ b ∈ s d, B a b ≤ K;  γ : ℝ;  γ0 : γ > 0
  --> gap : ∀ (d : ℕ) (y : ι → ℝ), γ * ∑ a ∈ s d, y a * y a ≤ ∑ a ∈ s d, y a * resid (s d) (T 0) y a + y o * y o
  classical
  let v (a) : ℝ := if a = o then 1 else 0
  replace hT (a b) := (hT a b).sub (tay_const (v a * v b))
  --> hT : ∀ (a b : ι), Tay (fun h => T h a b - v a * v b) (τ a b - C (v a * v b)) (B a b + |v a * v b|)
  replace hB (d) : ∑ a ∈ s d, ∑ b ∈ s d, (B a b + |v a * v b|) ≤ K + 1 := by simp [sum_add_distrib, v, apply_ite abs, mem, hB]
  have e (d h) (y x : ι → ℝ) : ∑ a ∈ s d, y a * resid (s d) (fun a b => T h a b - v a * v b) x a =
      ∑ a ∈ s d, y a * resid (s d) (T h) x a + y o * x o := by
    simp [resid, sub_mul, mul_sub, v, mem]; /-> ⊢ ∑ x_1 ∈ s d, y x_1 * x x_1 - (∑ x_1 ∈ s d, y x_1 * ∑ x_2 ∈ s d, T h x_1 x_2 * x x_2 - y o * x o) = ∑ x_1 ∈ s d, y x_1 * x x_1 - ∑ x_1 ∈ s d, y x_1 * ∑ b ∈ s d, T h x_1 b * x b + y o * x o -/ ring
  obtain ⟨A, hA⟩ := exists_resid_jet hT (K + 1) γ0
  --> A : ℝ
  --> hA : ∀ (s : Finset ι) (f : ι → ℝ), ∑ a ∈ s, ∑ b ∈ s, (B a b + |v a * v b|) ≤ K + 1 → (∀ (y : ι → ℝ), γ * ∑ a ∈ s, y a * y a ≤ ∑ a ∈ s, y a * resid s (fun a b => T 0 a b - v a * v b) y a) → ∑ a ∈ s, |f a| ≤ 1 → ∃ Ω, (∀ a ∈ s, resid s (fun a b => τ a b - C (v a * v b)) Ω a = C (f a)) ∧ ∑ a ∈ s, nm 1 (Ω a) ≤ A
  have small (f : ℝ → ℝ) (c : Continuous f) (z : f 0 = 0) {ε : ℝ} (p : 0 < ε) : ∀ᶠ h in 𝓝 0, f h ≤ ε :=
    (c.tendsto' 0 0 z).eventually_le_const p
  obtain ⟨h, h0, h1, h2, h3⟩ := ((small id continuous_id rfl one_pos).and <|
    (small (fun h => h ^ 3 + |K + 1| * h) (by fun_prop) (by simp) (half_pos γ0)).and <|
    small (4 * ((2 + |K + 1|) * A / (γ / 2)) * ·) (by fun_prop) (by simp) ε0).exists_gt
  --> h : ℝ;  h0 : 0 < h;  h1 : id h ≤ 1;  h2 : h ^ 3 + |K + 1| * h ≤ γ / 2
  --> h3 : 4 * ((2 + |K + 1|) * A / (γ / 2)) * h ≤ ε
  filter_upwards [(eventually_all_finset {0, h, -h}).2 fun u _ => top u _ (pow_pos h0 3)] with d top
  --> d : ℕ
  --> top : ∀ i ∈ {0, h, -h}, ∃ y, ∑ a ∈ s d, y a * y a = 1 ∧ ∀ (x : ι → ℝ), |∑ a ∈ s d, y a * resid (s d) (T i) x a| ≤ h ^ 3 * √(∑ a ∈ s d, x a * x a)
  obtain ⟨Ω, eΩ, hΩ⟩ := hA (s d) v (hB d) (by simpa only [e] using gap d) (by simp [v, apply_ite abs, mem])
  --> Ω : ι → Jet;  eΩ : ∀ a ∈ s d, resid (s d) (fun a b => τ a b - C (v a * v b)) Ω a = C (v a)
  --> hΩ : ∑ a ∈ s d, nm 1 (Ω a) ≤ A
  have r (a) (ha : a ∈ s d) : resid (s d) τ Ω a = C (v a) * (1 - Ω o) := by
    nth_rw 1 [mul_one_sub, ← eΩ a ha]
    --> ⊢ resid (s d) τ Ω a = resid (s d) (fun a b => τ a b - C (v a * v b)) Ω a - C (v a) * Ω o
    simp [resid, sub_mul, v, apply_ite C, mem]; /-> ⊢ Ω a - ∑ b ∈ s d, τ a b * Ω b = Ω a - (∑ x ∈ s d, τ a x * Ω x - if a = o then Ω o else 0) - if a = o then Ω o else 0 -/ ring
  refine ⟨Ω, (nm_le_of_ev h0 h1 fun u hu => ?_).trans h3, by simp +contextual [r, mem, v]⟩
  --> u : ℝ;  hu : u ∈ {0, h, -h}  ⊢ |(ev u) (1 - Ω o)| ≤ (2 + |K + 1|) * A / (γ / 2) * h ^ 3
  obtain ⟨y, y1, hy⟩ := top u hu
  --> y : ι → ℝ;  y1 : ∑ a ∈ s d, y a * y a = 1
  --> hy : ∀ (x : ι → ℝ), |∑ a ∈ s d, y a * resid (s d) (T u) x a| ≤ h ^ 3 * √(∑ a ∈ s d, x a * x a)
  replace hu : |u| ≤ h := by clear * - hu h0; grind
  have a := abs_sum_mul_le y (resid_lip hT (hB d) (hu.trans h1) (y := y) (by simp [y1]))
  --> a : |∑ a ∈ s d, y a * (resid (s d) (fun a b => T 0 a b - v a * v b) y a - resid (s d) (fun a b => T u a b - v a * v b) y a)| ≤ √(∑ a ∈ s d, y a * y a) * ((K + 1) * |u|)
  have b := abs_sum_mul_le y (resid_ev hT (hB d) (hu.trans h1) hΩ)
  --> b : |∑ a ∈ s d, y a * (resid (s d) (fun a b => T u a b - v a * v b) (fun x => (ev u) (Ω x)) a - (ev u) (resid (s d) (fun a b => τ a b - C (v a * v b)) Ω a))| ≤ √(∑ a ∈ s d, y a * y a) * ((A + (K + 1) * A) * |u| ^ 3)
  have c : ∑ a ∈ s d, y a * ev u (resid (s d) (fun a b => τ a b - C (v a * v b)) Ω a) = y o * ev u 1 := by
    simp +contextual only [eΩ]; /-> ⊢ ∑ x ∈ s d, y x * (ev u) (C (v x)) = y o * (ev u) 1 -/ simp [ev, v, mem, -MonoidWithZeroHom.map_ite_one_zero]
  simp only [mul_sub, sum_sub_distrib, e, c, y1, sqrt_one, one_mul] at a b
  --> a : |∑ a ∈ s d, y a * resid (s d) (T 0) y a + y o * y o - (∑ a ∈ s d, y a * resid (s d) (T u) y a + y o * y o)| ≤ (K + 1) * |u|
  --> b : |∑ a ∈ s d, y a * resid (s d) (T u) (fun x => (ev u) (Ω x)) a + y o * (ev u) (Ω o) - y o * (ev u) 1| ≤ (A + (K + 1) * A) * |u| ^ 3
  have A0 : 0 ≤ A := (sum_nonneg fun _ _ => nm_nonneg ..).trans hΩ
  grw [le_abs_self (K + 1), hu] at a b
  --> a : … ≤ |K + 1| * h;  b : … ≤ (A + |K + 1| * A) * h ^ 3
  have p := hy y
  --> p : |∑ a ∈ s d, y a * resid (s d) (T u) y a| ≤ h ^ 3 * √(∑ a ∈ s d, y a * y a)
  have q := hy (ev u <| Ω ·)
  --> q : |∑ a ∈ s d, y a * resid (s d) (T u) (fun x => (ev u) (Ω x)) a| ≤ h ^ 3 * √(∑ a ∈ s d, (ev u) (Ω a) * (ev u) (Ω a))
  grw [l2_le (β := A) (by grw [abs_ev_le (hu.trans h1), hΩ])] at q
  --> q : |∑ a ∈ s d, y a * resid (s d) (T u) (fun x => (ev u) (Ω x)) a| ≤ h ^ 3 * A
  specialize gap d y
  --> gap : γ * ∑ a ∈ s d, y a * y a ≤ ∑ a ∈ s d, y a * resid (s d) (T 0) y a + y o * y o
  rw [y1] at p gap
  --> gap : γ * 1 ≤ ∑ a ∈ s d, y a * resid (s d) (T 0) y a + y o * y o
  --> p : |∑ a ∈ s d, y a * resid (s d) (T u) y a| ≤ h ^ 3 * √1
  have : |y o| ≤ 1 := abs_le_one_iff_mul_self_le_one.2 (y1 ▸ single_le_sum (fun a _ => mul_self_nonneg (y a)) (mem d))
  have : γ / 2 ≤ |y o| := by
    grw [← mul_le_of_le_one_left (abs_nonneg (y o)) this, abs_mul_abs_self]
    --> ⊢ γ / 2 ≤ y o * y o
    rw [sqrt_one] at p
    --> p : |∑ a ∈ s d, y a * resid (s d) (T u) y a| ≤ h ^ 3 * 1
    linarith only [gap, le_of_abs_le a, le_of_abs_le p, h2]
  rw [div_mul_eq_mul_div, le_div_iff₀ (half_pos γ0)]
  --> ⊢ |(ev u) (1 - Ω o)| * (γ / 2) ≤ (2 + |K + 1|) * A * h ^ 3
  grw [this, ← abs_mul, map_sub]
  --> ⊢ |((ev u) 1 - (ev u) (Ω o)) * y o| ≤ (2 + |K + 1|) * A * h ^ 3
  rw [abs_le] at b q ⊢
  --> b : -((A + |K + 1| * A) * h ^ 3) ≤ … ∧ ∑ a ∈ s d, y a * resid (s d) (T u) (fun x => (ev u) (Ω x)) a + y o * (ev u) (Ω o) - y o * (ev u) 1 ≤ (A + |K + 1| * A) * h ^ 3
  --> q : -(h ^ 3 * A) ≤ … ∧ ∑ a ∈ s d, y a * resid (s d) (T u) (fun x => (ev u) (Ω x)) a ≤ h ^ 3 * A
  --> ⊢ -((2 + |K + 1|) * A * h ^ 3) ≤ ((ev u) 1 - (ev u) (Ω o)) * y o ∧ ((ev u) 1 - (ev u) (Ω o)) * y o ≤ (2 + |K + 1|) * A * h ^ 3
  constructor <;> linarith only [b, q]

/-- `e` is `ψ` minus a multiple of the kernel. -/
theorem Gapped.exists_error (H : Gapped s o T τ) (ψ : ι → Jet) (ε0 : 0 < ε) : ∀ᶠ d in atTop, ∃ e : ι → Jet,
    e o = 0 ∧ (∀ a ∈ s d, a ≠ o → resid (s d) τ e a = resid (s d) τ ψ a) ∧
      nm 1 (∑ a ∈ s d, (ψ a - e a) * resid (s d) τ ψ a) ≤ ε := by
  obtain ⟨δ, δ0, hδ⟩ := exists_pos_mul_lt ε0 (nm 1 (ψ o ^ 2) * 2)
  --> δ : ℝ;  δ0 : 0 < δ;  hδ : nm 1 (ψ o ^ 2) * 2 * δ < ε
  filter_upwards [H.exists_kernel (lt_min δ0 one_half_pos)] with d ⟨Ω, b, e, z⟩
  --> d : ℕ;  Ω : ι → Jet;  b : nm 1 (1 - Ω o) ≤ min δ (1 / 2);  e : resid (s d) τ Ω o = 1 - Ω o
  --> z : ∀ a ∈ s d, a ≠ o → resid (s d) τ Ω a = 0
  rw [le_min_iff] at b
  --> b : nm 1 (1 - Ω o) ≤ δ ∧ nm 1 (1 - Ω o) ≤ 1 / 2
  obtain ⟨i, hi⟩ := exists_inv (a := Ω o) fun h => by have := (abs_le_nm _).1.trans b.2; /-> h : (Ω o).c0 = 0;  this : |(1 - Ω o).c0| ≤ 1 / 2  ⊢ False -/ norm_num [h] at this
  --> i : Jet;  hi : Ω o * i = 1
  refine ⟨fun a => ψ a - ψ o * i * Ω a, by linear_combination -ψ o * hi, fun a ha h => ?_, ?_⟩
  --> a : ι;  ha : a ∈ s d;  h : a ≠ o
  --> ⊢ resid (s d) τ (fun a => ψ a - ψ o * i * Ω a) a = resid (s d) τ ψ a
  · simp only [resid, mul_sub, sum_sub_distrib, mul_left_comm (τ _ _), ← mul_sum, ← sub_eq_zero.1 (z a ha h)]; /-> ⊢ ψ a - ψ o * i * Ω a - (∑ x ∈ s d, τ a x * ψ x - ψ o * i * Ω a) = ψ a - ∑ b ∈ s d, τ a b * ψ b -/ ring
  --> ⊢ nm 1 (∑ a ∈ s d, (ψ a - (fun a => ψ a - ψ o * i * Ω a) a) * resid (s d) τ ψ a) ≤ ε
  simp only [sub_sub_cancel, mul_assoc, ← mul_sum]
  --> ⊢ nm 1 (ψ o * (i * ∑ i ∈ s d, Ω i * resid (s d) τ ψ i)) ≤ ε
  have : nm 1 (i - 1) ≤ nm 1 (1 - Ω o) + nm 1 (i - 1) * nm 1 (1 - Ω o) := by
    grw [← nm_mul, ← nm_add]; /-> ⊢ nm 1 (i - 1) ≤ nm 1 (1 - Ω o + (i - 1) * (1 - Ω o)) -/ exact (congrArg _ (by linear_combination hi)).le
  have : nm 1 (i - 1) ≤ 2 * δ := by nlinarith [nm_nonneg 1 (i - 1)]
  have _ := nm_nonneg 1 (ψ o ^ 2)
  --> x✝ : 0 ≤ nm 1 (ψ o ^ 2)
  grw [resid_comm H.symm, sum_eq_single_of_mem o (H.mem d) (by simp +contextual [z]), e, ← hδ, mul_assoc, ← this, ← nm_mul]
  --> ⊢ nm 1 (ψ o * (i * (ψ o * (1 - Ω o)))) ≤ nm 1 (ψ o ^ 2 * (i - 1))
  exact (congrArg _ (by linear_combination -ψ o ^ 2 * hi)).le

end

end Jet
end

section -- Jet.Tilt
/-! The model in the field `h`, with mode `k` displaced by `m k * h` and norm `1`, and the jet of its transfer matrix. -/
namespace Jet
open Finset Filter Topology Real Fock Ising Model

noncomputable section

variable {R : Type*} [CommRing R] {d j M : ℕ}

def box (d : ℕ) : ℕ → Finset (List ℕ)
  | 0 => {[]}
  | j + 1 => (range (d + 1) ×ˢ box d j).image fun p => p.1 :: p.2

def ker (O : ℕ → ℕ → ℕ → R) : ℕ → List ℕ → List ℕ → R
  | 0, _, _ => 1
  | j + 1, a, b => O j (a.headD 0) (b.headD 0) * ker O j a.tail b.tail

theorem sum_box (f : List ℕ → R) : ∑ a ∈ box d (j + 1), f a = ∑ n ∈ range (d + 1), ∑ a ∈ box d j, f (n :: a) := by
  rw [box, sum_image fun _ _ _ _ => by simp [Prod.ext_iff], sum_product]

@[simp] theorem box_zero : box d 0 = {[]} := rfl

theorem vac_mem (d : ℕ) : List.replicate j 0 ∈ box d j := by induction j <;> simp [box, List.replicate, *]

theorem dot_eq (x y : Vec) : dot d j x y = ∑ a ∈ box d j, x a * y a := by
  induction j generalizing x y with
  --> ⊢ ((dot d 0) x) y = ∑ a ∈ box d 0, x a * y a
  | zero => simp; /-> ⊢ ((dot d 0) x) y = x [] * y [] -/ rfl
  --> ih : ∀ (x y : Vec), ((dot d j) x) y = ∑ a ∈ box d j, x a * y a
  --> ⊢ ((dot d (j + 1)) x) y = ∑ a ∈ box d (j + 1), x a * y a
  | succ j ih => simp only [dot_succ, sum_box, ih]; /-> ⊢ ∑ x_1 ∈ range (d + 1), ∑ a ∈ box d j, (sl x_1) x a * (sl x_1) y a = ∑ n ∈ range (d + 1), ∑ a ∈ box d j, x (n :: a) * y (n :: a) -/ rfl

theorem dot_act_eq (O : ℕ → ℕ → ℕ → ℝ) (x y : Vec) :
    dot d j x (act d O j y) = ∑ a ∈ box d j, x a * ∑ b ∈ box d j, ker O j a b * y b := by
  induction j generalizing x y with
  --> ⊢ ((dot d 0) x) ((act d O 0) y) = ∑ a ∈ box d 0, x a * ∑ b ∈ box d 0, ker O 0 a b * y b
  | zero => simp [ker]; rfl
  | succ j ih =>
    --> ih : ∀ (x y : Vec), ((dot d j) x) ((act d O j) y) = ∑ a ∈ box d j, x a * ∑ b ∈ box d j, ker O j a b * y b
    --> ⊢ ((dot d (j + 1)) x) ((act d O (j + 1)) y) = ∑ a ∈ box d (j + 1), x a * ∑ b ∈ box d (j + 1), ker O (j + 1) a b * y b
    simp only [dot_act_succ, sum_box, ih, mul_sum, sum_comm (s := box d j) (t := range _), ker, mul_assoc, mul_left_comm (x _) (O ..)]
    --> ⊢ ∑ x_1 ∈ range (d + 1), ∑ x_2 ∈ range (d + 1), ∑ x_3 ∈ box d j, ∑ i ∈ box d j, O j x_1 x_2 * ((sl x_1) x x_3 * (ker O j x_3 i * (sl x_2) y i)) = ∑ x_1 ∈ range (d + 1), ∑ y_1 ∈ range (d + 1), ∑ x_2 ∈ box d j, ∑ x_3 ∈ box d j, O j ((x_1 :: x_2).headD 0) ((y_1 :: x_3).headD 0) * (x (x_1 :: x_2) * (ker O j (x_1 :: x_2).tail (y_1 :: x_3).tail * y (y_1 :: x_3)))
    rfl

theorem sum_ker (O : ℕ → ℕ → ℕ → R) : ∑ a ∈ box d j, ∑ b ∈ box d j, ker O j a b =
    ∏ k ∈ range j, ∑ n ∈ range (d + 1), ∑ m ∈ range (d + 1), O k n m := by
  induction j <;> simp [ker, sum_box, ← mul_sum, ← sum_mul, prod_range_succ_comm, *]

theorem tay_ker {O : ℝ → ℕ → ℕ → ℕ → ℝ} {Z : ℕ → ℕ → ℕ → Jet} {B : ℕ → ℕ → ℕ → ℝ}
    (H : ∀ k n m, Tay (O · k n m) (Z k n m) (B k n m)) : ∀ j a b, Tay (fun h => ker (O h) j a b) (ker Z j a b) (ker B j a b)
  | 0, _, _ => by simpa [ker] using tay_const 1
  | j + 1, _, _ => (H _ _ _).mul (tay_ker H j _ _)

theorem hasJet_pres {J : ℕ → ℝ} (W : Weak J) (pos : ∀ n, 0 < J n) : HasJet (pres J) ⟨pres J 0, 0, chi J / 2⟩ := by
  refine (hasJet_ev _).near (B := chi J * 4445) fun h h1 => ?_
  --> h : ℝ;  h1 : |h| ≤ 1
  --> ⊢ |pres J h - (ev h) { c0 := pres J 0, c1 := 0, c2 := chi J / 2 }| ≤ chi J * 4445 * |h| ^ 3
  have a := W.pres_add_le pos le_rfl h
  --> a : pres J (0 + h) - pres J 0 ≤ mag J 0 * h + chi J * (h ^ 2 / 2)
  have b := le_of_tendsto_of_tendsto' ((W.tendsto_varM.mul_const (sinh h ^ 2 / (1 + 4445 * sinh h ^ 2) / 2)).mono_left dyadic_le)
    (W.tendsto_pres_sub W h 0) fun N => by grw [← (W.log_ZN_mem pos N h).1, div_mul_eq_mul_div]
  --> b : chi J * (sinh h ^ 2 / (1 + 4445 * sinh h ^ 2) / 2) ≤ pres J h - pres J 0
  have s : h ^ 2 ≤ sinh h ^ 2 := by simp [sq_le_sq, abs_sinh]
  have c : h ^ 2 - 4445 * |h| ^ 3 ≤ sinh h ^ 2 / (1 + 4445 * sinh h ^ 2) := by
    grw [← pow_le_pow_of_le_one (abs_nonneg h) h1 (show 3 ≤ 2 * 2 by simp), pow_mul, sq_abs, le_div_iff₀ (by positivity)]
    --> ⊢ (h ^ 2 - 4445 * (h ^ 2) ^ 2) * (1 + 4445 * sinh h ^ 2) ≤ sinh h ^ 2
    linarith [sq_nonneg (h ^ 3), mul_le_mul_of_nonneg_left s (sq_nonneg (8890 * h ^ 2 - 1))]
  have := W.one_le_chi
  --> this : 1 ≤ chi J
  grw [← c] at b
  --> b : chi J * ((h ^ 2 - 4445 * |h| ^ 3) / 2) ≤ pres J h - pres J 0
  rw [mag_zero W.nonneg, zero_add] at a
  --> a : pres J h - pres J 0 ≤ 0 * h + chi J * (h ^ 2 / 2)
  have : 0 ≤ chi J * |h| ^ 3 := by positivity
  simp only [ev, AddMonoidHom.mk'_apply, abs_le]
  --> ⊢ -(chi J * 4445 * |h| ^ 3) ≤ pres J h - (pres J 0 + 0 * h + chi J / 2 * h ^ 2) ∧ pres J h - (pres J 0 + 0 * h + chi J / 2 * h ^ 2) ≤ chi J * 4445 * |h| ^ 3
  constructor <;> linarith

section
variable {X : Model} {D : ℕ → ℝ} {ε : ℝ}

def tmat (X : Model) (M : ℕ) (a b : List ℕ) : ℝ := ∑ σ, X.c σ * ker (X.W σ) M a b

theorem sum_resid (x y : Vec) : ∑ a ∈ box d M, x a * resid (box d M) (tmat X M) y a = (dot d M - X.B 1 d M) x y := by
  simp [B, S, dot_act_eq]
  --> ⊢ … = ((dot d M) x) y - (X.c true * ∑ a ∈ box d M, x a * ∑ b ∈ box d M, ker (X.W true) M a b * y b + X.c false * ∑ a ∈ box d M, x a * ∑ b ∈ box d M, ker (X.W false) M a b * y b)
  simp [dot_eq, resid, tmat, mul_sub, add_mul, mul_add, sum_add_distrib, mul_sum, mul_assoc, mul_left_comm]

variable (O : X.Ok M) (L1 : X.L M = 1)
include O L1

theorem top_of (ε0 : 0 < ε) : ∀ᶠ d in atTop, ∃ y, dot d M y y = 1 ∧ ∀ x, |(dot d M - X.B 1 d M) y x| ≤ ε * nrm d M x := by
  have l : exp (-ε ^ 2) < 1 := by simp [ε0]
  filter_upwards [O.exists_lt_B (exp_pos _) (L1 ▸ l)] with d ⟨y, hy⟩
  --> d : ℕ;  y : Vec;  hy : rexp (-ε ^ 2) * ((dot d M) y) y < ((X.B 1 d M) y) y
  have b := O.B_le d
  --> b : ∀ (y : Vec), ((X.B 1 d M) y) y ≤ X.L M * ((dot d M) y) y
  simp only [L1, one_mul] at b
  --> b : ∀ (y : Vec), ((X.B 1 d M) y) y ≤ ((dot d M) y) y
  have p : 0 < dot d M y y := by nlinarith [b y]
  have e (F : Form) : F ((nrm d M y)⁻¹ • y) ((nrm d M y)⁻¹ • y) = F y y / dot d M y y := by simp [← nrm_sq]; /-> ⊢ (nrm d M y)⁻¹ * ((nrm d M y)⁻¹ * (F y) y) = (F y) y / nrm d M y ^ 2 -/ ring
  refine ⟨_, (e _).trans (div_self p.ne'), fun x => (abs_le_of_dom (dot d M - X.B 1 d M) (by simp [dot_comm x, B_comm x])
    fun y => (abs_of_nonneg (sub_nonneg.2 (b y))).le).trans (mul_le_mul ?_ ?_ (sqrt_nonneg _) ε0.le)⟩
  --> x : Vec  ⊢ √(((dot d M - X.B 1 d M) ((nrm d M y)⁻¹ • y)) ((nrm d M y)⁻¹ • y)) ≤ ε
  · grw [← add_one_le_exp] at hy
    --> hy : (-ε ^ 2 + 1) * ((dot d M) y) y < ((X.B 1 d M) y) y
    rw [e, sqrt_le_left ε0.le, div_le_iff₀ p]; simp; /-> ⊢ ((dot d M) y) y ≤ ε ^ 2 * ((dot d M) y) y + ((X.B 1 d M) y) y -/ linarith
  --> x : Vec  ⊢ √(((dot d M - X.B 1 d M) x) x) ≤ nrm d M x
  · exact sqrt_le_sqrt (sub_le_self _ (O.B_nonneg ..))

theorem gap_of (H : X.Hardy D M) (hD : ∀ k < M, 0 < D k) :
    ∃ γ > 0, ∀ d y, γ * dot d M y y ≤ (dot d M - X.B 1 d M) y y + vac M y * vac M y := by
  obtain ⟨c, c0, c1, hc⟩ := ((eventually_le_nhds one_pos).and <|
    (eventually_all_finset (range M)).2 fun k hk => eventually_le_nhds (hD k (mem_range.1 hk))).exists_gt
  --> c : ℝ;  c0 : 0 < c;  c1 : c ≤ 1;  hc : ∀ i ∈ range M, c ≤ D i
  refine ⟨c / 3, by positivity, fun d y => ?_⟩
  --> d : ℕ;  y : Vec  ⊢ c / 3 * ((dot d M) y) y ≤ ((dot d M - X.B 1 d M) y) y + (vac M) y * (vac M) y
  obtain ⟨u, hu, e⟩ : ∃ u, vac M u = vac M y ∧ ∀ x, dot d M u x = vac M y * vac M x :=
    ⟨Pi.single (.replicate M 0) (vac M y), by simp [vac, dot_eq, Pi.single_apply, vac_mem]⟩
  have a := wdot_le (a := 0) (b := 1) (c := c) (v := 0) (v' := D) (j := M) (by simpa using hc) d (y - u)
  --> a : 0 * ((wdot d 0 M) (y - u)) (y - u) + c * (((dot d M) (y - u)) (y - u) - (vac M) (y - u) ^ 2) ≤ 1 * ((wdot d D M) (y - u)) (y - u)
  grw [H d _ (by simp [hu])] at a
  --> a : … ≤ 1 * (((dot d M) (y - u)) (y - u) - ((X.N 1 d M) (y - u)) (y - u))
  have b := O.B_le d (y + u)
  --> b : ((X.B 1 d M) (y + u)) (y + u) ≤ X.L M * ((dot d M) (y + u)) (y + u)
  have b' := O.B_le d y
  --> b' : ((X.B 1 d M) y) y ≤ X.L M * ((dot d M) y) y
  simp only [map_add, map_sub, LinearMap.add_apply, LinearMap.sub_apply, dot_comm y u, e, hu, L1, N_apply] at a b b' ⊢
  --> a : 0 * (((wdot d 0 M) y) y - ((wdot d 0 M) u) y - (((wdot d 0 M) y) u - ((wdot d 0 M) u) u)) + c * (((dot d M) y) y - (vac M) y * (vac M) y - ((vac M) y * (vac M) y - (vac M) y * (vac M) y) - ((vac M) y - (vac M) y) ^ 2) ≤ 1 * (((dot d M) y) y - (vac M) y * (vac M) y - ((vac M) y * (vac M) y - (vac M) y * (vac M) y) - (((X.B 1 d M) y) y / 1 - ((X.B 1 d M) u) y / 1 - (((X.B 1 d M) y) u / 1 - ((X.B 1 d M) u) u / 1)))
  --> b : ((X.B 1 d M) y) y + ((X.B 1 d M) u) y + (((X.B 1 d M) y) u + ((X.B 1 d M) u) u) ≤ 1 * (((dot d M) y) y + (vac M) y * (vac M) y + ((vac M) y * (vac M) y + (vac M) y * (vac M) y))
  --> b' : ((X.B 1 d M) y) y ≤ 1 * ((dot d M) y) y
  --> ⊢ c / 3 * ((dot d M) y) y ≤ ((dot d M) y) y - ((X.B 1 d M) y) y + (vac M) y * (vac M) y
  linarith [O.B_nonneg d u, mul_le_mul_of_nonneg_right c1 (sq_nonneg (vac M y))]

end

variable (X : Model) (m : ℕ → ℝ) (M : ℕ)

def tilt (h : ℝ) : Model := ⟨X.lam, X.g, (m · * h), h + ∑ k ∈ range M, 2 * X.nu k * (m k * h),
  pres (X.J M) h + ∑ k ∈ range M, X.nu k * (m k * h) ^ 2⟩

def γJ (σ : Bool) (k : ℕ) : Jet := ⟨X.g k * sg σ, -(X.g k * m k), 0⟩

def lossJ (σ : Bool) (k : ℕ) : Jet := ⟨0, -(2 * X.nu k * m k * sg σ), X.nu k * m k ^ 2⟩

def WJ (σ : Bool) (k : ℕ) : ℕ → ℕ → Jet := GJ (X.lam k) (γJ X m σ k) (γJ X m σ k)

def cJ (σ : Bool) : Jet := jexp (lin (sg σ) - ⟨pres (X.J M) 0, 0, chi (X.J M) / 2⟩ - ∑ k ∈ range M, lossJ X m σ k)

def tmatJ (a b : List ℕ) : Jet := ∑ σ, cJ X m M σ * ker (WJ X m σ) M a b

theorem L_tilt (h : ℝ) : (tilt X m M h).L M = 1 := by simp [L, P, tilt, Model.field, const, nu, J]

variable {X M} {D : ℕ → ℝ} (O : X.Ok M) (pos : ∀ n, 0 < X.J M n)
include O pos

theorem hasJet_c (σ : Bool) : HasJet (fun h => (tilt X m M h).c σ) (cJ X m M σ) := by
  refine (((hasJet_ev _).sub (hasJet_pres O.weak pos)).sub (hasJet_ev _)).exp.congr (fun h => congrArg exp ?_) rfl
  --> h : ℝ
  --> ⊢ (tilt X m M h).b * sg σ - (tilt X m M h).F = (ev h) (lin (sg σ)) - pres (X.J M) h - (ev h) (∑ k ∈ range M, lossJ X m σ k)
  simp [tilt, ev, lossJ, ← mul_assoc, mul_pow, ← sum_mul, -map_sum]; /-> ⊢ (h + (∑ i ∈ range M, 2 * X.nu i * m i) * h) * sg σ - (pres (X.J M) h + (∑ i ∈ range M, X.nu i * m i ^ 2) * h ^ 2) = sg σ * h - pres (X.J M) h - (-((∑ i ∈ range M, 2 * X.nu i * m i) * sg σ * h) + (∑ x ∈ range M, X.nu x * m x ^ 2) * h ^ 2) -/ ring

theorem gapped (H : (tilt X m M 0).Hardy D M) (hD : ∀ k < M, 0 < D k) :
    Gapped (box · M) (.replicate M 0) (fun h => tmat (tilt X m M h) M) (tmatJ X m M) := by
  have ok (h) : (tilt X m M h).Ok M := ⟨O.modes, O.weak⟩
  refine ⟨vac_mem, fun a b => ?_, ?_, ?_, ?_⟩
  --> a b : List ℕ  ⊢ tmatJ X m M a b = tmatJ X m M b a
  · have (σ : Bool) (j) : ker (WJ X m σ) j a b = ker (WJ X m σ) j b a := by
      induction j generalizing a b with
      --> ⊢ ker (WJ X m σ) 0 a b = ker (WJ X m σ) 0 b a
      | zero => rfl
      --> ih : ∀ (a b : List ℕ), ker (WJ X m σ) j a b = ker (WJ X m σ) j b a
      --> ⊢ ker (WJ X m σ) (j + 1) a b = ker (WJ X m σ) (j + 1) b a
      | succ j ih => exact congrArg₂ (· * ·) GJ_comm (ih ..)
    simp only [tmatJ, this]
  --> ⊢ ∃ B K, (∀ (a b : List ℕ), Tay (fun x => tmat (tilt X m M x) M a b) (tmatJ X m M a b) (B a b)) ∧ ∀ (d : ℕ), ∑ a ∈ box d M, ∑ b ∈ box d M, B a b ≤ K
  · choose A hA using hasJet_c m O pos
    --> A : Bool → ℝ;  hA : ∀ (σ : Bool), Tay (fun h => (tilt X m M h).c σ) (cJ X m M σ) (A σ)
    have t (σ k) : Tay (fun h => (tilt X m M h).γ k σ) (γJ X m σ k) _ := tay_poly fun h => by simp [γ, tilt, ev, γJ]; /-> σ : Bool;  k : ℕ;  h : ℝ  ⊢ X.g k * (sg σ - m k * h) = X.g k * sg σ + -(X.g k * m k * h) -/ ring
    --> t : ∀ (σ : Bool) (k : ℕ), Tay (fun h => (tilt X m M h).γ k σ) (γJ X m σ k) (nm 1 (γJ X m σ k))
    choose! B hB using fun σ k hk => have h := (O.modes k (mem_range.1 hk)).2; sum_sum_G_le h.1.le h.2 (t σ k).nonneg
    --> B : Bool → ℕ → ℝ
    --> hB : ∀ (σ : Bool), ∀ k ∈ range M, ∀ (N : ℕ), ∑ n ∈ range N, ∑ m_1 ∈ range N, G (X.lam k) (nm 1 (γJ X m σ k)) (nm 1 (γJ X m σ k)) n m_1 ≤ B σ k
    refine ⟨_, ∑ σ, A σ * ∏ k ∈ range M, B σ k,
      fun a b => .sum fun σ _ => (hA σ).mul (tay_ker (fun k => (t σ k).G (t σ k) (X.lam k)) M a b), fun d => ?_⟩
    --> d : ℕ
    --> ⊢ ∑ a ∈ box d M, ∑ b ∈ box d M, ∑ i, A i * ker (fun k => G |X.lam k| (nm 1 (γJ X m i k)) (nm 1 (γJ X m i k))) M a b ≤ ∑ σ, A σ * ∏ k ∈ range M, B σ k
    simp only [sum_comm (t := (univ : Finset Bool)), ← mul_sum, sum_ker]
    --> ⊢ ∑ x, A x * ∏ k ∈ range M, ∑ n ∈ range (d + 1), ∑ m_1 ∈ range (d + 1), G |X.lam k| (nm 1 (γJ X m x k)) (nm 1 (γJ X m x k)) n m_1 ≤ ∑ σ, A σ * ∏ k ∈ range M, B σ k
    gcongr with σ _ k hk
    --> σ : Bool;  a✝ : σ ∈ univ  ⊢ 0 ≤ A σ
    · exact (hA σ).nonneg
    --> σ : Bool;  a✝ : σ ∈ univ
    --> ⊢ ∀ i ∈ range M, 0 ≤ ∑ n ∈ range (d + 1), ∑ m_1 ∈ range (d + 1), G |X.lam i| (nm 1 (γJ X m σ i)) (nm 1 (γJ X m σ i)) n m_1
    · exact fun k _ => sum_nonneg fun _ _ => sum_nonneg fun _ _ => ((t σ k).G (t σ k) _ _ _).nonneg
    --> σ : Bool;  a✝ : σ ∈ univ;  k : ℕ;  hk : k ∈ range M
    --> ⊢ ∑ n ∈ range (d + 1), ∑ m_1 ∈ range (d + 1), G |X.lam k| (nm 1 (γJ X m σ k)) (nm 1 (γJ X m σ k)) n m_1 ≤ B σ k
    · rw [abs_of_pos (O.modes k (mem_range.1 hk)).2.1]; /-> ⊢ ∑ n ∈ range (d + 1), ∑ m_1 ∈ range (d + 1), G (X.lam k) (nm 1 (γJ X m σ k)) (nm 1 (γJ X m σ k)) n m_1 ≤ B σ k -/ exact hB σ k hk _
  --> ⊢ ∃ γ > 0, ∀ (d : ℕ) (y : List ℕ → ℝ), γ * ∑ a ∈ box d M, y a * y a ≤ ∑ a ∈ box d M, y a * resid (box d M) (tmat (tilt X m M 0) M) y a + y (List.replicate M 0) * y (List.replicate M 0)
  all_goals simp only [sum_resid]; simp only [← dot_eq]
  --> ⊢ ∃ γ > 0, ∀ (d : ℕ) (y : List ℕ → ℝ), γ * ((dot d M) y) y ≤ ((dot d M - (tilt X m M 0).B 1 d M) y) y + …
  exacts [gap_of (ok 0) (L_tilt ..) H hD, fun h _ => top_of (ok h) (L_tilt ..)]

end

end Jet
end

section -- Gen2.Kernel
/-! The ground state `a`, its derivative `b` in the field, and the formula `(χ - 1) / 2 * T[a] = V(a, b)`, in a large box. -/
namespace Gen2
open Finset Filter Topology Fock Model Ising Jet

variable {d M : ℕ} {lam g D : ℕ → ℝ} {ε : ℝ}

local notation "𝐗" => bare lam g M

theorem tilt_bare : tilt 𝐗 0 M 0 = 𝐗 := by simp [tilt, bare, J, funext_iff]

theorem sum_residJ (v : Vec) (Ω : List ℕ → Jet) : ∑ a ∈ Jet.box d M, C (v a) * resid (Jet.box d M) (tmatJ 𝐗 0 M) Ω a =
    let f (B : Form) : Jet := ⟨B v (Ω · |>.c0), B v (Ω · |>.c1), B v (Ω · |>.c2)⟩
    f (dot d M) - ∑ σ, ⟨1, sg σ, -((chi (𝐗.J M) - 1) / 2)⟩ * f (𝐗.S σ d M) := by
  have e (σ j a b) : ker (WJ 𝐗 0 σ) j a b = C (ker (𝐗.W σ) j a b) := by
    induction j generalizing a b with
    --> ⊢ Jet.ker (WJ 𝐗 0 σ) 0 a b = C (Jet.ker (𝐗.W σ) 0 a b)
    | zero => rfl
    --> ih : ∀ (a b : List ℕ), Jet.ker (WJ 𝐗 0 σ) j a b = C (Jet.ker (𝐗.W σ) j a b)
    --> ⊢ Jet.ker (WJ 𝐗 0 σ) (j + 1) a b = C (Jet.ker (𝐗.W σ) (j + 1) a b)
    | succ j ih => rw [Jet.ker, Jet.ker, ih, map_mul, W, ← GJ_C, WJ, show γJ 𝐗 0 σ j = C (𝐗.γ j σ) by ext <;> simp [γJ, γ, bare]]
  have c (σ) : cJ 𝐗 0 M σ = ⟨1, sg σ, -((chi (𝐗.J M) - 1) / 2)⟩ * C (𝐗.c σ) := by
    cases σ <;> ext <;> simp [cJ, lossJ, Model.c, bare, J, sg] <;> ring
  simp only [resid, mul_sub, sum_sub_distrib, tmatJ, e, c, sum_mul, mul_sum, sum_comm (t := (univ : Finset Bool))]
  simp only [mul_assoc, mul_left_comm (C (v _)) ⟨_, sg _, _⟩, mul_left_comm (C (v _)) (C (𝐗.c _)), ← mul_sum]
  refine congrArg₂ _ ?_ (sum_congr rfl fun _ _ => congrArg _ ?_) <;> ext <;> simp [S, dot_act_eq] <;> simp [dot_eq]

theorem exists_kernel (O : 𝐗.Ok M) (pos : ∀ n, 0 < 𝐗.J M n) (H : 𝐗.Hardy D M) (hD : ∀ k < M, 0 < D k) (s K K' : ℝ) (ε0 : 0 < ε) :
    ∀ᶠ d in atTop, ∃ a b δ, vac M a = s ∧ proj 0 a = a ∧ proj 1 b = b ∧
      (∀ v, dot d M v a - 𝐗.B 1 d M v a = δ * vac M v ∧ dot d M v b - 𝐗.B 1 d M v b = 𝐗.B sg d M v a) ∧
      |(chi (𝐗.J M) - 1) / 2 * 𝐗.B 1 d M a a - 𝐗.B sg d M a b + K * δ| + K' * δ ^ 2 ≤ ε := by
  obtain ⟨η, η0, hη⟩ := Metric.nhds_basis_closedBall.eventually_iff.1 <| ((continuous_fst.tendsto (0 : ℝ × ℝ)).eventually_lt_const one_pos).and <|
    (by fun_prop (disch := simp) : ContinuousAt (fun x : ℝ × ℝ =>
      |(s / (1 - x.1)) ^ 2 * x.2 + K * (s / (1 - x.1) * x.1)| + K' * (s / (1 - x.1) * x.1) ^ 2) 0).eventually_le_const (u := ε) (by simpa)
  --> η : ℝ;  η0 : 0 < η
  --> hη : ∀ ⦃x : ℝ × ℝ⦄, x ∈ Metric.closedBall 0 η → x.1 < 1 ∧ |(s / (1 - x.1)) ^ 2 * x.2 + K * (s / (1 - x.1) * x.1)| + K' * (s / (1 - x.1) * x.1) ^ 2 ≤ ε
  filter_upwards [(gapped 0 O pos (tilt_bare.symm ▸ H) hD).exists_kernel η0] with d ⟨Ω, b, e, z⟩
  --> d : ℕ;  Ω : List ℕ → Jet;  b : nm 1 (1 - Ω (List.replicate M 0)) ≤ η
  --> e : resid (Jet.box d M) (tmatJ 𝐗 0 M) Ω (List.replicate M 0) = 1 - Ω (List.replicate M 0)
  --> z : ∀ a ∈ Jet.box d M, a ≠ List.replicate M 0 → resid (Jet.box d M) (tmatJ 𝐗 0 M) Ω a = 0
  obtain ⟨lt, h⟩ := @hη (1 - (Ω (.replicate M 0)).c0, 0 - (Ω (.replicate M 0)).c2)
    (mem_closedBall_zero_iff.2 ((max_le (abs_le_nm _).1 (abs_le_nm _).2.2).trans b))
  --> lt : (1 - (Ω (List.replicate M 0)).c0, 0 - (Ω (List.replicate M 0)).c2).1 < 1
  have E (v) := (sum_residJ v Ω).symm.trans (sum_eq_single_of_mem _ (vac_mem d) fun a h n => mul_eq_zero_of_right _ (z a h n))
  --> E : ∀ (v : Vec), (have f := fun B => { c0 := (B v) fun x => (Ω x).c0, c1 := (B v) fun x => (Ω x).c1, c2 := (B v) fun x => (Ω x).c2 }; f (dot d M) - ∑ σ, { c0 := 1, c1 := sg σ, c2 := -((chi (𝐗.J M) - 1) / 2) } * f (𝐗.S σ d M)) = C (v (List.replicate M 0)) * resid (Jet.box d M) (tmatJ 𝐗 0 M) Ω (List.replicate M 0)
  simp only [e, Jet.ext_iff, sub_c0, sub_c1, sub_c2, sum_c0, sum_c1, sum_c2, mul_c0, mul_c1, mul_c2, C_apply_c0, C_apply_c1, C_apply_c2,
    one_c0, one_c2] at E
  clear hη b e z
  have o (v : Vec) : v (.replicate M 0) = vac M v := rfl
  rw [o (Ω · |>.c0), o (Ω · |>.c2)] at E lt h
  --> lt : (1 - (vac M) fun x => (Ω x).c0, 0 - (vac M) fun x => (Ω x).c2).1 < 1
  generalize (Ω · |>.c0) = a, (Ω · |>.c1) = b, (Ω · |>.c2) = u, (chi _ - 1) / 2 = c at *
  --> a b u : List ℕ → ℝ;  c : ℝ;  lt : (1 - (vac M) a, 0 - (vac M) u).1 < 1
  --> h : |(s / (1 - (1 - (vac M) a, 0 - (vac M) u).1)) ^ 2 * (1 - (vac M) a, 0 - (vac M) u).2 + K * (s / (1 - (1 - (vac M) a, 0 - (vac M) u).1) * (1 - (vac M) a, 0 - (vac M) u).1)| + K' * (s / (1 - (1 - (vac M) a, 0 - (vac M) u).1) * (1 - (vac M) a, 0 - (vac M) u).1) ^ 2 ≤ ε
  --> ⊢ ∃ a b δ, (vac M) a = s ∧ (proj 0) a = a ∧ (proj 1) b = b ∧ … ∧ |c * ((𝐗.B 1 d M) a) a - ((𝐗.B sg d M) a) b + K * δ| + K' * δ ^ 2 ≤ ε
  replace E (v) : dot d M v (proj 0 a) - 𝐗.B 1 d M v (proj 0 a) = (1 - vac M a) * vac M v ∧
      dot d M v (proj 1 b) - 𝐗.B 1 d M v (proj 1 b) = 𝐗.B sg d M v (proj 0 a) ∧
      dot d M v (proj 0 u) - 𝐗.B 1 d M v (proj 0 u) - 𝐗.B sg d M v (proj 1 b) + c * 𝐗.B 1 d M v (proj 0 a) = -vac M u * vac M v := by
    rw [← pow_one sg, ← pow_zero sg]
    --> ⊢ ((dot d M) v) ((proj 0) a) - ((𝐗.B (sg ^ 0) d M) v) ((proj 0) a) = (1 - (vac M) a) * (vac M) v ∧ ((dot d M) v) ((proj 1) b) - ((𝐗.B (sg ^ 0) d M) v) ((proj 1) b) = ((𝐗.B (sg ^ 1) d M) v) ((proj 0) a) ∧ ((dot d M) v) ((proj 0) u) - ((𝐗.B (sg ^ 0) d M) v) ((proj 0) u) - ((𝐗.B (sg ^ 1) d M) v) ((proj 1) b) + c * ((𝐗.B (sg ^ 0) d M) v) ((proj 0) a) = -(vac M) u * (vac M) v
    simp only [B_swap, ← dot_proj, proj_congr (p := 1 + 1) (p' := 0) rfl]
    --> ⊢ ((dot d M) ((proj 0) v)) a - ((𝐗.B (sg ^ 0) d M) ((proj (0 + 0)) v)) a = (1 - (vac M) a) * (vac M) v ∧ ((dot d M) ((proj 1) v)) b - ((𝐗.B (sg ^ 0) d M) ((proj (0 + 1)) v)) b = ((𝐗.B (sg ^ 1) d M) ((proj (1 + 0)) v)) a ∧ ((dot d M) ((proj 0) v)) u - ((𝐗.B (sg ^ 0) d M) ((proj (0 + 0)) v)) u - ((𝐗.B (sg ^ 1) d M) ((proj 0) v)) b + c * ((𝐗.B (sg ^ 0) d M) ((proj (0 + 0)) v)) a = -(vac M) u * (vac M) v
    obtain ⟨⟨x, -, z⟩, -, y, -⟩ := And.intro (E (proj 0 v)) (E (proj 1 v))
    --> x : ((dot d M) ((proj 0) v)) a - ∑ x, 1 * ((𝐗.S x d M) ((proj 0) v)) a = (proj 0) v (List.replicate M 0) * (1 - (vac M) a)
    --> z : ((dot d M) ((proj 0) v)) u - ∑ x, (1 * ((𝐗.S x d M) ((proj 0) v)) u + sg x * ((𝐗.S x d M) ((proj 0) v)) b + -c * ((𝐗.S x d M) ((proj 0) v)) a) = (proj 0) v (List.replicate M 0) * (0 - (vac M) u) + 0 * (c1 1 - (Ω (List.replicate M 0)).c1) + 0 * (1 - (vac M) a)
    --> y : ((dot d M) ((proj 1) v)) b - ∑ x, (1 * ((𝐗.S x d M) ((proj 1) v)) b + sg x * ((𝐗.S x d M) ((proj 1) v)) a) = (proj 1) v (List.replicate M 0) * (c1 1 - (Ω (List.replicate M 0)).c1) + 0 * (1 - (vac M) a)
    simp [B, o (proj _ v), vac_proj] at x y z ⊢
    --> x : ((dot d M) ((proj 0) v)) a - (((𝐗.S true d M) ((proj 0) v)) a + ((𝐗.S false d M) ((proj 0) v)) a) = (vac M) v * (1 - (vac M) a)
    --> y : ((dot d M) ((proj 1) v)) b - (((𝐗.S true d M) ((proj 1) v)) b + sg true * ((𝐗.S true d M) ((proj 1) v)) a + (((𝐗.S false d M) ((proj 1) v)) b + sg false * ((𝐗.S false d M) ((proj 1) v)) a)) = 0
    --> z : ((dot d M) ((proj 0) v)) u - (((𝐗.S true d M) ((proj 0) v)) u + sg true * ((𝐗.S true d M) ((proj 0) v)) b + -(c * ((𝐗.S true d M) ((proj 0) v)) a) + (((𝐗.S false d M) ((proj 0) v)) u + sg false * ((𝐗.S false d M) ((proj 0) v)) b + -(c * ((𝐗.S false d M) ((proj 0) v)) a))) = -((vac M) v * (vac M) u)
    --> ⊢ (long)
    refine ⟨?_, ?_, ?_⟩ <;> linarith only [x, y, z]
  replace lt : vac M a ≠ 0 := (sub_lt_self_iff _).1 lt |>.ne'
  refine ⟨(s / vac M a) • proj 0 a, (s / vac M a) • proj 1 b, s / vac M a * (1 - vac M a), by simp [vac_proj, lt], by simp [proj_proj],
    by simp [proj_proj], fun v => by simp [← mul_sub, E, mul_assoc], le_of_eq_of_le ?_ h⟩
  have x := (E (proj 0 u)).1
  --> x : ((dot d M) ((proj 0) u)) ((proj 0) a) - ((𝐗.B 1 d M) ((proj 0) u)) ((proj 0) a) = (1 - (vac M) a) * (vac M) ((proj 0) u)
  --> ⊢ (long)
  have y := (E (proj 0 a)).2.2
  --> y : ((dot d M) ((proj 0) a)) ((proj 0) u) - ((𝐗.B 1 d M) ((proj 0) a)) ((proj 0) u) - ((𝐗.B sg d M) ((proj 0) a)) ((proj 1) b) + c * ((𝐗.B 1 d M) ((proj 0) a)) ((proj 0) a) = -(vac M) u * (vac M) ((proj 0) a)
  --> ⊢ (long)
  rw [dot_comm, B_comm] at x
  --> x : ((dot d M) ((proj 0) a)) ((proj 0) u) - ((𝐗.B 1 d M) ((proj 0) a)) ((proj 0) u) = …  ⊢ (long)
  simp [vac_proj] at x y ⊢
  --> x : ((dot d M) ((proj 0) a)) ((proj 0) u) - ((𝐗.B 1 d M) ((proj 0) a)) ((proj 0) u) = (1 - (vac M) a) * (vac M) u
  --> y : … = -((vac M) u * (vac M) a)
  --> ⊢ |c * (s / (vac M) a * (s / (vac M) a * ((𝐗.B 1 d M) ((proj 0) a)) ((proj 0) a))) - s / (vac M) a * (s / (vac M) a * ((𝐗.B sg d M) ((proj 0) a)) ((proj 1) b)) + K * (s / (vac M) a * (1 - (vac M) a))| = |-((s / (vac M) a) ^ 2 * (vac M) u) + K * (s / (vac M) a * (1 - (vac M) a))|
  congr 2; /-> ⊢ … = -((s / (vac M) a) ^ 2 * (vac M) u) -/ linear_combination (s / vac M a) ^ 2 * (y - x)

/-- `Plan.Claim` without the equation of order 2. -/
theorem claim {P : Block.Plan} {W} (h : P.Claim 𝐗 M d W) (O : 𝐗.Ok M) (H : 𝐗.Hardy D M) (hD : ∀ k < M, 0 < D k) (hθ : P.θ * P.θ = 1)
    {e w : Vec} {r : ℕ → Vec} (v0 : vac M e = 0) (he : proj 0 e = e) (hw : proj 1 w = w)
    (h0 : ∀ v, dot d M v (r 0) = dot d M v e - 𝐗.B 1 d M v e) (h1 : ∀ v, dot d M v (r 1) = dot d M v w - 𝐗.B 1 d M v w - 𝐗.B sg d M v e) :
    P.θ * (2 * dot d M e (r 2) + dot d M w w - 𝐗.B 1 d M w w) - P.c₀ * 𝐗.B 1 d M e e ≤ P.Y W d M r := by
  obtain ⟨t, ht⟩ : ∃ t, dot d M e (r 2) + 𝐗.B sg d M e w - P.θ * P.c₀ * 𝐗.B 1 d M e e = t * (dot d M e e - 𝐗.B 1 d M e e) := by
    refine ⟨_, (div_mul_cancel_of_imp fun z => ?_).symm⟩
    --> z : ((dot d M) e) e - ((𝐗.B 1 d M) e) e = 0
    --> ⊢ ((dot d M) e) (r 2) + ((𝐗.B sg d M) e) w - P.θ * P.c₀ * ((𝐗.B 1 d M) e) e = 0
    obtain ⟨γ, γ0, h⟩ := gap_of O L_bare H hD
    --> γ : ℝ;  γ0 : γ > 0
    --> h : ∀ (d : ℕ) (y : Vec), γ * ((dot d M) y) y ≤ ((dot d M - 𝐗.B 1 d M) y) y + (vac M) y * (vac M) y
    specialize h d e
    --> h : γ * ((dot d M) e) e ≤ ((dot d M - 𝐗.B 1 d M) e) e + (vac M) e * (vac M) e
    replace h : nrm d M e = 0 := Real.sqrt_eq_zero_of_nonpos (nonpos_of_mul_nonpos_right (by simpa [z, v0] using h) γ0)
    have this (v) : dot d M e v = 0 := by simpa [h] using abs_dot_le d M e v
    simp [B, S, this]
  refine le_of_eq_of_le ?_ (h e w (t • e) r (P.θ * P.c₀) (by simp [← mul_assoc, hθ]) v0
    (fun a _ => by rw [← he, ← hw]; clear * -; grind [proj_apply]) h0 h1 (by simp; /-> ⊢ ((dot d M) e) (r 2) = t * ((dot d M) e) e - t * ((𝐗.B 1 d M) e) e - ((𝐗.B sg d M) e) w + P.θ * P.c₀ * ((𝐗.B 1 d M) e) e -/ linarith only [ht]))
  --> ⊢ … = P.θ * (((dot d M) e) (r 2) + ((dot d M) w) (r 1) + ((dot d M) (t • e)) (r 0))
  simp [h0, h1, B_comm w e]
  --> ⊢ … = P.θ * (((dot d M) e) (r 2) + (((dot d M) w) w - ((𝐗.B 1 d M) w) w - ((𝐗.B sg d M) e) w) + t * (((dot d M) e) e - ((𝐗.B 1 d M) e) e))
  linear_combination P.θ * ht + P.c₀ * 𝐗.B 1 d M e e * hθ

end Gen2
end

section -- Gen2.Chi
/-! From `Plan.Claim`, a bound on `Plan.Y` and four inner products to a bound on the susceptibility: `Trial.chi_le`. -/
namespace Gen2
open Finset Filter Fock Model Ising

noncomputable section

/-- `l` approximates the norm of `(T₊ + T₋) / 2`, and `c` approximates `(χ - 1) / 2`.  The error of `l` adds a multiple of `ψ` to the residual,
so `m • ψ` is sketched too.  It is paid for by adding `s • ψ 0` to `ψ 2`. -/
structure Trial where
  (l c s m : ℝ)

namespace Trial
variable (Z : Trial)

/-- Order `p` of class `x` is the sum of `mix o x p n • oper o (ψ n)`. -/
def mix (o x p n : ℕ) : ℝ :=
  if o = 0 then (if x = 2 then Z.l else Z.m) * (if p = n + 2 then Z.s else if p = n then 1 else 0)
  else if x = 2 then (if p = n + 2 then Z.c - Z.s else if n ≤ p then -1 else 0) else 0

/-- The coefficient of `h ^ (2 j)` in `⟨ψ, oper o ψ⟩`. -/
def coef (o j m n : ℕ) : ℝ :=
  if m + n = 2 * j then 1 else if o * j = 0 then 0 else if m + n = 1 then 1 else if m + n = 0 then -Z.c else 0

def Fits (θ c₀ Λ τ Δ : ℝ) (val err : Mat) : Prop :=
  let η := 1.002 * (|Z.l * val 0 0 - val 1 0| + Z.l * err 0 0 + err 1 0)
  let ν := |val 0 1| + err 0 1
  θ * θ = 1 ∧ 0 < τ ∧ 0 < Z.m ∧ 0 < Δ ∧ 999 * Δ ≤ θ * Z.c - c₀ ∧ 0 ≤ Z.l ∧ 0.999 + err 0 0 ≤ val 0 0 ∧ 1.028 + err 1 0 ≤ val 1 0 ∧
    1.028 + η ≤ Z.l ∧ ν + τ / Z.m ^ 2 * (Λ / 2 - Z.l + η) ≤ 1.99 * (θ * Z.s) ∧
    θ * (val 1 1 - Z.l * val 0 1) + Z.l * err 0 1 + err 1 1 + ν * η + τ / Z.m ^ 2 * η ^ 2 + 0.976 * τ < 1.026 * Δ

variable {Z} {θ c₀ Λ τ Δ ℓ : ℝ} {val err N : Mat}

theorem Fits.lt (h : Z.Fits θ c₀ Λ τ Δ val err) (hN : ∀ o < 2, ∀ j < 2, |val o j - N o j| ≤ err o j) (hΛ : ℓ ≤ Λ / 2) (h0 : N 1 0 ≤ ℓ * N 0 0) :
    1.002 * ((1 + ((ℓ - Z.l) / Z.m) ^ 2) * τ) < ℓ * (θ * (ℓ * N 0 1 - N 1 1 + 2 * Z.s * (ℓ * N 0 0 - N 1 0)) + 0.999 * Δ * N 1 0) := by
  unfold Fits at h
  --> h : have η := 1.002 * (|Z.l * val 0 0 - val 1 0| + Z.l * err 0 0 + err 1 0); have ν := |val 0 1| + err 0 1; θ * θ = 1 ∧ 0 < τ ∧ 0 < Z.m ∧ 0 < Δ ∧ 999 * Δ ≤ θ * Z.c - c₀ ∧ 0 ≤ Z.l ∧ 0.999 + err 0 0 ≤ val 0 0 ∧ 1.028 + err 1 0 ≤ val 1 0 ∧ 1.028 + η ≤ Z.l ∧ ν + τ / Z.m ^ 2 * (Λ / 2 - Z.l + η) ≤ 1.99 * (θ * Z.s) ∧ θ * (val 1 1 - Z.l * val 0 1) + Z.l * err 0 1 + err 1 1 + ν * η + τ / Z.m ^ 2 * η ^ 2 + 0.976 * τ < 1.026 * Δ
  extract_lets η ν at h
  --> η ν : ℝ
  --> h : θ * θ = 1 ∧ 0 < τ ∧ 0 < Z.m ∧ 0 < Δ ∧ 999 * Δ ≤ θ * Z.c - c₀ ∧ 0 ≤ Z.l ∧ 0.999 + err 0 0 ≤ val 0 0 ∧ 1.028 + err 1 0 ≤ val 1 0 ∧ 1.028 + η ≤ Z.l ∧ ν + τ / Z.m ^ 2 * (Λ / 2 - Z.l + η) ≤ 1.99 * (θ * Z.s) ∧ θ * (val 1 1 - Z.l * val 0 1) + Z.l * err 0 1 + err 1 1 + ν * η + τ / Z.m ^ 2 * η ^ 2 + 0.976 * τ < 1.026 * Δ
  obtain ⟨hθ, τ0, m0, Δ0, -, l, n0, l0, l1, hs, h⟩ := h
  --> hθ : θ * θ = 1;  τ0 : 0 < τ;  m0 : 0 < Z.m;  Δ0 : 0 < Δ;  l : 0 ≤ Z.l;  n0 : 0.999 + err 0 0 ≤ val 0 0
  --> l0 : 1.028 + err 1 0 ≤ val 1 0;  l1 : 1.028 + η ≤ Z.l
  --> hs : ν + τ / Z.m ^ 2 * (Λ / 2 - Z.l + η) ≤ 1.99 * (θ * Z.s)
  --> h : θ * (val 1 1 - Z.l * val 0 1) + Z.l * err 0 1 + err 1 1 + ν * η + τ / Z.m ^ 2 * η ^ 2 + 0.976 * τ < 1.026 * Δ
  simp only [Nat.forall_lt_succ_right, Nat.not_lt_zero, false_imp_iff, implies_true, true_and, abs_le] at hN
  --> hN : ((-err 0 0 ≤ val 0 0 - N 0 0 ∧ val 0 0 - N 0 0 ≤ err 0 0) ∧ -err 0 1 ≤ val 0 1 - N 0 1 ∧ val 0 1 - N 0 1 ≤ err 0 1) ∧ (-err 1 0 ≤ val 1 0 - N 1 0 ∧ val 1 0 - N 1 0 ≤ err 1 0) ∧ -err 1 1 ≤ val 1 1 - N 1 1 ∧ val 1 1 - N 1 1 ≤ err 1 1
  obtain ⟨⟨a, b⟩, c, d⟩ := hN
  --> a : -err 0 0 ≤ val 0 0 - N 0 0 ∧ val 0 0 - N 0 0 ≤ err 0 0
  --> b : -err 0 1 ≤ val 0 1 - N 0 1 ∧ val 0 1 - N 0 1 ≤ err 0 1
  --> c : -err 1 0 ≤ val 1 0 - N 1 0 ∧ val 1 0 - N 1 0 ≤ err 1 0
  --> d : -err 1 1 ≤ val 1 1 - N 1 1 ∧ val 1 1 - N 1 1 ≤ err 1 1
  obtain ⟨ε, rfl⟩ : ∃ ε, ℓ = Z.l + ε := ⟨ℓ - Z.l, by ring⟩
  --> ⊢ 1.002 * ((1 + ((Z.l + ε - Z.l) / Z.m) ^ 2) * τ) < (Z.l + ε) * (θ * ((Z.l + ε) * N 0 1 - N 1 1 + 2 * Z.s * ((Z.l + ε) * N 0 0 - N 1 0)) + 0.999 * Δ * N 1 0)
  have e : |1.002 * (Z.l * N 0 0 - N 1 0)| ≤ η := by
    simp only [η, abs_le]; /-> ⊢ -(1.002 * (|Z.l * val 0 0 - val 1 0| + Z.l * err 0 0 + err 1 0)) ≤ 1.002 * (Z.l * N 0 0 - N 1 0) ∧ 1.002 * (Z.l * N 0 0 - N 1 0) ≤ 1.002 * (|Z.l * val 0 0 - val 1 0| + Z.l * err 0 0 + err 1 0) -/ constructor <;> nlinarith only [a, c, l, abs_le.1 (le_refl |Z.l * val 0 0 - val 1 0|)]
  rw [abs_le] at e
  --> e : -η ≤ 1.002 * (Z.l * N 0 0 - N 1 0) ∧ 1.002 * (Z.l * N 0 0 - N 1 0) ≤ η
  have η0 : 0 ≤ η := by linarith only [e]
  rw [← sub_nonneg] at h0
  --> h0 : 0 ≤ (Z.l + ε) * N 0 0 - N 1 0
  have e0 : 0 ≤ ε + η := by nlinarith only [e, h0, n0, a]
  have e1 : ε - η ≤ 1.002 * ((Z.l + ε) * N 0 0 - N 1 0) := by nlinarith only [e, h0, n0, a]
  generalize (Z.l + ε) * N 0 0 - N 1 0 = H at h0 e1 ⊢
  --> H : ℝ;  h0 : 0 ≤ H;  e1 : ε - η ≤ 1.002 * H
  --> ⊢ … < (Z.l + ε) * (θ * ((Z.l + ε) * N 0 1 - N 1 1 + 2 * Z.s * H) + 0.999 * Δ * N 1 0)
  have q : ε ^ 2 ≤ η ^ 2 + 1.002 * H * (Λ / 2 - Z.l + η) := by nlinarith only [e0, e1, hΛ, h0]
  have n : |N 0 1 * ε| ≤ ν * (η + 1.002 * H) := norm_mul_le_of_le (a₁ := N 0 1)
    (abs_le.2 (by constructor <;> linarith only [b, abs_le.1 (le_refl |val 0 1|)])) (abs_le.2 (by constructor <;> linarith only [e0, e1, h0]))
  have k0 : 0 ≤ τ / Z.m ^ 2 := by positivity
  have s0 : 0 ≤ θ * Z.s := by nlinarith only [hs, b, abs_nonneg (val 0 1), k0, e0, hΛ]
  refine lt_of_le_of_lt ?_ (mul_lt_mul' (a := 1.028) (c := τ / Z.m ^ 2 * ε ^ 2 + 0.976 * τ) (by linarith only [l1, e0]) ?_ (by positivity)
    (by linarith only [l1, e0]))
  --> ⊢ 1.002 * ((1 + ((Z.l + ε - Z.l) / Z.m) ^ 2) * τ) ≤ 1.028 * (τ / Z.m ^ 2 * ε ^ 2 + 0.976 * τ)
  · rw [← sub_nonneg]; ring_nf; /-> ⊢ 0 ≤ τ * (83 / 62500) + τ * Z.m⁻¹ ^ 2 * ε ^ 2 * (13 / 500) -/ positivity
  --> ⊢ τ / Z.m ^ 2 * ε ^ 2 + 0.976 * τ < θ * ((Z.l + ε) * N 0 1 - N 1 1 + 2 * Z.s * H) + 0.999 * Δ * N 1 0
  have : θ * (N 1 1 - (Z.l + ε) * N 0 1) ≤ θ * (val 1 1 - Z.l * val 0 1) + Z.l * err 0 1 + err 1 1 + ν * (η + 1.002 * H) := by
    obtain rfl | rfl := mul_self_eq_one_iff.1 hθ <;> nlinarith only [abs_le.1 n, b, d, l]
  grw [q, ← show 1.028 ≤ N 1 0 by linarith only [l0, c]]
  --> ⊢ τ / Z.m ^ 2 * (η ^ 2 + 1.002 * H * (Λ / 2 - Z.l + η)) + 0.976 * τ < … + 0.999 * Δ * 1.028
  linarith only [this, h, mul_le_mul_of_nonneg_left hs h0, mul_nonneg h0 s0, Δ0]

theorem chi_le {S : Auto} {lam g : ℕ → ℝ} {ψ : ℕ → Vec} (H : S.Ok) (O : (bare lam g S.M).Ok S.M) (pos : ∀ n, 0 < (bare lam g S.M).J S.M n)
    (prior : Prior (bare lam g S.M) S.M S.P S.θ S.w S.c Λ) (N0 : 0 < S.P.N S.M)
    (hC : ∀ᶠ d in atTop, S.P.Claim (bare lam g S.M) S.M d (weight S.θ S.w S.c d)) (hψ : ∀ p, proj p (ψ p) = ψ p)
    (hY : ∀ d ≥ 63, ∃ r : ℕ → ℕ → Vec, S.Y d S.M (r 2) + S.Y d S.M (r 3) ≤ τ ∧ ∀ x < 2, ∀ p < 3,
      r (x + 2) p = proj p (∑ o ∈ range 2, act d (oper lam g o) S.M (∑ n ∈ range 3, Z.mix o (x + 2) p n • ψ n)))
    (hN : ∀ d ≥ 63, ∀ o < 2, ∀ j < 2,
      |val o j - ∑ m ∈ range 3, ∑ n ∈ range 3, Z.coef o j m n * dot d S.M (ψ m) (act d (oper lam g o) S.M (ψ n))| ≤ err o j)
    (h : Z.Fits S.P.θ S.P.c₀ Λ τ Δ val err) : S.P.θ * ((chi ((bare lam g S.M).J S.M) - 1) / 2 - Z.c) ≤ Δ := by
  obtain ⟨-, ⟨D, HD, hD⟩, hΛ⟩ := prior
  --> hΛ : Real.exp (bare lam g S.M).F ≤ Λ;  D : ℕ → ℝ;  HD : (bare lam g S.M).Hardy D S.M
  --> hD : ∀ k < S.M, 0 < D k
  have ⟨hθ, τ0, m0, Δ0, hc, _⟩ := h
  --> hθ : S.P.θ * S.P.θ = 1;  τ0 : 0 < τ;  m0 : 0 < Z.m;  Δ0 : 0 < Δ;  hc : 999 * Δ ≤ S.P.θ * Z.c - S.P.c₀
  obtain ⟨ℓ, ℓ0, eℓ⟩ : ∃ ℓ, 0 < ℓ ∧ Real.exp (bare lam g S.M).F = 2 * ℓ := ⟨_, half_pos (Real.exp_pos _), (mul_div_cancel₀ _ two_ne_zero).symm⟩
  obtain ⟨φ, eφ⟩ : ∃ φ, φ = ℓ • (ψ 2 + Z.s • ψ 0) := ⟨_, rfl⟩
  obtain ⟨d, hd, hC, a, b, δ, va, pa, pb, E, small⟩ := ((eventually_ge_atTop 63).and <| hC.and <|
    exists_kernel O pos HD hD (vac S.M (ℓ • ψ 0)) (2 * vac S.M φ) (1001 * S.C S.M 0) (by positivity : 0 < τ / 1000)).exists
  --> d : ℕ;  hd : 63 ≤ d;  hC : S.P.Claim (bare lam g S.M) S.M d (weight S.θ S.w S.c d);  a b : Vec;  δ : ℝ
  --> va : (vac S.M) a = (vac S.M) (ℓ • ψ 0);  pa : (proj 0) a = a;  pb : (proj 1) b = b
  --> E : ∀ (v : Vec), ((dot d S.M) v) a - (((bare lam g S.M).B 1 d S.M) v) a = δ * (vac S.M) v ∧ ((dot d S.M) v) b - (((bare lam g S.M).B 1 d S.M) v) b = (((bare lam g S.M).B sg d S.M) v) a
  --> small : |(chi ((bare lam g S.M).J S.M) - 1) / 2 * (((bare lam g S.M).B 1 d S.M) a) a - (((bare lam g S.M).B sg d S.M) a) b + 2 * (vac S.M) φ * δ| + 1001 * S.C S.M 0 * δ ^ 2 ≤ τ / 1000
  obtain ⟨r, hY, hr⟩ := hY d hd
  --> r : ℕ → ℕ → Vec;  hY : S.Y d S.M (r 2) + S.Y d S.M (r 3) ≤ τ
  --> hr : ∀ x < 2, ∀ p < 3, r (x + 2) p = (proj p) (∑ o ∈ range 2, (act d (oper lam g o) S.M) (∑ n ∈ range 3, Z.mix o (x + 2) p n • ψ n))
  have p2 : proj 2 = proj 0 := proj_congr rfl
  have hB (v p) : (bare lam g S.M).B 1 d S.M v (ψ p) = dot d S.M (proj p v) (act d (oper lam g 1) S.M (ψ p)) / ℓ ∧
      (bare lam g S.M).B sg d S.M v (ψ p) = dot d S.M (proj (1 + p) v) (act d (oper lam g 1) S.M (ψ p)) / ℓ := by
    rw [← hψ, ← pow_one sg, ← pow_zero sg, B_proj, B_proj, eℓ, dot_proj, dot_proj, zero_add]; /-> ⊢ 2 / (2 * ℓ) * ((dot d S.M) v) ((proj p) ((act d (oper lam g 1) S.M) ((proj p) (ψ p)))) = ((dot d S.M) v) ((proj p) ((act d (oper lam g 1) S.M) ((proj p) (ψ p)))) / ℓ ∧ 2 / (2 * ℓ) * ((dot d S.M) v) ((proj (1 + p)) ((act d (oper lam g 1) S.M) ((proj p) (ψ p)))) = ((dot d S.M) v) ((proj (1 + p)) ((act d (oper lam g 1) S.M) ((proj p) (ψ p)))) / ℓ -/ constructor <;> field_simp
  have q2 : proj 0 (ψ 2) = ψ 2 := p2 ▸ hψ 2
  have lt := h.lt (ℓ := ℓ) (hN d hd) (by linarith only [eℓ, hΛ])
    (by simpa [sum_range_succ, coef, hB, hψ, L_bare, dot_oper, div_le_iff₀' ℓ0] using O.B_le d (ψ 0))
  obtain ⟨t, ht⟩ : ∃ t, ℓ = Z.l + t * Z.m := ⟨(ℓ - Z.l) / Z.m, by simp [m0.ne']⟩
  rw [show (ℓ - Z.l) / Z.m = t by simp [ht, m0.ne']] at lt
  obtain ⟨u, vu, hu⟩ : ∃ u, vac S.M u = -δ ∧ ∀ v, dot d S.M v u = vac S.M v * -δ :=
    ⟨Pi.single (.replicate S.M 0) (-δ), by simp [vac, Jet.dot_eq, Pi.single_apply, Jet.vac_mem]⟩
  have Q := H.quad_Y (d := d) le_rfl
  --> Q : Quad (S.Y d S.M)
  replace hY : S.Y d S.M (r 2 + t • r 3 + Pi.single 0 u) ≤ 1.001 * ((1 + t ^ 2) * τ) + 1001 * S.C S.M 0 * δ ^ 2 := by
    grw [Q.add_le (a := 0.001) (by norm_num), H.Y_le (r := Pi.single 0 u) (by omega) le_rfl, ← hY, Q.add_smul,
      sum_eq_single_of_mem 0 (mem_range.2 N0) (by simp +contextual [nsq]), Pi.single_eq_same, nsq, hu, vu]
    --> ⊢ (1 + 1e-3) * (S.Y d S.M (r 2) + t ^ 2 * S.Y d S.M (r 3) + t * (S.Y d S.M (r 2 + r 3) - S.Y d S.M (r 2) - S.Y d S.M (r 3))) + (1 + 1 / 1e-3) * (S.C S.M 0 * (-δ * -δ)) ≤ 1.001 * ((1 + t ^ 2) * (S.Y d S.M (r 2) + S.Y d S.M (r 3))) + 1001 * S.C S.M 0 * δ ^ 2
    linarith only [Q.quad t (-1) (r 2) (r 3), Q.1 (t • r 2 + (-1 : ℝ) • r 3)]
  replace hr (v p) (hp : p < 3) : dot d S.M v ((r 2 + t • r 3 + Pi.single 0 u : ℕ → Vec) p) =
      ℓ * (dot d S.M v (ψ p) - (bare lam g S.M).B 1 d S.M v (ψ p)) + (if p = 0 then -δ * vac S.M v else -ℓ * (bare lam g S.M).B sg d S.M v (ψ (p - 1)))
        + if p = 2 then ℓ * (Z.s * dot d S.M v (ψ 0) + (Z.c - Z.s) * (bare lam g S.M).B 1 d S.M v (ψ 0)) else 0 := by
    have e (x) : dot d S.M v (proj p (act d (oper lam g 0) S.M x)) = dot d S.M v (proj p x) := by simp only [← dot_proj, dot_oper]
    simp only [Pi.add_apply, Pi.smul_apply, hr 0 two_pos p hp, hr 1 one_lt_two p hp]
    --> ⊢ ((dot d S.M) v) ((proj p) (∑ o ∈ range 2, (act d (oper lam g o) S.M) (∑ n ∈ range 3, Z.mix o (0 + 2) p n • ψ n)) + t • (proj p) (∑ o ∈ range 2, (act d (oper lam g o) S.M) (∑ n ∈ range 3, Z.mix o (1 + 2) p n • ψ n)) + Pi.single 0 u p) = …
    interval_cases p <;> simp [sum_range_succ, mix, hB, e, hu, dot_proj] <;> simp [hψ, p2, q2, eq_sub_of_add_eq ht.symm] <;> field_simp <;> ring
  have k := (claim hC O HD hD hθ (e := ℓ • ψ 0 - a) (w := ℓ • ψ 1 - b) (by simp [va]) (by simp [hψ, pa]) (by simp [hψ, pb])
    (fun v => (hr v 0 (by simp)).trans (by simp; linarith only [E v])) (fun v => (hr v 1 (by simp)).trans (by simp; linarith only [E v]))).trans hY
  --> k : S.P.θ * (2 * ((dot d S.M) (ℓ • ψ 0 - a)) ((r 2 + t • r 3 + Pi.single 0 u) 2) + ((dot d S.M) (ℓ • ψ 1 - b)) (ℓ • ψ 1 - b) - (((bare lam g S.M).B 1 d S.M) (ℓ • ψ 1 - b)) (ℓ • ψ 1 - b)) - S.P.c₀ * (((bare lam g S.M).B 1 d S.M) (ℓ • ψ 0 - a)) (ℓ • ψ 0 - a) ≤ 1.001 * ((1 + t ^ 2) * τ) + 1001 * S.C S.M 0 * δ ^ 2
  have T := (Quad.of_form _ (O.B_nonneg d)).young (a := 1 / 999) (by simp) (ℓ • ψ 0) a
  --> T : (((bare lam g S.M).B 1 d S.M) (ℓ • ψ 0)) (ℓ • ψ 0) ≤ (1 + 1 / 999) * (((bare lam g S.M).B 1 d S.M) a) a + (1 + 1 / (1 / 999)) * (((bare lam g S.M).B 1 d S.M) (ℓ • ψ 0 - a)) (ℓ • ψ 0 - a)
  by_contra! G
  --> G : Δ < S.P.θ * ((chi ((bare lam g S.M).J S.M) - 1) / 2 - Z.c)  ⊢ False
  replace G := mul_le_mul_of_nonneg_right G.le (O.B_nonneg d a)
  --> G : Δ * (((bare lam g S.M).B 1 d S.M) a) a ≤ … * (((bare lam g S.M).B 1 d S.M) a) a
  replace hc := mul_le_mul_of_nonneg_right hc (O.B_nonneg d (ℓ • ψ 0 - a))
  --> hc : 999 * Δ * (((bare lam g S.M).B 1 d S.M) (ℓ • ψ 0 - a)) (ℓ • ψ 0 - a) ≤ (S.P.θ * Z.c - S.P.c₀) * (((bare lam g S.M).B 1 d S.M) (ℓ • ψ 0 - a)) (ℓ • ψ 0 - a)
  replace T := mul_le_mul_of_nonneg_left T Δ0.le
  --> T : Δ * … ≤ Δ * (… + …)
  grw [← show ∀ x, S.P.θ * x ≤ |x| by obtain e | e := mul_self_eq_one_iff.1 hθ <;> simp [e, le_abs]] at small
  --> small : S.P.θ * (… + 2 * (vac S.M) φ * δ) + 1001 * S.C S.M 0 * δ ^ 2 ≤ τ / 1000
  have e (m n) : dot d S.M (ψ m) (act d (oper lam g 1) S.M (ψ n)) = ℓ * (bare lam g S.M).B (if (n + m) % 2 = 0 then 1 else sg) d S.M (ψ m) (ψ n) := by
    split_ifs <;> simp only [hB] <;> rw [proj_congr (p' := m) (by omega), hψ, mul_div_cancel₀ _ ℓ0.ne']
  rw [hr _ 2 (by simp)] at k
  simp [sum_range_succ, coef, e, dot_oper, dot_comm a (ψ _), dot_comm b (ψ _), dot_comm (ψ 2) (ψ 0), B_comm a (ψ _), B_comm b (ψ _), B_comm b a,
    B_comm (ψ (_ + 1)) (ψ 0), fun v => eq_add_of_sub_eq (E v).1, fun v => eq_add_of_sub_eq (E v).2, eφ] at k lt T hc small
  --> T : Δ * (ℓ * (ℓ * (((bare lam g S.M).B 1 d S.M) (ψ 0)) (ψ 0))) ≤ Δ * ((1 + 999⁻¹) * (((bare lam g S.M).B 1 d S.M) a) a + (1 + 999) * (ℓ * (ℓ * (((bare lam g S.M).B 1 d S.M) (ψ 0)) (ψ 0) - (((bare lam g S.M).B 1 d S.M) (ψ 0)) a) - (ℓ * (((bare lam g S.M).B 1 d S.M) (ψ 0)) a - (((bare lam g S.M).B 1 d S.M) a) a)))
  --> hc : 999 * Δ * (ℓ * (ℓ * (((bare lam g S.M).B 1 d S.M) (ψ 0)) (ψ 0) - (((bare lam g S.M).B 1 d S.M) (ψ 0)) a) - (ℓ * (((bare lam g S.M).B 1 d S.M) (ψ 0)) a - (((bare lam g S.M).B 1 d S.M) a) a)) ≤ (S.P.θ * Z.c - S.P.c₀) * (ℓ * (ℓ * (((bare lam g S.M).B 1 d S.M) (ψ 0)) (ψ 0) - (((bare lam g S.M).B 1 d S.M) (ψ 0)) a) - (ℓ * (((bare lam g S.M).B 1 d S.M) (ψ 0)) a - (((bare lam g S.M).B 1 d S.M) a) a))
  --> small : S.P.θ * (… + 2 * (ℓ * (vac S.M) (ψ 2) + ℓ * (Z.s * (vac S.M) (ψ 0))) * δ) + 1001 * S.C S.M 0 * δ ^ 2 ≤ τ / 1000
  linarith only [k, lt, T, hc, small, G, mul_nonneg τ0.le (sq_nonneg t)]

end Trial

end

end Gen2
end

section -- Gen2.Digits
/-! The digits of a signed sum of numbers, after one round of carries.  The base is `2 ^ 27`.
The signs `f` are stored plus `1`, the digits `y` plus `2 ^ 27`, and those of the result plus `5 * 2 ^ 24`. -/
namespace Gen2.Digits
open Finset

variable (n : ℕ) (f : ℕ → ℕ) (y : ℕ → ℕ → ℕ) (l : ℕ)

def raw : ℕ := 67108864 + ∑ s ∈ range n,
  if y s l = 134217728 then 134217728 else if f s = 2 then y s l else if f s = 0 then 268435456 - y s l else 134217728

def mass : ℕ := ∑ s ∈ range n, (max (y s l) 134217728 - min (y s l) 134217728)

def digit : ℕ := 16777216 - n + raw n f y (l + 1) % 134217728 + raw n f y l / 134217728

def Stored (c : ℕ → Prop) (L : ℕ) : Prop :=
  n ≤ 16777216 ∧ mass n y 0 < 67108864 ∧ mass n y L < 67108864 ∧ ∀ l < L, c l ∨ mass n y (l + 1) = 0 ∧ mass n y l < 67108864

variable {n f y}

theorem Stored.sum_eq {c : ℕ → Prop} [DecidablePred c] {L : ℕ} (h : Stored n y c L) (hf : ∀ s, f s ≤ 2) (hy : ∀ s l, y s l ≤ 268435456) :
    ∑ l ∈ range L, (if c l then 2 ^ (27 * l) * (digit n f y l - 83886080 : ℝ) else 0) =
      ∑ s ∈ range n, (f s - 1) * ∑ l ∈ range L, 2 ^ (27 * l) * (y s (l + 1) - 134217728 : ℝ) := by
  obtain ⟨hn, h0, hL, h⟩ := h
  --> hn : n ≤ 16777216;  h0 : mass n y 0 < 67108864;  hL : mass n y L < 67108864
  --> h : ∀ l < L, c l ∨ mass n y (l + 1) = 0 ∧ mass n y l < 67108864
  obtain ⟨r, hr⟩ : ∃ r : ℕ → ℤ, ∀ l, r l = ∑ s ∈ range n, (f s - 1) * (y s l - 134217728 : ℤ) := ⟨_, fun _ => rfl⟩
  have e (l) : raw n f y l = 67108864 + (r l + #(range n) • 134217728) ∧ |r l| ≤ mass n y l := by
    grw [hr, raw, mass, ← sum_const, ← sum_add_distrib, abs_sum_le_sum_abs, Nat.cast_add, Nat.cast_sum, Nat.cast_sum]
    --> ⊢ ↑67108864 + ∑ x ∈ range n, ↑(if y x l = 134217728 then 134217728 else if f x = 2 then y x l else if f x = 0 then 268435456 - y x l else 134217728) = 67108864 + ∑ x ∈ range n, ((↑(f x) - 1) * (↑(y x l) - 134217728) + 134217728) ∧ ∑ i ∈ range n, |(↑(f i) - 1) * (↑(y i l) - 134217728)| ≤ ∑ x ∈ range n, ↑(max (y x l) 134217728 - min (y x l) 134217728)
    refine ⟨congrArg _ (sum_congr rfl fun s _ => ?_), sum_le_sum fun s _ => ?_⟩ <;> have := hf s <;> have := hy s l <;>
      interval_cases f s <;> simp only [abs_le, Nat.reduceEqDiff, ↓reduceIte] <;> (try split) <;> omega
  simp only [abs_le, card_range, nsmul_eq_mul] at e
  --> e : ∀ (l : ℕ), ↑(raw n f y l) = 67108864 + (r l + ↑n * 134217728) ∧ -↑(mass n y l) ≤ r l ∧ r l ≤ ↑(mass n y l)
  have z (l) (h : mass n y l < 67108864) : raw n f y l / 134217728 = n := by have := e l; /-> this : ↑(raw n f y l) = 67108864 + (r l + ↑n * 134217728) ∧ -↑(mass n y l) ≤ r l ∧ r l ≤ ↑(mass n y l) -/ omega
  have t := sum_range_sub' (fun l => 2 ^ (27 * l) * ((raw n f y l / 134217728 : ℕ) - n : ℝ)) L
  --> t : ∑ i ∈ range L, (2 ^ (27 * i) * (↑(raw n f y i / 134217728) - ↑n) - 2 ^ (27 * (i + 1)) * (↑(raw n f y (i + 1) / 134217728) - ↑n)) = 2 ^ (27 * 0) * (↑(raw n f y 0 / 134217728) - ↑n) - 2 ^ (27 * L) * (↑(raw n f y L / 134217728) - ↑n)
  simp only [z 0 h0, z L hL, sub_self, mul_zero] at t
  --> t : ∑ i ∈ range L, (2 ^ (27 * i) * (↑(raw n f y i / 134217728) - ↑n) - 2 ^ (27 * (i + 1)) * (↑(raw n f y (i + 1) / 134217728) - ↑n)) = 0
  trans ∑ l ∈ range L, 2 ^ (27 * l) * (r (l + 1) : ℝ) + 0
  --> ⊢ … = ∑ l ∈ range L, 2 ^ (27 * l) * ↑(r (l + 1)) + 0
  · nth_rw 2 [← t]
    --> ⊢ … = … + ∑ i ∈ range L, (2 ^ (27 * i) * (↑(raw n f y i / 134217728) - ↑n) - 2 ^ (27 * (i + 1)) * (↑(raw n f y (i + 1) / 134217728) - ↑n))
    refine (sum_congr rfl fun l hl => ?_).trans sum_add_distrib
    --> l : ℕ;  hl : l ∈ range L
    --> ⊢ (if c l then … else 0) = 2 ^ (27 * l) * ↑(r (l + 1)) + (2 ^ (27 * l) * (↑(raw n f y l / 134217728) - ↑n) - 2 ^ (27 * (l + 1)) * (↑(raw n f y (l + 1) / 134217728) - ↑n))
    have := e (l + 1)
    --> this : ↑(raw n f y (l + 1)) = 67108864 + (r (l + 1) + ↑n * 134217728) ∧ -↑(mass n y (l + 1)) ≤ r (l + 1) ∧ r (l + 1) ≤ ↑(mass n y (l + 1))
    have k : digit n f y l = 83886080 + r (l + 1) + ((raw n f y l / 134217728 : ℕ) - n) - 134217728 * ((raw n f y (l + 1) / 134217728 : ℕ) - n) := by
      unfold digit; /-> ⊢ ↑(16777216 - n + raw n f y (l + 1) % 134217728 + raw n f y l / 134217728) = … -/ omega
    rw [ite_eq_left_iff.2 fun a => by have := (h l (mem_range.1 hl)).resolve_left a; have := z l this.2; /-> a : ¬c l;  this✝ : mass n y (l + 1) = 0 ∧ mass n y l < 67108864;  this : raw n f y l / 134217728 = n  ⊢ 0 = 2 ^ (27 * l) * (↑(digit n f y l) - 83886080) -/ simp [show digit n f y l = 83886080 by omega]]
    --> ⊢ 2 ^ (27 * l) * (↑(digit n f y l) - 83886080) = 2 ^ (27 * l) * ↑(r (l + 1)) + (2 ^ (27 * l) * (↑(raw n f y l / 134217728) - ↑n) - 2 ^ (27 * (l + 1)) * (↑(raw n f y (l + 1) / 134217728) - ↑n))
    generalize raw n f y l / _ = a, raw n f y (l + 1) / _ = b at k ⊢
    --> a b : ℕ;  k : ↑(digit n f y l) = 83886080 + r (l + 1) + (↑a - ↑n) - 134217728 * (↑b - ↑n)
    --> ⊢ … = 2 ^ (27 * l) * ↑(r (l + 1)) + (2 ^ (27 * l) * (↑a - ↑n) - 2 ^ (27 * (l + 1)) * (↑b - ↑n))
    rw [← Int.cast_natCast, k]; push_cast; /-> ⊢ 2 ^ (27 * l) * (83886080 + ↑(r (l + 1)) + (↑a - ↑n) - 134217728 * (↑b - ↑n) - 83886080) = … -/ ring
  --> ⊢ ∑ l ∈ range L, 2 ^ (27 * l) * ↑(r (l + 1)) + 0 = …
  · simp [hr, mul_sum, sum_comm (s := range L), mul_left_comm]

end Gen2.Digits
end

section -- Tape.Spec
/-! What the tape machine computes (docs/tape.md).  `Tape.correct`, in Glue.lean, proves `Correct` from `Checked`. -/
namespace Tape
open Finset Numerics Chance

noncomputable section

/-- Digit `t` of vector `r` in tile `a` of a static table `S`. -/
def statDigit (S : ℕ → ℕ) (a r t : ℕ) : ℕ := halfOf (S (wordAt a r (t / 2))) (t + 1)

def statVec (S : ℕ → ℕ) (u r T t : ℕ) : ℝ :=
  ∑ l ∈ range (statLimbs u), if T < statLen u l then twoPow (statExp u + 27 * l) * (statDigit S (statAt u l + T) r t - 83886080) else 0

def statMat (S : ℕ → ℕ) (k j n a b : ℕ) : ℝ :=
  if b / 16 % 2 = (a / 16 + n) % 2 then statVec S (statId k j n (a / 16)) (a % 16) (b / 32) (b % 16) else 0

def A (k n hard soft : ℕ) : ℝ :=
  if n < aTop k ∧ hard < 32 * aHalf k ∧ soft < 32 * aHalf (k + 1) then statMat stat 0 (aSites - 1 - k) n hard soft else 0

theorem A_ne_zero {k n a b : ℕ} (h : A k n a b ≠ 0) :
    (n < aTop k ∧ a < 32 * aHalf k ∧ b < 32 * aHalf (k + 1)) ∧ b / 16 % 2 = (a / 16 + n) % 2 :=
  (ite_ne_right_iff.1 h).imp_right fun h => (ite_ne_right_iff.1 h).1

def G (d : Draw) (j m u v : ℕ) : ℝ := if v / 16 % 2 = (u / 16 + m) % 2 then 2 ^ (1024 - gExp j (u / 16) : ℤ) *
  ∑ l ∈ range (gLimbs j m (u / 16)), if v / 32 < gLen j m (u / 16) l then 2 ^ (27 * l) * (gDigit d j m l u v - 83886080 : ℝ) else 0 else 0

/-- The matrices `P` and `Q` of step `j`. -/
def op (d : Draw) (kind j n new old : ℕ) : ℝ := match kind with
  | 0 => A (aSites - 1 - j) n new old
  | 1 => 2 ^ hardExp j (old / 16) / 2 ^ hardExp (j + 1) (new / 16) * A j n old new
  | _ => G d j n new old

def dim (kind j : ℕ) : ℕ := 32 * bondHalf kind j

def tapeVec (d : Draw) (task v r T t : ℕ) : ℝ :=
  ∑ l ∈ range (vecLimbs v), if T < vecLen v l then twoPow (vecExp v + 27 * l) * (digitAt d task (vecTile v l T) r t - 218103808) else 0

variable (d : Draw) (c j : ℕ)

/-- The result of half-step `s`. -/
def half (s m x y : ℕ) : ℝ := if m < outCount c s ∧ x < 32 * rowHalf c s ∧ y < 32 * colHalf c s then
  tapeVec d (chainTask c) (vecId c s m (x / 16) (y / 16 % 2)) (x % 16) (y / 32) (y % 16) else 0

def X (a u : ℕ) : ℝ := half d c (2 * j) 0 u a

def Z (m a v : ℕ) : ℝ := half d c (2 * j + 1) m a v

def T (n a v : ℕ) : ℝ := ∑ b ∈ range (dim (leftKind c) j), op d (leftKind c) j n a b * X d c j b v

def pad (a u : ℕ) : ℝ := if a = u ∧ diagExp c j (a / 16) ≠ 0 then twoPow (diagExp c j (a / 16)) else 0

def levels : ℕ := aTop (if leftKind c = 0 then aSites - 1 - j else j)

def mixedT (m a v : ℕ) : ℝ := ∑ n ∈ range (levels c j), mix c j m n * T d c j n a v

def defect (Z : ℕ → ℕ → ℕ → ℝ) (a u : ℕ) : ℝ := X d c (j + 1) a u - pad c (j + 1) a u -
  ∑ m ∈ range (mixTop c j), ∑ v ∈ range (dim (rightKind c) j), op d (rightKind c) j m u v * Z m a v

def GramStep : Prop := ∑ a ∈ range (dim (leftKind c) (j + 1)), ∑ u ∈ range (dim (leftKind c) (j + 1)),
  (rowW c j (a / 16) * rowW c j (u / 16) * defect d c j (mixedT d c j) a u) ^ 2 ≤ 1

def SketchStep : Prop := ∑ a ∈ range (dim 0 (j + 1)), rowW c j (a / 16) ^ 2 * (
  ∑ m ∈ range (mixTop c j), ∑ v ∈ range (dim 2 j), (colW c j m (v / 16) * (Z d c j m a v - mixedT d c j m a v)) ^ 2
  + ∑ v ∈ range (dim 2 j), (colW c j (mixTop c j) (v / 16) * ∑ n ∈ range (levels c j), |mix c j (mixTop c j) n * T d c j n a v|) ^ 2
  + ∑ u ∈ range (dim 2 (j + 1)), (colW c j (mixTop c j + 1) (u / 16) * defect d c j (Z d c j) a u) ^ 2) ≤ 1

structure Chain : Prop where
  start : ∀ a < dim (leftKind c) 0, ∀ u < dim (rightKind c) 0, X d c 0 a u = pad c 0 a u
  symm : leftKind c = rightKind c → ∀ j ≤ aSites, ∀ a u, X d c j a u = X d c j u a
  gram : leftKind c = rightKind c → ∀ j < aSites, mixTop c j = levels c j →
    (∀ m < levels c j, ∀ n < levels c j, mix c j m n = mix c j n m) → GramStep d c j
  sketch : rightKind c = 2 → ∀ j < aSites, SketchStep d c j

structure Correct : Prop where
  entry : ∀ d c j, ∀ a < dim (leftKind c) j, ∀ u < dim (rightKind c) j, entry d (chainTask c) c j a u = X d c j a u
  tileSq : ∀ d task c j V I, tileSq d task c j V I = ∑ t ∈ range 16, ∑ r ∈ range 16, Tape.entry d task c j (16 * V + t) (16 * I + r) ^ 2
  chain : ∀ d, ∀ c < nChains, tapeOk d (chainTask c) = 1 → Chain d c
  past : ∀ d d', ∀ c < nChains, rightKind c = 2 → ∀ j ≤ aSites, (∀ i < j, gDigit d i = gDigit d' i) →
    X d c j = X d' c j ∧ (j < aSites → Z d c j = Z d' c j)

def Checked : Prop := statOk = 1 ∧ tensorsOk = 1 ∧ chainsOk = 1

end

end Tape
end

section -- Prob.Laplace
/-! A negative moment from a bound on the Laplace transform. -/

namespace Prob
open Finset MeasureTheory Real
open scoped BigOperators Nat

/-- With the potential `(1 + Z)⁻ᵖ`, a vector that is added with random signs to `q` columns counts `m` times.
Roughly `m = q - 2 p - 2`. -/
structure Adm (p : ℕ) (q m : ℝ) : Prop where
  big : 8 * (p + 2) ≤ q
  nonneg : 0 ≤ m
  sq_le : m ^ 2 ≤ (q - 4) * (q - 4 * p)

theorem Adm.pos {p : ℕ} {q m : ℝ} (h : Adm p q m) : 0 < q := lt_of_lt_of_le (by positivity) h.big

theorem Adm.pow_le_prod {p : ℕ} {q m x y : ℝ} (h : Adm p q m) (hx : 0 ≤ x) (hy : 0 ≤ y) :
    (x + m * y) ^ p ≤ ∏ j ∈ range p, (x + (q - 4 * (j + 1)) * y) := by
  have hq (j) (hj : j ∈ range p) : (j + 1 : ℝ) ≤ p := by exact_mod_cast mem_range.1 hj
  have hp : (0 : ℝ) ≤ p := p.cast_nonneg
  refine le_of_sq_le_sq ?_ (prod_nonneg fun j hj => add_nonneg hx (mul_nonneg (by linarith [hq j hj, h.big]) hy))
  --> ⊢ ((x + m * y) ^ p) ^ 2 ≤ (∏ j ∈ range p, (x + (q - 4 * (↑j + 1)) * y)) ^ 2
  rw [sq (∏ _ ∈ _, _)]
  --> ⊢ ((x + m * y) ^ p) ^ 2 ≤ (∏ x_1 ∈ range p, (x + (q - 4 * (↑x_1 + 1)) * y)) * ∏ x_1 ∈ range p, (x + (q - 4 * (↑x_1 + 1)) * y)
  nth_rw 2 [← prod_range_reflect]
  --> ⊢ ((x + m * y) ^ p) ^ 2 ≤ … * ∏ j ∈ range p, (x + (q - 4 * (↑(p - 1 - j) + 1)) * y)
  rw [← prod_mul_distrib, pow_right_comm, pow_eq_prod_const _ p]
  --> ⊢ ∏ _k ∈ range p, (x + m * y) ^ 2 ≤ ∏ x_1 ∈ range p, (x + (q - 4 * (↑x_1 + 1)) * y) * (x + (q - 4 * (↑(p - 1 - x_1) + 1)) * y)
  refine prod_le_prod (fun _ _ => sq_nonneg _) fun j hj => ?_
  --> j : ℕ;  hj : j ∈ range p
  --> ⊢ (x + m * y) ^ 2 ≤ (x + (q - 4 * (↑j + 1)) * y) * (x + (q - 4 * (↑(p - 1 - j) + 1)) * y)
  have h1 := hq j hj
  --> h1 : ↑j + 1 ≤ ↑p
  have h0 : (0 : ℝ) ≤ j := j.cast_nonneg
  have e : ((p - 1 - j : ℕ) : ℝ) = p - (1 + j) := by
    rw [Nat.sub_sub, Nat.cast_sub (by have := mem_range.1 hj; omega)]; /-> ⊢ ↑p - ↑(1 + j) = ↑p - (1 + ↑j) -/ simp
  rw [e]
  --> ⊢ (x + m * y) ^ 2 ≤ (x + (q - 4 * (↑j + 1)) * y) * (x + (q - 4 * (↑p - (1 + ↑j) + 1)) * y)
  have ha : 0 ≤ q - 4 * (j + 1) := by linarith [h.big]
  have hb : 0 ≤ q - 4 * (p - (1 + j) + 1) := by linarith [h.big]
  have hab : m ^ 2 ≤ (q - 4 * (j + 1)) * (q - 4 * (p - (1 + j) + 1)) := by
    nlinarith [h.sq_le, mul_nonneg h0 (sub_nonneg.2 h1)]
  generalize q - 4 * (j + 1) = a at *
  --> a : ℝ;  ha : 0 ≤ a;  hab : m ^ 2 ≤ a * (q - 4 * (↑p - (1 + ↑j) + 1))
  --> ⊢ (x + m * y) ^ 2 ≤ (x + a * y) * (x + (q - 4 * (↑p - (1 + ↑j) + 1)) * y)
  generalize q - 4 * (p - (1 + j) + 1) = b at *
  --> b : ℝ;  hb : 0 ≤ b;  hab : m ^ 2 ≤ a * b  ⊢ (x + m * y) ^ 2 ≤ (x + a * y) * (x + b * y)
  have : 2 * m ≤ a + b := le_of_sq_le_sq (by nlinarith [sq_nonneg (a - b)]) (by positivity)
  nlinarith [mul_le_mul_of_nonneg_right this (mul_nonneg hx hy), mul_le_mul_of_nonneg_right hab (sq_nonneg y)]

theorem Adm.of_recurrence {p : ℕ} {q m x y : ℝ} (h : Adm p q m) (hx : 0 ≤ x) (hy : 0 ≤ y) (I : ℕ → ℝ)
    (h0 : I 0 = 1) (hI : ∀ j, 0 ≤ I j)
    (hr : ∀ j : ℕ, (1 + x + q * y) * I (j + 1) ≤ I j + (j + 1) * (4 * x * y) * I (j + 2))
    (ht : ∀ j : ℕ, (j + 1) * (4 * x * y) * I (j + 2) ≤ 3 / 4 * (1 + x + q * y) * I (j + 1)) :
    I p ≤ ((1 + x + m * y) ^ p)⁻¹ := by
  have hq := h.pos
  --> hq : 0 < q
  have hm := h.nonneg
  --> hm : 0 ≤ m
  have hj (j : ℕ) (hj : j ≤ p + 1) : (j + 1 : ℝ) ≤ q / 8 := by
    have : (j : ℝ) ≤ p + 1 := by exact_mod_cast hj
    linarith [h.big]
  have hV (j : ℕ) (h : j ≤ p + 1) : (j + 1) * (4 * x * y) * I (j + 2) ≤ q / 8 * (4 * x * y) * I (j + 2) := by
    have := hI (j + 2); gcongr; /-> this : 0 ≤ I (j + 2)  ⊢ ↑j + 1 ≤ q / 8 -/ exact hj j h
  have s1 (j) : (1 + x + q * y) * I (j + 1) ≤ 4 * I j := by linarith [hr j, ht j]
  have s2 (j) (h : j ≤ p + 1) : (1 + x + q * y) * I (j + 1) ≤ 2 * I j := by
    have a : 4 * x * (q * y) ≤ (1 + x + q * y) ^ 2 := by nlinarith [sq_nonneg (x - q * y), mul_nonneg hq.le hy]
    linarith [hr j, hV j h, mul_le_mul_of_nonneg_right a (hI (j + 2)),
      mul_le_mul_of_nonneg_left (s1 (j + 1)) (by positivity : 0 ≤ 1 + x + q * y)]
  have s3 (j) (h : j ≤ p) : x * I (j + 1) ≤ I j := by
    have := hI (j + 2)
    --> this : 0 ≤ I (j + 2)
    linarith [hr j, hV j (by omega), mul_le_mul_of_nonneg_left (s2 (j + 1) (by omega)) (mul_nonneg hq.le hy),
      hI (j + 1), (by positivity : 0 ≤ q * y * (1 + q * y) * I (j + 2))]
  have s4 (n) (hn : n ≤ p) : 0 ≤ ∏ j ∈ range n, (1 + x + (q - 4 * (j + 1)) * y) ∧
      I n * ∏ j ∈ range n, (1 + x + (q - 4 * (j + 1)) * y) ≤ 1 := by
    induction n with
    --> hn : 0 ≤ p
    --> ⊢ 0 ≤ ∏ j ∈ range 0, (1 + x + (q - 4 * (↑j + 1)) * y) ∧ I 0 * ∏ j ∈ range 0, (1 + x + (q - 4 * (↑j + 1)) * y) ≤ 1
    | zero => simp [h0]
    | succ n ih =>
      --> ih : n ≤ p → 0 ≤ ∏ j ∈ range n, (1 + x + (q - 4 * (↑j + 1)) * y) ∧ I n * ∏ j ∈ range n, (1 + x + (q - 4 * (↑j + 1)) * y) ≤ 1
      --> hn : n + 1 ≤ p
      --> ⊢ 0 ≤ ∏ j ∈ range (n + 1), (1 + x + (q - 4 * (↑j + 1)) * y) ∧ I (n + 1) * ∏ j ∈ range (n + 1), (1 + x + (q - 4 * (↑j + 1)) * y) ≤ 1
      obtain ⟨a, b⟩ := ih (by omega)
      --> a : 0 ≤ ∏ j ∈ range n, (1 + x + (q - 4 * (↑j + 1)) * y)
      --> b : I n * ∏ j ∈ range n, (1 + x + (q - 4 * (↑j + 1)) * y) ≤ 1
      have : 0 ≤ q - 4 * (n + 1) := by linarith [hj n (by omega)]
      have c : I (n + 1) * (1 + x + (q - 4 * (n + 1)) * y) ≤ I n := by
        linarith [hr n, mul_le_mul_of_nonneg_left (s3 (n + 1) hn) (by positivity : 0 ≤ 4 * (n + 1) * y)]
      rw [prod_range_succ]
      --> ⊢ 0 ≤ (∏ x_1 ∈ range n, (1 + x + (q - 4 * (↑x_1 + 1)) * y)) * (1 + x + (q - 4 * (↑n + 1)) * y) ∧ I (n + 1) * ((∏ x_1 ∈ range n, (1 + x + (q - 4 * (↑x_1 + 1)) * y)) * (1 + x + (q - 4 * (↑n + 1)) * y)) ≤ 1
      exact ⟨by positivity, by linarith [mul_le_mul_of_nonneg_right c a]⟩
  rw [← one_div, le_div_iff₀ (by positivity)]
  --> ⊢ I p * (1 + x + m * y) ^ p ≤ 1
  exact (mul_le_mul_of_nonneg_left (h.pow_le_prod (by positivity) hy) (hI p)).trans (s4 p le_rfl).2

/-- Truncated Gamma integrals with a Gaussian factor. -/
noncomputable def gamI (S V T : ℝ) : ℕ → ℝ
  | 0 => 1
  | j + 1 => (∫ t in (0 : ℝ)..T, t ^ j * exp (-S * t + V / 2 * t ^ 2)) / j !

theorem gamI_nonneg (S V : ℝ) {T : ℝ} (hT : 0 ≤ T) : ∀ j, 0 ≤ gamI S V T j
  | 0 => zero_le_one
  | j + 1 => div_nonneg (intervalIntegral.integral_nonneg hT fun t ht => by have := ht.1; positivity) (by positivity)

theorem gamI_succ (S V T : ℝ) (j : ℕ) :
    (j + 1) * gamI S V T (j + 2) = (∫ t in (0 : ℝ)..T, t ^ (j + 1) * exp (-S * t + V / 2 * t ^ 2)) / j ! := by
  rw [gamI, Nat.factorial_succ]; push_cast; /-> ⊢ (↑j + 1) * (… / ((↑j + 1) * ↑j !)) = (∫ (t : ℝ) in 0..T, t ^ (j + 1) * rexp (-S * t + V / 2 * t ^ 2)) / ↑j ! -/ rw [← mul_div_assoc, mul_div_mul_left _ _ (by positivity)]

theorem gamI_le (S V : ℝ) {T : ℝ} (hT : 0 ≤ T) (j : ℕ) :
    (j + 1) * gamI S V T (j + 2) ≤ T * gamI S V T (j + 1) := by
  rw [gamI_succ, gamI, ← mul_div_assoc, ← intervalIntegral.integral_const_mul]
  --> ⊢ (∫ (t : ℝ) in 0..T, t ^ (j + 1) * rexp (-S * t + V / 2 * t ^ 2)) / ↑j ! ≤ (∫ (x : ℝ) in 0..T, T * (x ^ j * rexp (-S * x + V / 2 * x ^ 2))) / ↑j !
  refine div_le_div_of_nonneg_right (intervalIntegral.integral_mono_on hT (Continuous.intervalIntegrable (by fun_prop) _ _)
    (Continuous.intervalIntegrable (by fun_prop) _ _) fun t ⟨h0, h1⟩ => ?_) (by positivity)
  --> t : ℝ;  x✝ : t ∈ Set.Icc 0 T;  h0 : 0 ≤ t;  h1 : t ≤ T
  --> ⊢ t ^ (j + 1) * rexp (-S * t + V / 2 * t ^ 2) ≤ T * (t ^ j * rexp (-S * t + V / 2 * t ^ 2))
  rw [pow_succ' t j, mul_assoc]; /-> ⊢ t * (t ^ j * rexp (-S * t + V / 2 * t ^ 2)) ≤ T * (t ^ j * rexp (-S * t + V / 2 * t ^ 2)) -/ gcongr

theorem gamI_rec (S V : ℝ) {T : ℝ} (hT : 0 ≤ T) (j : ℕ) :
    S * gamI S V T (j + 1) ≤ gamI S V T j + (j + 1) * V * gamI S V T (j + 2) := by
  set f : ℕ → ℝ → ℝ := fun j t => t ^ j * exp (-S * t + V / 2 * t ^ 2) with hf
  have hi (c : ℝ) (j) : IntervalIntegrable (fun t => c * f j t) volume 0 T :=
    Continuous.intervalIntegrable (by fun_prop) _ _
  have hd (t) : HasDerivAt (f j) (j * f (j - 1) t - S * f j t + V * f (j + 1) t) t := by
    refine ((hasDerivAt_pow j t).mul
      (((hasDerivAt_id t).const_mul (-S)).add ((hasDerivAt_pow 2 t).const_mul (V / 2))).exp).congr_deriv ?_
    --> ⊢ ↑j * t ^ (j - 1) * rexp (((fun y => -S * id y) + fun y => V / 2 * y ^ 2) t) + t ^ j * (rexp (((fun y => -S * id y) + fun y => V / 2 * y ^ 2) t) * (-S * 1 + V / 2 * (↑2 * t ^ (2 - 1)))) = ↑j * f (j - 1) t - S * f j t + V * f (j + 1) t
    simp only [hf, Pi.add_apply, id]; push_cast; /-> ⊢ ↑j * t ^ (j - 1) * rexp (-S * t + V / 2 * t ^ 2) + t ^ j * (rexp (-S * t + V / 2 * t ^ 2) * (-S * 1 + V / 2 * (2 * t ^ 1))) = ↑j * (t ^ (j - 1) * rexp (-S * t + V / 2 * t ^ 2)) - S * (t ^ j * rexp (-S * t + V / 2 * t ^ 2)) + V * (t ^ (j + 1) * rexp (-S * t + V / 2 * t ^ 2)) -/ ring
  have h := intervalIntegral.integral_eq_sub_of_hasDerivAt (fun t _ => hd t) (((hi _ _).sub (hi _ _)).add (hi _ _))
  --> h : ∫ (y : ℝ) in 0..T, ↑j * f (j - 1) y - S * f j y + V * f (j + 1) y = f j T - f j 0
  rw [intervalIntegral.integral_add ((hi _ _).sub (hi _ _)) (hi _ _), intervalIntegral.integral_sub (hi _ _) (hi _ _)] at h
  --> h : ((∫ (x : ℝ) in 0..T, ↑j * f (j - 1) x) - ∫ (x : ℝ) in 0..T, S * f j x) + ∫ (x : ℝ) in 0..T, V * f (j + 1) x = f j T - f j 0
  simp only [intervalIntegral.integral_const_mul] at h
  --> h : ((↑j * ∫ (x : ℝ) in 0..T, f (j - 1) x) - S * ∫ (x : ℝ) in 0..T, f j x) + V * ∫ (x : ℝ) in 0..T, f (j + 1) x = f j T - f j 0
  have h1 : 0 ≤ f j T := by positivity
  have h2 : gamI S V T j = (j * (∫ t in (0 : ℝ)..T, f (j - 1) t) + f j 0) / j ! := by
    cases j with
    --> hd : ∀ (t : ℝ), HasDerivAt (f 0) (↑0 * f (0 - 1) t - S * f 0 t + V * f (0 + 1) t) t
    --> h : ((↑0 * ∫ (x : ℝ) in 0..T, f (0 - 1) x) - S * ∫ (x : ℝ) in 0..T, f 0 x) + V * ∫ (x : ℝ) in 0..T, f (0 + 1) x = f 0 T - f 0 0
    --> h1 : 0 ≤ f 0 T  ⊢ gamI S V T 0 = ((↑0 * ∫ (t : ℝ) in 0..T, f (0 - 1) t) + f 0 0) / ↑0!
    | zero => simp [gamI, hf]
    | succ j =>
      --> hd : ∀ (t : ℝ), HasDerivAt (f (j + 1)) (↑(j + 1) * f (j + 1 - 1) t - S * f (j + 1) t + V * f (j + 1 + 1) t) t
      --> h : ((↑(j + 1) * ∫ (x : ℝ) in 0..T, f (j + 1 - 1) x) - S * ∫ (x : ℝ) in 0..T, f (j + 1) x) + V * ∫ (x : ℝ) in 0..T, f (j + 1 + 1) x = f (j + 1) T - f (j + 1) 0
      --> h1 : 0 ≤ f (j + 1) T
      --> ⊢ gamI S V T (j + 1) = ((↑(j + 1) * ∫ (t : ℝ) in 0..T, f (j + 1 - 1) t) + f (j + 1) 0) / ↑(j + 1)!
      rw [show f (j + 1) 0 = 0 by simp [hf], Nat.factorial_succ, Nat.cast_mul, add_zero,
        mul_div_mul_left _ _ (by positivity)]
      --> ⊢ gamI S V T (j + 1) = (∫ (t : ℝ) in 0..T, f (j + 1 - 1) t) / ↑j !
      rfl
  rw [mul_right_comm, gamI_succ, h2, gamI, ← mul_div_assoc, div_mul_eq_mul_div, ← add_div]
  --> ⊢ (S * ∫ (t : ℝ) in 0..T, t ^ j * rexp (-S * t + V / 2 * t ^ 2)) / ↑j ! ≤ ((↑j * ∫ (t : ℝ) in 0..T, f (j - 1) t) + f j 0 + (∫ (t : ℝ) in 0..T, t ^ (j + 1) * rexp (-S * t + V / 2 * t ^ 2)) * V) / ↑j !
  exact div_le_div_of_nonneg_right (by simp only [hf] at h h1 ⊢; linarith) (by positivity)

theorem gamma_int (n : ℕ) {X : ℝ} (hX : 0 < X) :
    IntegrableOn (fun t : ℝ => t ^ n * exp (-(X * t))) (Set.Ioi 0) ∧
      ∫ t : ℝ in Set.Ioi 0, t ^ n * exp (-(X * t)) = (X ^ (n + 1))⁻¹ * n ! := by
  have h := integral_rpow_mul_exp_neg_mul_Ioi (a := n + 1) (by positivity) hX
  --> h : ∫ (t : ℝ) in Set.Ioi 0, t ^ (↑n + 1 - 1) * rexp (-(X * t)) = (1 / X) ^ (↑n + 1) * Gamma (↑n + 1)
  rw [Gamma_nat_eq_factorial, add_sub_cancel_right, ← Nat.cast_add_one] at h
  --> h : ∫ (t : ℝ) in Set.Ioi 0, t ^ ↑n * rexp (-(X * t)) = (1 / X) ^ ↑(n + 1) * ↑n !
  simp only [rpow_natCast, one_div, inv_pow] at h
  --> h : ∫ (t : ℝ) in Set.Ioi 0, t ^ n * rexp (-(X * t)) = (X ^ (n + 1))⁻¹ * ↑n !
  exact ⟨Integrable.of_integral_ne_zero (by rw [h]; positivity), h⟩

theorem inv_pow_le_int (n : ℕ) {Z T : ℝ} (hZ : 0 ≤ Z) (hT : 0 ≤ T) :
    ((1 + Z) ^ (n + 1))⁻¹ ≤ (∫ t in (0 : ℝ)..T, t ^ n * exp (-((1 + Z) * t))) / n ! + exp (-T * Z) := by
  obtain ⟨i1, e1⟩ := gamma_int n (by positivity : 0 < 1 + Z)
  --> i1 : IntegrableOn (fun t => t ^ n * rexp (-((1 + Z) * t))) (Set.Ioi 0) volume
  --> e1 : ∫ (t : ℝ) in Set.Ioi 0, t ^ n * rexp (-((1 + Z) * t)) = ((1 + Z) ^ (n + 1))⁻¹ * ↑n !
  obtain ⟨i2, e2⟩ := gamma_int n one_pos
  --> i2 : IntegrableOn (fun t => t ^ n * rexp (-(1 * t))) (Set.Ioi 0) volume
  --> e2 : ∫ (t : ℝ) in Set.Ioi 0, t ^ n * rexp (-(1 * t)) = (1 ^ (n + 1))⁻¹ * ↑n !
  have s := Set.Ioi_subset_Ioi hT
  --> s : Set.Ioi T ⊆ Set.Ioi 0
  rw [← intervalIntegral.integral_interval_add_Ioi i1 (i1.mono_set s)] at e1
  --> e1 : (∫ (x : ℝ) in 0..T, x ^ n * rexp (-((1 + Z) * x))) + ∫ (x : ℝ) in Set.Ioi T, x ^ n * rexp (-((1 + Z) * x)) ∂volume = ((1 + Z) ^ (n + 1))⁻¹ * ↑n !
  rw [← intervalIntegral.integral_interval_add_Ioi i2 (i2.mono_set s), one_pow, inv_one] at e2
  --> e2 : (∫ (x : ℝ) in 0..T, x ^ n * rexp (-(1 * x))) + ∫ (x : ℝ) in Set.Ioi T, x ^ n * rexp (-(1 * x)) ∂volume = 1 * ↑n !
  have h1 : 0 ≤ ∫ t in (0 : ℝ)..T, t ^ n * exp (-(1 * t)) :=
    intervalIntegral.integral_nonneg hT fun t ht => by have := ht.1; /-> t : ℝ;  ht : t ∈ Set.Icc 0 T;  this : 0 ≤ t  ⊢ 0 ≤ t ^ n * rexp (-(1 * t)) -/ positivity
  have h2 := setIntegral_mono_on (i1.mono_set s) ((i2.mono_set s).mul_const (exp (-T * Z))) measurableSet_Ioi
    fun t (ht : T < t) => by
      --> t : ℝ;  ht : T < t  ⊢ t ^ n * rexp (-((1 + Z) * t)) ≤ t ^ n * rexp (-(1 * t)) * rexp (-T * Z)
      have := hT.trans ht.le
      --> this : 0 ≤ t
      rw [mul_assoc, ← exp_add]; gcongr _ * exp ?_; /-> ⊢ -((1 + Z) * t) ≤ -(1 * t) + -T * Z -/ nlinarith
  --> h2 : ∫ (x : ℝ) in Set.Ioi T, x ^ n * rexp (-((1 + Z) * x)) ≤ ∫ (x : ℝ) in Set.Ioi T, x ^ n * rexp (-(1 * x)) * rexp (-T * Z)
  rw [integral_mul_const] at h2
  --> h2 : … ≤ (∫ (a : ℝ) in Set.Ioi T, a ^ n * rexp (-(1 * a))) * rexp (-T * Z)
  rw [div_add' _ _ _ (by positivity), le_div_iff₀ (by positivity)]
  --> ⊢ ((1 + Z) ^ (n + 1))⁻¹ * ↑n ! ≤ (∫ (t : ℝ) in 0..T, t ^ n * rexp (-((1 + Z) * t))) + rexp (-T * Z) * ↑n !
  nlinarith [exp_pos (-T * Z)]

/-- The probability that one step loses nearly everything. -/
noncomputable def slack (q : ℝ) : ℝ := exp (-(15 * q / 32))

theorem Adm.neg_moment {ι : Type*} {p : ℕ} {q m x y : ℝ} (h : Adm p q m) (hx : 0 ≤ x) (hy : 0 < y)
    {s : Finset ι} (hs : s.Nonempty) (Z : ι → ℝ) (hZ : ∀ i, 0 ≤ Z i)
    (hM : ∀ t, 0 ≤ t → 𝔼 i ∈ s, exp (-t * Z i) ≤ exp (-t * (x + q * y) + 2 * x * y * t ^ 2)) :
    𝔼 i ∈ s, ((1 + Z i) ^ p)⁻¹ ≤ ((1 + x + m * y) ^ p)⁻¹ + slack q := by
  have hq := h.pos
  --> hq : 0 < q
  obtain _ | n := p
  --> h : Adm 0 q m  ⊢ 𝔼 i ∈ s, ((1 + Z i) ^ 0)⁻¹ ≤ ((1 + x + m * y) ^ 0)⁻¹ + slack q
  · simp [expect_const hs, slack, exp_nonneg]
  --> n : ℕ;  h : Adm (n + 1) q m
  --> ⊢ 𝔼 i ∈ s, ((1 + Z i) ^ (n + 1))⁻¹ ≤ ((1 + x + m * y) ^ (n + 1))⁻¹ + slack q
  obtain ⟨T, hT, e⟩ : ∃ T, 0 ≤ T ∧ T * (x + q * y) = 3 / 4 * q :=
    ⟨3 / 4 * q / (x + q * y), by positivity, div_mul_cancel₀ _ (by positivity)⟩
  have hV : T * (4 * x * y) ≤ 3 / 4 * (x + q * y) :=
    le_of_mul_le_mul_right (by linear_combination mul_nonneg hT (sq_nonneg (x - q * y)) + (x + q * y) * e) hq
  refine (expect_le_expect fun i _ => inv_pow_le_int n (hZ i) hT).trans ?_
  --> ⊢ 𝔼 i ∈ s, ((∫ (t : ℝ) in 0..T, t ^ n * rexp (-((1 + Z i) * t))) / ↑n ! + rexp (-T * Z i)) ≤ …
  rw [expect_add_distrib]
  --> ⊢ 𝔼 i ∈ s, … + 𝔼 i ∈ s, rexp (-T * Z i) ≤ …
  refine add_le_add (le_trans ?_ (h.of_recurrence hx hy.le _ rfl (gamI_nonneg (1 + x + q * y) (4 * x * y) hT)
    (gamI_rec _ _ hT) fun j => ?_)) ((hM T hT).trans (exp_le_exp.2 ?_))
  --> ⊢ … ≤ gamI (1 + x + q * y) (4 * x * y) T (n + 1)
  · rw [← expect_div, gamI, expect_eq_sum_div_card,
      ← intervalIntegral.integral_finsetSum fun _ _ => Continuous.intervalIntegrable (by fun_prop) _ _,
      ← intervalIntegral.integral_div]
    --> ⊢ (∫ (x : ℝ) in 0..T, (∑ i ∈ s, x ^ n * rexp (-((1 + Z i) * x))) / ↑(#s)) / ↑n ! ≤ (∫ (t : ℝ) in 0..T, t ^ n * rexp (-(1 + x + q * y) * t + 4 * x * y / 2 * t ^ 2)) / ↑n !
    refine div_le_div_of_nonneg_right (intervalIntegral.integral_mono_on hT (Continuous.intervalIntegrable (by fun_prop) _ _)
      (Continuous.intervalIntegrable (by fun_prop) _ _) fun t ⟨h0, _⟩ => ?_) (by positivity)
    --> t : ℝ;  x✝ : t ∈ Set.Icc 0 T;  h0 : 0 ≤ t;  right✝ : t ≤ T
    --> ⊢ (∑ i ∈ s, t ^ n * rexp (-((1 + Z i) * t))) / ↑(#s) ≤ …
    have := mul_le_mul_of_nonneg_left (hM t h0) (exp_nonneg (-t))
    --> this : rexp (-t) * 𝔼 i ∈ s, rexp (-t * Z i) ≤ rexp (-t) * rexp (-t * (x + q * y) + 2 * x * y * t ^ 2)
    simp only [mul_expect, ← exp_add] at this
    --> this : 𝔼 i ∈ s, rexp (-t + -t * Z i) ≤ rexp (-t + (-t * (x + q * y) + 2 * x * y * t ^ 2))
    rw [← expect_eq_sum_div_card, ← mul_expect]
    --> ⊢ t ^ n * 𝔼 i ∈ s, rexp (-((1 + Z i) * t)) ≤ t ^ n * rexp (-(1 + x + q * y) * t + 4 * x * y / 2 * t ^ 2)
    gcongr
    --> ⊢ 𝔼 i ∈ s, rexp (-((1 + Z i) * t)) ≤ rexp (-(1 + x + q * y) * t + 4 * x * y / 2 * t ^ 2)
    convert this using 2
    --> i✝ : ι;  a✝ : i✝ ∈ s  ⊢ rexp (-((1 + Z i✝) * t)) = rexp (-t + -t * Z i✝)
    · congr 1; /-> ⊢ -((1 + Z i✝) * t) = -t + -t * Z i✝ -/ ring
    --> ⊢ -(1 + x + q * y) * t + 4 * x * y / 2 * t ^ 2 = -t + (-t * (x + q * y) + 2 * x * y * t ^ 2)
    · ring
  --> j : ℕ
  --> ⊢ (↑j + 1) * (4 * x * y) * gamI (1 + x + q * y) (4 * x * y) T (j + 2) ≤ 3 / 4 * (1 + x + q * y) * gamI (1 + x + q * y) (4 * x * y) T (j + 1)
  · have := gamI_nonneg (1 + x + q * y) (4 * x * y) hT (j + 1)
    --> this : 0 ≤ gamI (1 + x + q * y) (4 * x * y) T (j + 1)
    linarith [mul_le_mul_of_nonneg_left (gamI_le (1 + x + q * y) (4 * x * y) hT j) (by positivity : 0 ≤ 4 * x * y),
      mul_le_mul_of_nonneg_right hV this]
  --> ⊢ -T * (x + q * y) + 2 * x * y * T ^ 2 ≤ -(15 * q / 32)
  · linarith [mul_le_mul_of_nonneg_left hV hT]

end Prob
end

section -- Sketch.Moment
/-! One scattering step when the future metric has two orthogonal blocks.  Only the receiving block adds variance, so with the convex
potential `ell` a vector that changes block needs half the inflation: `Fair.moment`. -/
namespace Prob.Parity
open Finset MeasureTheory Real
open scoped BigOperators Nat

noncomputable section

def pot (p : ℕ) (ρ z : ℝ) : ℝ := (max z ρ ^ p)⁻¹

def ell (δ a b : ℝ) : ℝ := a + b - δ * (a * b / (a + b))

/-- A scattered vector counts `q (1 - δ)` times if it changes block, and `q (1 - δ) ^ 2` times if not.  Roughly `δ = (p + 1) / q`. -/
def Fair (p : ℕ) (q δ : ℝ) : Prop := 0 < p ∧ 0 ≤ δ ∧ δ < 1 ∧
  ∃ m, Adm p q m ∧ m ≤ q ∧ 1.01 * (q - m) + q * (12 * (3 / 4 * q) ^ p * slack q) ≤ q * (δ * (2 - δ)) * (1 - δ / 4)

variable {ι : Type*} {s : Finset ι} {Z : ι → ℝ} {p n : ℕ} {q m a b c a' b' u v w x y z δ ρ S T : ℝ}

theorem pot_pos (ρ0 : 0 < ρ) : 0 < pot p ρ z := by unfold pot; /-> ⊢ 0 < (max z ρ ^ p)⁻¹ -/ positivity

theorem pot_anti (ρ0 : 0 < ρ) (h : x ≤ z) : pot p ρ z ≤ pot p ρ x := by unfold pot; /-> ⊢ (max z ρ ^ p)⁻¹ ≤ (max x ρ ^ p)⁻¹ -/ gcongr

theorem pot_le_int (ρ0 : 0 < ρ) (T0 : 0 ≤ T) : pot (n + 1) ρ z ≤
    (∫ t in (0 : ℝ)..T, t ^ n * exp (-t * z)) / n ! + exp (-T * z) * (3 * ((ρ ^ (n + 1))⁻¹ + T ^ (n + 1))) := by
  have zw := le_max_left z ρ
  --> zw : z ≤ max z ρ
  have ρw := le_max_right z ρ
  --> ρw : ρ ≤ max z ρ
  rw [pot]
  --> ⊢ (max z ρ ^ (n + 1))⁻¹ ≤ …
  generalize max z ρ = w at *
  --> w : ℝ;  zw : z ≤ w;  ρw : ρ ≤ w  ⊢ (w ^ (n + 1))⁻¹ ≤ …
  have w0 := ρ0.trans_le ρw
  --> w0 : 0 < w
  have d (t : ℝ) : HasDerivAt (fun t => exp (-t * w) * (∑ j ∈ range (n + 1), (t * w) ^ j / j !))
      (t ^ n * exp (-t * w) * (-w ^ (n + 1) / n !)) t := by
    have e := ((hasDerivAt_neg t).mul_const w).exp
    --> e : HasDerivAt (fun x => rexp (-x * w)) (rexp (-t * w) * (-1 * w)) t
    induction n with
    --> ⊢ HasDerivAt (fun t => rexp (-t * w) * ∑ j ∈ range (0 + 1), (t * w) ^ j / ↑j !) (t ^ 0 * rexp (-t * w) * (-w ^ (0 + 1) / ↑0!)) t
    | zero => simpa using e
    | succ n ih =>
      --> ih : HasDerivAt (fun t => rexp (-t * w) * ∑ j ∈ range (n + 1), (t * w) ^ j / ↑j !) (t ^ n * rexp (-t * w) * (-w ^ (n + 1) / ↑n !)) t
      --> ⊢ HasDerivAt (fun t => rexp (-t * w) * ∑ j ∈ range (n + 1 + 1), (t * w) ^ j / ↑j !) (t ^ (n + 1) * rexp (-t * w) * (-w ^ (n + 1 + 1) / ↑(n + 1)!)) t
      simp only [sum_range_succ _ (n + 1), mul_add]
      --> ⊢ HasDerivAt (fun t => rexp (-t * w) * ∑ j ∈ range (n + 1), (t * w) ^ j / ↑j ! + rexp (-t * w) * ((t * w) ^ (n + 1) / ↑(n + 1)!)) … t
      refine (ih.add (e.mul (((hasDerivAt_mul_const w).fun_pow _).div_const _))).congr_deriv ?_
      --> ⊢ t ^ n * rexp (-t * w) * (-w ^ (n + 1) / ↑n !) + (rexp (-t * w) * (-1 * w) * ((t * w) ^ (n + 1) / ↑(n + 1)!) + rexp (-t * w) * (↑(n + 1) * (t * w) ^ (n + 1 - 1) * w / ↑(n + 1)!)) = t ^ (n + 1) * rexp (-t * w) * (-w ^ (n + 1 + 1) / ↑(n + 1)!)
      push_cast [Nat.factorial_succ]; field_simp; /-> ⊢ -(t ^ n * w ^ (n + 1) * (↑n + 1)) + w * (-(t * w) ^ (n + 1) + (↑n + 1) * (t * w) ^ n) = -(t ^ (n + 1) * w ^ (n + 1 + 1)) -/ ring
  have h := intervalIntegral.integral_eq_sub_of_hasDerivAt (fun t _ => d t) (Continuous.intervalIntegrable (by fun_prop) 0 T)
  --> h : ∫ (y : ℝ) in 0..T, y ^ n * rexp (-y * w) * (-w ^ (n + 1) / ↑n !) = rexp (-T * w) * ∑ j ∈ range (n + 1), (T * w) ^ j / ↑j ! - rexp (-0 * w) * ∑ j ∈ range (n + 1), (0 * w) ^ j / ↑j !
  rw [intervalIntegral.integral_mul_const, show exp (-0 * w) * ∑ j ∈ range (n + 1), (0 * w) ^ j / j ! = 1 by simp [sum_range_succ']] at h
  --> h : (∫ (x : ℝ) in 0..T, x ^ n * rexp (-x * w)) * (-w ^ (n + 1) / ↑n !) = … - 1
  trans (∫ t in (0 : ℝ)..T, t ^ n * exp (-t * w)) / n ! + exp (-T * w) * ((∑ j ∈ range (n + 1), (T * w) ^ j / j !) / w ^ (n + 1))
  --> ⊢ (w ^ (n + 1))⁻¹ ≤ (∫ (t : ℝ) in 0..T, t ^ n * rexp (-t * w)) / ↑n ! + rexp (-T * w) * ((∑ j ∈ range (n + 1), (T * w) ^ j / ↑j !) / w ^ (n + 1))
  · rw [← mul_div_assoc, ← eq_sub_iff_add_eq.1 h]; /-> ⊢ (w ^ (n + 1))⁻¹ ≤ … + ((∫ (x : ℝ) in 0..T, x ^ n * rexp (-x * w)) * (-w ^ (n + 1) / ↑n !) + 1) / w ^ (n + 1) -/ exact le_of_eq (by field_simp; /-> ⊢ ↑n ! = (w ^ (n + 1) * ∫ (t : ℝ) in 0..T, t ^ n * rexp (-(t * w))) + (-(w ^ (n + 1) * ∫ (x : ℝ) in 0..T, x ^ n * rexp (-(w * x))) + ↑n !) -/ ring_nf)
  --> ⊢ (∫ (t : ℝ) in 0..T, t ^ n * rexp (-t * w)) / ↑n ! + rexp (-T * w) * ((∑ j ∈ range (n + 1), (T * w) ^ j / ↑j !) / w ^ (n + 1)) ≤ …
  gcongr ?_ / _ + exp ?_ * ?_
  --> ⊢ ∫ (t : ℝ) in 0..T, t ^ n * rexp (-t * w) ≤ ∫ (t : ℝ) in 0..T, t ^ n * rexp (-t * z)
  · refine intervalIntegral.integral_mono_on T0 (Continuous.intervalIntegrable (by fun_prop) _ _)
      (Continuous.intervalIntegrable (by fun_prop) _ _) fun t ⟨t0, _⟩ => ?_
    --> t : ℝ;  x✝ : t ∈ Set.Icc 0 T;  t0 : 0 ≤ t;  right✝ : t ≤ T
    --> ⊢ t ^ n * rexp (-t * w) ≤ t ^ n * rexp (-t * z)
    simp only [neg_mul]; /-> ⊢ t ^ n * rexp (-(t * w)) ≤ t ^ n * rexp (-(t * z)) -/ gcongr
  --> ⊢ -T * w ≤ -T * z
  · simp only [neg_mul]; /-> ⊢ -(T * w) ≤ -(T * z) -/ gcongr
  --> ⊢ (∑ j ∈ range (n + 1), (T * w) ^ j / ↑j !) / w ^ (n + 1) ≤ 3 * ((ρ ^ (n + 1))⁻¹ + T ^ (n + 1))
  have e (j) (hj : j ∈ range (n + 1)) : (T * w) ^ j / j ! ≤ 1 ^ j / j ! * (1 + (T * w) ^ (n + 1)) := by
    rw [one_pow, one_div_mul_eq_div]; gcongr
    --> ⊢ (T * w) ^ j ≤ 1 + (T * w) ^ (n + 1)
    obtain h | h := le_total (T * w) 1
    --> h : T * w ≤ 1
    exacts [le_add_of_le_of_nonneg (pow_le_one₀ (by positivity) h) (by positivity),
      le_add_of_nonneg_of_le zero_le_one (pow_le_pow_right₀ h (mem_range_le hj))]
  grw [sum_le_sum e, ← sum_mul, sum_le_exp_of_nonneg zero_le_one, exp_one_lt_three, ρw]
  --> ⊢ 3 * (1 + (T * w) ^ (n + 1)) / w ^ (n + 1) ≤ 3 * ((w ^ (n + 1))⁻¹ + T ^ (n + 1))
  exact le_of_eq (by field_simp; /-> ⊢ 1 + (T * w) ^ (n + 1) = 1 + w ^ (n + 1) * T ^ (n + 1) -/ ring)

theorem gamI_le_inv (h : Adm p q m) (hm : m ≤ q) (S0 : 0 < S) (v0 : 0 < v) (hv : 4 * q * v ≤ S ^ 2) (T0 : 0 ≤ T)
    (hT : T * (4 * v) = 3 / 4 * S) (hy : v * (S ^ 2 - 2 * q * v) ≤ y * S * (S ^ 2 - 5 / 2 * q * v)) (z0 : 0 < S - (q - m) * y) :
    gamI S (4 * v) T p ≤ ((S - (q - m) * y) ^ p)⁻¹ := by
  have I0 := gamI_nonneg S (4 * v) T0
  --> I0 : ∀ (j : ℕ), 0 ≤ gamI S (4 * v) T j
  have hr := gamI_rec S (4 * v) T0
  --> hr : ∀ (j : ℕ), S * gamI S (4 * v) T (j + 1) ≤ gamI S (4 * v) T j + (↑j + 1) * (4 * v) * gamI S (4 * v) T (j + 2)
  have ht := gamI_le S (4 * v) T0
  --> ht : ∀ (j : ℕ), (↑j + 1) * gamI S (4 * v) T (j + 2) ≤ T * gamI S (4 * v) T (j + 1)
  set I := gamI S (4 * v) T
  --> ⊢ I p ≤ ((S - (q - m) * y) ^ p)⁻¹
  have st {j : ℕ} {c r : ℝ} (r0 : 0 < r) (hc : j + 1 ≤ c) (h : r * I (j + 2) ≤ I (j + 1)) : (S - 4 * c * (v / r)) * I (j + 1) ≤ I j := by
    have := I0 (j + 1)
    --> this : 0 ≤ I (j + 1)
    have e := hr j
    --> e : S * I (j + 1) ≤ I j + (↑j + 1) * (4 * v) * I (j + 2)
    grw [(le_div_iff₀' r0).2 h] at e
    --> e : S * I (j + 1) ≤ I j + (↑j + 1) * (4 * v) * (I (j + 1) / r)
    grw [← hc]; /-> ⊢ (S - 4 * (↑j + 1) * (v / r)) * I (j + 1) ≤ I j -/ linear_combination e
  have q0 := h.pos
  --> q0 : 0 < q
  have big {j : ℕ} (hj : j ≤ p + 1) : j + 1 ≤ q / 8 := by grw [hj]; push_cast; /-> ⊢ ↑p + 1 + 1 ≤ q / 8 -/ linarith [h.big]
  have lo {r} (hr : S / 4 ≤ r) : q * (v / r) ≤ S := by grw [← hr]; field_simp; /-> ⊢ q * v * 4 ≤ S ^ 2 -/ linarith
  have r1 : S / 4 ≤ S - 4 * (q / 8) * (v / (S / 4)) := by linarith [lo le_rfl]
  obtain ⟨r, er⟩ : ∃ r, S - 4 * (q / 8) * (v / (S - 4 * (q / 8) * (v / (S / 4)))) = r := ⟨_, rfl⟩
  have r2 : S / 4 ≤ r := by linarith [lo r1]
  have r0 : 0 < r := by linarith
  have d : 0 < S ^ 2 - 2 * q * v := by linarith [mul_pos q0 v0]
  replace hy : v / r ≤ y := (div_le_iff₀ r0).2 <| le_of_mul_le_mul_right (hy.trans_eq <| by
    --> ⊢ y * S * (S ^ 2 - 5 / 2 * q * v) = y * r * (S ^ 2 - 2 * q * v)
    rw [← er, show S - 4 * (q / 8) * (v / (S / 4)) = (S ^ 2 - 2 * q * v) / S by field_simp; /-> ⊢ S ^ 2 * 8 - 4 ^ 2 * q * v = 8 * (S ^ 2 - q * v * 2) -/ ring]
    --> ⊢ y * S * (S ^ 2 - 5 / 2 * q * v) = y * (S - 4 * (q / 8) * (v / ((S ^ 2 - 2 * q * v) / S))) * (S ^ 2 - 2 * q * v)
    rw [mul_assoc y (_ - _), sub_mul, div_div_eq_mul_div, mul_assoc (4 * _), div_mul_cancel₀ _ d.ne']; ring) d
  have mono {j} (hj : j ≤ p) : r * I (j + 1) ≤ I j := er ▸ st (r1.trans_lt' (by positivity)) (big (by omega))
    (st (by positivity) (big (by omega)) (by linear_combination hr (j + 2) + 4 * v * ht (j + 2) + I (j + 3) * hT))
  have pr (n) (hn : n ≤ p) : 0 ≤ ∏ j ∈ range n, (S - 4 * (j + 1) * (v / r)) ∧ I n * ∏ j ∈ range n, (S - 4 * (j + 1) * (v / r)) ≤ 1 := by
    induction n with
    --> hn : 0 ≤ p
    --> ⊢ 0 ≤ ∏ j ∈ range 0, (S - 4 * (↑j + 1) * (v / r)) ∧ I 0 * ∏ j ∈ range 0, (S - 4 * (↑j + 1) * (v / r)) ≤ 1
    | zero => simp [I, gamI]
    | succ n ih =>
      --> ih : n ≤ p → 0 ≤ ∏ j ∈ range n, (S - 4 * (↑j + 1) * (v / r)) ∧ I n * ∏ j ∈ range n, (S - 4 * (↑j + 1) * (v / r)) ≤ 1
      --> hn : n + 1 ≤ p
      --> ⊢ 0 ≤ ∏ j ∈ range (n + 1), (S - 4 * (↑j + 1) * (v / r)) ∧ I (n + 1) * ∏ j ∈ range (n + 1), (S - 4 * (↑j + 1) * (v / r)) ≤ 1
      obtain ⟨a, b⟩ := ih (by omega)
      --> a : 0 ≤ ∏ j ∈ range n, (S - 4 * (↑j + 1) * (v / r))
      --> b : I n * ∏ j ∈ range n, (S - 4 * (↑j + 1) * (v / r)) ≤ 1
      rw [prod_range_succ]
      --> ⊢ 0 ≤ (∏ x ∈ range n, (S - 4 * (↑x + 1) * (v / r))) * (S - 4 * (↑n + 1) * (v / r)) ∧ I (n + 1) * ((∏ x ∈ range n, (S - 4 * (↑x + 1) * (v / r))) * (S - 4 * (↑n + 1) * (v / r))) ≤ 1
      exact ⟨mul_nonneg a (by grw [big (by omega)]; /-> ⊢ 0 ≤ S - 4 * (q / 8) * (v / r) -/ linarith [lo r2]),
        by linarith only [b, mul_le_mul_of_nonneg_right (st r0 le_rfl (mono hn)) a]⟩
  rw [← one_div, le_div_iff₀ (by positivity)]
  --> ⊢ I p * (S - (q - m) * y) ^ p ≤ 1
  refine le_trans (mul_le_mul_of_nonneg_left ?_ (I0 p)) (pr p le_rfl).2
  --> ⊢ (S - (q - m) * y) ^ p ≤ ∏ j ∈ range p, (S - 4 * (↑j + 1) * (v / r))
  refine (pow_le_pow_left₀ z0.le ?_ p).trans ((h.pow_le_prod (sub_nonneg.2 (lo r2)) (div_pos v0 r0).le).trans_eq
    (prod_congr rfl fun _ _ => by ring))
  --> ⊢ S - (q - m) * y ≤ S - q * (v / r) + m * (v / r)
  linarith [mul_le_mul_of_nonneg_left hy (sub_nonneg.2 hm)]

theorem expect_pot_le (h : Adm (n + 1) q m) (ρ0 : 0 < ρ) (S0 : 0 < S) (v0 : 0 < v) (hv : 4 * q * v ≤ S ^ 2) (T0 : 0 ≤ T)
    (hT : T * (4 * v) = 3 / 4 * S) (hM : ∀ t, 0 ≤ t → 𝔼 i ∈ s, exp (-t * Z i) ≤ exp (-S * t + 4 * v / 2 * t ^ 2)) :
    𝔼 i ∈ s, pot (n + 1) ρ (Z i) ≤ gamI S (4 * v) T (n + 1) +
      q * (12 * (3 / 4 * q) ^ (n + 1) * slack q) * (v / S) / S ^ (n + 2) + 3 * slack q / ρ ^ (n + 1) := by
  grw [pot_le_int ρ0 T0, expect_add_distrib, add_assoc, ← expect_mul, ← expect_div, hM T T0]
  --> ⊢ (𝔼 i ∈ s, ∫ (t : ℝ) in 0..T, t ^ n * rexp (-t * Z i)) / ↑n ! + rexp (-S * T + 4 * v / 2 * T ^ 2) * (3 * ((ρ ^ (n + 1))⁻¹ + T ^ (n + 1))) ≤ gamI S (4 * v) T (n + 1) + (… + 3 * slack q / ρ ^ (n + 1))
  gcongr ?_ + ?_
  --> ⊢ (𝔼 i ∈ s, ∫ (t : ℝ) in 0..T, t ^ n * rexp (-t * Z i)) / ↑n ! ≤ gamI S (4 * v) T (n + 1)
  · rw [expect_eq_sum_div_card, ← intervalIntegral.integral_finsetSum fun _ _ => Continuous.intervalIntegrable (by fun_prop) _ _,
      ← intervalIntegral.integral_div]
    --> ⊢ (∫ (x : ℝ) in 0..T, (∑ i ∈ s, x ^ n * rexp (-x * Z i)) / ↑(#s)) / ↑n ! ≤ gamI S (4 * v) T (n + 1)
    refine div_le_div_of_nonneg_right (intervalIntegral.integral_mono_on T0 (Continuous.intervalIntegrable (by fun_prop) _ _)
      (Continuous.intervalIntegrable (by fun_prop) _ _) fun t ⟨t0, _⟩ => ?_) (by positivity)
    --> t : ℝ;  x✝ : t ∈ Set.Icc 0 T;  t0 : 0 ≤ t;  right✝ : t ≤ T
    --> ⊢ (∑ i ∈ s, t ^ n * rexp (-t * Z i)) / ↑(#s) ≤ t ^ n * rexp (-S * t + 4 * v / 2 * t ^ 2)
    grw [← expect_eq_sum_div_card, ← mul_expect, hM t t0]
  --> ⊢ … ≤ … + 3 * slack q / ρ ^ (n + 1)
  have q0 := h.pos
  --> q0 : 0 < q
  obtain ⟨u, u0, rfl⟩ : ∃ u, 0 ≤ u ∧ v = S ^ 2 / (4 * q * (u + 1)) :=
    ⟨S ^ 2 / (4 * q * v) - 1, sub_nonneg.2 ((one_le_div (by positivity)).2 hv), by field_simp; /-> ⊢ S ^ 2 - v * 4 * q + v * 4 * q = S ^ 2 -/ ring⟩
  --> ⊢ rexp (-S * T + 4 * (S ^ 2 / (4 * q * (u + 1))) / 2 * T ^ 2) * … ≤ … * (S ^ 2 / (4 * q * (u + 1)) / S) / S ^ (n + 2) + 3 * slack q / ρ ^ (n + 1)
  obtain rfl : T = 3 / 4 * q * (u + 1) / S := by field_simp at hT ⊢; /-> hT : T * 4 * S = q * (u + 1) * 3  ⊢ T * 4 * S = q * (u + 1) * 3 -/ exact hT
  --> ⊢ rexp (-S * (3 / 4 * q * (u + 1) / S) + 4 * (S ^ 2 / (4 * q * (u + 1))) / 2 * (3 / 4 * q * (u + 1) / S) ^ 2) * (3 * ((ρ ^ (n + 1))⁻¹ + (3 / 4 * q * (u + 1) / S) ^ (n + 1))) ≤ …
  rw [show -S * (3 / 4 * q * (u + 1) / S) + 4 * (S ^ 2 / (4 * q * (u + 1))) / 2 * (3 / 4 * q * (u + 1) / S) ^ 2 =
    -(15 * q / 32) - 15 * q / 32 * u by field_simp; ring, exp_sub, ← slack]
  --> ⊢ slack q / rexp (15 * q / 32 * u) * … ≤ …
  have : 0 < slack q := exp_pos _
  grw [← show ↑(n + 2) ≤ 15 * q / 32 by have := h.big; push_cast at *; linarith, exp_nat_mul, ← add_one_le_exp, mul_add, mul_add, add_comm]
  --> ⊢ slack q / (u + 1) ^ (n + 2) * (3 * (3 / 4 * q * (u + 1) / S) ^ (n + 1)) + slack q / (u + 1) ^ (n + 2) * (3 * (ρ ^ (n + 1))⁻¹) ≤ …
  gcongr ?_ + ?_
  --> ⊢ slack q / (u + 1) ^ (n + 2) * (3 * (3 / 4 * q * (u + 1) / S) ^ (n + 1)) ≤ q * (12 * (3 / 4 * q) ^ (n + 1) * slack q) * (S ^ 2 / (4 * q * (u + 1)) / S) / S ^ (n + 2)
  · rw [div_pow, mul_pow, pow_succ _ (n + 1), pow_succ _ (n + 1)]; /-> ⊢ slack q / ((u + 1) ^ (n + 1) * (u + 1)) * (3 * ((3 / 4 * q) ^ (n + 1) * (u + 1) ^ (n + 1) / S ^ (n + 1))) ≤ … / (S ^ (n + 1) * S) -/ exact le_of_eq (by field_simp; /-> ⊢ 3 * 4 = 12 -/ ring)
  --> ⊢ slack q / (u + 1) ^ (n + 2) * (3 * (ρ ^ (n + 1))⁻¹) ≤ 3 * slack q / ρ ^ (n + 1)
  · grw [← u0]; simp; /-> ⊢ slack q * (3 * (ρ ^ (n + 1))⁻¹) ≤ 3 * slack q / ρ ^ (n + 1) -/ exact le_of_eq (by ring)

theorem Fair.pot_le (h : Fair p q δ) (hs : s.Nonempty) (ρ0 : 0 < ρ) (x0 : 0 ≤ x) (y0 : 0 < y) (hS : x + q * y ≤ S)
    (hz : z + q * (δ * (2 - δ)) * (1 - δ / 4) * (y * (x + q * y / 2) / S) ≤ S)
    (hM : ∀ t, 0 ≤ t → 𝔼 i ∈ s, exp (-t * Z i) ≤ exp (-S * t + 4 * (y * x) / 2 * t ^ 2)) :
    𝔼 i ∈ s, pot p ρ (Z i) ≤ pot p ρ z + 3 * slack q / ρ ^ p := by
  have : 0 < slack q := exp_pos _
  obtain z0 | z0 := le_total z ρ
  --> z0 : z ≤ ρ
  · exact le_add_of_le_of_nonneg (expect_le hs fun _ _ => by grw [pot, ← le_max_right, pot, max_eq_right z0]) (by positivity)
  --> z0 : ρ ≤ z
  rw [pot, max_eq_left z0]
  --> ⊢ 𝔼 i ∈ s, pot p ρ (Z i) ≤ (z ^ p)⁻¹ + 3 * slack q / ρ ^ p
  replace z0 := ρ0.trans_le z0
  --> z0 : 0 < z
  obtain ⟨p0, -, -, m, h, hm, e⟩ := h
  --> p0 : 0 < p;  m : ℝ;  h : Adm p q m;  hm : m ≤ q
  --> e : 1.01 * (q - m) + q * (12 * (3 / 4 * q) ^ p * slack q) ≤ q * (δ * (2 - δ)) * (1 - δ / 4)
  obtain ⟨n, rfl⟩ := Nat.exists_add_one_eq.2 p0
  --> n : ℕ;  p0 : 0 < n + 1;  h : Adm (n + 1) q m
  --> e : 1.01 * (q - m) + q * (12 * (3 / 4 * q) ^ (n + 1) * slack q) ≤ q * (δ * (2 - δ)) * (1 - δ / 4)
  --> ⊢ 𝔼 i ∈ s, pot (n + 1) ρ (Z i) ≤ (z ^ (n + 1))⁻¹ + 3 * slack q / ρ ^ (n + 1)
  have q0 := h.pos
  --> q0 : 0 < q
  have S0 : 0 < S := hS.trans_lt' (by positivity)
  obtain ⟨u, u0, xu, ux, hv, hy⟩ : ∃ u, 0 < u ∧ x ≤ u ∧ u ≤ x + q * y / 2 ∧ 4 * (q * y) * u ≤ S ^ 2 ∧
      u * (S ^ 2 - 2 * (q * y) * u) ≤ 1.01 * (x + q * y / 2) * (S ^ 2 - 5 / 2 * (q * y) * u) := by
    have w0 := mul_pos q0 y0
    --> w0 : 0 < q * y
    generalize q * y = w at hS w0 ⊢
    --> w : ℝ;  hS : x + w ≤ S;  w0 : 0 < w
    --> ⊢ ∃ u, 0 < u ∧ x ≤ u ∧ u ≤ x + w / 2 ∧ 4 * w * u ≤ S ^ 2 ∧ u * (S ^ 2 - 2 * w * u) ≤ 1.01 * (x + w / 2) * (S ^ 2 - 5 / 2 * w * u)
    obtain ⟨d, d0, e⟩ := exists_nonneg_add_of_le (pow_le_pow_left₀ (by positivity) hS 2)
    --> d : ℝ;  d0 : 0 ≤ d;  e : (x + w) ^ 2 + d = S ^ 2
    rw [← e]; clear * - x0 w0 d0
    --> ⊢ ∃ u, 0 < u ∧ x ≤ u ∧ u ≤ x + w / 2 ∧ 4 * w * u ≤ (x + w) ^ 2 + d ∧ u * ((x + w) ^ 2 + d - 2 * w * u) ≤ 1.01 * (x + w / 2) * ((x + w) ^ 2 + d - 5 / 2 * w * u)
    obtain rfl | x0 := x0.eq_or_lt
    --> x0 : 0 ≤ 0
    --> ⊢ ∃ u, 0 < u ∧ 0 ≤ u ∧ u ≤ 0 + w / 2 ∧ 4 * w * u ≤ (0 + w) ^ 2 + d ∧ u * ((0 + w) ^ 2 + d - 2 * w * u) ≤ 1.01 * (0 + w / 2) * ((0 + w) ^ 2 + d - 5 / 2 * w * u)
    · exact ⟨w / 4, by linarith, by linarith, by linarith, by linarith, by linarith [pow_pos w0 3, mul_nonneg w0.le d0]⟩
    --> x0 : 0 < x
    · exact ⟨x, x0, le_rfl, by linarith, by linarith [sq_nonneg (x - w)], by
        --> ⊢ x * ((x + w) ^ 2 + d - 2 * w * x) ≤ 1.01 * (x + w / 2) * ((x + w) ^ 2 + d - 5 / 2 * w * x)
        linarith [pow_pos w0 3, pow_pos x0 3, mul_nonneg w0.le d0, mul_nonneg x0.le d0, (by positivity : 0 ≤ (3 * w - x) ^ 2 * (6 * w + x))]⟩
  replace hv : 4 * q * (y * u) ≤ S ^ 2 := by linarith only [hv]
  have v0 := mul_pos y0 u0
  --> v0 : 0 < y * u
  obtain ⟨T, T0, hT⟩ : ∃ T, 0 ≤ T ∧ T * (4 * (y * u)) = 3 / 4 * S := ⟨_ / _, by positivity, div_mul_cancel₀ (3 / 4 * S) (by positivity)⟩
  grw [expect_pot_le h ρ0 S0 v0 hv T0 hT fun t t0 => by grw [hM t t0, xu]]
  --> ⊢ gamI S (4 * (y * u)) T (n + 1) + q * (12 * (3 / 4 * q) ^ (n + 1) * slack q) * (y * u / S) / S ^ (n + 2) + 3 * slack q / ρ ^ (n + 1) ≤ …
  have σ0 : 0 ≤ q * (12 * (3 / 4 * q) ^ (n + 1) * slack q) := by positivity
  generalize q * (12 * _ * _) = σ at e σ0 ⊢
  --> σ : ℝ;  e : 1.01 * (q - m) + σ ≤ q * (δ * (2 - δ)) * (1 - δ / 4);  σ0 : 0 ≤ σ
  --> ⊢ gamI S (4 * (y * u)) T (n + 1) + σ * (y * u / S) / S ^ (n + 2) + 3 * slack q / ρ ^ (n + 1) ≤ …
  have := sub_nonneg.2 hm
  --> this : 0 ≤ q - m
  replace hz : z + σ * (y * u / S) ≤ S - (q - m) * (1.01 * (y * (x + q * y / 2) / S)) := by grw [← e] at hz; grw [ux]; /-> hz : z + (1.01 * (q - m) + σ) * (y * (x + q * y / 2) / S) ≤ S  ⊢ z + σ * (y * (x + q * y / 2) / S) ≤ S - (q - m) * (1.01 * (y * (x + q * y / 2) / S)) -/ linarith only [hz]
  grw [gamI_le_inv h hm S0 v0 hv T0 hT (by rw [mul_assoc 1.01, div_mul_cancel₀ _ S0.ne']; /-> ⊢ y * u * (S ^ 2 - 2 * q * (y * u)) ≤ 1.01 * (y * (x + q * y / 2)) * (S ^ 2 - 5 / 2 * q * (y * u)) -/ linear_combination y * hy)
    (hz.trans_lt' (by positivity)), ← hz]
  --> ⊢ ((z + σ * (y * u / S)) ^ (n + 1))⁻¹ + σ * (y * u / S) / S ^ (n + 2) + 3 * slack q / ρ ^ (n + 1) ≤ …
  replace hz := hz.trans (sub_le_self _ (by positivity))
  --> hz : z + σ * (y * u / S) ≤ S
  have d0 : 0 ≤ σ * (y * u / S) := by positivity
  generalize σ * _ = d at hz d0 ⊢
  --> d : ℝ;  hz : z + d ≤ S;  d0 : 0 ≤ d
  --> ⊢ ((z + d) ^ (n + 1))⁻¹ + d / S ^ (n + 2) + 3 * slack q / ρ ^ (n + 1) ≤ …
  gcongr
  --> ⊢ ((z + d) ^ (n + 1))⁻¹ + d / S ^ (n + 2) ≤ (z ^ (n + 1))⁻¹
  trans (z ^ n * (z + d))⁻¹ + d / (z ^ (n + 1) * (z + d))
  --> ⊢ ((z + d) ^ (n + 1))⁻¹ + d / S ^ (n + 2) ≤ (z ^ n * (z + d))⁻¹ + d / (z ^ (n + 1) * (z + d))
  · grw [← hz, pow_succ (z + d), pow_succ (z + d)]; /-> ⊢ ((z + d) ^ n * (z + d))⁻¹ + d / ((z + d) ^ (n + 1) * (z + d)) ≤ … -/ gcongr <;> simpa
  --> ⊢ (z ^ n * (z + d))⁻¹ + d / (z ^ (n + 1) * (z + d)) ≤ (z ^ (n + 1))⁻¹
  · exact le_of_eq (by field_simp; /-> ⊢ z ^ (n + 1) + z ^ n * d = z ^ n * (z + d) -/ ring)

theorem ell_comm : ell δ a b = ell δ b a := by rw [ell, ell, add_comm, mul_comm a]

section
variable (δ0 : 0 ≤ δ) (δ1 : δ < 1) (a0 : 0 ≤ a) (b0 : 0 ≤ b)
include δ0 a0 b0

theorem ell_le : ell δ a b ≤ a + b := sub_le_self _ (by positivity)

theorem le_ell : (1 - δ / 4) * (a + b) ≤ ell δ a b := by
  grw [ell, div_le_of_le_mul₀ (a := a * b) (c := (a + b) / 4) (by positivity) (by positivity) (by linarith [sq_nonneg (a - b)])]
  --> ⊢ (1 - δ / 4) * (a + b) ≤ a + b - δ * ((a + b) / 4)
  linarith

theorem ell_add (u0 : 0 ≤ u) (e : a' = a + u) : ell δ a b + u * (1 - δ * (b / (a' + b))) ≤ ell δ a' b := by
  obtain rfl | b0 := b0.eq_or_lt
  --> b0 : 0 ≤ 0  ⊢ ell δ a 0 + u * (1 - δ * (0 / (a' + 0))) ≤ ell δ a' 0
  · simp [ell, e]
  --> b0 : 0 < b
  refine (le_add_of_nonneg_right (b := δ * u * a * b / (a + b) / (a + u + b)) (by positivity)).trans_eq ?_
  --> ⊢ ell δ a b + u * (1 - δ * (b / (a' + b))) + δ * u * a * b / (a + b) / (a + u + b) = ell δ a' b
  rw [e, ell, ell]; field_simp; /-> ⊢ ((a + b) ^ 2 - a * b * δ) * (a + u + b) + (a + b) * u * (a + u + b - b * δ) + a * b * δ * u = (a + b) * ((a + u + b) ^ 2 - b * δ * (a + u)) -/ ring

theorem le_ell_add (u0 : 0 ≤ u) (v0 : 0 ≤ v) : ell δ a b + (1 - δ) * (u + v) ≤ ell δ (a + u) (b + v) := by
  grw [← ell_add δ0 a0 (by positivity) u0 rfl, ell_comm (b := b + v), ← ell_add δ0 b0 a0 v0 rfl, ell_comm]
  --> ⊢ ell δ b a + (1 - δ) * (u + v) ≤ ell δ b a + v * (1 - δ * (a / (b + v + a))) + u * (1 - δ * ((b + v) / (a + u + (b + v))))
  iterate 2 grw [div_le_one_of_le₀ (by linarith) (by positivity)]
  --> ⊢ ell δ b a + (1 - δ) * (u + v) ≤ ell δ b a + v * (1 - δ * 1) + u * (1 - δ * 1)
  linarith

theorem ell_add_le (u0 : 0 ≤ u) (v0 : 0 ≤ v) : ell δ (a + u) (b + v) ≤ ell δ a b + (u + v) := by
  grw [ell, ell, ← show a * b / (a + b) ≤ (a + u) * (b + v) / (a + u + (b + v)) from ?_]
  --> ⊢ a + u + (b + v) - δ * (a * b / (a + b)) ≤ a + b - δ * (a * b / (a + b)) + (u + v)
  · linarith
  --> ⊢ a * b / (a + b) ≤ (a + u) * (b + v) / (a + u + (b + v))
  obtain h | h := (add_nonneg a0 b0).eq_or_lt'
  --> h : a + b = 0
  · rw [h, div_zero]; /-> ⊢ 0 ≤ (a + u) * (b + v) / (a + u + (b + v)) -/ positivity
  --> h : 0 < a + b
  · rw [div_le_div_iff₀ h (by linarith), ← sub_nonneg]; ring_nf; /-> ⊢ 0 ≤ a * u * v + a ^ 2 * v + u * b * v + u * b ^ 2 -/ positivity

include δ1

theorem ell_mono (ha : a ≤ a') (hb : b ≤ b') : ell δ a b ≤ ell δ a' b' := by
  obtain ⟨u, u0, rfl⟩ := exists_nonneg_add_of_le ha
  --> u : ℝ;  u0 : 0 ≤ u;  ha : a ≤ a + u  ⊢ ell δ a b ≤ ell δ (a + u) b'
  obtain ⟨v, v0, rfl⟩ := exists_nonneg_add_of_le hb
  --> v : ℝ;  v0 : 0 ≤ v;  hb : b ≤ b + v  ⊢ ell δ a b ≤ ell δ (a + u) (b + v)
  nlinarith [le_ell_add δ0 a0 b0 u0 v0]

end

/-- A vector of weight `y` is scattered into a block of weight `x`.  It comes from the other block iff `o`. -/
theorem Fair.moment (h : Fair p q δ) (hs : s.Nonempty) (ρ0 : 0 < ρ) (c0 : 0 ≤ c) (a0 : 0 ≤ a) (x0 : 0 ≤ x) (y0 : 0 < y) (Z0 : ∀ i, 0 ≤ Z i)
    (hM : ∀ t, 𝔼 i ∈ s, exp (-t * Z i) ≤ exp (-t * (x + q * y) + 2 * x * y * t ^ 2)) (o : Bool) :
    𝔼 i ∈ s, pot p ρ (c + ell δ a (Z i)) ≤
      pot p ρ (c + if o then ell δ (a + q * (1 - δ) * y) x else ell δ a (x + q * (1 - δ) ^ 2 * y)) + 3 * slack q / ρ ^ p := by
  have ⟨_, δ0, δ1, _, q0, _⟩ := h
  --> left✝ : 0 < p;  δ0 : 0 ≤ δ;  δ1 : δ < 1;  q0 : Adm p q w✝
  --> right✝ : w✝ ≤ q ∧ 1.01 * (q - w✝) + q * (12 * (3 / 4 * q) ^ p * slack q) ≤ q * (δ * (2 - δ)) * (1 - δ / 4)
  replace q0 := q0.pos
  --> q0 : 0 < q
  have := sub_pos.2 δ1
  --> this : 0 < 1 - δ
  have : 0 < 2 - δ := by linarith
  have : 0 < 1 - δ / 4 := by linarith
  obtain ⟨b, b0, e⟩ : ∃ b, 0 < b ∧ x + q * y = b := ⟨_, by positivity, Eq.refl (x + q * y)⟩
  refine h.pot_le (S := c + ell δ a b) hs ρ0 x0 y0 ?_ ?_ fun t t0 => ?_
  --> ⊢ x + q * y ≤ c + ell δ a b
  · grw [e, ell, δ1, mul_div_assoc, div_le_one_of_le₀ (by linarith) (by positivity)]; /-> ⊢ b ≤ c + (a + b - 1 * (a * 1)) -/ simpa
  --> ⊢ … + q * (δ * (2 - δ)) * (1 - δ / 4) * (y * (x + q * y / 2) / (c + ell δ a b)) ≤ c + ell δ a b
  · rw [add_assoc, add_le_add_iff_left, ← le_sub_iff_add_le']
    --> ⊢ … ≤ ell δ a b - if o = true then ell δ (a + q * (1 - δ) * y) x else ell δ a (x + q * (1 - δ) ^ 2 * y)
    trans q * y * δ * (2 - δ) * (x + q * y / 2) / (a + b)
    --> ⊢ … ≤ q * y * δ * (2 - δ) * (x + q * y / 2) / (a + b)
    · grw [← le_add_of_nonneg_of_le c0 (le_ell δ0 a0 b0.le)]; generalize 1 - δ / 4 = k at *; /-> k : ℝ;  right✝ : w✝ ≤ q ∧ 1.01 * (q - w✝) + q * (12 * (3 / 4 * q) ^ p * slack q) ≤ q * (δ * (2 - δ)) * k;  this : 0 < k  ⊢ q * (δ * (2 - δ)) * k * (y * (x + q * y / 2) / (k * (a + b))) ≤ … -/ exact le_of_eq (by field_simp)
    --> ⊢ q * y * δ * (2 - δ) * (x + q * y / 2) / (a + b) ≤ …
    rw [le_sub_iff_add_le', ← e]
    --> ⊢ (if o = true then ell δ (a + q * (1 - δ) * y) x else ell δ a (x + q * (1 - δ) ^ 2 * y)) + … / (a + (x + q * y)) ≤ ell δ a (x + q * y)
    split_ifs
    --> h✝ : o = true  ⊢ ell δ (a + q * (1 - δ) * y) x + … ≤ ell δ a (x + q * y)
    · grw [le_sub_right_of_add_le (ell_add (a' := a + q * y) (u := q * δ * y) δ0 (by positivity) x0 (by positivity) (by ring))]
      --> ⊢ ell δ (a + q * y) x - q * δ * y * (1 - δ * (x / (a + q * y + x))) + … ≤ ell δ a (x + q * y)
      refine (le_add_of_nonneg_right (b := (q * y * δ) ^ 2 / 2 / (a + x + q * y)) (by positivity)).trans_eq ?_
      --> ⊢ … + (q * y * δ) ^ 2 / 2 / (a + x + q * y) = ell δ a (x + q * y)
      unfold ell; field_simp; /-> ⊢ (((a + q * y + x) ^ 2 - (a + q * y) * x * δ - q * y * δ * (a + q * y + x - x * δ)) * 2 * (a + (x + q * y)) + q * y * (a + q * y + x) * δ * (2 - δ) * (x * 2 + q * y)) * (a + x + q * y) + q ^ 2 * y ^ 2 * (a + q * y + x) * δ ^ 2 * (a + (x + q * y)) = (a + q * y + x) * 2 * (a + x + q * y) * ((a + (x + q * y)) ^ 2 - a * δ * (x + q * y)) -/ ring
    --> h✝ : ¬o = true  ⊢ ell δ a (x + q * (1 - δ) ^ 2 * y) + … ≤ ell δ a (x + q * y)
    · grw [ell_comm, ell_comm (a := a), ← ell_add (a := x + q * (1 - δ) ^ 2 * y) (a' := x + q * y) (u := q * y * δ * (2 - δ)) δ0
        (by positivity) a0 (by positivity) (by ring), mul_div_assoc]
      --> ⊢ ell δ (x + q * (1 - δ) ^ 2 * y) a + q * y * δ * (2 - δ) * ((x + q * y / 2) / (a + (x + q * y))) ≤ ell δ (x + q * (1 - δ) ^ 2 * y) a + q * y * δ * (2 - δ) * (1 - δ * (a / (x + q * y + a)))
      gcongr
      --> ⊢ (x + q * y / 2) / (a + (x + q * y)) ≤ 1 - δ * (a / (x + q * y + a))
      grw [δ1]; field_simp; /-> ⊢ (x * 2 + q * y) * (x + q * y + a) ≤ 2 * (a + (x + q * y)) * (x + q * y + a - a) -/ nlinarith [mul_pos q0 y0]
  --> t : ℝ;  t0 : 0 ≤ t
  --> ⊢ 𝔼 i ∈ s, rexp (-t * (c + ell δ a (Z i))) ≤ rexp (-(c + ell δ a b) * t + 4 * (y * x) / 2 * t ^ 2)
  obtain ⟨β, β1, hβ⟩ : ∃ β : ℝ, β ^ 2 ≤ 1 ∧ ∀ i, ell δ a b - β * b + β * Z i ≤ ell δ a (Z i) := by
    refine ⟨1 - δ * (a / (a + b)) ^ 2, pow_le_one₀ ?_ (sub_le_self _ (by positivity)), fun i => ?_⟩
    --> ⊢ 0 ≤ 1 - δ * (a / (a + b)) ^ 2
    · grw [div_le_one_of_le₀ (by linarith) (by positivity)]; /-> ⊢ 0 ≤ 1 - δ * 1 ^ 2 -/ linarith
    --> i : ι
    --> ⊢ ell δ a b - (1 - δ * (a / (a + b)) ^ 2) * b + (1 - δ * (a / (a + b)) ^ 2) * Z i ≤ ell δ a (Z i)
    have := Z0 i
    --> this : 0 ≤ Z i
    obtain rfl | a0 := a0.eq_or_lt
    --> a0 : 0 ≤ 0
    --> ⊢ ell δ 0 b - (1 - δ * (0 / (0 + b)) ^ 2) * b + (1 - δ * (0 / (0 + b)) ^ 2) * Z i ≤ ell δ 0 (Z i)
    · simp [ell]
    --> a0 : 0 < a
    refine (le_add_of_nonneg_right (b := δ * (a * (Z i - b) / (a + b)) ^ 2 / (a + Z i)) (by positivity)).trans_eq ?_
    --> ⊢ … + δ * (a * (Z i - b) / (a + b)) ^ 2 / (a + Z i) = ell δ a (Z i)
    unfold ell; field_simp; /-> ⊢ ((a + b) * ((a + b) ^ 2 - a * b * δ) - b * ((a + b) ^ 2 - a ^ 2 * δ) + ((a + b) ^ 2 - a ^ 2 * δ) * Z i) * (a + Z i) + a ^ 2 * δ * (Z i - b) ^ 2 = (a + b) ^ 2 * ((a + Z i) ^ 2 - a * δ * Z i) -/ ring
  trans exp (-t * (c + ell δ a b - β * b)) * 𝔼 i ∈ s, exp (-(t * β) * Z i)
  --> ⊢ … ≤ rexp (-t * (c + ell δ a b - β * b)) * 𝔼 i ∈ s, rexp (-(t * β) * Z i)
  · simp only [mul_expect, ← exp_add]; gcongr with i; /-> i : ι;  a✝ : i ∈ s  ⊢ -t * (c + ell δ a (Z i)) ≤ -t * (c + ell δ a b - β * b) + -(t * β) * Z i -/ linear_combination t * hβ i
  --> ⊢ rexp (-t * (c + ell δ a b - β * b)) * 𝔼 i ∈ s, rexp (-(t * β) * Z i) ≤ …
  · grw [hM, ← exp_add, exp_le_exp, mul_pow, β1, e]; /-> ⊢ -t * (c + ell δ a b - β * b) + (-(t * β) * b + 2 * x * y * (t ^ 2 * 1)) ≤ -(c + ell δ a b) * t + 4 * (y * x) / 2 * t ^ 2 -/ linarith

end

end Prob.Parity
end

section -- Prob.Coins
/-! Functions of the first few coins `randint d j 2` of a draw. -/

namespace Prob
open Finset MeasureTheory ProbabilityTheory Real Chance
open scoped BigOperators

/-- The `j`-th random sign. -/
noncomputable def sgn (d : Draw) (j : ℕ) : ℝ := 2 * randint d j 2 - 1

def Agree (n : ℕ) (d d' : Draw) : Prop := ∀ j < n, randint d j 2 = randint d' j 2

/-- `F` depends only on the first `n` coins. -/
def Past {α : Sort*} (n : ℕ) (F : Draw → α) : Prop := ∀ ⦃d d'⦄, Agree n d d' → F d = F d'

variable {n k : ℕ} {d d' : Draw} {F : Draw → ℝ}

theorem Agree.mono (h : Agree n d d') (hk : k ≤ n) : Agree k d d' := fun j hj => h j (hj.trans_le hk)

theorem Agree.sgn (h : Agree n d d') (hk : k < n) : sgn d k = sgn d' k := by simp only [Prob.sgn, h k hk]

theorem Past.mono {α : Sort*} {F : Draw → α} (h : Past k F) (hk : k ≤ n) : Past n F := fun _ _ a => h (a.mono hk)

theorem coin_cases (d : Draw) (j : ℕ) : randint d j 2 = 0 ∨ randint d j 2 = 1 := by
  have := randint_lt d j two_pos; /-> this : randint d j 2 < 2 -/ omega

theorem sgn_sq (d : Draw) (j : ℕ) : sgn d j ^ 2 = 1 := by rcases coin_cases d j with h | h <;> norm_num [sgn, h]

noncomputable def coin (u : ℝ) : Fin 2 := Fin.ofNat 2 ⌊((2 : ℕ) : ℝ) * u⌋₊

@[fun_prop] theorem measurable_coin : Measurable coin :=
  (measurable_from_nat (f := … (left out)

theorem Past.factor (h : Past n F) : ∃ f : (range n → Fin 2) → ℝ, F = f ∘ fun d j => coin (uniform d j) :=
  (Function.factorsThrough_iff F).1 fun _ _ e => h fun j hj => congrArg Fin.val (congrFun e ⟨j, mem_range.2 hj⟩)

theorem Past.measurable (h : Past n F) : Measurable F := by
  obtain ⟨f, rfl⟩ := h.factor
  --> f : (↥(range n) → Fin 2) → ℝ;  h : Past n (f ∘ fun d j => coin (uniform d ↑j))
  --> ⊢ Measurable (f ∘ fun d j => coin (uniform d ↑j))
  exact (measurable_of_finite f).comp (by fun_prop)

theorem Past.integrable (h : Past n F) : Integrable F law := by
  obtain ⟨f, rfl⟩ := h.factor
  --> f : (↥(range n) → Fin 2) → ℝ;  h : Past n (f ∘ fun d j => coin (uniform d ↑j))
  --> ⊢ Integrable (f ∘ fun d j => coin (uniform d ↑j)) law
  exact Integrable.of_finite.comp_measurable (by fun_prop)

theorem integral_sgn (n : ℕ) : ∫ d, sgn d n ∂law = 0 := by
  have m : MeasurableSet {d | randint d n 2 = 1} := measurable_randint n 2 (measurableSet_singleton 1)
  have e (d) : sgn d n = {d | randint d n 2 = 1}.indicator (fun _ => 2) d - 1 := by
    rcases coin_cases d n with h | h <;> simp [sgn, h]
  --> e : ∀ (d : Draw), sgn d n = {d | randint d n 2 = 1}.indicator (fun x => 2) d - 1
  simp only [e]
  --> ⊢ ∫ (d : Draw), {d | randint d n 2 = 1}.indicator (fun x => 2) d - 1 ∂law = 0
  rw [integral_sub ((integrable_const _).indicator m) (integrable_const _), integral_indicator_const _ m,
    law_randint n one_lt_two]
  --> ⊢ (1 / ↑2) • 2 - ∫ (a : Draw), 1 ∂law = 0
  simp

theorem Past.integral_mul_sgn (h : Past n F) : ∫ d, F d * sgn d n ∂law = 0 := by
  have i : IndepFun F (sgn · n) law := by
    obtain ⟨f, rfl⟩ := h.factor
    --> f : (↥(range n) → Fin 2) → ℝ;  h : Past n (f ∘ fun d j => coin (uniform d ↑j))
    --> ⊢ (f ∘ fun d j => coin (uniform d ↑j)) ⟂ᵢ[law] fun x => sgn x n
    exact ((indep_uniform.comp _ fun _ => measurable_coin).indepFun_finset (range n) {n} (by simp) (by fun_prop)).comp
      (measurable_of_finite f) (measurable_of_finite fun c => (2 * (c ⟨n, by simp⟩).val - 1 : ℝ))
  rw [i.integral_fun_mul_eq_mul_integral h.integrable.1 (Past.integrable fun _ _ a => a.sgn n.lt_succ_self).1,
    integral_sgn, mul_zero]

/-- Keeps the first `n` coins, and sets coin `n + j` if `j ∈ T`. -/
noncomputable def put (d : Draw) (n : ℕ) (T : Finset ℕ) : Draw :=
  fun k => if k.2 < n then d k else if k.2 - n ∈ T then ⟨1 / 2, by norm_num⟩ else 0

theorem randint_put (d : Draw) (n j : ℕ) (T : Finset ℕ) :
    randint (put d n T) j 2 = if j < n then randint d j 2 else if j - n ∈ T then 1 else 0 := by
  simp only [randint, uniform, put]; split_ifs <;> simp

theorem agree_put (d : Draw) (n : ℕ) (T : Finset ℕ) : Agree n (put d n T) d := fun j h => by simp [randint_put, h]

theorem Past.put (h : Past k F) (n : ℕ) (T : Finset ℕ) : Past n fun d => F (put d n T) :=
  fun _ _ a => h fun j _ => by simp +contextual only [randint_put, a j]

theorem Past.integral_succ (h : Past (n + 1) F) :
    2 * ∫ d, F d ∂law = ∫ d, F (Prob.put d n ∅) + F (Prob.put d n {0}) ∂law := by
  have h0 : Past n fun d => F (Prob.put d n ∅) + F (Prob.put d n {0}) := fun _ _ a => by simp only [h.put n _ a]
  have h1 : Past n fun d => F (Prob.put d n {0}) - F (Prob.put d n ∅) := fun _ _ a => by simp only [h.put n _ a]
  rw [← sub_eq_zero, ← integral_const_mul, ← integral_sub (h.integrable.const_mul _) h0.integrable, ← h1.integral_mul_sgn]
  --> ⊢ ∫ (a : Draw), 2 * F a - (F (Prob.put a n ∅) + F (Prob.put a n {0})) ∂law = ∫ (d : Draw), (F (Prob.put d n {0}) - F (Prob.put d n ∅)) * sgn d n ∂law
  congr 1; ext d
  --> d : Draw
  --> ⊢ 2 * F d - (F (Prob.put d n ∅) + F (Prob.put d n {0})) = (F (Prob.put d n {0}) - F (Prob.put d n ∅)) * sgn d n
  have e (T : Finset ℕ) (e : randint d n 2 = if 0 ∈ T then 1 else 0) : F (Prob.put d n T) = F d :=
    h fun j hj => by rw [randint_put]; /-> T : Finset ℕ;  e : randint d n 2 = if 0 ∈ T then 1 else 0;  j : ℕ;  hj : j < n + 1  ⊢ (if j < n then randint d j 2 else if j - n ∈ T then 1 else 0) = randint d j 2 -/ grind
  rcases coin_cases d n with c | c
  --> c : randint d n 2 = 0
  · rw [e ∅ c, sgn, c]; push_cast; /-> ⊢ 2 * F d - (F d + F (Prob.put d n {0})) = (F (Prob.put d n {0}) - F d) * (2 * 0 - 1) -/ ring
  --> c : randint d n 2 = 1
  · rw [e {0} (by simp [c]), sgn, c]; push_cast; /-> ⊢ 2 * F d - (F (Prob.put d n ∅) + F d) = (F d - F (Prob.put d n ∅)) * (2 * 1 - 1) -/ ring

theorem Past.integral_put {q : ℕ} (h : Past (n + q) F) :
    ∫ d, F d ∂law = ∫ d, 𝔼 T ∈ (range q).powerset, F (Prob.put d n T) ∂law := by
  simp only [expect_eq_sum_div_card, card_powerset, card_range, integral_div]
  --> ⊢ ∫ (d : Draw), F d ∂law = (∫ (a : Draw), ∑ T ∈ (range q).powerset, F (Prob.put a n T) ∂law) / ↑(2 ^ q)
  rw [eq_div_iff (by positivity)]; push_cast
  --> ⊢ (∫ (d : Draw), F d ∂law) * 2 ^ q = ∫ (a : Draw), ∑ T ∈ (range q).powerset, F (Prob.put a n T) ∂law
  induction q generalizing F with
  --> h : Past (n + 0) F
  --> ⊢ (∫ (d : Draw), F d ∂law) * 2 ^ 0 = ∫ (a : Draw), ∑ T ∈ (range 0).powerset, F (Prob.put a n T) ∂law
  | zero => simp [h (agree_put _ n _)]
  | succ q ih =>
    --> ih : ∀ {F : Draw → ℝ}, Past (n + q) F → (∫ (d : Draw), F d ∂law) * 2 ^ q = ∫ (a : Draw), ∑ T ∈ (range q).powerset, F (Prob.put a n T) ∂law
    --> h : Past (n + (q + 1)) F
    --> ⊢ (∫ (d : Draw), F d ∂law) * 2 ^ (q + 1) = ∫ (a : Draw), ∑ T ∈ (range (q + 1)).powerset, F (Prob.put a n T) ∂law
    rw [pow_succ', ← mul_assoc, mul_comm _ 2, h.integral_succ (n := n + q), ih fun _ _ a => by simp only [h.put _ _ a]]
    --> ⊢ ∫ (a : Draw), ∑ T ∈ (range q).powerset, (F (Prob.put (Prob.put a n T) (n + q) ∅) + F (Prob.put (Prob.put a n T) (n + q) {0})) ∂law = …
    congr 1; ext d
    --> d : Draw
    --> ⊢ ∑ T ∈ (range q).powerset, (F (Prob.put (Prob.put d n T) (n + q) ∅) + F (Prob.put (Prob.put d n T) (n + q) {0})) = ∑ T ∈ (range (q + 1)).powerset, F (Prob.put d n T)
    rw [range_add_one, sum_powerset_insert notMem_range_self, ← sum_add_distrib]
    --> ⊢ … = ∑ x ∈ (range q).powerset, (F (Prob.put d n x) + F (Prob.put d n (insert q x)))
    refine sum_congr rfl fun T hT => ?_
    --> T : Finset ℕ;  hT : T ∈ (range q).powerset
    --> ⊢ … + … = F (Prob.put d n T) + F (Prob.put d n (insert q T))
    have : q ∉ T := fun e => notMem_range_self (mem_powerset.1 hT e)
    congr 1 <;> refine h fun j hj => ?_ <;> simp only [randint_put] <;> grind

theorem expect_exp_le (d : Draw) (n q : ℕ) (b : ℕ → ℝ) :
    𝔼 T ∈ (range q).powerset, exp (∑ α ∈ range q, sgn (put d n T) (n + α) * b α) ≤ exp (∑ α ∈ range q, b α ^ 2 / 2) := by
  rw [exp_sum]
  --> ⊢ … ≤ ∏ x ∈ range q, rexp (b x ^ 2 / 2)
  refine le_trans (le_of_eq ?_) (prod_le_prod (fun α _ => (cosh_pos (b α)).le) fun α _ => cosh_le_exp_half_sq _)
  --> ⊢ 𝔼 T ∈ (range q).powerset, rexp (∑ α ∈ range q, sgn (put d n T) (n + α) * b α) = ∏ i ∈ range q, cosh (b i)
  simp only [cosh_eq, prod_div_distrib, prod_add, expect_eq_sum_div_card, exp_sum]
  --> ⊢ (∑ i ∈ (range q).powerset, ∏ x ∈ range q, rexp (sgn (put d n i) (n + x) * b x)) / ↑(#(range q).powerset) = (∑ t ∈ (range q).powerset, (∏ i ∈ t, rexp (b i)) * ∏ i ∈ range q \ t, rexp (-b i)) / ∏ x ∈ range q, 2
  congr 1
  --> ⊢ ∑ i ∈ (range q).powerset, … = ∑ t ∈ (range q).powerset, …
  · refine sum_congr rfl fun T hT => ?_
    --> T : Finset ℕ;  hT : T ∈ (range q).powerset
    --> ⊢ ∏ x ∈ range q, rexp (sgn (put d n T) (n + x) * b x) = (∏ i ∈ T, rexp (b i)) * ∏ i ∈ range q \ T, rexp (-b i)
    rw [← prod_sdiff (mem_powerset.1 hT), mul_comm]
    --> ⊢ (∏ x ∈ T, …) * ∏ x ∈ range q \ T, rexp (sgn (put d n T) (n + x) * b x) = …
    congr 1 <;> refine prod_congr rfl fun α h => ?_
    --> α : ℕ;  h : α ∈ T  ⊢ rexp (sgn (put d n T) (n + α) * b α) = rexp (b α)
    · norm_num [sgn, randint_put, h]
    --> α : ℕ;  h : α ∈ range q \ T  ⊢ rexp (sgn (put d n T) (n + α) * b α) = rexp (-b α)
    · norm_num [sgn, randint_put, (mem_sdiff.1 h).2]
  --> ⊢ ↑(#(range q).powerset) = ∏ x ∈ range q, 2
  · simp

end Prob
end

section -- Sketch.Safe
/-! `Safe p e z G Z`: on the event `G`, the `p`-th negative moment of `Z` is at most that of the constant `z`, up to `e`. -/
namespace Prob.Parity
open Finset MeasureTheory ProbabilityTheory Real Chance
open scoped BigOperators

def Safe (p : ℕ) (e z : ℝ) (G : Draw → Prop) (Z : Draw → ℝ) : Prop :=
  ∀ ρ > 0, ∃ n F, Past n F ∧ (∀ d, 0 ≤ F d) ∧ (∀ d, G d → pot p ρ (Z d) ≤ F d) ∧
    ∫ d, F d ∂law ≤ pot p ρ z + e / ρ ^ p

noncomputable def blend (δ : ℝ) (f : Bool → ℝ) : ℝ := ell δ (f true) (f false)

def times (q δ : ℝ) (odd : Bool) : ℝ := q * if odd then 1 - δ else (1 - δ) ^ 2

variable {E ι : Type*} [AddCommGroup E] [Module ℝ E] {p q n : ℕ} {e e' z z' c δ ρ : ℝ} {G G' : Draw → Prop} {Z Z' : Draw → ℝ}
  {f g s : Bool → ℝ} {a : Draw → Bool → ℝ} {Q : Bool → E → ℝ}

theorem Safe.const (h : ∀ d, G d → z ≤ Z d) : Safe p 0 z G Z := fun ρ ρ0 =>
  ⟨0, fun _ => pot p ρ z, fun _ _ _ => rfl, fun _ => (pot_pos ρ0).le, fun d g => pot_anti ρ0 (h d g), by simp⟩

theorem Safe.mono (h : Safe p e z G Z) (he : e ≤ e') (hG : ∀ d, G' d → G d ∧ Z d ≤ Z' d) : Safe p e' z G' Z' := fun ρ ρ0 =>
  have ⟨n, F, a, b, l, i⟩ := h ρ ρ0
  ⟨n, F, a, b, fun d g => (pot_anti ρ0 (hG d g).2).trans (l d (hG d g).1), by grw [i, he]⟩

theorem Safe.div (h : Safe p e z G (c * Z ·)) (c0 : 0 < c) : Safe p e (z / c) G Z := fun ρ ρ0 => by
  --> ⊢ ∃ n F, Past n F ∧ (∀ (d : Draw), 0 ≤ F d) ∧ (∀ (d : Draw), G d → pot p ρ (Z d) ≤ F d) ∧ ∫ (d : Draw), F d ∂law ≤ pot p ρ (z / c) + e / ρ ^ p
  obtain ⟨n, F, a, b, l, i⟩ := h _ (mul_pos c0 ρ0)
  --> n : ℕ;  F : Draw → ℝ;  a : Past n F;  b : ∀ (d : Draw), 0 ≤ F d
  --> l : ∀ (d : Draw), G d → pot p (c * ρ) ((fun x => c * Z x) d) ≤ F d
  --> i : ∫ (d : Draw), F d ∂law ≤ pot p (c * ρ) z + e / (c * ρ) ^ p
  have e (z) : pot p ρ z = c ^ p * pot p (c * ρ) (c * z) := by rw [pot, pot, ← mul_max_of_nonneg _ _ c0.le, mul_pow]; /-> ⊢ (max z ρ ^ p)⁻¹ = c ^ p * (c ^ p * max z ρ ^ p)⁻¹ -/ field_simp
  --> ⊢ ∃ n F, Past n F ∧ (∀ (d : Draw), 0 ≤ F d) ∧ … ∧ ∫ (d : Draw), F d ∂law ≤ pot p ρ (z / c) + e✝ / ρ ^ p
  refine ⟨n, (c ^ p * F ·), fun _ _ s => congrArg _ (a s), fun d => by have := b d; positivity, fun d g => by grw [e, l d g], ?_⟩
  --> ⊢ ∫ (d : Draw), (fun x => c ^ p * F x) d ∂law ≤ pot p ρ (z / c) + e✝ / ρ ^ p
  grw [integral_const_mul, i, e, mul_div_cancel₀ _ c0.ne', mul_pow]; /-> ⊢ c ^ p * (pot p (c * ρ) z + e✝ / (c ^ p * ρ ^ p)) ≤ c ^ p * pot p (c * ρ) z + e✝ / ρ ^ p -/ exact le_of_eq (by field_simp)

theorem Safe.step (h : Safe p e z G Z) (hG : Past n G) (hZ : Past (n + q) Z') (he : 0 ≤ e')
    (hs : ∀ d, ∀ ρ > 0, 𝔼 T ∈ (range q).powerset, pot p ρ (Z' (put d n T)) ≤ pot p ρ (Z d) + e' / ρ ^ p) :
    Safe p (e + e') z G Z' := fun ρ ρ0 => by
  --> ⊢ ∃ n F, Past n F ∧ (∀ (d : Draw), 0 ≤ F d) ∧ (∀ (d : Draw), G d → pot p ρ (Z' d) ≤ F d) ∧ ∫ (d : Draw), F d ∂law ≤ pot p ρ z + (e + e') / ρ ^ p
  classical
  obtain ⟨k, F, a, b, l, i⟩ := h ρ ρ0
  --> k : ℕ;  F : Draw → ℝ;  a : Past k F;  b : ∀ (d : Draw), 0 ≤ F d
  --> l : ∀ (d : Draw), G d → pot p ρ (Z d) ≤ F d;  i : ∫ (d : Draw), F d ∂law ≤ pot p ρ z + e / ρ ^ p
  have hF : Past (n + q) fun d => if G d then pot p ρ (Z' d) else 0 := fun _ _ a => by simp only [hZ a, hG (a.mono le_self_add)]
  have h1 (d) : 0 ≤ if G d then pot p ρ (Z' d) else 0 := ite_nonneg (pot_pos ρ0).le le_rfl
  refine ⟨_, _, hF, h1, fun d g => by simp [g], ?_⟩
  --> ⊢ ∫ (d : Draw), if G d then pot p ρ (Z' d) else 0 ∂law ≤ pot p ρ z + (e + e') / ρ ^ p
  rw [hF.integral_put]
  --> ⊢ ∫ (d : Draw), 𝔼 T ∈ (range q).powerset, if G (put d n T) then pot p ρ (Z' (put d n T)) else 0 ∂law ≤ pot p ρ z + (e + e') / ρ ^ p
  refine (integral_mono_of_nonneg (.of_forall fun d => expect_nonneg fun _ _ => h1 _)
    (a.integrable.add (integrable_const (e' / ρ ^ p))) (.of_forall fun d => ?_)).trans ?_
  --> d : Draw
  --> ⊢ (fun d => 𝔼 i ∈ (range q).powerset, if G (put d n i) then pot p ρ (Z' (put d n i)) else 0) d ≤ (F + fun x => e' / ρ ^ p) d
  · by_cases g : G d <;> simp only [hG (agree_put d n _), g, Pi.add_apply, ↓reduceIte]
    --> g : G d  ⊢ 𝔼 i ∈ (range q).powerset, pot p ρ (Z' (put d n i)) ≤ F d + e' / ρ ^ p
    · grw [hs d ρ ρ0, l d g]
    --> g : ¬G d  ⊢ 𝔼 i ∈ (range q).powerset, 0 ≤ F d + e' / ρ ^ p
    · have := b d; rw [expect_const_zero]; /-> this : 0 ≤ F d  ⊢ 0 ≤ F d + e' / ρ ^ p -/ positivity
  --> ⊢ ∫ (a : Draw), (F + fun x => e' / ρ ^ p) a ∂law ≤ pot p ρ z + (e + e') / ρ ^ p
  · rw [integral_add' a.integrable (integrable_const _), add_div]; /-> ⊢ ∫ (a : Draw), F a ∂law + ∫ (a : Draw), e' / ρ ^ p ∂law ≤ pot p ρ z + (e / ρ ^ p + e' / ρ ^ p) -/ simpa [← add_assoc] using i

theorem markov_part {F : Draw → ℝ} (h : Past n F) (h0 : ∀ d, 0 ≤ F d) (R : ℕ) :
    law.real {d | 1 ≤ ∏ r ∈ range R, F (part d r)} ≤ (∫ d, F d ∂law) ^ R := by
  have hm := h.measurable.ennreal_ofReal
  --> hm : Measurable fun x => ENNReal.ofReal (F x)
  have i : 0 ≤ ∫ d, F d ∂law := integral_nonneg h0
  refine ENNReal.toReal_le_of_le_ofReal (by positivity) ((meas_le_lintegral₀
    (f := fun d => ∏ r ∈ range R, ENNReal.ofReal (F (part d r)))
    (Finset.measurable_prod _ fun r _ => hm.comp (measurable_part r)).aemeasurable fun d hd => ?_).trans_eq ?_)
  --> d : Draw;  hd : d ∈ {d | 1 ≤ ∏ r ∈ range R, F (part d r)}
  --> ⊢ 1 ≤ ∏ r ∈ range R, ENNReal.ofReal (F (part d r))
  · rwa [← ENNReal.ofReal_prod_of_nonneg fun _ _ => h0 _, ENNReal.one_le_ofReal]
  --> ⊢ ∫⁻ (a : Draw), ∏ r ∈ range R, ENNReal.ofReal (F (part a r)) ∂law = ENNReal.ofReal ((∫ (d : Draw), F d ∂law) ^ R)
  · refine (lintegral_prod_eq_prod_lintegral_of_indepFun _ _ (indep_part.comp _ fun _ => hm)
      fun r => hm.comp (measurable_part r)).trans ?_
    --> ⊢ ∏ i ∈ range R, ∫⁻ (ω : Draw), ((fun x => ENNReal.ofReal (F x)) ∘ fun d => part d i) ω ∂law = …
    rw [ENNReal.ofReal_pow i, ofReal_integral_eq_lintegral_ofReal h.integrable (.of_forall h0), pow_eq_prod_const]
    --> ⊢ … = ∏ _k ∈ range R, ∫⁻ (x : Draw), ENNReal.ofReal (F x) ∂law
    exact prod_congr rfl fun r _ => (law_part r).lintegral_comp hm

theorem Safe.le {R : ℕ} {K τ : ℝ} {P : Draw → Prop} (h : Safe p e z G Z) (Z0 : ∀ d, 0 ≤ Z d) (K0 : 0 < K)
    (hS : ((K ^ p)⁻¹ + 2.72 ^ p * e) ^ R ≤ 1 / 10 ^ 9) (hP : 1 / 10 ^ 9 < law.real {d | P d})
    (hτ : ∀ d, P d → (∀ r < R, G (part d r)) ∧ ∑ r ∈ range R, Z (part d r) ≤ R * τ) : z ≤ K * τ := by
  have R0 : (0 : ℝ) < R := Nat.cast_pos.2 (Nat.pos_of_ne_zero (by rintro rfl; /-> hS : ((K ^ p)⁻¹ + 2.72 ^ p * e) ^ 0 ≤ 1 / 10 ^ 9;  hτ : ∀ (d : Draw), P d → (∀ r < 0, G (part d r)) ∧ ∑ r ∈ range 0, Z (part d r) ≤ ↑0 * τ  ⊢ False -/ norm_num at hS))
  obtain ⟨t, rfl⟩ : ∃ t, z = K * t := ⟨z / K, by field_simp⟩
  --> ⊢ K * t ≤ K * τ
  gcongr
  --> ⊢ t ≤ τ
  by_contra! ht
  --> ht : τ < t  ⊢ False
  obtain ⟨d, hd⟩ := nonempty_of_measureReal_ne_zero (lt_trans (by norm_num) hP).ne'
  --> d : Draw;  hd : d ∈ {d | P d}
  have t0 := (nonneg_of_mul_nonneg_right ((sum_nonneg fun _ _ => Z0 _).trans (hτ d hd).2) R0).trans_lt ht
  --> t0 : 0 < t
  obtain ⟨n, F, a, b, l, i⟩ := h (t / 2.72) (by positivity)
  --> n : ℕ;  F : Draw → ℝ;  a : Past n F;  b : ∀ (d : Draw), 0 ≤ F d
  --> l : ∀ (d : Draw), G d → pot p (t / 2.72) (Z d) ≤ F d
  --> i : ∫ (d : Draw), F d ∂law ≤ pot p (t / 2.72) (K * t) + e / (t / 2.72) ^ p
  have b' (d) : 0 ≤ t ^ p * F d := by have := b d; /-> this : 0 ≤ F d -/ positivity
  refine hP.not_ge ((measureReal_mono fun d hd => ?_).trans ((markov_part (n := n) (fun _ _ s => congrArg _ (a s)) b' R).trans
    ((pow_le_pow_left₀ (integral_nonneg b') ?_ R).trans hS)))
  --> hd✝ : d✝ ∈ {d | P d}  ⊢ d ∈ {d | 1 ≤ ∏ r ∈ range R, t ^ p * F (part d r)}
  · refine le_trans ?_ (prod_le_prod (f := fun r => exp (1 - Z (part d r) / t) ^ p) (fun _ _ => by positivity) fun r hr => ?_)
    --> ⊢ 1 ≤ ∏ i ∈ range R, rexp (1 - Z (part d i) / t) ^ p
    · grw [prod_pow, ← exp_sum, sum_sub_distrib, ← sum_div, (hτ d hd).2, ht]; /-> ⊢ 1 ≤ rexp (∑ x ∈ range R, 1 - ↑R * t / t) ^ p -/ simp [t0.ne']
    --> r : ℕ;  hr : r ∈ range R  ⊢ rexp (1 - Z (part d r) / t) ^ p ≤ t ^ p * F (part d r)
    grw [← l _ ((hτ d hd).1 r (mem_range.1 hr)), pot, max_le (c := exp (Z (part d r) / t - 1) * t)]
    --> ⊢ rexp (1 - Z (part d r) / t) ^ p ≤ t ^ p * ((rexp (Z (part d r) / t - 1) * t) ^ p)⁻¹
    · rw [← neg_sub, exp_neg, mul_pow, inv_pow]; /-> ⊢ (rexp (Z (part d r) / t - 1) ^ p)⁻¹ ≤ t ^ p * (rexp (Z (part d r) / t - 1) ^ p * t ^ p)⁻¹ -/ exact le_of_eq (by field_simp)
    --> ⊢ Z (part d r) ≤ rexp (Z (part d r) / t - 1) * t
    · grw [← add_one_le_exp]; /-> ⊢ Z (part d r) ≤ (Z (part d r) / t - 1 + 1) * t -/ simp [t0.ne']
    --> ⊢ t / 2.72 ≤ rexp (Z (part d r) / t - 1) * t
    · grw [← Z0, zero_div, zero_sub, ← exp_neg_one_gt_d9]; field_simp; /-> ⊢ 1 ≤ 2.72 * 0.36787944116 -/ norm_num
  --> ⊢ ∫ (d : Draw), t ^ p * F d ∂law ≤ (K ^ p)⁻¹ + 2.72 ^ p * e
  · grw [integral_const_mul, i, pot, ← le_max_left, mul_pow, div_pow]; /-> ⊢ t ^ p * ((K ^ p * t ^ p)⁻¹ + e / (t ^ p / 2.72 ^ p)) ≤ (K ^ p)⁻¹ + 2.72 ^ p * e -/ exact le_of_eq (by field_simp)

variable (hF : Fair p q δ)
include hF

theorem Fair.times_pos (o) : 0 < times q δ o := by
  obtain ⟨-, -, δ1, _, h, -⟩ := hF
  --> δ1 : δ < 1;  h : Adm p (↑q) w✝
  have := sub_pos.2 δ1
  --> this : 0 < 1 - δ
  exact mul_pos h.pos (by positivity)

theorem Fair.blend_le (f0 : ∀ t, 0 ≤ f t) (g0 : ∀ t, 0 ≤ g t) (s0 : ∀ t, 0 ≤ s t) (c0 : 0 < c) (h : ∀ t, f t ≤ c * g t + s t) :
    blend δ f ≤ c * blend δ g + (s true + s false) :=
  have g0 (t) := mul_nonneg c0.le (g0 t)
  (ell_mono hF.2.1 hF.2.2.1 (f0 _) (f0 _) (h _) (h _)).trans <|
    (ell_add_le hF.2.1 (g0 _) (g0 _) (s0 _) (s0 _)).trans_eq (by unfold blend ell; /-> ⊢ c * g true + c * g false - δ * (c * g true * (c * g false) / (c * g true + c * g false)) + (s true + s false) = c * (g true + g false - δ * (g true * g false / (g true + g false))) + (s true + s false) -/ field_simp)

variable (hQ : ∀ t, Quad (Q t))
include hQ

theorem Fair.column (d : Draw) (n : ℕ) (ρ0 : 0 < ρ) (c0 : 0 ≤ c) (f0 : ∀ t, 0 ≤ f t) (x : ℕ → E) {y} (hy : ∃ t, Q (!t) y = 0) (o) :
    𝔼 T ∈ (range q).powerset, pot p ρ (c + blend δ fun t => f t + ∑ α ∈ range q, Q t (x α + sgn (put d n T) (n + α) • y)) ≤
      pot p ρ (c + blend δ fun t => f t + times q δ o * Q (t ^^ o) y + ∑ α ∈ range q, Q t (x α)) + 3 * slack q / ρ ^ p := by
  obtain ⟨t, h0⟩ := hy
  --> t : Bool;  h0 : Q (!t) y = 0
  have e (f) : blend δ f = ell δ (f !t) (f t) := by cases t; /-> h0 : Q (!false) y = 0  ⊢ blend δ f = ell δ (f !false) (f false) -/ exacts [rfl, ell_comm]
  have z {t} (h : Q t y = 0) (u) (s : ℝ) : Q t (u + s • y) = Q t u := by
    simp [(hQ t).add_smul, h, show Q t (u + y) - Q t u = 0 by simpa [h] using (hQ t).cross u y]
  have n0 (t) (x : ℕ → E) := add_nonneg (f0 t) (sum_nonneg (s := range q) fun α _ => (hQ t).nonneg (x α))
  --> n0 : ∀ (t : Bool) (x : ℕ → E), 0 ≤ f t + ∑ i ∈ range q, Q t (x i)
  simp only [e, z h0, add_right_comm _ (times .. * _)]
  --> ⊢ 𝔼 i ∈ (range q).powerset, pot p ρ (c + ell δ ((f !t) + ∑ x_1 ∈ range q, Q (!t) (x x_1)) (f t + ∑ α ∈ range q, Q t (x α + sgn (put d n i) (n + α) • y))) ≤ pot p ρ (c + ell δ ((f !t) + ∑ x_1 ∈ range q, Q (!t) (x x_1) + times (↑q) δ o * Q (!t ^^ o) y) (f t + ∑ α ∈ range q, Q t (x α) + times (↑q) δ o * Q (t ^^ o) y)) + 3 * slack ↑q / ρ ^ p
  obtain h1 | h1 := ((hQ t).nonneg y).eq_or_lt'
  --> h1 : Q t y = 0
  · cases o <;> simp [z h1, h0, h1, expect_const (powerset_nonempty _), slack] <;> positivity
  --> h1 : 0 < Q t y
  refine (hF.moment (powerset_nonempty _) ρ0 c0 (n0 ..) (n0 t x) h1 (fun _ => n0 ..) (fun s => ?_) o).trans_eq
    (by cases o <;> simp [h0, times])
  --> s : ℝ
  --> ⊢ 𝔼 i ∈ (range q).powerset, rexp (-s * (f t + ∑ i_1 ∈ range q, Q t (x i_1 + sgn (put d n i) (n + i_1) • y))) ≤ rexp (-s * (f t + ∑ i ∈ range q, Q t (x i) + ↑q * Q t y) + 2 * (f t + ∑ i ∈ range q, Q t (x i)) * Q t y * s ^ 2)
  obtain ⟨b, hb⟩ : ∃ b : ℕ → ℝ, ∀ α, Q t (x α + y) - Q t (x α) - Q t y = b α := ⟨_, fun _ => rfl⟩
  have e (d) : -s * (f t + ∑ α ∈ range q, Q t (x α + sgn d (n + α) • y)) =
      -s * (f t + ∑ α ∈ range q, Q t (x α) + q * Q t y) + ∑ α ∈ range q, sgn d (n + α) * (b α * -s) := by
    simp only [(hQ t).add_smul, sgn_sq, hb, sum_add_distrib, ← mul_assoc, ← sum_mul]; simp; /-> ⊢ -(s * (f t + (∑ x_1 ∈ range q, Q t (x x_1) + ↑q * Q t y + ∑ x ∈ range q, sgn d (n + x) * b x))) = -(s * (f t + ∑ x_1 ∈ range q, Q t (x x_1) + ↑q * Q t y)) + -((∑ i ∈ range q, sgn d (n + i) * b i) * s) -/ ring
  simp only [e, exp_add, ← mul_expect]
  --> ⊢ rexp (-s * (f t + ∑ α ∈ range q, Q t (x α) + ↑q * Q t y)) * 𝔼 i ∈ (range q).powerset, rexp (∑ α ∈ range q, sgn (put d n i) (n + α) * (b α * -s)) ≤ rexp (-s * (f t + ∑ α ∈ range q, Q t (x α) + ↑q * Q t y)) * rexp (2 * (f t + ∑ α ∈ range q, Q t (x α)) * Q t y * s ^ 2)
  gcongr
  --> ⊢ 𝔼 i ∈ (range q).powerset, rexp (∑ α ∈ range q, sgn (put d n i) (n + α) * (b α * -s)) ≤ rexp (2 * (f t + ∑ α ∈ range q, Q t (x α)) * Q t y * s ^ 2)
  grw [expect_exp_le, ← f0, zero_add, mul_sum, sum_mul, sum_mul]
  --> ⊢ rexp (∑ α ∈ range q, (b α * -s) ^ 2 / 2) ≤ rexp (∑ i ∈ range q, 2 * Q t (x i) * Q t y * s ^ 2)
  gcongr with α
  --> α : ℕ;  a✝ : α ∈ range q  ⊢ (b α * -s) ^ 2 / 2 ≤ 2 * Q t (x α) * Q t y * s ^ 2
  linarith [mul_le_mul_of_nonneg_left (hb α ▸ (hQ t).cross (x α) y) (sq_nonneg s)]

/-- Scatters the vectors `y d b`, each of which lies in one block, with the `q` coins from `pos b` on. -/
theorem Fair.mix {x : Draw → ℕ → E} {y : Draw → ι → E} (J : Finset ι) (pos : ι → ℕ) (o : ι → Bool)
    (hJ : ∀ b ∈ J, n ≤ pos b ∧ ∀ j ∈ J, pos j ≤ pos b → j ≠ b → pos j + q ≤ pos b) (hG : Past n G) (ha : Past n a) (hx : Past n x)
    (hy : Past n y) (y0 : ∀ d j, ∃ t, Q (!t) (y d j) = 0) (c0 : 0 ≤ c) (a0 : ∀ d t, 0 ≤ a d t)
    (h : Safe p e z G fun d => c + blend δ fun t =>
      a d t + ∑ j ∈ J, times q δ (o j) * Q (t ^^ o j) (y d j) + ∑ α ∈ range q, Q t (x d α)) :
    Safe p (e + #J * (3 * slack q)) z G fun d => c + blend δ fun t =>
      a d t + ∑ α ∈ range q, Q t (x d α + ∑ j ∈ J, sgn d (pos j + α) • y d j) := by
  classical
  induction J using induction_on_max_value pos generalizing a with
  --> hJ : ∀ b ∈ ∅, n ≤ pos b ∧ ∀ j ∈ ∅, pos j ≤ pos b → j ≠ b → pos j + q ≤ pos b
  --> h : Safe p e z G fun d => c + blend δ fun t => a d t + ∑ j ∈ ∅, … + ∑ α ∈ range q, Q t (x d α)
  --> ⊢ Safe p (e + ↑(#∅) * (3 * slack ↑q)) z G fun d => c + blend δ fun t => a d t + ∑ α ∈ range q, Q t (x d α + ∑ j ∈ ∅, sgn d (pos j + α) • y d j)
  | empty => simpa using h
  | insert b J hb hm ih =>
    --> b : ι;  hb : b ∉ J;  hm : ∀ x ∈ J, pos x ≤ pos b
    --> hJ : ∀ b_1 ∈ insert b J, n ≤ pos b_1 ∧ ∀ j ∈ insert b J, pos j ≤ pos b_1 → j ≠ b_1 → pos j + q ≤ pos b_1
    --> h : Safe p e z G fun d => c + blend δ fun t => a d t + ∑ j ∈ insert b J, … + ∑ α ∈ range q, Q t (x d α)
    --> ⊢ Safe p (e + ↑(#(insert b J)) * (3 * slack ↑q)) z G fun d => c + blend δ fun t => a d t + ∑ α ∈ range q, Q t (x d α + ∑ j ∈ insert b J, sgn d (pos j + α) • y d j)
    simp only [sum_insert hb, ← add_assoc, forall_mem_insert] at h hJ
    --> h : Safe p e z G fun d => c + blend δ fun t => a d t + times (↑q) δ (o b) * Q (t ^^ o b) (y d b) + ∑ j ∈ J, … + ∑ α ∈ range q, Q t (x d α)
    --> hJ : (n ≤ pos b ∧ (pos b ≤ pos b → b ≠ b → pos b + q ≤ pos b) ∧ ∀ x ∈ J, pos x ≤ pos b → x ≠ b → pos x + q ≤ pos b) ∧ ∀ x ∈ J, n ≤ pos x ∧ (pos b ≤ pos x → b ≠ x → pos b + q ≤ pos x) ∧ ∀ x_1 ∈ J, pos x_1 ≤ pos x → x_1 ≠ x → pos x_1 + q ≤ pos x
    obtain ⟨⟨hn, -, hp⟩, hJ⟩ := hJ
    --> hJ : ∀ x ∈ J, n ≤ pos x ∧ (pos b ≤ pos x → b ≠ x → pos b + q ≤ pos x) ∧ ∀ x_1 ∈ J, pos x_1 ≤ pos x → x_1 ≠ x → pos x_1 + q ≤ pos x
    --> hn : n ≤ pos b;  hp : ∀ x ∈ J, pos x ≤ pos b → x ≠ b → pos x + q ≤ pos b
    simp only [sum_insert hb, card_insert_of_notMem hb, Nat.cast_succ, add_one_mul, add_comm (_ • _), ← add_assoc]
    --> ⊢ Safe p (e + ↑(#J) * (3 * slack ↑q) + 3 * slack ↑q) z G fun d => c + blend δ fun t => a d t + ∑ x_1 ∈ range q, Q t (x d x_1 + ∑ j ∈ J, sgn d (pos j + x_1) • y d j + sgn d (pos b + x_1) • y d b)
    have w {d d'} (A : Agree (pos b) d d') (α) (hα : α ∈ range q) :
        x d α + ∑ j ∈ J, sgn d (pos j + α) • y d j = x d' α + ∑ j ∈ J, sgn d' (pos j + α) • y d' j := by
      rw [hx (A.mono hn), hy (A.mono hn)]
      --> ⊢ x d' α + ∑ j ∈ J, sgn d (pos j + α) • y d' j = x d' α + ∑ j ∈ J, sgn d' (pos j + α) • y d' j
      exact congrArg _ (sum_congr rfl fun j hj => by
        --> j : ι;  hj : j ∈ J  ⊢ sgn d (pos j + α) • y d' j = sgn d' (pos j + α) • y d' j
        rw [A.sgn (by linarith [mem_range.1 hα, hp j hj (hm j hj) (ne_of_mem_of_not_mem hj hb)])])
    refine (ih (fun j hj => (hJ j hj).imp_right And.right) (fun d d' A => by simp only [ha A, hy A])
      (fun d t => add_nonneg (a0 d t) (mul_nonneg (hF.times_pos _).le ((hQ _).nonneg _))) h).step (q := q)
      (hG.mono hn) (fun d d' A => ?_) (by unfold slack; positivity) fun d ρ ρ0 => ?_
    --> d d' : Draw;  A : Agree (pos b + q) d d'
    --> ⊢ (c + …) = c + blend δ fun t => a d' t + ∑ x_1 ∈ range q, Q t (x d' x_1 + ∑ j ∈ J, sgn d' (pos j + x_1) • y d' j + sgn d' (pos b + x_1) • y d' b)
    · have B := A.mono le_self_add
      --> B : Agree (pos b) d d'
      simp only [ha (B.mono hn)]
      --> ⊢ (c + blend δ fun t => a d' t + …) = …
      congr! 6 with t α hα
      --> t : Bool;  α : ℕ;  hα : α ∈ range q
      --> ⊢ x d α + ∑ j ∈ J, sgn d (pos j + α) • y d j + sgn d (pos b + α) • y d b = x d' α + ∑ j ∈ J, sgn d' (pos j + α) • y d' j + sgn d' (pos b + α) • y d' b
      rw [w B α hα, hy (B.mono hn), A.sgn (Nat.add_lt_add_left (mem_range.1 hα) _)]
    --> d : Draw;  ρ : ℝ;  ρ0 : ρ > 0  ⊢ (long)
    refine (expect_congr rfl fun T _ => ?_).trans_le (hF.column hQ d (pos b) ρ0 c0 (a0 d) _ (y0 d b) _)
    --> T : Finset ℕ;  x✝ : T ∈ (range q).powerset
    --> ⊢ pot p ρ (c + blend δ fun t => a (put d (pos b) T) t + ∑ x_1 ∈ range q, Q t (x (put d (pos b) T) x_1 + ∑ j ∈ J, sgn (put d (pos b) T) (pos j + x_1) • y (put d (pos b) T) j + sgn (put d (pos b) T) (pos b + x_1) • y (put d (pos b) T) b)) = pot p ρ (c + blend δ fun t => a d t + ∑ α ∈ range q, Q t (x d α + ∑ j ∈ J, sgn d (pos j + α) • y d j + sgn (put d (pos b) T) (pos b + α) • y d b))
    have A := agree_put d (pos b) T
    --> A : Agree (pos b) (put d (pos b) T) d
    rw [ha (A.mono hn)]
    --> ⊢ pot p ρ (c + blend δ fun t => a d t + …) = …
    congr! 6 with t α hα
    --> t : Bool;  α : ℕ;  hα : α ∈ range q
    --> ⊢ Q t (x (put d (pos b) T) α + ∑ j ∈ J, sgn (put d (pos b) T) (pos j + α) • y (put d (pos b) T) j + sgn (put d (pos b) T) (pos b + α) • y (put d (pos b) T) b) = …
    rw [w A α hα, hy (A.mono hn)]

end Prob.Parity
end

section -- Gen2.Scatter
/-! Running the automaton with random signs and rounding bounds `Plan.Y`: `Auto.Ok.sketch`. -/
namespace Gen2
open Finset Fock Block Chance Prob Prob.Parity

noncomputable section

abbrev Cols := ℕ → ℕ → Vec

def code (n x p t : ℕ) : ℕ := (((n * 4 + x) * 256 + p) * 2 + t) * 256

namespace Auto
section
variable (S : Auto) (ω : Draw) (d k : ℕ)

def first : ℕ := 33554432 * (S.M - k)

def sign (j : ℕ) : ℝ := sgn ω (S.first k + j % 33554432)

def out (t i n x p : ℕ) : ℝ := if t < 2 ∧ (S.par k n x p + i) % 2 = 0 then S.sign ω k (code n x p t + i / 2) * S.coef k n x p t else 0

def next (z : Cols) : Cols := fun t i => S.src k 0 t (z t) i +
  ∑ x ∈ range 4, ∑ n ∈ range (S.top k), ∑ p ∈ range (S.count k n x), S.out ω k t i n x p • S.src k n x (z x) p

def blocks : ℕ := ∑ x ∈ range 4, ∑ n ∈ range (S.top k), S.count k n x * 2

def value (y : Cols) : ℝ := blend S.δ fun ℓ => ∑ x ∈ range 4, S.part d k x ℓ (y x)

def err (y : Cols) : ℝ := ∑ x ∈ range 4, ∑ i ∈ range (S.size (k + 1) x), S.cost d k x i (y x i)

def last (y : Cols) : ℝ := ∑ x ∈ range 4, ∑ i ∈ range (S.size 0 x), S.cap 0 x i * nsq d 0 (y x i)

def before (z : Cols) (ℓ : Bool) : ℝ := ∑ x ∈ range 4, S.part d k x ℓ (S.src k 0 x (z x)) + ∑ x ∈ range 4, ∑ n ∈ range (S.top k),
  ∑ p ∈ range (S.count k n x) with (org x p).bodd = ℓ, ∑ t ∈ range 2, S.gain k n x p t * S.F d k t (S.src k n x (z x) p)

def Sure (p R : ℕ) (K : ℝ) : Prop :=
  Fair p S.q S.δ ∧ 0 < K ∧ (1 / K ^ p + 2.72 ^ p * ∑ k ∈ range S.M, S.blocks k * (3 * slack S.q)) ^ R ≤ 1 / 10 ^ 9

end

variable {S : Auto} {d k n p R : ℕ} {ω ω' : Draw} {y z : Cols} {c e u K τ : ℝ}

theorem sign_eq (h : Agree n ω ω') (hn : S.first k + 33554432 ≤ n) : S.sign ω k = S.sign ω' k := funext fun _ => h.sgn (by omega)

namespace Ok
variable (H : S.Ok) (hF : Fair p S.q S.δ)
include H hF

theorem gain_nonneg (hk : k < S.M) (z : Cols) (ℓ) : 0 ≤ ∑ x ∈ range 4, ∑ n ∈ range (S.top k),
    ∑ p ∈ range (S.count k n x) with (org x p).bodd = ℓ, ∑ t ∈ range 2, S.gain k n x p t * S.F d k t (S.src k n x (z x) p) := by
  iterate 4 refine sum_nonneg fun _ _ => ?_
  --> x✝⁶ : x✝⁷ ∈ range 4;  x✝⁴ : x✝⁵ ∈ range (S.top k)
  --> x✝² : x✝³ ∈ {p ∈ range (S.count k x✝⁵ x✝⁷) | (org x✝⁷ p).bodd = ℓ};  x✝ : x✝¹ ∈ range 2
  --> ⊢ 0 ≤ S.gain k x✝⁵ x✝⁷ x✝³ x✝¹ * S.F d k x✝¹ (S.src k x✝⁵ x✝⁷ (z x✝⁷) x✝³)
  exact mul_nonneg (by have := sub_pos.2 hF.2.2.1; unfold Auto.gain; positivity) ((H.quad_F hk.le).1 _)

theorem value_le (hd : 63 ≤ d) (hk : k < S.M) (hz : ∀ x i n, S.top k ≤ n → sl n (z x i) = 0) :
    S.value d (k + 1) y ≤ (1 + S.σ k 0) * blend S.δ (S.before d k z) + S.err d k (y - z) := by
  obtain ⟨-, t, s⟩ := H.top k hk
  --> t : S.top k ≤ 64;  s : ∀ n < S.top k + 1, 0 < S.σ k n
  specialize s 0 (by omega)
  --> s : 0 < S.σ k 0
  refine (hF.blend_le (s := fun ℓ => ∑ x ∈ range 4, ∑ i ∈ range (S.size (k + 1) x) with (org x i).bodd = ℓ, S.cost d k x i (y x i - z x i))
    (fun _ => sum_nonneg fun _ _ => H.part_nonneg hk _) (fun _ => add_nonneg (sum_nonneg fun _ _ => H.part_nonneg hk.le _)
      (H.gain_nonneg hF hk ..)) (fun _ => sum_nonneg fun _ _ => sum_nonneg fun i hi => (H.quad_err hk (mem_range.1 (mem_filter.1 hi).1)).1 _)
    (add_pos one_pos s) (g := S.before d k z) fun ℓ => ?_).trans_eq (congrArg _ ?_)
  --> ℓ : Bool
  --> ⊢ ∑ i ∈ range 4, S.part d k.succ i ℓ (y i) ≤ (1 + S.σ k 0) * S.before d k z ℓ + ∑ x ∈ range 4, ∑ i ∈ range (S.size (k + 1) x) with (org x i).bodd = ℓ, S.cost d k x i (y x i - z x i)
  · grw [sum_le_sum fun x _ => H.part_le (by omega) hk ℓ (y x) (z x), sum_add_distrib, sum_add_distrib, ← mul_sum, before, mul_add,
      ← le_mul_of_one_le_left (H.gain_nonneg hF hk ..) (le_add_of_nonneg_right s.le)]
    gcongr _ + ∑ x ∈ _, ?_ + _ with x hx
    --> x : ℕ;  hx : x ∈ range 4
    --> ⊢ ∑ n ∈ range (d + 1), ∑ p ∈ range (S.count k n x) with (org x p).bodd = ℓ, ∑ t ∈ range 2, (1 + S.infl k (min n (S.top k)) x) * S.need k n x p t * S.F d k t (S.src k n x (z x) p) ≤ ∑ n ∈ range (S.top k), ∑ p ∈ range (S.count k n x) with (org x p).bodd = ℓ, ∑ t ∈ range 2, S.gain k n x p t * S.F d k t (S.src k n x (z x) p)
    rw [eventually_constant_sum (N := S.top k) (fun n hn => ?_) (by omega)]
    --> ⊢ ∑ k_1 ∈ range (S.top k), ∑ p ∈ range (S.count k k_1 x) with (org x p).bodd = ℓ, ∑ t ∈ range 2, (1 + S.infl k (min k_1 (S.top k)) x) * S.need k k_1 x p t * S.F d k t (S.src k k_1 x (z x) p) ≤ …
    · refine sum_le_sum fun n hn => sum_le_sum fun p hp => sum_le_sum fun t ht => mul_le_mul_of_nonneg_right ?_ ((H.quad_F hk.le).1 _)
      --> hF : Fair p✝ (↑S.q) S.δ;  n : ℕ;  hn : n ∈ range (S.top k)
      --> hp : p ∈ {p ∈ range (S.count k n x) | (org x p).bodd = ℓ};  t : ℕ;  ht : t ∈ range 2
      --> ⊢ (1 + S.infl k (min n (S.top k)) x) * S.need k n x p t ≤ S.gain k n x p t
      simp only [mem_filter, mem_range] at hn hx hp ht
      --> hn : n < S.top k;  hx : x < 4;  hp : p < S.count k n x ∧ (org x p).bodd = ℓ;  ht : t < 2
      rw [min_eq_left hn.le]; /-> ⊢ (1 + S.infl k n x) * S.need k n x p t ≤ S.gain k n x p t -/ exact H.gain k hk n hn x hx p hp.1 t ht
    --> n : ℕ;  hn : n ≥ S.top k
    --> ⊢ ∑ p ∈ range (S.count k n x) with (org x p).bodd = ℓ, ∑ t ∈ range 2, (1 + S.infl k (min n (S.top k)) x) * S.need k n x p t * S.F d k t (S.src k n x (z x) p) = 0
    · simp [src, Node.row, hz, le_add_right hn, hn, (H.quad_F hk.le).zero]
  --> ⊢ ∑ x ∈ range 4, ∑ i ∈ range (S.size (k + 1) x) with (org x i).bodd = true, S.cost d k x i (y x i - z x i) + ∑ x ∈ range 4, ∑ i ∈ range (S.size (k + 1) x) with (org x i).bodd = false, S.cost d k x i (y x i - z x i) = S.err d k (y - z)
  · simp only [← sum_add_distrib, ← Bool.not_eq_true, sum_filter_add_sum_filter_not]; /-> ⊢ ∑ x ∈ range 4, ∑ i ∈ range (S.size (k + 1) x), S.cost d k x i (y x i - z x i) = S.err d k (y - z) -/ rfl

theorem scatter {G : Draw → Prop} {z : Draw → Cols} (hk : k < S.M) (hG : Past (S.first k) G) (hz : Past (S.first k) z) (c0 : 0 ≤ c)
    (h : Safe p e u G fun ω => c + blend S.δ (S.before d k (z ω))) :
    Safe p (e + S.blocks k * (3 * slack S.q)) u G fun ω => c + S.value d k (S.next ω k (z ω)) := by
  obtain ⟨Q, hQ⟩ : ∃ Q : Bool → Cols → ℝ, ∀ ℓ y, Q ℓ y = ∑ t ∈ range 2, ∑ π ∈ range 2, if (π + t).bodd = ℓ then S.F d k t (y t π) else 0 :=
    ⟨_, fun _ _ => rfl⟩
  have q {x} : Quad (S.F d k x) := H.quad_F hk.le
  have split (ℓ) (y : Cols) : ∑ x ∈ range 4, S.part d k x ℓ (y x) =
      S.part d k 2 ℓ (y 2) + S.part d k 3 ℓ (y 3) + ∑ α ∈ range S.q, Q ℓ fun t π => y t (α * 2 + π) := by
    simp [hQ, sum_range_succ, part, sum_filter, sum_grid, org, sum_add_distrib]; ring
  refine (hF.mix (Q := Q) (ι := (_ : ℕ) × (_ : ℕ) × ℕ × ℕ)
    (fun ℓ => funext (hQ ℓ) ▸ .sum fun _ _ => .sum fun _ _ => .ite (q.comp _ (by simp)) .null _)
    (a := fun ω ℓ => S.part d k 2 ℓ (S.src k 0 2 (z ω 2)) + S.part d k 3 ℓ (S.src k 0 3 (z ω 3)))
    (x := fun ω α t π => S.src k 0 t (z ω t) (α * 2 + π))
    ((range 4).sigma fun x => (range (S.top k)).sigma fun n => range (S.count k n x) ×ˢ range 2)
    (y := fun ω ⟨x, n, p, t⟩ s π => if s = t ∧ (S.par k n x p + π) % 2 = 0 then S.coef k n x p t • S.src k n x (z ω x) p else 0)
    (fun ⟨x, n, p, t⟩ => S.first k + code n x p t) (fun ⟨x, n, p, t⟩ => (org x p + S.par k n x p + t).bodd) ?_ hG
    (fun _ _ a => by simp only [hz a]) (fun _ _ a => by simp only [hz a]) (fun _ _ a => by simp only [hz a])
    (fun ω ⟨x, n, p, t⟩ => ⟨(S.par k n x p + t).bodd, ?_⟩) c0 (fun _ _ => add_nonneg (H.part_nonneg hk.le _) (H.part_nonneg hk.le _))
    (h.mono le_rfl fun ω g => ⟨g, (congrArg (c + blend S.δ ·) (funext fun ℓ => ?_)).le⟩)).mono (by simp [blocks])
    fun ω g => ⟨g, (congrArg (c + blend S.δ ·) (funext fun ℓ => ?_)).le⟩
  all_goals
    have := (H.top k hk).2.1; have := H.q
    have hc (n x) : S.count k n x ≤ 256 := by have := ((H.node k hk).2 (min n 1) (by omega)).1; unfold count; split_ifs <;> omega
    clear h hz hG H hF
  --> this✝ : S.top k ≤ 64;  this : S.q ≤ 128;  hc : ∀ (n x : ℕ), S.count k n x ≤ 256  ⊢ (long)
  · simp only [mem_sigma, mem_product, mem_range]
    rintro ⟨x, n, p, t⟩ a
    --> x n t : ℕ
    --> a : ⟨x, ⟨n, (p, t)⟩⟩.fst < 4 ∧ ⟨x, ⟨n, (p, t)⟩⟩.snd.fst < S.top k ∧ ⟨x, ⟨n, (p, t)⟩⟩.snd.snd.1 < S.count k ⟨x, ⟨n, (p, t)⟩⟩.snd.fst ⟨x, ⟨n, (p, t)⟩⟩.fst ∧ ⟨x, ⟨n, (p, t)⟩⟩.snd.snd.2 < 2
    --> ⊢ (long)
    refine ⟨le_self_add, fun ⟨x', n', p', t'⟩ b => ?_⟩
    --> x✝ : (_ : ℕ) × (_ : ℕ) × ℕ × ℕ;  x' n' p' t' : ℕ
    --> b : ⟨x', ⟨n', (p', t')⟩⟩.fst < 4 ∧ ⟨x', ⟨n', (p', t')⟩⟩.snd.fst < S.top k ∧ ⟨x', ⟨n', (p', t')⟩⟩.snd.snd.1 < S.count k ⟨x', ⟨n', (p', t')⟩⟩.snd.fst ⟨x', ⟨n', (p', t')⟩⟩.fst ∧ ⟨x', ⟨n', (p', t')⟩⟩.snd.snd.2 < 2
    --> ⊢ (long)
    have := hc n x; have := hc n' x'
    --> this✝ : S.count k n x ≤ 256;  this : S.count k n' x' ≤ 256  ⊢ (long)
    simp [code] at a b ⊢; /-> a : x < 4 ∧ n < S.top k ∧ p < S.count k n x ∧ t ≤ 1;  b : x' < 4 ∧ n' < S.top k ∧ p' < S.count k n' x' ∧ t' ≤ 1  ⊢ ((n' * 4 + x') * 256 + p') * 2 + t' ≤ ((n * 4 + x) * 256 + p) * 2 + t → (x' = x → n' = n → p' = p → ¬t' = t) → S.first k + (((n' * 4 + x') * 256 + p') * 2 + t') * 256 + S.q ≤ S.first k + (((n * 4 + x) * 256 + p) * 2 + t) * 256 -/ omega
  --> ω : Draw;  x✝ : (_ : ℕ) × (_ : ℕ) × ℕ × ℕ;  x n t : ℕ;  this✝ : S.top k ≤ 64;  this : S.q ≤ 128
  --> hc : ∀ (n x : ℕ), S.count k n x ≤ 256
  --> ⊢ (Q (!(S.par k n x p + t).bodd) fun s π => match ⟨x, ⟨n, (p, t)⟩⟩ with | ⟨x, ⟨n, (p, t)⟩⟩ => if s = t ∧ (S.par k n x p + π) % 2 = 0 then S.coef k n x p t • S.src k n x (z ω x) p else 0) = 0
  · refine (hQ ..).trans (sum_eq_zero fun s _ => sum_eq_zero fun π _ => ite_eq_right_iff.2 fun e => ?_)
    --> s : ℕ;  x✝¹ : s ∈ range 2;  π : ℕ;  x✝ : π ∈ range 2;  e : (π + s).bodd = !(S.par k n x p + t).bodd
    --> ⊢ S.F d k s (match ⟨x, ⟨n, (p, t)⟩⟩ with | ⟨x, ⟨n, (p, t)⟩⟩ => …) = 0
    dsimp only
    --> ⊢ S.F d k s (if s = t ∧ (S.par k n x p + π) % 2 = 0 then S.coef k n x p t • S.src k n x (z ω x) p else 0) = 0
    rw [if_neg, q.zero]
    --> ⊢ ¬(s = t ∧ (S.par k n x p + π) % 2 = 0)
    rintro ⟨rfl, f⟩
    --> f : (S.par k n x p + π) % 2 = 0;  e : (π + s).bodd = !(S.par k n x p + s).bodd  ⊢ False
    cases g : π.bodd <;> simp_all [Nat.mod_two_of_bodd]
  --> ω : Draw;  g : G ω;  ℓ : Bool;  this✝ : S.top k ≤ 64;  this : S.q ≤ 128
  --> hc : ∀ (n x : ℕ), S.count k n x ≤ 256  ⊢ (long)
  · rw [before, split, add_right_comm]
    simp only [sum_sigma, sum_product, sum_filter, ite_sum_zero]
    congr! 6 with x _ n _ p _ t ht
    --> x : ℕ;  a✝² : x ∈ range 4;  n : ℕ;  a✝¹ : n ∈ range (S.top k);  a✝ : p ∈ range (S.count k n x);  t : ℕ
    --> ht : t ∈ range 2
    --> ⊢ (if (org x p).bodd = ℓ then S.gain k n x p t * S.F d k t (S.src k n x (z ω x) p) else 0) = times (↑S.q) S.δ (org x p + S.par k n x p + t).bodd * Q (ℓ ^^ (org x p + S.par k n x p + t).bodd) fun s π => if s = t ∧ (S.par k n x p + π) % 2 = 0 then S.coef k n x p t • S.src k n x (z ω x) p else 0
    rw [Auto.gain, hQ]
    --> ⊢ (if (org x p).bodd = ℓ then ↑S.q * (1 - S.δ) ^ (2 - (org x p + S.par k n x p + t) % 2) * S.coef k n x p t ^ 2 * S.F d k t (S.src k n x (z ω x) p) else 0) = … * ∑ t_1 ∈ range 2, ∑ π ∈ range 2, if (π + t_1).bodd = … then S.F d k t_1 (if t_1 = t ∧ (S.par k n x p + π) % 2 = 0 then … else 0) else 0
    generalize S.par k n x p = a, org x p = b
    --> a b : ℕ
    --> ⊢ (if b.bodd = ℓ then ↑S.q * (1 - S.δ) ^ (2 - (b + a + t) % 2) * S.coef k n x p t ^ 2 * S.F d k t (S.src k n x (z ω x) p) else 0) = times (↑S.q) S.δ (b + a + t).bodd * ∑ t_1 ∈ range 2, ∑ π ∈ range 2, if (π + t_1).bodd = (ℓ ^^ (b + a + t).bodd) then S.F d k t_1 (if t_1 = t ∧ (a + π) % 2 = 0 then … else 0) else 0
    obtain rfl | rfl : t = 0 ∨ t = 1 := by grind only [mem_range]
    --> ⊢ (if b.bodd = ℓ then ↑S.q * (1 - S.δ) ^ (2 - (b + a + 0) % 2) * S.coef k n x p 0 ^ 2 * S.F d k 0 (S.src k n x (z ω x) p) else 0) = times (↑S.q) S.δ (b + a + 0).bodd * ∑ t ∈ range 2, ∑ π ∈ range 2, if (π + t).bodd = (ℓ ^^ (b + a + 0).bodd) then S.F d k t (if t = 0 ∧ (a + π) % 2 = 0 then S.coef k n x p 0 • S.src k n x (z ω x) p else 0) else 0
    all_goals
      cases ha : a.bodd <;> cases hb : b.bodd <;> cases ℓ <;> simp [sum_range_succ, Nat.mod_two_of_bodd, ha, hb, times, q.zero, q.smul, mul_assoc]
  --> ω : Draw;  g : G ω;  ℓ : Bool;  this✝ : S.top k ≤ 64;  this : S.q ≤ 128
  --> hc : ∀ (n x : ℕ), S.count k n x ≤ 256  ⊢ (long)
  · rw [split]
    refine congrArg₂ _ (by unfold next; simp [out]) (sum_congr rfl fun α hα => ?_)
    --> α : ℕ;  hα : α ∈ range S.q
    --> ⊢ Q ℓ ((fun t π => S.src k 0 t (z ω t) (α * 2 + π)) + ∑ j ∈ (range 4).sigma fun x => (range (S.top k)).sigma fun n => range (S.count k n x) ×ˢ range 2, sgn ω ((match j with | ⟨x, ⟨n, (p, t)⟩⟩ => S.first k + code n x p t) + α) • fun s π => match j with | ⟨x, ⟨n, (p, t)⟩⟩ => if s = t ∧ (S.par k n x p + π) % 2 = 0 then S.coef k n x p t • S.src k n x (z ω x) p else 0) = Q ℓ fun t π => S.next ω k (z ω) t (α * 2 + π)
    rw [hQ, hQ]
    --> ⊢ (∑ t ∈ range 2, ∑ π ∈ range 2, if (π + t).bodd = ℓ then S.F d k t (… t π) else 0) = ∑ t ∈ range 2, ∑ π ∈ range 2, if (π + t).bodd = ℓ then S.F d k t (S.next ω k (z ω) t (α * 2 + π)) else 0
    congr! 4 with t ht π hπ
    --> t : ℕ;  ht : t ∈ range 2;  π : ℕ;  hπ : π ∈ range 2;  a✝ : (π + t).bodd = ℓ
    --> ⊢ … t π = S.next ω k (z ω) t (α * 2 + π)
    simp only [next, Pi.add_apply, Finset.sum_apply, sum_sigma, sum_product]
    congr! 4 with x hx n hn p hp
    --> x : ℕ;  hx : x ∈ range 4;  n : ℕ;  hn : n ∈ range (S.top k);  hp : p ∈ range (S.count k n x)
    --> ⊢ ∑ c ∈ range 2, (sgn ω (S.first k + code n x p c + α) • fun s π => if s = c ∧ (S.par k n x p + π) % 2 = 0 then S.coef k n x p c • S.src k n x (z ω x) p else 0) t π = S.out ω k t (α * 2 + π) n x p • S.src k n x (z ω x) p
    rw [mem_range] at hα ht hπ hx hn hp
    --> hα : α < S.q;  ht : t < 2;  hπ : π < 2;  hx : x < 4;  hn : n < S.top k;  hp : p < S.count k n x
    have := hc n x
    --> this : S.count k n x ≤ 256
    rw [out, sign, show (code n x p t + (α * 2 + π) / 2) % 33554432 = code n x p t + α by unfold code; omega, add_left_comm]
    --> ⊢ … = (if t < 2 ∧ (α * 2 + (S.par k n x p + π)) % 2 = 0 then sgn ω (S.first k + (code n x p t + α)) * S.coef k n x p t else 0) • S.src k n x (z ω x) p
    simp [ite_and, ht, add_assoc, mul_smul]

omit hF

/-- `z ω k` is a rounded version of `y ω (k + 1)`. -/
theorem sketch {y z : Draw → ℕ → Cols} {r : Cols} {b : ℕ → ℝ} (hS : S.Sure p R K) (hd : 63 ≤ d) (b0 : ∀ k < S.M, 0 ≤ b k)
    (hr : ∀ ω, y ω S.M = r) (hy : ∀ k < S.M, ∀ ω, y ω k = S.next ω k (z ω k)) (past : ∀ k < S.M, Past (S.first k) (z · k))
    (hz : ∀ ω k x i n, S.top k ≤ n → sl n (z ω k x i) = 0) {P : Draw → Prop} (hP : 1 / 10 ^ 9 < law.real {ω | P ω})
    (hτ : ∀ ω, P ω → (∀ r < R, ∀ k < S.M, S.err d k (y (Chance.part ω r) (k + 1) - z (Chance.part ω r) k) ≤ b k) ∧
      ∑ r ∈ range R, S.last d (y (Chance.part ω r) 0) ≤ R * τ) :
    S.Y d S.M (r 2) + S.Y d S.M (r 3) ≤ K * (∑ k ∈ range S.M, b k + τ) * ∏ k ∈ range S.M, (1 + S.σ k 0) := by
  obtain ⟨hF, K0, hS⟩ := hS
  --> hF : Fair p (↑S.q) S.δ;  K0 : 0 < K
  --> hS : (1 / K ^ p + 2.72 ^ p * ∑ k ∈ range S.M, ↑(S.blocks k) * (3 * slack ↑S.q)) ^ R ≤ 1 / 10 ^ 9
  have s0 (k) (hk : k < S.M) := (H.top k hk).2.2 0 (by omega)
  --> s0 : ∀ k < S.M, 0 < S.σ k 0
  have B0 (k) : 0 ≤ ∑ j ∈ Ico k S.M, b j := sum_nonneg fun j hj => b0 j (mem_Ico.1 hj).2
  have n0 {k y} (hk : k ≤ S.M) (ℓ) := sum_nonneg (s := range 4) fun x _ => H.part_nonneg (d := d) (x := x) (v := (y : Cols) x) hk ℓ
  --> n0 : ∀ {k : ℕ} {y : Cols}, k ≤ S.M → ∀ (ℓ : Bool), 0 ≤ ∑ i ∈ range 4, S.part d k i ℓ (y i)
  have key (k) (hk : k ≤ S.M) : Safe p (∑ j ∈ Ico k S.M, S.blocks j * (3 * slack S.q))
      ((S.Y d S.M (r 2) + S.Y d S.M (r 3)) / ∏ j ∈ Ico k S.M, (1 + S.σ j 0))
      (fun ω => ∀ j < S.M, k ≤ j → S.err d j (y ω (j + 1) - z ω j) ≤ b j) fun ω => ∑ j ∈ Ico k S.M, b j + S.value d k (y ω k) := by
    induction hk using Nat.decreasingInduction with
    | self =>
      --> ⊢ Safe p (∑ j ∈ Ico S.M S.M, ↑(S.blocks j) * (3 * slack ↑S.q)) ((S.Y d S.M (r 2) + S.Y d S.M (r 3)) / ∏ j ∈ Ico S.M S.M, (1 + S.σ j 0)) (fun ω => ∀ j < S.M, S.M ≤ j → …) fun ω => ∑ j ∈ Ico S.M S.M, b j + S.value d S.M (y ω S.M)
      simp only [Ico_self, sum_empty, prod_empty, div_one, zero_add, hr]
      --> ⊢ Safe p 0 (S.Y d S.M (r 2) + S.Y d S.M (r 3)) … fun ω => S.value d S.M r
      refine .const fun _ _ => le_trans ?_ (ell_mono hF.2.1 hF.2.2.1 le_rfl (n0 le_rfl _) (n0 le_rfl _) le_rfl)
      --> x✝¹ : Draw;  x✝ : ∀ j < S.M, S.M ≤ j → S.err d j (y x✝¹ (j + 1) - z x✝¹ j) ≤ b j
      --> ⊢ S.Y d S.M (r 2) + S.Y d S.M (r 3) ≤ ell S.δ 0 (∑ i ∈ range 4, S.part d S.M i false (r i))
      simpa [ell, sum_range_succ, add_assoc, part.eq_1 S d S.M 2, part.eq_1 S d S.M 3] using
        le_add_of_nonneg_left (add_nonneg (H.part_nonneg le_rfl _) (H.part_nonneg le_rfl _))
    | of_succ k hk ih =>
      --> hk : k < S.M
      --> ih : Safe p (∑ j ∈ Ico (k + 1) S.M, ↑(S.blocks j) * (3 * slack ↑S.q)) ((S.Y d S.M (r 2) + S.Y d S.M (r 3)) / ∏ j ∈ Ico (k + 1) S.M, (1 + S.σ j 0)) (fun ω => ∀ j < S.M, k + 1 ≤ j → S.err d j (y ω (j + 1) - z ω j) ≤ b j) fun ω => ∑ j ∈ Ico (k + 1) S.M, b j + S.value d (k + 1) (y ω (k + 1))
      have := s0 k hk
      --> this : 0 < S.σ k 0
      rw [sum_eq_sum_Ico_succ_bot hk, add_comm, prod_eq_prod_Ico_succ_bot hk, div_mul_eq_div_div_swap]
      --> ⊢ Safe p (∑ k ∈ Ico (k + 1) S.M, ↑(S.blocks k) * (3 * slack ↑S.q) + ↑(S.blocks k) * (3 * slack ↑S.q)) (((S.Y d S.M (r 2) + S.Y d S.M (r 3)) / ∏ k ∈ Ico (k + 1) S.M, (1 + S.σ k 0)) / (1 + S.σ k 0)) … …
      refine H.scatter hF hk (fun ω ω' a => ?_) (past k hk) (B0 k)
        (.div (ih.mono le_rfl fun ω g => ⟨?_, ?_⟩) (by positivity)) |>.mono le_rfl fun ω g => ⟨g, by rw [hy k hk]⟩
      --> ω ω' : Draw;  a : Agree (S.first k) ω ω'
      --> ⊢ (∀ j < S.M, …) = ∀ j < S.M, k ≤ j → S.err d j (y ω' (j + 1) - z ω' j) ≤ b j
      · refine propext (forall₃_congr fun j hj l => ?_)
        --> j : ℕ;  hj : j < S.M;  l : k ≤ j
        --> ⊢ S.err d j (y ω (j + 1) - z ω j) ≤ b j ↔ S.err d j (y ω' (j + 1) - z ω' j) ≤ b j
        have e (j) (hj : j < S.M) (l : k ≤ j) : z ω j = z ω' j := past j hj (a.mono (by unfold first; /-> hj✝ : j✝ < S.M;  l✝ : k ≤ j✝  ⊢ 33554432 * (S.M - j) ≤ 33554432 * (S.M - k) -/ omega))
        rw [e j hj l]
        --> ⊢ S.err d j (y ω (j + 1) - z ω' j) ≤ b j ↔ S.err d j (y ω' (j + 1) - z ω' j) ≤ b j
        obtain h | h := (Nat.add_one_le_of_lt hj).eq_or_lt
        --> h : j + 1 = S.M
        · rw [h, hr, hr]
        --> h : j + 1 < S.M
        · rw [hy _ h, hy _ h, e _ h (by omega)]; unfold next out; rw [sign_eq a (by unfold first; /-> ⊢ 33554432 * (S.M - (j + 1)) + 33554432 ≤ 33554432 * (S.M - k) -/ omega)]
      --> ω : Draw;  g : ∀ j < S.M, k ≤ j → S.err d j (y ω (j + 1) - z ω j) ≤ b j
      --> ⊢ ∀ j < S.M, k + 1 ≤ j → S.err d j (y ω (j + 1) - z ω j) ≤ b j
      · exact fun j hj l => g j hj (by omega)
      --> ω : Draw;  g : ∀ j < S.M, k ≤ j → S.err d j (y ω (j + 1) - z ω j) ≤ b j
      --> ⊢ ∑ j ∈ Ico (k + 1) S.M, b j + S.value d (k + 1) (y ω (k + 1)) ≤ (1 + S.σ k 0) * (∑ j ∈ Ico k S.M, b j + blend S.δ (S.before d k (z ω k)))
      · grw [H.value_le hF hd hk (hz ω k), g k hk le_rfl]
        --> ⊢ ∑ j ∈ Ico (k + 1) S.M, b j + ((1 + S.σ k 0) * blend S.δ (S.before d k (z ω k)) + b k) ≤ …
        linarith [mul_nonneg this.le (B0 k), sum_eq_sum_Ico_succ_bot hk b]
  specialize key 0 (Nat.zero_le _); specialize B0 0
  --> B0 : 0 ≤ ∑ j ∈ Ico 0 S.M, b j
  --> key : Safe p (∑ j ∈ Ico 0 S.M, ↑(S.blocks j) * (3 * slack ↑S.q)) ((S.Y d S.M (r 2) + S.Y d S.M (r 3)) / ∏ j ∈ Ico 0 S.M, (1 + S.σ j 0)) (fun ω => ∀ j < S.M, 0 ≤ j → …) fun ω => ∑ j ∈ Ico 0 S.M, b j + S.value d 0 (y ω 0)
  rw [← range_eq_Ico] at key B0
  --> B0 : 0 ≤ ∑ j ∈ range S.M, b j
  --> key : Safe p (∑ j ∈ range S.M, ↑(S.blocks j) * (3 * slack ↑S.q)) ((S.Y d S.M (r 2) + S.Y d S.M (r 3)) / ∏ j ∈ range S.M, (1 + S.σ j 0)) … fun ω => ∑ j ∈ range S.M, b j + S.value d 0 (y ω 0)
  refine (div_le_iff₀ (prod_pos fun k hk => add_pos one_pos (s0 k (mem_range.1 hk)))).1 <| key.le (R := R) (fun ω => add_nonneg B0 <|
    le_trans (by simp [ell]) (ell_mono hF.2.1 hF.2.2.1 le_rfl le_rfl (n0 (Nat.zero_le _) _) (n0 (Nat.zero_le _) _))) K0
    (by rwa [← one_div]) hP fun ω h => ⟨fun r hr j hj _ => (hτ ω h).1 r hr j hj, ?_⟩
  --> ω : Draw;  h : P ω
  --> ⊢ ∑ r ∈ range R, (∑ j ∈ range S.M, b j + S.value d 0 (y (Chance.part ω r) 0)) ≤ ↑R * (∑ k ∈ range S.M, b k + τ)
  grw [mul_add, ← (hτ ω h).2, sum_add_distrib]
  --> ⊢ ∑ x ∈ range R, ∑ j ∈ range S.M, b j + ∑ x ∈ range R, S.value d 0 (y (Chance.part ω x) 0) ≤ ↑R * ∑ k ∈ range S.M, b k + ∑ r ∈ range R, S.last d (y (Chance.part ω r) 0)
  refine add_le_add (by simp) (sum_le_sum fun r _ => (ell_le hF.2.1 (n0 (Nat.zero_le _) _) (n0 (Nat.zero_le _) _)).trans ?_)
  --> hr : ∀ (ω : Draw), y ω S.M = r✝
  --> key : Safe p … ((S.Y d S.M (r✝ 2) + S.Y d S.M (r✝ 3)) / ∏ j ∈ range S.M, (1 + S.σ j 0)) … …;  r : ℕ
  --> x✝ : r ∈ range R
  --> ⊢ ∑ i ∈ range 4, S.part d 0 i true (y (Chance.part ω r) 0 i) + ∑ i ∈ range 4, S.part d 0 i false (y (Chance.part ω r) 0 i) ≤ S.last d (y (Chance.part ω r) 0)
  refine sum_add_distrib.ge.trans (sum_le_sum fun x _ => ?_)
  --> x : ℕ;  x✝ : x ∈ range 4
  --> ⊢ S.part d 0 x true (y (Chance.part ω r) 0 x) + S.part d 0 x false (y (Chance.part ω r) 0 x) ≤ ∑ i ∈ range (S.size 0 x), S.cap 0 x i * nsq d 0 (y (Chance.part ω r) 0 x i)
  by_cases hx : x < 2
  --> hx : x < 2
  · simp only [part, size, hx, if_true, ← Bool.not_eq_true, sum_filter_add_sum_filter_not]
    --> ⊢ ∑ i ∈ range (S.q * 2), S.F d 0 x (y (Chance.part ω r) 0 x i) ≤ ∑ x_1 ∈ range (S.q * 2), S.cap 0 x x_1 * nsq d 0 (y (Chance.part ω r) 0 x x_1)
    exact sum_le_sum fun _ _ => H.F_le (Nat.zero_le _) hx
  --> hx : ¬x < 2
  · exact le_trans (by simp [part, hx, Plan.Y]) (sum_nonneg fun i hi =>
      mul_nonneg (H.cap_nonneg (Nat.zero_le _) (.inr (mem_range.1 hi))) (quad_nsq.1 _))

end Ok
end Auto

end

end Gen2
end

section -- Gen2.Layout
/-! `Auto.next` as a matrix.  Vector `i` of class `x` is stored in column `pos k x i`, multiplied by `mul k x i`. -/
namespace Gen2
open Finset Fock Block Chance

noncomputable section

/-- `user k o l i` lists the rows of `node k o` that use level `l` of vector `i`. -/
structure Layout extends Auto where
  width : ℕ → ℕ
  pos : (k x i : ℕ) → ℕ
  (cls idx : (k u : ℕ) → ℕ)
  scale : (k x i : ℕ) → ℝ
  uses : (k o l i : ℕ) → ℕ
  user : (k o l i s : ℕ) → ℕ

def base (m x : ℕ) : ℕ := if x < 2 ∨ 4 ≤ m then m else 0

abbrev Keep (m x t : ℕ) : Prop := t = x ∧ base m x = 0

namespace Layout
section
variable (S : Layout) (ω : Draw) (k m x i t : ℕ)

def mul : ℝ := S.scale k x (if x < 2 then 0 else i)

def cnt : ℕ := if x < 2 then 1 else S.uses k (min (base m x) 1) (m - base m x) i

def row (s : ℕ) : ℕ := if x < 2 then i else S.user k (min (base m x) 1) (m - base m x) i s

def val (p : ℕ) : ℝ := if x < 2 then 1 else (S.P.node k (min (base m x) 1)).dense p (m - base m x) i

def terms : ℕ := if x < 4 ∧ (t < 2 ∨ Keep m x t) then S.cnt k m x i else 0

def factor (j p : ℕ) : ℕ :=
  if Keep m x t then (if j = p then 2 else 1) else 2 * randint ω (S.first k + (code (base m x) x p t + j / 2) % 33554432) 2

def term (p : ℕ) : ℝ :=
  S.mul k t p * (if Keep m x t then (if p < S.size k t then 1 else 0) else S.coef k (base m x) x p t) * S.val k m x i p / S.mul (k + 1) x i

def entry (j : ℕ) : ℝ := ∑ s ∈ range (S.terms k m x i t), (S.factor ω k m x t j (S.row k m x i s) - 1) * S.term k m x i t (S.row k m x i s)

def mat (u v : ℕ) : ℝ := if v / 16 % 2 = (u / 16 + m) % 2 then S.entry ω k m (S.cls (k + 1) v) (S.idx (k + 1) v) (S.cls k u) (S.idx k u) else 0

def Placed : Prop := (∀ x < 4, ∀ i < S.size k x, S.pos k x i < S.width k ∧ S.cls k (S.pos k x i) = x ∧ S.idx k (S.pos k x i) = i ∧
    (S.pos k x i / 16 + S.par k 0 x i) % 2 = 0 ∧ S.mul k x i ≠ 0) ∧
  ∀ u < S.width k, 4 ≤ S.cls k u ∨ S.idx k u < S.size k (S.cls k u) ∧ S.pos k (S.cls k u) (S.idx k u) = u

def Listed (o : ℕ) : Prop := (∀ i < S.q * 2, S.coef k 0 o i o = 0) ∧ ∀ l < 4 - 3 * o, ∀ i < S.P.N (k + 1),
  (∀ s < S.uses k o l i, S.user k o l i s < (S.P.node k o).rows ∧ (S.rowPar k o (S.user k o l i s) + l + S.rowPar (k + 1) 0 i) % 2 = 0) ∧
  ∀ p < (S.P.node k o).rows, (S.P.node k o).dense p l i = ∑ s ∈ range (S.uses k o l i), if S.user k o l i s = p then (S.P.node k o).dense p l i else 0

end

variable {S : Layout} {k m x i t j : ℕ} {ω : Draw}

theorem Placed.sum_eq {A : Type*} [AddCommMonoid A] (h : S.Placed k) (f : ℕ → A) :
    ∑ x ∈ range 4, ∑ i ∈ range (S.size k x), f (S.pos k x i) = ∑ u ∈ range (S.width k) with S.cls k u < 4, f u := by
  rw [sum_sigma']
  --> ⊢ ∑ x ∈ (range 4).sigma fun x => range (S.size k x), f (S.pos k x.fst x.snd) = …
  have e (u hu) (c : S.cls k u < 4) := (h.2 u hu).resolve_left c.not_ge
  --> e : ∀ u < S.width k, S.cls k u < 4 → S.idx k u < S.size k (S.cls k u) ∧ S.pos k (S.cls k u) (S.idx k u) = u
  apply sum_nbij' (fun a => S.pos k a.1 a.2) fun u => ⟨S.cls k u, S.idx k u⟩ <;> simp +contextual [h.1, e]

variable (H : S.Ok) (hk : k < S.M) (h : ∀ o < 2, S.Listed k o)
include h

theorem par_row (hi : i < S.size (k + 1) x) {s} (hs : s < S.cnt k m x i) : (S.par k (base m x) x (S.row k m x i s) + m + S.par (k + 1) 0 x i) % 2 = 0 := by
  have := fun a b => ((h (min (base m x) 1) (by omega)).2 (m - base m x) a i b).1 s
  --> this : m - base m x < 4 - 3 * min (base m x) 1 → i < S.P.N (k + 1) → s < S.uses k (min (base m x) 1) (m - base m x) i → S.user k (min (base m x) 1) (m - base m x) i s < (S.P.node k (min (base m x) 1)).rows ∧ (S.rowPar k (min (base m x) 1) (S.user k (min (base m x) 1) (m - base m x) i s) + (m - base m x) + S.rowPar (k + 1) 0 i) % 2 = 0
  clear h
  simp only [Auto.size, Auto.par, cnt, row, base] at *; grind

include H hk

theorem sum_src (f : ℕ → ℕ → ℝ) (z : ℕ → Vec) : ∑ n ∈ range (S.top k), ∑ p ∈ range (S.count k n x), f n p • S.src k n x z p =
    ∑ m ∈ range (S.top k), ∑ i ∈ range (S.size (k + 1) x),
      (∑ s ∈ range (S.cnt k m x i), f (base m x) (S.row k m x i s) * S.val k m x i (S.row k m x i s)) • sl m (z i) := by
  by_cases hx : x < 2 <;> simp only [Auto.count, Auto.src, Auto.size, cnt, row, val, base, hx, ↓reduceIte, false_or]; /-> hx : x < 2  ⊢ ∑ x ∈ range (S.top k), ∑ x_1 ∈ range (S.q * 2), f x x_1 • (sl x) (z x_1) = ∑ x ∈ range (S.top k), ∑ x_1 ∈ range (S.q * 2), (∑ x_2 ∈ range 1, f (if True ∨ 4 ≤ x then x else 0) x_1 * 1) • (sl x) (z x_1) -/ · simp
  --> hx : ¬x < 2  ⊢ (long)
  have e (n o) (ho : o < 2) : ∑ p ∈ range (S.P.node k o).rows, f n p • (S.P.node k o).row z n p = ∑ l ∈ range (4 - 3 * o), ∑ i ∈ range (S.P.N (k + 1)),
      (∑ s ∈ range (S.uses k o l i), f n (S.user k o l i s) * (S.P.node k o).dense (S.user k o l i s) l i) • sl (n + l) (z i) := by
    rw [sum_congr rfl fun p hp => congrArg _ (H.row_eq hk ho (mem_range.1 hp))]
    --> ⊢ ∑ p ∈ range (S.P.node k o).rows, f n p • ∑ m ∈ range (4 - 3 * o), ∑ i ∈ range (S.P.N (k + 1)), (S.P.node k o).dense p m i • (sl (n + m)) (z i) = …
    simp only [smul_sum, sum_comm (s := range (Node.rows _)), smul_smul, ← sum_smul]
    --> ⊢ ∑ x ∈ range (4 - 3 * o), ∑ x_1 ∈ range (S.P.N (k + 1)), (∑ i ∈ range (S.P.node k o).rows, f n i * (S.P.node k o).dense i x x_1) • (sl (n + x)) (z x_1) = …
    congr! 3 with l hl i hi
    --> l : ℕ;  hl : l ∈ range (4 - 3 * o);  i : ℕ;  hi : i ∈ range (S.P.N (k + 1))
    --> ⊢ ∑ i_1 ∈ range (S.P.node k o).rows, f n i_1 * (S.P.node k o).dense i_1 l i = ∑ s ∈ range (S.uses k o l i), …
    obtain ⟨a, b⟩ := (h o ho).2 l (mem_range.1 hl) i (mem_range.1 hi)
    --> a : ∀ s < S.uses k o l i, S.user k o l i s < (S.P.node k o).rows ∧ (S.rowPar k o (S.user k o l i s) + l + S.rowPar (k + 1) 0 i) % 2 = 0
    --> b : ∀ p < (S.P.node k o).rows, (S.P.node k o).dense p l i = ∑ s ∈ range (S.uses k o l i), if S.user k o l i s = p then (S.P.node k o).dense p l i else 0
    rw [sum_congr rfl fun p hp => (congrArg _ (b p (mem_range.1 hp))).trans (mul_sum ..), sum_comm]
    --> ⊢ (∑ y ∈ range (S.uses k o l i), ∑ x ∈ range (S.P.node k o).rows, f n x * if S.user k o l i y = x then (S.P.node k o).dense x l i else 0) = …
    exact sum_congr rfl fun s hs => by simp [a s (mem_range.1 hs)]
  simp only [← sum_range_add_sum_Ico _ (H.top k hk).1]
  refine congrArg₂ _ (by simp [sum_range_succ, e]) (sum_congr rfl fun n hn => ?_)
  --> n : ℕ;  hn : n ∈ Ico 4 (S.top k)  ⊢ (long)
  simp [(mem_Ico.1 hn).1, show min n 1 = 1 by have := mem_Ico.1 hn; omega, e]

theorem next_eq (p0 : S.Placed k) (p1 : S.Placed (k + 1)) (ht : t < 4) (hj : j < S.size k t) {z ζ : Cols}
    (hz : ∀ m < S.top k, ∀ x i, sl m (z x i) = (S.mul (k + 1) x i)⁻¹ • ζ m (S.pos (k + 1) x i)) :
    S.next ω k z t j = (S.mul k t j)⁻¹ • ∑ m ∈ range (S.top k), ∑ v ∈ range (S.width (k + 1)), S.mat ω k m (S.pos k t j) v • ζ m v := by
  trans ∑ x ∈ range 4, ∑ n ∈ range (S.top k), ∑ p ∈ range (S.count k n x),
    ((if t = x ∧ n = 0 ∧ j = p then 1 else 0) + S.out ω k t j n x p) • S.src k n x (z x) p
  --> ⊢ S.next ω k z t j = ∑ x ∈ range 4, ∑ n ∈ range (S.top k), ∑ p ∈ range (S.count k n x), ((if t = x ∧ n = 0 ∧ j = p then 1 else 0) + S.out ω k t j n x p) • S.src k n x (z x) p
  · simp [Auto.next, add_smul, sum_add_distrib, ite_and, ht, four_pos.trans_le (H.top k hk).1,
      hj.trans_le (c := S.count k 0 t) (by by_cases a : t < 2 <;> simp [Auto.size, Auto.count, a, H.node k hk])]
  --> ⊢ ∑ x ∈ range 4, ∑ n ∈ range (S.top k), ∑ p ∈ range (S.count k n x), ((if t = x ∧ n = 0 ∧ j = p then 1 else 0) + S.out ω k t j n x p) • S.src k n x (z x) p = …
  obtain ⟨-, c0, i0, e0, m0⟩ := p0.1 t ht j hj
  --> c0 : S.cls k (S.pos k t j) = t;  i0 : S.idx k (S.pos k t j) = j
  --> e0 : (S.pos k t j / 16 + S.par k 0 t j) % 2 = 0;  m0 : S.mul k t j ≠ 0
  simp only [sum_src H hk h]
  --> ⊢ ∑ x ∈ range 4, ∑ m ∈ range (S.top k), ∑ i ∈ range (S.size (k + 1) x), (∑ s ∈ range (S.cnt k m x i), ((if t = x ∧ base m x = 0 ∧ j = S.row k m x i s then 1 else 0) + S.out ω k t j (base m x) x (S.row k m x i s)) * S.val k m x i (S.row k m x i s)) • (sl m) (z x i) = …
  rw [sum_comm, eq_inv_smul_iff₀ m0, smul_sum]
  --> ⊢ ∑ x ∈ range (S.top k), S.mul k t j • ∑ x_1 ∈ range 4, ∑ i ∈ range (S.size (k + 1) x_1), (∑ s ∈ range (S.cnt k x x_1 i), ((if t = x_1 ∧ base x x_1 = 0 ∧ j = S.row k x x_1 i s then 1 else 0) + S.out ω k t j (base x x_1) x_1 (S.row k x x_1 i s)) * S.val k x x_1 i (S.row k x x_1 i s)) • (sl x) (z x_1 i) = …
  congr! 1 with m hm
  --> m : ℕ;  hm : m ∈ range (S.top k)
  --> ⊢ S.mul k t j • ∑ x ∈ range 4, ∑ i ∈ range (S.size (k + 1) x), (∑ s ∈ range (S.cnt k m x i), ((if t = x ∧ base m x = 0 ∧ j = S.row k m x i s then 1 else 0) + S.out ω k t j (base m x) x (S.row k m x i s)) * S.val k m x i (S.row k m x i s)) • (sl m) (z x i) = …
  refine .trans ?_ ((p1.sum_eq _).trans (sum_filter_of_ne fun v _ => not_imp_comm.1 fun c => by simp [mat, entry, terms, c]))
  --> ⊢ … = ∑ x ∈ range 4, ∑ i ∈ range (S.size (k + 1) x), S.mat ω k m (S.pos k t j) (S.pos (k + 1) x i) • ζ m (S.pos (k + 1) x i)
  simp only [smul_sum, hz m (mem_range.1 hm), smul_smul]
  --> ⊢ ∑ x ∈ range 4, ∑ x_1 ∈ range (S.size (k + 1) x), (S.mul k t j * ((∑ s ∈ range (S.cnt k m x x_1), ((if t = x ∧ base m x = 0 ∧ j = S.row k m x x_1 s then 1 else 0) + S.out ω k t j (base m x) x (S.row k m x x_1 s)) * S.val k m x x_1 (S.row k m x x_1 s)) * (S.mul (k + 1) x x_1)⁻¹)) • ζ m (S.pos (k + 1) x x_1) = …
  congr! 3 with x hx i hi
  --> x : ℕ;  hx : x ∈ range 4;  i : ℕ;  hi : i ∈ range (S.size (k + 1) x)
  --> ⊢ S.mul k t j * ((∑ s ∈ range (S.cnt k m x i), ((if t = x ∧ base m x = 0 ∧ j = S.row k m x i s then 1 else 0) + S.out ω k t j (base m x) x (S.row k m x i s)) * S.val k m x i (S.row k m x i s)) * (S.mul (k + 1) x i)⁻¹) = …
  rw [mem_range] at hx hi
  --> hx : x < 4;  hi : i < S.size (k + 1) x
  obtain ⟨-, c1, i1, e1, -⟩ := p1.1 x hx i hi
  --> c1 : S.cls (k + 1) (S.pos (k + 1) x i) = x;  i1 : S.idx (k + 1) (S.pos (k + 1) x i) = i
  --> e1 : (S.pos (k + 1) x i / 16 + S.par (k + 1) 0 x i) % 2 = 0
  simp only [mat, c0, c1, i0, i1, entry, terms, hx, true_and, apply_ite range, apply_ite Finset.sum, ite_apply, sum_range_zero, ite_sum_zero, sum_mul, mul_sum]
  congr! 1 with s hs
  --> s : ℕ;  hs : s ∈ range (S.cnt k m x i)
  --> ⊢ S.mul k t j * (… * (S.mul (k + 1) x i)⁻¹) = if S.pos (k + 1) x i / 16 % 2 = (S.pos k t j / 16 + m) % 2 then if t < 2 ∨ Keep m x t then (↑(S.factor ω k m x t j (S.row k m x i s)) - 1) * S.term k m x i t (S.row k m x i s) else 0 else 0
  have e := par_row h hi (mem_range.1 hs)
  --> e : (S.par k (base m x) x (S.row k m x i s) + m + S.par (k + 1) 0 x i) % 2 = 0
  have c (a : x < 2) : S.coef k 0 x (S.row k m x i s) x = 0 := by simpa [row, a] using (h x a).1 i (by simpa [Auto.size, a] using hi)
  generalize S.row k m x i s = p at *
  --> p : ℕ;  e : (S.par k (base m x) x p + m + S.par (k + 1) 0 x i) % 2 = 0
  --> c : x < 2 → S.coef k 0 x p x = 0
  --> ⊢ S.mul k t j * (((if t = x ∧ base m x = 0 ∧ j = p then 1 else 0) + S.out ω k t j (base m x) x p) * S.val k m x i p * (S.mul (k + 1) x i)⁻¹) = if … then if t < 2 ∨ Keep m x t then (↑(S.factor ω k m x t j p) - 1) * S.term k m x i t p else 0 else 0
  clear * - e e0 e1 c hj
  have a (a : t < 2) : S.mul k t p = S.mul k t j ∧ ((S.par k (base m x) x p + j) % 2 = 0 ↔ S.pos (k + 1) x i / 16 % 2 = (S.pos k t j / 16 + m) % 2) :=
    ⟨by simp [mul, a], by rw [Auto.par, if_pos a] at e0; /-> e0 : (S.pos k t j / 16 + (0 + j)) % 2 = 0;  a : t < 2  ⊢ (S.par k (base m x) x p + j) % 2 = 0 ↔ S.pos (k + 1) x i / 16 % 2 = (S.pos k t j / 16 + m) % 2 -/ omega⟩
  simp only [Auto.out, Auto.sign, Prob.sgn, factor, term]
  push_cast; grind

end Layout

end

end Gen2
end

section -- Gen2.Train
/-! Matrix product states.  One rounded pass from hard to soft bounds their Gram matrices (`Train.gram_le`).
These bounds measure the rounding errors of every pass from soft to hard (`Train.chain`, `Train.nsq_emb`). -/
namespace Gen2
open Finset Fock

noncomputable section

def pair (D : ℕ) (E K : Mat) : ℝ := ∑ a ∈ range D, ∑ b ∈ range D, E a b * K a b

def frob (D : ℕ) (w : ℕ → ℝ) (E : Mat) : ℝ := ∑ a ∈ range D, ∑ b ∈ range D, w a * w b * E a b ^ 2

variable {d k n m p D M : ℕ} {E K : Mat} {w v x : ℕ → ℝ} {ε β Λ : ℝ} {O : ℕ → Mat}

theorem pair_sub {E' : Mat} : pair D (E - E') K = pair D E K - pair D E' K := by simp [pair, sub_mul]

theorem abs_pair_le (hE : frob D w E ≤ 1) (hK : frob D v K ≤ β ^ 2) (e0 : 0 ≤ ε) (b0 : 0 ≤ β) (h : ∀ a < D, 0 ≤ w a ∧ 1 ≤ ε * w a * v a) :
    |pair D E K| ≤ ε * β := by
  have v0 (a) (ha : a < D) := nonneg_of_mul_nonneg_right (zero_le_one.trans (h a ha).2)
    ((mul_nonneg e0 (h a ha).1).lt_of_ne' (left_ne_zero_of_mul (one_pos.trans_le (h a ha).2).ne'))
  --> v0 : ∀ a < D, 0 ≤ v a
  have n {w : ℕ → ℝ} (E : Mat) (h : ∀ a < D, 0 ≤ w a) : ∀ i ∈ range D ×ˢ range D, 0 ≤ w i.1 * w i.2 * E i.1 i.2 ^ 2 :=
    fun i hi => mul_nonneg (mul_nonneg (h _ (by grind)) (h _ (by grind))) (sq_nonneg _)
  simp only [frob, pair, ← sum_product'] at *
  --> hE : ∑ x ∈ range D ×ˢ range D, w x.1 * w x.2 * E x.1 x.2 ^ 2 ≤ 1
  --> hK : ∑ x ∈ range D ×ˢ range D, v x.1 * v x.2 * K x.1 x.2 ^ 2 ≤ β ^ 2
  --> ⊢ |∑ x ∈ range D ×ˢ range D, E x.1 x.2 * K x.1 x.2| ≤ ε * β
  refine abs_le_of_sq_le_sq ((sum_sq_le_sum_mul_sum_of_sq_le_mul _ (n E (h · · |>.1))
    (fun i hi => mul_nonneg (sq_nonneg ε) (n K v0 i hi)) fun i hi => ?_).trans ?_) (by positivity)
  --> i : ℕ × ℕ;  hi : i ∈ range D ×ˢ range D
  --> ⊢ (E i.1 i.2 * K i.1 i.2) ^ 2 ≤ w i.1 * w i.2 * E i.1 i.2 ^ 2 * (ε ^ 2 * (v i.1 * v i.2 * K i.1 i.2 ^ 2))
  · simp only [mem_product, mem_range] at hi
    --> hi : i.1 < D ∧ i.2 < D
    linear_combination (E i.1 i.2 * K i.1 i.2) ^ 2 * one_le_mul_of_one_le_of_one_le (h _ hi.1).2 (h _ hi.2).2
  --> ⊢ (∑ i ∈ range D ×ˢ range D, w i.1 * w i.2 * E i.1 i.2 ^ 2) * ∑ i ∈ range D ×ˢ range D, ε ^ 2 * (v i.1 * v i.2 * K i.1 i.2 ^ 2) ≤ (ε * β) ^ 2
  · have := sum_nonneg (n K v0)
    --> this : 0 ≤ ∑ i ∈ range D ×ˢ range D, v i.1 * v i.2 * K i.1 i.2 ^ 2
    grw [← mul_sum, hE, hK]; /-> ⊢ 1 * (ε ^ 2 * β ^ 2) ≤ (ε * β) ^ 2 -/ linarith only

theorem abs_form_le (hE : frob D w E ≤ 1) (h : ∀ a < D, 0 ≤ w a ∧ 1 ≤ w a * v a) (x : ℕ → ℝ) :
    |pair D E (x · * x ·)| ≤ ∑ a ∈ range D, v a * x a ^ 2 := by
  refine (abs_pair_le (v := v) hE ?_ zero_le_one (sum_nonneg fun a ha => mul_nonneg ?_ (sq_nonneg _)) (by simpa using h)).trans_eq (one_mul _)
  --> ⊢ (frob D v fun x1 x2 => x x1 * x x2) ≤ (∑ i ∈ range D, v i * x i ^ 2) ^ 2
  · rw [sq, sum_mul_sum]; /-> ⊢ (frob D v fun x1 x2 => x x1 * x x2) ≤ ∑ i ∈ range D, ∑ j ∈ range D, v i * x i ^ 2 * (v j * x j ^ 2) -/ exact le_of_eq (sum_congr rfl fun _ _ => sum_congr rfl fun _ _ => by ring)
  --> a : ℕ;  ha : a ∈ range D  ⊢ 0 ≤ v a
  · nlinarith only [h a (mem_range.1 ha)]

theorem pair_nonneg (s : ∀ a b, K a b = K b a) (hK : Block.PSD D K) (hE : ∀ x : ℕ → ℝ, 0 ≤ pair D E (x · * x ·)) : 0 ≤ pair D E K := by
  have r := (Fin.val_injective (n := D)).surjective_comp_right (γ := ℝ)
  --> r : Function.Surjective fun g => g ∘ Fin.val
  obtain ⟨m, v, e⟩ := Matrix.posSemidef_iff_eq_sum_vecMulVec.1 <| .of_dotProduct_mulVec_nonneg (M := .of fun a b : Fin D => K a b)
    (Matrix.ext fun _ _ => s ..) <| r.forall.2 fun x => by simpa [dotProduct, Matrix.mulVec, sum_range, mul_sum, mul_assoc] using hK x
  --> m : ℕ;  v : Fin m → Fin D → ℝ
  --> e : (Matrix.of fun a b => K ↑a ↑b) = ∑ i, Matrix.vecMulVec (v i) (star (v i))
  simp [← Matrix.ext_iff, Matrix.sum_apply, Matrix.vecMulVec] at e
  --> e : ∀ (i j : Fin D), K ↑i ↑j = ∑ c, v c i * v c j
  simp only [pair, sum_range, e, mul_sum, sum_comm (t := (univ : Finset (Fin m)))] at hE ⊢
  --> hE : ∀ (x : ℕ → ℝ), 0 ≤ ∑ i, ∑ i_1, E ↑i ↑i_1 * (x ↑i * x ↑i_1)
  --> ⊢ 0 ≤ ∑ y, ∑ x, ∑ x_1, E ↑x ↑x_1 * (v y x * v y x_1)
  exact sum_nonneg fun i _ => have ⟨x, h⟩ := r (v i); h ▸ hE x

/-- Site `k` joins bond `k` (hard) to bond `k + 1` (soft).  Only index `0` of bond `0` counts. -/
structure Train where
  (D top : ℕ → ℕ)
  A : (k n hard soft : ℕ) → ℝ

namespace Train
section
variable (T : Train) (d k : ℕ)

def basis : ℕ → ℕ → Vec
  | 0, a => if a = 0 then Pi.single [] 1 else 0
  | k + 1, b => glue fun n => if n < T.top k then ∑ a ∈ range (T.D k), T.A k n a b • basis k a else 0

def lift : (ℕ → ℝ) →ₗ[ℝ] Vec := ∑ a ∈ range (T.D k), (LinearMap.proj a).smulRight (T.basis k a)

def back (n : ℕ) (x : ℕ → ℝ) (a : ℕ) : ℝ := ∑ b ∈ range (T.D (k + 1)), T.A k n a b * x b

def lev (K x : ℕ → ℝ) (a : ℕ) : ℝ := ∑ n ∈ range (T.top k), K n * T.back k n x a

def down (K X : Mat) : Mat := fun a u => ∑ m ∈ range (T.top k), ∑ v ∈ range (T.D (k + 1)), T.A k m u v * T.lev k (K m) (X · v) a

def up (X : Mat) : Mat := fun a u => ∑ m ∈ range (T.top k), ∑ v ∈ range (T.D k), T.A k m v u * ∑ b ∈ range (T.D k), T.A k m b a * X b v

def Graded : Prop := ∀ k n a b, T.A k n a b ≠ 0 → b / 16 % 2 = (a / 16 + n) % 2

def gram (O : ℕ → Mat) : Mat := fun a u => dot d k (T.basis k u) (act d O k (T.basis k a))

def Bounded (v : ℕ → ℝ) : Prop :=
  (∀ a < T.D k, 0 ≤ v a) ∧ ∃ F, (∀ x, nsq d k (T.lift k x) ≤ pair (T.D k) F (x · * x ·)) ∧ frob (T.D k) v F ≤ 1

/-- `x c` goes through the operator `O c`. -/
def emb (O : ℕ → ℕ → Mat) : Mat →ₗ[ℝ] Vec := ∑ c ∈ range 2, act d (O c) k ∘ₗ T.lift k ∘ₗ .proj c

end

variable {T : Train}

theorem lift_apply : T.lift k x = ∑ a ∈ range (T.D k), x a • T.basis k a := by simp [lift]

theorem vac_basis : vac 0 (T.basis 0 n) = if n = 0 then 1 else 0 := by simp [basis, vac, ite_apply]

theorem sl_lift : sl n (T.lift (k + 1) x) = if n < T.top k then T.lift k (T.back k n x) else 0 := by
  simp [lift_apply, basis, back, smul_sum, sum_smul, smul_smul, mul_comm]; /-> ⊢ (if n < T.top k then ∑ x_1 ∈ range (T.D (k + 1)), ∑ x_2 ∈ range (T.D k), (x x_1 * T.A k n x_2 x_1) • T.basis k x_2 else 0) = if n < T.top k then ∑ x_1 ∈ range (T.D k), ∑ i ∈ range (T.D (k + 1)), (x i * T.A k n x_1 i) • T.basis k x_1 else 0 -/ rw [sum_comm]

theorem sum_ite_lt {A : Type*} [AddCommMonoid A] (h : m ≤ p) (f : ℕ → A) : ∑ n ∈ range p, (if n < m then f n else 0) = ∑ n ∈ range m, f n := by
  rw [← sum_filter]; congr 1; /-> ⊢ {a ∈ range p | a < m} = range m -/ grind

theorem sl_act_lift (h : T.top k ≤ d + 1) : sl m (act d O (k + 1) (T.lift (k + 1) x)) = act d O k (T.lift k (T.lev k (O k m) x)) := by
  simp only [sl_act, sl_lift, ← map_smul (act ..), ← map_sum, smul_ite, smul_zero, sum_ite_lt h, ← map_smul (T.lift k)]
  --> ⊢ (act d O k) ((T.lift k) (∑ x_1 ∈ range (T.top k), O k m x_1 • T.back k x_1 x)) = …
  congr; ext; /-> ⊢ (∑ x_1 ∈ range (T.top k), O k m x_1 • T.back k x_1 x) x✝ = T.lev k (O k m) x x✝ -/ simp [lev]

theorem sl_emb {O} {x : Mat} (h : T.top k ≤ d + 1) : sl m (T.emb d (k + 1) O x) = T.emb d k O fun c => T.lev k (O c k m) (x c) := by
  simp [emb, sl_act_lift h]

theorem Graded.proj (h : T.Graded) (k a) (e : (p + a / 16) % 2 = 0) : proj p (T.basis k a) = T.basis k a := by
  ext l
  --> l : List ℕ  ⊢ (Gen2.proj p) (T.basis k a) l = T.basis k a l
  rw [proj_apply, ite_eq_left_iff]
  --> ⊢ ¬(l.sum + p) % 2 = 0 → 0 = T.basis k a l
  induction k generalizing a l p with
  --> ⊢ ¬(l.sum + p) % 2 = 0 → 0 = T.basis 0 a l
  | zero => simp [basis, ite_apply, Pi.single_apply]; /-> ⊢ (l.sum + p) % 2 = 1 → a = 0 → ¬l = [] -/ grind
  | succ k ih =>
    --> ih : ∀ {p : ℕ} (a : ℕ), (p + a / 16) % 2 = 0 → ∀ (l : List ℕ), ¬(l.sum + p) % 2 = 0 → 0 = T.basis k a l
    --> ⊢ ¬(l.sum + p) % 2 = 0 → 0 = T.basis (k + 1) a l
    intro f
    --> f : ¬(l.sum + p) % 2 = 0
    simp only [basis, glue, LinearMap.coe_mk, AddHom.coe_mk, ite_apply, Finset.sum_apply]
    --> ⊢ 0 = if l.headD 0 < T.top k then ∑ c ∈ range (T.D k), (T.A k (l.headD 0) c a • T.basis k c) l.tail else 0 l.tail
    refine (ite_eq_right_iff.2 fun _ => sum_eq_zero fun b _ => mul_eq_zero_of_ne_zero_imp_eq_zero fun g => ?_).symm
    --> x✝¹ : l.headD 0 < T.top k;  b : ℕ;  x✝ : b ∈ range (T.D k);  g : T.A k (l.headD 0) b a ≠ 0
    --> ⊢ T.basis k b l.tail = 0
    exact (ih (p := l.headD 0 + p) _ (by grind [Graded]) _ (by cases l <;> simpa [add_assoc, add_left_comm] using f)).symm

theorem gram_le {F : ℕ → Mat} {w pad : Mat} (D0 : 0 < T.D 0) (ht : ∀ k < M, T.top k ≤ d + 1)
    (h0 : ∀ x : ℕ → ℝ, x 0 * x 0 ≤ pair (T.D 0) (F 0) (x · * x ·))
    (h : ∀ k < M, frob (T.D (k + 1)) (w k) (F (k + 1) - (fun a u => if a = u then pad k a else 0) - T.up k (F k)) ≤ 1)
    (hp : ∀ k < M, ∀ a < T.D (k + 1), 0 ≤ w k a ∧ 1 ≤ w k a * pad k a) (hk : k ≤ M) (x) :
    nsq d k (T.lift k x) ≤ pair (T.D k) (F k) (x · * x ·) := by
  induction k generalizing x with
  --> hk : 0 ≤ M  ⊢ nsq d 0 ((T.lift 0) x) ≤ pair (T.D 0) (F 0) fun x1 x2 => x x1 * x x2
  | zero => simpa [nsq, dot_zero, lift_apply, vac_basis, D0] using h0 x
  | succ k ih =>
    --> ih : k ≤ M → ∀ (x : ℕ → ℝ), nsq d k ((T.lift k) x) ≤ pair (T.D k) (F k) fun x1 x2 => x x1 * x x2
    --> hk : k + 1 ≤ M
    --> ⊢ nsq d (k + 1) ((T.lift (k + 1)) x) ≤ pair (T.D (k + 1)) (F (k + 1)) fun x1 x2 => x x1 * x x2
    have a := neg_le_of_abs_le (abs_form_le (h k hk) (hp k hk) x)
    --> a : -∑ a ∈ range (T.D (k + 1)), pad k a * x a ^ 2 ≤ pair (T.D (k + 1)) ((F (k + 1) - fun a u => if a = u then pad k a else 0) - T.up k (F k)) fun x1 x2 => x x1 * x x2
    rw [pair_sub, pair_sub, show pair (T.D (k + 1)) (fun a u => if a = u then pad k a else 0) (x · * x ·) = ∑ a ∈ range (T.D (k + 1)), pad k a * x a ^ 2
      by simp +contextual [pair, sq, -mem_range]] at a
    --> a : … ≤ (pair (T.D (k + 1)) (F (k + 1)) fun x1 x2 => x x1 * x x2) - ∑ a ∈ range (T.D (k + 1)), pad k a * x a ^ 2 - pair (T.D (k + 1)) (T.up k (F k)) fun x1 x2 => x x1 * x x2
    trans pair (T.D (k + 1)) (T.up k (F k)) (x · * x ·); swap; /-> ⊢ (pair (T.D (k + 1)) (T.up k (F k)) fun x1 x2 => x x1 * x x2) ≤ … -/ linarith only [a]
    --> ⊢ nsq d (k + 1) ((T.lift (k + 1)) x) ≤ pair (T.D (k + 1)) (T.up k (F k)) fun x1 x2 => x x1 * x x2
    simp only [nsq_succ, sl_lift, apply_ite (nsq d k), quad_nsq.zero, sum_ite_lt (ht k hk)]
    --> ⊢ ∑ n ∈ range (T.top k), nsq d k ((T.lift k) (T.back k n x)) ≤ …
    grw [ih (by omega)]
    --> ⊢ (∑ n ∈ range (T.top k), pair (T.D k) (F k) fun x1 x2 => T.back k n x x1 * T.back k n x x2) ≤ …
    simp only [pair, up, back, sum_mul_sum]
    --> ⊢ ∑ n ∈ range (T.top k), ∑ x_1 ∈ range (T.D k), ∑ x_2 ∈ range (T.D k), F k x_1 x_2 * ∑ i ∈ range (T.D (k + 1)), ∑ j ∈ range (T.D (k + 1)), T.A k n x_1 i * x i * (T.A k n x_2 j * x j) ≤ ∑ a ∈ range (T.D (k + 1)), ∑ b ∈ range (T.D (k + 1)), (∑ m ∈ range (T.top k), ∑ v ∈ range (T.D k), T.A k m v b * ∑ b ∈ range (T.D k), T.A k m b a * F k b v) * (x a * x b)
    simp only [mul_sum, sum_mul, sum_comm (s := range (T.top k)) (t := range (T.D (k + 1))), sum_comm (s := range (T.D k)) (t := range (T.D (k + 1)))]
    --> ⊢ ∑ x_1 ∈ range (T.D (k + 1)), ∑ y ∈ range (T.D (k + 1)), ∑ x_2 ∈ range (T.top k), ∑ x_3 ∈ range (T.D k), ∑ x_4 ∈ range (T.D k), F k x_3 x_4 * (T.A k x_2 x_3 x_1 * x x_1 * (T.A k x_2 x_4 y * x y)) ≤ ∑ x_1 ∈ range (T.D (k + 1)), ∑ x_2 ∈ range (T.D (k + 1)), ∑ x_3 ∈ range (T.top k), ∑ x_4 ∈ range (T.D k), ∑ i ∈ range (T.D k), T.A k x_3 x_4 x_2 * (T.A k x_3 i x_1 * F k i x_4) * (x x_1 * x x_2)
    gcongr 3; rw [sum_comm]; gcongr 2; linarith only

theorem pair_down (h : T.top k ≤ d + 1) (X) : pair (T.D k) (T.down k (O k) X) (T.gram d k O) = pair (T.D (k + 1)) X (T.gram d (k + 1) O) := by
  have e (k X) : pair (T.D k) X (T.gram d k O) = ∑ u ∈ range (T.D k), dot d k (T.basis k u) (act d O k (T.lift k (X · u))) := by
    rw [pair, sum_comm]; /-> ⊢ ∑ y ∈ range (T.D k), ∑ x ∈ range (T.D k), X x y * T.gram d k O x y = … -/ simp [lift_apply, gram]
  simp only [e, dot_succ, sl_act_lift h, basis, sl_glue, apply_ite (dot d k), DFunLike.ite_apply, LinearMap.map_zero₂, sum_ite_lt h]
  --> ⊢ ∑ u ∈ range (T.D k), ((dot d k) (T.basis k u)) ((act d O k) ((T.lift k) fun x => T.down k (O k) X x u)) = ∑ u ∈ range (T.D (k + 1)), ∑ n ∈ range (T.top k), ((dot d k) (∑ a ∈ range (T.D k), T.A k n a u • T.basis k a)) ((act d O k) ((T.lift k) (T.lev k (O k n) fun x => X x u)))
  simp [lift_apply, down, mul_sum, sum_mul, sum_comm (s := range (T.D (k + 1))), sum_comm (s := range (T.top k)) (t := range (T.D k))]
  rw [sum_comm]; congr! 4; /-> a✝³ : x✝³ ∈ range (T.D k);  a✝² : x✝² ∈ range (T.D k);  a✝¹ : x✝¹ ∈ range (T.top k);  a✝ : x✝ ∈ range (T.D (k + 1))  ⊢ T.A k x✝¹ x✝² x✝ * T.lev k (O k x✝¹) (fun x => X x x✝) x✝³ * ((dot d k) (T.basis k x✝²)) ((act d O k) (T.basis k x✝³)) = T.lev k (O k x✝¹) (fun x => X x x✝) x✝³ * (T.A k x✝¹ x✝² x✝ * ((dot d k) (T.basis k x✝²)) ((act d O k) (T.basis k x✝³))) -/ ring

theorem Bounded.frob_le (h : T.Bounded d k v) (hO : Tame O d k Λ) : frob (T.D k) v (T.gram d k O) ≤ Λ ^ 2 := by
  obtain ⟨v0, F, h, hF⟩ := h
  --> v0 : ∀ a < T.D k, 0 ≤ v a;  F : Mat
  --> h : ∀ (x : ℕ → ℝ), nsq d k ((T.lift k) x) ≤ pair (T.D k) F fun x1 x2 => x x1 * x x2
  --> hF : frob (T.D k) v F ≤ 1
  have e (x) : dot d k (T.lift k x) (act d O k (T.lift k x)) = ∑ a ∈ range (T.D k), ∑ b ∈ range (T.D k), x a * T.gram d k O a b * x b := by
    simp [lift_apply, gram, mul_sum]; congr! 2; /-> a✝¹ : x✝¹ ∈ range (T.D k);  a✝ : x✝ ∈ range (T.D k)  ⊢ x x✝¹ * (x x✝ * ((dot d k) (T.basis k x✝)) ((act d O k) (T.basis k x✝¹))) = x x✝¹ * ((dot d k) (T.basis k x✝)) ((act d O k) (T.basis k x✝¹)) * x x✝ -/ ring
  have a := pair_nonneg (K := T.gram d k O) (E := fun a b => 2 * v a * v b * (Λ * F a b - T.gram d k O a b)) (fun _ _ => hO.symm ..)
    (fun x => e x ▸ hO.nonneg _) fun x => ?_
  --> a : 0 ≤ pair (T.D k) (fun a b => 2 * v a * v b * (Λ * F a b - T.gram d k O a b)) (T.gram d k O)
  · grw [← mul_one (Λ ^ 2), ← hF, ← add_zero (frob ..), a]
    --> ⊢ frob (T.D k) v (T.gram d k O) + pair (T.D k) (fun a b => 2 * v a * v b * (Λ * F a b - T.gram d k O a b)) (T.gram d k O) ≤ Λ ^ 2 * frob (T.D k) v F
    simp only [frob, pair, mul_sum, ← sum_add_distrib]
    --> ⊢ ∑ x ∈ range (T.D k), ∑ x_1 ∈ range (T.D k), (v x * v x_1 * T.gram d k O x x_1 ^ 2 + 2 * v x * v x_1 * (Λ * F x x_1 - T.gram d k O x x_1) * T.gram d k O x x_1) ≤ ∑ x ∈ range (T.D k), ∑ i ∈ range (T.D k), Λ ^ 2 * (v x * v i * F x i ^ 2)
    gcongr 2 with a ha b hb
    --> a : ℕ;  ha : a ∈ range (T.D k);  b : ℕ;  hb : b ∈ range (T.D k)
    --> ⊢ v a * v b * T.gram d k O a b ^ 2 + 2 * v a * v b * (Λ * F a b - T.gram d k O a b) * T.gram d k O a b ≤ Λ ^ 2 * (v a * v b * F a b ^ 2)
    linear_combination (Λ * F a b - T.gram d k O a b) ^ 2 * mul_nonneg (v0 a (mem_range.1 ha)) (v0 b (mem_range.1 hb))
  --> x : ℕ → ℝ
  --> ⊢ 0 ≤ pair (T.D k) (fun a b => 2 * v a * v b * (Λ * F a b - T.gram d k O a b)) fun x1 x2 => x x1 * x x2
  · refine (mul_nonneg zero_le_two (sub_nonneg.2 ((hO.le _).trans (mul_le_mul_of_nonneg_left (h (v * x)) hO.pos.le)))).trans_eq ?_
    --> ⊢ 2 * ((Λ * pair (T.D k) F fun x1 x2 => (v * x) x1 * (v * x) x2) - ((dot d k) ((T.lift k) (v * x))) ((act d O k) ((T.lift k) (v * x)))) = …
    simp only [e, pair, mul_sum, ← sum_sub_distrib, Pi.mul_apply]; congr! 2; /-> a✝¹ : x✝¹ ∈ range (T.D k);  a✝ : x✝ ∈ range (T.D k)  ⊢ 2 * (Λ * (F x✝¹ x✝ * (v x✝¹ * x x✝¹ * (v x✝ * x x✝))) - v x✝¹ * x x✝¹ * T.gram d k O x✝¹ x✝ * (v x✝ * x x✝)) = 2 * v x✝¹ * v x✝ * (Λ * F x✝¹ x✝ - T.gram d k O x✝¹ x✝) * (x x✝¹ * x x✝) -/ ring

/-- `X k` is `Y k`, rounded. -/
theorem chain {X Y : ℕ → Mat} {v w : Mat} {ε : ℕ → ℝ} (D0 : 0 < T.D 0) (ht : ∀ k < M, T.top k ≤ d + 1)
    (hY : ∀ k < M, Y k = T.down k (O k) (X (k + 1))) (h : ∀ k ≤ M, Tame O d k Λ ∧ T.Bounded d k (v k) ∧
      frob (T.D k) (w k) (X k - Y k) ≤ 1 ∧ 0 ≤ ε k ∧ ∀ a < T.D k, 0 ≤ w k a ∧ 1 ≤ ε k * w k a * v k a) :
    |X 0 0 0 - pair (T.D M) (Y M) (T.gram d M O)| ≤ ∑ k ∈ range (M + 1), ε k * Λ := by
  replace h (k) (hk : k ≤ M) := have ⟨a, b, c, e, f⟩ := h k hk; pair_sub ▸ abs_pair_le c (b.frob_le a) e a.pos.le f
  --> h : ∀ k ≤ M, |pair (T.D k) (X k) (T.gram d k O) - pair (T.D k) (Y k) (T.gram d k O)| ≤ ε k * Λ
  induction M with
  --> ht : ∀ k < 0, T.top k ≤ d + 1;  hY : ∀ k < 0, Y k = T.down k (O k) (X (k + 1))
  --> h : ∀ k ≤ 0, |pair (T.D k) (X k) (T.gram d k O) - pair (T.D k) (Y k) (T.gram d k O)| ≤ ε k * Λ
  --> ⊢ |X 0 0 0 - pair (T.D 0) (Y 0) (T.gram d 0 O)| ≤ ∑ k ∈ range (0 + 1), ε k * Λ
  | zero => simpa [pair, gram, dot_zero, vac_basis, D0] using h 0
  | succ k ih =>
    --> k : ℕ
    --> ih : (∀ k_1 < k, T.top k_1 ≤ d + 1) → (∀ k_1 < k, Y k_1 = T.down k_1 (O k_1) (X (k_1 + 1))) → (∀ k_1 ≤ k, |pair (T.D k_1) (X k_1) (T.gram d k_1 O) - pair (T.D k_1) (Y k_1) (T.gram d k_1 O)| ≤ ε k_1 * Λ) → |X 0 0 0 - pair (T.D k) (Y k) (T.gram d k O)| ≤ ∑ k ∈ range (k + 1), ε k * Λ
    --> ht : ∀ k_1 < k + 1, T.top k_1 ≤ d + 1;  hY : ∀ k_1 < k + 1, Y k_1 = T.down k_1 (O k_1) (X (k_1 + 1))
    --> h : ∀ k_1 ≤ k + 1, |pair (T.D k_1) (X k_1) (T.gram d k_1 O) - pair (T.D k_1) (Y k_1) (T.gram d k_1 O)| ≤ ε k_1 * Λ
    --> ⊢ |X 0 0 0 - pair (T.D (k + 1)) (Y (k + 1)) (T.gram d (k + 1) O)| ≤ ∑ k ∈ range (k + 1 + 1), ε k * Λ
    rw [Nat.forall_lt_succ_right] at ht hY
    --> ht : (∀ m < k, T.top m ≤ d + 1) ∧ T.top k ≤ d + 1
    --> hY : (∀ m < k, Y m = T.down m (O m) (X (m + 1))) ∧ Y k = T.down k (O k) (X (k + 1))
    grw [sum_range_succ, ← h (k + 1) le_rfl, ← ih ht.1 hY.1 fun j hj => h j (by omega), hY.2, pair_down ht.2, ← abs_sub_le]

theorem nsq_emb {O : ℕ → ℕ → Mat} (h : T.Bounded d k v) (hO : ∀ c < 2, Tame (O c) d k (2.1 ^ c)) (hw : ∀ a < T.D k, 1 ≤ v a * w a) (x : Mat) :
    nsq d k (proj p (T.emb d k O x)) ≤ 5.5 * ∑ c ∈ range 2, ∑ a ∈ range (T.D k), w a * x c a ^ 2 := by
  obtain ⟨v0, F, h, hF⟩ := h
  --> v0 : ∀ a < T.D k, 0 ≤ v a;  F : Mat
  --> h : ∀ (x : ℕ → ℝ), nsq d k ((T.lift k) x) ≤ pair (T.D k) F fun x1 x2 => x x1 * x x2
  --> hF : frob (T.D k) v F ≤ 1
  grw [← abs_form_le hF fun a ha => ⟨v0 a ha, hw a ha⟩, ← le_abs_self, ← h, nsq_proj]
  --> ⊢ nsq d k ((T.emb d k O) x) ≤ 5.5 * ∑ c ∈ range 2, nsq d k ((T.lift k) (x c))
  simp [emb, sum_range_succ]
  --> ⊢ nsq d k ((act d (O 0) k) ((T.lift k) (x 0)) + (act d (O 1) k) ((T.lift k) (x 1))) ≤ 5.5 * (nsq d k ((T.lift k) (x 0)) + nsq d k ((T.lift k) (x 1)))
  grw [quad_nsq.add_le (a := 4.5) (by norm_num), (hO 0 two_pos).nsq_le, (hO 1 one_lt_two).nsq_le]
  --> ⊢ (1 + 4.5) * ((2.1 ^ 0) ^ 2 * nsq d k ((T.lift k) (x 0))) + (1 + 1 / 4.5) * ((2.1 ^ 1) ^ 2 * nsq d k ((T.lift k) (x 1))) ≤ …
  linarith [quad_nsq (d := d) (k := k).1 (T.lift k (x 1))]

end Train

end

end Gen2
end

section -- Gen2.Sweep
/-! The sketch of the residual of a matrix product state, with rounding errors: `Sweep.Ready.sketch`.
The levels of the last site, `M`, are the three orders in the field.  `X k o` holds the coefficients of `oper o` times the basis of bond `k`. -/
namespace Gen2
open Finset Fock Block Chance Prob

noncomputable section

/-- `ν` bounds the norms of the basis, `W` weighs the errors of the columns, and `44 * β k` is what the errors of site `k` cost. -/
structure Sweep extends Layout where
  T : Train
  trial : Trial
  (lam g β : ℕ → ℝ)
  ν : Mat
  W : (k m v : ℕ) → ℝ
  τ : ℝ

namespace Sweep
section
variable (S : Sweep) (ω : Draw) (d k o m : ℕ)

def mix (n : ℕ) : ℝ :=
  if k < S.M then
    if m < S.top k then oper S.lam S.g o k m n
    else if o = 0 then 0 else Jet.tailG (S.lam k) (S.g k) (S.g k * (n + 1) / (S.lam k * (S.top k - n : ℕ) + S.g k ^ 2)) (S.top k) n
  else if m < 8 ∧ m % 4 < 3 then S.mul k (m / 4 + 2) (m % 4) * S.trial.mix o (m / 4 + 2) (m % 4) n else 0

def jet : ℕ := S.pos S.M (m / 4 + 2) (m % 4)

def right (u v : ℕ) : ℝ := if k < S.M then S.mat ω k m u v else if v = 0 ∧ u = S.jet m then 1 else 0

def times (Z : ℕ → Mat) : Mat := fun a u => ∑ m ∈ range (S.top k), ∑ v ∈ range (S.width (k + 1)), S.right ω k m u v * Z m a v

def colErr (X : Mat) (Z : ℕ → Mat) : Mat := fun a v => ∑ m ∈ range (S.top k), (S.W k m v * (Z m a v - S.T.lev k (S.mix k o m) (X · v) a)) ^ 2 +
  (S.W k (S.top k) v * ∑ n ∈ range (S.T.top k), |S.mix k o (S.top k) n * S.T.back k n (X · v) a|) ^ 2

def Small (j : ℕ) (e : Mat) : Prop := ∑ a ∈ range (S.T.D k), S.ν k a ^ 2 * ∑ u ∈ range (S.width j), e a u ≤ 1

def Run (X : ℕ → Mat) (Z : ℕ → ℕ → Mat) : Prop := (∀ b < S.T.D (S.M + 1), X (S.M + 1) b 0 = if b = 0 then 1 else 0) ∧
  ∀ k ≤ S.M, S.Small k (k + 1) (S.colErr k o (X (k + 1)) (Z k)) ∧
    S.Small k k fun a u => (S.W k (S.top k + 1) u * (X k a u - S.times ω k (Z k) a u)) ^ 2

def wX (u : ℕ) : ℝ := S.W k (S.top k + 1) u / if k < S.M then 1 else 2

def score (X : ℕ → Mat) : ℝ := ∑ x ∈ range 4, ∑ i ∈ range (S.size 0 x),
  S.cap 0 x i * ((if S.pos 0 x i / 16 % 2 = 0 then ∑ o ∈ range 2, X o 0 (S.pos 0 x i) else 0) / S.mul 0 x i) ^ 2

def Site : Prop := 0 < S.g k ∧ 0 ≤ S.β k ∧ S.T.top k ≤ S.top k ∧ (∀ o < 2, S.Listed k o) ∧ ∀ m < S.top k + 1, ∀ x < 4, ∀ i < S.size (k + 1) x,
  S.sens k m x i ≤ S.β k * (S.mul (k + 1) x i ^ 2 * min (S.W k m (S.pos (k + 1) x i) ^ 2) (S.wX (k + 1) (S.pos (k + 1) x i) ^ 2))

structure Checks : Prop extends S.Ok where
  bond : ∀ k < S.M + 1, S.Placed k
  site : ∀ k < S.M, S.Site k
  last : 0 ≤ S.τ ∧ 0 < S.T.D 0 ∧ ∀ x < 4, ∀ i < S.size 0 x, S.cap 0 x i ≤ S.τ / 450000 * (S.mul 0 x i ^ 2 * S.wX 0 (S.pos 0 x i) ^ 2)
  jet : S.top S.M = 8 ∧ S.T.top S.M = 3 ∧ S.P.N S.M = 4 ∧ 0 < S.width (S.M + 1) ∧ 0 < S.T.D (S.M + 1) ∧
    ∀ m < 8, (S.jet m / 16 + m) % 2 = 0 ∧ 32 * S.wX S.M (S.jet m) ^ 2 ≤ S.W S.M m 0 ^ 2

structure Ready : Prop extends S.Checks where
  big : 63 ≤ d
  lam0 : ∀ k < S.M, 0 ≤ S.lam k
  tame : ∀ k ≤ S.M, ∀ o < 2, Tame (oper S.lam S.g o) d k (2.1 ^ o)
  ν : ∀ k ≤ S.M, S.T.Bounded d k (S.ν k · ^ 2)⁻¹ ∧ ∀ a < S.T.D k, S.ν k a ≠ 0

def ψ (n : ℕ) : Vec := S.T.lift S.M (S.T.A S.M n · 0)

def start : Mat := fun a u => ∑ m ∈ range 8, if u = S.jet m then S.T.lev S.M (S.mix S.M o m) (if · = 0 then 1 else 0) a else 0

def cols (X : ℕ → Mat) : Cols := fun x i => (S.mul k x i)⁻¹ • proj (S.pos k x i / 16) (S.T.emb d k (oper S.lam S.g) (X · · (S.pos k x i)))

def slice (Z : ℕ → ℕ → Mat) : Cols := fun m v => proj (m + v / 16) (S.T.emb d k (oper S.lam S.g) (Z · m · v))

def join (Z : ℕ → ℕ → Mat) : Cols := fun x i => glue fun m => if m < S.top k then (S.mul (k + 1) x i)⁻¹ • S.slice d k Z m (S.pos (k + 1) x i) else 0

def Near (y z : Cols) : Prop := ∑ x ∈ range 4, ∑ i ∈ range (S.size k x), S.mul k x i ^ 2 * S.wX k (S.pos k x i) ^ 2 * nsq d k (y x i - z x i) ≤ 11

end

variable {S : Sweep} {d k j o m n p x i R : ℕ} {ω : Draw} {K : ℝ}

theorem Checks.next_join (H : S.Checks) (hk : k < S.M) (Z) (hx : x < 4) (hi : i < S.size k x) :
    S.next ω k (S.join d k Z) x i = S.cols d k (S.times ω k <| Z ·) x i := by
  refine (Layout.next_eq H.toOk hk (H.site k hk).2.2.2.1 (H.bond _ (by omega)) (H.bond _ (by omega)) hx hi (ζ := S.slice d k Z)
    (by simp +contextual [join])).trans (congrArg _ ?_)
  --> ⊢ ∑ m ∈ range (S.top k), ∑ v ∈ range (S.width (k + 1)), S.mat ω k m (S.pos k x i) v • S.slice d k Z m v = (proj (S.pos k x i / 16)) ((S.T.emb d k (oper S.lam S.g)) fun x1 x2 => (fun x => S.times ω k (Z x)) x1 x2 (S.pos k x i))
  generalize S.pos k x i = u
  --> u : ℕ
  --> ⊢ ∑ m ∈ range (S.top k), ∑ v ∈ range (S.width (k + 1)), S.mat ω k m u v • S.slice d k Z m v = (proj (u / 16)) ((S.T.emb d k (oper S.lam S.g)) fun x1 x2 => (fun x => S.times ω k (Z x)) x1 x2 u)
  trans proj (u / 16) (S.T.emb d k (oper S.lam S.g) (∑ m ∈ range (S.top k), ∑ v ∈ range (S.width (k + 1)), S.mat ω k m u v • (Z · m · v)))
  --> ⊢ … = (proj (u / 16)) ((S.T.emb d k (oper S.lam S.g)) (∑ m ∈ range (S.top k), ∑ v ∈ range (S.width (k + 1)), S.mat ω k m u v • fun x1 x2 => Z x1 m x2 v))
  · simp only [map_sum, map_smul, Layout.mat, slice]
    congr! 2 with m _ v
    --> m : ℕ;  a✝¹ : m ∈ range (S.top k);  v : ℕ;  a✝ : v ∈ range (S.width (k + 1))
    --> ⊢ (if v / 16 % 2 = (u / 16 + m) % 2 then S.entry ω k m (S.cls (k + 1) v) (S.idx (k + 1) v) (S.cls k u) (S.idx k u) else 0) • (proj (m + v / 16)) ((S.T.emb d k (oper S.lam S.g)) fun x1 x2 => Z x1 m x2 v) = (if v / 16 % 2 = (u / 16 + m) % 2 then S.entry ω k m (S.cls (k + 1) v) (S.idx (k + 1) v) (S.cls k u) (S.idx k u) else 0) • (proj (u / 16)) ((S.T.emb d k (oper S.lam S.g)) fun x1 x2 => Z x1 m x2 v)
    split_ifs; /-> h✝ : v / 16 % 2 = (u / 16 + m) % 2  ⊢ S.entry ω k m (S.cls (k + 1) v) (S.idx (k + 1) v) (S.cls k u) (S.idx k u) • (proj (m + v / 16)) ((S.T.emb d k (oper S.lam S.g)) fun x1 x2 => Z x1 m x2 v) = S.entry ω k m (S.cls (k + 1) v) (S.idx (k + 1) v) (S.cls k u) (S.idx k u) • (proj (u / 16)) ((S.T.emb d k (oper S.lam S.g)) fun x1 x2 => Z x1 m x2 v) -/ exacts [by rw [proj_congr (p' := u / 16) (by omega)], by simp]
  --> ⊢ (proj (u / 16)) ((S.T.emb d k (oper S.lam S.g)) (∑ m ∈ range (S.top k), ∑ v ∈ range (S.width (k + 1)), S.mat ω k m u v • fun x1 x2 => Z x1 m x2 v)) = …
  · congr; ext; /-> ⊢ … x✝¹ x✝ = (fun x => S.times ω k (Z x)) x✝¹ x✝ u -/ simp [times, right, hk]

theorem Run.jet {X Z} (h : S.Run ω o X Z) (H : S.Checks) : S.Small S.M S.M fun a u => (S.wX S.M u * (X S.M a u - S.start o a u)) ^ 2 := by
  obtain ⟨t, -, -, w0, -, w⟩ := H.jet
  --> t : S.top S.M = 8;  w0 : 0 < S.width (S.M + 1)
  --> w : ∀ m < 8, (S.jet m / 16 + m) % 2 = 0 ∧ 32 * S.wX S.M (S.jet m) ^ 2 ≤ S.W S.M m 0 ^ 2
  obtain ⟨a, b⟩ := h.2 _ le_rfl
  --> a : S.Small S.M (S.M + 1) (S.colErr S.M o (X (S.M + 1)) (Z S.M))
  --> b : S.Small S.M S.M fun a u => (S.W S.M (S.top S.M + 1) u * (X S.M a u - S.times ω S.M (Z S.M) a u)) ^ 2
  refine le_of_mul_le_mul_left (le_trans ?_ ((add_le_add a b).trans_eq (two_mul _).symm)) two_pos
  --> ⊢ 2 * ∑ a ∈ range (S.T.D S.M), S.ν S.M a ^ 2 * ∑ u ∈ range (S.width S.M), (fun a u => …) a u ≤ ∑ a ∈ range (S.T.D S.M), S.ν S.M a ^ 2 * ∑ u ∈ range (S.width (S.M + 1)), S.colErr S.M o (X (S.M + 1)) (Z S.M) a u + ∑ a ∈ range (S.T.D S.M), S.ν S.M a ^ 2 * ∑ u ∈ range (S.width S.M), (fun a u => (S.W S.M (S.top S.M + 1) u * (X S.M a u - S.times ω S.M (Z S.M) a u)) ^ 2) a u
  simp only [← sum_add_distrib, ← mul_add, mul_sum _ _ (2 : ℝ), mul_left_comm (2 : ℝ)]
  --> ⊢ ∑ x ∈ range (S.T.D S.M), S.ν S.M x ^ 2 * ∑ i ∈ range (S.width S.M), 2 * (S.wX S.M i * (X S.M x i - S.start o x i)) ^ 2 ≤ ∑ x ∈ range (S.T.D S.M), S.ν S.M x ^ 2 * (∑ u ∈ range (S.width (S.M + 1)), S.colErr S.M o (X (S.M + 1)) (Z S.M) x u + ∑ x_1 ∈ range (S.width S.M), (S.W S.M (S.top S.M + 1) x_1 * (X S.M x x_1 - S.times ω S.M (Z S.M) x x_1)) ^ 2)
  gcongr with a
  --> a : ℕ;  a✝ : a ∈ range (S.T.D S.M)
  --> ⊢ ∑ i ∈ range (S.width S.M), 2 * (S.wX S.M i * (X S.M a i - S.start o a i)) ^ 2 ≤ ∑ u ∈ range (S.width (S.M + 1)), S.colErr S.M o (X (S.M + 1)) (Z S.M) a u + ∑ x ∈ range (S.width S.M), (S.W S.M (S.top S.M + 1) x * (X S.M a x - S.times ω S.M (Z S.M) a x)) ^ 2
  obtain ⟨E, hE⟩ : ∃ E : ℕ → ℝ, ∀ m, Z S.M m a 0 - S.T.lev S.M (S.mix S.M o m) (X (S.M + 1) · 0) a = E m := ⟨_, fun _ => rfl⟩
  have e (u) : S.start o a u = S.times ω S.M (Z S.M) a u - ∑ m ∈ range 8, if u = S.jet m then E m else 0 := by
    rw [times, t, ← sum_sub_distrib]
    --> ⊢ S.start o a u = ∑ x ∈ range 8, (∑ v ∈ range (S.width (S.M + 1)), S.right ω S.M x u v * Z S.M x a v - if u = S.jet x then E x else 0)
    have e (n) : S.T.back S.M n (X (S.M + 1) · 0) a = S.T.back S.M n _ a := sum_congr rfl fun b hb => congrArg _ (h.1 b (mem_range.1 hb))
    --> e : ∀ (n : ℕ), S.T.back S.M n (fun x => X (S.M + 1) x 0) a = S.T.back S.M n (fun b => if b = 0 then 1 else 0) a
    exact sum_congr rfl fun m _ => by by_cases c : u = S.jet m <;> simp [right, c, w0, ← hE, Train.lev, e]
  unfold colErr
  --> ⊢ … ≤ ∑ u ∈ range (S.width (S.M + 1)), (∑ m ∈ range (S.top S.M), (S.W S.M m u * (Z S.M m a u - S.T.lev S.M (S.mix S.M o m) (fun x => X (S.M + 1) x u) a)) ^ 2 + (S.W S.M (S.top S.M) u * ∑ n ∈ range (S.T.top S.M), |S.mix S.M o (S.top S.M) n * S.T.back S.M n (fun x => X (S.M + 1) x u) a|) ^ 2) + …
  grw [← single_le_sum (fun _ _ => by positivity) (mem_range.2 w0), ← sq_nonneg (_ * ∑ _ ∈ _, _), add_zero, ← show ∑ u ∈ range (S.width S.M),
    32 * S.wX S.M u ^ 2 * ∑ m ∈ range 8, (if u = S.jet m then E m else 0) ^ 2 ≤ ∑ m ∈ range (S.top S.M), _ from ?_, ← sum_add_distrib]
  --> ⊢ … ≤ ∑ x ∈ range (S.width S.M), (32 * S.wX S.M x ^ 2 * ∑ m ∈ range 8, (if x = S.jet m then E m else 0) ^ 2 + …)
  · gcongr with u
    --> u : ℕ;  a✝ : u ∈ range (S.width S.M)
    --> ⊢ 2 * (S.wX S.M u * (X S.M a u - S.start o a u)) ^ 2 ≤ 32 * S.wX S.M u ^ 2 * ∑ m ∈ range 8, (if u = S.jet m then E m else 0) ^ 2 + (S.W S.M (S.top S.M + 1) u * (X S.M a u - S.times ω S.M (Z S.M) a u)) ^ 2
    rw [e, show S.W _ _ u = 2 * S.wX S.M u by simp [wX, mul_div_cancel₀]]
    --> ⊢ 2 * (S.wX S.M u * (X S.M a u - (S.times ω S.M (Z S.M) a u - ∑ m ∈ range 8, if u = S.jet m then E m else 0))) ^ 2 ≤ … + (2 * S.wX S.M u * …) ^ 2
    have := sq_sum_le_card_mul_sum_sq (s := range 8) (f := fun m => if u = S.jet m then E m else 0)
    --> this : (∑ i ∈ range 8, if u = S.jet i then E i else 0) ^ 2 ≤ ↑(#(range 8)) * ∑ i ∈ range 8, (if u = S.jet i then E i else 0) ^ 2
    rw [card_range] at this
    --> this : (∑ i ∈ range 8, if u = S.jet i then E i else 0) ^ 2 ≤ ↑8 * ∑ i ∈ range 8, (if u = S.jet i then E i else 0) ^ 2
    linear_combination S.wX S.M u ^ 2 * (4 * this + 2 * add_sq_le (a := X S.M a u - S.times ω S.M (Z S.M) a u) (b := ∑ m ∈ range 8, if u = S.jet m then E m else 0))
  --> ⊢ ∑ u ∈ range (S.width S.M), 32 * S.wX S.M u ^ 2 * ∑ m ∈ range 8, (if u = S.jet m then E m else 0) ^ 2 ≤ ∑ m ∈ range (S.top S.M), (S.W S.M m 0 * (Z S.M m a 0 - S.T.lev S.M (S.mix S.M o m) (fun x => X (S.M + 1) x 0) a)) ^ 2
  · simp only [mul_sum, t, hE, sum_comm (t := range 8)]
    --> ⊢ ∑ y ∈ range 8, ∑ x ∈ range (S.width S.M), 32 * S.wX S.M x ^ 2 * (if x = S.jet y then E y else 0) ^ 2 ≤ ∑ x ∈ range 8, (S.W S.M x 0 * E x) ^ 2
    gcongr with m hm
    --> m : ℕ;  hm : m ∈ range 8
    --> ⊢ ∑ x ∈ range (S.width S.M), 32 * S.wX S.M x ^ 2 * (if x = S.jet m then E m else 0) ^ 2 ≤ (S.W S.M m 0 * E m) ^ 2
    grw [mul_pow, ← (w m (mem_range.1 hm)).2]
    --> ⊢ … ≤ 32 * S.wX S.M (S.jet m) ^ 2 * E m ^ 2
    simp; split_ifs; /-> h✝ : S.jet m < S.width S.M  ⊢ 32 * S.wX S.M (S.jet m) ^ 2 * E m ^ 2 ≤ 32 * S.wX S.M (S.jet m) ^ 2 * E m ^ 2 -/ exacts [le_rfl, by positivity]

namespace Ready
variable (H : S.Ready d)
include H

theorem top_le (hk : k < S.M) : S.T.top k ≤ S.top k ∧ S.top k ≤ d + 1 := ⟨(H.site k hk).2.2.1, (H.top k hk).2.1.trans (Nat.succ_le_succ H.big)⟩

theorem nsq_le (hk : k ≤ S.M) (μ w : ℝ) (E) : μ ^ 2 * w ^ 2 * nsq d k (μ⁻¹ • proj p (S.T.emb d k (oper S.lam S.g) E)) ≤
    5.5 * ∑ o ∈ range 2, ∑ a ∈ range (S.T.D k), S.ν k a ^ 2 * (w * E o a) ^ 2 := by
  grw [quad_nsq.smul, mul_mul_mul_comm, inv_pow, mul_inv_le_one,
    Train.nsq_emb (w := (S.ν k · ^ 2)) (H.ν k hk).1 (H.tame k hk) (by simp +contextual [H.ν k hk])]
  --> ⊢ 1 * (w ^ 2 * (5.5 * ∑ c ∈ range 2, ∑ a ∈ range (S.T.D k), S.ν k a ^ 2 * E c a ^ 2)) ≤ …
  · simp only [mul_pow, mul_left_comm _ (w ^ 2), ← mul_sum, one_mul, le_rfl]
  --> ⊢ 0 ≤ w ^ 2 * nsq d k ((proj p) ((S.T.emb d k (oper S.lam S.g)) E))
  · exact mul_nonneg (sq_nonneg _) (quad_nsq.1 _)

theorem sum_le {e : ℕ → Mat} (hj : j ≤ S.M) (h : ∀ o < 2, S.Small k j (e o)) (e0 : ∀ o a u, 0 ≤ e o a u) :
    ∑ x ∈ range 4, ∑ i ∈ range (S.size j x), 5.5 * ∑ o ∈ range 2, ∑ a ∈ range (S.T.D k), S.ν k a ^ 2 * e o a (S.pos j x i) ≤ 11 := by
  simp only [← mul_sum, sum_comm (s := range 4) (t := range 2), sum_comm (s := range 4) (t := range (S.T.D k)), sum_comm (s := range (S.size ..)),
    (H.bond j (by omega)).sum_eq]
  --> ⊢ 5.5 * ∑ x ∈ range 2, ∑ x_1 ∈ range (S.T.D k), S.ν k x_1 ^ 2 * ∑ u ∈ range (S.width j) with S.cls j u < 4, e x x_1 u ≤ 11
  grw [sum_le_sum fun o ho => le_trans ?_ (h o (mem_range.1 ho))]; /-> ⊢ 5.5 * ∑ i ∈ range 2, 1 ≤ 11 -/ · norm_num
  --> o : ℕ;  ho : o ∈ range 2
  --> ⊢ ∑ x ∈ range (S.T.D k), S.ν k x ^ 2 * ∑ u ∈ range (S.width j) with S.cls j u < 4, e o x u ≤ ∑ a ∈ range (S.T.D k), S.ν k a ^ 2 * ∑ u ∈ range (S.width j), e o a u
  exact sum_le_sum fun a _ => mul_le_mul_of_nonneg_left (sum_le_sum_of_subset_of_nonneg (filter_subset ..) fun _ _ _ => e0 ..) (sq_nonneg _)

theorem near {X Y : ℕ → Mat} {y : Cols} (hk : k ≤ S.M) (e : ∀ x < 4, ∀ i < S.size k x, y x i = S.cols d k Y x i)
    (h : ∀ o < 2, S.Small k k fun a u => (S.wX k u * (X o a u - Y o a u)) ^ 2) : S.Near d k y (S.cols d k X) := by
  refine (sum_le_sum fun x hx => sum_le_sum fun i hi => ?_).trans (H.sum_le hk h fun _ _ _ => sq_nonneg _)
  --> x : ℕ;  hx : x ∈ range 4;  i : ℕ;  hi : i ∈ range (S.size k x)
  --> ⊢ S.mul k x i ^ 2 * S.wX k (S.pos k x i) ^ 2 * nsq d k (y x i - S.cols d k X x i) ≤ 5.5 * ∑ o ∈ range 2, ∑ a ∈ range (S.T.D k), S.ν k a ^ 2 * (S.wX k (S.pos k x i) * (X o a (S.pos k x i) - Y o a (S.pos k x i))) ^ 2
  grw [e x (mem_range.1 hx) i (mem_range.1 hi), cols, cols, ← smul_sub, ← map_sub, ← map_sub, H.nsq_le hk]
  --> ⊢ 5.5 * ∑ o ∈ range 2, ∑ a ∈ range (S.T.D k), S.ν k a ^ 2 * (S.wX k (S.pos k x i) * ((fun x1 x2 => Y x1 x2 (S.pos k x i)) - fun x1 x2 => X x1 x2 (S.pos k x i)) o a) ^ 2 ≤ …
  simp [mul_pow, sub_sq_comm (X ..)]

theorem tail_le (hk : k < S.M) (y a) : ∑ m ∈ Ico (S.top k) (d + 1), S.T.lev k (oper S.lam S.g o k m) y a ^ 2 ≤
    (∑ n ∈ range (S.T.top k), |S.mix k o (S.top k) n * S.T.back k n y a|) ^ 2 := by
  obtain ⟨g0, -, t, -⟩ := H.site k hk
  --> g0 : 0 < S.g k;  t : S.T.top k ≤ S.top k
  have l0 := H.lam0 k hk
  --> l0 : 0 ≤ S.lam k
  grw [← sum_congr rfl fun _ _ => sq_abs _, sum_sq_le_sq_sum_of_nonneg fun _ _ => abs_nonneg _]
  --> ⊢ (∑ i ∈ Ico (S.top k) (d + 1), |S.T.lev k (oper S.lam S.g o k i) y a|) ^ 2 ≤ …
  gcongr
  --> ⊢ ∑ i ∈ Ico (S.top k) (d + 1), … ≤ ∑ n ∈ range (S.T.top k), …
  unfold Train.lev
  --> ⊢ ∑ i ∈ Ico (S.top k) (d + 1), |∑ n ∈ range (S.T.top k), oper S.lam S.g o k i n * S.T.back k n y a| ≤ …
  grw [abs_sum_le_sum_abs, sum_comm]
  --> ⊢ ∑ y_1 ∈ range (S.T.top k), ∑ x ∈ Ico (S.top k) (d + 1), |oper S.lam S.g o k x y_1 * S.T.back k y_1 y a| ≤ …
  simp only [abs_mul, ← sum_mul, sum_Ico_eq_sum_range]
  --> ⊢ ∑ x ∈ range (S.T.top k), (∑ k_1 ∈ range (d + 1 - S.top k), |oper S.lam S.g o k (S.top k + k_1) x|) * |S.T.back k x y a| ≤ ∑ x ∈ range (S.T.top k), |S.mix k o (S.top k) x| * |S.T.back k x y a|
  gcongr ∑ n ∈ _, ?_ * _ with n hn
  --> n : ℕ;  hn : n ∈ range (S.T.top k)
  --> ⊢ ∑ k_1 ∈ range (d + 1 - S.top k), |oper S.lam S.g o k (S.top k + k_1) n| ≤ |S.mix k o (S.top k) n|
  by_cases c : o = 0 <;> simp [oper, mix, hk, c, (le_add_right t).trans_lt' (mem_range.1 hn) |>.ne', abs_of_nonneg (Jet.G_nonneg l0 g0.le)]
  --> c : ¬o = 0
  --> ⊢ ∑ x ∈ range (d + 1 - S.top k), G (S.lam k) (S.g k) (S.g k) (S.top k + x) n ≤ |Jet.tailG (S.lam k) (S.g k) (S.g k * (↑n + 1) / (S.lam k * ↑(S.top k - n) + S.g k ^ 2)) (S.top k) n|
  exact (Jet.sum_G_le l0 g0.le (by positivity)).trans (le_abs_self _)

theorem err_join {X : ℕ → Mat} {Z} (hk : k < S.M) (h : ∀ o < 2, S.Small k (k + 1) (S.colErr k o (X o) (Z o))) :
    S.err d k (S.cols d (k + 1) X - S.join d k Z) ≤ S.β k * 11 := by
  obtain ⟨-, β0, -, -, w⟩ := H.site k hk
  --> β0 : 0 ≤ S.β k
  --> w : ∀ m < S.top k + 1, ∀ x < 4, ∀ i < S.size (k + 1) x, S.sens k m x i ≤ S.β k * (S.mul (k + 1) x i ^ 2 * min (S.W k m (S.pos (k + 1) x i) ^ 2) (S.wX (k + 1) (S.pos (k + 1) x i) ^ 2))
  obtain ⟨s, t⟩ := H.top_le hk
  --> s : S.T.top k ≤ S.top k;  t : S.top k ≤ d + 1
  grw [← H.sum_le hk h (by intros; unfold colErr; /-> ⊢ 0 ≤ ∑ m ∈ range (S.top k), (S.W k m u✝ * (Z o✝ m a✝ u✝ - S.T.lev k (S.mix k o✝ m) (fun x => X o✝ x u✝) a✝)) ^ 2 + (S.W k (S.top k) u✝ * ∑ n ∈ range (S.T.top k), |S.mix k o✝ (S.top k) n * S.T.back k n (fun x => X o✝ x u✝) a✝|) ^ 2 -/ positivity)]
  --> ⊢ … ≤ S.β k * ∑ x ∈ range 4, ∑ i ∈ range (S.size k.succ x), 5.5 * ∑ o ∈ range 2, ∑ a ∈ range (S.T.D k), S.ν k a ^ 2 * S.colErr k o (X o) (Z o) a (S.pos k.succ x i)
  simp only [mul_sum _ _ (S.β k)]
  --> ⊢ … ≤ ∑ x ∈ range 4, ∑ i ∈ range (S.size k.succ x), S.β k * (5.5 * …)
  refine sum_le_sum fun x hx => sum_le_sum fun i hi => ?_
  --> x : ℕ;  hx : x ∈ range 4;  i : ℕ;  hi : i ∈ range (S.size (k + 1) x)
  --> ⊢ S.cost d k x i ((S.cols d (k + 1) X - S.join d k Z) x i) ≤ …
  set v := S.pos (k + 1) x i
  --> ⊢ … ≤ S.β k * (5.5 * ∑ o ∈ range 2, ∑ a ∈ range (S.T.D k), S.ν k a ^ 2 * S.colErr k o (X o) (Z o) a v)
  trans ∑ n ∈ range (d + 1), S.β k * (5.5 * ∑ o ∈ range 2, ∑ a ∈ range (S.T.D k), S.ν k a ^ 2 *
    (S.W k (min n (S.top k)) v * (S.T.lev k (oper S.lam S.g o k n) (X o · v) a - if n < S.top k then Z o n a v else 0)) ^ 2)
  --> ⊢ … ≤ ∑ n ∈ range (d + 1), S.β k * (5.5 * ∑ o ∈ range 2, ∑ a ∈ range (S.T.D k), S.ν k a ^ 2 * (S.W k (min n (S.top k)) v * (S.T.lev k (oper S.lam S.g o k n) (fun x => X o x v) a - if n < S.top k then Z o n a v else 0)) ^ 2)
  · refine sum_le_sum fun n _ => (mul_le_mul_of_nonneg_right (w _ (by omega) x (mem_range.1 hx) i (mem_range.1 hi)) (quad_nsq.1 _)).trans ?_
    --> n : ℕ;  x✝ : n ∈ range (d + 1)
    --> ⊢ S.β k * (S.mul (k + 1) x i ^ 2 * min (S.W k (min n (S.top k)) (S.pos (k + 1) x i) ^ 2) (S.wX (k + 1) (S.pos (k + 1) x i) ^ 2)) * nsq d k ((sl n) …) ≤ …
    grw [← H.nsq_le (p := n + v / 16) hk.le (S.mul (k + 1) x i), min_le_left (_ ^ 2), mul_assoc]; swap; /-> ⊢ 0 ≤ nsq d k ((sl n) ((S.cols d (k + 1) X - S.join d k Z) x i)) -/ exact quad_nsq.1 _
    --> ⊢ S.β k * (S.mul (k + 1) x i ^ 2 * … ^ 2 * …) ≤ S.β k * (S.mul (k + 1) x i ^ 2 * S.W k (min n (S.top k)) v ^ 2 * nsq d k ((S.mul (k + 1) x i)⁻¹ • (proj (n + v / 16)) ((S.T.emb d k (oper S.lam S.g)) fun o a => … - …)))
    apply le_of_eq; congr 3
    --> ⊢ (sl n) … = (S.mul (k + 1) x i)⁻¹ • …
    by_cases c : n < S.top k <;> simp [cols, join, slice, c, sl_proj, Train.sl_emb (s.trans t), v]
    --> c : n < S.top k  ⊢ (long)
    rw [← smul_sub, ← map_sub, ← map_sub]; rfl
  --> ⊢ ∑ n ∈ range (d + 1), S.β k * (5.5 * ∑ o ∈ range 2, ∑ a ∈ range (S.T.D k), S.ν k a ^ 2 * (S.W k (min n (S.top k)) v * (S.T.lev k (oper S.lam S.g o k n) (fun x => X o x v) a - if n < S.top k then Z o n a v else 0)) ^ 2) ≤ …
  simp only [← mul_sum, sum_comm (s := range (d + 1))]
  --> ⊢ S.β k * (5.5 * ∑ x ∈ range 2, ∑ x_1 ∈ range (S.T.D k), S.ν k x_1 ^ 2 * ∑ i ∈ range (d + 1), (S.W k (min i (S.top k)) v * (S.T.lev k (oper S.lam S.g x k i) (fun x_2 => X x x_2 v) x_1 - if i < S.top k then Z x i x_1 v else 0)) ^ 2) ≤ …
  gcongr with o _ a
  --> o : ℕ;  a✝¹ : o ∈ range 2;  a : ℕ;  a✝ : a ∈ range (S.T.D k)
  --> ⊢ ∑ i ∈ range (d + 1), (S.W k (min i (S.top k)) v * (S.T.lev k (oper S.lam S.g o k i) (fun x => X o x v) a - if i < S.top k then Z o i a v else 0)) ^ 2 ≤ S.colErr k o (X o) (Z o) a v
  rw [← sum_range_add_sum_Ico _ t]
  --> ⊢ ∑ k_1 ∈ range (S.top k), (S.W k (min k_1 (S.top k)) v * (S.T.lev k (oper S.lam S.g o k k_1) (fun x => X o x v) a - if k_1 < S.top k then Z o k_1 a v else 0)) ^ 2 + ∑ k_1 ∈ Ico (S.top k) (d + 1), (S.W k (min k_1 (S.top k)) v * (S.T.lev k (oper S.lam S.g o k k_1) (fun x => X o x v) a - if k_1 < S.top k then Z o k_1 a v else 0)) ^ 2 ≤ S.colErr k o (X o) (Z o) a v
  refine add_le_add (sum_le_sum fun n hn => ?_) ?_
  --> n : ℕ;  hn : n ∈ range (S.top k)
  --> ⊢ (S.W k (min n (S.top k)) v * (S.T.lev k (oper S.lam S.g o k n) (fun x => X o x v) a - if n < S.top k then Z o n a v else 0)) ^ 2 ≤ (S.W k n v * (Z o n a v - S.T.lev k (S.mix k o n) (fun x => X o x v) a)) ^ 2
  · rw [mem_range] at hn; /-> hn : n < S.top k -/ simp [Train.lev, mix, hk, hn, hn.le, mul_pow, sub_sq_comm (Z ..)]
  --> ⊢ … ≤ (S.W k (S.top k) v * ∑ n ∈ range (S.T.top k), |S.mix k o (S.top k) n * S.T.back k n (fun x => X o x v) a|) ^ 2
  · grw [mul_pow, ← H.tail_le hk, mul_sum]
    --> ⊢ … ≤ ∑ i ∈ Ico (S.top k) (d + 1), S.W k (S.top k) v ^ 2 * S.T.lev k (oper S.lam S.g o k i) (fun x => X o x v) a ^ 2
    exact sum_le_sum fun n hn => by simp [(mem_Ico.1 hn).1, (mem_Ico.1 hn).1.not_gt, mul_pow]

theorem start_eq (hx : x < 2) (hp : p < 3) : S.cols d S.M S.start (x + 2) p =
    proj p (∑ o ∈ range 2, act d (oper S.lam S.g o) S.M (∑ n ∈ range 3, S.trial.mix o (x + 2) p n • S.ψ n)) := by
  obtain ⟨-, t, N, -, D, w⟩ := H.jet
  --> t : S.T.top S.M = 3;  N : S.P.N S.M = 4;  D : 0 < S.T.D (S.M + 1)
  --> w : ∀ m < 8, (S.jet m / 16 + m) % 2 = 0 ∧ 32 * S.wX S.M (S.jet m) ^ 2 ≤ S.W S.M m 0 ^ 2
  have P (m) (hm : m < 8) := (H.bond S.M (by omega)).1 (m / 4 + 2) (by omega) (m % 4) (by simp [Auto.size, N]; /-> m : ℕ;  hm : m < 8  ⊢ m % 4 < 4 -/ omega)
  --> P : ∀ m < 8, S.pos S.M (m / 4 + 2) (m % 4) < S.width S.M ∧ S.cls S.M (S.pos S.M (m / 4 + 2) (m % 4)) = m / 4 + 2 ∧ S.idx S.M (S.pos S.M (m / 4 + 2) (m % 4)) = m % 4 ∧ (S.pos S.M (m / 4 + 2) (m % 4) / 16 + S.par S.M 0 (m / 4 + 2) (m % 4)) % 2 = 0 ∧ S.mul S.M (m / 4 + 2) (m % 4) ≠ 0
  obtain ⟨m, hm, rfl, rfl⟩ : ∃ m < 8, m / 4 = x ∧ m % 4 = p := ⟨4 * x + p, by omega⟩
  --> ⊢ S.cols d S.M S.start (m / 4 + 2) (m % 4) = (proj (m % 4)) (∑ o ∈ range 2, (act d (oper S.lam S.g o) S.M) (∑ n ∈ range 3, S.trial.mix o (m / 4 + 2) (m % 4) n • S.ψ n))
  have e (o) : (S.start o · (S.jet m)) = ∑ n ∈ range 3, S.mix S.M o m n • (S.T.A S.M n · 0) := funext fun a => by
    --> o a : ℕ  ⊢ S.start o a (S.jet m) = (∑ n ∈ range 3, S.mix S.M o m n • fun x => S.T.A S.M n x 0) a
    refine (sum_eq_single_of_mem m (mem_range.2 hm) fun n hn c => if_neg fun e => ?_).trans (by simp [Train.lev, Train.back, t, D])
    --> n : ℕ;  hn : n ∈ range 8;  c : n ≠ m;  e : S.jet m = S.jet n  ⊢ False
    have := P m hm; have := P n (mem_range.1 hn); simp only [jet] at e; rw [← e] at this; omega
  rw [cols, ← jet, proj_congr (p' := m % 4) (by have := (w m hm).1; omega), inv_smul_eq_iff₀ (P m hm).2.2.2.2]
  --> ⊢ (proj (m % 4)) ((S.T.emb d S.M (oper S.lam S.g)) fun x1 x2 => S.start x1 x2 (S.jet m)) = S.mul S.M (m / 4 + 2) (m % 4) • …
  simp [Train.emb, e, mix, hm, hp, ψ, smul_sum, mul_smul]

theorem sketch {X : Draw → ℕ → ℕ → Mat} {Z : Draw → ℕ → ℕ → ℕ → Mat} {P : Draw → Prop} (hS : S.Sure p R K)
    (past : ∀ k < S.M, Past (S.first k) (Z · · k)) (hP : 1 / 10 ^ 9 < law.real {ω | P ω})
    (h : ∀ ω, P ω → (∀ r < R, ∀ o < 2, S.Run (part ω r) o (X (part ω r) o) (Z (part ω r) o)) ∧ ∑ r ∈ range R, S.score (X (part ω r) · 0) ≤ R * S.τ) :
    S.Y d S.M (S.cols d S.M S.start 2) + S.Y d S.M (S.cols d S.M S.start 3) ≤
      K * (∑ k ∈ range S.M, 44 * S.β k + 1.01 * S.τ) * ∏ k ∈ range S.M, (1 + S.σ k 0) := by
  let y (ω k) := if k < S.M then S.next ω k (S.join d k (Z ω · k)) else S.cols d S.M S.start
  have near {ω k} (h : ∀ o < 2, S.Run ω o (X ω o) (Z ω o)) (hk : k ≤ S.M) : S.Near d k (y ω k) (S.cols d k (X ω · k)) := by
    obtain rfl | c := hk.eq_or_lt
    --> hk : S.M ≤ S.M  ⊢ S.Near d S.M (y ω S.M) (S.cols d S.M fun x => X ω x S.M)
    · exact H.near hk (by simp [y]) fun o ho => (h o ho).jet H.toChecks
    --> c : k < S.M
    · exact H.near hk (fun x hx i hi => by simpa [y, c] using H.next_join c _ hx hi) fun o ho => by simpa [wX, c] using ((h o ho).2 k hk).2
  refine H.toOk.sketch (y := y) hS H.big (fun k hk => mul_nonneg (by simp) (H.site k hk).2.1) (fun _ => if_neg (lt_irrefl _)) (fun _ c _ => if_pos c)
    (fun k hk _ _ a => congrArg _ (past k hk a)) (by simp +contextual [join, Nat.not_lt.2]) hP fun ω g => ?_
  --> ω : Draw;  g : P ω
  --> ⊢ (∀ r < R, ∀ k < S.M, S.err d k (y (part ω r) (k + 1) - S.join d k fun x => Z (part ω r) x k) ≤ 44 * S.β k) ∧ ∑ r ∈ range R, S.last d (y (part ω r) 0) ≤ ↑R * (1.01 * S.τ)
  obtain ⟨run, sum⟩ := h ω g
  --> run : ∀ r < R, ∀ o < 2, S.Run (part ω r) o (X (part ω r) o) (Z (part ω r) o)
  --> sum : (∑ r ∈ range R, S.score fun x => X (part ω r) x 0) ≤ ↑R * S.τ
  refine ⟨fun r hr k hk => ?_, ?_⟩
  --> r : ℕ;  hr : r < R;  k : ℕ;  hk : k < S.M
  --> ⊢ S.err d k (y (part ω r) (k + 1) - S.join d k fun x => Z (part ω r) x k) ≤ 44 * S.β k
  · obtain ⟨-, β0, -, -, w⟩ := H.site k hk
    --> β0 : 0 ≤ S.β k
    --> w : ∀ m < S.top k + 1, ∀ x < 4, ∀ i < S.size (k + 1) x, S.sens k m x i ≤ S.β k * (S.mul (k + 1) x i ^ 2 * min (S.W k m (S.pos (k + 1) x i) ^ 2) (S.wX (k + 1) (S.pos (k + 1) x i) ^ 2))
    have a := H.err_join hk fun o ho => ((run r hr o ho).2 k hk.le).1
    --> a : S.err d k ((S.cols d (k + 1) fun o => X (part ω r) o (k + 1)) - S.join d k fun o => Z (part ω r) o k) ≤ S.β k * 11
    have b := mul_le_mul_of_nonneg_left (near (run r hr) hk) β0
    --> b : S.β k * ∑ x ∈ range 4, ∑ i ∈ range (S.size k.succ x), S.mul k.succ x i ^ 2 * S.wX k.succ (S.pos k.succ x i) ^ 2 * nsq d k.succ (y (part ω r) k.succ x i - S.cols d k.succ (fun x => X (part ω r) x k.succ) x i) ≤ S.β k * 11
    refine le_trans ?_ ((mul_le_mul_of_nonneg_left (add_le_add a b) zero_le_two).trans_eq (by ring))
    --> ⊢ … ≤ 2 * (S.err d k ((S.cols d (k + 1) fun o => X (part ω r) o (k + 1)) - S.join d k fun o => Z (part ω r) o k) + S.β k * ∑ x ∈ range 4, ∑ i ∈ range (S.size k.succ x), S.mul k.succ x i ^ 2 * S.wX k.succ (S.pos k.succ x i) ^ 2 * nsq d k.succ (y (part ω r) k.succ x i - S.cols d k.succ (fun x => X (part ω r) x k.succ) x i))
    simp only [Auto.err, mul_sum, ← sum_add_distrib, Pi.sub_apply]
    --> ⊢ ∑ x ∈ range 4, ∑ x_1 ∈ range (S.size (k + 1) x), S.cost d k x x_1 (y (part ω r) (k + 1) x x_1 - S.join d k (fun x => Z (part ω r) x k) x x_1) ≤ ∑ x ∈ range 4, ∑ i ∈ range (S.size (k + 1) x), 2 * (S.cost d k x i (S.cols d (k + 1) (fun o => X (part ω r) o (k + 1)) x i - S.join d k (fun x => Z (part ω r) x k) x i) + S.β k * (… * …))
    gcongr with x hx i hi
    --> x : ℕ;  hx : x ∈ range 4;  i : ℕ;  hi : i ∈ range (S.size (k + 1) x)
    --> ⊢ S.cost d k x i (y (part ω r) (k + 1) x i - …) ≤ 2 * (S.cost d k x i (S.cols d (k + 1) (fun o => X (part ω r) o (k + 1)) x i - S.join d k (fun x => Z (part ω r) x k) x i) + …)
    rw [mem_range] at hx hi
    --> hx : x < 4;  hi : i < S.size (k + 1) x
    grw [(H.quad_err hk hi).young one_pos, sub_sub_sub_cancel_right, div_one, one_add_one_eq_two, ← mul_add]
    --> ⊢ 2 * (S.cost d k x i (?h.b - …) + S.cost d k x i (y (part ω r) (k + 1) x i - ?h.b)) ≤ …
    gcongr _ * (_ + ?_)
    --> ⊢ S.cost d k x i (y (part ω r) (k + 1) x i - …) ≤ …
    rw [nsq_succ, ← mul_assoc, mul_sum]
    --> ⊢ … ≤ ∑ i_1 ∈ range (d + 1), S.β k * (S.mul k.succ x i ^ 2 * S.wX k.succ (S.pos k.succ x i) ^ 2) * nsq d k ((sl i_1) …)
    exact sum_le_sum fun n _ => mul_le_mul_of_nonneg_right (by grw [w _ (by omega) x hx i hi, min_le_right (_ ^ 2)]) (quad_nsq.1 _)
  --> ⊢ ∑ r ∈ range R, S.last d (y (part ω r) 0) ≤ ↑R * (1.01 * S.τ)
  obtain ⟨τ0, D0, w⟩ := H.last
  --> τ0 : 0 ≤ S.τ;  D0 : 0 < S.T.D 0
  --> w : ∀ x < 4, ∀ i < S.size 0 x, S.cap 0 x i ≤ S.τ / 450000 * (S.mul 0 x i ^ 2 * S.wX 0 (S.pos 0 x i) ^ 2)
  trans ∑ r ∈ range R, (1.005 * S.score (X (part ω r) · 0) + 201 * (S.τ / 450000 * 11))
  --> ⊢ … ≤ ∑ r ∈ range R, ((1.005 * S.score fun x => X (part ω r) x 0) + 201 * (S.τ / 450000 * 11))
  · gcongr with r hr
    --> r : ℕ;  hr : r ∈ range R
    --> ⊢ S.last d (y (part ω r) 0) ≤ (1.005 * S.score fun x => X (part ω r) x 0) + 201 * (S.τ / 450000 * 11)
    grw [← show _ ≤ (11 : ℝ) from near (run r (mem_range.1 hr)) (Nat.zero_le _)]
    --> ⊢ S.last d (y (part ω r) 0) ≤ … + 201 * (S.τ / 450000 * ∑ x ∈ range 4, ∑ i ∈ range (S.size 0 x), S.mul 0 x i ^ 2 * S.wX 0 (S.pos 0 x i) ^ 2 * nsq d 0 (y (part ω r) 0 x i - S.cols d 0 (fun x => X (part ω r) x 0) x i))
    simp only [Auto.last, score, mul_sum, ← sum_add_distrib]
    gcongr with x hx i hi
    --> x : ℕ;  hx : x ∈ range 4;  i : ℕ;  hi : i ∈ range (S.size 0 x)
    --> ⊢ S.cap 0 x i * nsq d 0 (y (part ω r) 0 x i) ≤ 1.005 * (S.cap 0 x i * ((if S.pos 0 x i / 16 % 2 = 0 then ∑ x_1 ∈ range 2, X (part ω r) x_1 0 0 (S.pos 0 x i) else 0) / S.mul 0 x i) ^ 2) + 201 * (S.τ / 450000 * (… * …))
    rw [mem_range] at hx hi
    --> hx : x < 4;  hi : i < S.size 0 x
    grw [(quad_nsq.mul (H.cap_nonneg (Nat.zero_le _) (.inr hi))).young (a := 0.005) (by norm_num) _ (S.cols d 0 (X (part ω r) · 0) x i),
      ← mul_assoc (S.τ / _), ← mul_le_mul_of_nonneg_right (w x hx i hi) (quad_nsq.1 _)]
    --> ⊢ (1 + 5e-3) * (S.cap 0 x i * nsq d 0 (S.cols d 0 (fun x => X (part ω r) x 0) x i)) + (1 + 1 / 5e-3) * (S.cap 0 x i * …) ≤ 1.005 * (S.cap 0 x i * ((if S.pos 0 x i / 16 % 2 = 0 then ∑ x_1 ∈ range 2, X (part ω r) x_1 0 0 (S.pos 0 x i) else 0) / S.mul 0 x i) ^ 2) + 201 * (S.cap 0 x i * nsq d 0 (y (part ω r) 0 x i - S.cols d 0 (fun x => X (part ω r) x 0) x i))
    refine (congrArg₂ _ (congrArg₂ _ (by norm_num) ?_) (by norm_num)).le
    --> ⊢ S.cap 0 x i * … = S.cap 0 x i * …
    rw [nsq, dot_zero, ← sq]
    --> ⊢ S.cap 0 x i * (vac 0) … ^ 2 = …
    simp [cols, vac_proj, Train.emb, Train.lift_apply, Train.vac_basis, D0, div_eq_inv_mul]
  --> ⊢ ∑ r ∈ range R, ((1.005 * S.score fun x => X (part ω r) x 0) + 201 * (S.τ / 450000 * 11)) ≤ ↑R * (1.01 * S.τ)
  · simp [sum_add_distrib, ← mul_sum]; /-> ⊢ (1.005 * ∑ i ∈ range R, S.score fun x => X (part ω i) x 0) + ↑R * (201 * (S.τ / 450000 * 11)) ≤ ↑R * (1.01 * S.τ) -/ linarith only [sum, mul_nonneg R.cast_nonneg τ0]

end Ready
end Sweep

end

end Gen2
end

section -- Prior.Tiny
/-! Gen1/Main.lean for the small certificate, which must come right after the first two assertions. -/
namespace Tiny
open Finset Filter Topology Ising Fock Numerics

noncomputable section

def model (q : ℕ) : Model := ⟨t1modeS, t1gg, t1sh q, t1bb q, t1FF q⟩

def flow (q : ℕ) : Fock.Flow := ⟨t1fD q, t1chiB, t1fl q 0, t1fl q 1, t1fl q 2, t1fl q 3, t1fl q 4, t1fl q 5, t1fl q 6, t1fl q 7, t1fl q 8, t1fl q 9,
  t1fl q 10, t1fl q 11, t1nodeM q, t1fs q 0, t1fs q 1, t1fs q 2⟩

def mps (q : ℕ) : Mps := ⟨t1top, fun k => t1cnt (t1slot q k) k, fun k n b a => t1val (t1off (t1col (t1slot q k) k n b) + a)⟩

def oper (q o k : ℕ) : ℕ → ℕ → ℝ := G (t1mu o k) (t1al q o k) (t1al q o k)

def psi (q o k : ℕ) : Vec := ∑ a ∈ range (t1dim k), t1vec (t1M - k) q o a • (mps q).E (oper q o) k a

theorem sum_short (n : ℕ) (f : ℕ → ℕ → ℝ) :
    ∑ i ∈ range ((n + 6) / 7), ∑ j ∈ range 7, (if 7 * i + j < n then f i j else 0) = ∑ i ∈ range n, f (i / 7) (i % 7) := by
  rw [← sum_product', ← sum_filter]
  --> ⊢ ∑ a ∈ range ((n + 6) / 7) ×ˢ range 7 with 7 * a.1 + a.2 < n, f a.1 a.2 = ∑ i ∈ range n, f (i / 7) (i % 7)
  apply sum_nbij' (fun x => 7 * x.1 + x.2) fun i => (i / 7, i % 7) <;> simp <;> grind

theorem gram_succ (q c : ℕ) : ∀ k < t1M, t1Gram q c (k + 1) = (mps q).next k (t1kk (t1slot q k) (c % 3) (t1snd c) k) (t1Gram q c k) := by
  intro k hk
  --> k : ℕ;  hk : k < t1M
  funext a b
  --> a b : ℕ
  --> ⊢ t1Gram q c (k + 1) a b = (mps q).next k (t1kk (t1slot q k) (c % 3) (t1snd c) k) (t1Gram q c k) a b
  have e (j) (h : j ≤ k) : t1slot (t1slot q k) j = t1slot q j := by unfold t1slot; /-> ⊢ (if j < t1nJ then 0 else if k < t1nJ then 0 else q) = if j < t1nJ then 0 else q -/ split_ifs <;> omega
  simp [↓sum_short, Nat.div_add_mod, t1Gram, mul_add, t1stage.eq_1 (3 * k + _), Nat.mul_add_div, e, t1ker, Mps.next, mps]

theorem hasDot_psi (q c k : ℕ) (hk : k ≤ t1M) : HasDot k (psi q (c % 3) k) (psi q (t1snd c) k) (t1ip q c k) := by
  refine .sum (fun a _ b _ => (mps q).hasDot_E (fun k n m => ?_) (fun _ _ => t1stage.eq_1 ..) (gram_succ q c) hk a b) _ _
  --> hk : k✝ ≤ t1M;  a : ℕ;  x✝¹ : a ∈ range (t1dim k✝);  b : ℕ;  x✝ : b ∈ range (t1dim k✝);  n m : ℕ
  --> ⊢ HasSum (fun l => oper q (c % 3) k l n * oper q (t1snd c) k l m) (t1kk (t1slot q k) (c % 3) (t1snd c) k n m)
  have (o : ℕ) : t1al (t1slot q k) o k = t1al q o k := by by_cases h : k < t1nJ <;> simp [t1al, t1sh, t1slot, h]
  simp only [t1kk, this, oper, G_comm _ _ _ _ n]
  --> ⊢ HasSum (fun l => G (t1mu (c % 3) k) (t1al q (c % 3) k) (t1al q (c % 3) k) n l * G (t1mu (t1snd c) k) (t1al q (t1snd c) k) (t1al q (t1snd c) k) l m) (Real.exp (t1al q (c % 3) k * t1al q (t1snd c) k) * t1GG (t1mu (c % 3) k * t1mu (t1snd c) k) (t1al q (c % 3) k + t1mu (c % 3) k * t1al q (t1snd c) k) (t1al q (t1snd c) k + t1mu (t1snd c) k * t1al q (c % 3) k) n m)
  exact hasSum_G ..

theorem tower_psi {q : ℕ} (h : ∀ k < t1M, ∀ b < t1dim (k + 1), ∀ n < t1top k, t1cnt (t1slot q k) k n b ≤ t1dim k) (o : ℕ) :
    Tower t1M (psi q o) := (mps q).tower (v := fun k => t1vec (t1M - k) q o) h fun k hk => by
  --> ⊢ t1vec (t1M - k) q o = (mps q).prev k (t1dim (k + 1)) (oper q o k 0) (t1vec (t1M - (k + 1)) q o)
  funext a
  --> a : ℕ
  --> ⊢ t1vec (t1M - k) q o a = (mps q).prev k (t1dim (k + 1)) (oper q o k 0) (t1vec (t1M - (k + 1)) q o) a
  rw [t1vec, if_neg (by omega), Nat.sub_sub_self hk.le]
  --> ⊢ (∑ b7 ∈ range ((t1dim (k + 1) + 6) / 7), ∑ b ∈ range 7, if 7 * b7 + b < t1dim (k + 1) then t1vec (t1M - k - 1) q o (7 * b7 + b) * ∑ n7 ∈ range ((t1top k + 6) / 7), ∑ n ∈ range 7, if 7 * n7 + n < t1top k then t1row q o k (7 * n7 + n) * if a < t1cnt (t1slot q k) k (7 * n7 + n) (7 * b7 + b) then t1val (t1off (t1col (t1slot q k) k (7 * n7 + n) (7 * b7 + b)) + a) else 0 else 0 else 0) = …
  simp -failIfUnchanged only [sum_short, Nat.div_add_mod]; /-> ⊢ (∑ x ∈ range (t1dim (k + 1)), t1vec (t1M - k - 1) q o x * ∑ x_1 ∈ range (t1top k), t1row q o k x_1 * if a < t1cnt (t1slot q k) k x_1 x then t1val (t1off (t1col (t1slot q k) k x_1 x) + a) else 0) = … -/ rfl

theorem node {q : ℕ} (C : (flow q).Cert (model q) t1M) (T : ∀ o, Tower t1M (psi q o))
    (h : (flow q).Fits t1M (t1ip q 0) (t1rr q) (t1tp q) (t1tm q) (t1fs q 3) (t1fs q 4)) : pres (Jsum (range t1M) t1modeW t1modeS) (t1hh q) ∈
      Set.Icc (Real.log (1 - t1fs q 4) - (model q).const t1M) (t1fs q 3 - (model q).const t1M) := by
  have e (σ : Bool) : ∀ᶠ d in atTop, act d ((model q).W σ) t1M (psi q 0 t1M) = psi q (if σ then 1 else 2) t1M := by
    rw [show (model q).W σ = oper q (if σ then 1 else 2) by cases σ <;> rfl]
    --> ⊢ ∀ᶠ (d : ℕ) in atTop, (act d (oper q (if σ = true then 1 else 2)) t1M) (psi q 0 t1M) = …
    filter_upwards [(mps q).act_E (oper q (if σ then 1 else 2)) t1M] with d h
    --> d : ℕ
    --> h : ∀ (b : ℕ), (act d (oper q (if σ = true then 1 else 2)) t1M) ((mps q).E (fun x => G 1 0 0) t1M b) = (mps q).E (oper q (if σ = true then 1 else 2)) t1M b
    have (o a : ℕ) : t1vec 0 q o a = t1nodeS q := by rw [t1vec, if_pos rfl]
    simp only [psi, map_sum, map_smul, ← h, Nat.sub_self, this]; /-> ⊢ ∑ x ∈ range (t1dim t1M), t1nodeS q • … ((mps q).E (oper q 0) t1M x) = ∑ x ∈ range (t1dim t1M), t1nodeS q • (act d (oper q (if σ = true then 1 else 2)) t1M) ((mps q).E (fun x => G 1 0 0) t1M x) -/ rfl
  have H := hasDot_psi q
  --> H : ∀ (c k : ℕ), k ≤ t1M → HasDot k (psi q (c % 3) k) (psi q (t1snd c) k) (t1ip q c k)
  have := C.P_mem (r := fun k => ∑ o ∈ range 3, t1coef q o • psi q o k) (T 0) (fun k hk => by simp [T _ k hk]) ?_ (H 0)
    (fun k hk => (tendsto_finsetSum _ fun c _ => (H c k hk).const_mul _).congr fun d => ?_)
    (((H 3 t1M le_rfl).const_mul _).congr' ((e true).mono fun d h => ?_))
    (((H 5 t1M le_rfl).symm.const_mul _).congr' ((e false).mono fun d h => ?_)) h
  --> this : (model q).P t1M ∈ Set.Icc (Real.log (1 - t1fs q 4)) (t1fs q 3)
  · rwa [Model.P, show (model q).field t1M = t1hh q from add_sub_cancel_right _ _, Set.add_mem_Icc_iff_left] at this
  --> ⊢ ∀ᶠ (d : ℕ) in atTop, psi q 0 t1M - (model q).T d t1M (psi q 0 t1M) = ∑ o ∈ range 3, t1coef q o • psi q o t1M
  · filter_upwards [e true, e false] with d a b
    --> d : ℕ;  a : (act d ((model q).W true) t1M) (psi q 0 t1M) = psi q (if true = true then 1 else 2) t1M
    --> b : (act d ((model q).W false) t1M) (psi q 0 t1M) = psi q (if false = true then 1 else 2) t1M
    simp only [Model.T, Fintype.sum_bool, a, b]
    --> ⊢ psi q 0 t1M - ((model q).c true • psi q (if True then 1 else 2) t1M + (model q).c false • psi q (if false = true then 1 else 2) t1M) = …
    simp [sum_range_succ, t1coef, Model.c, model, sg]; /-> ⊢ psi q 0 t1M - (Real.exp (t1bb q - t1FF q) • psi q 1 t1M + Real.exp (-t1bb q - t1FF q) • psi q 2 t1M) = psi q 0 t1M + -(Real.exp (t1bb q - t1FF q) • psi q 1 t1M) + -(Real.exp (-t1bb q - t1FF q) • psi q 2 t1M) -/ abel
  --> k : ℕ;  hk : k ≤ t1M;  d : ℕ
  --> ⊢ ∑ c ∈ range 6, ↑(1 + c / 3) * t1coef q (c % 3) * t1coef q (t1snd c) * ((dot d k) (psi q (c % 3) k)) (psi q (t1snd c) k) = ((dot d k) (∑ o ∈ range 3, t1coef q o • psi q o k)) (∑ o ∈ range 3, t1coef q o • psi q o k)
  · simp [sum_range_succ, t1snd, dot_comm (psi q 0 k), dot_comm (psi q 1 k) (psi q 2 k)]; ring
  --> d : ℕ;  h : (act d ((model q).W true) t1M) (psi q 0 t1M) = psi q (if true = true then 1 else 2) t1M
  --> ⊢ -t1coef q 1 * ((dot d t1M) (psi q (3 % 3) t1M)) (psi q (t1snd 3) t1M) = (fun x => (((model q).S true x t1M) (psi q 0 t1M)) (psi q 0 t1M)) d
  all_goals simp [Model.S, h]; simp [t1coef, t1snd, Model.c, model, sg]

theorem bounds (F : Facts) : value ≤ t1UPPER ∧
    pres (Jsum (range t1M) t1modeW t1modeS) 0 ∈ Set.Icc (Real.log (1 - t1fs t1nK 4) - (model t1nK).const t1M) (t1fs t1nK 3 - (model t1nK).const t1M) := by
  obtain ⟨D, hχ, C, fits, T, t1hh, ⟨r0, r1⟩, -, ⟨u0, u1⟩, -⟩ := F.2.2
  --> hχ : ∀ j < t1M, 0 < t1chiB j ∧ 1.001 ≤ t1chiB j * (1 - 2.002 * (∑ k ∈ range (j + 1), t1nu k - ∑ n ∈ range 30, t1fJ (j + 1) n ^ 2 / (1 + t1fJ (j + 1) n)))
  --> T : ∀ q < t1nK + 1, ∀ k < t1M, ∀ b < t1dim (k + 1), ∀ n < t1top k, t1cnt (t1slot q k) k n b ≤ t1dim k
  --> t1hh : ∀ k < t1nK, 0 < Numerics.t1hh k ∧ ∀ j < k, Numerics.t1hh j ≠ Numerics.t1hh k
  --> r0 : 0 ≤ t1root 0 0;  r1 : t1root 1 0 ≤ -4445;  u0 : t1chiBound 1 (-1) + t1dDelta ≤ t1UPPER
  --> u1 : t1chiBound 1 (-1) ≤ 8.03
  replace D : Disc t1M t1modeW t1modeS t1dDelta := DiscCert.disc (p := t1dp) (a := t1da) (par := t1dpar) (num := t1dnum) D
  have O (q) : (model q).Ok t1M := ⟨D.modes, D.good.weak⟩
  have N (q hq) := node ⟨O q, (O q).chi_le hχ, C q hq⟩ (tower_psi (T q hq)) (fits q hq)
  --> N : ∀ q < t1nK + 1, pres (Jsum (range t1M) t1modeW t1modeS) (Numerics.t1hh q) ∈ Set.Icc (Real.log (1 - t1fs q 4) - (model q).const t1M) (t1fs q 3 - (model q).const t1M)
  have b : _ → _ → _ ≤ t1chiBound 1 (-1) := le_padeBound (q := t1root 1) (s := -1) D.good rfl (if_pos rfl) t1hh N
  --> b : 0 ≤ -1 * t1root 1 0 → 0 ≤ -1 * (4445 + t1root 1 0) → -(-1 * chi (Jsum (range t1M) t1modeW t1modeS)) ≤ t1chiBound 1 (-1)
  exact ⟨(D.upper _ (by linarith only [b (by linarith only [r1]) (by linarith only [r1])]) u1).trans u0, N t1nK (lt_add_one _)⟩

end

end Tiny
end

section -- Prior.Gauss
/-! Two ways to bound a sum over spins by a maximum over real numbers: `cosh_le` for one spin, `SubGauss.sum_le` for many. -/
namespace Smooth
open Finset Real MeasureTheory

noncomputable section

def cost (F : ℝ) : ℝ := log ((exp F + exp (-F)) / 2) - F * ((exp F - exp (-F)) / (exp F + exp (-F))) / 2

theorem cosh_le {F p : ℝ} (F0 : 0 < F) (p0 : 0 < p) (h : p * ((exp F - exp (-F)) / (exp F + exp (-F))) ≤ F) (x : ℝ) :
    cosh x ≤ exp (cost F + x ^ 2 / p / 2) := by
  rw [← tanh_eq, tanh_eq_sinh_div_cosh] at h
  --> h : p * (sinh F / cosh F) ≤ F
  have D (x : ℝ) : HasDerivAt (fun x => sinh x / cosh x) (1 / cosh x ^ 2) x := by
    simpa [← sq] using (hasDerivAt_sinh x).fun_div (hasDerivAt_cosh x) (cosh_pos x).ne'
  have C : ConcaveOn ℝ (Set.Ici 0) fun x => sinh x / cosh x := by
    refine AntitoneOn.concaveOn_of_deriv (convex_Ici 0) (fun x _ => (D x).continuousAt.continuousWithinAt)
      (fun x _ => (D x).differentiableAt.differentiableWithinAt) fun x hx y _ e => ?_
    --> hx : x ∈ interior (Set.Ici 0);  y : ℝ;  x✝ : y ∈ interior (Set.Ici 0);  e : x ≤ y
    --> ⊢ deriv (fun x => sinh x / cosh x) y ≤ deriv (fun x => sinh x / cosh x) x
    grw [(D x).deriv, (D y).deriv, ← cosh_le_cosh.2 (abs_le_abs_of_nonneg (interior_subset hx) e)]
  have A {x y : ℝ} (hx : 0 < x) (e : x ≤ y) : sinh y / cosh y / y ≤ sinh x / cosh x / x := by
    simpa [slope_def_field] using C.slope_anti Set.self_mem_Ici ⟨hx.le, hx.ne'⟩ ⟨hx.le.trans e, (hx.trans_le e).ne'⟩ e
  set m := sinh F / cosh F
  have D (x : ℝ) : HasDerivAt (fun x => log (cosh x) - m / F / 2 * x ^ 2) (sinh x / cosh x - m / F * x) x :=
    (((hasDerivAt_cosh x).log (cosh_pos x).ne').sub ((hasDerivAt_pow 2 x).const_mul _)).congr_deriv (by ring)
  have mv {a b : ℝ} (e : a < b) := exists_hasDerivAt_eq_slope _ _ e (fun x _ => (D x).continuousAt.continuousWithinAt) fun x _ => D x
  --> mv : ∀ {a b : ℝ}, a < b → ∃ c ∈ Set.Ioo a b, sinh c / cosh c - m / F * c = (log (cosh b) - m / F / 2 * b ^ 2 - (log (cosh a) - m / F / 2 * a ^ 2)) / (b - a)
  have : log (cosh |x|) - m / F / 2 * |x| ^ 2 ≤ log (cosh F) - m / F / 2 * F ^ 2 := by
    obtain e | e | e := lt_trichotomy |x| F
    --> e : |x| < F
    · obtain ⟨y, ⟨a, b⟩, c⟩ := mv e
      --> y : ℝ
      --> c : sinh y / cosh y - m / F * y = (log (cosh F) - m / F / 2 * F ^ 2 - (log (cosh |x|) - m / F / 2 * |x| ^ 2)) / (F - |x|)
      --> a : |x| < y;  b : y < F
      have y0 := (abs_nonneg x).trans_lt a
      --> y0 : 0 < y
      have := A y0 b.le
      --> this : sinh F / cosh F / F ≤ sinh y / cosh y / y
      rw [le_div_iff₀ y0, ← sub_nonneg, c, le_div_iff₀ (sub_pos.2 e)] at this
      --> this : 0 * (F - |x|) ≤ log (cosh F) - m / F / 2 * F ^ 2 - (log (cosh |x|) - m / F / 2 * |x| ^ 2)
      linarith
    --> e : |x| = F
    · rw [e]
    --> e : F < |x|
    · obtain ⟨y, ⟨a, b⟩, c⟩ := mv e
      --> y : ℝ
      --> c : sinh y / cosh y - m / F * y = (log (cosh |x|) - m / F / 2 * |x| ^ 2 - (log (cosh F) - m / F / 2 * F ^ 2)) / (|x| - F)
      --> a : F < y;  b : y < |x|
      have := A F0 a.le
      --> this : sinh y / cosh y / y ≤ sinh F / cosh F / F
      rw [div_le_iff₀ (F0.trans a), ← sub_nonpos, c, div_le_iff₀ (sub_pos.2 e)] at this
      --> this : log (cosh |x|) - m / F / 2 * |x| ^ 2 - (log (cosh F) - m / F / 2 * F ^ 2) ≤ 0 * (|x| - F)
      linarith
  rw [cosh_abs, sq_abs, show m / F / 2 * F ^ 2 = F * m / 2 by field_simp] at this
  --> this : log (cosh x) - m / F / 2 * x ^ 2 ≤ log (cosh F) - F * m / 2
  rw [← log_le_iff_le_exp (cosh_pos x), cost, ← cosh_eq, ← tanh_eq, tanh_eq_sinh_div_cosh]
  --> ⊢ log (cosh x) ≤ log (cosh F) - F * (sinh F / cosh F) / 2 + x ^ 2 / p / 2
  have e : m / F ≤ 1 / p := by rwa [div_le_div_iff₀ F0 p0, one_mul, mul_comm]
  linear_combination this + x ^ 2 / 2 * e

variable {V ι J : Type} [AddCommGroup V] [Module ℝ V] [FiniteDimensional ℝ V] [Fintype ι]

structure SubGauss (σ : ι → V) (E : LinearMap.BilinForm ℝ V) (c : ℝ) : Prop where
  symm : ∀ x y, E x y = E y x
  pos : ∀ x, x ≠ 0 → 0 < E x x
  le : ∀ m, ∑ s, exp (-E (σ s - m) (σ s - m) / 2) ≤ exp c

variable {σ : ι → V} {E : LinearMap.BilinForm ℝ V} {c t r B : ℝ}

theorem SubGauss.riesz (H : SubGauss σ E c) (f : V →ₗ[ℝ] ℝ) : ∃ k, E k = f :=
  (E.toDual (.ofSeparatingLeft fun x h => by_contra fun e => (H.pos x e).ne' (h x))).surjective f

theorem SubGauss.sub (H : SubGauss σ E c) (κ : V →ₗ[ℝ] ℝ) (t0 : 0 ≤ t) (t1 : 0 < 1 - t) (h : ∀ m, κ m ^ 2 ≤ t * E m m) :
    SubGauss σ (E - (LinearMap.mul ℝ ℝ).compl₁₂ κ κ) (c - log (1 - t) / 2) := by
  refine ⟨fun x y => by simp [H.symm x, mul_comm], fun x e => ?_, fun m => ?_⟩
  --> x : V;  e : x ≠ 0  ⊢ 0 < ((E - (LinearMap.mul ℝ ℝ).compl₁₂ κ κ) x) x
  · show 0 < E x x - κ x * κ x
    linarith [h x, mul_pos t1 (H.pos x e)]
  --> m : V
  --> ⊢ ∑ s, rexp (-((E - (LinearMap.mul ℝ ℝ).compl₁₂ κ κ) (σ s - m)) (σ s - m) / 2) ≤ rexp (c - log (1 - t) / 2)
  obtain ⟨k, rfl⟩ := H.riesz κ
  --> k : V;  h : ∀ (m : V), (E k) m ^ 2 ≤ t * (E m) m
  --> ⊢ ∑ s, rexp (-((E - (LinearMap.mul ℝ ℝ).compl₁₂ (E k) (E k)) (σ s - m)) (σ s - m) / 2) ≤ rexp (c - log (1 - t) / 2)
  have kt : E k k ≤ t := by nlinarith [h k]
  set x := fun s => σ s - m
  have I (s) := ((integrable_exp_neg_mul_sq one_half_pos).comp_sub_right (E k (x s))).const_mul
    (exp (-(E (x s) (x s) - E k (x s) * E k (x s)) / 2))
  --> I : ∀ (s : ι), Integrable (fun x_1 => rexp (-((E (x s)) (x s) - (E k) (x s) * (E k) (x s)) / 2) * rexp (-(1 / 2) * (x_1 - (E k) (x s)) ^ 2)) volume
  have := integral_mono (integrable_finsetSum univ fun s _ => I s) ((integrable_exp_neg_mul_sq (half_pos t1)).const_mul (exp c))
    fun ξ => by
      --> ξ : ℝ
      --> ⊢ ∑ i, rexp (-((E (x i)) (x i) - (E k) (x i) * (E k) (x i)) / 2) * rexp (-(1 / 2) * (ξ - (E k) (x i)) ^ 2) ≤ rexp c * rexp (-((1 - t) / 2) * ξ ^ 2)
      dsimp only
      grw [← H.le (m + ξ • k), sum_mul]
      --> ⊢ … ≤ ∑ i, rexp (-(E (σ i - (m + ξ • k))) (σ i - (m + ξ • k)) / 2) * rexp (-((1 - t) / 2) * ξ ^ 2)
      refine sum_le_sum fun s _ => ?_
      --> s : ι;  x✝ : s ∈ univ
      --> ⊢ rexp (-((E (x s)) (x s) - (E k) (x s) * (E k) (x s)) / 2) * rexp (-(1 / 2) * (ξ - (E k) (x s)) ^ 2) ≤ rexp (-(E (σ s - (m + ξ • k))) (σ s - (m + ξ • k)) / 2) * rexp (-((1 - t) / 2) * ξ ^ 2)
      rw [← exp_add, ← exp_add, exp_le_exp, ← sub_sub, show σ s - m = x s from rfl]
      --> ⊢ … / 2 + -(1 / 2) * (ξ - (E k) (x s)) ^ 2 ≤ -(E (x s - ξ • k)) (x s - ξ • k) / 2 + -((1 - t) / 2) * ξ ^ 2
      generalize x s = y
      --> y : V
      --> ⊢ -((E y) y - (E k) y * (E k) y) / 2 + -(1 / 2) * (ξ - (E k) y) ^ 2 ≤ -(E (y - ξ • k)) (y - ξ • k) / 2 + -((1 - t) / 2) * ξ ^ 2
      simp only [map_sub, map_smul, LinearMap.sub_apply, LinearMap.smul_apply, smul_eq_mul, H.symm y k]
      --> ⊢ … ≤ -((E y) y - ξ * (E k) y - ξ * ((E k) y - ξ * (E k) k)) / 2 + -((1 - t) / 2) * ξ ^ 2
      linear_combination ξ ^ 2 / 2 * kt
  --> this : ∫ (x_1 : ℝ), ∑ i, rexp (-((E (x i)) (x i) - (E k) (x i) * (E k) (x i)) / 2) * rexp (-(1 / 2) * (x_1 - (E k) (x i)) ^ 2) ≤ ∫ (x : ℝ), rexp c * rexp (-((1 - t) / 2) * x ^ 2)
  rw [integral_finsetSum _ fun s _ => I s] at this
  --> this : ∑ i, ∫ (a : ℝ), … * rexp (-(1 / 2) * (a - (E k) (x i)) ^ 2) ≤ …
  simp only [integral_const_mul, integral_sub_right_eq_self fun x : ℝ => exp (-(1 / 2) * x ^ 2), integral_gaussian, ← sum_mul] at this
  --> this : (∑ i, …) * √(π / (1 / 2)) ≤ rexp c * √(π / ((1 - t) / 2))
  refine le_of_mul_le_mul_right (this.trans_eq ?_) (by positivity)
  --> ⊢ rexp c * √(π / ((1 - t) / 2)) = rexp (c - log (1 - t) / 2) * √(π / (1 / 2))
  rw [exp_sub, exp_half, exp_log t1, div_mul_eq_mul_div, mul_div_assoc, ← sqrt_div' _ t1.le]
  --> ⊢ rexp c * √(π / ((1 - t) / 2)) = rexp c * √(π / (1 / 2) / (1 - t))
  congr 2; /-> ⊢ π / ((1 - t) / 2) = π / (1 / 2) / (1 - t) -/ field_simp

theorem SubGauss.sum_le (H : SubGauss σ E c) (S : Finset J) (f : V →ₗ[ℝ] ℝ) (κ : J → V →ₗ[ℝ] ℝ) (α t : J → ℝ)
    (h : ∀ k ∈ S, 0 ≤ t k ∧ ∀ m, r * κ k m ^ 2 ≤ t k * E m m) (hr : ∑ k ∈ S, t k < r) {Φ : V → ℝ} (β : ℝ)
    (e : ∀ m, Φ m = β + 2 * f m - E m m + ∑ k ∈ S, (α k + κ k m) ^ 2) (hB : ∀ m, Φ m ≤ B) :
    ∑ s, exp (Φ (σ s) / 2) ≤ exp (c + (log r - log (r - ∑ k ∈ S, t k) + B) / 2) := by
  induction S using Finset.cons_induction generalizing E c f r β with
  | empty =>
    --> h : ∀ k ∈ ∅, 0 ≤ t k ∧ ∀ (m : V), r * (κ k) m ^ 2 ≤ t k * (E m) m;  hr : ∑ k ∈ ∅, t k < r
    --> e : ∀ (m : V), Φ m = β + 2 * f m - (E m) m + ∑ k ∈ ∅, (α k + (κ k) m) ^ 2
    --> ⊢ ∑ s, rexp (Φ (σ s) / 2) ≤ rexp (c + (log r - log (r - ∑ k ∈ ∅, t k) + B) / 2)
    obtain ⟨k, rfl⟩ := H.riesz f
    --> k : V;  e : ∀ (m : V), Φ m = β + 2 * (E k) m - (E m) m + ∑ k ∈ ∅, (α k + (κ k) m) ^ 2
    grw [exp_add, ← H.le k, sum_mul, ← hB k]
    --> ⊢ ∑ s, rexp (Φ (σ s) / 2) ≤ ∑ i, rexp (-(E (σ i - k)) (σ i - k) / 2) * rexp ((log r - log (r - ∑ k ∈ ∅, t k) + Φ k) / 2)
    simp [← exp_add, e, H.symm (σ _) k]
    --> ⊢ ∑ x, rexp ((β + 2 * (E k) (σ x) - (E (σ x)) (σ x)) / 2) ≤ ∑ x, rexp (((E k) (σ x) - (E k) k - ((E (σ x)) (σ x) - (E k) (σ x))) / 2 + (β + 2 * (E k) k - (E k) k) / 2)
    exact le_of_eq (sum_congr rfl fun _ _ => by ring_nf)
  | cons k S _ ih =>
    --> k : J;  h✝ : k ∉ S
    --> ih : ∀ {E : LinearMap.BilinForm ℝ V} {c r : ℝ}, SubGauss σ E c → ∀ (f : V →ₗ[ℝ] ℝ), (∀ k ∈ S, 0 ≤ t k ∧ ∀ (m : V), r * (κ k) m ^ 2 ≤ t k * (E m) m) → ∑ k ∈ S, t k < r → ∀ (β : ℝ), (∀ (m : V), Φ m = β + 2 * f m - (E m) m + ∑ k ∈ S, (α k + (κ k) m) ^ 2) → ∑ s, rexp (Φ (σ s) / 2) ≤ rexp (c + (log r - log (r - ∑ k ∈ S, t k) + B) / 2)
    --> h : ∀ k_1 ∈ cons k S h✝, 0 ≤ t k_1 ∧ ∀ (m : V), r * (κ k_1) m ^ 2 ≤ t k_1 * (E m) m
    --> hr : ∑ k ∈ cons k S h✝, t k < r
    --> e : ∀ (m : V), Φ m = β + 2 * f m - (E m) m + ∑ k ∈ cons k S h✝, (α k + (κ k) m) ^ 2
    --> ⊢ ∑ s, rexp (Φ (σ s) / 2) ≤ rexp (c + (log r - log (r - ∑ k ∈ cons k S h✝, t k) + B) / 2)
    simp only [forall_mem_cons, sum_cons] at h hr e ⊢
    --> h : (0 ≤ t k ∧ ∀ (m : V), r * (κ k) m ^ 2 ≤ t k * (E m) m) ∧ ∀ x ∈ S, 0 ≤ t x ∧ ∀ (m : V), r * (κ x) m ^ 2 ≤ t x * (E m) m
    --> hr : t k + ∑ k ∈ S, t k < r
    --> e : ∀ (m : V), Φ m = β + 2 * f m - (E m) m + ((α k + (κ k) m) ^ 2 + ∑ k ∈ S, (α k + (κ k) m) ^ 2)
    --> ⊢ ∑ s, rexp (Φ (σ s) / 2) ≤ rexp (c + (log r - log (r - (t k + ∑ k ∈ S, t k)) + B) / 2)
    obtain ⟨⟨t0, hk⟩, h⟩ := h
    --> h : ∀ x ∈ S, 0 ≤ t x ∧ ∀ (m : V), r * (κ x) m ^ 2 ≤ t x * (E m) m;  t0 : 0 ≤ t k
    --> hk : ∀ (m : V), r * (κ k) m ^ 2 ≤ t k * (E m) m
    have p : 0 < r - t k := by linarith [sum_nonneg fun k hk => (h k hk).1]
    have r0 : 0 < r := by linarith
    have q := one_sub_div (a := t k) r0.ne'
    --> q : 1 - t k / r = (r - t k) / r
    refine (ih (r := r - t k) (H.sub (κ k) (div_nonneg t0 r0.le) (q ▸ div_pos p r0) fun m => ?_) (f + α k • κ k)
      (fun j hj => ⟨(h j hj).1, fun m => le_of_mul_le_mul_left ?_ r0⟩) (by linarith) (β + α k ^ 2) fun m => ?_).trans_eq ?_
    --> m : V  ⊢ (κ k) m ^ 2 ≤ t k / r * (E m) m
    · rw [div_mul_eq_mul_div, le_div_iff₀' r0]; /-> ⊢ r * (κ k) m ^ 2 ≤ t k * (E m) m -/ exact hk m
    --> j : J;  hj : j ∈ S;  m : V
    --> ⊢ r * ((r - t k) * (κ j) m ^ 2) ≤ r * (t j * ((E - (LinearMap.mul ℝ ℝ).compl₁₂ (κ k) (κ k)) m) m)
    · show _ ≤ r * (t j * (E m m - κ k m * κ k m))
      --> ⊢ r * ((r - t k) * (κ j) m ^ 2) ≤ r * (t j * ((E m) m - (κ k) m * (κ k) m))
      have := (h j hj).1
      --> this : 0 ≤ t j
      linear_combination (r - t k) * (h j hj).2 m + t j * hk m
    --> m : V
    --> ⊢ Φ m = β + α k ^ 2 + 2 * (f + α k • κ k) m - ((E - (LinearMap.mul ℝ ℝ).compl₁₂ (κ k) (κ k)) m) m + ∑ k ∈ S, (α k + (κ k) m) ^ 2
    · simp [e]; /-> ⊢ β + 2 * f m - (E m) m + ((α k + (κ k) m) ^ 2 + ∑ k ∈ S, (α k + (κ k) m) ^ 2) = β + α k ^ 2 + 2 * (f m + α k * (κ k) m) - ((E m) m - (κ k) m * (κ k) m) + ∑ k ∈ S, (α k + (κ k) m) ^ 2 -/ ring
    --> ⊢ rexp (c - log (1 - t k / r) / 2 + (log (r - t k) - log (r - t k - ∑ k ∈ S, t k) + B) / 2) = …
    · rw [q, log_div p.ne' r0.ne']; /-> ⊢ rexp (c - (log (r - t k) - log r) / 2 + …) = … -/ ring_nf

end

end Smooth
end

section -- Prior.Chain
/-! The transfer operator `tr` on functions of the fields `y i` that the modes exert.  Coordinate `0` is the external field.
It maps Gaussians below Gaussians, one spin at a time (`Step.below`) or in bulk (`Ok.bulk`). -/
namespace Smooth
open Finset Real Fock

noncomputable section

abbrev Fn := (ℕ → ℝ) → ℝ

def Below (f : Fn) (c : ℝ) (Ψ : Fn) : Prop := ∀ y, f y ≤ exp (c + Ψ y / 2)

def Par (φ : ℝ → ℝ) (p κ b : ℝ) : Prop := ∃ A B : ℝ, ∀ m, φ m ≤ A + 2 * m * B + κ * m ^ 2 ∧ A + 2 * m * B - p * m ^ 2 ≤ b

theorem Par.add {φ φ' χ : ℝ → ℝ} {p κ b p' κ' b' P K : ℝ} (h : Par φ p κ b) (h' : Par φ' p' κ' b') (e : ∀ m, χ m = φ m + φ' m)
    (hp : p + p' ≤ P) (hκ : κ + κ' ≤ K) : Par χ P K (b + b') := by
  obtain ⟨A, B, h⟩ := h
  --> A B : ℝ;  h : ∀ (m : ℝ), φ m ≤ A + 2 * m * B + κ * m ^ 2 ∧ A + 2 * m * B - p * m ^ 2 ≤ b
  obtain ⟨A', B', h'⟩ := h'
  --> A' B' : ℝ;  h' : ∀ (m : ℝ), φ' m ≤ A' + 2 * m * B' + κ' * m ^ 2 ∧ A' + 2 * m * B' - p' * m ^ 2 ≤ b'
  exact ⟨A + A', B + B', fun m => ⟨by linear_combination e m + (h m).1 + (h' m).1 + m ^ 2 * hκ,
    by linear_combination (h m).2 + (h' m).2 + m ^ 2 * hp⟩⟩

theorem Par.sum {φ : ℕ → ℝ → ℝ} {p κ b : ℕ → ℝ} {n : ℕ} (h : ∀ i < n, Par (φ i) (p i) (κ i) (b i)) :
    Par (∑ i ∈ range n, φ i ·) (∑ i ∈ range n, p i) (∑ i ∈ range n, κ i) (∑ i ∈ range n, b i) := by
  induction n with
  --> h : ∀ i < 0, Par (φ i) (p i) (κ i) (b i)
  --> ⊢ Par (fun x => ∑ i ∈ range 0, φ i x) (∑ i ∈ range 0, p i) (∑ i ∈ range 0, κ i) (∑ i ∈ range 0, b i)
  | zero => exact ⟨0, 0, by simp⟩
  | succ n ih =>
    --> ih : (∀ i < n, Par (φ i) (p i) (κ i) (b i)) → Par (fun x => ∑ i ∈ range n, φ i x) (∑ i ∈ range n, p i) (∑ i ∈ range n, κ i) (∑ i ∈ range n, b i)
    --> h : ∀ i < n + 1, Par (φ i) (p i) (κ i) (b i)
    --> ⊢ Par (fun x => ∑ i ∈ range (n + 1), φ i x) (∑ i ∈ range (n + 1), p i) (∑ i ∈ range (n + 1), κ i) (∑ i ∈ range (n + 1), b i)
    rw [Nat.forall_lt_succ_right] at h
    --> h : (∀ m < n, Par (φ m) (p m) (κ m) (b m)) ∧ Par (φ n) (p n) (κ n) (b n)
    simp only [sum_range_succ]
    --> ⊢ Par (fun x => ∑ i ∈ range n, φ i x + φ n x) (∑ i ∈ range n, p i + p n) (∑ i ∈ range n, κ i + κ n) (∑ i ∈ range n, b i + b n)
    exact (ih h.1).add h.2 (fun _ => rfl) le_rfl le_rfl

theorem sum_spins {A : Type} [AddCommMonoid A] {n : ℕ} (f : (Fin (n + 1) → Bool) → A) :
    ∑ s, f s = ∑ σ, ∑ s, f (Fin.cons σ s) := ((Fin.consEquiv _).sum_comp f).symm.trans (Fintype.sum_prod_type _)

structure Sys where
  N : ℕ
  (lam w : ℕ → ℝ)
  (F b : ℝ)

namespace Sys
variable (Z : Sys)

def next (y : ℕ → ℝ) (m : ℝ) (i : ℕ) : ℝ := Z.lam i * y i + Z.w i * m

def tr (f : Fn) : Fn := fun y => ∑ σ, exp (sg σ * ∑ i ∈ range Z.N, y i - Z.F) * f (Z.next y (sg σ))

def a : ℝ := Z.b + ∑ i ∈ range Z.N, 2 * (Z.w i / (1 - Z.lam i))

def u (i n : ℕ) : (Fin n → ℝ) →ₗ[ℝ] ℝ := ∑ x : Fin n, Z.lam i ^ x.1 • .proj x

def v (i n : ℕ) : (Fin n → ℝ) →ₗ[ℝ] ℝ := Z.u i n ∘ₗ .funLeft ℝ ℝ Fin.rev

def E (n : ℕ) : LinearMap.BilinForm ℝ (Fin n → ℝ) :=
  Matrix.toBilin' (.of fun x y => if x = y then Z.a else -∑ i ∈ range Z.N, Z.w i * Z.lam i ^ (Nat.dist x y - 1))

def val (Ψ : Fn) (n : ℕ) (y : ℕ → ℝ) (m : Fin n → ℝ) : ℝ :=
  2 * ∑ i ∈ range Z.N, y i * Z.u i n m - Z.E n m m + Ψ fun i => Z.lam i ^ n * y i + Z.w i * Z.v i n m

def Run (n : ℕ) (Ψ Ψ' : Fn) : Prop := ∀ y m, Z.val Ψ n y m ≤ Ψ' y

def Step (p κ : ℝ) (Ψ Ψ' : Fn) : Prop := ∀ y, Par (fun m => 2 * m * ∑ i ∈ range Z.N, y i + Ψ (Z.next y m)) p κ (Ψ' y)

structure Ok : Prop where
  lam0 : Z.lam 0 = 1
  w0 : Z.w 0 = 0
  modes : ∀ i < Z.N, i ≠ 0 → 0 < Z.w i ∧ 0 < Z.lam i ∧ Z.lam i < 1
  b0 : 0 < Z.b
  prior : ∀ n m, ∑ s : Fin n → Bool, exp (-Z.E n (sg ∘ s - m) (sg ∘ s - m) / 2) ≤ exp (n * (Z.F - Z.a / 2))

variable {Z} {n i : ℕ} {f Ψ Ψ' Ψ₀ : Fn} {y : ℕ → ℝ} {c p κ F : ℝ}

theorem u_succ (m) : Z.u i (n + 1) m = m 0 + Z.lam i * Z.u i n (Fin.tail m) := by
  simp [u, Fin.sum_univ_succ, mul_sum, pow_succ', mul_assoc, Fin.tail]

theorem v_succ (m) : Z.v i (n + 1) m = Z.v i n (Fin.tail m) + Z.lam i ^ n * m 0 := by
  simp [v, u, Fin.sum_univ_castSucc, Fin.rev_castSucc, Fin.tail]

theorem E_succ (m) : Z.E (n + 1) m m =
    Z.a * m 0 ^ 2 - 2 * m 0 * ∑ i ∈ range Z.N, Z.w i * Z.u i n (Fin.tail m) + Z.E n (Fin.tail m) (Fin.tail m) := by
  have : ∑ i ∈ range Z.N, Z.w i * Z.u i n (Fin.tail m) = ∑ x : Fin n, (∑ i ∈ range Z.N, Z.w i * Z.lam i ^ x.1) * m x.succ := by
    simpa [u, mul_sum, sum_mul, mul_assoc, Fin.tail] using sum_comm
  simp [this, E, Matrix.toBilin'_apply, Fin.sum_univ_succ, sum_add_distrib, Nat.dist, Fin.tail, (Fin.succ_ne_zero _).symm, ← sum_mul]
  simp only [mul_assoc (m 0), ← mul_sum, mul_comm (m (Fin.succ _)) (∑ _ ∈ _, _)]
  ring

theorem E_rev (m) : Z.E n (m ∘ Fin.rev) (m ∘ Fin.rev) = Z.E n m m := by
  simp only [E, Matrix.toBilin'_apply]
  --> ⊢ ∑ i, ∑ j, (m ∘ Fin.rev) i * Matrix.of (fun x y => if x = y then Z.a else -∑ i ∈ range Z.N, Z.w i * Z.lam i ^ ((↑x).dist ↑y - 1)) i j * (m ∘ Fin.rev) j = ∑ i, ∑ j, m i * Matrix.of (fun x y => if x = y then Z.a else -∑ i ∈ range Z.N, Z.w i * Z.lam i ^ ((↑x).dist ↑y - 1)) i j * m j
  refine Fintype.sum_equiv Fin.revPerm _ _ fun x => Fintype.sum_equiv Fin.revPerm _ _ fun y => ?_
  --> x y : Fin n
  --> ⊢ (m ∘ Fin.rev) x * Matrix.of … x y * (m ∘ Fin.rev) y = m (Fin.revPerm x) * Matrix.of … (Fin.revPerm x) (Fin.revPerm y) * m (Fin.revPerm y)
  simp [show Nat.dist (n - (x + 1)) (n - (y + 1)) = Nat.dist x y by unfold Nat.dist; /-> ⊢ n - (↑x + 1) - (n - (↑y + 1)) + (n - (↑y + 1) - (n - (↑x + 1))) = ↑x - ↑y + (↑y - ↑x) -/ omega]

theorem val_zero (m) : Z.val Ψ 0 y m = Ψ y := by simp [val, Subsingleton.elim m 0, -Matrix.zero_empty]

theorem val_succ (m) : Z.val Ψ (n + 1) y m =
    2 * m 0 * ∑ i ∈ range Z.N, y i - Z.a * m 0 ^ 2 + Z.val Ψ n (Z.next y (m 0)) (Fin.tail m) := by
  simp only [val, E_succ, u_succ, v_succ, next, ← add_assoc]
  congr 1
  --> ⊢ 2 * ∑ x ∈ range Z.N, y x * (m 0 + Z.lam x * (Z.u x n) (Fin.tail m)) - (Z.a * m 0 ^ 2 - 2 * m 0 * ∑ i ∈ range Z.N, Z.w i * (Z.u i n) (Fin.tail m) + ((Z.E n) (Fin.tail m)) (Fin.tail m)) = … + (2 * ∑ i ∈ range Z.N, (Z.lam i * y i + Z.w i * m 0) * (Z.u i n) (Fin.tail m) - ((Z.E n) (Fin.tail m)) (Fin.tail m))
  · simp only [mul_add, add_mul, sum_add_distrib, mul_right_comm _ (m 0), ← sum_mul, mul_left_comm (y _), mul_assoc (Z.lam _)]; /-> ⊢ 2 * ((∑ i ∈ range Z.N, y i) * m 0) + 2 * ∑ x ∈ range Z.N, Z.lam x * (y x * (Z.u x n) (Fin.tail m)) - (Z.a * m 0 ^ 2 - (2 * …) * m 0 + ((Z.E n) (Fin.tail m)) (Fin.tail m)) = (2 * ∑ i ∈ range Z.N, y i) * m 0 - Z.a * m 0 ^ 2 + (2 * ∑ x ∈ range Z.N, Z.lam x * (y x * (Z.u x n) (Fin.tail m)) + 2 * ((∑ i ∈ range Z.N, Z.w i * (Z.u i n) (Fin.tail m)) * m 0) - ((Z.E n) (Fin.tail m)) (Fin.tail m)) -/ ring
  --> ⊢ (Ψ fun i => Z.lam i ^ (n + 1) * y i + Z.w i * ((Z.v i n) (Fin.tail m) + Z.lam i ^ n * m 0)) = Ψ fun i => Z.lam i ^ n * (Z.lam i * y i + Z.w i * m 0) + Z.w i * (Z.v i n) (Fin.tail m)
  · congr 1; funext i; /-> i : ℕ  ⊢ Z.lam i ^ (n + 1) * y i + Z.w i * ((Z.v i n) (Fin.tail m) + Z.lam i ^ n * m 0) = Z.lam i ^ n * (Z.lam i * y i + Z.w i * m 0) + Z.w i * (Z.v i n) (Fin.tail m) -/ ring

theorem Run.zero : Z.Run 0 Ψ Ψ := fun _ m => (val_zero m).le

theorem Run.succ (h : Z.Run n Ψ₀ Ψ) (s : Z.Step p κ Ψ Ψ') (e : p + κ ≤ Z.a) : Z.Run (n + 1) Ψ₀ Ψ' := fun y m => by
  --> ⊢ Z.val Ψ₀ (n + 1) y m ≤ Ψ' y
  obtain ⟨A, B, s⟩ := s y
  --> A B : ℝ
  --> s : ∀ (m : ℝ), (fun m => 2 * m * ∑ i ∈ range Z.N, y i + Ψ (Z.next y m)) m ≤ A + 2 * m * B + κ * m ^ 2 ∧ A + 2 * m * B - p * m ^ 2 ≤ Ψ' y
  rw [val_succ]
  --> ⊢ 2 * m 0 * ∑ i ∈ range Z.N, y i - Z.a * m 0 ^ 2 + Z.val Ψ₀ n (Z.next y (m 0)) (Fin.tail m) ≤ Ψ' y
  linear_combination (s (m 0)).1 + (s (m 0)).2 + m 0 ^ 2 * e + h (Z.next y (m 0)) (Fin.tail m)

theorem Step.below (s : Z.Step p κ Ψ Ψ') (h : Below f c Ψ) (F0 : 0 < F) (p0 : 0 < p)
    (e : p * ((exp F - exp (-F)) / (exp F + exp (-F))) ≤ F) : Below (Z.tr f) (c + (κ / 2 + cost F - (Z.F - log 2))) Ψ' := fun y => by
  --> ⊢ Z.tr f y ≤ rexp (c + (κ / 2 + cost F - (Z.F - log 2)) + Ψ' y / 2)
  obtain ⟨A, B, s⟩ := s y
  --> A B : ℝ
  --> s : ∀ (m : ℝ), (fun m => 2 * m * ∑ i ∈ range Z.N, y i + Ψ (Z.next y m)) m ≤ A + 2 * m * B + κ * m ^ 2 ∧ A + 2 * m * B - p * m ^ 2 ≤ Ψ' y
  calc _ ≤ ∑ σ, exp (sg σ * B) * exp (c + (A + κ) / 2 - Z.F) := sum_le_sum fun σ _ => by
        --> σ : Bool;  x✝ : σ ∈ univ
        --> ⊢ rexp (sg σ * ∑ i ∈ range Z.N, y i - Z.F) * f (Z.next y (sg σ)) ≤ rexp (sg σ * B) * rexp (c + (A + κ) / 2 - Z.F)
        grw [h _, ← exp_add, ← exp_add, exp_le_exp]
        --> ⊢ sg σ * ∑ i ∈ range Z.N, y i - Z.F + (c + Ψ (Z.next y (sg σ)) / 2) ≤ sg σ * B + (c + (A + κ) / 2 - Z.F)
        linear_combination (s (sg σ)).1 / 2 + κ / 2 * (by cases σ <;> simp [sg] : sg σ ^ 2 = 1)
    _ = cosh B * exp (log 2) * exp (c + (A + κ) / 2 - Z.F) := by simp [sg, cosh_eq, exp_log, add_mul]
    _ ≤ _ := by
      grw [cosh_le F0 p0 e, ← exp_add, ← exp_add, ← (s (B / p)).2]
      --> ⊢ rexp (cost F + B ^ 2 / p / 2 + log 2 + (c + (A + κ) / 2 - Z.F)) ≤ rexp (… + (A + 2 * (B / p) * B - p * (B / p) ^ 2) / 2)
      exact le_of_eq (by congr 1; field_simp; /-> ⊢ cost F * p * 2 + B ^ 2 + p * 2 * log 2 + p * (2 * c + (A + κ) - 2 * Z.F) = p * (2 * c + (κ + cost F * 2 - 2 * (Z.F - log 2))) + (p * A + B ^ 2 * 2 - B ^ 2) -/ ring)

theorem iterate_le (h : Below f c Ψ) (n : ℕ) (y : ℕ → ℝ) :
    Z.tr^[n] f y ≤ exp (c - n * (Z.F - Z.a / 2)) * ∑ s : Fin n → Bool, exp (Z.val Ψ n y (sg ∘ s) / 2) := by
  induction n generalizing y with
  --> ⊢ Z.tr^[0] f y ≤ rexp (c - ↑0 * (Z.F - Z.a / 2)) * ∑ s, rexp (Z.val Ψ 0 y (sg ∘ s) / 2)
  | zero => simpa [val_zero, exp_add] using h y
  | succ n ih =>
    --> ih : ∀ (y : ℕ → ℝ), Z.tr^[n] f y ≤ rexp (c - ↑n * (Z.F - Z.a / 2)) * ∑ s, rexp (Z.val Ψ n y (sg ∘ s) / 2)
    --> ⊢ Z.tr^[n + 1] f y ≤ rexp (c - ↑(n + 1) * (Z.F - Z.a / 2)) * ∑ s, rexp (Z.val Ψ (n + 1) y (sg ∘ s) / 2)
    rw [Function.iterate_succ_apply', sum_spins, mul_sum]
    --> ⊢ Z.tr (Z.tr^[n] f) y ≤ ∑ i, … * ∑ s, rexp (Z.val Ψ (n + 1) y (sg ∘ Fin.cons i s) / 2)
    refine sum_le_sum fun σ _ => ?_
    --> σ : Bool;  x✝ : σ ∈ univ
    --> ⊢ rexp (sg σ * ∑ i ∈ range Z.N, y i - Z.F) * Z.tr^[n] f (Z.next y (sg σ)) ≤ … * ∑ s, rexp (Z.val Ψ (n + 1) y (sg ∘ Fin.cons σ s) / 2)
    grw [ih, ← mul_assoc, mul_sum univ, mul_sum univ]
    --> ⊢ ∑ i, … * rexp (c - ↑n * (Z.F - Z.a / 2)) * rexp (Z.val Ψ n (Z.next y (sg σ)) (sg ∘ i) / 2) ≤ ∑ i, … * rexp (Z.val Ψ (n + 1) y (sg ∘ Fin.cons σ i) / 2)
    refine sum_le_sum fun s _ => ?_
    --> s : Fin n → Bool;  x✝ : s ∈ univ
    --> ⊢ … * rexp (Z.val Ψ n (Z.next y (sg σ)) (sg ∘ s) / 2) ≤ … * rexp (Z.val Ψ (n + 1) y (sg ∘ Fin.cons σ s) / 2)
    simp only [← exp_add, exp_le_exp, val_succ, Fin.comp_cons, Fin.cons_zero, Fin.tail_cons, Nat.cast_succ]
    --> ⊢ sg σ * ∑ i ∈ range Z.N, y i - Z.F + (c - ↑n * (Z.F - Z.a / 2)) + … / 2 ≤ c - (↑n + 1) * (Z.F - Z.a / 2) + (2 * sg σ * ∑ i ∈ range Z.N, y i - Z.a * sg σ ^ 2 + Z.val Ψ n (Z.next y (sg σ)) (sg ∘ s)) / 2
    linear_combination Z.a / 2 * (by cases σ <;> simp [sg] : sg σ ^ 2 = 1)

theorem Ok.nonneg (H : Z.Ok) (hi : i < Z.N) : 0 ≤ Z.w i ∧ 0 ≤ Z.lam i ∧ Z.lam i ≤ 1 := by
  obtain rfl | e := eq_or_ne i 0
  --> hi : 0 < Z.N  ⊢ 0 ≤ Z.w 0 ∧ 0 ≤ Z.lam 0 ∧ Z.lam 0 ≤ 1
  · simp [H.w0, H.lam0]
  --> e : i ≠ 0
  · exact (H.modes i hi e).imp le_of_lt (.imp le_of_lt le_of_lt)

theorem u_sq_le (m) : (1 - Z.lam i ^ 2) * Z.u i n m ^ 2 ≤ ∑ x, m x ^ 2 := by
  induction n with
  --> m : Fin 0 → ℝ  ⊢ (1 - Z.lam i ^ 2) * (Z.u i 0) m ^ 2 ≤ ∑ x, m x ^ 2
  | zero => simp [u]
  | succ n ih =>
    --> ih : ∀ (m : Fin n → ℝ), (1 - Z.lam i ^ 2) * (Z.u i n) m ^ 2 ≤ ∑ x, m x ^ 2;  m : Fin (n + 1) → ℝ
    --> ⊢ (1 - Z.lam i ^ 2) * (Z.u i (n + 1)) m ^ 2 ≤ ∑ x, m x ^ 2
    grw [u_succ, Fin.sum_univ_succ, ← ih, ← Fin.tail_def]
    --> ⊢ (1 - Z.lam i ^ 2) * (m 0 + Z.lam i * (Z.u i n) (Fin.tail m)) ^ 2 ≤ m 0 ^ 2 + (1 - Z.lam i ^ 2) * (Z.u i n) (Fin.tail fun k => m k) ^ 2
    linarith [sq_nonneg (Z.lam i * m 0 - (1 - Z.lam i ^ 2) * Z.u i n (Fin.tail m))]

theorem Ok.le_E (H : Z.Ok) (m) : Z.b * ∑ x, m x ^ 2 ≤ Z.E n m m := by
  refine le_of_add_le_of_nonneg_left ?_ (sum_nonneg fun i hi => mul_nonneg (H.nonneg (mem_range.1 hi)).1 (sq_nonneg (Z.u i n m)))
  --> ⊢ Z.b * ∑ x, m x ^ 2 + ∑ i ∈ range Z.N, Z.w i * (Z.u i n) m ^ 2 ≤ ((Z.E n) m) m
  induction n with
  --> m : Fin 0 → ℝ  ⊢ Z.b * ∑ x, m x ^ 2 + ∑ i ∈ range Z.N, Z.w i * (Z.u i 0) m ^ 2 ≤ ((Z.E 0) m) m
  | zero => simp [Subsingleton.elim m 0, -Matrix.zero_empty]
  | succ n ih =>
    --> ih : ∀ (m : Fin n → ℝ), Z.b * ∑ x, m x ^ 2 + ∑ i ∈ range Z.N, Z.w i * (Z.u i n) m ^ 2 ≤ ((Z.E n) m) m
    --> m : Fin (n + 1) → ℝ
    --> ⊢ Z.b * ∑ x, m x ^ 2 + ∑ i ∈ range Z.N, Z.w i * (Z.u i (n + 1)) m ^ 2 ≤ ((Z.E (n + 1)) m) m
    have : ∑ i ∈ range Z.N, (Z.w i * Z.u i (n + 1) m ^ 2 + 2 * m 0 * (Z.w i * Z.u i n (Fin.tail m))) ≤
        ∑ i ∈ range Z.N, (Z.w i * Z.u i n (Fin.tail m) ^ 2 + m 0 ^ 2 * (2 * (Z.w i / (1 - Z.lam i)))) := sum_le_sum fun i hi => by
      --> i : ℕ;  hi : i ∈ range Z.N
      --> ⊢ Z.w i * (Z.u i (n + 1)) m ^ 2 + 2 * m 0 * (Z.w i * (Z.u i n) (Fin.tail m)) ≤ Z.w i * (Z.u i n) (Fin.tail m) ^ 2 + m 0 ^ 2 * (2 * (Z.w i / (1 - Z.lam i)))
      obtain rfl | e := eq_or_ne i 0
      --> hi : 0 ∈ range Z.N
      --> ⊢ Z.w 0 * (Z.u 0 (n + 1)) m ^ 2 + 2 * m 0 * (Z.w 0 * (Z.u 0 n) (Fin.tail m)) ≤ Z.w 0 * (Z.u 0 n) (Fin.tail m) ^ 2 + m 0 ^ 2 * (2 * (Z.w 0 / (1 - Z.lam 0)))
      · simp [H.w0]
      --> e : i ≠ 0
      obtain ⟨w0, l0, l1⟩ := H.modes i (mem_range.1 hi) e
      --> w0 : 0 < Z.w i;  l0 : 0 < Z.lam i;  l1 : Z.lam i < 1
      rw [← sub_pos] at l1
      --> l1 : 0 < 1 - Z.lam i
      refine (le_add_of_nonneg_right (b := Z.w i * (1 + Z.lam i) * (m 0 - (1 - Z.lam i) * Z.u i n (Fin.tail m)) ^ 2 / (1 - Z.lam i))
        (by positivity)).trans_eq ?_
      --> ⊢ … + Z.w i * (1 + Z.lam i) * (m 0 - (1 - Z.lam i) * (Z.u i n) (Fin.tail m)) ^ 2 / (1 - Z.lam i) = …
      rw [u_succ]; field_simp; /-> ⊢ ((m 0 + Z.lam i * (Z.u i n) (Fin.tail m)) ^ 2 + m 0 * (Z.u i n) (Fin.tail m) * 2) * (1 - Z.lam i) + (1 + Z.lam i) * (m 0 - (Z.u i n) (Fin.tail m) * (1 - Z.lam i)) ^ 2 = (Z.u i n) (Fin.tail m) ^ 2 * (1 - Z.lam i) + m 0 ^ 2 * 2 -/ ring
    rw [sum_add_distrib, sum_add_distrib, ← mul_sum, ← mul_sum] at this
    --> this : ∑ x ∈ range Z.N, Z.w x * (Z.u x (n + 1)) m ^ 2 + 2 * m 0 * ∑ i ∈ range Z.N, Z.w i * (Z.u i n) (Fin.tail m) ≤ ∑ x ∈ range Z.N, Z.w x * (Z.u x n) (Fin.tail m) ^ 2 + m 0 ^ 2 * ∑ i ∈ range Z.N, 2 * (Z.w i / (1 - Z.lam i))
    rw [E_succ, show ∑ x, m x ^ 2 = m 0 ^ 2 + ∑ x, Fin.tail m x ^ 2 from Fin.sum_univ_succ _, a]
    --> ⊢ Z.b * (m 0 ^ 2 + ∑ x, Fin.tail m x ^ 2) + … ≤ (Z.b + ∑ i ∈ range Z.N, 2 * (Z.w i / (1 - Z.lam i))) * m 0 ^ 2 - 2 * m 0 * ∑ i ∈ range Z.N, Z.w i * (Z.u i n) (Fin.tail m) + ((Z.E n) (Fin.tail m)) (Fin.tail m)
    linarith [ih (Fin.tail m)]

theorem Ok.bulk (H : Z.Ok) (h : Below f c Ψ) (r : Z.Run n Ψ Ψ') {J : Type} (S : Finset J) (κ : J → (ℕ → ℝ) →ₗ[ℝ] ℝ) (t : J → ℝ)
    (e : ∀ y, Ψ y = ∑ k ∈ S, κ k y ^ 2) (ht : ∀ k ∈ S, 0 ≤ t k ∧ ∀ m, κ k (fun i => Z.w i * Z.u i n m) ^ 2 ≤ t k * Z.E n m m)
    (hp : ∑ k ∈ S, t k ≤ p) (p1 : p < 1) : Below (Z.tr^[n] f) (c - log (1 - p) / 2) Ψ' := fun y => by
  --> ⊢ Z.tr^[n] f y ≤ rexp (c - log (1 - p) / 2 + Ψ' y / 2)
  have G : SubGauss (sg ∘ ·) (Z.E n) (n * (Z.F - Z.a / 2)) := by
    refine ⟨fun x y => ?_, fun x e => (mul_pos H.b0 ?_).trans_le (H.le_E x), H.prior n⟩
    --> x y : Fin n → ℝ  ⊢ ((Z.E n) x) y = ((Z.E n) y) x
    · rw [E, Matrix.toBilin'_apply, Matrix.toBilin'_apply, sum_comm]
      --> ⊢ ∑ y_1, ∑ x_1, x x_1 * Matrix.of (fun x y => if x = y then Z.a else -∑ i ∈ range Z.N, Z.w i * Z.lam i ^ ((↑x).dist ↑y - 1)) x_1 y_1 * y y_1 = ∑ i, ∑ j, y i * Matrix.of (fun x y => if x = y then Z.a else -∑ i ∈ range Z.N, Z.w i * Z.lam i ^ ((↑x).dist ↑y - 1)) i j * x j
      simp only [Matrix.of_apply, eq_comm, Nat.dist_comm, mul_comm, mul_left_comm]
    --> x : Fin n → ℝ;  e : x ≠ 0  ⊢ 0 < ∑ x_1, x x_1 ^ 2
    · obtain ⟨i, e⟩ := Function.ne_iff.1 e
      --> i : Fin n;  e : x i ≠ 0 i
      exact sum_pos' (fun _ _ => sq_nonneg _) ⟨i, mem_univ _, sq_pos_iff.2 e⟩
  rw [← sub_pos] at p1
  --> p1 : 0 < 1 - p
  grw [iterate_le h, G.sum_le S (∑ i ∈ range Z.N, y i • Z.u i n) (fun k => κ k ∘ₗ .pi fun i => Z.w i • Z.v i n)
    (fun k => κ k fun i => Z.lam i ^ n * y i) t (r := 1) (fun k hk => ⟨(ht k hk).1, fun m => ?_⟩) (by linarith) 0 (fun m => ?_) (r y),
    ← exp_add, hp, log_one]
  --> ⊢ rexp (c - ↑n * (Z.F - Z.a / 2) + (↑n * (Z.F - Z.a / 2) + (0 - log (1 - p) + Ψ' y) / 2)) ≤ …
  · exact le_of_eq (by ring_nf)
  --> k : J;  hk : k ∈ S;  m : Fin n → ℝ
  --> ⊢ 1 * (κ k ∘ₗ LinearMap.pi fun i => Z.w i • Z.v i n) m ^ 2 ≤ t k * ((Z.E n) m) m
  · rw [one_mul, ← E_rev]; /-> ⊢ (κ k ∘ₗ LinearMap.pi fun i => Z.w i • Z.v i n) m ^ 2 ≤ t k * ((Z.E n) (m ∘ Fin.rev)) (m ∘ Fin.rev) -/ exact (ht k hk).2 _
  --> m : Fin n → ℝ
  --> ⊢ Z.val Ψ n y m = 0 + 2 * (∑ i ∈ range Z.N, y i • Z.u i n) m - ((Z.E n) m) m + ∑ k ∈ S, (((κ k) fun i => Z.lam i ^ n * y i) + (κ k ∘ₗ LinearMap.pi fun i => Z.w i • Z.v i n) m) ^ 2
  · simp [val, e, ← map_add]; /-> ⊢ ∑ k ∈ S, ((κ k) fun i => Z.lam i ^ n * y i + Z.w i * (Z.v i n) m) ^ 2 = ∑ x ∈ S, (κ x) ((fun i => Z.lam i ^ n * y i) + (LinearMap.pi fun i => Z.w i • Z.v i n) m) ^ 2 -/ rfl

end Sys

end

end Smooth
end

section -- Prior.Riccati
/-! An entrywise supersolution of the periodic Riccati recursion bounds the powers of `tr ^ n ∘ Γ(exp s)`: `Cert.Checks.growth`.
The coordinates `i ≤ K` have a dense matrix, and the other `R` a diagonal one. -/
namespace Smooth
open Finset Real Fock

noncomputable section

def Sos (Q : ℕ → ℕ → ℝ) : Prop := ∃ (n : ℕ) (κ : ℕ → ℕ → ℝ), ∀ i j, Q i j = ∑ k ∈ range n, κ k i * κ k j

def qf (K : ℕ) (Q : ℕ → ℕ → ℝ) : Fn := fun y => ∑ i ∈ range (K + 1), ∑ j ∈ range (K + 1), y i * (Q i j * y j)

variable {Q A A' : ℕ → ℕ → ℝ} {K i j x m : ℕ} {y ψ : ℕ → ℝ} {p κ V V' c f₀ : ℝ} {R R' : Fn → Prop} {f : Fn}

theorem Sos.add (h : Sos Q) (a b : ℕ → ℝ) (p0 : 0 ≤ p) : Sos fun i j => a i * a j * Q i j + b i * (b j / p) := by
  obtain ⟨n, κ, h⟩ := h
  --> n : ℕ;  κ : ℕ → ℕ → ℝ;  h : ∀ (i j : ℕ), Q i j = ∑ k ∈ range n, κ k i * κ k j
  refine ⟨n + 1, fun k i => if k = 0 then b i / √p else a i * κ (k - 1) i, fun i j => ?_⟩
  --> i j : ℕ
  --> ⊢ (fun i j => a i * a j * Q i j + b i * (b j / p)) i j = ∑ k ∈ range (n + 1), (fun k i => if k = 0 then b i / √p else a i * κ (k - 1) i) k i * (fun k i => if k = 0 then b i / √p else a i * κ (k - 1) i) k j
  simp [sum_range_succ', h, mul_sum, mul_mul_mul_comm, div_mul_div_comm, p0, mul_div_assoc]

theorem qf_eq {κ : ℕ → ℕ → ℝ} (h : ∀ i j, Q i j = ∑ k ∈ range m, κ k i * κ k j) :
    qf K Q y = ∑ k ∈ range m, (∑ i ∈ range (K + 1), κ k i * y i) ^ 2 := by
  simp only [sq, sum_mul_sum, sum_comm (s := range m)]
  --> ⊢ qf K Q y = ∑ x ∈ range (K + 1), ∑ y_1 ∈ range (K + 1), ∑ x_1 ∈ range m, κ x_1 x * y x * (κ x_1 y_1 * y y_1)
  simp only [qf, h, mul_sum, mul_comm, mul_left_comm]

structure Base extends Sys where
  (K R : ℕ)

structure Use extends Base where
  n : ℕ
  s : ℕ → ℝ
  (δ ε τ : ℝ)

/-- Segment `s < S` has `h s` spins, with pivot `p s`.  The segments from `r₁` to `r₂` form the bulk, whose last one may be stretched if `opn ≠ 0`.
`A s i j` bounds `Q i (j + 1)` before segment `s`, and the line from `ψ s` to `ψ (s + 1)` bounds `Q w` during it.  `ψ S` and `p S` are for the bulk alone. -/
structure Cert where
  (r₁ r₂ S opn : ℕ)
  h : ℕ → ℕ
  A : ℕ → ℕ → ℕ → ℝ
  ψ : ℕ → ℕ → ℝ
  (e p κ F : ℕ → ℝ)
  (δ ε τ t c V V' : ℝ)

def Cert.v (C : Cert) (s : ℕ) : ℝ := ((1 + C.ψ s 0) ^ 2 + (1 - 1 / C.h s) / 2 * ((1 + C.ψ (s + 1) 0) ^ 2 - (1 + C.ψ s 0) ^ 2)) / C.p s

namespace Base
variable (Z : Base) (C : Cert)

def inv (i j : ℕ) : ℝ := 1 / (1 - Z.lam i * Z.lam (j + 1))

def fix (ψ : ℕ → ℝ) (p : ℝ) (i j : ℕ) : ℝ := (1 + Z.lam i * ψ i) * ((1 + Z.lam (j + 1) * ψ (j + 1)) / p) * Z.inv i j

def slope (ψ ψ' : ℕ → ℝ) (p : ℝ) (h i j : ℕ) : ℝ :=
  let d := fun i => Z.lam i * (ψ' i - ψ i)
  (d i / h / p * (1 + Z.lam (j + 1) * ψ (j + 1)) + d (j + 1) / h / p * (1 + Z.lam i * ψ i) + max (d i / h / p * d (j + 1)) 0) * Z.inv i j

def dec (x i j : ℕ) : ℝ := 1 - Z.lam i ^ x * Z.lam (j + 1) ^ x

def ev (T A : ℕ → ℕ → ℝ) (x i j : ℕ) : ℝ := A i j + Z.dec x i j * (T i j - A i j)

def ev' (T T' A : ℕ → ℕ → ℝ) (x i j : ℕ) : ℝ := Z.ev (fun i j => T i j - T' i j * Z.inv i j) A x i j + x * T' i j

/-- The line from here to `ev' h` lies above `ev'`. -/
def hull (T T' A : ℕ → ℕ → ℝ) (h i j : ℕ) : ℝ := A i j + Z.dec h i j ^ 2 * max (T i j - T' i j * Z.inv i j - A i j) 0

def Rec : Prop := ∀ s i j, C.A (s + 1) i j = if C.h s = 1 then Z.ev (Z.fix (C.ψ s) (C.p s)) (C.A s) 1 i j
  else Z.ev' (Z.fix (C.ψ s) (C.p s)) (Z.slope (C.ψ s) (C.ψ (s + 1)) (C.p s) (C.h s)) (C.A s) (C.h s) i j

def Fits (A : ℕ → ℕ → ℝ) (ψ : ℕ → ℝ) : Prop := ∀ i < Z.K + 1, ∑ j ∈ range Z.K, A i j * Z.w (j + 1) ≤ ψ i

def kap (ψ : ℕ → ℝ) : ℝ := ∑ i ∈ range (Z.K + 1), Z.w i * ψ i

def Soft (n : ℝ) (s : ℕ → ℝ) (δ ε τ : ℝ) : Prop :=
  let o := fun i => Z.K + 1 + i
  let d := fun i => 1 - Z.lam i ^ 2 - 2 * s i / n
  (∀ i < Z.R, 0 ≤ s (o i) ∧ 0 < d (o i)) ∧ ∑ i ∈ range Z.R, Z.w (o i) * (2 + (exp (s (o i)) + exp (-s (o i)))) / d (o i) ≤ δ ∧
    ∑ i ∈ range Z.R, Z.w (o i) * exp (s (o i)) ≤ ε ∧ ∑ i ∈ range Z.R, Z.w (o i) * exp (s (o i)) / (1 - Z.lam (o i) ^ 2) ≤ τ

def price (_ : Base) (C : Cert) (f₀ : ℝ) (s : ℕ) : ℝ := if C.r₁ ≤ s ∧ s < C.r₂ then 0 else (C.κ s + C.ε) / 2 + cost (C.F s) - f₀

def Checks (f₀ : ℝ) : Prop :=
  let T := fun s => Z.fix (C.ψ s) (C.p s)
  let n := ∑ s ∈ range C.r₂, C.h s - ∑ s ∈ range C.r₁, C.h s
  C.r₁ ≤ C.r₂ ∧ C.r₂ ≤ C.S ∧ (∀ s < C.S + 1, 0 < C.p s ∧ 0 < C.p s + C.δ ∧ Z.kap (C.ψ s) ≤ C.κ s ∧
    ((s = C.S ∨ C.r₁ ≤ s ∧ s < C.r₂) ∧ C.p s + C.δ + (C.κ s + C.ε) ≤ Z.a ∨ s < C.S ∧ (s < C.r₁ ∨ C.r₂ ≤ s) ∧ 0 < C.F s ∧
      (C.p s + C.δ) * ((exp (C.F s) - exp (-C.F s)) / (exp (C.F s) + exp (-C.F s))) ≤ C.F s)) ∧
    (∀ s < C.S, (C.h s = 1 ∨ 0 < C.h s ∧ s + 1 < C.S ∧ Z.kap (C.ψ (s + 1)) ≤ C.κ s) ∧
      Z.Fits (fun i j => if C.h s = 1 then C.A s i j else Z.hull (T s) (Z.slope (C.ψ s) (C.ψ (s + 1)) (C.p s) (C.h s)) (C.A s) (C.h s) i j) (C.ψ s)) ∧
    (Z.Fits (T C.S) (C.ψ C.S) ∧ ∀ i < Z.K + 1, ∀ j < Z.K, 0 ≤ T C.S i j) ∧
    (∀ i < Z.K + 1, ∀ j < Z.K, 0 ≤ C.A C.S i j ∧ C.e i * C.e (j + 1) * C.A C.S i j ≤ C.A 0 i j) ∧
    (C.opn = 0 ∨ C.r₁ < C.r₂ ∧ (1 + C.ψ (C.r₂ - 1) 0) ^ 2 / C.p (C.r₂ - 1) ≤ C.V' ∧ C.h (C.r₂ - 1) = 1 ∧
      ∀ i < Z.K + 1, ∀ j < Z.K, T (C.r₂ - 1) i j ≤ C.A (C.r₂ - 1) i j) ∧
    ∑ i ∈ range (Z.K + 1), Z.w i * ∑ j ∈ range Z.K, C.A C.r₁ i j *
      (T C.S i j * if C.opn = 0 then Z.dec n i j else 1) * Z.w (j + 1) + C.τ / Z.b ≤ C.t ∧ C.t < 1 ∧
    ∑ s ∈ range C.S, C.h s * Z.price C f₀ s - log (1 - C.t) / 2 ≤ C.c ∧ ∑ s ∈ range C.S, C.h s * C.v s ≤ C.V

end Base

def Sys.Growth (Z : Sys) (n : ℕ) (s : ℕ → ℝ) (c V : ℝ) : Prop := ∀ (P : ℕ) (h : ℝ),
  (fun f : Fn => Z.tr^[n] fun y => f fun i => exp (s i) * y i)^[P] 1 (fun i => if i = 0 then h else 0) ≤ exp (c + V * h ^ 2 / 2) ^ P

namespace Use
variable (Z : Use)

def q (x i : ℕ) : ℝ := exp (Z.s i * (1 - 2 * (x / Z.n)))

def Psi (Q : ℕ → ℕ → ℝ) (x : ℕ) : Fn := fun y => qf Z.K Q y + ∑ i ∈ range Z.R, Z.q x (Z.K + 1 + i) / Z.w (Z.K + 1 + i) * y (Z.K + 1 + i) ^ 2

def Le (Q A : ℕ → ℕ → ℝ) : Prop := ∀ i < Z.K + 1, ∀ j < Z.K, 0 ≤ Q i (j + 1) ∧ Q i (j + 1) ≤ A i j

def At (R : Fn → Prop) (x : ℕ) (A : ℕ → ℕ → ℝ) (V : ℝ) : Prop := ∃ Q, Sos Q ∧ Z.Le Q A ∧ Q 0 0 ≤ V ∧ R (Z.Psi Q x)

def Seg (A A' : ℕ → ℕ → ℝ) (m : ℕ) (p κ v : ℝ) : Prop := ∀ (R : ℕ → Fn → Prop) x V, Z.At (R 0) x A V → x + m ≤ Z.n →
  (∀ k Ψ Ψ', R k Ψ → Z.Step (p + Z.δ) (κ + Z.ε) Ψ Ψ' → R (k + 1) Ψ') → Z.At (R m) (x + m) A' (V + v)

structure Good : Prop extends Z.Ok where
  N : Z.N = Z.K + 1 + Z.R
  n0 : 0 < Z.n
  soft : Z.Soft Z.n Z.s Z.δ Z.ε Z.τ

variable {Z}

theorem At.mono (h : Z.At R x A V) (hR : ∀ Ψ, R Ψ → R' Ψ) (hA : ∀ i < Z.K + 1, ∀ j < Z.K, 0 ≤ A i j → A i j ≤ A' i j) (hV : V ≤ V') :
    Z.At R' x A' V' := h.imp fun _ ⟨a, b, c, d⟩ =>
  ⟨a, fun i hi j hj => have b := b i hi j hj; ⟨b.1, b.2.trans (hA i hi j hj (b.1.trans b.2))⟩, c.trans hV, hR _ d⟩

namespace Good
variable (G : Z.Good)
include G

theorem sum_w (f : ℕ → ℝ) : ∑ j ∈ range (K + 1), f j * Z.w j = ∑ j ∈ range K, f (j + 1) * Z.w (j + 1) := by simp [sum_range_succ', G.w0]

theorem abs_le_s (hx : x ≤ Z.n) (h : 0 ≤ Z.s i) : |Z.s i * (1 - 2 * (x / Z.n))| ≤ Z.s i := by
  have := G.n0
  --> this : 0 < Z.n
  have a : (x : ℝ) / Z.n ≤ 1 := div_le_one_of_le₀ (by gcongr) (by positivity)
  have b : 0 ≤ (x : ℝ) / Z.n := by positivity
  exact abs_le.2 ⟨by nlinarith, by nlinarith⟩

theorem soft_par (hx : x ≤ Z.n) (hi : i < Z.N) (i0 : i ≠ 0) (h : 0 ≤ Z.s i ∧ 0 < 1 - Z.lam i ^ 2 - 2 * Z.s i / Z.n) :
    Par (fun m => 2 * m * y i + Z.q x i / Z.w i * Z.next y m i ^ 2) (Z.w i * (2 + (exp (Z.s i) + exp (-Z.s i))) / (1 - Z.lam i ^ 2 - 2 * Z.s i / Z.n))
      (Z.w i * exp (Z.s i)) (Z.q (x + 1) i / Z.w i * y i ^ 2) := by
  obtain ⟨w0, l0, l1⟩ := G.modes i hi i0
  --> w0 : 0 < Z.w i;  l0 : 0 < Z.lam i;  l1 : Z.lam i < 1
  have a := G.abs_le_s hx h.1
  --> a : |Z.s i * (1 - 2 * (↑x / ↑Z.n))| ≤ Z.s i
  have d0 := h.2
  --> d0 : 0 < 1 - Z.lam i ^ 2 - 2 * Z.s i / ↑Z.n
  set d := 1 - Z.lam i ^ 2 - 2 * Z.s i / Z.n
  --> ⊢ Par … (… / d) (Z.w i * rexp (Z.s i)) (Z.q (x + 1) i / Z.w i * y i ^ 2)
  set q := Z.q x i
  --> ⊢ Par (fun m => 2 * m * y i + q / Z.w i * Z.next y m i ^ 2) … (Z.w i * rexp (Z.s i)) (Z.q (x + 1) i / Z.w i * y i ^ 2)
  have q0 : 0 < q := exp_pos _
  have q1 : q ≤ exp (Z.s i) := exp_le_exp.2 (le_of_abs_le a)
  have q2 : q + q⁻¹ ≤ exp (Z.s i) + exp (-Z.s i) := by
    have := cosh_le_cosh.2 (a.trans (le_abs_self _))
    --> this : cosh (Z.s i * (1 - 2 * (↑x / ↑Z.n))) ≤ cosh (Z.s i)
    rwa [cosh_eq, cosh_eq, exp_neg, div_le_div_iff_of_pos_right two_pos] at this
  have q3 : q * (Z.lam i ^ 2 + d) ≤ Z.q (x + 1) i := by
    grw [show Z.lam i ^ 2 + d = -(2 * Z.s i / Z.n) + 1 by ring, add_one_le_exp]
    --> ⊢ q * rexp (-(2 * Z.s i / ↑Z.n)) ≤ Z.q (x + 1) i
    exact (exp_add _ _).ge.trans_eq (by push_cast [Use.q]; /-> ⊢ rexp (Z.s i * (1 - 2 * (↑x / ↑Z.n)) + -(2 * Z.s i / ↑Z.n)) = rexp (Z.s i * (1 - 2 * ((↑x + 1) / ↑Z.n))) -/ ring_nf)
  have q4 : (1 + q * Z.lam i) ^ 2 / q ≤ 2 + (q + q⁻¹) := by grw [l1]; /-> ⊢ (1 + q * 1) ^ 2 / q ≤ 2 + (q + q⁻¹) -/ exact le_of_eq (by field_simp; /-> ⊢ (1 + q) ^ 2 = q * 2 + (q ^ 2 + 1) -/ ring)
  clear_value d q
  refine ⟨q / Z.w i * (Z.lam i * y i) ^ 2, (1 + q * Z.lam i) * y i, fun m => ⟨?_, ?_⟩⟩
  --> m : ℝ
  --> ⊢ … m ≤ q / Z.w i * (Z.lam i * y i) ^ 2 + 2 * m * ((1 + q * Z.lam i) * y i) + Z.w i * rexp (Z.s i) * m ^ 2
  · grw [← q1]
    --> ⊢ … ≤ … + Z.w i * q * m ^ 2
    exact le_of_eq (by unfold Sys.next; field_simp; /-> ⊢ 2 * m * y i * Z.w i + q * (y i * Z.lam i + m * Z.w i) ^ 2 = y i * (y i * q * Z.lam i ^ 2 + 2 * m * Z.w i * (1 + q * Z.lam i)) + m ^ 2 * q * Z.w i ^ 2 -/ ring)
  --> m : ℝ
  --> ⊢ q / Z.w i * (Z.lam i * y i) ^ 2 + 2 * m * ((1 + q * Z.lam i) * y i) - … / d * m ^ 2 ≤ Z.q (x + 1) i / Z.w i * y i ^ 2
  · grw [← q2, ← q3, ← q4]
    --> ⊢ … - Z.w i * ((1 + q * Z.lam i) ^ 2 / q) / d * m ^ 2 ≤ q * (Z.lam i ^ 2 + d) / Z.w i * y i ^ 2
    refine (le_add_of_nonneg_right (b := (q * d * y i - Z.w i * (1 + q * Z.lam i) * m) ^ 2 / (q * d * Z.w i)) (by positivity)).trans_eq ?_
    --> ⊢ … + (q * d * y i - Z.w i * (1 + q * Z.lam i) * m) ^ 2 / (q * d * Z.w i) = …
    field_simp; /-> ⊢ q * y i * (q * Z.lam i ^ 2 * y i + Z.w i * 2 * m * (1 + q * Z.lam i)) * d - Z.w i ^ 2 * m ^ 2 * (1 + q * Z.lam i) ^ 2 + (q * y i * d - Z.w i * m * (1 + q * Z.lam i)) ^ 2 = q ^ 2 * y i ^ 2 * d * (Z.lam i ^ 2 + d) -/ ring

theorem step (h : Z.At R x A V) (hx : x ≤ Z.n) (p0 : 0 < p) (F : Z.Fits A ψ) (hκ : Z.kap ψ ≤ κ)
    (hR : ∀ Ψ Ψ', R Ψ → Z.Step (p + Z.δ) (κ + Z.ε) Ψ Ψ' → R' Ψ') : Z.At R' (x + 1) (Z.ev (Z.fix ψ p) A 1) (V + (1 + ψ 0) ^ 2 / p) := by
  obtain ⟨Q, S, L, v, r⟩ := h
  --> Q : ℕ → ℕ → ℝ;  S : Sos Q;  L : Z.Le Q A;  v : Q 0 0 ≤ V;  r : R (Z.Psi Q x)
  have N := G.N
  --> N : Z.N = Z.K + 1 + Z.R
  set z := fun i => ∑ j ∈ range (Z.K + 1), Q i j * Z.w j
  have hz (i) (hi : i < Z.K + 1) : 0 ≤ z i ∧ z i ≤ ψ i ∧ 0 ≤ Z.w i ∧ 0 ≤ Z.lam i ∧ Z.lam i ≤ 1 := by
    simp only [z, G.sum_w]
    --> ⊢ 0 ≤ ∑ j ∈ range Z.K, Q i (j + 1) * Z.w (j + 1) ∧ ∑ j ∈ range Z.K, Q i (j + 1) * Z.w (j + 1) ≤ ψ i ∧ …
    refine ⟨sum_nonneg fun j hj => ?_, (sum_le_sum fun j hj => ?_).trans (F i hi), G.nonneg (by omega)⟩ <;> rw [mem_range] at hj <;>
      have := (G.nonneg (i := j + 1) (by omega)).1
    --> j : ℕ;  hj : j < Z.K;  this : 0 ≤ Z.w (j + 1)  ⊢ 0 ≤ Q i (j + 1) * Z.w (j + 1)
    exacts [mul_nonneg (L i hi j hj).1 this, mul_le_mul_of_nonneg_right (L i hi j hj).2 this]
  refine ⟨_, S.add Z.lam (fun i => 1 + Z.lam i * z i) p0.le, fun i hi j hj => ?_, ?_, hR _ _ r fun y => ?_⟩
  --> i : ℕ;  hi : i < Z.K + 1;  j : ℕ;  hj : j < Z.K
  --> ⊢ 0 ≤ (fun i j => Z.lam i * Z.lam j * Q i j + (1 + Z.lam i * z i) * ((1 + Z.lam j * z j) / p)) i (j + 1) ∧ (fun i j => Z.lam i * Z.lam j * Q i j + (1 + Z.lam i * z i) * ((1 + Z.lam j * z j) / p)) i (j + 1) ≤ Z.ev (Z.fix ψ p) A 1 i j
  · obtain ⟨_, a, -, _, _⟩ := hz i hi
    --> left✝¹ : 0 ≤ z i;  a : z i ≤ ψ i;  left✝ : 0 ≤ Z.lam i;  right✝ : Z.lam i ≤ 1
    obtain ⟨_, b, -⟩ := hz (j + 1) (by omega)
    --> left✝ : 0 ≤ z (j + 1);  b : z (j + 1) ≤ ψ (j + 1)
    obtain ⟨-, _, _⟩ := G.modes (j + 1) (by omega) (by omega)
    --> left✝ : 0 < Z.lam (j + 1);  right✝ : Z.lam (j + 1) < 1
    obtain ⟨_, c⟩ := L i hi j hj
    --> left✝ : 0 ≤ Q i (j + 1);  c : Q i (j + 1) ≤ A i j
    have : 0 < 1 - Z.lam i * Z.lam (j + 1) := by nlinarith
    dsimp only [Base.ev, Base.fix, Base.inv, Base.dec]
    --> ⊢ 0 ≤ Z.lam i * Z.lam (j + 1) * Q i (j + 1) + (1 + Z.lam i * z i) * ((1 + Z.lam (j + 1) * z (j + 1)) / p) ∧ Z.lam i * Z.lam (j + 1) * Q i (j + 1) + (1 + Z.lam i * z i) * ((1 + Z.lam (j + 1) * z (j + 1)) / p) ≤ A i j + (1 - Z.lam i ^ 1 * Z.lam (j + 1) ^ 1) * ((1 + Z.lam i * ψ i) * ((1 + Z.lam (j + 1) * ψ (j + 1)) / p) * (1 / (1 - Z.lam i * Z.lam (j + 1))) - A i j)
    refine ⟨by positivity, ?_⟩
    --> ⊢ Z.lam i * Z.lam (j + 1) * Q i (j + 1) + (1 + Z.lam i * z i) * ((1 + Z.lam (j + 1) * z (j + 1)) / p) ≤ A i j + (1 - Z.lam i ^ 1 * Z.lam (j + 1) ^ 1) * ((1 + Z.lam i * ψ i) * ((1 + Z.lam (j + 1) * ψ (j + 1)) / p) * (1 / (1 - Z.lam i * Z.lam (j + 1))) - A i j)
    grw [a, b, c]
    --> ⊢ Z.lam i * Z.lam (j + 1) * A i j + … ≤ A i j + (1 - Z.lam i ^ 1 * Z.lam (j + 1) ^ 1) * ((1 + Z.lam i * ψ i) * ((1 + Z.lam (j + 1) * ψ (j + 1)) / p) * (1 / (1 - Z.lam i * Z.lam (j + 1))) - A i j)
    · exact le_of_eq (by field_simp; /-> ⊢ Z.lam i * Z.lam (j + 1) * A i j * p + (1 + Z.lam i * ψ i) * (1 + Z.lam (j + 1) * ψ (j + 1)) = A i j * p + ((1 + Z.lam i * ψ i) * (1 + Z.lam (j + 1) * ψ (j + 1)) - A i j * p * (1 - Z.lam i * Z.lam (j + 1))) -/ ring)
    --> ⊢ 0 ≤ 1 + Z.lam i * ψ i
    · grw [← a]; /-> ⊢ 0 ≤ 1 + Z.lam i * z i -/ positivity
  --> ⊢ Z.lam 0 * Z.lam 0 * Q 0 0 + (1 + Z.lam 0 * z 0) * ((1 + Z.lam 0 * z 0) / p) ≤ V + (1 + ψ 0) ^ 2 / p
  · obtain ⟨_, a, -⟩ := hz 0 (by omega)
    --> left✝ : 0 ≤ z 0;  a : z 0 ≤ ψ 0
    grw [← a, ← v]
    --> ⊢ Z.lam 0 * Z.lam 0 * Q 0 0 + (1 + Z.lam 0 * z 0) * ((1 + Z.lam 0 * z 0) / p) ≤ Q 0 0 + (1 + z 0) ^ 2 / p
    simp [G.lam0, sq, mul_div_assoc]
  --> y : ℕ → ℝ
  --> ⊢ Par (fun m => 2 * m * ∑ i ∈ range Z.N, y i + Z.Psi Q x (Z.next y m)) (p + Z.δ) (κ + Z.ε) (Z.Psi (fun i j => Z.lam i * Z.lam j * Q i j + (1 + Z.lam i * z i) * ((1 + Z.lam j * z j) / p)) (x + 1) y)
  refine Par.add (φ := fun m => 2 * m * ∑ i ∈ range (Z.K + 1), y i + qf Z.K Q (Z.next y m)) (p := p) (κ := Z.kap z) ?_
    (.sum fun i hi => G.soft_par hx (by omega) (by omega) (G.soft.1 i hi)) (fun m => ?_) (add_le_add le_rfl G.soft.2.1)
    (add_le_add (hκ.trans' <| sum_le_sum fun i hi => have h := (hz i (mem_range.1 hi)).2; mul_le_mul_of_nonneg_left h.1 h.2.1) G.soft.2.2.1)
  swap
  --> m : ℝ
  --> ⊢ … = 2 * m * ∑ i ∈ range (Z.K + 1), y i + qf Z.K Q (Z.next y m) + ∑ i ∈ range Z.R, (2 * m * y (Z.K + 1 + i) + Z.q x (Z.K + 1 + i) / Z.w (Z.K + 1 + i) * Z.next y m (Z.K + 1 + i) ^ 2)
  · rw [N, sum_range_add, Psi, sum_add_distrib, ← mul_sum]; /-> ⊢ 2 * m * (∑ x ∈ range (Z.K + 1), y x + ∑ x ∈ range Z.R, y (Z.K + 1 + x)) + (qf Z.K Q (Z.next y m) + ∑ i ∈ range Z.R, …) = 2 * m * ∑ i ∈ range (Z.K + 1), y i + qf Z.K Q (Z.next y m) + (2 * m * ∑ i ∈ range Z.R, y (Z.K + 1 + i) + ∑ x_1 ∈ range Z.R, Z.q x (Z.K + 1 + x_1) / Z.w (Z.K + 1 + x_1) * Z.next y m (Z.K + 1 + x_1) ^ 2) -/ ring
  --> ⊢ Par (fun m => 2 * m * ∑ i ∈ range (Z.K + 1), y i + qf Z.K Q (Z.next y m)) p (Z.kap z) (qf Z.K … y)
  set B := ∑ i ∈ range (Z.K + 1), (1 + Z.lam i * z i) * y i
  refine ⟨qf Z.K Q (Z.lam * y), B, fun m => ⟨le_of_eq ?_, ?_⟩⟩
  --> m : ℝ  ⊢ … m = qf Z.K Q (Z.lam * y) + 2 * m * B + Z.kap z * m ^ 2
  · have s (i j) : Q i j = Q j i := by obtain ⟨n, κ, h⟩ := S; /-> hκ : Z.kap ψ ≤ κ✝;  hR : ∀ (Ψ Ψ' : Fn), R Ψ → Z.Step (p + Z.δ) (κ✝ + Z.ε) Ψ Ψ' → R' Ψ';  n : ℕ;  κ : ℕ → ℕ → ℝ;  h : ∀ (i j : ℕ), Q i j = ∑ k ∈ range n, κ k i * κ k j -/ simp only [h, mul_comm]
    have := sum_comm (s := range (Z.K + 1)) (t := range (Z.K + 1)) (f := fun i j => m * Z.lam i * y i * Q i j * Z.w j)
    --> this : ∑ x ∈ range (Z.K + 1), ∑ y_1 ∈ range (Z.K + 1), m * Z.lam x * y x * Q x y_1 * Z.w y_1 = ∑ y_1 ∈ range (Z.K + 1), ∑ x ∈ range (Z.K + 1), m * Z.lam x * y x * Q x y_1 * Z.w y_1
    refine eq_of_sub_eq_zero ((sub_eq_sub_iff_add_eq_add.2 ?_).trans (sub_eq_zero.2 this.symm))
    --> ⊢ … + ∑ x ∈ range (Z.K + 1), ∑ y_1 ∈ range (Z.K + 1), m * Z.lam x * y x * Q x y_1 * Z.w y_1 = ∑ y_1 ∈ range (Z.K + 1), ∑ x ∈ range (Z.K + 1), m * Z.lam x * y x * Q x y_1 * Z.w y_1 + (qf Z.K Q (Z.lam * y) + 2 * m * B + Z.kap z * m ^ 2)
    simp only [B, qf, Base.kap, mul_sum, sum_mul, ← sum_add_distrib]
    --> ⊢ ∑ x ∈ range (Z.K + 1), (2 * m * y x + ∑ j ∈ range (Z.K + 1), Z.next y m x * (Q x j * Z.next y m j) + …) = ∑ x ∈ range (Z.K + 1), (∑ x_1 ∈ range (Z.K + 1), m * Z.lam x_1 * y x_1 * Q x_1 x * Z.w x + (∑ j ∈ range (Z.K + 1), (Z.lam * y) x * (Q x j * (Z.lam * y) j) + 2 * m * ((1 + Z.lam x * z x) * y x) + Z.w x * z x * m ^ 2))
    refine sum_congr rfl fun i _ => ?_
    --> i : ℕ;  x✝ : i ∈ range (Z.K + 1)
    --> ⊢ 2 * m * y i + ∑ j ∈ range (Z.K + 1), Z.next y m i * (Q i j * Z.next y m j) + ∑ y_1 ∈ range (Z.K + 1), m * Z.lam i * y i * Q i y_1 * Z.w y_1 = ∑ x ∈ range (Z.K + 1), m * Z.lam x * y x * Q x i * Z.w i + (∑ j ∈ range (Z.K + 1), (Z.lam * y) i * (Q i j * (Z.lam * y) j) + 2 * m * ((1 + Z.lam i * z i) * y i) + Z.w i * z i * m ^ 2)
    rw [one_add_mul, mul_add, add_comm (∑ _ ∈ _, _), add_left_comm]
    --> ⊢ … = 2 * m * y i + (… + 2 * m * (Z.lam i * z i * y i)) + Z.w i * z i * m ^ 2 + ∑ x ∈ range (Z.K + 1), m * Z.lam x * y x * Q x i * Z.w i
    simp only [z, mul_sum, sum_mul, add_assoc, ← sum_add_distrib, Sys.next, s _ i, Pi.mul_apply]
    --> ⊢ 2 * m * y i + ∑ x ∈ range (Z.K + 1), ((Z.lam i * y i + Z.w i * m) * (Q i x * (Z.lam x * y x + Z.w x * m)) + m * Z.lam i * y i * Q i x * Z.w x) = 2 * m * y i + ∑ x ∈ range (Z.K + 1), (Z.lam i * y i * (Q i x * (Z.lam x * y x)) + (2 * m * (Z.lam i * (Q i x * Z.w x) * y i) + (Z.w i * (Q i x * Z.w x) * m ^ 2 + m * Z.lam x * y x * Q i x * Z.w i)))
    exact congrArg _ (sum_congr rfl fun _ _ => by ring)
  --> m : ℝ  ⊢ qf Z.K Q (Z.lam * y) + 2 * m * B - p * m ^ 2 ≤ qf Z.K … y
  · refine (le_add_of_nonneg_right (b := (B - p * m) ^ 2 / p) (by positivity)).trans_eq ?_
    --> ⊢ … + (B - p * m) ^ 2 / p = …
    trans qf Z.K Q (Z.lam * y) + B * B / p
    --> ⊢ qf Z.K Q (Z.lam * y) + 2 * m * B - p * m ^ 2 + (B - p * m) ^ 2 / p = qf Z.K Q (Z.lam * y) + B * B / p
    · field_simp; /-> ⊢ p * (qf Z.K Q (Z.lam * y) + 2 * m * B - m ^ 2 * p) + (B - m * p) ^ 2 = qf Z.K Q (Z.lam * y) * p + B ^ 2 -/ ring
    --> ⊢ qf Z.K Q (Z.lam * y) + B * B / p = …
    · simp only [B, qf, sum_mul_sum, sum_div, ← sum_add_distrib, Pi.mul_apply]
      --> ⊢ ∑ x ∈ range (Z.K + 1), ∑ x_1 ∈ range (Z.K + 1), (Z.lam x * y x * (Q x x_1 * (Z.lam x_1 * y x_1)) + (1 + Z.lam x * z x) * y x * ((1 + Z.lam x_1 * z x_1) * y x_1) / p) = ∑ x ∈ range (Z.K + 1), ∑ x_1 ∈ range (Z.K + 1), y x * ((Z.lam x * Z.lam x_1 * Q x x_1 + (1 + Z.lam x * z x) * ((1 + Z.lam x_1 * z x_1) / p)) * y x_1)
      exact sum_congr rfl fun _ _ => sum_congr rfl fun _ _ => by ring

theorem seg (B : ℕ → ℕ → ℕ → ℝ) (ψ : ℕ → ℕ → ℝ) (v : ℕ → ℝ) (p0 : 0 < p) (h0 : v 0 = 0 ∧ ∀ i j, B 0 i j = A i j)
    (h : ∀ k < m, Z.Fits (B k) (ψ k) ∧ Z.kap (ψ k) ≤ κ ∧ v k + (1 + ψ k 0) ^ 2 / p ≤ v (k + 1) ∧
      ∀ i < Z.K + 1, ∀ j < Z.K, Z.ev (Z.fix (ψ k) p) (B k) 1 i j ≤ B (k + 1) i j)
    (hA : ∀ i < Z.K + 1, ∀ j < Z.K, B m i j ≤ A' i j) (hv : v m = c) : Z.Seg A A' m p κ c := by
  refine fun R x V a hx hR => At.mono ?_ (fun _ => id) (fun i hi j hj _ => hA i hi j hj) (add_le_add le_rfl hv.le)
  --> R : ℕ → Fn → Prop;  x : ℕ;  V : ℝ;  a : Z.At (R 0) x A V;  hx : x + m ≤ Z.n
  --> hR : ∀ (k : ℕ) (Ψ Ψ' : Fn), R k Ψ → Z.Step (p + Z.δ) (κ + Z.ε) Ψ Ψ' → R (k + 1) Ψ'
  --> ⊢ Z.At (R m) (x + m) (B m) (V + v m)
  clear hA hv
  induction m with
  --> h : ∀ k < 0, Z.Fits (B k) (ψ k) ∧ Z.kap (ψ k) ≤ κ ∧ v k + (1 + ψ k 0) ^ 2 / p ≤ v (k + 1) ∧ ∀ i < Z.K + 1, ∀ j < Z.K, Z.ev (Z.fix (ψ k) p) (B k) 1 i j ≤ B (k + 1) i j
  --> hx : x + 0 ≤ Z.n  ⊢ Z.At (R 0) (x + 0) (B 0) (V + v 0)
  | zero => exact a.mono (fun _ => id) (by simp [h0]) (by simp [h0])
  | succ m ih =>
    --> ih : (∀ k < m, Z.Fits (B k) (ψ k) ∧ Z.kap (ψ k) ≤ κ ∧ v k + (1 + ψ k 0) ^ 2 / p ≤ v (k + 1) ∧ ∀ i < Z.K + 1, ∀ j < Z.K, Z.ev (Z.fix (ψ k) p) (B k) 1 i j ≤ B (k + 1) i j) → x + m ≤ Z.n → Z.At (R m) (x + m) (B m) (V + v m)
    --> h : ∀ k < m + 1, …;  hx : x + (m + 1) ≤ Z.n
    --> ⊢ Z.At (R (m + 1)) (x + (m + 1)) (B (m + 1)) (V + v (m + 1))
    obtain ⟨h, F, a, b, c⟩ := Nat.forall_lt_succ_right.1 h
    --> h : ∀ m_1 < m, Z.Fits (B m_1) (ψ m_1) ∧ Z.kap (ψ m_1) ≤ κ ∧ v m_1 + (1 + ψ m_1 0) ^ 2 / p ≤ v (m_1 + 1) ∧ ∀ i < Z.K + 1, ∀ j < Z.K, Z.ev (Z.fix (ψ m_1) p) (B m_1) 1 i j ≤ B (m_1 + 1) i j
    --> F : Z.Fits (B m) (ψ m);  a : Z.kap (ψ m) ≤ κ;  b : v m + (1 + ψ m 0) ^ 2 / p ≤ v (m + 1)
    --> c : ∀ i < Z.K + 1, ∀ j < Z.K, Z.ev (Z.fix (ψ m) p) (B m) 1 i j ≤ B (m + 1) i j
    exact (G.step (ih h (by omega)) (by omega) p0 F a (hR m)).mono (fun _ => id) (fun i hi j hj _ => c i hi j hj) (by linarith)

theorem fits (F : Z.Fits A ψ) (h : ∀ i < Z.K + 1, ∀ j < Z.K, A' i j ≤ A i j) : Z.Fits A' ψ := fun i hi =>
  (sum_le_sum fun j hj => mul_le_mul_of_nonneg_right (h i hi j (mem_range.1 hj)) (G.nonneg (by grind [G.N])).1).trans (F i hi)

theorem ratio (hi : i < Z.K + 1) (hj : j < Z.K) : ∃ r : ℝ, 0 ≤ r ∧ r < 1 ∧ Z.inv i j = 1 / (1 - r) ∧ ∀ x, Z.dec x i j = 1 - r ^ x := by
  have N := G.N
  --> N : Z.N = Z.K + 1 + Z.R
  obtain ⟨-, _, a⟩ := G.nonneg (i := i) (by omega)
  --> left✝ : 0 ≤ Z.lam i;  a : Z.lam i ≤ 1
  obtain ⟨-, p, b⟩ := G.modes (j + 1) (by omega) (by omega)
  --> p : 0 < Z.lam (j + 1);  b : Z.lam (j + 1) < 1
  exact ⟨_, by positivity, by nlinarith, rfl, fun _ => by rw [mul_pow]; /-> ⊢ Z.dec x✝ i j = 1 - Z.lam i ^ x✝ * Z.lam (j + 1) ^ x✝ -/ rfl⟩

theorem dec_le (hi : i < Z.K + 1) (hj : j < Z.K) (h : x ≤ m) : 0 ≤ Z.dec x i j ∧ Z.dec x i j ≤ Z.dec m i j ∧ Z.dec m i j ≤ 1 := by
  obtain ⟨r, r0, r1, -, e⟩ := G.ratio hi hj
  --> r : ℝ;  r0 : 0 ≤ r;  r1 : r < 1;  e : ∀ (x : ℕ), Z.dec x i j = 1 - r ^ x
  simp only [e]
  --> ⊢ 0 ≤ 1 - r ^ x ∧ 1 - r ^ x ≤ 1 - r ^ m ∧ 1 - r ^ m ≤ 1
  exact ⟨sub_nonneg.2 (pow_le_one₀ r0 r1.le), sub_le_sub_left (pow_le_pow_of_le_one r0 r1.le h) 1, sub_le_self _ (by positivity)⟩

theorem seg_const (p0 : 0 < p) (hκ : Z.kap ψ ≤ κ) (F : ∀ k < m, Z.Fits (Z.ev (Z.fix ψ p) A k) ψ)
    (hA : ∀ i < Z.K + 1, ∀ j < Z.K, Z.ev (Z.fix ψ p) A m i j ≤ A' i j) : Z.Seg A A' m p κ (m * ((1 + ψ 0) ^ 2 / p)) := by
  refine G.seg _ (fun _ => ψ) (· * ((1 + ψ 0) ^ 2 / p)) p0 (by simp [Base.ev, Base.dec])
    (fun k hk => ⟨F k hk, hκ, le_of_eq ?_, fun _ _ _ _ => le_of_eq ?_⟩) hA rfl <;> push_cast [Base.ev, Base.dec] <;> ring

theorem seg_line {ψ' : ℕ → ℝ} (p0 : 0 < p) (m0 : 0 < m) (hκ : Z.kap ψ ≤ κ) (hκ' : Z.kap ψ' ≤ κ)
    (F : Z.Fits (Z.hull (Z.fix ψ p) (Z.slope ψ ψ' p m) A m) ψ) (F' : Z.Fits A' ψ') (hA : ∀ i j, A' i j = Z.ev' (Z.fix ψ p) (Z.slope ψ ψ' p m) A m i j) :
    Z.Seg A A' m p κ (m * (((1 + ψ 0) ^ 2 + (1 - 1 / m) / 2 * ((1 + ψ' 0) ^ 2 - (1 + ψ 0) ^ 2)) / p)) := by
  refine G.seg _ (fun k i => (1 - k / m) * ψ i + k / m * ψ' i) (fun k => k * ((1 + ψ 0) ^ 2 + (k - 1) / m / 2 * ((1 + ψ' 0) ^ 2 - (1 + ψ 0) ^ 2)) / p)
    p0 (by simp [Base.ev', Base.ev, Base.dec]) (fun k hk => ?_) (fun i _ j _ => (hA i j).ge) (by field_simp)
  --> k : ℕ;  hk : k < m  ⊢ (long)
  push_cast
  obtain ⟨u, u0, u1, e⟩ : ∃ u : ℝ, 0 ≤ u ∧ 0 ≤ 1 - u ∧ k = u * m :=
    ⟨k / m, by positivity, sub_nonneg.2 (div_le_one_of_le₀ (by gcongr) (by positivity)), by field_simp⟩
  rw [e, mul_div_cancel_right₀ _ (by positivity)]
  refine ⟨G.fits (A := fun i j => (1 - u) * Z.hull (Z.fix ψ p) (Z.slope ψ ψ' p m) A m i j + u * A' i j) (fun i hi => ?_) fun i hi j hj => ?_,
    le_of_eq_of_le (b := (1 - u) * Z.kap ψ + u * Z.kap ψ') ?_ (by nlinarith), ?_, fun i hi j hj => ?_⟩
  --> i : ℕ;  hi : i < Z.K + 1
  --> ⊢ ∑ j ∈ range Z.K, (fun i j => (1 - u) * Z.hull (Z.fix ψ p) (Z.slope ψ ψ' p m) A m i j + u * A' i j) i j * Z.w (j + 1) ≤ (1 - u) * ψ i + u * ψ' i
  · simp only [add_mul, sum_add_distrib, mul_assoc, ← mul_sum]
    --> ⊢ (1 - u) * ∑ i_1 ∈ range Z.K, Z.hull (Z.fix ψ p) (Z.slope ψ ψ' p m) A m i i_1 * Z.w (i_1 + 1) + u * ∑ i_1 ∈ range Z.K, A' i i_1 * Z.w (i_1 + 1) ≤ (1 - u) * ψ i + u * ψ' i
    grw [F i hi, F' i hi]
  --> i : ℕ;  hi : i < Z.K + 1;  j : ℕ;  hj : j < Z.K
  --> ⊢ Z.ev' (Z.fix ψ p) (Z.slope ψ ψ' p m) A k i j ≤ (1 - u) * Z.hull (Z.fix ψ p) (Z.slope ψ ψ' p m) A m i j + u * A' i j
  · obtain ⟨r, r0, r1, -, d⟩ := G.ratio hi hj
    --> r : ℝ;  r0 : 0 ≤ r;  r1 : r < 1;  d : ∀ (x : ℕ), Z.dec x i j = 1 - r ^ x
    have s (n) : 1 - r ^ n = (1 - r) * ∑ i ∈ range n, r ^ i := (mul_neg_geom_sum r n).symm
    have b (n : ℕ) : (1 - r) * (n * r ^ n) ≤ 1 - r ^ n ∧ 1 - r ^ n ≤ (1 - r) * n := by
      rw [s]
      --> ⊢ (1 - r) * (↑n * r ^ n) ≤ (1 - r) * ∑ i ∈ range n, r ^ i ∧ (1 - r) * ∑ i ∈ range n, r ^ i ≤ (1 - r) * ↑n
      constructor <;> refine mul_le_mul_of_nonneg_left ?_ (sub_pos.2 r1).le
      --> ⊢ ↑n * r ^ n ≤ ∑ i ∈ range n, r ^ i
      · simpa using sum_le_sum (s := range n) fun _ h => pow_le_pow_of_le_one r0 r1.le (mem_range_le h)
      --> ⊢ ∑ i ∈ range n, r ^ i ≤ ↑n
      · simpa using sum_le_sum (s := range n) fun i _ => pow_le_one₀ (n := i) r0 r1.le
    obtain ⟨n, en⟩ := exists_add_of_le hk.le
    --> n : ℕ;  en : m = k + n
    have e1 : (n : ℝ) = (1 - u) * m := by rw [one_sub_mul, ← e, en]; /-> ⊢ ↑n = ↑(k + n) - ↑k -/ simp
    have e2 : r ^ m = r ^ k * r ^ n := by rw [en, pow_add]
    have bk := (e ▸ b k).1; have bn := e1 ▸ b n; have bm := (e2 ▸ b m).2
    --> bk : (1 - r) * (u * ↑m * r ^ k) ≤ 1 - r ^ k
    --> bn : (1 - r) * ((1 - u) * ↑m * r ^ n) ≤ 1 - r ^ n ∧ 1 - r ^ n ≤ (1 - r) * ((1 - u) * ↑m)
    --> bm : 1 - r ^ k * r ^ n ≤ (1 - r) * ↑m
    have c1 : 0 ≤ 1 - r ^ k - u * (1 - r ^ m) := by rw [e2]; /-> ⊢ 0 ≤ 1 - r ^ k - u * (1 - r ^ k * r ^ n) -/ linear_combination (1 - u) * bk + u * r ^ k * bn.2
    have c2 : 1 - r ^ k - u * (1 - r ^ m) ≤ (1 - u) * (1 - r ^ m) ^ 2 := by rw [e2]; /-> ⊢ 1 - r ^ k - u * (1 - r ^ k * r ^ n) ≤ (1 - u) * (1 - r ^ k * r ^ n) ^ 2 -/ linear_combination r ^ k * bn.1 + (1 - u) * (r ^ k * r ^ n) * bm
    simp only [hA, Base.ev', Base.ev, Base.hull, d, e]
    --> ⊢ A i j + (1 - r ^ k) * (Z.fix ψ p i j - Z.slope ψ ψ' p m i j * Z.inv i j - A i j) + u * ↑m * Z.slope ψ ψ' p m i j ≤ (1 - u) * (A i j + (1 - r ^ m) ^ 2 * max (Z.fix ψ p i j - Z.slope ψ ψ' p m i j * Z.inv i j - A i j) 0) + u * (A i j + (1 - r ^ m) * (Z.fix ψ p i j - Z.slope ψ ψ' p m i j * Z.inv i j - A i j) + ↑m * Z.slope ψ ψ' p m i j)
    generalize _ - A i j = c
    --> c : ℝ
    --> ⊢ A i j + (1 - r ^ k) * c + u * ↑m * Z.slope ψ ψ' p m i j ≤ (1 - u) * (A i j + (1 - r ^ m) ^ 2 * max c 0) + u * (A i j + (1 - r ^ m) * c + ↑m * Z.slope ψ ψ' p m i j)
    linear_combination (1 - r ^ k - u * (1 - r ^ m)) * le_max_left c 0 + max c 0 * c2
  --> ⊢ (Z.kap fun i => (1 - u) * ψ i + u * ψ' i) = (1 - u) * Z.kap ψ + u * Z.kap ψ'
  · simp only [Base.kap, mul_add, sum_add_distrib, mul_sum, mul_left_comm]
  --> ⊢ u * ↑m * ((1 + ψ 0) ^ 2 + (u * ↑m - 1) / ↑m / 2 * ((1 + ψ' 0) ^ 2 - (1 + ψ 0) ^ 2)) / p + (1 + ((1 - u) * ψ 0 + u * ψ' 0)) ^ 2 / p ≤ (u * ↑m + 1) * ((1 + ψ 0) ^ 2 + (u * ↑m + 1 - 1) / ↑m / 2 * ((1 + ψ' 0) ^ 2 - (1 + ψ 0) ^ 2)) / p
  · exact (le_add_of_nonneg_right (b := u * (1 - u) * (ψ' 0 - ψ 0) ^ 2 / p) (by positivity)).trans_eq (by field_simp; /-> ⊢ ↑m * (u * (↑m * (1 + ψ 0) ^ 2 * 2 + (u * ↑m - 1) * ((1 + ψ' 0) ^ 2 - (1 + ψ 0) ^ 2)) + 2 * (1 + (ψ 0 * (1 - u) + u * ψ' 0)) ^ 2 + u * 2 * (1 - u) * (ψ' 0 - ψ 0) ^ 2) = (u * ↑m + 1) * (↑m * (1 + ψ 0) ^ 2 * 2 + ((1 + ψ' 0) ^ 2 - (1 + ψ 0) ^ 2) * (u * ↑m + 1 - 1)) -/ ring)
  --> i : ℕ;  hi : i < Z.K + 1;  j : ℕ;  hj : j < Z.K
  --> ⊢ Z.ev (Z.fix (fun i => (1 - u) * ψ i + u * ψ' i) p) (Z.ev' (Z.fix ψ p) (Z.slope ψ ψ' p m) A k) 1 i j ≤ Z.ev' (Z.fix ψ p) (Z.slope ψ ψ' p m) A (k + 1) i j
  obtain ⟨r, -, r1, v, d⟩ := G.ratio hi hj
  --> r : ℝ;  r1 : r < 1;  v : Z.inv i j = 1 / (1 - r);  d : ∀ (x : ℕ), Z.dec x i j = 1 - r ^ x
  rw [← sub_pos] at r1
  --> r1 : 0 < 1 - r
  push_cast [Base.ev', Base.ev, Base.fix, Base.slope, v, d, e]
  have a := sub_nonneg.2 (le_max_left (Z.lam i * (ψ' i - ψ i) / m / p * (Z.lam (j + 1) * (ψ' (j + 1) - ψ (j + 1)))) 0)
  --> a : 0 ≤ max (Z.lam i * (ψ' i - ψ i) / ↑m / p * (Z.lam (j + 1) * (ψ' (j + 1) - ψ (j + 1)))) 0 - Z.lam i * (ψ' i - ψ i) / ↑m / p * (Z.lam (j + 1) * (ψ' (j + 1) - ψ (j + 1)))
  --> ⊢ (long)
  generalize ec : max _ (0 : ℝ) = c at a ⊢
  --> c : ℝ;  ec : max (Z.lam i * (ψ' i - ψ i) / ↑m / p * (Z.lam (j + 1) * (ψ' (j + 1) - ψ (j + 1)))) 0 = c
  --> a : 0 ≤ c - Z.lam i * (ψ' i - ψ i) / ↑m / p * (Z.lam (j + 1) * (ψ' (j + 1) - ψ (j + 1)))  ⊢ (long)
  have c0 : 0 ≤ c := ec ▸ le_max_right ..
  exact (le_add_of_nonneg_right (mul_nonneg (mul_nonneg u0 m.cast_nonneg) (add_nonneg (mul_nonneg u0 a) (mul_nonneg u1 c0)))).trans_eq (by field_simp; ring)

theorem bulk {Ψ : Fn} (S : Sos Q) (L : Z.Le Q A) (hx : x ≤ Z.n) (h : Below f c (Z.Psi Q x)) (r : Z.Run m (Z.Psi Q x) Ψ)
    (C : Z.At (Z.Run m (Z.Psi 0 0)) j A' V) (p1 : p < 1)
    (hp : ∑ i ∈ range (Z.K + 1), Z.w i * ∑ j ∈ range Z.K, A i j * A' i j * Z.w (j + 1) + Z.τ / Z.b ≤ p) :
    Below (Z.tr^[m] f) (c - log (1 - p) / 2) Ψ := by
  obtain ⟨n, κ, S⟩ := S
  --> n : ℕ;  κ : ℕ → ℕ → ℝ;  S : ∀ (i j : ℕ), Q i j = ∑ k ∈ range n, κ k i * κ k j
  obtain ⟨C, ⟨_, _, SC⟩, LC, -, rC⟩ := C
  --> C : ℕ → ℕ → ℝ;  SC : ∀ (i j : ℕ), C i j = ∑ k ∈ range w✝¹, w✝ k i * w✝ k j;  LC : Z.Le C A'
  --> rC : Z.Run m (Z.Psi 0 0) (Z.Psi C j)
  have N := G.N
  --> N : Z.N = Z.K + 1 + Z.R
  have md (i) (hi : i ∈ range Z.R) := G.modes (Z.K + 1 + i) (by grind) (by omega)
  --> md : ∀ i ∈ range Z.R, 0 < Z.w (Z.K + 1 + i) ∧ 0 < Z.lam (Z.K + 1 + i) ∧ Z.lam (Z.K + 1 + i) < 1
  have qw (x i) (hi : i ∈ range Z.R) : 0 ≤ Z.q x (Z.K + 1 + i) / Z.w (Z.K + 1 + i) := (div_pos (exp_pos _) (md i hi).1).le
  refine G.toOk.bulk h r ((range n).disjSum (range Z.R))
    (Sum.elim (fun k => ∑ i ∈ range (Z.K + 1), κ k i • .proj i) fun i => √(Z.q x (Z.K + 1 + i) / Z.w (Z.K + 1 + i)) • .proj (Z.K + 1 + i))
    (Sum.elim (fun k => qf Z.K C (κ k * Z.w)) fun i => Z.w (Z.K + 1 + i) * exp (Z.s (Z.K + 1 + i)) / (1 - Z.lam (Z.K + 1 + i) ^ 2) / Z.b)
    (fun y => ?_) ?_ (hp.trans' ?_) p1
  --> y : ℕ → ℝ
  --> ⊢ Z.Psi Q x y = ∑ k ∈ (range n).disjSum (range Z.R), (Sum.elim (fun k => ∑ i ∈ range (Z.K + 1), κ k i • LinearMap.proj i) (fun i => √(Z.q x (Z.K + 1 + i) / Z.w (Z.K + 1 + i)) • LinearMap.proj (Z.K + 1 + i)) k) y ^ 2
  · rw [sum_disjSum, Psi, qf_eq S]
    --> ⊢ ∑ k ∈ range n, (∑ i ∈ range (Z.K + 1), κ k i * y i) ^ 2 + ∑ i ∈ range Z.R, Z.q x (Z.K + 1 + i) / Z.w (Z.K + 1 + i) * y (Z.K + 1 + i) ^ 2 = ∑ x_1 ∈ range n, (Sum.elim … … (Sum.inl x_1)) y ^ 2 + ∑ x_1 ∈ range Z.R, (Sum.elim (fun k => ∑ i ∈ range (Z.K + 1), κ k i • LinearMap.proj i) (fun i => √(Z.q x (Z.K + 1 + i) / Z.w (Z.K + 1 + i)) • LinearMap.proj (Z.K + 1 + i)) (Sum.inr x_1)) y ^ 2
    exact congrArg₂ _ (by simp) (sum_congr rfl fun i hi => by simp [mul_pow, qw x i hi])
  · rintro (k | i) hi
    --> k : ℕ;  hi : Sum.inl k ∈ (range n).disjSum (range Z.R)  ⊢ (long)
    · refine ⟨le_of_le_of_eq (by positivity) (qf_eq SC).symm, fun u => ?_⟩
      --> u : Fin m → ℝ
      --> ⊢ ((Sum.elim (fun k => ∑ i ∈ range (Z.K + 1), κ k i • LinearMap.proj i) (fun i => √(Z.q x (Z.K + 1 + i) / Z.w (Z.K + 1 + i)) • LinearMap.proj (Z.K + 1 + i)) (Sum.inl k)) fun i => Z.w i * (Z.u i m) u) ^ 2 ≤ Sum.elim (fun k => qf Z.K C (κ k * Z.w)) (fun i => Z.w (Z.K + 1 + i) * rexp (Z.s (Z.K + 1 + i)) / (1 - Z.lam (Z.K + 1 + i) ^ 2) / Z.b) (Sum.inl k) * ((Z.E m) u) u
      have := discrim_le_zero (a := qf Z.K C (κ k * Z.w)) (b := -2 * ∑ i ∈ range (Z.K + 1), κ k i * (Z.w i * Z.u i m u)) (c := Z.E m u u) fun t => by
        --> t : ℝ
        --> ⊢ 0 ≤ qf Z.K C (κ k * Z.w) * (t * t) + (-2 * ∑ i ∈ range (Z.K + 1), κ k i * (Z.w i * (Z.u i m) u)) * t + ((Z.E m) u) u
        have := le_of_add_le_of_nonneg_left (rC (fun i => if i ∈ range (Z.K + 1) then t * (κ k i * Z.w i) else 0) u)
          (add_nonneg (by simp [qf]) (sum_nonneg fun i hi => mul_nonneg (qw 0 i hi) (sq_nonneg _)))
        --> this : 2 * ∑ i ∈ range Z.N, (fun i => if i ∈ range (Z.K + 1) then t * (κ k i * Z.w i) else 0) i * (Z.u i m) u - ((Z.E m) u) u ≤ Z.Psi C j fun i => if i ∈ range (Z.K + 1) then t * (κ k i * Z.w i) else 0
        rw [N, sum_range_add] at this
        --> this : 2 * (∑ x ∈ range (Z.K + 1), … x * (Z.u x m) u + ∑ x ∈ range Z.R, (fun i => …) (Z.K + 1 + x) * (Z.u (Z.K + 1 + x) m) u) - ((Z.E m) u) u ≤ Z.Psi C j fun i => if i ∈ range (Z.K + 1) then t * (κ k i * Z.w i) else 0
        simp +contextual only [Psi, qf, if_true, Pi.mul_apply] at this ⊢
        --> ⊢ 0 ≤ (∑ x ∈ range (Z.K + 1), ∑ x_1 ∈ range (Z.K + 1), κ k x * Z.w x * (C x x_1 * (κ k x_1 * Z.w x_1))) * (t * t) + … + ((Z.E m) u) u
        simp [mul_assoc, mul_left_comm _ t, ← mul_sum, add_assoc Z.K] at this ⊢
        --> this : t * (2 * ∑ i ∈ range (Z.K + 1), κ k i * (Z.w i * (Z.u i m) u)) ≤ t * (t * ∑ i ∈ range (Z.K + 1), κ k i * (Z.w i * ∑ i_1 ∈ range (Z.K + 1), C i i_1 * (κ k i_1 * Z.w i_1))) + ((Z.E m) u) u
        --> ⊢ 0 ≤ t * ((∑ x ∈ range (Z.K + 1), κ k x * (Z.w x * ∑ i ∈ range (Z.K + 1), C x i * (κ k i * Z.w i))) * t) + -(2 * ((∑ i ∈ range (Z.K + 1), κ k i * (Z.w i * (Z.u i m) u)) * t)) + ((Z.E m) u) u
        linarith
      --> this : discrim (qf Z.K C (κ k * Z.w)) (-2 * ∑ i ∈ range (Z.K + 1), κ k i * (Z.w i * (Z.u i m) u)) (((Z.E m) u) u) ≤ 0
      simp [discrim] at this ⊢
      --> this : (2 * ∑ i ∈ range (Z.K + 1), κ k i * (Z.w i * (Z.u i m) u)) ^ 2 ≤ 4 * qf Z.K C (κ k * Z.w) * ((Z.E m) u) u
      --> ⊢ (∑ x ∈ range (Z.K + 1), κ k x * (Z.w x * (Z.u x m) u)) ^ 2 ≤ qf Z.K C (κ k * Z.w) * ((Z.E m) u) u
      linarith
    --> i : ℕ;  hi : Sum.inr i ∈ (range n).disjSum (range Z.R)  ⊢ (long)
    rw [inr_mem_disjSum] at hi
    --> hi : i ∈ range Z.R  ⊢ (long)
    obtain ⟨w0, l0, l1⟩ := md i hi
    --> w0 : 0 < Z.w (Z.K + 1 + i);  l0 : 0 < Z.lam (Z.K + 1 + i);  l1 : Z.lam (Z.K + 1 + i) < 1  ⊢ (long)
    have b0 := G.b0
    --> b0 : 0 < Z.b  ⊢ (long)
    have : 0 < 1 - Z.lam (Z.K + 1 + i) ^ 2 := by nlinarith
    simp only [Sum.elim_inr, LinearMap.smul_apply, LinearMap.proj_apply, smul_eq_mul, mul_pow, sq_sqrt (qw x i hi)]
    --> ⊢ 0 ≤ Z.w (Z.K + 1 + i) * rexp (Z.s (Z.K + 1 + i)) / (1 - Z.lam (Z.K + 1 + i) ^ 2) / Z.b ∧ ∀ (m_1 : Fin m → ℝ), Z.q x (Z.K + 1 + i) / Z.w (Z.K + 1 + i) * (Z.w (Z.K + 1 + i) ^ 2 * (Z.u (Z.K + 1 + i) m) m_1 ^ 2) ≤ Z.w (Z.K + 1 + i) * rexp (Z.s (Z.K + 1 + i)) / (1 - Z.lam (Z.K + 1 + i) ^ 2) / Z.b * ((Z.E m) m_1) m_1
    refine ⟨by positivity, fun u => ?_⟩
    --> u : Fin m → ℝ  ⊢ … * (Z.w (Z.K + 1 + i) ^ 2 * (Z.u (Z.K + 1 + i) m) u ^ 2) ≤ … * ((Z.E m) u) u
    grw [← G.le_E, ← Z.u_sq_le (i := Z.K + 1 + i), q, le_of_abs_le (G.abs_le_s hx (G.soft.1 i (mem_range.1 hi)).1)]
    --> ⊢ rexp (Z.s ((fun i => Z.K + 1 + i) i)) / Z.w (Z.K + 1 + i) * … ≤ … * (Z.b * ((1 - Z.lam (Z.K + 1 + i) ^ 2) * (Z.u (Z.K + 1 + i) m) u ^ 2))
    exact le_of_eq (by field_simp)
  --> ⊢ ∑ k ∈ (range n).disjSum (range Z.R), Sum.elim (fun k => qf Z.K C (κ k * Z.w)) (fun i => Z.w (Z.K + 1 + i) * rexp (Z.s (Z.K + 1 + i)) / (1 - Z.lam (Z.K + 1 + i) ^ 2) / Z.b) k ≤ ∑ i ∈ range (Z.K + 1), Z.w i * ∑ j ∈ range Z.K, A i j * A' i j * Z.w (j + 1) + Z.τ / Z.b
  have := G.b0
  --> this : 0 < Z.b
  grw [sum_disjSum, ← G.soft.2.2.2, sum_div]
  --> ⊢ ∑ x ∈ range n, Sum.elim (fun k => qf Z.K C (κ k * Z.w)) … (Sum.inl x) + ∑ x ∈ range Z.R, Sum.elim (fun k => qf Z.K C (κ k * Z.w)) (fun i => Z.w (Z.K + 1 + i) * rexp (Z.s (Z.K + 1 + i)) / (1 - Z.lam (Z.K + 1 + i) ^ 2) / Z.b) (Sum.inr x) ≤ … + ∑ i ∈ range Z.R, Z.w ((fun i => Z.K + 1 + i) i) * rexp (Z.s ((fun i => Z.K + 1 + i) i)) / (1 - Z.lam ((fun i => Z.K + 1 + i) i) ^ 2) / Z.b
  dsimp only [Sum.elim_inl, qf]
  --> ⊢ ∑ x ∈ range n, ∑ i ∈ range (Z.K + 1), ∑ j ∈ range (Z.K + 1), (κ x * Z.w) i * (C i j * (κ x * Z.w) j) + ∑ x ∈ range Z.R, Sum.elim (fun k => ∑ i ∈ range (Z.K + 1), ∑ j ∈ range (Z.K + 1), (κ k * Z.w) i * (C i j * (κ k * Z.w) j)) … (Sum.inr x) ≤ … + ∑ i ∈ range Z.R, Z.w (Z.K + 1 + i) * rexp (Z.s (Z.K + 1 + i)) / (1 - Z.lam (Z.K + 1 + i) ^ 2) / Z.b
  refine add_le_add (sum_comm.trans_le (sum_le_sum fun i hi => ?_)) le_rfl
  --> i : ℕ;  hi : i ∈ range (Z.K + 1)  ⊢ ∑ x ∈ range n, … ≤ …
  rw [mem_range] at hi
  --> hi : i < Z.K + 1
  have := (G.nonneg (i := i) (by omega)).1
  --> this : 0 ≤ Z.w i
  refine le_mul_of_le_mul_of_nonneg_left ?_ (G.fits (A := fun i j => A i j * A' i j) (fun _ _ => le_rfl) (fun i hi j hj =>
    mul_le_mul_of_nonneg (L i hi j hj).2 (LC i hi j hj).2 (L i hi j hj).1 (And.elim le_trans (LC i hi j hj))) i hi) this
  --> ⊢ … ≤ Z.w i * ∑ j ∈ range Z.K, Q i (j + 1) * C i (j + 1) * Z.w (j + 1)
  rw [← G.sum_w fun j => Q i j * C i j, sum_comm]
  --> ⊢ ∑ y ∈ range (Z.K + 1), ∑ x ∈ range n, (κ x * Z.w) i * (C i y * (κ x * Z.w) y) ≤ Z.w i * ∑ j ∈ range (Z.K + 1), Q i j * C i j * Z.w j
  simp only [S, mul_sum, sum_mul, Pi.mul_apply]
  --> ⊢ ∑ x ∈ range (Z.K + 1), ∑ x_1 ∈ range n, κ x_1 i * Z.w i * (C i x * (κ x_1 x * Z.w x)) ≤ ∑ x ∈ range (Z.K + 1), ∑ i_1 ∈ range n, Z.w i * (κ i_1 i * κ i_1 x * C i x * Z.w x)
  exact sum_le_sum fun _ _ => sum_le_sum fun _ _ => le_of_eq (by ring)

omit G in
theorem segs {C : Cert} {H : ℕ → ℕ} {R : ℕ → ℝ → Fn → Prop} {pr : ℕ → ℝ} (hH : ∑ s ∈ range C.S, H s = Z.n)
    (h : ∀ s < C.S, Z.Seg (C.A s) (C.A (s + 1)) (H s) (C.p s) (C.κ s) (H s * C.v s)) (ij : i ≤ j) (jS : j ≤ C.S)
    (hR : ∀ s < j, i ≤ s → ∀ x c Ψ Ψ', R x c Ψ → Z.Step (C.p s + Z.δ) (C.κ s + Z.ε) Ψ Ψ' → R (x + 1) (c + pr s) Ψ') :
    let I := fun i => Z.At (R (∑ s ∈ range i, H s) (∑ s ∈ range i, H s * pr s)) (∑ s ∈ range i, H s) (C.A i)
      (V + ∑ s ∈ range i, H s * C.v s)
    I i → I j := by
  intro I a
  --> I : ℕ → Prop;  a : I i
  induction j, ij using Nat.le_induction with
  --> jS : i ≤ C.S
  --> hR : ∀ s < i, i ≤ s → ∀ (x : ℕ) (c : ℝ) (Ψ Ψ' : Fn), R x c Ψ → Z.Step (C.p s + Z.δ) (C.κ s + Z.ε) Ψ Ψ' → R (x + 1) (c + pr s) Ψ'
  --> ⊢ I i
  | base => exact a
  | succ j ij ih =>
    --> ih : j ≤ C.S → (∀ s < j, i ≤ s → ∀ (x : ℕ) (c : ℝ) (Ψ Ψ' : Fn), R x c Ψ → Z.Step (C.p s + Z.δ) (C.κ s + Z.ε) Ψ Ψ' → R (x + 1) (c + pr s) Ψ') → I j
    --> jS : j + 1 ≤ C.S;  hR : ∀ s < j + 1, …  ⊢ I (j + 1)
    rw [Nat.forall_lt_succ_right] at hR
    --> hR : (∀ m < j, i ≤ m → ∀ (x : ℕ) (c : ℝ) (Ψ Ψ' : Fn), R x c Ψ → Z.Step (C.p m + Z.δ) (C.κ m + Z.ε) Ψ Ψ' → R (x + 1) (c + pr m) Ψ') ∧ (i ≤ j → ∀ (x : ℕ) (c : ℝ) (Ψ Ψ' : Fn), R x c Ψ → Z.Step (C.p j + Z.δ) (C.κ j + Z.ε) Ψ Ψ' → R (x + 1) (c + pr j) Ψ')
    simp only [I, sum_range_succ, ← add_assoc]
    --> ⊢ Z.At (R (∑ s ∈ range j, H s + H j) (∑ s ∈ range j, ↑(H s) * pr s + ↑(H j) * pr j)) (∑ s ∈ range j, H s + H j) (C.A (j + 1)) (V + ∑ s ∈ range j, ↑(H s) * C.v s + ↑(H j) * C.v j)
    refine h j jS (fun k => R (∑ s ∈ range j, H s + k) (∑ s ∈ range j, H s * pr s + k * pr j)) _ _ ?_ ?_ fun k => ?_
    --> ⊢ Z.At (R (∑ s ∈ range j, H s + 0) (∑ s ∈ range j, ↑(H s) * pr s + ↑0 * pr j)) (∑ s ∈ range j, H s) (C.A j) (V + ∑ s ∈ range j, ↑(H s) * C.v s)
    · simpa using ih (by omega) hR.1
    --> ⊢ ∑ s ∈ range j, H s + H j ≤ Z.n
    · rw [← sum_range_succ, ← hH]; /-> ⊢ ∑ x ∈ range (j + 1), H x ≤ ∑ s ∈ range C.S, H s -/ gcongr
    --> k : ℕ
    --> ⊢ ∀ (Ψ Ψ' : Fn), R (∑ s ∈ range j, H s + k) (∑ s ∈ range j, ↑(H s) * pr s + ↑k * pr j) Ψ → Z.Step (C.p j + Z.δ) (C.κ j + Z.ε) Ψ Ψ' → R (∑ s ∈ range j, H s + (k + 1)) (∑ s ∈ range j, ↑(H s) * pr s + ↑(k + 1) * pr j) Ψ'
    · rw [Nat.cast_succ, add_one_mul, ← add_assoc, ← add_assoc]; /-> ⊢ ∀ (Ψ Ψ' : Fn), … → … → R (∑ s ∈ range j, H s + k + 1) (∑ s ∈ range j, ↑(H s) * pr s + ↑k * pr j + pr j) Ψ' -/ exact hR.2 ij _ _

end Good

end Use

theorem Base.Checks.growth {Z : Base} {C : Cert} (h : Z.Checks C f₀) (O : Z.Ok) (N : Z.N = Z.K + 1 + Z.R) (hF : f₀ ≤ Z.F - log 2)
    (rec : Z.Rec C) {n : ℕ} {σ : ℕ → ℝ} (n0 : 0 < n)
    (hn : ∑ s ∈ range C.S, C.h s + m = n) (opn : C.opn = 0 → m = 0) (soft : Z.Soft n σ C.δ C.ε C.τ) (s0 : σ 0 = 0)
    (he : ∀ i < Z.K + 1, exp (σ i) ≤ C.e i) : Z.Growth n σ C.c (C.V + m * C.V') := by
  let U : Use := ⟨Z, n, σ, C.δ, C.ε, C.τ⟩
  have G : U.Good := ⟨O, N, n0, soft⟩
  obtain ⟨r1, r2, piv, F, FS, clo, str, tr, t1, hc, hV⟩ := h
  --> r1 : C.r₁ ≤ C.r₂;  r2 : C.r₂ ≤ C.S
  --> piv : ∀ s < C.S + 1, 0 < C.p s ∧ 0 < C.p s + C.δ ∧ Z.kap (C.ψ s) ≤ C.κ s ∧ ((s = C.S ∨ C.r₁ ≤ s ∧ s < C.r₂) ∧ C.p s + C.δ + (C.κ s + C.ε) ≤ Z.a ∨ s < C.S ∧ (s < C.r₁ ∨ C.r₂ ≤ s) ∧ 0 < C.F s ∧ (C.p s + C.δ) * ((rexp (C.F s) - rexp (-C.F s)) / (rexp (C.F s) + rexp (-C.F s))) ≤ C.F s)
  --> F : ∀ s < C.S, (C.h s = 1 ∨ 0 < C.h s ∧ s + 1 < C.S ∧ Z.kap (C.ψ (s + 1)) ≤ C.κ s) ∧ Z.Fits (fun i j => if C.h s = 1 then C.A s i j else Z.hull ((fun s => Z.fix (C.ψ s) (C.p s)) s) (Z.slope (C.ψ s) (C.ψ (s + 1)) (C.p s) (C.h s)) (C.A s) (C.h s) i j) (C.ψ s)
  --> FS : Z.Fits ((fun s => Z.fix (C.ψ s) (C.p s)) C.S) (C.ψ C.S) ∧ ∀ i < Z.K + 1, ∀ j < Z.K, 0 ≤ (fun s => Z.fix (C.ψ s) (C.p s)) C.S i j
  --> clo : ∀ i < Z.K + 1, ∀ j < Z.K, 0 ≤ C.A C.S i j ∧ C.e i * C.e (j + 1) * C.A C.S i j ≤ C.A 0 i j
  --> str : C.opn = 0 ∨ C.r₁ < C.r₂ ∧ (1 + C.ψ (C.r₂ - 1) 0) ^ 2 / C.p (C.r₂ - 1) ≤ C.V' ∧ C.h (C.r₂ - 1) = 1 ∧ ∀ i < Z.K + 1, ∀ j < Z.K, (fun s => Z.fix (C.ψ s) (C.p s)) (C.r₂ - 1) i j ≤ C.A (C.r₂ - 1) i j
  --> tr : ∑ i ∈ range (Z.K + 1), Z.w i * ∑ j ∈ range Z.K, C.A C.r₁ i j * ((fun s => Z.fix (C.ψ s) (C.p s)) C.S i j * if C.opn = 0 then Z.dec (∑ s ∈ range C.r₂, C.h s - ∑ s ∈ range C.r₁, C.h s) i j else 1) * Z.w (j + 1) + C.τ / Z.b ≤ C.t
  --> t1 : C.t < 1;  hc : ∑ s ∈ range C.S, ↑(C.h s) * Z.price C f₀ s - log (1 - C.t) / 2 ≤ C.c
  --> hV : ∑ s ∈ range C.S, ↑(C.h s) * C.v s ≤ C.V
  set H := fun s => C.h s + if s = C.r₂ - 1 then m else 0
  replace str := str.imp_left opn
  --> str : m = 0 ∨ C.r₁ < C.r₂ ∧ (1 + C.ψ (C.r₂ - 1) 0) ^ 2 / C.p (C.r₂ - 1) ≤ C.V' ∧ C.h (C.r₂ - 1) = 1 ∧ ∀ i < Z.K + 1, ∀ j < Z.K, (fun s => Z.fix (C.ψ s) (C.p s)) (C.r₂ - 1) i j ≤ C.A (C.r₂ - 1) i j
  have sH (f : ℕ → ℝ) : ∑ s ∈ range C.S, H s * f s = ∑ s ∈ range C.S, C.h s * f s + m * f (C.r₂ - 1) := by
    simp [H, add_mul, sum_add_distrib]
    --> ⊢ C.S ≤ C.r₂ - 1 → m = 0 ∨ f (C.r₂ - 1) = 0
    exact fun _ => .inl (str.resolve_right fun h => by omega)
  have hH : ∑ s ∈ range C.S, H s = U.n := Eq.trans (Nat.cast_injective (R := ℝ) (by simpa using sH 1)) hn
  have le {i} (h : i ≤ C.S) : ∑ s ∈ range i, H s ≤ U.n := by rw [← hH]; /-> ⊢ ∑ s ∈ range i, H s ≤ ∑ s ∈ range C.S, H s -/ gcongr
  have segs := fun V R i j h => Use.Good.segs (C := C) (V := V) (R := R) (i := i) (j := j) (pr := Z.price C f₀) hH h
  replace segs := fun V R {i j} => segs V R i j fun s hs => by
    --> V : ℝ;  R : ℕ → ℝ → Fn → Prop;  i j s : ℕ;  hs : s < C.S
    --> ⊢ U.Seg (C.A s) (C.A (s + 1)) (H s) (C.p s) (C.κ s) (↑(H s) * C.v s)
    have e : H s = C.h s ∨ C.h s = 1 ∧ ∀ i < Z.K + 1, ∀ j < Z.K, Z.fix (C.ψ s) (C.p s) i j ≤ C.A s i j := by
      by_cases e : s = C.r₂ - 1
      --> e : s = C.r₂ - 1
      exacts [str.imp (by simp +contextual [H]) (e ▸ ·.2.2), .inl (by simp [H, e])]
    have FA (s hs) : Z.Fits (C.A s) (C.ψ s) := G.fits (F s hs).2 fun _ _ _ _ => by split_ifs; /-> hs✝ : s✝ < C.S;  e : H s✝ = C.h s✝ ∨ C.h s✝ = 1 ∧ ∀ i < Z.K + 1, ∀ j < Z.K, Z.fix (C.ψ s✝) (C.p s✝) i j ≤ C.A s✝ i j;  x✝² : x✝³ < U.K + 1;  x✝ : x✝¹ < U.K;  h✝ : C.h s = 1  ⊢ C.A s x✝³ x✝¹ ≤ C.A s x✝³ x✝¹ -/ exacts [le_rfl, le_add_of_nonneg_right (by positivity)]
    obtain ⟨p0, -, hκ, -⟩ := piv s (by omega)
    --> p0 : 0 < C.p s;  hκ : Z.kap (C.ψ s) ≤ C.κ s
    by_cases h : C.h s = 1
    --> h : C.h s = 1
    · rw [show C.v s = (1 + C.ψ s 0) ^ 2 / C.p s by simp [Cert.v, h]]
      --> ⊢ U.Seg (C.A s) (C.A (s + 1)) (H s) (C.p s) (C.κ s) (↑(H s) * ((1 + C.ψ s 0) ^ 2 / C.p s))
      refine G.seg_const p0 hκ (fun k hk => G.fits (FA s hs) fun i hi j hj => ?_) fun i hi j hj => ?_ <;> obtain e | ⟨-, e⟩ := e
      --> k : ℕ;  hk : k < H s;  hi : i < U.K + 1;  hj : j < U.K;  e : H s = C.h s
      --> ⊢ U.ev (U.fix (C.ψ s) (C.p s)) (C.A s) k i j ≤ C.A s i j
      · simp [ev, dec, show k = 0 by omega]
      --> k : ℕ;  hk : k < H s;  hi : i < U.K + 1;  hj : j < U.K
      --> e : ∀ i < Z.K + 1, ∀ j < Z.K, Z.fix (C.ψ s) (C.p s) i j ≤ C.A s i j
      --> ⊢ U.ev (U.fix (C.ψ s) (C.p s)) (C.A s) k i j ≤ C.A s i j
      · rw [ev]; /-> ⊢ C.A s i j + U.dec k i j * (U.fix (C.ψ s) (C.p s) i j - C.A s i j) ≤ C.A s i j -/ nlinarith only [e i hi j hj, G.dec_le hi hj (le_refl k)]
      --> hi : i < U.K + 1;  hj : j < U.K;  e : H s = C.h s
      --> ⊢ U.ev (U.fix (C.ψ s) (C.p s)) (C.A s) (H s) i j ≤ C.A (s + 1) i j
      · rw [rec, if_pos h, e, h]
      --> hi : i < U.K + 1;  hj : j < U.K;  e : ∀ i < Z.K + 1, ∀ j < Z.K, Z.fix (C.ψ s) (C.p s) i j ≤ C.A s i j
      --> ⊢ U.ev (U.fix (C.ψ s) (C.p s)) (C.A s) (H s) i j ≤ C.A (s + 1) i j
      · rw [rec, if_pos h, ev, ev]; /-> ⊢ C.A s i j + U.dec (H s) i j * (U.fix (C.ψ s) (C.p s) i j - C.A s i j) ≤ C.A s i j + Z.dec 1 i j * (Z.fix (C.ψ s) (C.p s) i j - C.A s i j) -/ nlinarith only [e i hi j hj, G.dec_le hi hj (show 1 ≤ H s from h.ge.trans le_self_add)]
    --> h : ¬C.h s = 1
    obtain ⟨a | ⟨a, b, c⟩, F⟩ := F s hs
    --> F : Z.Fits (fun i j => if C.h s = 1 then C.A s i j else Z.hull ((fun s => Z.fix (C.ψ s) (C.p s)) s) (Z.slope (C.ψ s) (C.ψ (s + 1)) (C.p s) (C.h s)) (C.A s) (C.h s) i j) (C.ψ s)
    --> a : C.h s = 1
    · exact (h a).elim
    --> F : Z.Fits (fun i j => if C.h s = 1 then C.A s i j else Z.hull ((fun s => Z.fix (C.ψ s) (C.p s)) s) (Z.slope (C.ψ s) (C.ψ (s + 1)) (C.p s) (C.h s)) (C.A s) (C.h s) i j) (C.ψ s)
    --> a : 0 < C.h s;  b : s + 1 < C.S;  c : Z.kap (C.ψ (s + 1)) ≤ C.κ s
    rw [e.resolve_right (h ·.1)]
    --> ⊢ U.Seg (C.A s) (C.A (s + 1)) (C.h s) (C.p s) (C.κ s) (↑(C.h s) * C.v s)
    exact G.seg_line p0 a hκ c (by simpa only [if_neg h] using F) (FA _ b) fun i j => (rec s i j).trans (if_neg h)
  --> segs : ∀ (V : ℝ) (R : ℕ → ℝ → Fn → Prop) {i j : ℕ}, i ≤ j → j ≤ C.S → (∀ s < j, i ≤ s → ∀ (x : ℕ) (c : ℝ) (Ψ Ψ' : Fn), R x c Ψ → U.Step (C.p s + U.δ) (C.κ s + U.ε) Ψ Ψ' → R (x + 1) (c + Z.price C f₀ s) Ψ') → have I := fun i => U.At (R (∑ s ∈ range i, H s) (∑ s ∈ range i, ↑(H s) * Z.price C f₀ s)) (∑ s ∈ range i, H s) (C.A i) (V + ∑ s ∈ range i, ↑(H s) * C.v s); I i → I j
  have el (f c₀) (s) (hs : s < C.S) (e : ¬(C.r₁ ≤ s ∧ s < C.r₂)) (x c Ψ Ψ') (h : Below (Z.tr^[x] f) (c₀ + c) Ψ)
      (st : Z.Step (C.p s + C.δ) (C.κ s + C.ε) Ψ Ψ') : Below (Z.tr^[x + 1] f) (c₀ + (c + Z.price C f₀ s)) Ψ' := fun y => by
    --> f : Fn;  c₀ : ℝ;  s : ℕ;  hs : s < C.S;  e : ¬(C.r₁ ≤ s ∧ s < C.r₂);  x : ℕ;  c : ℝ;  Ψ Ψ' : Fn
    --> h : Below (Z.tr^[x] f) (c₀ + c) Ψ;  st : Z.Step (C.p s + C.δ) (C.κ s + C.ε) Ψ Ψ';  y : ℕ → ℝ
    --> ⊢ Z.tr^[x + 1] f y ≤ rexp (c₀ + (c + Z.price C f₀ s) + Ψ' y / 2)
    obtain ⟨-, p, -, ⟨a, -⟩ | ⟨-, -, a, b⟩⟩ := piv s (by omega)
    --> p : 0 < C.p s + C.δ;  a : s = C.S ∨ C.r₁ ≤ s ∧ s < C.r₂
    · omega
    --> p : 0 < C.p s + C.δ;  a : 0 < C.F s
    --> b : (C.p s + C.δ) * ((rexp (C.F s) - rexp (-C.F s)) / (rexp (C.F s) + rexp (-C.F s))) ≤ C.F s
    grw [Function.iterate_succ_apply', st.below h a p b y, price, if_neg e, hF, add_assoc c₀]
  have per (f c V) (h : U.At (Below f c) n (C.A C.S) V) :
      U.At (Below (Z.tr^[n] fun y => f fun i => exp (σ i) * y i) (c + C.c)) n (C.A C.S) (V + (C.V + m * C.V')) := by
    replace h : U.At (Below (fun y => f fun i => exp (σ i) * y i) c) 0 (C.A 0) V := by
      obtain ⟨Q, S, L, v, h⟩ := h
      --> Q : ℕ → ℕ → ℝ;  S : Sos Q;  L : U.Le Q (C.A C.S);  v : Q 0 0 ≤ V;  h : Below f c (U.Psi Q n)
      refine ⟨_, S.add (exp ∘ σ) 0 le_rfl, fun i hi j hj => ?_, by simpa [s0], fun y => (h _).trans_eq ?_⟩
      --> i : ℕ;  hi : i < U.K + 1;  j : ℕ;  hj : j < U.K
      --> ⊢ 0 ≤ (fun i j => (rexp ∘ σ) i * (rexp ∘ σ) j * Q i j + 0 i * (0 j / 0)) i (j + 1) ∧ (fun i j => (rexp ∘ σ) i * (rexp ∘ σ) j * Q i j + 0 i * (0 j / 0)) i (j + 1) ≤ C.A 0 i j
      · obtain ⟨_, b⟩ := L i hi j hj
        --> left✝ : 0 ≤ Q i (j + 1);  b : Q i (j + 1) ≤ C.A C.S i j
        have := (exp_pos _).trans_le (he i hi)
        --> this : 0 < C.e i
        have := (clo i hi j hj).1
        --> this : 0 ≤ C.A C.S i j
        grw [← (clo i hi j hj).2, ← he (j + 1) (Nat.succ_lt_succ hj), ← he i hi, ← b]
        --> ⊢ … ∧ … ≤ rexp (σ i) * rexp (σ (j + 1)) * Q i (j + 1)
        simp; /-> ⊢ 0 ≤ rexp (σ i) * rexp (σ (j + 1)) * Q i (j + 1) -/ positivity
      --> y : ℕ → ℝ
      --> ⊢ rexp (c + (U.Psi Q n fun i => rexp (σ i) * y i) / 2) = rexp (c + U.Psi (fun i j => (rexp ∘ σ) i * (rexp ∘ σ) j * Q i j + 0 i * (0 j / 0)) 0 y / 2)
      · dsimp only [Use.Psi, Use.q, qf, U]
        congr 6 with i
        --> i : ℕ
        --> ⊢ ∑ j ∈ range (Z.K + 1), rexp (σ i) * y i * (Q i j * (rexp (σ j) * y j)) = ∑ j ∈ range (Z.K + 1), y i * (((rexp ∘ σ) i * (rexp ∘ σ) j * Q i j + 0 i * (0 j / 0)) * y j)
        · congr 1 with j; simp; /-> j : ℕ  ⊢ rexp (σ i) * y i * (Q i j * (rexp (σ j) * y j)) = y i * (rexp (σ i) * rexp (σ j) * Q i j * y j) -/ ring
        --> i : ℕ
        --> ⊢ rexp (σ (Z.K + 1 + i) * (1 - 2 * (↑n / ↑n))) / Z.w (Z.K + 1 + i) * (rexp (σ (Z.K + 1 + i)) * y (Z.K + 1 + i)) ^ 2 = rexp (σ (Z.K + 1 + i) * (1 - 2 * (↑0 / ↑n))) / Z.w (Z.K + 1 + i) * y (Z.K + 1 + i) ^ 2
        · norm_num [n0.ne', exp_neg]; /-> ⊢ (rexp (σ (Z.K + 1 + i)))⁻¹ / Z.w (Z.K + 1 + i) * … = rexp (σ (Z.K + 1 + i)) / Z.w (Z.K + 1 + i) * y (Z.K + 1 + i) ^ 2 -/ field_simp
    generalize (fun y : ℕ → ℝ => f fun i => exp (σ i) * y i) = f at h ⊢
    --> f : (ℕ → ℝ) → ℝ;  h : U.At (Below f c) 0 (C.A 0) V
    --> ⊢ U.At (Below (Z.tr^[n] f) (c + C.c)) n (C.A C.S) (V + (C.V + ↑m * C.V'))
    obtain ⟨Q, S, L, v, h⟩ := segs V (fun x c' => Below (Z.tr^[x] f) (c + c')) C.r₁.zero_le (by omega)
      (fun s _ _ => el _ _ s (by omega) (by omega)) (by simpa using h)
    --> Q : ℕ → ℕ → ℝ;  S : Sos Q;  L : U.Le Q (C.A C.r₁);  v : Q 0 0 ≤ V + ∑ s ∈ range C.r₁, ↑(H s) * C.v s
    --> h : Below (Z.tr^[∑ s ∈ range C.r₁, H s] f) (c + ∑ s ∈ range C.r₁, ↑(H s) * Z.price C f₀ s) (U.Psi Q (∑ s ∈ range C.r₁, H s))
    have b := segs V (fun x c Ψ => ∃ k, x = k + ∑ s ∈ range C.r₁, H s ∧ c = ∑ s ∈ range C.r₁, H s * Z.price C f₀ s ∧ Z.Run k _ Ψ) r1 r2
      (fun s a b x c Ψ Ψ' ⟨k, hk, hc, r⟩ st => ⟨k + 1, by omega, by rwa [price, if_pos ⟨b, a⟩, add_zero],
        r.succ st ((piv s (by omega)).2.2.2.resolve_right fun h => by omega).2⟩) ⟨Q, S, L, v, 0, by simp, rfl, .zero⟩
    --> b : (fun i => U.At (fun Ψ => ∃ k, ∑ s ∈ range i, H s = k + ∑ s ∈ range C.r₁, H s ∧ ∑ s ∈ range i, ↑(H s) * Z.price C f₀ s = ∑ s ∈ range C.r₁, ↑(H s) * Z.price C f₀ s ∧ Z.Run k (U.Psi Q (∑ s ∈ range C.r₁, H s)) Ψ) (∑ s ∈ range i, H s) (C.A i) (V + ∑ s ∈ range i, ↑(H s) * C.v s)) C.r₂
    have e := segs V (fun x c' => Below (Z.tr^[x] f) (c - log (1 - C.t) / 2 + c')) r2 le_rfl (fun s hs _ => el _ _ s hs (by omega))
      (b.mono (fun Ψ ⟨k, hk, hc, r⟩ => by
        --> Ψ : Fn
        --> x✝ : ∃ k, ∑ s ∈ range C.r₂, H s = k + ∑ s ∈ range C.r₁, H s ∧ ∑ s ∈ range C.r₂, ↑(H s) * Z.price C f₀ s = ∑ s ∈ range C.r₁, ↑(H s) * Z.price C f₀ s ∧ Z.Run k (U.Psi Q (∑ s ∈ range C.r₁, H s)) Ψ
        --> k : ℕ;  hk : ∑ s ∈ range C.r₂, H s = k + ∑ s ∈ range C.r₁, H s
        --> hc : ∑ s ∈ range C.r₂, ↑(H s) * Z.price C f₀ s = ∑ s ∈ range C.r₁, ↑(H s) * Z.price C f₀ s
        --> r : Z.Run k (U.Psi Q (∑ s ∈ range C.r₁, H s)) Ψ
        --> ⊢ Below (Z.tr^[∑ s ∈ range C.r₂, H s] f) (c - log (1 - C.t) / 2 + ∑ s ∈ range C.r₂, ↑(H s) * Z.price C f₀ s) Ψ
        obtain ⟨p0, -, hκ, ⟨-, a⟩ | ⟨a, -⟩⟩ := piv C.S (by omega)
        swap; /-> p0 : 0 < C.p C.S;  hκ : Z.kap (C.ψ C.S) ≤ C.κ C.S;  a : C.S < C.S -/ omega
        --> p0 : 0 < C.p C.S;  hκ : Z.kap (C.ψ C.S) ≤ C.κ C.S;  a : C.p C.S + C.δ + (C.κ C.S + C.ε) ≤ Z.a
        have := le r2
        --> this : ∑ s ∈ range C.r₂, H s ≤ U.n
        rw [hk, hc, Function.iterate_add_apply, sub_add_eq_add_sub]
        --> ⊢ Below (Z.tr^[k] (Z.tr^[∑ s ∈ range C.r₁, H s] f)) (c + ∑ s ∈ range C.r₁, ↑(H s) * Z.price C f₀ s - log (1 - C.t) / 2) Ψ
        refine G.bulk S L (le (by omega)) h r (G.seg_const (A := 0) p0 hκ (fun k _ => G.fits FS.1 fun i hi j hj => ?_) (fun i hi j hj => ?_)
          (Z.Run · (U.Psi 0 0)) 0 _ ⟨0, ⟨0, 0, by simp⟩, by simp [Use.Le], le_rfl, .zero⟩ (by omega) fun _ _ _ r st => r.succ st a) t1 tr
        swap; split_ifs with o
        --> i : ℕ;  hi : i < U.K + 1;  j : ℕ;  hj : j < U.K;  o : C.opn = 0
        --> ⊢ U.ev (U.fix (C.ψ C.S) (C.p C.S)) 0 k i j ≤ (fun s => Z.fix (C.ψ s) (C.p s)) C.S i j * Z.dec (∑ s ∈ range C.r₂, C.h s - ∑ s ∈ range C.r₁, C.h s) i j
        · simp [H, opn o] at hk
          --> hk : ∑ s ∈ range C.r₂, C.h s = k + ∑ s ∈ range C.r₁, C.h s
          simp [ev, hk, U]; /-> ⊢ Z.dec k i j * Z.fix (C.ψ C.S) (C.p C.S) i j ≤ Z.fix (C.ψ C.S) (C.p C.S) i j * Z.dec k i j -/ linarith
        --> i : ℕ;  hi : i < U.K + 1;  j : ℕ;  hj : j < U.K;  o : ¬C.opn = 0
        --> ⊢ U.ev (U.fix (C.ψ C.S) (C.p C.S)) 0 k i j ≤ (fun s => Z.fix (C.ψ s) (C.p s)) C.S i j * 1
        all_goals simpa [ev, U] using mul_le_of_le_one_left (FS.2 i hi j hj) (G.dec_le hi hj (le_refl k)).2.2) (by simp) le_rfl)
    --> e : (fun i => U.At (Below (Z.tr^[∑ s ∈ range i, H s] f) (c - log (1 - C.t) / 2 + ∑ s ∈ range i, ↑(H s) * Z.price C f₀ s)) (∑ s ∈ range i, H s) (C.A i) (V + ∑ s ∈ range i, ↑(H s) * C.v s)) C.S
    simp only [hH, sH] at e
    --> e : U.At (Below (Z.tr^[U.n] f) (c - log (1 - C.t) / 2 + (∑ s ∈ range C.S, ↑(C.h s) * Z.price C f₀ s + ↑m * Z.price C f₀ (C.r₂ - 1)))) U.n (C.A C.S) (V + (∑ s ∈ range C.S, ↑(C.h s) * C.v s + ↑m * C.v (C.r₂ - 1)))
    refine e.mono (fun Ψ h y => (h y).trans (exp_le_exp.2 ?_)) (by simp) ?_ <;> obtain rfl | ⟨a, b, h, -⟩ := str
    --> Ψ : Fn;  y : ℕ → ℝ;  hn : ∑ s ∈ range C.S, C.h s + 0 = n;  opn : C.opn = 0 → 0 = 0
    --> sH : ∀ (f : ℕ → ℝ), ∑ s ∈ range C.S, ↑(H s) * f s = ∑ s ∈ range C.S, ↑(C.h s) * f s + ↑0 * f (C.r₂ - 1)
    --> b : U.At (fun Ψ => ∃ k, ∑ s ∈ range C.r₂, H s = k + ∑ s ∈ range C.r₁, H s ∧ ∑ s ∈ range C.r₂, ↑(H s) * Z.price C f₀ s = … ∧ …) (∑ s ∈ range C.r₂, H s) (C.A C.r₂) (V + ∑ s ∈ range C.r₂, ↑(H s) * C.v s)
    --> e : U.At (Below (Z.tr^[U.n] f) (c - log (1 - C.t) / 2 + (… + ↑0 * Z.price C f₀ (C.r₂ - 1)))) U.n (C.A C.S) (V + (∑ s ∈ range C.S, ↑(C.h s) * C.v s + ↑0 * C.v (C.r₂ - 1)))
    --> h : Below (Z.tr^[U.n] f) (c - log (1 - C.t) / 2 + (∑ s ∈ range C.S, ↑(C.h s) * Z.price C f₀ s + ↑0 * Z.price C f₀ (C.r₂ - 1))) Ψ
    --> ⊢ c - log (1 - C.t) / 2 + (∑ s ∈ range C.S, ↑(C.h s) * Z.price C f₀ s + ↑0 * Z.price C f₀ (C.r₂ - 1)) + Ψ y / 2 ≤ c + C.c + Ψ y / 2
    · simp; /-> ⊢ c - log (1 - C.t) / 2 + ∑ s ∈ range C.S, ↑(C.h s) * Z.price C f₀ s ≤ c + C.c -/ linarith
    --> Ψ : Fn
    --> h✝ : Below (Z.tr^[U.n] f) (c - log (1 - C.t) / 2 + (∑ s ∈ range C.S, ↑(C.h s) * Z.price C f₀ s + ↑m * Z.price C f₀ (C.r₂ - 1))) Ψ
    --> y : ℕ → ℝ;  a : C.r₁ < C.r₂;  b : (1 + C.ψ (C.r₂ - 1) 0) ^ 2 / C.p (C.r₂ - 1) ≤ C.V'
    --> h : C.h (C.r₂ - 1) = 1
    --> ⊢ c - log (1 - C.t) / 2 + (∑ s ∈ range C.S, ↑(C.h s) * Z.price C f₀ s + ↑m * Z.price C f₀ (C.r₂ - 1)) + Ψ y / 2 ≤ c + C.c + Ψ y / 2
    · rw [price, if_pos (by omega)]; /-> ⊢ c - log (1 - C.t) / 2 + (∑ s ∈ range C.S, ↑(C.h s) * Z.price C f₀ s + ↑m * 0) + Ψ y / 2 ≤ c + C.c + Ψ y / 2 -/ linarith
    --> hn : ∑ s ∈ range C.S, C.h s + 0 = n;  opn : C.opn = 0 → 0 = 0
    --> sH : ∀ (f : ℕ → ℝ), ∑ s ∈ range C.S, ↑(H s) * f s = ∑ s ∈ range C.S, ↑(C.h s) * f s + ↑0 * f (C.r₂ - 1)
    --> b : U.At (fun Ψ => ∃ k, ∑ s ∈ range C.r₂, H s = k + ∑ s ∈ range C.r₁, H s ∧ ∑ s ∈ range C.r₂, ↑(H s) * Z.price C f₀ s = … ∧ …) (∑ s ∈ range C.r₂, H s) (C.A C.r₂) (V + ∑ s ∈ range C.r₂, ↑(H s) * C.v s)
    --> e : U.At (Below (Z.tr^[U.n] f) (c - log (1 - C.t) / 2 + (… + ↑0 * Z.price C f₀ (C.r₂ - 1)))) U.n (C.A C.S) (V + (∑ s ∈ range C.S, ↑(C.h s) * C.v s + ↑0 * C.v (C.r₂ - 1)))
    --> ⊢ V + (∑ s ∈ range C.S, ↑(C.h s) * C.v s + ↑0 * C.v (C.r₂ - 1)) ≤ V + (C.V + ↑0 * C.V')
    · simpa
    --> a : C.r₁ < C.r₂;  b : (1 + C.ψ (C.r₂ - 1) 0) ^ 2 / C.p (C.r₂ - 1) ≤ C.V';  h : C.h (C.r₂ - 1) = 1
    --> ⊢ V + (∑ s ∈ range C.S, ↑(C.h s) * C.v s + ↑m * C.v (C.r₂ - 1)) ≤ V + (C.V + ↑m * C.V')
    · gcongr; /-> ⊢ C.v (C.r₂ - 1) ≤ C.V' -/ simpa [Cert.v, h]
  intro P h
  --> P : ℕ;  h : ℝ
  --> ⊢ ((fun f => Z.tr^[n] fun y => f fun i => rexp (σ i) * y i)^[P] 1 fun i => if i = 0 then h else 0) ≤ rexp (C.c + (C.V + ↑m * C.V') * h ^ 2 / 2) ^ P
  obtain ⟨Q, -, -, v, b⟩ : U.At (Below ((fun f : Fn => Z.tr^[n] fun y => f fun i => exp (σ i) * y i)^[P] 1) (P * C.c)) n (C.A C.S)
      (P * (C.V + m * C.V')) := by
    induction P with
    | zero =>
      --> ⊢ U.At (Below (…^[0] 1) (↑0 * C.c)) n (C.A C.S) (↑0 * (C.V + ↑m * C.V'))
      refine ⟨0, ⟨0, 0, by simp⟩, fun i hi j hj => ⟨le_rfl, (clo i hi j hj).1⟩, by simp, fun y => ?_⟩
      --> y : ℕ → ℝ
      --> ⊢ (fun f => Z.tr^[n] fun y => f fun i => rexp (σ i) * y i)^[0] 1 y ≤ rexp (↑0 * C.c + U.Psi 0 n y / 2)
      simpa [Use.Psi, Use.q, qf, le_div_iff₀] using sum_nonneg fun i hi => mul_nonneg (div_nonneg (exp_pos _).le (O.nonneg (by grind)).1) (sq_nonneg _)
    --> ih : U.At (Below ((fun f => Z.tr^[n] fun y => f fun i => rexp (σ i) * y i)^[P] 1) (↑P * C.c)) n (C.A C.S) (↑P * (C.V + ↑m * C.V'))
    --> ⊢ U.At (Below (…^[P + 1] 1) (↑(P + 1) * C.c)) n (C.A C.S) (↑(P + 1) * (C.V + ↑m * C.V'))
    | succ P ih => rw [Function.iterate_succ_apply', Nat.cast_succ, add_one_mul, add_one_mul]; /-> ⊢ U.At (Below (Z.tr^[n] fun y => …^[P] 1 fun i => rexp (σ i) * y i) (↑P * C.c + C.c)) n (C.A C.S) (↑P * (C.V + ↑m * C.V') + (C.V + ↑m * C.V')) -/ exact per _ _ _ ih
  grw [b _, ← exp_nat_mul]
  --> ⊢ rexp (↑P * C.c + (U.Psi Q n fun i => if i = 0 then h else 0) / 2) ≤ rexp (↑P * …)
  simp [Use.Psi, qf]
  --> ⊢ ↑P * C.c + h * (Q 0 0 * h) / 2 ≤ ↑P * (C.c + (C.V + ↑m * C.V') * h ^ 2 / 2)
  linear_combination h ^ 2 / 2 * v

end

end Smooth
end

section -- Prior.Spectral
/-! Finite symmetric matrices. -/
namespace Smooth
open Finset Matrix Real

variable {ι : Type} [Fintype ι] [DecidableEq ι] {A B : Matrix ι ι ℝ} {C ρ τ μ x : ℝ} {n : ℕ}

theorem spectral (h : A.IsSymm) : ∃ (μ : ι → ℝ) (e : ι → ι → ℝ), (∀ i, A *ᵥ e i = μ i • e i ∧ e i ⬝ᵥ e i = 1) ∧
    ∀ (n : ℕ) y v, y ⬝ᵥ A ^ n *ᵥ v = ∑ i, μ i ^ n * (e i ⬝ᵥ y * e i ⬝ᵥ v) := by
  have H : A.IsHermitian := h
  refine ⟨H.eigenvalues, (H.eigenvectorBasis ·), fun i => ⟨H.mulVec_eigenvectorBasis i, H.eigenvectorBasis.inner_eq_one i⟩, fun n y v => ?_⟩
  --> n : ℕ;  y v : ι → ℝ
  --> ⊢ y ⬝ᵥ A ^ n *ᵥ v = ∑ i, H.eigenvalues i ^ n * ((fun x => (H.eigenvectorBasis x).ofLp) i ⬝ᵥ y * (fun x => (H.eigenvectorBasis x).ofLp) i ⬝ᵥ v)
  induction n generalizing v with
  | zero =>
    --> ⊢ y ⬝ᵥ A ^ 0 *ᵥ v = ∑ i, H.eigenvalues i ^ 0 * …
    simpa [EuclideanSpace.inner_eq_star_dotProduct, dotProduct_comm v] using (H.eigenvectorBasis.sum_inner_mul_inner (.toLp 2 y) (.toLp 2 v)).symm
  | succ n ih =>
    --> ih : ∀ (v : ι → ℝ), y ⬝ᵥ A ^ n *ᵥ v = ∑ i, H.eigenvalues i ^ n * ((fun x => (H.eigenvectorBasis x).ofLp) i ⬝ᵥ y * (fun x => (H.eigenvectorBasis x).ofLp) i ⬝ᵥ v)
    --> ⊢ y ⬝ᵥ A ^ (n + 1) *ᵥ v = ∑ i, H.eigenvalues i ^ (n + 1) * …
    rw [pow_succ, ← mulVec_mulVec, ih]
    --> ⊢ ∑ i, H.eigenvalues i ^ n * (… * … ⬝ᵥ A *ᵥ v) = ∑ i, H.eigenvalues i ^ (n + 1) * ((fun x => (H.eigenvectorBasis x).ofLp) i ⬝ᵥ y * (fun x => (H.eigenvectorBasis x).ofLp) i ⬝ᵥ v)
    simp only [dotProduct_mulVec, ← mulVec_transpose, h.eq, H.mulVec_eigenvectorBasis, smul_dotProduct, smul_eq_mul]
    --> ⊢ ∑ x, H.eigenvalues x ^ n * ((H.eigenvectorBasis x).ofLp ⬝ᵥ y * (H.eigenvalues x * (H.eigenvectorBasis x).ofLp ⬝ᵥ v)) = ∑ x, H.eigenvalues x ^ (n + 1) * ((H.eigenvectorBasis x).ofLp ⬝ᵥ y * (H.eigenvectorBasis x).ofLp ⬝ᵥ v)
    exact sum_congr rfl fun _ _ => by ring

theorem le_of_growth {u : ι → ℝ} {e : ι} (pos : ∀ i j, 0 < B i j) (h : ∀ P : ℕ, (B ^ P) e e ≤ C ^ P) (u0 : ∀ i, 0 ≤ u i) (u1 : ∃ i, 0 < u i)
    (hu : ∀ i, |μ| * u i ≤ ∑ j, B i j * u j) : |μ| ≤ C := by
  have C0 : 0 < C := (pos e e).trans_le (by simpa using h 1)
  set c := ∑ i, u i / B i e
  have st (P : ℕ) (ih : ∀ i, |μ| ^ P * u i ≤ c * (B ^ (P + 1)) i e) (i) : |μ| ^ P * ∑ j, B i j * u j ≤ c * (B ^ (P + 2)) i e := by
    rw [pow_succ', mul_apply, mul_sum, mul_sum]
    --> ⊢ ∑ i_1, |μ| ^ P * (B i i_1 * u i_1) ≤ ∑ i_1, c * (B i i_1 * (B ^ (P + 1)) i_1 e)
    exact sum_le_sum fun j _ => by linarith [mul_le_mul_of_nonneg_left (ih j) (pos i j).le]
  have c0 (i) (_ : i ∈ univ) := div_nonneg (u0 i) (pos i e).le
  --> c0 : ∀ i ∈ univ, 0 ≤ u i / B i e
  have a (P : ℕ) : ∀ i, |μ| ^ P * u i ≤ c * (B ^ (P + 1)) i e := by
    induction P with
    --> ⊢ ∀ (i : ι), |μ| ^ 0 * u i ≤ c * (B ^ (0 + 1)) i e
    | zero => simpa [div_le_iff₀ (pos _ e)] using fun i => single_le_sum c0 (mem_univ i)
    --> ih : ∀ (i : ι), |μ| ^ P * u i ≤ c * (B ^ (P + 1)) i e
    --> ⊢ ∀ (i : ι), |μ| ^ (P + 1) * u i ≤ c * (B ^ (P + 1 + 1)) i e
    | succ P ih => intro i; /-> i : ι -/ grw [← st P ih, ← hu, pow_succ, mul_assoc]
  have p : 0 < ∑ j, B e j * u j := sum_pos' (fun j _ => mul_nonneg (pos e j).le (u0 j)) (by simpa [pos] using u1)
  by_contra! l
  --> l : C < |μ|  ⊢ False
  obtain ⟨P, hP⟩ := pow_unbounded_of_one_lt (c * C ^ 2 / ∑ j, B e j * u j) ((one_lt_div C0).2 l)
  --> P : ℕ;  hP : c * C ^ 2 / ∑ j, B e j * u j < (|μ| / C) ^ P
  rw [div_pow, div_lt_div_iff₀ p (by positivity), mul_assoc, ← pow_add, add_comm] at hP
  --> hP : c * C ^ (P + 2) < |μ| ^ P * ∑ j, B e j * u j
  exact hP.not_ge (le_mul_of_le_mul_of_nonneg_left (st P (a P) e) (h _) (sum_nonneg c0))

theorem pow_form_le {D : ι → ℝ} {e : ι} (S : A.IsSymm) (le : ∀ i j, |A i j| ≤ B i j) (pos : ∀ i j, 0 < B i j) (D0 : ∀ i, 0 < D i)
    (h : ∀ P : ℕ, ((B ^ (n + 1) * diagonal D) ^ P) e e ≤ C ^ P) (y : ι → ℝ) : y ⬝ᵥ A ^ (n + 1) *ᵥ y ≤ C * ∑ i, y i * y i / D i := by
  have a (n : ℕ) (i j) : |(A ^ (n + 1)) i j| ≤ (B ^ (n + 1)) i j ∧ 0 < (B ^ (n + 1)) i j := by
    induction n generalizing j with
    --> h : ∀ (P : ℕ), ((B ^ (n + 1) * diagonal D) ^ P) e e ≤ C ^ P
    --> ⊢ |(A ^ (0 + 1)) i j| ≤ (B ^ (0 + 1)) i j ∧ 0 < (B ^ (0 + 1)) i j
    | zero => simp [le, pos]
    | succ n ih =>
      --> ih : ∀ (j : ι), |(A ^ (n + 1)) i j| ≤ (B ^ (n + 1)) i j ∧ 0 < (B ^ (n + 1)) i j
      --> ⊢ |(A ^ (n + 1 + 1)) i j| ≤ (B ^ (n + 1 + 1)) i j ∧ 0 < (B ^ (n + 1 + 1)) i j
      simp only [pow_succ _ (n + 1), mul_apply]
      --> ⊢ |∑ j_1, (A ^ (n + 1)) i j_1 * A j_1 j| ≤ ∑ j_1, (B ^ (n + 1)) i j_1 * B j_1 j ∧ 0 < ∑ j_1, (B ^ (n + 1)) i j_1 * B j_1 j
      exact ⟨(abs_sum_le_sum_abs _ _).trans (sum_le_sum fun k _ => norm_mul_le_of_le (a₂ := A k j) (ih k).1 (le k j)),
        sum_pos (fun k _ => mul_pos (ih k).2 (pos k j)) ⟨i, mem_univ i⟩⟩
  replace a := a n
  --> a : ∀ (i j : ι), |(A ^ (n + 1)) i j| ≤ (B ^ (n + 1)) i j ∧ 0 < (B ^ (n + 1)) i j
  replace S := S.pow (n + 1)
  --> S : (A ^ (n + 1)).IsSymm
  generalize A ^ (n + 1) = A, B ^ (n + 1) = B at *
  --> le : ∀ (i j : ι), |A✝ i j| ≤ B✝ i j;  pos : ∀ (i j : ι), 0 < B✝ i j
  --> h : ∀ (P : ℕ), ((B * diagonal D) ^ P) e e ≤ C ^ P;  a : ∀ (i j : ι), |A i j| ≤ B i j ∧ 0 < B i j
  --> S : A.IsSymm  ⊢ y ⬝ᵥ A *ᵥ y ≤ C * ∑ i, y i * y i / D i
  have s0 (i) := sqrt_pos.2 (D0 i)
  --> s0 : ∀ (i : ι), 0 < √(D i)
  obtain ⟨μ, v, hv, sp⟩ := spectral (A := .of fun i j => √(D i) * A i j * √(D j)) (.ext fun i j => by simp [S.apply i j]; /-> i j : ι  ⊢ √(D j) * A i j * √(D i) = √(D i) * A i j * √(D j) -/ ring)
  --> μ : ι → ℝ;  v : ι → ι → ℝ
  --> hv : ∀ (i : ι), (of fun i j => √(D i) * A i j * √(D j)) *ᵥ v i = μ i • v i ∧ v i ⬝ᵥ v i = 1
  --> sp : ∀ (n : ℕ) (y v_1 : ι → ℝ), y ⬝ᵥ (of fun i j => √(D i) * A i j * √(D j)) ^ n *ᵥ v_1 = ∑ i, μ i ^ n * (v i ⬝ᵥ y * v i ⬝ᵥ v_1)
  have m (k) : μ k ≤ C := by
    refine le_of_abs_le (le_of_growth (u := fun i => |v k i| / √(D i)) (by simp [a, D0]) h (fun _ => by positivity) ?_ fun i => ?_)
    --> ⊢ ∃ i, 0 < |v k i| / √(D i)
    · obtain ⟨i, -, e⟩ := exists_ne_zero_of_sum_ne_zero (ne_zero_of_eq_one (hv k).2)
      --> h : ∀ (P : ℕ), ((B * diagonal D) ^ P) e✝ e✝ ≤ C ^ P;  i : ι;  e : v k i * v k i ≠ 0
      exact ⟨i, div_pos (by simpa using e) (s0 i)⟩
    --> i : ι  ⊢ |μ k| * (|v k i| / √(D i)) ≤ ∑ j, (B * diagonal D) i j * (|v k j| / √(D j))
    rw [← mul_div_assoc, ← abs_mul, ← show ∑ j, _ = μ k * v k i from congrFun (hv k).1 i]
    --> ⊢ |∑ j, (fun j => of (fun i j => √(D i) * A i j * √(D j)) i j) j * v k j| / √(D i) ≤ …
    grw [abs_sum_le_sum_abs, sum_div]
    --> ⊢ ∑ i_1, |… i_1 * v k i_1| / √(D i) ≤ …
    refine sum_le_sum fun j _ => ?_
    --> j : ι;  x✝ : j ∈ univ  ⊢ |… j * v k j| / √(D i) ≤ …
    simp only [of_apply, abs_mul, abs_of_pos (s0 _), mul_diagonal]
    --> ⊢ √(D i) * |A i j| * √(D j) * |v k j| / √(D i) ≤ B i j * D j * (|v k j| / √(D j))
    grw [(a i j).1]
    --> ⊢ √(D i) * B i j * √(D j) * |v k j| / √(D i) ≤ B i j * D j * (|v k j| / √(D j))
    have := s0 i; have := s0 j
    --> this✝ : 0 < √(D i);  this : 0 < √(D j)
    exact le_of_eq (by field_simp; rw [sq_sqrt (D0 j).le]; /-> ⊢ B i j * D j * |v k j| = B i j * |v k j| * D j -/ ring)
  set z := fun i => y i / √(D i)
  calc _ = _ := Eq.trans (by simp only [dotProduct, mulVec, pow_one, of_apply, mul_sum, z]; congr! 2 with i _ j; field_simp [(s0 i).ne', (s0 j).ne']) (sp 1 z z)
    _ ≤ C * ∑ i, μ i ^ 0 * (v i ⬝ᵥ z * v i ⬝ᵥ z) := by
      simpa [mul_sum] using sum_le_sum fun i _ => mul_le_mul_of_nonneg_right (m i) (mul_self_nonneg _)
    _ = _ := by rw [← sp]; /-> ⊢ C * z ⬝ᵥ (of fun i j => √(D i) * A i j * √(D j)) ^ 0 *ᵥ z = C * ∑ i, y i * y i / D i -/ simp [dotProduct, z, div_mul_div_comm, (D0 _).le]

theorem resolvent_le {ω : ℕ → ℝ} {N : ℕ → ℕ} (S : A.IsSymm) (b : ∀ v, 0 ≤ v ⬝ᵥ A *ᵥ v ∧ v ⬝ᵥ A *ᵥ v ≤ ρ * v ⬝ᵥ v) (lt : ρ < τ)
    (h : ∀ x, 0 ≤ x ∧ x ≤ ρ → 1 / (τ - x) ≤ ∑ i ∈ range n, ω i * x ^ N i) (y v : ι → ℝ) :
    2 * y ⬝ᵥ v + v ⬝ᵥ A *ᵥ v ≤ τ * v ⬝ᵥ v + ∑ i ∈ range n, ω i * y ⬝ᵥ A ^ N i *ᵥ y := by
  obtain ⟨μ, e, he, sp⟩ := spectral S
  --> μ : ι → ℝ;  e : ι → ι → ℝ;  he : ∀ (i : ι), A *ᵥ e i = μ i • e i ∧ e i ⬝ᵥ e i = 1
  --> sp : ∀ (n : ℕ) (y v : ι → ℝ), y ⬝ᵥ A ^ n *ᵥ v = ∑ i, μ i ^ n * (e i ⬝ᵥ y * e i ⬝ᵥ v)
  suffices 2 * y ⬝ᵥ A ^ 0 *ᵥ v + v ⬝ᵥ A ^ 1 *ᵥ v ≤ τ * v ⬝ᵥ A ^ 0 *ᵥ v + ∑ i ∈ range n, ω i * y ⬝ᵥ A ^ N i *ᵥ y by simpa
  simp only [sp, mul_sum, sum_comm (s := range n), ← sum_add_distrib]
  --> ⊢ ∑ x, (2 * (μ x ^ 0 * (e x ⬝ᵥ y * e x ⬝ᵥ v)) + μ x ^ 1 * (e x ⬝ᵥ v * e x ⬝ᵥ v)) ≤ ∑ x, (τ * (μ x ^ 0 * (e x ⬝ᵥ v * e x ⬝ᵥ v)) + ∑ x_1 ∈ range n, ω x_1 * (μ x ^ N x_1 * (e x ⬝ᵥ y * e x ⬝ᵥ y)))
  refine sum_le_sum fun k _ => ?_
  --> k : ι;  x✝ : k ∈ univ
  --> ⊢ 2 * (μ k ^ 0 * (e k ⬝ᵥ y * e k ⬝ᵥ v)) + μ k ^ 1 * (e k ⬝ᵥ v * e k ⬝ᵥ v) ≤ τ * (μ k ^ 0 * (e k ⬝ᵥ v * e k ⬝ᵥ v)) + ∑ x ∈ range n, ω x * (μ k ^ N x * (e k ⬝ᵥ y * e k ⬝ᵥ y))
  have b : 0 ≤ μ k ∧ μ k ≤ ρ := by simpa [he] using b (e k)
  have := sub_pos.2 (b.2.trans_lt lt)
  --> this : 0 < τ - μ k
  simp only [← sq, ← mul_assoc, ← sum_mul]
  --> ⊢ 2 * μ k ^ 0 * e k ⬝ᵥ y * e k ⬝ᵥ v + μ k ^ 1 * (e k ⬝ᵥ v) ^ 2 ≤ τ * μ k ^ 0 * (e k ⬝ᵥ v) ^ 2 + (∑ i ∈ range n, ω i * μ k ^ N i) * (e k ⬝ᵥ y) ^ 2
  grw [← h _ b]
  --> ⊢ … ≤ τ * μ k ^ 0 * (e k ⬝ᵥ v) ^ 2 + 1 / (τ - μ k) * (e k ⬝ᵥ y) ^ 2
  refine (le_add_of_nonneg_right (b := (e k ⬝ᵥ y - (τ - μ k) * e k ⬝ᵥ v) ^ 2 / (τ - μ k)) (by positivity)).trans_eq ?_
  --> ⊢ … + (e k ⬝ᵥ y - (τ - μ k) * e k ⬝ᵥ v) ^ 2 / (τ - μ k) = …
  field_simp; /-> ⊢ e k ⬝ᵥ v * (2 * e k ⬝ᵥ y + e k ⬝ᵥ v * μ k) * (τ - μ k) + (e k ⬝ᵥ y - e k ⬝ᵥ v * (τ - μ k)) ^ 2 = (e k ⬝ᵥ v) ^ 2 * τ * (τ - μ k) + (e k ⬝ᵥ y) ^ 2 -/ ring

/-- The trapezoid rule for a geometric series, on the nodes `n 0, …, n I`. -/
noncomputable def trapW (n : ℕ → ℝ) (I : ℕ) (r : ℝ) (i : ℕ) : ℝ :=
  (if i = 0 then 0 else (n i - n (i - 1) - 1) / 2) + if i < I then (n (i + 1) - n i + 1) / 2 else r

theorem le_sum_trapW {N : ℕ → ℕ} (N0 : N 0 = 0) (hN : ∀ i < n, N i < N (i + 1)) (x0 : 0 ≤ x) (x1 : x < 1) (h : 1 / (1 - x) ≤ ρ) :
    1 / (1 - x) ≤ ∑ i ∈ range (n + 1), trapW (N ·) n ρ i * x ^ N i := by
  have p := sub_pos.2 x1
  --> p : 0 < 1 - x
  have a (m : ℕ) : (1 - x ^ m) / (1 - x) ≤ (m + 1) / 2 + (m - 1) / 2 * x ^ m ∧ x ^ m * (1 + m * (1 - x)) ≤ 1 := by
    rw [div_le_iff₀ p]
    --> ⊢ 1 - x ^ m ≤ ((↑m + 1) / 2 + (↑m - 1) / 2 * x ^ m) * (1 - x) ∧ x ^ m * (1 + ↑m * (1 - x)) ≤ 1
    induction m with
    --> ⊢ 1 - x ^ 0 ≤ ((↑0 + 1) / 2 + (↑0 - 1) / 2 * x ^ 0) * (1 - x) ∧ x ^ 0 * (1 + ↑0 * (1 - x)) ≤ 1
    | zero => norm_num
    | succ m ih =>
      --> ih : 1 - x ^ m ≤ ((↑m + 1) / 2 + (↑m - 1) / 2 * x ^ m) * (1 - x) ∧ x ^ m * (1 + ↑m * (1 - x)) ≤ 1
      --> ⊢ 1 - x ^ (m + 1) ≤ ((↑(m + 1) + 1) / 2 + (↑(m + 1) - 1) / 2 * x ^ (m + 1)) * (1 - x) ∧ x ^ (m + 1) * (1 + ↑(m + 1) * (1 - x)) ≤ 1
      push_cast
      --> ⊢ 1 - x ^ (m + 1) ≤ ((↑m + 1 + 1) / 2 + (↑m + 1 - 1) / 2 * x ^ (m + 1)) * (1 - x) ∧ x ^ (m + 1) * (1 + (↑m + 1) * (1 - x)) ≤ 1
      exact ⟨by linear_combination ih.1 + (1 - x) / 2 * ih.2, by linear_combination ih.2 + (m + 1) * x ^ m * sq_nonneg (1 - x)⟩
  simp +contextual only [sum_range_succ, trapW, ← mem_range, if_true, notMem_range_self, if_false]
  --> ⊢ 1 / (1 - x) ≤ ∑ x_1 ∈ range n, ((if x_1 = 0 then 0 else (↑(N x_1) - ↑(N (x_1 - 1)) - 1) / 2) + (↑(N (x_1 + 1)) - ↑(N x_1) + 1) / 2) * x ^ N x_1 + ((if n = 0 then 0 else (↑(N n) - ↑(N (n - 1)) - 1) / 2) + ρ) * x ^ N n
  grw [← h]
  --> ⊢ 1 / (1 - x) ≤ … + (… + 1 / (1 - x)) * x ^ N n
  induction n with
  --> hN : ∀ i < 0, N i < N (i + 1)
  --> ⊢ 1 / (1 - x) ≤ ∑ x_1 ∈ range 0, … + ((if 0 = 0 then 0 else (↑(N 0) - ↑(N (0 - 1)) - 1) / 2) + 1 / (1 - x)) * x ^ N 0
  | zero => simp [N0]
  | succ n ih =>
    --> ih : (∀ i < n, N i < N (i + 1)) → 1 / (1 - x) ≤ ∑ x_1 ∈ range n, ((if x_1 = 0 then 0 else (↑(N x_1) - ↑(N (x_1 - 1)) - 1) / 2) + (↑(N (x_1 + 1)) - ↑(N x_1) + 1) / 2) * x ^ N x_1 + ((if n = 0 then 0 else (↑(N n) - ↑(N (n - 1)) - 1) / 2) + 1 / (1 - x)) * x ^ N n
    --> hN : ∀ i < n + 1, N i < N (i + 1)
    --> ⊢ 1 / (1 - x) ≤ ∑ x_1 ∈ range (n + 1), … + ((if n + 1 = 0 then 0 else (↑(N (n + 1)) - ↑(N (n + 1 - 1)) - 1) / 2) + 1 / (1 - x)) * x ^ N (n + 1)
    rw [Nat.forall_lt_succ_right] at hN
    --> hN : (∀ m < n, N m < N (m + 1)) ∧ N n < N (n + 1)
    obtain ⟨m, e⟩ := exists_add_of_le hN.2.le
    --> m : ℕ;  e : N (n + 1) = N n + m
    rw [sum_range_succ, if_neg n.succ_ne_zero, e, Nat.add_sub_cancel, Nat.cast_add]
    --> ⊢ 1 / (1 - x) ≤ ∑ x_1 ∈ range n, … + ((if n = 0 then 0 else (↑(N n) - ↑(N (n - 1)) - 1) / 2) + (↑(N n) + ↑m - ↑(N n) + 1) / 2) * x ^ N n + ((↑(N n) + ↑m - ↑(N n) - 1) / 2 + 1 / (1 - x)) * x ^ (N n + m)
    linear_combination ih hN.1 + x ^ N n * (a m).1

end Smooth
end

section -- Prior.Box
/-! The matrix of the transfer operator in the occupation basis.  It is positive, so `Sys.Growth` bounds its powers: `Bare.pow_le`. -/
namespace Smooth
open Finset Real Fock Ising Function Filter Topology Matrix Classical

noncomputable section

def box (d : ℕ) : ℕ → Finset (ℕ → ℕ)
  | 0 => {0}
  | k + 1 => (range (d + 1) ×ˢ box d k).image fun p => update p.2 k p.1

def lst (a : ℕ → ℕ) (k : ℕ) : List ℕ := (List.range k).reverse.map a

def pr (f : ℕ → ℕ → ℝ) (k : ℕ) (a : ℕ → ℕ) : ℝ := ∏ l ∈ range k, f l (a l)

def ker (X : Model) (φ : Bool → ℝ) (k : ℕ) (a b : ℕ → ℕ) : ℝ := ∑ σ, φ σ * X.c σ * pr (fun l => X.W σ l (a l)) k b

variable {d e k j n M : ℕ} {a b : ℕ → ℕ} {u v : Vec} {θ w s : ℕ → ℝ} {X : Model} {φ : Bool → ℝ} {U x x' h c V : ℝ}

theorem mem_box : a ∈ box d k ↔ ∀ l, a l ≤ if l < k then d else 0 := by
  induction k generalizing a with
  --> ⊢ a ∈ box d 0 ↔ ∀ (l : ℕ), a l ≤ if l < 0 then d else 0
  | zero => simp [box, funext_iff]
  | succ k ih =>
    --> ih : ∀ {a : ℕ → ℕ}, a ∈ box d k ↔ ∀ (l : ℕ), a l ≤ if l < k then d else 0
    --> ⊢ a ∈ box d (k + 1) ↔ ∀ (l : ℕ), a l ≤ if l < k + 1 then d else 0
    simp only [box, mem_image, mem_product, ih]
    --> ⊢ (∃ a_1, (a_1.1 ∈ range (d + 1) ∧ ∀ (l : ℕ), a_1.2 l ≤ if l < k then d else 0) ∧ update a_1.2 k a_1.1 = a) ↔ …
    refine ⟨fun ⟨p, ⟨_, h⟩, e⟩ l => ?_, fun h => ⟨(a k, update a k 0), ⟨by simpa using h k, fun l => ?_⟩, by simp⟩⟩ <;> specialize h l <;> subst_vars <;> grind

theorem box_mono (h : d ≤ e) (hk : k ≤ M) : box d k ⊆ box e M := fun a ha => mem_box.2 fun l => by grind [mem_box.1 ha l]

theorem sum_box (f : (ℕ → ℕ) → ℝ) : ∑ a ∈ box d (k + 1), f a = ∑ n ∈ range (d + 1), ∑ a ∈ box d k, f (update a k n) := by
  rw [box, sum_image (Set.LeftInvOn.injOn (f₁' := fun a => (a k, update a k 0)) fun p hp => ?_), sum_product]
  --> p : ℕ × (ℕ → ℕ);  hp : p ∈ ↑(range (d + 1) ×ˢ box d k)
  --> ⊢ (fun a => (a k, update a k 0)) (update p.2 k p.1) = p
  simpa [Prod.ext_iff, eq_comm] using mem_box.1 (mem_product.1 hp).2 k

@[simp] theorem lst_succ : lst (update a k n) (k + 1) = n :: lst a k := by simp +contextual [lst, List.range_succ, Nat.ne_of_lt]

theorem pr_update {f} (h : j ∈ range (k + 1)) : pr f j (update a k n) = pr f j a := prod_congr rfl (by grind)

@[simp] theorem pr_succ {f} : pr f (k + 1) (update a k n) = pr f k a * f k n := by
  rw [pr, prod_range_succ, ← pr, pr_update (by simp), update_self]

theorem dot_eq : dot d k u v = ∑ a ∈ box d k, u (lst a k) * v (lst a k) := by
  induction k generalizing u v with
  --> ⊢ ((dot d 0) u) v = ∑ a ∈ box d 0, u (lst a 0) * v (lst a 0)
  | zero => simp [box]; /-> ⊢ ((dot d 0) u) v = u (lst 0 0) * v (lst 0 0) -/ rfl
  --> ih : ∀ {u v : Vec}, ((dot d k) u) v = ∑ a ∈ box d k, u (lst a k) * v (lst a k)
  --> ⊢ ((dot d (k + 1)) u) v = ∑ a ∈ box d (k + 1), u (lst a (k + 1)) * v (lst a (k + 1))
  | succ k ih => simp [dot_succ, ih, sum_box, sl]

theorem gam_eq : Gen2.gam θ d k u v = ∑ a ∈ box d k, pr (θ · ^ ·) k a * (u (lst a k) * v (lst a k)) := by
  induction k generalizing u v with
  --> ⊢ ((Gen2.gam θ d 0) u) v = ∑ a ∈ box d 0, pr (fun x1 x2 => θ x1 ^ x2) 0 a * (u (lst a 0) * v (lst a 0))
  | zero => simp [box, pr]; /-> ⊢ ((Gen2.gam θ d 0) u) v = u (lst 0 0) * v (lst 0 0) -/ rfl
  --> ih : ∀ {u v : Vec}, ((Gen2.gam θ d k) u) v = ∑ a ∈ box d k, pr (fun x1 x2 => θ x1 ^ x2) k a * (u (lst a k) * v (lst a k))
  --> ⊢ ((Gen2.gam θ d (k + 1)) u) v = ∑ a ∈ box d (k + 1), pr (fun x1 x2 => θ x1 ^ x2) (k + 1) a * (u (lst a (k + 1)) * v (lst a (k + 1)))
  | succ k ih => simp [Gen2.gam, ih, sum_box, sl, mul_sum, mul_assoc, mul_left_comm (_ ^ _)]

theorem exits_eq : Gen2.exits θ w d k u v = ∑ a ∈ box d k, (∑ j ∈ range (k + 1), w j * pr (θ · ^ ·) j a) * (u (lst a k) * v (lst a k)) := by
  induction k generalizing u v with
  --> ⊢ ((Gen2.exits θ w d 0) u) v = ∑ a ∈ box d 0, (∑ j ∈ range (0 + 1), …) * (u (lst a 0) * v (lst a 0))
  | zero => simp [box, pr]; /-> ⊢ ((Gen2.exits θ w d 0) u) v = w 0 * (u (lst 0 0) * v (lst 0 0)) -/ rfl
  | succ k ih =>
    --> ih : ∀ {u v : Vec}, ((Gen2.exits θ w d k) u) v = ∑ a ∈ box d k, (∑ j ∈ range (k + 1), w j * pr (fun x1 x2 => θ x1 ^ x2) j a) * (u (lst a k) * v (lst a k))
    --> ⊢ ((Gen2.exits θ w d (k + 1)) u) v = ∑ a ∈ box d (k + 1), (∑ j ∈ range (k + 1 + 1), …) * (u (lst a (k + 1)) * v (lst a (k + 1)))
    simp only [sum_range_succ _ (k + 1), add_mul, sum_add_distrib, mul_assoc, ← mul_sum, ← gam_eq]
    --> ⊢ ((Gen2.exits θ w d (k + 1)) u) v = ∑ x ∈ box d (k + 1), (∑ j ∈ range (k + 1), w j * pr (fun x1 x2 => θ x1 ^ x2) j x) * (u (lst x (k + 1)) * v (lst x (k + 1))) + w (k + 1) * ((Gen2.gam θ d (k + 1)) u) v
    simp +contextual [Gen2.exits, ih, sum_box, sl, pr_update]

theorem act_eq {O} : act d O k v (lst a k) = ∑ b ∈ box d k, pr (fun l => O l (a l)) k b * v (lst b k) := by
  induction k generalizing v with
  --> ⊢ (act d O 0) v (lst a 0) = ∑ b ∈ box d 0, pr (fun l => O l (a l)) 0 b * v (lst b 0)
  | zero => simp [box, pr, lst]
  | succ k ih =>
    --> ih : ∀ {v : Vec}, (act d O k) v (lst a k) = ∑ b ∈ box d k, pr (fun l => O l (a l)) k b * v (lst b k)
    --> ⊢ (act d O (k + 1)) v (lst a (k + 1)) = ∑ b ∈ box d (k + 1), pr (fun l => O l (a l)) (k + 1) b * v (lst b (k + 1))
    nth_rw 1 [← update_eq_self k a, lst_succ]
    --> ⊢ (act d O (k + 1)) v (a k :: lst a k) = …
    simp [act, glue, ih, sum_box, sl, mul_sum, mul_assoc, mul_left_comm (O ..)]

theorem B_eq : X.B φ d k u v = ∑ a ∈ box d k, ∑ b ∈ box d k, u (lst a k) * (ker X φ k a b * v (lst b k)) := by
  simp [Model.B, Model.S, dot_eq, act_eq, ker, mul_sum, ← sum_add_distrib]
  --> ⊢ ∑ x ∈ box d k, ∑ x_1 ∈ box d k, (φ true * (X.c true * (u (lst x k) * (pr (fun l => X.W true l (x l)) k x_1 * v (lst x_1 k)))) + φ false * (X.c false * (u (lst x k) * (pr (fun l => X.W false l (x l)) k x_1 * v (lst x_1 k))))) = ∑ x ∈ box d k, ∑ x_1 ∈ box d k, u (lst x k) * ((φ true * X.c true * pr (fun l => X.W true l (x l)) k x_1 + φ false * X.c false * pr (fun l => X.W false l (x l)) k x_1) * v (lst x_1 k))
  exact sum_congr rfl fun _ _ => sum_congr rfl fun _ _ => by ring

theorem sum_pr {f} : ∑ a ∈ box d k, pr f k a = ∏ l ∈ range k, ∑ n ∈ range (d + 1), f l n := by
  induction k with
  --> ⊢ ∑ a ∈ box d 0, pr f 0 a = ∏ l ∈ range 0, ∑ n ∈ range (d + 1), f l n
  | zero => simp [box, pr]
  --> ih : ∑ a ∈ box d k, pr f k a = ∏ l ∈ range k, ∑ n ∈ range (d + 1), f l n
  --> ⊢ ∑ a ∈ box d (k + 1), pr f (k + 1) a = ∏ l ∈ range (k + 1), ∑ n ∈ range (d + 1), f l n
  | succ k ih => simp [sum_box, ← sum_mul, ← mul_sum, ih, prod_range_succ]

def ext (a : ℝ) (f : ℕ → ℝ) (i : ℕ) : ℝ := if i = 0 then a else f (i - 1)

def sys (X : Model) (M : ℕ) (U : ℝ) : Sys := ⟨M + 1, ext 1 X.lam, ext 0 (X.g · ^ 2), X.F, 1 / U⟩

structure Bare (X : Model) (M : ℕ) (U : ℝ) : Prop extends X.Ok M where
  sh : X.sh = 0
  b : X.b = 0
  F : X.F = pres (X.J M) 0
  g : ∀ k < M, 0 < X.g k
  U0 : 0 < U
  pres : ∀ h, pres (X.J M) h ≤ X.F + U * h ^ 2 / 2

theorem nrm_T_le (O : X.Ok M) (L : X.L M ≤ 1) (h : ∀ d, nrm d M v ≤ 1)
    (t : ∀ y, Tendsto (fun e => dot d M y (X.T e M v)) atTop (𝓝 (dot d M y u))) : nrm d M u ≤ 1 := by
  refine Model.nrm_le_of zero_le_one (le_of_tendsto (t u) ((eventually_ge_atTop d).mono fun e de => ?_))
  --> e : ℕ;  de : d ≤ e  ⊢ ((dot d M) u) (X.T e M v) ≤ nrm d M u * 1
  refine (le_of_abs_le (abs_dot_le ..)).trans (mul_le_mul_of_nonneg_left ?_ (nrm_nonneg ..))
  --> ⊢ nrm d M (X.T e M v) ≤ 1
  refine (sqrt_le_sqrt (dot_mono M _ de)).trans (Model.nrm_le_of zero_le_one ?_)
  --> ⊢ ((dot e M) (X.T e M v)) (X.T e M v) ≤ nrm e M (X.T e M v) * 1
  have := nrm_nonneg e M (X.T e M v)
  --> this : 0 ≤ nrm e M (X.T e M v)
  have := X.L_pos M
  --> this : 0 < X.L M
  grw [Model.dot_T, le_of_abs_le (O.abs_B_le (κ := 1) (by simp)), h, L, one_mul, one_mul]

/-- Gaussian domination: each shifted transfer operator has norm at most `1`. -/
theorem Bare.ok (H : Bare X M U) : (sys X M U).Ok := by
  have U0 := H.U0
  --> U0 : 0 < U
  refine ⟨rfl, rfl, fun i (hi : i < M + 1) e => by simpa [sys, ext, e] using H.modes (i - 1) (by omega), one_div_pos.2 U0, fun n m => ?_⟩
  --> n : ℕ;  m : Fin n → ℝ
  --> ⊢ ∑ s, rexp (-(((sys X M U).E n) (sg ∘ s - m)) (sg ∘ s - m) / 2) ≤ rexp (↑n * ((sys X M U).F - (sys X M U).a / 2))
  set Z := sys X M U
  --> ⊢ ∑ s, rexp (-((Z.E n) (sg ∘ s - m)) (sg ∘ s - m) / 2) ≤ rexp (↑n * (Z.F - Z.a / 2))
  have ha : Z.a = 1 / U + 2 * ∑ k ∈ range M, X.nu k := by simp [Sys.a, Z, sys, sum_range_succ', ext, mul_sum, Model.nu]
  have b0 : box 0 M = {0} := by ext; /-> a✝ : ℕ → ℕ  ⊢ a✝ ∈ box 0 M ↔ a✝ ∈ {0} -/ simp [mem_box, funext_iff]
  suffices ∀ d, nrm d M (∑ s : Fin n → Bool, exp (-Z.E n (sg ∘ s - m) (sg ∘ s - m) / 2 - n * (Z.F - Z.a / 2)) •
      act 0 (fun k => G 0 (X.g k * Z.u (k + 1) n (sg ∘ s - m)) 0) M 1) ≤ 1 by
    --> this : ∀ (d : ℕ), nrm d M (∑ s, rexp (-((Z.E n) (sg ∘ s - m)) (sg ∘ s - m) / 2 - ↑n * (Z.F - Z.a / 2)) • (act 0 (fun k => G 0 (X.g k * (Z.u (k + 1) n) (sg ∘ s - m)) 0) M) 1) ≤ 1
    specialize this 0
    --> this : nrm 0 M … ≤ 1
    rw [nrm, dot_eq, b0, sum_singleton, sqrt_mul_self_eq_abs] at this
    --> this : |… (lst 0 M)| ≤ 1
    simpa [b0, act_eq, pr, G_zero, exp_sub, ← sum_div, div_le_one, exp_pos] using le_of_abs_le this
  induction n with
  | zero =>
    --> m : Fin 0 → ℝ
    --> ⊢ ∀ (d : ℕ), nrm d M (∑ s, rexp (-((Z.E 0) (sg ∘ s - m)) (sg ∘ s - m) / 2 - ↑0 * (Z.F - Z.a / 2)) • (act 0 (fun k => G 0 (X.g k * (Z.u (k + 1) 0) (sg ∘ s - m)) 0) M) 1) ≤ 1
    intro d
    --> d : ℕ
    simp [nrm, dot_eq, act_eq, b0, Sys.E, toBilin'_apply, Sys.u, pr, ← prod_mul_distrib]
    --> ⊢ ∑ x ∈ box d M, ∏ x_1 ∈ range M, G 0 0 0 (x x_1) 0 * G 0 0 0 (x x_1) 0 ≤ 1
    exact (sum_pr (f := fun _ n => G 0 0 0 n 0 * G 0 0 0 n 0)).trans_le (by simp [G_comm _ _ _ _ 0, G_zero, sum_range_succ'])
  | succ n ih =>
    --> ih : ∀ (m : Fin n → ℝ) (d : ℕ), nrm d M (∑ s, rexp (-((Z.E n) (sg ∘ s - m)) (sg ∘ s - m) / 2 - ↑n * (Z.F - Z.a / 2)) • (act 0 (fun k => G 0 (X.g k * (Z.u (k + 1) n) (sg ∘ s - m)) 0) M) 1) ≤ 1
    --> m : Fin (n + 1) → ℝ
    --> ⊢ ∀ (d : ℕ), nrm d M (∑ s, rexp (-((Z.E (n + 1)) (sg ∘ s - m)) (sg ∘ s - m) / 2 - ↑(n + 1) * (Z.F - Z.a / 2)) • (act 0 (fun k => G 0 (X.g k * (Z.u (k + 1) (n + 1)) (sg ∘ s - m)) 0) M) 1) ≤ 1
    refine fun d => nrm_T_le (X := ⟨X.lam, X.g, fun _ => m 0, Z.a * m 0, X.F + Z.a * m 0 ^ 2 / 2⟩) ⟨H.modes, H.weak⟩ ?_ (ih (Fin.tail m)) ?_
    --> d : ℕ
    --> ⊢ { lam := X.lam, g := X.g, sh := fun x => m 0, b := Z.a * m 0, F := X.F + Z.a * m 0 ^ 2 / 2 }.L M ≤ 1
    · show exp (Ising.pres (X.J M) (_ - ∑ k ∈ range M, 2 * X.nu k * m 0) + (∑ k ∈ range M, X.nu k * m 0 ^ 2 - _)) ≤ 1
      --> ⊢ rexp (Ising.pres (X.J M) (….b - ∑ k ∈ range M, 2 * X.nu k * m 0) + (∑ k ∈ range M, X.nu k * m 0 ^ 2 - { lam := X.lam, g := X.g, sh := fun x => m 0, b := Z.a * m 0, F := X.F + Z.a * m 0 ^ 2 / 2 }.F)) ≤ 1
      grw [exp_le_one_iff, H.pres, ← sum_mul, ← sum_mul, ← mul_sum, ha]
      --> ⊢ X.F + U * ({ lam := X.lam, g := X.g, sh := fun x => m 0, b := (1 / U + 2 * ∑ k ∈ range M, X.nu k) * m 0, F := X.F + (1 / U + 2 * ∑ k ∈ range M, X.nu k) * m 0 ^ 2 / 2 }.b - (2 * ∑ i ∈ range M, X.nu i) * m 0) ^ 2 / 2 + ((∑ i ∈ range M, X.nu i) * m 0 ^ 2 - { lam := X.lam, g := X.g, sh := fun x => m 0, b := (1 / U + 2 * ∑ k ∈ range M, X.nu k) * m 0, F := X.F + (1 / U + 2 * ∑ k ∈ range M, X.nu k) * m 0 ^ 2 / 2 }.F) ≤ 0
      exact le_of_eq (by field_simp; /-> ⊢ X.F * U * 2 + m 0 ^ 2 * (1 + U * 2 * ∑ k ∈ range M, X.nu k - U * 2 * ∑ k ∈ range M, X.nu k) ^ 2 + ((U * 2 * ∑ k ∈ range M, X.nu k) * m 0 ^ 2 - (X.F * U * 2 + (1 + U * 2 * ∑ k ∈ range M, X.nu k) * m 0 ^ 2)) = U * 2 * 0 -/ ring)
    --> d : ℕ
    --> ⊢ ∀ (y : Vec), Tendsto (fun e => ((dot d M) y) ({ lam := X.lam, g := X.g, sh := fun x => m 0, b := Z.a * m 0, F := X.F + Z.a * m 0 ^ 2 / 2 }.T e M (∑ s, rexp (-((Z.E n) (sg ∘ s - Fin.tail m)) (sg ∘ s - Fin.tail m) / 2 - ↑n * (Z.F - Z.a / 2)) • (act 0 (fun k => G 0 (X.g k * (Z.u (k + 1) n) (sg ∘ s - Fin.tail m)) 0) M) 1))) atTop (𝓝 (((dot d M) y) …))
    intro u
    --> u : Vec  ⊢ Tendsto (fun e => ((dot d M) u) …) atTop (𝓝 (((dot d M) u) …))
    simp only [Model.T, sum_spins, map_sum, map_smul, smul_eq_mul, mul_sum]
    unfold Model.W
    have t {μ α β z : ℕ → ℝ} := tendsto_act_act (d := d) (d' := 0) (j := M) (x := u) (y := 1) fun k => hasSum_G (μ k) (α k) (β k) 0 (z k) 0
    --> t : ∀ {μ α β z : ℕ → ℝ}, Tendsto (fun e => ((dot d M) u) ((act e (fun k => G (μ k) (α k) (β k)) M) ((act 0 (fun k => G 0 (z k) 0) M) 1))) atTop (𝓝 ((∏ k ∈ range M, rexp (β k * z k)) * ((dot d M) u) ((act 0 (fun k => G (μ k * 0) (α k + μ k * z k) (0 + 0 * β k)) M) 1)))
    --> ⊢ (long)
    refine tendsto_finsetSum _ fun σ _ => tendsto_finsetSum _ fun s _ => ((t.const_mul _).const_mul _).mono_right (le_of_eq (congrArg _ ?_))
    --> σ : Bool;  x✝¹ : σ ∈ univ;  s : Fin n → Bool;  x✝ : s ∈ univ  ⊢ (long)
    simp only [Sys.E_succ, Sys.u_succ, show Fin.tail (sg ∘ Fin.cons σ s - m) = sg ∘ s - Fin.tail m from rfl, ← mul_assoc, Model.c, ← exp_sum, ← exp_add]
    generalize sg ∘ s - Fin.tail m = r
    --> r : Fin n → ℝ  ⊢ (long)
    refine congrArg₂ _ (congrArg _ ?_) ?_
    --> ⊢ Z.a * m 0 * sg σ - (X.F + Z.a * m 0 ^ 2 / 2) + (-((Z.E n) r) r / 2 - ↑n * (Z.F - Z.a / 2) + ∑ x ∈ range M, ….γ x σ * X.g x * (Z.u (x + 1) n) r) = -(Z.a * (sg ∘ Fin.cons σ s - m) 0 ^ 2 - 2 * (sg ∘ Fin.cons σ s - m) 0 * ∑ x ∈ range Z.N, Z.w x * (Z.u x n) r + ((Z.E n) r) r) / 2 - ↑(n + 1) * (Z.F - Z.a / 2)
    · rw [show Z.N = M + 1 from rfl, sum_range_succ', sum_congr rfl (g := fun k => (sg σ - m 0) * (Z.w (k + 1) * Z.u (k + 1) n r))
        fun _ _ => by simp [Z, sys, ext, Model.γ]; ring, ← mul_sum, show Z.w 0 = 0 from rfl, show Z.F = X.F from rfl]
      --> ⊢ … + (-((Z.E n) r) r / 2 - ↑n * (X.F - Z.a / 2) + (sg σ - m 0) * ∑ i ∈ range M, Z.w (i + 1) * (Z.u (i + 1) n) r) = -(Z.a * (sg ∘ Fin.cons σ s - m) 0 ^ 2 - 2 * (sg ∘ Fin.cons σ s - m) 0 * (∑ k ∈ range M, Z.w (k + 1) * (Z.u (k + 1) n) r + 0 * (Z.u 0 n) r) + ((Z.E n) r) r) / 2 - ↑(n + 1) * (X.F - Z.a / 2)
      cases σ <;> simp [sg] <;> ring
    --> ⊢ ((dot d M) u) ((act 0 (fun k => G (X.lam k * 0) (….γ k σ + X.lam k * X.g k * (Z.u (k + 1) n) r) (0 + 0 * { lam := X.lam, g := X.g, sh := fun x => m 0, b := Z.a * m 0, F := X.F + Z.a * m 0 ^ 2 / 2 }.γ k σ)) M) 1) = ((dot d M) u) ((act 0 (fun k => G 0 (X.g k * ((sg ∘ Fin.cons σ s - m) 0 + Z.lam (k + 1) * (Z.u (k + 1) n) r)) 0) M) 1)
    · congr 3; funext k; congr 1 <;> simp [Z, sys, ext, Model.γ]; /-> k : ℕ  ⊢ X.g k * (sg σ - m 0) + X.lam k * X.g k * ({ N := M + 1, lam := ext 1 X.lam, w := ext 0 fun x => X.g x ^ 2, F := X.F, b := U⁻¹ }.u (k + 1) n) r = X.g k * (sg σ - m 0 + X.lam k * ({ N := M + 1, lam := ext 1 X.lam, w := ext 0 fun x => X.g x ^ 2, F := X.F, b := U⁻¹ }.u (k + 1) n) r) -/ ring

theorem exists_field (x0 : 0 ≤ x) (x1 : x < 1) : ∃ h c : ℝ, 0 ≤ h ∧ h ^ 2 ≤ x ^ 2 / (1 - x ^ 2) ∧ c ≤ -x ^ 2 / 2 ∧
    ∀ σ, 1 + x * sg σ = exp c * exp (h * sg σ) := by
  have m : x ∈ Set.Ioo (-1) 1 := ⟨by linarith, x1⟩
  have p : 0 < 1 - x ^ 2 := by nlinarith
  have h0 := artanh_nonneg x0
  --> h0 : 0 ≤ artanh x
  refine ⟨_, log (1 - x ^ 2) / 2, h0, ?_, by linarith [log_le_sub_one_of_pos p], fun σ => ?_⟩
  --> ⊢ artanh x ^ 2 ≤ x ^ 2 / (1 - x ^ 2)
  · grw [self_le_sinh_iff.2 h0, sinh_artanh m, div_pow, sq_sqrt p.le]
  --> σ : Bool  ⊢ 1 + x * sg σ = rexp (log (1 - x ^ 2) / 2) * rexp (artanh x * sg σ)
  · rw [exp_half, exp_log p, ← cosh_add_sinh]
    --> ⊢ 1 + x * sg σ = √(1 - x ^ 2) * (cosh (artanh x * sg σ) + sinh (artanh x * sg σ))
    cases σ <;> simp [sg, sinh_artanh m, cosh_artanh m] <;> field_simp

theorem Bare.ker_le (H : Bare X M U) (hk : k ≤ M) (h : |x| ≤ x') (a b : ℕ → ℕ) :
    |ker X (1 + x * sg ·) k a b| ≤ ker X (1 + x' * sg ·) k a b ∧ (0 < x' → 0 < ker X (1 + x' * sg ·) k a b) := by
  have p : 0 < pr (fun l => X.W true l (a l)) k b := prod_pos fun l hl => by
    --> l : ℕ;  hl : l ∈ range k  ⊢ 0 < (fun l => X.W true l (a l)) l (b l)
    have hl := (mem_range.1 hl).trans_le hk
    --> hl : l < M
    have := H.g l hl
    --> this : 0 < X.g l
    have := (H.modes l hl).2.1
    --> this : 0 < X.lam l
    simp only [Model.W, Model.γ, sg, H.sh, if_true, Pi.zero_apply, sub_zero, G, herm, sum_range_succ', Nat.choose_zero_right]
    --> ⊢ 0 < (∑ k ∈ range (a l), ↑((a l).choose (k + 1)) * (↑((b l).choose (k + 1)) * ↑(k + 1).factorial * X.lam l ^ (k + 1) * (X.g l * 1) ^ (a l - (k + 1)) * (X.g l * 1) ^ (b l - (k + 1))) + ↑1 * (↑1 * ↑(Nat.factorial 0) * X.lam l ^ 0 * (X.g l * 1) ^ (a l - 0) * (X.g l * 1) ^ (b l - 0))) / (√↑(a l).factorial * √↑(b l).factorial)
    positivity
  have s (μ α : ℝ) (n m : ℕ) : herm μ (-α) (-α) n m = (-1) ^ (n + m) * herm μ α α n m := by
    induction n generalizing m with
    --> ⊢ herm μ (-α) (-α) 0 m = (-1) ^ (0 + m) * herm μ α α 0 m
    | zero => simp [herm_zero, ← mul_pow]
    --> ih : ∀ (m : ℕ), herm μ (-α) (-α) n m = (-1) ^ (n + m) * herm μ α α n m
    --> ⊢ herm μ (-α) (-α) (n + 1) m = (-1) ^ (n + 1 + m) * herm μ α α (n + 1) m
    | succ n ih => cases m <;> push_cast [herm_succ, ih] <;> ring
  have e : pr (fun l => X.W false l (a l)) k b = (-1) ^ (∑ l ∈ range k, (a l + b l)) * pr (fun l => X.W true l (a l)) k b := by
    simp only [pr, ← prod_pow_eq_pow_sum, ← prod_mul_distrib]
    --> ⊢ ∏ x ∈ range k, X.W false x (a x) (b x) = ∏ x ∈ range k, (-1) ^ (a x + b x) * X.W true x (a x) (b x)
    simp [Model.W, Model.γ, sg, H.sh, G, s, mul_div_assoc]
  replace p := mul_pos (exp_pos (-X.F)) p
  --> p : 0 < rexp (-X.F) * pr (fun l => X.W true l (a l)) k b
  have := abs_le.1 h
  --> this : -x' ≤ x ∧ x ≤ x'
  obtain s | s := neg_one_pow_eq_or ℝ (∑ l ∈ range k, (a l + b l)) <;> simp [ker, e, s, Model.c, H.b, sg, abs_le, -le_add_neg_iff_add_le] <;>
    refine ⟨⟨?_, ?_⟩, fun _ => ?_⟩ <;> nlinarith

/-- Limits, on the plane `y 0 = h`, of nonnegative combinations of the `m a`. -/
inductive Cone (m : (ℕ → ℕ) → Fn) (h : ℝ) : Fn → Prop
  | mono (a : ℕ → ℕ) : Cone m h (m a)
  | add {f g : Fn} : Cone m h f → Cone m h g → Cone m h (f + g)
  | sum {ι : Type} (S : Finset ι) {c : ι → ℝ} {F : ι → Fn} : (∀ i, 0 ≤ c i) → (∀ i, Cone m h (F i)) → Cone m h fun y => ∑ i ∈ S, c i * F i y
  | lim {F : ℕ → Fn} {f : Fn} : (∀ d, Cone m h (F d)) → (∀ y, y 0 = h → Tendsto (F · y) atTop (𝓝 (f y))) → Cone m h f

section
variable {m : (ℕ → ℕ) → Fn} {f g : Fn} {S : Finset (ℕ → ℕ)} {L L' : Fn → Fn} {A A' : Matrix S S ℝ}

theorem Cone.congr (C : Cone m h f) (e : ∀ y, f y = g y) : Cone m h g := funext e ▸ C

def Maps (m : (ℕ → ℕ) → Fn) (h : ℝ) (L : Fn → Fn) (A : Matrix S S ℝ) : Prop := ∀ (f : Fn) (v : S → ℝ),
  0 ≤ v ∧ Cone m h (fun y => f y - ∑ a, v a * m a y) → 0 ≤ A *ᵥ v ∧ Cone m h fun y => L f y - ∑ a, (A *ᵥ v) a * m a y

theorem Maps.comp (a : Maps m h L A) (b : Maps m h L' A') : Maps m h (L ∘ L') (A * A') := fun f v C => by simpa using a _ _ (b f v C)

theorem Maps.pow (a : Maps m h L A) : ∀ n, Maps m h L^[n] (A ^ n)
  | 0 => fun _ _ _ => by simpa
  | n + 1 => pow_succ A n ▸ (a.pow n).comp a

theorem maps {ι : Type} [Fintype ι] (α : ι → Fn) (β : ι → (ℕ → ℝ) → ℕ → ℝ) (e : ∀ f y, L f y = ∑ i, α i y * f (β i y)) (b : ∀ i y, β i y 0 = y 0)
    (A0 : ∀ a b, 0 ≤ A a b) (h1 : ∀ a, Cone m h (L (m a))) (h2 : ∀ a : S, Cone m h fun y => L (m a) y - ∑ b, A b a * m b y) : Maps m h L A := by
  have (f) (C : Cone m h f) : Cone m h (L f) := by
    induction C with
    --> a : ℕ → ℕ  ⊢ Cone m h (L (m a))
    | mono a => exact h1 a
    --> a✝¹ : Cone m h f✝;  a✝ : Cone m h g✝;  a : Cone m h (L f✝);  b : Cone m h (L g✝)
    --> ⊢ Cone m h (L (f✝ + g✝))
    | add _ _ a b => exact (a.add b).congr (by simp [e, mul_add, sum_add_distrib])
    --> A : Matrix ↥S✝ ↥S✝ ℝ;  A0 : ∀ (a b : ↥S✝), 0 ≤ A a b
    --> h2 : ∀ (a : ↥S✝), Cone m h fun y => L (m ↑a) y - ∑ b, A b a * m (↑b) y;  S : Finset ι✝;  c✝ : ι✝ → ℝ
    --> F✝ : ι✝ → Fn;  p : ∀ (i : ι✝), 0 ≤ c✝ i;  a✝ : ∀ (i : ι✝), Cone m h (F✝ i)
    --> ih : ∀ (i : ι✝), Cone m h (L (F✝ i))  ⊢ Cone m h (L fun y => ∑ i ∈ S, c✝ i * F✝ i y)
    | sum S p _ ih => exact (Cone.sum S p ih).congr fun y => by simp only [e, mul_sum, mul_left_comm]; /-> y : ℕ → ℝ  ⊢ ∑ x ∈ S, ∑ x_1, α x_1 y * (c✝ x * F✝ x (β x_1 y)) = ∑ x, ∑ i ∈ S, α x y * (c✝ i * F✝ i (β x y)) -/ exact sum_comm
    --> F✝ : ℕ → Fn;  a✝ : ∀ (d : ℕ), Cone m h (F✝ d)
    --> t : ∀ (y : ℕ → ℝ), y 0 = h → Tendsto (fun x => F✝ x y) atTop (𝓝 (f✝ y))
    --> ih : ∀ (d : ℕ), Cone m h (L (F✝ d))  ⊢ Cone m h (L f✝)
    | lim _ t ih => exact .lim ih fun y hy => by simp only [e]; /-> y : ℕ → ℝ;  hy : y 0 = h  ⊢ Tendsto (fun x => ∑ i, α i y * F✝ x (β i y)) atTop (𝓝 (∑ i, α i y * f✝ (β i y))) -/ exact tendsto_finsetSum _ fun i _ => (t _ ((b i y).trans hy)).const_mul _
  refine fun f v ⟨p, C⟩ => ⟨fun a => sum_nonneg fun b _ => mul_nonneg (A0 a b) (p b), ((this _ C).add (.sum univ p h2)).congr fun y => ?_⟩
  --> f : Fn;  v : ↥S → ℝ;  x✝ : 0 ≤ v ∧ Cone m h fun y => f y - ∑ a, v a * m (↑a) y;  p : 0 ≤ v
  --> C : Cone m h fun y => f y - ∑ a, v a * m (↑a) y;  y : ℕ → ℝ
  --> ⊢ ((L fun y => f y - ∑ a, v a * m (↑a) y) + fun y => ∑ i, v i * (L (m ↑i) y - ∑ b, A b i * m (↑b) y)) y = L f y - ∑ a, (A *ᵥ v) a * m (↑a) y
  simp only [Pi.add_apply, e, mul_sub, sum_sub_distrib, mul_sum, mulVec, dotProduct, sum_mul, mul_assoc, mul_left_comm (v _)]
  --> ⊢ ∑ x, α x y * f (β x y) - ∑ x, ∑ i, α x y * (v i * m (↑i) (β x y)) + (∑ x, ∑ x_1, α x_1 y * (v x * m (↑x) (β x_1 y)) - ∑ x, ∑ x_1, A x_1 x * (v x * m (↑x_1) y)) = ∑ i, α i y * f (β i y) - ∑ x, ∑ x_1, A x x_1 * (v x_1 * m (↑x) y)
  rw [sum_comm, sub_add_sub_cancel, sum_comm]

end

theorem Bare.cone (H : Bare X M U) (p : ∀ a b, 0 ≤ ker X (exp <| h * sg ·) M a b) (a : ℕ → ℕ) {S : Finset (ℕ → ℕ)} (hS : S ⊆ box d M) :
    let m := fun a (y : ℕ → ℝ) => pr (fun l => G 0 0 (y (l + 1) / X.g l) 0) M a
    Cone m h fun y => (sys X M U).tr (m a) y - ∑ b : S, ker X (exp <| h * sg ·) M b a * m b y := by
  refine .lim (fun e => .sum (box e M \ S) (p · a) .mono) fun y hy => ?_
  --> y : ℕ → ℝ;  hy : y 0 = h
  --> ⊢ Tendsto (fun x => ∑ i ∈ box x M \ S, ker X (fun x => rexp (h * sg x)) M i a * pr … M i) atTop (𝓝 ((sys X M U).tr ((fun a y => pr (fun l => G 0 0 (y (l + 1) / X.g l) 0) M a) a) y - ∑ b, … * (fun a y => pr (fun l => G 0 0 (y (l + 1) / X.g l) 0) M a) (↑b) y))
  refine .congr' ((eventually_ge_atTop d).mono fun e de => (sum_sdiff_eq_sub (hS.trans (box_mono de le_rfl))).symm) ?_
  --> ⊢ Tendsto (fun e => ∑ x ∈ box e M, ker X (fun x => rexp (h * sg x)) M x a * pr … M x - ∑ x ∈ S, ker X (fun x => rexp (h * sg x)) M x a * pr … M x) atTop (𝓝 ((sys X M U).tr (… a) y - ∑ b, ker X (fun x => rexp (h * sg x)) M (↑b) a * (fun a y => pr (fun l => G 0 0 (y (l + 1) / X.g l) 0) M a) (↑b) y))
  rw [← sum_coe_sort S]
  --> ⊢ Tendsto (fun e => … - ∑ i, ker X (fun x => rexp (h * sg x)) M (↑i) a * pr … M ↑i) atTop …
  refine Tendsto.sub_const ?_ _
  --> ⊢ Tendsto (fun e => …) atTop (𝓝 ((sys X M U).tr … y))
  simp only [ker, sum_mul, sum_comm (t := univ), mul_assoc, ← mul_sum]
  --> ⊢ Tendsto (fun e => ∑ x, rexp (h * sg x) * (X.c x * ∑ i ∈ box e M, pr (fun l => X.W x l (i l)) M a * pr … M i)) atTop (𝓝 ((sys X M U).tr (fun y => …) y))
  refine tendsto_finsetSum _ fun σ _ => ?_
  --> σ : Bool;  x✝ : σ ∈ univ
  --> ⊢ Tendsto (fun e => rexp (h * sg σ) * (X.c σ * ∑ i ∈ box e M, pr (fun l => X.W σ l (i l)) M a * …)) atTop (𝓝 (rexp (sg σ * ∑ i ∈ range (sys X M U).N, y i - (sys X M U).F) * … ((sys X M U).next y (sg σ))))
  convert (tendsto_finsetProd (range M) fun l _ => tendsto_range_succ
    (hasSum_G 0 0 (y (l + 1) / X.g l) (X.lam l) (X.γ l σ) (X.γ l σ) 0 (a l))).const_mul (exp (h * sg σ) * X.c σ) using 2
  --> ⊢ rexp (h * sg σ) * (X.c σ * ∑ i ∈ box x✝ M, …) = rexp (h * sg σ) * X.c σ * ∏ c ∈ range M, ∑ l ∈ range (x✝ + 1), G 0 0 (y (c + 1) / X.g c) 0 l * G (X.lam c) (X.γ c σ) (X.γ c σ) l (a c)
  · simp only [← sum_pr, pr, ← prod_mul_distrib, mul_assoc, mul_comm (G 0 ..)]; /-> ⊢ rexp (h * sg σ) * (X.c σ * ∑ x ∈ box x✝ M, ∏ x_1 ∈ range M, X.W σ x_1 (x x_1) (a x_1) * G 0 0 (y (x_1 + 1) / X.g x_1) 0 (x x_1)) = rexp (h * sg σ) * (X.c σ * ∑ a_1 ∈ box x✝ M, ∏ x ∈ range M, G (X.lam x) (X.γ x σ) (X.γ x σ) (a_1 x) (a x) * G 0 0 (y (x + 1) / X.g x) 0 (a_1 x)) -/ rfl
  --> ⊢ … * … = rexp (h * sg σ) * X.c σ * ∏ c ∈ range M, rexp (y (c + 1) / X.g c * X.γ c σ) * G (0 * X.lam c) (0 + 0 * X.γ c σ) (X.γ c σ + X.lam c * (y (c + 1) / X.g c)) 0 (a c)
  · rw [sys, sum_range_succ', hy, mul_add, mul_sum, add_sub_assoc, add_comm (∑ _ ∈ _, _), exp_add, exp_sum, mul_assoc, Model.c, ← exp_add]
    --> ⊢ rexp (sg σ * h - { N := M + 1, lam := ext 1 X.lam, w := ext 0 fun x => X.g x ^ 2, F := X.F, b := 1 / U }.F) * ((∏ x ∈ range M, rexp (sg σ * y (x + 1))) * … ({ N := M + 1, lam := ext 1 X.lam, w := ext 0 fun x => X.g x ^ 2, F := X.F, b := 1 / U }.next y (sg σ))) = rexp (h * sg σ + (X.b * sg σ - X.F)) * …
    simp only [pr, ← prod_mul_distrib, H.b, Model.γ, H.sh, Sys.next, ext]
    refine congrArg₂ _ (by ring_nf) (prod_congr rfl fun l hl => ?_)
    --> l : ℕ;  hl : l ∈ range M
    --> ⊢ rexp (sg σ * y (l + 1)) * G 0 0 (((if l + 1 = 0 then 1 else X.lam (l + 1 - 1)) * y (l + 1) + (if l + 1 = 0 then 0 else X.g (l + 1 - 1) ^ 2) * sg σ) / X.g l) 0 (a l) = rexp (y (l + 1) / X.g l * (X.g l * (sg σ - 0 l))) * G (0 * X.lam l) (0 + 0 * (X.g l * (sg σ - 0 l))) (X.g l * (sg σ - 0 l) + X.lam l * (y (l + 1) / X.g l)) 0 (a l)
    have := H.g l (mem_range.1 hl)
    --> this : 0 < X.g l
    congr 2 <;> simp <;> field_simp; /-> ⊢ X.lam l * y (l + 1) + X.g l ^ 2 * sg σ = X.g l ^ 2 * sg σ + X.lam l * y (l + 1) -/ ring

theorem Bare.pow_le (H : Bare X M U) (hk : k ≤ M) (G : (sys X M U).Growth (n + 1) s c V) (s0 : s 0 = 0) (V0 : 0 ≤ V) (x0 : 0 < x) (x1 : x < 1)
    {A : Matrix (box d k) (box d k) ℝ} (S : A.IsSymm) (le : ∀ a b, |A a b| ≤ ker X (1 + x * sg ·) k a b) (y : box d k → ℝ) :
    y ⬝ᵥ A ^ (n + 1) *ᵥ y ≤ exp (c + (V * (x ^ 2 / (1 - x ^ 2)) - (n + 1) * x ^ 2) / 2) * ∑ a, y a * y a / pr (fun l n => exp (s (l + 1)) ^ n) M a := by
  obtain ⟨h, r, -, hh, hr, e⟩ := exists_field x0.le x1
  --> h r : ℝ;  hh : h ^ 2 ≤ x ^ 2 / (1 - x ^ 2);  hr : r ≤ -x ^ 2 / 2
  --> e : ∀ (σ : Bool), 1 + x * sg σ = rexp r * rexp (h * sg σ)
  set B : Matrix (box d k) (box d k) ℝ := .of fun a b => ker X (exp <| h * sg ·) M a b
  replace e (a b) : ker X (1 + x * sg ·) M a b = exp r * ker X (exp <| h * sg ·) M a b := by simp only [ker, e, mul_sum, mul_assoc]
  have p (a b) := e a b ▸ (H.ker_le le_rfl (abs_of_pos x0).le a b).2 x0
  --> p : ∀ (a b : ℕ → ℕ), 0 < rexp r * ker X (fun x => rexp (h * sg x)) M a b
  have q (a b) := (pos_of_mul_pos_right (p a b) (exp_nonneg r)).le
  --> q : ∀ (a b : ℕ → ℕ), 0 ≤ ker X (fun x => rexp (h * sg x)) M a b
  set D := pr (fun l n => exp (s (l + 1)) ^ n) M
  --> ⊢ y ⬝ᵥ A ^ (n + 1) *ᵥ y ≤ rexp (c + (V * (x ^ 2 / (1 - x ^ 2)) - (↑n + 1) * x ^ 2) / 2) * ∑ a, y a * y a / D ↑a
  have D0 (a) : 0 < D a := prod_pos fun _ _ => by positivity
  set o : box d k := ⟨0, by simp [mem_box]⟩
  refine pow_form_le (B := exp r • B) (e := o) S (fun a b => (le a b).trans_eq (.trans ?_ (e a b))) (p · ·) (D0 ·) (fun P => ?_) y
  --> a b : ↥(box d k)
  --> ⊢ ker X (fun x_1 => 1 + x * sg x_1) k ↑a ↑b = ker X (fun x_1 => 1 + x * sg x_1) M ↑a ↑b
  · refine sum_congr rfl fun σ _ => congrArg _ (prod_subset (range_mono hk) fun l _ hl => ?_)
    --> σ : Bool;  x✝¹ : σ ∈ univ;  l : ℕ;  x✝ : l ∈ range M;  hl : l ∉ range k
    --> ⊢ (fun l => X.W σ l (↑a l)) l (↑b l) = 1
    have (a : box d k) : a.1 l = 0 := by grind [mem_box.1 a.2 l]
    simp [this, Model.W, G_zero]
  --> P : ℕ  ⊢ (((rexp r • B) ^ (n + 1) * diagonal fun x => D ↑x) ^ P) o o ≤ … ^ P
  set m := fun a (y : ℕ → ℝ) => pr (fun l => Fock.G 0 0 (y (l + 1) / X.g l) 0) M a
  have T : Maps m h (sys X M U).tr B := maps _ _ (fun _ _ => rfl) (by simp [Sys.next, sys, ext]) (q · ·)
    (fun a => (H.cone q a (empty_subset (box 0 M))).congr (by simp [m])) fun a => H.cone q a (box_mono le_rfl hk)
  have g (a) (y : ℕ → ℝ) : m a (fun i => exp (s i) * y i) = D a * m a y := by
    simp only [m, D, pr, ← prod_mul_distrib, G_zero, mul_div_assoc, mul_pow]
  have Γ : Maps m h (fun f y => f fun i => exp (s i) * y i) (diagonal fun a : box d k => D a) :=
    maps (ι := Unit) 1 (fun _ y i => exp (s i) * y i) (by simp) (by simp [s0]) (fun a b => ite_nonneg (D0 a).le le_rfl)
      (fun a => (Cone.sum {a} (D0 · |>.le) .mono).congr (by simp [g])) fun a => (Cone.sum ∅ (D0 · |>.le) .mono).congr (by simp [g, diagonal_apply])
  have z (f) (C : Cone m h f) : 0 ≤ f fun i => if i = 0 then h else 0 := by
    induction C with
    --> a : ℕ → ℕ  ⊢ 0 ≤ m a fun i => if i = 0 then h else 0
    | mono a => exact prod_nonneg fun _ _ => by simp [G_zero]; /-> x✝ : x✝¹ ∈ range M  ⊢ 0 ≤ 0 ^ a x✝¹ / √↑(a x✝¹).factorial -/ positivity
    --> a✝¹ : Cone m h f✝;  a✝ : Cone m h g✝;  a : 0 ≤ f✝ fun i => if i = 0 then h else 0
    --> b : 0 ≤ g✝ fun i => if i = 0 then h else 0  ⊢ 0 ≤ (f✝ + g✝) fun i => if i = 0 then h else 0
    | add _ _ a b => exact add_nonneg a b
    --> ι✝ : Type;  S : Finset ι✝;  c✝ : ι✝ → ℝ;  F✝ : ι✝ → Fn;  p : ∀ (i : ι✝), 0 ≤ c✝ i
    --> a✝ : ∀ (i : ι✝), Cone m h (F✝ i);  ih : ∀ (i : ι✝), 0 ≤ F✝ i fun i => if i = 0 then h else 0
    --> ⊢ 0 ≤ (fun y => ∑ i ∈ S, c✝ i * F✝ i y) fun i => if i = 0 then h else 0
    | sum S p _ ih => exact sum_nonneg fun i _ => mul_nonneg (p i) (ih i)
    --> F✝ : ℕ → Fn;  a✝ : ∀ (d : ℕ), Cone m h (F✝ d)
    --> t : ∀ (y : ℕ → ℝ), y 0 = h → Tendsto (fun x => F✝ x y) atTop (𝓝 (f✝ y))
    --> ih : ∀ (d : ℕ), 0 ≤ F✝ d fun i => if i = 0 then h else 0  ⊢ 0 ≤ f✝ fun i => if i = 0 then h else 0
    | lim _ t ih => exact ge_of_tendsto' (t _ rfl) ih
  have m0 (y : ℕ → ℝ) : m o y = 1 := by simp [m, o, pr, G_zero]
  obtain ⟨a, b⟩ := ((T.pow (n + 1)).comp Γ).pow P 1 (Pi.single o 1) ⟨by simp, (Cone.sum ∅ (D0 · |>.le) .mono).congr (by simp [Pi.single_apply, m0])⟩
  --> a : 0 ≤ (B ^ (n + 1) * diagonal fun a => D ↑a) ^ P *ᵥ Pi.single o 1
  --> b : Cone m h fun y => ((sys X M U).tr^[n + 1] ∘ fun f y => f fun i => rexp (s i) * y i)^[P] 1 y - ∑ a, ((B ^ (n + 1) * diagonal fun a => D ↑a) ^ P *ᵥ Pi.single o 1) a * m (↑a) y
  replace b := (single_le_sum (fun i _ => mul_nonneg (a i) (z _ (.mono i))) (mem_univ o)).trans ((sub_nonneg.1 (z _ b)).trans (G P h))
  --> b : (… o * m ↑o fun i => if i = 0 then h else 0) ≤ rexp (c + V * h ^ 2 / 2) ^ P
  simp only [m0, mul_one, mulVec_single_one, col_apply] at b
  --> b : ((B ^ (n + 1) * diagonal fun a => D ↑a) ^ P) o o ≤ rexp (c + V * h ^ 2 / 2) ^ P
  grw [smul_pow, smul_mul, smul_pow, Matrix.smul_apply, smul_eq_mul, b, ← mul_pow, hh, hr, ← exp_nat_mul, ← exp_add]
  --> ⊢ rexp (↑(n + 1) * (-x ^ 2 / 2) + (c + V * (x ^ 2 / (1 - x ^ 2)) / 2)) ^ P ≤ …
  exact le_of_eq (by push_cast; /-> ⊢ rexp ((↑n + 1) * (-x ^ 2 / 2) + (c + V * (x ^ 2 / (1 - x ^ 2)) / 2)) ^ P = … -/ ring_nf)

end

end Smooth
end

section -- Prior.Blk
/-! From bounds on the powers of the transfer operator to `Block.Blk`: `Mix.Ok.blk`. -/
namespace Smooth
open Finset Real Fock Function Matrix Classical

noncomputable section

def Top (X : Model) (d k perp : ℕ) (xm ρ : ℝ) : Prop := ∀ v x, |x| ≤ xm → perp = 0 ∨ vac k v = 0 → X.B (1 + x * sg ·) d k v v ≤ ρ * dot d k v v

/-- The power `n i` is bounded by `Γ(exp (-s i))`, which is the geometric mean of the exits `j` with weights `p i j`. -/
structure Mix where
  (n c V y θ w : ℕ → ℝ)
  p : ℕ → ℕ → ℝ

variable {X : Model} {M d k perp I : ℕ} {N : ℕ → ℕ} {U x xm ρ τ c₀ c₁ : ℝ} {u v : Vec}

theorem B_add : X.B (1 + x * sg ·) d k u v = X.B 1 d k u v + x * X.B sg d k u v := by simp [Model.B]; /-> ⊢ (1 + x * sg true) * ((X.S true d k) u) v + (1 + x * sg false) * ((X.S false d k) u) v = ((X.S true d k) u) v + ((X.S false d k) u) v + x * (sg true * ((X.S true d k) u) v + sg false * ((X.S false d k) u) v) -/ ring

theorem Bare.pos (H : Bare X M U) : X.Pos M := ⟨H.toOk, by simp [Model.field, H.sh, H.b]⟩

theorem abel {q w γ : ℕ → ℝ} (hk : k ≤ M) (anti : ∀ j < k, γ (j + 1) ≤ γ j) (p : 0 ≤ γ k) (e : ∀ j, γ (k + j) = γ k)
    (h : ∀ j < k + 1, ∑ l ∈ range ((if j = k then M else j) + 1), q l ≤ c₀ * ∑ l ∈ range (j + 1), w l + if j = k then c₁ else 0) :
    ∑ j ∈ range (M + 1), q j * γ j ≤ c₀ * ∑ j ∈ range (k + 1), w j * γ j + c₁ * γ k := by
  have a (i) (hi : i ≤ k) : ∑ j ∈ range i, q j * γ j - c₀ * ∑ j ∈ range i, w j * γ j ≤ (∑ j ∈ range i, q j - c₀ * ∑ j ∈ range i, w j) * γ i := by
    induction i with
    --> hi : 0 ≤ k
    --> ⊢ ∑ j ∈ range 0, q j * γ j - c₀ * ∑ j ∈ range 0, w j * γ j ≤ (∑ j ∈ range 0, q j - c₀ * ∑ j ∈ range 0, w j) * γ 0
    | zero => simp
    | succ i ih =>
      --> ih : i ≤ k → ∑ j ∈ range i, q j * γ j - c₀ * ∑ j ∈ range i, w j * γ j ≤ (∑ j ∈ range i, q j - c₀ * ∑ j ∈ range i, w j) * γ i
      --> hi : i + 1 ≤ k
      --> ⊢ ∑ j ∈ range (i + 1), q j * γ j - c₀ * ∑ j ∈ range (i + 1), w j * γ j ≤ (∑ j ∈ range (i + 1), q j - c₀ * ∑ j ∈ range (i + 1), w j) * γ (i + 1)
      have := mul_le_mul_of_nonneg_left (h i (by omega)) (sub_nonneg.2 (anti i hi))
      --> this : (γ i - γ (i + 1)) * ∑ l ∈ range ((if i = k then M else i) + 1), q l ≤ (γ i - γ (i + 1)) * (c₀ * ∑ l ∈ range (i + 1), w l + if i = k then c₁ else 0)
      simp only [if_neg (Nat.ne_of_lt hi), sum_range_succ] at this ⊢
      --> this : (γ i - γ (i + 1)) * (∑ x ∈ range i, q x + q i) ≤ (γ i - γ (i + 1)) * (c₀ * (∑ l ∈ range i, w l + w i) + 0)
      --> ⊢ ∑ j ∈ range i, q j * γ j + q i * γ i - c₀ * (∑ j ∈ range i, w j * γ j + w i * γ i) ≤ (∑ j ∈ range i, q j + q i - c₀ * (∑ j ∈ range i, w j + w i)) * γ (i + 1)
      linarith [ih (by omega)]
  have := h k k.lt_succ_self
  --> this : ∑ l ∈ range ((if k = k then M else k) + 1), q l ≤ c₀ * ∑ l ∈ range (k + 1), w l + if k = k then c₁ else 0
  obtain ⟨m, rfl⟩ := exists_add_of_le hk
  --> m : ℕ;  hk : k ≤ k + m;  h : ∀ j < k + 1, ∑ l ∈ range ((if j = k then k + m else j) + 1), q l ≤ …
  --> this : ∑ l ∈ range ((if k = k then k + m else k) + 1), q l ≤ c₀ * ∑ l ∈ range (k + 1), w l + if k = k then c₁ else 0
  --> ⊢ ∑ j ∈ range (k + m + 1), q j * γ j ≤ c₀ * ∑ j ∈ range (k + 1), w j * γ j + c₁ * γ k
  simp only [if_true, add_assoc k, sum_range_add _ k (m + 1), e, ← sum_mul, sum_range_succ _ k] at this ⊢
  --> this : ∑ x ∈ range k, q x + ∑ x ∈ range (m + 1), q (k + x) ≤ c₀ * (∑ l ∈ range k, w l + w k) + c₁
  --> ⊢ ∑ x ∈ range k, q x * γ x + (∑ i ∈ range (m + 1), q (k + i)) * γ k ≤ c₀ * (∑ j ∈ range k, w j * γ j + w k * γ k) + c₁ * γ k
  linear_combination a k le_rfl + γ k * this

namespace Mix
variable (W : Mix) (M : ℕ)

def P (i l : ℕ) : ℝ := 1 - ∑ j ∈ range l, W.p i j

def s (i l : ℕ) : ℝ := ext 0 (-log <| W.θ ·) l * W.P i l

def q (i j : ℕ) : ℝ := W.p i j * exp (W.c i - ∑ l ∈ range (M + 1), W.p i l * W.y l + W.y j)

def ω (I : ℕ) (τ x ρ : ℝ) (i : ℕ) : ℝ :=
  trapW W.n I (1 / (1 - ρ / (1 + τ))) i * exp ((W.V i * (x ^ 2 / (1 - x ^ 2)) - W.n i * x ^ 2) / 2 - (W.n i + 1) * log (1 + τ))

def Covers (I k : ℕ) (τ x ρ c₀ c₁ : ℝ) : Prop := x < 1 ∧ 0 ≤ ρ ∧ ρ < 1 + τ ∧ ∀ j < k + 1,
  ∑ i ∈ range (I + 1), W.ω I τ x ρ i * ∑ l ∈ range ((if j = k then M else j) + 1), W.q M i l ≤ c₀ * ∑ l ∈ range (j + 1), W.w l + if j = k then c₁ else 0

structure Ok (Z : Sys) (N : ℕ → ℕ) (I : ℕ) : Prop where
  n : W.n = fun i => ↑(N i)
  N0 : N 0 = 0
  lt : ∀ i < I, N i < N (i + 1)
  θ : ∀ l < M, 0 < W.θ l ∧ W.θ l ≤ 1
  p : ∀ i < I + 1, 0 ≤ W.V i ∧ ∑ j ∈ range (M + 1), W.p i j = 1 ∧ ∀ j < M + 1, 0 ≤ W.p i j
  q : 1 ≤ W.q M 0 0
  growth : ∀ i < I, Z.Growth (N (i + 1)) (W.s (i + 1)) (W.c (i + 1)) (W.V (i + 1))

variable {W M}

theorem am_gm {i : ℕ} (θ0 : ∀ l < M, 0 < W.θ l) (p1 : ∑ j ∈ range (M + 1), W.p i j = 1) (p0 : ∀ j < M + 1, 0 ≤ W.p i j) (a : ℕ → ℕ) :
    exp (W.c i) / pr (fun l n => exp (W.s i (l + 1)) ^ n) M a ≤ ∑ j ∈ range (M + 1), W.q M i j * pr (W.θ · ^ ·) j a := by
  set S := fun j => ∑ l ∈ range j, a l * log (W.θ l)
  have e (m) : ∑ j ∈ range (m + 1), W.p i j * S j = -∑ l ∈ range m, a l * W.s i (l + 1) - S m * W.P i (m + 1) := by
    induction m with
    --> ⊢ ∑ j ∈ range (0 + 1), W.p i j * S j = -∑ l ∈ range 0, ↑(a l) * W.s i (l + 1) - S 0 * W.P i (0 + 1)
    | zero => simp [S]
    --> ih : ∑ j ∈ range (m + 1), W.p i j * S j = -∑ l ∈ range m, ↑(a l) * W.s i (l + 1) - S m * W.P i (m + 1)
    --> ⊢ ∑ j ∈ range (m + 1 + 1), W.p i j * S j = -∑ l ∈ range (m + 1), ↑(a l) * W.s i (l + 1) - S (m + 1) * W.P i (m + 1 + 1)
    | succ m ih => rw [sum_range_succ, ih]; simp [S, sum_range_succ, s, P, ext]; ring
  refine le_trans (le_of_eq ?_) ((convexOn_exp.map_sum_le (p := fun j => W.c i - ∑ l ∈ range (M + 1), W.p i l * W.y l + W.y j + S j)
    (fun j hj => p0 j (mem_range.1 hj)) p1 fun _ _ => trivial).trans_eq (sum_congr rfl fun j hj => ?_))
  --> ⊢ … = rexp (∑ i_1 ∈ range (M + 1), W.p i i_1 • (W.c i - ∑ l ∈ range (M + 1), W.p i l * W.y l + W.y i_1 + S i_1))
  · simp [mul_add, sum_add_distrib, e, P, ← sum_mul, p1, exp_add, exp_neg, exp_sum, exp_nat_mul, pr, div_eq_mul_inv]
  --> j : ℕ;  hj : j ∈ range (M + 1)
  --> ⊢ W.p i j • rexp (W.c i - ∑ l ∈ range (M + 1), W.p i l * W.y l + W.y j + S j) = …
  · rw [exp_add, exp_sum, smul_eq_mul, ← mul_assoc]
    --> ⊢ W.p i j * rexp (… + W.y j) * ∏ x ∈ range j, rexp (↑(a x) * log (W.θ x)) = …
    exact congrArg _ (prod_congr rfl fun l hl => by rw [exp_nat_mul, exp_log (θ0 l (by grind))])

theorem Ok.blk (O : W.Ok M (sys X M U) N I) (H : Bare X M U) (hk : k ≤ M) (T : Top X d k perp xm ρ) (lt : xm < x)
    (C : W.Covers M I k τ x ρ c₀ c₁) : Block.Blk X d k perp τ xm (c₀ • Gen2.exits W.θ W.w d k + c₁ • Gen2.gam W.θ d k) := by
  intro y v z hz hv
  --> y v : Vec;  z : ℝ;  hz : |z| ≤ xm;  hv : perp = 0 ∨ (vac k) v = 0
  --> ⊢ 2 * ((dot d k) y) v + ((X.B 1 d k) v) v + z * ((X.B sg d k) v) v ≤ (1 + τ) * ((dot d k) v) v + (… y) y
  obtain ⟨x1, ρ0, hρ, C⟩ := C
  --> x1 : x < 1;  ρ0 : 0 ≤ ρ;  hρ : ρ < 1 + τ
  --> C : ∀ j < k + 1, ∑ i ∈ range (I + 1), W.ω I τ x ρ i * ∑ l ∈ range ((if j = k then M else j) + 1), W.q M i l ≤ c₀ * ∑ l ∈ range (j + 1), W.w l + if j = k then c₁ else 0
  have τ0 := ρ0.trans_lt hρ
  --> τ0 : 0 < 1 + τ
  have zx := hz.trans_lt lt
  --> zx : |z| < x
  have x0 := (abs_nonneg z).trans_lt zx
  --> x0 : 0 < x
  set χ : (ℕ → ℕ) → ℝ := fun a => if perp ≠ 0 ∧ a = 0 then 0 else 1
  set A : Matrix (box d k) (box d k) ℝ := .of fun a b => χ a * χ b * ker X (1 + z * sg ·) k a b
  have S : A.IsSymm := .ext fun a b => by simp only [A, of_apply, ker, pr, Model.W, G_comm _ _ _ (a.1 _), mul_comm (χ a)]
  have l0 (v : Vec) : vac k v = v (lst 0 k) := by simp [lst, vac, Pi.zero_def]
  have eA (u : box d k → ℝ) (v : Vec) (e : ∀ a : box d k, v (lst a k) = χ a * u a) : u ⬝ᵥ A *ᵥ u = X.B (1 + z * sg ·) d k v v := by
    simp only [B_eq, ← sum_coe_sort (box d k), e, dotProduct, mulVec, mul_sum, A, of_apply]
    --> ⊢ ∑ i, ∑ i_1, u i * (χ ↑i * χ ↑i_1 * ker X (fun x => 1 + z * sg x) k ↑i ↑i_1 * u i_1) = ∑ x, ∑ x_1, χ ↑x * u x * (ker X (fun x => 1 + z * sg x) k ↑x ↑x_1 * (χ ↑x_1 * u x_1))
    exact sum_congr rfl fun _ _ => sum_congr rfl fun _ _ => by ring
  have r1 := sub_pos.2 ((div_lt_one τ0).2 hρ)
  --> r1 : 0 < 1 - ρ / (1 + τ)
  rw [add_assoc, ← B_add, ← eA (v <| lst · k) v fun a => by grind, dot_eq, dot_eq, ← sum_coe_sort, ← sum_coe_sort (box d k)]
  --> ⊢ (2 * ∑ i, y (lst (↑i) k) * v (lst (↑i) k) + (fun x => v (lst (↑x) k)) ⬝ᵥ A *ᵥ fun x => v (lst (↑x) k)) ≤ (1 + τ) * ∑ i, v (lst (↑i) k) * v (lst (↑i) k) + …
  refine (resolvent_le (ω := fun i => trapW W.n I (1 / (1 - ρ / (1 + τ))) i / (1 + τ) ^ (N i + 1)) (N := N) (n := I + 1) S (fun u => ?_) hρ
    (fun t ⟨t0, t1⟩ => ?_) _ _).trans (add_le_add le_rfl ?_)
  --> u : ↥(box d k) → ℝ  ⊢ 0 ≤ u ⬝ᵥ A *ᵥ u ∧ u ⬝ᵥ A *ᵥ u ≤ ρ * u ⬝ᵥ u
  · obtain ⟨v, e⟩ : ∃ v : Vec, ∀ a : box d k, v (lst a k) = χ a * u a := ⟨_, Injective.extend_apply (f := fun a : box d k => lst a k) (fun a b e => Subtype.ext <| funext fun l => by
      --> a b : ↥(box d k);  e : (fun a => lst (↑a) k) a = (fun a => lst (↑a) k) b;  l : ℕ  ⊢ ↑a l = ↑b l
      have := mem_box.1 a.2 l; have := mem_box.1 b.2 l; simp [lst] at e; grind) _ 0⟩
    rw [eA u v e]
    --> ⊢ 0 ≤ ((X.B (fun x => 1 + z * sg x) d k) v) v ∧ ((X.B (fun x => 1 + z * sg x) d k) v) v ≤ ρ * u ⬝ᵥ u
    refine ⟨le_of_le_of_eq (sum_nonneg fun σ _ => mul_nonneg ?_ (H.pos.mono hk).S_nonneg) Model.B_apply.symm,
      (T v z hz ?_).trans (mul_le_mul_of_nonneg_left ?_ ρ0)⟩
    --> σ : Bool;  x✝ : σ ∈ univ  ⊢ 0 ≤ 1 + z * sg σ
    · cases σ <;> simp [sg] <;> linarith [abs_lt.1 zx]
    --> ⊢ perp = 0 ∨ (vac k) v = 0
    · simp +contextual [l0, e ⟨0, by simp [mem_box]⟩, χ, or_iff_not_imp_left]
    --> ⊢ ((dot d k) v) v ≤ u ⬝ᵥ u
    · rw [dot_eq, ← sum_coe_sort]
      --> ⊢ ∑ i, v (lst (↑i) k) * v (lst (↑i) k) ≤ u ⬝ᵥ u
      exact sum_le_sum fun a _ => by simp only [e, χ]; /-> a : ↥(box d k);  x✝ : a ∈ univ  ⊢ (if perp ≠ 0 ∧ ↑a = 0 then 0 else 1) * u a * ((if perp ≠ 0 ∧ ↑a = 0 then 0 else 1) * u a) ≤ u a * u a -/ split_ifs <;> simp [mul_self_nonneg]
  --> t : ℝ;  x✝ : 0 ≤ t ∧ t ≤ ρ;  t0 : 0 ≤ t;  t1 : t ≤ ρ
  --> ⊢ 1 / (1 + τ - t) ≤ ∑ i ∈ range (I + 1), trapW W.n I (1 / (1 - ρ / (1 + τ))) i / (1 + τ) ^ (N i + 1) * t ^ N i
  · have := div_le_div_of_nonneg_right (le_sum_trapW (x := t / (1 + τ)) (ρ := 1 / (1 - ρ / (1 + τ))) O.N0 O.lt (by positivity)
      ((div_lt_one τ0).2 (by linarith)) (by gcongr)) τ0.le
    --> this : 1 / (1 - t / (1 + τ)) / (1 + τ) ≤ (∑ i ∈ range (I + 1), trapW (fun x => ↑(N x)) I (1 / (1 - ρ / (1 + τ))) i * (t / (1 + τ)) ^ N i) / (1 + τ)
    rw [sum_div, div_div, one_sub_mul, div_mul_cancel₀ _ τ0.ne', ← O.n] at this
    --> this : 1 / (1 + τ - t) ≤ ∑ i ∈ range (I + 1), trapW W.n I (1 / (1 - ρ / (1 + τ))) i * (t / (1 + τ)) ^ N i / (1 + τ)
    exact this.trans_eq (sum_congr rfl fun _ _ => by rw [div_pow, pow_succ]; /-> x✝ : x✝¹ ∈ range (I + 1)  ⊢ trapW W.n I (1 / (1 - ρ / (1 + τ))) x✝¹ * (t ^ N x✝¹ / (1 + τ) ^ N x✝¹) / (1 + τ) = trapW W.n I (1 / (1 - ρ / (1 + τ))) x✝¹ / ((1 + τ) ^ N x✝¹ * (1 + τ)) * t ^ N x✝¹ -/ field_simp)
  --> ⊢ (∑ i ∈ range (I + 1), trapW W.n I (1 / (1 - ρ / (1 + τ))) i / (1 + τ) ^ (N i + 1) * (fun i => y (lst (↑i) k)) ⬝ᵥ A ^ N i *ᵥ fun i => y (lst (↑i) k)) ≤ …
  trans ∑ i ∈ range (I + 1), W.ω I τ x ρ i * ∑ a : box d k, (∑ j ∈ range (M + 1), W.q M i j * pr (W.θ · ^ ·) j a) * (y (lst a k) * y (lst a k))
  --> ⊢ … ≤ ∑ i ∈ range (I + 1), W.ω I τ x ρ i * ∑ a, (∑ j ∈ range (M + 1), W.q M i j * pr (fun x1 x2 => W.θ x1 ^ x2) j ↑a) * (y (lst (↑a) k) * y (lst (↑a) k))
  · refine sum_le_sum fun i hi => ?_
    --> i : ℕ;  hi : i ∈ range (I + 1)
    --> ⊢ (trapW W.n I (1 / (1 - ρ / (1 + τ))) i / (1 + τ) ^ (N i + 1) * (fun i => y (lst (↑i) k)) ⬝ᵥ A ^ N i *ᵥ fun i => y (lst (↑i) k)) ≤ W.ω I τ x ρ i * ∑ a, (∑ j ∈ range (M + 1), W.q M i j * pr (fun x1 x2 => W.θ x1 ^ x2) j ↑a) * (y (lst (↑a) k) * y (lst (↑a) k))
    rw [mem_range] at hi
    --> hi : i < I + 1
    obtain ⟨V0, p1, p0⟩ := O.p i hi
    --> V0 : 0 ≤ W.V i;  p1 : ∑ j ∈ range (M + 1), W.p i j = 1;  p0 : ∀ j < M + 1, 0 ≤ W.p i j
    simp only [ω, O.n]
    --> ⊢ (trapW (fun i => ↑(N i)) I (1 / (1 - ρ / (1 + τ))) i / (1 + τ) ^ (N i + 1) * …) ≤ trapW (fun i => ↑(N i)) I (1 / (1 - ρ / (1 + τ))) i * rexp ((W.V i * (x ^ 2 / (1 - x ^ 2)) - ↑(N i) * x ^ 2) / 2 - (↑(N i) + 1) * log (1 + τ)) * …
    rw [exp_sub, ← Nat.cast_succ, exp_nat_mul, exp_log τ0, ← mul_comm_div, mul_assoc]
    --> ⊢ … ≤ … / (1 + τ) ^ (N i).succ * (rexp (… / 2) * …)
    refine mul_le_mul_of_nonneg_left ?_ (div_nonneg ?_ (by positivity))
    swap
    --> ⊢ 0 ≤ trapW (fun i => ↑(N i)) I (1 / (1 - ρ / (1 + τ))) i
    · have l (i) (hi : i < I) : (N i : ℝ) + 1 ≤ N (i + 1) := mod_cast O.lt i hi
      refine add_nonneg ?_ ?_ <;> split_ifs with h
      --> h : i = 0  ⊢ 0 ≤ 0
      exacts [le_rfl, by linarith [Nat.sub_one_add_one h ▸ l (i - 1) (by omega)], by linarith [l i h], by positivity]
    --> ⊢ ((fun i => y (lst (↑i) k)) ⬝ᵥ A ^ N i *ᵥ fun i => y (lst (↑i) k)) ≤ … * …
    obtain _ | i := i
    --> hi : 0 < I + 1;  V0 : 0 ≤ W.V 0;  p1 : ∑ j ∈ range (M + 1), W.p 0 j = 1
    --> p0 : ∀ j < M + 1, 0 ≤ W.p 0 j
    --> ⊢ ((fun i => y (lst (↑i) k)) ⬝ᵥ A ^ N 0 *ᵥ fun i => y (lst (↑i) k)) ≤ rexp ((W.V 0 * (x ^ 2 / (1 - x ^ 2)) - ↑(N 0) * x ^ 2) / 2) * ∑ a, (∑ j ∈ range (M + 1), W.q M 0 j * pr (fun x1 x2 => W.θ x1 ^ x2) j ↑a) * (y (lst (↑a) k) * y (lst (↑a) k))
    · have : 0 < 1 - x ^ 2 := by nlinarith
      rw [O.N0, pow_zero, one_mulVec, Nat.cast_zero, zero_mul, sub_zero, mul_sum]
      --> ⊢ ((fun i => y (lst (↑i) k)) ⬝ᵥ fun i => y (lst (↑i) k)) ≤ ∑ i, rexp (W.V 0 * (x ^ 2 / (1 - x ^ 2)) / 2) * ((∑ j ∈ range (M + 1), W.q M 0 j * pr (fun x1 x2 => W.θ x1 ^ x2) j ↑i) * (y (lst (↑i) k) * y (lst (↑i) k)))
      refine sum_le_sum fun a _ => (le_mul_of_one_le_left (mul_self_nonneg _) (one_le_mul_of_one_le_of_one_le (one_le_exp (by positivity))
        (le_trans (by simpa [pr] using O.q) (single_le_sum (fun j hj => ?_) (mem_range.2 M.succ_pos))))).trans_eq (mul_assoc ..)
      --> a : ↥(box d k);  x✝ : a ∈ univ;  j : ℕ;  hj : j ∈ range M.succ
      --> ⊢ 0 ≤ W.q M 0 j * pr (fun x1 x2 => W.θ x1 ^ x2) j ↑a
      exact mul_nonneg (mul_nonneg (p0 j (mem_range.1 hj)) (exp_nonneg _)) (prod_nonneg fun l hl => pow_nonneg (O.θ l (by grind)).1.le _)
    --> hi : i + 1 < I + 1;  V0 : 0 ≤ W.V (i + 1);  p1 : ∑ j ∈ range (M + 1), W.p (i + 1) j = 1
    --> p0 : ∀ j < M + 1, 0 ≤ W.p (i + 1) j
    --> ⊢ ((fun i => y (lst (↑i) k)) ⬝ᵥ A ^ N (i + 1) *ᵥ fun i => y (lst (↑i) k)) ≤ rexp ((W.V (i + 1) * (x ^ 2 / (1 - x ^ 2)) - ↑(N (i + 1)) * x ^ 2) / 2) * ∑ a, (∑ j ∈ range (M + 1), W.q M (i + 1) j * pr (fun x1 x2 => W.θ x1 ^ x2) j ↑a) * (y (lst (↑a) k) * y (lst (↑a) k))
    have G := O.growth i (by omega)
    --> G : (sys X M U).Growth (N (i + 1)) (W.s (i + 1)) (W.c (i + 1)) (W.V (i + 1))
    obtain ⟨n, e⟩ := Nat.exists_eq_add_one.2 (O.lt i (by omega)).pos
    --> n : ℕ;  e : N (i + 1) = n + 1
    rw [e] at G ⊢
    --> G : (sys X M U).Growth (n + 1) (W.s (i + 1)) (W.c (i + 1)) (W.V (i + 1))
    --> ⊢ ((fun i => y (lst (↑i) k)) ⬝ᵥ A ^ (n + 1) *ᵥ fun i => y (lst (↑i) k)) ≤ rexp ((W.V (i + 1) * (x ^ 2 / (1 - x ^ 2)) - ↑(n + 1) * x ^ 2) / 2) * …
    refine (H.pow_le hk G (zero_mul _) V0 x0 x1 S (fun a b => (H.ker_le hk zx.le a b).1.trans' ?_) _).trans ?_
    --> a b : ↥(box d k)  ⊢ |A a b| ≤ |ker X (fun x => 1 + z * sg x) k ↑a ↑b|
    · simp only [A, χ, of_apply]; /-> ⊢ |((if perp ≠ 0 ∧ ↑a = 0 then 0 else 1) * if perp ≠ 0 ∧ ↑b = 0 then 0 else 1) * …| ≤ |ker X (fun x => 1 + z * sg x) k ↑a ↑b| -/ split_ifs <;> simp
    --> ⊢ rexp (W.c (i + 1) + (W.V (i + 1) * (x ^ 2 / (1 - x ^ 2)) - (↑n + 1) * x ^ 2) / 2) * ∑ a, y (lst (↑a) k) * y (lst (↑a) k) / pr (fun l n => rexp (W.s (i + 1) (l + 1)) ^ n) M ↑a ≤ …
    rw [exp_add, mul_comm (exp _) (exp _), mul_assoc, mul_sum, Nat.cast_succ]
    --> ⊢ rexp (… / 2) * ∑ i_1, rexp (W.c (i + 1)) * (y (lst (↑i_1) k) * y (lst (↑i_1) k) / pr … M ↑i_1) ≤ rexp ((W.V (i + 1) * (x ^ 2 / (1 - x ^ 2)) - (↑n + 1) * x ^ 2) / 2) * …
    refine mul_le_mul_of_nonneg_left (sum_le_sum fun a _ => ?_) (exp_nonneg _)
    --> a : ↥(box d k);  x✝ : a ∈ univ
    --> ⊢ rexp (W.c (i + 1)) * (y (lst (↑a) k) * y (lst (↑a) k) / pr … M ↑a) ≤ …
    exact (mul_comm_div ..).ge.trans (mul_le_mul_of_nonneg_right (am_gm (O.θ · · |>.1) p1 p0 a) (mul_self_nonneg _))
  --> ⊢ ∑ i ∈ range (I + 1), W.ω I τ x ρ i * ∑ a, (∑ j ∈ range (M + 1), W.q M i j * pr (fun x1 x2 => W.θ x1 ^ x2) j ↑a) * (y (lst (↑a) k) * y (lst (↑a) k)) ≤ …
  simp only [LinearMap.add_apply, LinearMap.smul_apply, smul_eq_mul, exits_eq, gam_eq, ← sum_coe_sort (box d k), mul_sum univ, ← sum_add_distrib]
  --> ⊢ ∑ x_1 ∈ range (I + 1), ∑ i, W.ω I τ x ρ x_1 * ((∑ j ∈ range (M + 1), W.q M x_1 j * pr (fun x1 x2 => W.θ x1 ^ x2) j ↑i) * (y (lst (↑i) k) * y (lst (↑i) k))) ≤ ∑ x, (c₀ * ((∑ j ∈ range (k + 1), W.w j * pr (fun x1 x2 => W.θ x1 ^ x2) j ↑x) * (y (lst (↑x) k) * y (lst (↑x) k))) + c₁ * (pr (fun x1 x2 => W.θ x1 ^ x2) k ↑x * (y (lst (↑x) k) * y (lst (↑x) k))))
  refine sum_comm.trans_le (sum_le_sum fun a _ => ?_)
  --> a : ↥(box d k);  x✝ : a ∈ univ
  --> ⊢ ∑ x_1 ∈ range (I + 1), W.ω I τ x ρ x_1 * ((∑ j ∈ range (M + 1), W.q M x_1 j * pr (fun x1 x2 => W.θ x1 ^ x2) j ↑a) * (y (lst (↑a) k) * y (lst (↑a) k))) ≤ c₀ * ((∑ j ∈ range (k + 1), W.w j * pr (fun x1 x2 => W.θ x1 ^ x2) j ↑a) * (y (lst (↑a) k) * y (lst (↑a) k))) + c₁ * (pr (fun x1 x2 => W.θ x1 ^ x2) k ↑a * (y (lst (↑a) k) * y (lst (↑a) k)))
  simp only [← sq, ← mul_assoc, ← sum_mul, ← add_mul]
  --> ⊢ (∑ i ∈ range (I + 1), W.ω I τ x ρ i * ∑ j ∈ range (M + 1), W.q M i j * pr (fun x1 x2 => W.θ x1 ^ x2) j ↑a) * y (lst (↑a) k) ^ 2 ≤ (c₀ * ∑ j ∈ range (k + 1), … + c₁ * pr (fun x1 x2 => W.θ x1 ^ x2) k ↑a) * y (lst (↑a) k) ^ 2
  have p (j) (hj : j ≤ k) : 0 ≤ pr (W.θ · ^ ·) j a := prod_nonneg fun l hl => pow_nonneg (O.θ l (by grind)).1.le _
  refine mul_le_mul_of_nonneg_right (le_of_eq_of_le ?_ (abel (q := fun j => ∑ i ∈ range (I + 1), W.ω I τ x ρ i * W.q M i j)
    (γ := fun j => pr (W.θ · ^ ·) j a) hk (fun j hj => ?_) (p k le_rfl) (fun j => ?_) fun j hj => ?_)) (sq_nonneg _)
  --> ⊢ ∑ i ∈ range (I + 1), … = ∑ j ∈ range (M + 1), (∑ i ∈ range (I + 1), W.ω I τ x ρ i * W.q M i j) * pr (fun x1 x2 => W.θ x1 ^ x2) j ↑a
  · simp only [mul_sum, sum_mul, mul_assoc]; /-> ⊢ ∑ x_1 ∈ range (I + 1), ∑ i ∈ range (M + 1), W.ω I τ x ρ x_1 * (W.q M x_1 i * pr (fun x1 x2 => W.θ x1 ^ x2) i ↑a) = ∑ x_1 ∈ range (M + 1), ∑ x_2 ∈ range (I + 1), W.ω I τ x ρ x_2 * (W.q M x_2 x_1 * pr (fun x1 x2 => W.θ x1 ^ x2) x_1 ↑a) -/ exact sum_comm
  --> j : ℕ;  hj : j < k  ⊢ pr (fun x1 x2 => W.θ x1 ^ x2) (j + 1) ↑a ≤ pr (fun x1 x2 => W.θ x1 ^ x2) j ↑a
  · have := O.θ j (by omega)
    --> this : 0 < W.θ j ∧ W.θ j ≤ 1
    exact (prod_range_succ ..).trans_le (mul_le_of_le_one_right (p j hj.le) (pow_le_one₀ this.1.le this.2))
  --> j : ℕ  ⊢ pr (fun x1 x2 => W.θ x1 ^ x2) (k + j) ↑a = pr (fun x1 x2 => W.θ x1 ^ x2) k ↑a
  · exact (prod_subset (by simp) fun l _ hl => by simp [show a.1 l = 0 by grind [mem_box.1 a.2 l]]).symm
  --> j : ℕ;  hj : j < k + 1
  --> ⊢ ∑ l ∈ range ((if j = k then M else j) + 1), ∑ i ∈ range (I + 1), W.ω I τ x ρ i * W.q M i l ≤ c₀ * ∑ l ∈ range (j + 1), W.w l + if j = k then c₁ else 0
  · rw [sum_comm]; /-> ⊢ ∑ y ∈ range (I + 1), ∑ x_1 ∈ …, W.ω I τ x ρ y * W.q M y x_1 ≤ … -/ simpa only [← mul_sum] using C j hj

end Mix

end

end Smooth
end

section -- Prior.Main
/-! `Gen2.Prior` from finitely many checks: `Data.Checks.prior`. -/
namespace Smooth
open Finset Real Fock Ising

noncomputable section

variable {X : Model} {M d k perp : ℕ} {U x xm h r c ν δ : ℝ} {χ lam g p a par : ℕ → ℝ} {num : ℕ → ℕ}

def tail (X : Model) (M k : ℕ) : ℝ := ∑ l ∈ range M, if l < k then 0 else X.nu l

def rate (U ν x : ℝ) : ℝ := (1 / (1 - x ^ 2) / (1 / U + 2 * ν) - 1) / 2 * x ^ 2

theorem Bare.tail_mem (H : Bare X M U) (k : ℕ) {j : ℕ} (hj : j ≤ M) : 0 ≤ tail X j k ∧ tail X j k ≤ tail X M k := by
  have (l) (hl : l ∈ range M) : 0 ≤ if l < k then 0 else X.nu l :=
    ite_nonneg le_rfl (div_nonneg (sq_nonneg _) (sub_pos.2 (H.modes' le_rfl l hl).2.2).le)
  exact ⟨sum_nonneg fun l hl => this l (range_mono hj hl), sum_le_sum_of_subset_of_nonneg (range_mono hj) fun l hl _ => this l hl⟩

/-- Shift the modes from `k` on, and add them. -/
theorem Bare.L_le (H : Bare X M U) (hk : k ≤ M) (h0 : 0 ≤ h) : { X with b := h }.L k ≤ exp (h ^ 2 / (1 / U + 2 * tail X M k) / 2) := by
  have := H.U0
  --> this : 0 < U
  have := (H.tail_mem k le_rfl).1
  --> this : 0 ≤ tail X M k
  obtain ⟨m, m0, e⟩ : ∃ m, 0 ≤ m ∧ m * (1 / U + 2 * tail X M k) = h := ⟨h / (1 / U + 2 * tail X M k), by positivity, by field_simp⟩
  let Y : Model := { X with b := h, sh := fun l => if l < k then 0 else m }
  have f (j) : Y.field j = h - 2 * tail X j k * m ∧ Y.const j = tail X j k * m ^ 2 - X.F := by
    simp [Model.field, Model.const, tail, Y, Model.nu, mul_sum, sum_mul]
  have P : Y.Pos M := ⟨⟨H.modes, H.weak⟩, fun j hj => by grw [(f j).1, (H.tail_mem k hj).2, ← e]; ring_nf; /-> j : ℕ;  hj : j ≤ M  ⊢ 0 ≤ m * U⁻¹ -/ positivity⟩
  have (j) (kj : k ≤ j) : j ≤ M → { X with b := h }.L k ≤ Y.L j := by
    induction j, kj using Nat.le_induction with
    --> ⊢ k ≤ M → { lam := X.lam, g := X.g, sh := X.sh, b := h, F := X.F }.L k ≤ Y.L k
    | base => simp +contextual only [Model.L, Model.P, Model.field, Model.const, H.sh, Y, ← mem_range, if_true]; exact fun _ => le_rfl
    --> ih : j ≤ M → { lam := X.lam, g := X.g, sh := X.sh, b := h, F := X.F }.L k ≤ Y.L j
    --> ⊢ j + 1 ≤ M → { lam := X.lam, g := X.g, sh := X.sh, b := h, F := X.F }.L k ≤ Y.L (j + 1)
    | succ j _ ih => exact fun e => (ih (by omega)).trans (P.mono e).L_succ.1
  grw [this M hk le_rfl, Model.L, Model.P, (f M).1, (f M).2, show Y.J = X.J from rfl, H.pres, ← e]
  --> ⊢ rexp (X.F + U * (m * (1 / U + 2 * tail X M k) - 2 * tail X M k * m) ^ 2 / 2 + (tail X M k * m ^ 2 - X.F)) ≤ rexp ((m * (1 / U + 2 * tail X M k)) ^ 2 / (1 / U + 2 * tail X M k) / 2)
  exact le_of_eq (by congr 1; field_simp; /-> ⊢ X.F * U * 2 + m ^ 2 * (1 + U * 2 * tail X M k - U * 2 * tail X M k) ^ 2 + U * 2 * (m ^ 2 * tail X M k - X.F) = m ^ 2 * (1 + U * 2 * tail X M k) -/ ring)

theorem Bare.top (H : Bare X M U) (hk : k ≤ M) (x1 : xm < 1) (r0 : 0 ≤ r) (hr : ∀ h, 0 ≤ h → h ^ 2 ≤ xm ^ 2 / (1 - xm ^ 2) →
    ∀ v, perp = 0 ∨ vac k v = 0 → { X with b := h }.N 1 d k v v ≤ r * dot d k v v) : Top X d k perp xm (r * exp (rate U (tail X M k) xm)) := by
  intro v x hx hv
  --> v : Vec;  x : ℝ;  hx : |x| ≤ xm;  hv : perp = 0 ∨ (vac k) v = 0
  --> ⊢ ((X.B (fun x_1 => 1 + x * sg x_1) d k) v) v ≤ r * rexp (rate U (tail X M k) xm) * ((dot d k) v) v
  obtain ⟨h, c, h0, hh, hc, e⟩ := exists_field ((abs_nonneg x).trans hx) x1
  --> h c : ℝ;  h0 : 0 ≤ h;  hh : h ^ 2 ≤ xm ^ 2 / (1 - xm ^ 2);  hc : c ≤ -xm ^ 2 / 2
  --> e : ∀ (σ : Bool), 1 + xm * sg σ = rexp c * rexp (h * sg σ)
  specialize hr h h0 hh |v| (hv.imp_right abs_eq_zero.2)
  --> hr : (({ lam := X.lam, g := X.g, sh := X.sh, b := h, F := X.F }.N 1 d k) |v|) |v| ≤ r * ((dot d k) |v|) |v|
  rw [Model.N_apply, div_le_iff₀ (Model.L_pos ..), show dot d k |v| |v| = dot d k v v by simp [dot_eq]] at hr
  --> hr : ((….B 1 d k) |v|) |v| ≤ r * ((dot d k) v) v * { lam := X.lam, g := X.g, sh := X.sh, b := h, F := X.F }.L k
  calc _ ≤ X.B (1 + xm * sg ·) d k |v| |v| := by
        simp only [B_eq, Pi.abs_apply]
        --> ⊢ ∑ a ∈ box d k, ∑ b ∈ box d k, v (lst a k) * (ker X (fun x_1 => 1 + x * sg x_1) k a b * v (lst b k)) ≤ ∑ a ∈ box d k, ∑ b ∈ box d k, |v (lst a k)| * (ker X (fun x => 1 + xm * sg x) k a b * |v (lst b k)|)
        refine sum_le_sum fun a _ => sum_le_sum fun b _ => ?_
        --> a : ℕ → ℕ;  x✝¹ : a ∈ box d k;  b : ℕ → ℕ;  x✝ : b ∈ box d k
        --> ⊢ v (lst a k) * (ker X (fun x_1 => 1 + x * sg x_1) k a b * v (lst b k)) ≤ |v (lst a k)| * (ker X (fun x => 1 + xm * sg x) k a b * |v (lst b k)|)
        grw [← (H.ker_le hk hx a b).1, ← abs_mul, ← abs_mul, ← le_abs_self]
    _ = exp c * { X with b := h }.B 1 d k |v| |v| := by
        simp [e, Model.B, Model.S, Model.c, H.b, sub_eq_add_neg, exp_add, show { X with b := h }.W = X.W from rfl]; /-> ⊢ rexp c * rexp (h * sg true) * (rexp (-X.F) * ((dot d k) |v|) ((act d (X.W true) k) |v|)) + rexp c * rexp (h * sg false) * (rexp (-X.F) * ((dot d k) |v|) ((act d (X.W false) k) |v|)) = rexp c * (rexp (h * sg true) * rexp (-X.F) * ((dot d k) |v|) ((act d (X.W true) k) |v|) + rexp (h * sg false) * rexp (-X.F) * ((dot d k) |v|) ((act d (X.W false) k) |v|)) -/ ring
    _ ≤ _ := by
        have := H.U0; have := (H.tail_mem k le_rfl).1; have := dot_nonneg d k v
        --> this✝¹ : 0 < U;  this✝ : 0 ≤ tail X M k;  this : 0 ≤ ((dot d k) v) v
        grw [hr, H.L_le hk h0, hh, hc, mul_left_comm, ← exp_add, mul_right_comm]
        --> ⊢ r * rexp (-xm ^ 2 / 2 + xm ^ 2 / (1 - xm ^ 2) / (1 / U + 2 * tail X M k) / 2) * ((dot d k) v) v ≤ …
        exact le_of_eq (by congr 3; rw [rate]; /-> ⊢ -xm ^ 2 / 2 + … = (1 / (1 - xm ^ 2) / (1 / U + 2 * tail X M k) - 1) / 2 * xm ^ 2 -/ ring)

theorem Bare.top_one (H : Bare X M U) (hk : k ≤ M) (x1 : xm < 1) : Top X d k perp xm (1 * exp (rate U (tail X M k) xm)) :=
  have O := H.pos.mono hk
  H.top hk x1 zero_le_one fun h _ _ v _ => by
    --> ⊢ (({ lam := X.lam, g := X.g, sh := X.sh, b := h, F := X.F }.N 1 d k) v) v ≤ 1 * ((dot d k) v) v
    rw [Model.N_apply, one_mul, div_le_iff₀' (Model.L_pos ..)]; /-> ⊢ ((….B 1 d k) v) v ≤ { lam := X.lam, g := X.g, sh := X.sh, b := h, F := X.F }.L k * ((dot d k) v) v -/ exact Model.Ok.B_le (X := { X with b := h }) ⟨O.modes, O.weak⟩ d v

theorem Bare.dom (H : Bare X M U) (hk : k ≤ M) (h : 0 < xm ∧ xm < 1 ∧ exp (rate U (tail X M k) xm) ≤ 1 + c * xm ^ 2) : Block.Dom X d k c xm := by
  intro v x hx
  --> v : Vec;  x : ℝ;  hx : |x| ≤ xm
  --> ⊢ ((X.B 1 d k) v) v + x * ((X.B sg d k) v) v ≤ (1 + c * x ^ 2) * ((dot d k) v) v
  obtain ⟨x0, x1, h⟩ := h
  --> x0 : 0 < xm;  x1 : xm < 1;  h : rexp (rate U (tail X M k) xm) ≤ 1 + c * xm ^ 2
  refine B_add.ge.trans ((H.top_one hk (hx.trans_lt x1) v x le_rfl (.inl rfl)).trans (mul_le_mul_of_nonneg_right ?_ (dot_nonneg ..)))
  --> ⊢ 1 * rexp (rate U (tail X M k) |x|) ≤ 1 + c * x ^ 2
  have := H.U0; have := (H.tail_mem k le_rfl).1
  --> this✝ : 0 < U;  this : 0 ≤ tail X M k
  have : 0 < 1 - xm ^ 2 := by nlinarith
  have e := convexOn_exp.2 (Set.mem_univ (rate U (tail X M k) xm)) (Set.mem_univ 0) (by positivity : 0 ≤ |x| ^ 2 / xm ^ 2)
    (sub_nonneg.2 (div_le_one_of_le₀ (by gcongr) (by positivity))) (add_sub_cancel ..)
  --> e : rexp ((|x| ^ 2 / xm ^ 2) • rate U (tail X M k) xm + (1 - |x| ^ 2 / xm ^ 2) • 0) ≤ (|x| ^ 2 / xm ^ 2) • rexp (rate U (tail X M k) xm) + (1 - |x| ^ 2 / xm ^ 2) • rexp 0
  simp only [smul_eq_mul, mul_zero, add_zero, exp_zero] at e
  --> e : rexp (|x| ^ 2 / xm ^ 2 * rate U (tail X M k) xm) ≤ |x| ^ 2 / xm ^ 2 * rexp (rate U (tail X M k) xm) + (1 - |x| ^ 2 / xm ^ 2) * 1
  grw [h] at e
  --> e : … ≤ |x| ^ 2 / xm ^ 2 * (1 + c * xm ^ 2) + (1 - |x| ^ 2 / xm ^ 2) * 1
  refine le_trans ?_ (e.trans_eq (by rw [sq_abs]; field_simp; /-> ⊢ x ^ 2 * (1 + xm ^ 2 * c) + (xm ^ 2 - x ^ 2) = xm ^ 2 * (1 + x ^ 2 * c) -/ ring))
  --> ⊢ 1 * rexp (rate U (tail X M k) |x|) ≤ rexp (|x| ^ 2 / xm ^ 2 * rate U (tail X M k) xm)
  rw [one_mul, rate, rate, mul_left_comm, div_mul_cancel₀ _ (by positivity)]
  --> ⊢ rexp ((1 / (1 - |x| ^ 2) / (1 / U + 2 * tail X M k) - 1) / 2 * |x| ^ 2) ≤ rexp ((1 / (1 - xm ^ 2) / (1 / U + 2 * tail X M k) - 1) / 2 * |x| ^ 2)
  gcongr

/-- Off the vacuum, level `j ≤ m` has the gap `D j` in the fields up to `x`.  See `Fock.Model.Hardy.succ'`. -/
structure Gap where
  m : ℕ
  x : ℝ
  (D s z a α e β : ℕ → ℝ)

def Gap.Checks (G : Gap) (X : Model) (χ : ℕ → ℝ) : Prop := G.x < 1 ∧ ∀ j < G.m,
  let gd := GD 0 (χ j * √(G.x ^ 2 / (1 - G.x ^ 2))) (χ j) (G.s j)
  X.g j < 1 ∧ gd (G.z j) ∧ gd (-G.z j) ∧ 0 < G.z j ∧ 0 < G.e j ∧ G.e j ≤ 1 ∧ 0 < G.β j ∧ G.a j ≤ 1 - X.lam j ∧ 0 ≤ G.α j ∧ G.α j ≤ 1 - G.a j ∧
    X.g j ^ 2 ≤ 2 * G.α j * G.e j * G.z j ^ 2 ∧ (1 + G.e j) * G.D (j + 1) + (2 * G.e j * G.s j + G.β j) ≤ (1 - G.e j) * G.D j ∧ 0 ≤ G.D (j + 1) + G.s j ∧
    (1 + G.e j) * (G.D (j + 1) + G.s j) + (X.g j ^ 2 / (1 - X.g j)) ^ 2 / (4 * G.β j) ≤ G.a j + (1 - G.α j) * G.s j

theorem Gap.Checks.hardy {G : Gap} (C : G.Checks X χ) (H : Bare X M U) (hχ : ∀ j < M, chi (X.J (j + 1)) ≤ χ j) (hk : k ≤ M) (km : k ≤ G.m)
    (h0 : 0 ≤ h) (hh : h ≤ √(G.x ^ 2 / (1 - G.x ^ 2))) : { X with b := h }.Hardy (fun _ => G.D k) k := by
  induction k with
  --> hk : 0 ≤ M;  km : 0 ≤ G.m
  --> ⊢ { lam := X.lam, g := X.g, sh := X.sh, b := h, F := X.F }.Hardy (fun x => G.D 0) 0
  | zero => intro d y e; /-> d : ℕ;  y : Vec;  e : (vac 0) y = 0  ⊢ ((wdot d (fun x => G.D 0) 0) y) y ≤ ((dot d 0) y) y - ((….N 1 d 0) y) y -/ simp [Model.N, Model.B, Model.S, dot_zero, e]
  | succ k ih =>
    --> ih : k ≤ M → k ≤ G.m → { lam := X.lam, g := X.g, sh := X.sh, b := h, F := X.F }.Hardy (fun x => G.D k) k
    --> hk : k + 1 ≤ M;  km : k + 1 ≤ G.m
    --> ⊢ { lam := X.lam, g := X.g, sh := X.sh, b := h, F := X.F }.Hardy (fun x => G.D (k + 1)) (k + 1)
    have P : { X with b := h }.Pos (k + 1) := .mono ⟨⟨H.modes, H.weak⟩, by simp [Model.field, H.sh, h0]⟩ hk
    obtain ⟨g1, gp, gm, z0, e0, e1, b0, ha, α0, α1, hz, old, p, new⟩ := C.2 k km
    --> g1 : X.g k < 1;  gp : GD 0 (χ k * √(G.x ^ 2 / (1 - G.x ^ 2))) (χ k) (G.s k) (G.z k)
    --> gm : GD 0 (χ k * √(G.x ^ 2 / (1 - G.x ^ 2))) (χ k) (G.s k) (-G.z k);  z0 : 0 < G.z k;  e0 : 0 < G.e k
    --> e1 : G.e k ≤ 1;  b0 : 0 < G.β k;  ha : G.a k ≤ 1 - X.lam k;  α0 : 0 ≤ G.α k;  α1 : G.α k ≤ 1 - G.a k
    --> hz : X.g k ^ 2 ≤ 2 * G.α k * G.e k * G.z k ^ 2
    --> old : (1 + G.e k) * G.D (k + 1) + (2 * G.e k * G.s k + G.β k) ≤ (1 - G.e k) * G.D k
    --> p : 0 ≤ G.D (k + 1) + G.s k
    --> new : (1 + G.e k) * (G.D (k + 1) + G.s k) + (X.g k ^ 2 / (1 - X.g k)) ^ 2 / (4 * G.β k) ≤ G.a k + (1 - G.α k) * G.s k
    rw [← show X.sh k = 0 from congrFun H.sh k] at gp gm
    --> gp : GD (X.sh k) (χ k * √(G.x ^ 2 / (1 - G.x ^ 2))) (χ k) (G.s k) (G.z k)
    --> gm : GD (X.sh k) (χ k * √(G.x ^ 2 / (1 - G.x ^ 2))) (χ k) (G.s k) (-G.z k)
    refine (ih (by omega) (by omega)).succ' P (hχ k hk) ?_ ?_ g1 gp gm z0 e0 e1 b0 ha α0 α1 hz (fun _ _ => old) p new
    --> ⊢ |….mg (k + 1) - { lam := X.lam, g := X.g, sh := X.sh, b := h, F := X.F }.sh k| ≤ χ k * √(G.x ^ 2 / (1 - G.x ^ 2))
    · have := zero_le_one.trans (P.weak.one_le_chi.trans (hχ k hk))
      --> this : 0 ≤ χ k
      rw [Model.mg, show Model.field _ _ = h by simp [Model.field, H.sh], show Model.sh _ k = 0 from congrFun H.sh k]
      --> ⊢ |mag (….J (k + 1)) h - 0| ≤ χ k * √(G.x ^ 2 / (1 - G.x ^ 2))
      grw [sub_zero, abs_of_nonneg (mag_mem P.weak.nonneg h0).1, ← hh, ← hχ k hk]
      --> ⊢ mag ({ lam := X.lam, g := X.g, sh := X.sh, b := h, F := X.F }.J (k + 1)) h ≤ chi (X.J (k + 1)) * h
      exact P.weak.mag_le P.J_pos h0
    --> ⊢ ∀ (σ : Bool), |{ lam := X.lam, g := X.g, sh := X.sh, b := h, F := X.F }.γ k σ| ≤ X.g k
    · simp [Model.γ, H.sh, sg, abs_of_pos (H.g k hk)]

/-- Power `i + 1` is `man (i + 1) * 2 ^ ex (i + 1)`, and uses certificate `min i nC`.  Group `b` of site `k` uses the powers up to `I k b`. -/
structure Data extends Mix where
  (K nI nC : ℕ)
  (man ex : ℕ → ℕ)
  cert : ℕ → Cert
  gap : ℕ → Gap
  χ : ℕ → ℝ
  (I fl : ℕ → ℕ → ℕ)
  x : ℕ → ℕ → ℝ
  coef : ℕ → ℕ → ℕ → ℝ

namespace Data
variable (D : Data) (X : Model) (M : ℕ) (U : ℝ) (P : Block.Plan)

def base : Base := ⟨sys X M U, D.K, M - D.K⟩

def Powers : Prop := D.K ≤ M ∧ D.man 0 = 0 ∧ (∀ l < M, 0 < D.θ l ∧ D.θ l ≤ 1) ∧
  (∀ i < D.nI + 1, 0 ≤ D.V i ∧ ∑ j ∈ range (M + 1), D.p i j = 1 ∧ ∀ j < M + 1, 0 ≤ D.p i j) ∧ 1 ≤ D.q M 0 0 ∧ ∀ i < D.nI,
  let C := D.cert (min i D.nC)
  let m := D.n (i + 1) - (∑ s ∈ range C.S, C.h s : ℕ)
  D.n i < D.n (i + 1) ∧ 0 ≤ m ∧ (C.opn ≠ 0 ∨ m = 0) ∧ (D.base X M U).Soft (D.n (i + 1)) (D.s (i + 1)) C.δ C.ε C.τ ∧
    (∀ l < D.K + 1, exp (D.s (i + 1) l) ≤ C.e l) ∧ C.c ≤ D.c (i + 1) ∧ C.V + m * C.V' ≤ D.V (i + 1)

def Gaps : Prop := (∀ j < M, U ≤ D.χ j ∨ 0 < D.χ j ∧
    1.001 ≤ D.χ j * (1 - 2.002 * (∑ k ∈ range (j + 1), X.nu k - ∑ n ∈ range 30, X.J (j + 1) n ^ 2 / (1 + X.J (j + 1) n)))) ∧
  (∀ f < 2, (D.gap f).Checks X D.χ) ∧ M ≤ (D.gap 0).m ∧ 0 < (D.gap 0).D M

def Groups : Prop := ∀ k < M, P.N (k + 1) = 0 ∨
  let dom := fun c x => 0 < x ∧ x < 1 ∧ exp (rate U (tail X M k) x) ≤ 1 + c * x ^ 2
  dom (P.c k) P.xm ∧ dom P.c' (1 / P.c') ∧ ∀ b < P.nb k,
    let G := D.gap (D.fl k b)
    (P.perp k b = 0 ∨ D.fl k b < 2 ∧ k ≤ G.m ∧ G.D k ≤ 1 ∧ |P.x k b| ≤ G.x) ∧ D.I k b ≤ D.nI ∧ P.x k b < D.x k b ∧
      D.Covers M (D.I k b) k (P.τ k b) (D.x k b) ((if P.perp k b = 0 then 1 else 1 - G.D k) * exp (rate U (tail X M k) (P.x k b))) (D.coef k b 0) (D.coef k b 1)

variable {D X M U P}

theorem prior {f₀ Λ : ℝ} (H : Bare X M U) (hU : chi (X.J M) ≤ U) (lo : f₀ ≤ X.F - log 2) (hi : exp X.F ≤ Λ) (hn : D.n = fun i => ↑(D.man i * 2 ^ D.ex i))
    (hC : ∀ c < D.nC + 1, (D.base X M U).Checks (D.cert c) f₀) (rec : ∀ c, (D.base X M U).Rec (D.cert c))
    (pw : D.Powers X M U) (gp : D.Gaps X M U) (gr : D.Groups X M U P) : Gen2.Prior X M P D.θ D.w D.coef Λ := by
  obtain ⟨hK, N0, hθ, hp, hq, pw⟩ := pw
  --> hK : D.K ≤ M;  N0 : D.man 0 = 0;  hθ : ∀ l < M, 0 < D.θ l ∧ D.θ l ≤ 1
  --> hp : ∀ i < D.nI + 1, 0 ≤ D.V i ∧ ∑ j ∈ range (M + 1), D.p i j = 1 ∧ ∀ j < M + 1, 0 ≤ D.p i j
  --> hq : 1 ≤ D.q M 0 0
  --> pw : ∀ i < D.nI, have C := D.cert (min i D.nC); have m := D.n (i + 1) - ↑(∑ s ∈ range C.S, C.h s); D.n i < D.n (i + 1) ∧ 0 ≤ m ∧ (C.opn ≠ 0 ∨ m = 0) ∧ (D.base X M U).Soft (D.n (i + 1)) (D.s (i + 1)) C.δ C.ε C.τ ∧ (∀ l < D.K + 1, rexp (D.s (i + 1) l) ≤ C.e l) ∧ C.c ≤ D.c (i + 1) ∧ C.V + m * C.V' ≤ D.V (i + 1)
  obtain ⟨hχ, G, Gm, G0⟩ := gp
  --> hχ : ∀ j < M, U ≤ D.χ j ∨ 0 < D.χ j ∧ 1.001 ≤ D.χ j * (1 - 2.002 * (∑ k ∈ range (j + 1), X.nu k - ∑ n ∈ range 30, X.J (j + 1) n ^ 2 / (1 + X.J (j + 1) n)))
  --> G : ∀ f < 2, (D.gap f).Checks X D.χ;  Gm : M ≤ (D.gap 0).m;  G0 : 0 < (D.gap 0).D M
  replace hχ (j) (hj : j < M) : chi (X.J (j + 1)) ≤ D.χ j := (hχ j hj).elim ((H.weak.chi_mono (Jsum_nonneg (H.modes' hj)) (H.J_le hj)).trans hU).trans
    fun h => (H.pos.mono hj).weak.chi_le_of_sum (by simpa [Model.nu, Model.J] using hasSum_Jsum (H.modes' hj) 0 (x := 1) (by simp)) 30 h.1 h.2
  refine ⟨.of_forall fun d k hk e => ?_, ⟨fun _ => (D.gap 0).D M, ?_, fun _ _ => G0⟩, hi⟩
  swap
  --> ⊢ X.Hardy (fun x => (D.gap 0).D M) M
  · exact (G 0 two_pos).hardy (h := X.b) H hχ le_rfl Gm H.b.ge (by simp [H.b])
  --> d k : ℕ;  hk : k < M;  e : P.N (k + 1) ≠ 0
  --> ⊢ Block.Dom X d k (P.c k) P.xm ∧ Block.Dom X d k P.c' (1 / P.c') ∧ ∀ b < P.nb k, Block.Blk X d k (P.perp k b) (P.τ k b) (P.x k b) (Gen2.weight D.θ D.w D.coef d k b)
  obtain ⟨a, b, gr⟩ := (gr k hk).resolve_left e
  --> a : 0 < P.xm ∧ P.xm < 1 ∧ rexp (rate U (tail X M k) P.xm) ≤ 1 + P.c k * P.xm ^ 2
  --> b : 0 < 1 / P.c' ∧ 1 / P.c' < 1 ∧ rexp (rate U (tail X M k) (1 / P.c')) ≤ 1 + P.c' * (1 / P.c') ^ 2
  --> gr : ∀ b < P.nb k, have G := D.gap (D.fl k b); (P.perp k b = 0 ∨ D.fl k b < 2 ∧ k ≤ G.m ∧ G.D k ≤ 1 ∧ |P.x k b| ≤ G.x) ∧ D.I k b ≤ D.nI ∧ P.x k b < D.x k b ∧ D.Covers M (D.I k b) k (P.τ k b) (D.x k b) ((if P.perp k b = 0 then 1 else 1 - G.D k) * rexp (rate U (tail X M k) (P.x k b))) (D.coef k b 0) (D.coef k b 1)
  refine ⟨H.dom hk.le a, H.dom hk.le b, fun b hb => ?_⟩
  --> b : ℕ;  hb : b < P.nb k
  obtain ⟨pe, hI, hx, C⟩ := gr b hb
  --> pe : P.perp k b = 0 ∨ D.fl k b < 2 ∧ k ≤ (D.gap (D.fl k b)).m ∧ (D.gap (D.fl k b)).D k ≤ 1 ∧ |P.x k b| ≤ (D.gap (D.fl k b)).x
  --> hI : D.I k b ≤ D.nI;  hx : P.x k b < D.x k b
  --> C : D.Covers M (D.I k b) k (P.τ k b) (D.x k b) ((if P.perp k b = 0 then 1 else 1 - (D.gap (D.fl k b)).D k) * rexp (rate U (tail X M k) (P.x k b))) (D.coef k b 0) (D.coef k b 1)
  simp only [hn, Nat.cast_lt, sub_nonneg, Nat.cast_le, sub_eq_zero, Nat.cast_inj] at pw
  refine Mix.Ok.blk ⟨hn, by simp [N0], fun i hi => (pw i (by omega)).1, hθ, fun i hi => hp i (by omega), hq, fun i hi n h => ?_⟩ H hk.le ?_ hx C
  --> i : ℕ;  hi : i < D.I k b;  n : ℕ;  h : ℝ
  --> ⊢ ((fun f => (sys X M U).tr^[D.man (i + 1) * 2 ^ D.ex (i + 1)] fun y => f fun i_1 => rexp (D.s (i + 1) i_1) * y i_1)^[n] 1 fun i => if i = 0 then h else 0) ≤ rexp (D.c (i + 1) + D.V (i + 1) * h ^ 2 / 2) ^ n
  · obtain ⟨lt, m0, opn, soft, he, hc, hV⟩ := pw i (by omega)
    --> lt : D.man i * 2 ^ D.ex i < D.man (i + 1) * 2 ^ D.ex (i + 1)
    --> m0 : ∑ s ∈ range (D.cert (min i D.nC)).S, (D.cert (min i D.nC)).h s ≤ D.man (i + 1) * 2 ^ D.ex (i + 1)
    --> opn : (D.cert (min i D.nC)).opn ≠ 0 ∨ D.man (i + 1) * 2 ^ D.ex (i + 1) = ∑ s ∈ range (D.cert (min i D.nC)).S, (D.cert (min i D.nC)).h s
    --> soft : (D.base X M U).Soft (↑(D.man (i + 1) * 2 ^ D.ex (i + 1))) (D.s (i + 1)) (D.cert (min i D.nC)).δ (D.cert (min i D.nC)).ε (D.cert (min i D.nC)).τ
    --> he : ∀ l < D.K + 1, rexp (D.s (i + 1) l) ≤ (D.cert (min i D.nC)).e l
    --> hc : (D.cert (min i D.nC)).c ≤ D.c (i + 1)
    --> hV : (D.cert (min i D.nC)).V + (↑(D.man (i + 1) * 2 ^ D.ex (i + 1)) - ↑(∑ s ∈ range (D.cert (min i D.nC)).S, (D.cert (min i D.nC)).h s)) * (D.cert (min i D.nC)).V' ≤ D.V (i + 1)
    obtain ⟨m, e⟩ := exists_add_of_le m0
    --> m : ℕ
    --> e : D.man (i + 1) * 2 ^ D.ex (i + 1) = ∑ s ∈ range (D.cert (min i D.nC)).S, (D.cert (min i D.nC)).h s + m
    refine ((hC _ (by omega)).growth H.ok (by simp only [base, sys]; omega) lo (rec _) lt.pos e.symm (by omega) soft (zero_mul _) he n h).trans ?_
    --> ⊢ rexp ((D.cert (min i D.nC)).c + ((D.cert (min i D.nC)).V + ↑m * (D.cert (min i D.nC)).V') * h ^ 2 / 2) ^ n ≤ …
    grw [hc, ← hV, e, Nat.cast_add, add_sub_cancel_left]
  --> ⊢ Top X d k (P.perp k b) (P.x k b) ((if P.perp k b = 0 then 1 else 1 - (D.gap (D.fl k b)).D k) * rexp (rate U (tail X M k) (P.x k b)))
  split_ifs with e
  --> e : P.perp k b = 0  ⊢ Top X d k (P.perp k b) (P.x k b) (1 * rexp (rate U (tail X M k) (P.x k b)))
  · exact H.top_one hk.le (hx.trans C.1)
  --> e : ¬P.perp k b = 0
  --> ⊢ Top X d k (P.perp k b) (P.x k b) ((1 - (D.gap (D.fl k b)).D k) * rexp (rate U (tail X M k) (P.x k b)))
  obtain ⟨f, km, D1, le⟩ := pe.resolve_left e
  --> f : D.fl k b < 2;  km : k ≤ (D.gap (D.fl k b)).m;  D1 : (D.gap (D.fl k b)).D k ≤ 1
  --> le : |P.x k b| ≤ (D.gap (D.fl k b)).x
  refine H.top hk.le (hx.trans C.1) (sub_nonneg.2 D1) fun h h0 hh v hv => ?_
  --> h : ℝ;  h0 : 0 ≤ h;  hh : h ^ 2 ≤ P.x k b ^ 2 / (1 - P.x k b ^ 2);  v : Vec
  --> hv : P.perp k b = 0 ∨ (vac k) v = 0
  --> ⊢ (({ lam := X.lam, g := X.g, sh := X.sh, b := h, F := X.F }.N 1 d k) v) v ≤ (1 - (D.gap (D.fl k b)).D k) * ((dot d k) v) v
  have : 0 < 1 - (D.gap (D.fl k b)).x ^ 2 := sub_pos.2 (pow_lt_one₀ ((abs_nonneg _).trans le) (G _ f).1 two_ne_zero)
  have a := (G _ f).hardy H hχ hk.le km h0 (le_sqrt_of_sq_le (hh.trans (by rw [← sq_abs]; gcongr))) d v (hv.resolve_left e)
  --> a : ((wdot d (fun x => (D.gap (D.fl k b)).D k) k) v) v ≤ ((dot d k) v) v - (({ lam := X.lam, g := X.g, sh := X.sh, b := h, F := X.F }.N 1 d k) v) v
  have b := wdot_le (j := k) (a := 0) (v := 0) (b := 1) (v' := fun _ => (D.gap (D.fl k b)).D k) (c := (D.gap (D.fl k b)).D k) (by simp) d v
  --> hb : b✝ < P.nb k
  --> pe : P.perp k b✝ = 0 ∨ D.fl k b✝ < 2 ∧ k ≤ (D.gap (D.fl k b✝)).m ∧ (D.gap (D.fl k b✝)).D k ≤ 1 ∧ |P.x k b✝| ≤ (D.gap (D.fl k b✝)).x
  --> hI : D.I k b✝ ≤ D.nI;  hx : P.x k b✝ < D.x k b✝
  --> C : D.Covers M (D.I k b✝) k (P.τ k b✝) (D.x k b✝) ((if P.perp k b✝ = 0 then 1 else 1 - (D.gap (D.fl k b✝)).D k) * rexp (rate U (tail X M k) (P.x k b✝))) (D.coef k b✝ 0) (D.coef k b✝ 1)
  --> e : ¬P.perp k b✝ = 0;  f : D.fl k b✝ < 2;  km : k ≤ (D.gap (D.fl k b✝)).m
  --> D1 : (D.gap (D.fl k b✝)).D k ≤ 1;  le : |P.x k b✝| ≤ (D.gap (D.fl k b✝)).x
  --> hh : h ^ 2 ≤ P.x k b✝ ^ 2 / (1 - P.x k b✝ ^ 2);  hv : P.perp k b✝ = 0 ∨ (vac k) v = 0
  --> this : 0 < 1 - (D.gap (D.fl k b✝)).x ^ 2;  a : ((wdot d (fun x => (D.gap (D.fl k b✝)).D k) k) v) v ≤ …
  --> b : 0 * ((wdot d 0 k) v) v + (D.gap (D.fl k b✝)).D k * (((dot d k) v) v - (vac k) v ^ 2) ≤ 1 * ((wdot d (fun x => (D.gap (D.fl k b✝)).D k) k) v) v
  --> ⊢ … ≤ (1 - (D.gap (D.fl k b✝)).D k) * ((dot d k) v) v
  rw [hv.resolve_left e] at b
  --> b : 0 * ((wdot d 0 k) v) v + (D.gap (D.fl k b✝)).D k * (((dot d k) v) v - 0 ^ 2) ≤ …
  linarith only [a, b]

end Data

theorem near_Jtrue (C : DiscCert M (g · ^ 2) lam p a par num δ) (h : value + δ < 8.03) :
    chi (Jsum (range M) (g · ^ 2) lam) ≤ 8.03 ∧ |pres (Jsum (range M) (g · ^ 2) lam) 0 - pres Jtrue 0| ≤ par 3 * 8.04 := by
  have D := C.disc
  --> D : Disc M (fun x => g x ^ 2) lam δ
  obtain ⟨_, _, e, cl⟩ := C.close
  --> e : w✝¹ + w✝ / 2 < par 3;  cl : Close Jtrue (Jsum (range M) (fun x => g x ^ 2) lam) w✝¹ w✝
  have e0 : 0 ≤ par 3 := by linarith only [e, (abs_nonneg _).trans cl.1, (abs_nonneg _).trans (cl.2 0.5 (by norm_num))]
  have u := le_of_not_ge fun l => h.not_ge (sub_le_iff_le_add.1 (D.lower _ l le_rfl))
  --> u : chi (Jsum (range M) (fun x => g x ^ 2) lam) ≤ 8.03
  have t {J J'} (G : Good J) (G' : Good J') cl := le_of_tendsto ((G.weak.pres_spec 0).1.sub (G'.weak.pres_spec 0).1)
    (dyadic_le ((G.log_ZN_sub_lt G'.weak.summable cl e le_rfl).mono fun _ h => (sub_div ..).ge.trans h.le))
  --> t : ∀ {J J' : ℕ → ℝ}, Good J → Good J' → Close J J' w✝¹ w✝ → pres J 0 - pres J' 0 ≤ par 3 * chi J
  refine ⟨u, abs_sub_le_iff.2 ⟨(t D.good good_Jtrue cl.symm).trans ?_, (t good_Jtrue D.good cl).trans ?_⟩⟩ <;> gcongr <;>
    linarith [D.upper _ u le_rfl, value_eq_chi, C.2.2.2.2.1]

theorem bare (D : Disc M (g · ^ 2) lam δ) (g0 : ∀ k < M, 0 < g k) (u : chi (Jsum (range M) (g · ^ 2) lam) ≤ U) : Bare (Gen2.bare lam g M) M U :=
  ⟨⟨D.modes, D.good.weak⟩, rfl, rfl, rfl, g0, by linarith [D.good.weak.one_le_chi], fun h => by
    --> ⊢ pres ((Gen2.bare lam g M).J M) h ≤ (Gen2.bare lam g M).F + U * h ^ 2 / 2
    have W := D.good.weak
    --> W : Weak (Jsum (range M) (fun x => g x ^ 2) lam)
    have := W.pres_add_le D.good.pos le_rfl h
    --> this : pres (Jsum (range M) (fun x => g x ^ 2) lam) (0 + h) - pres (Jsum (range M) (fun x => g x ^ 2) lam) 0 ≤ mag (Jsum (range M) (fun x => g x ^ 2) lam) 0 * h + chi (Jsum (range M) (fun x => g x ^ 2) lam) * (h ^ 2 / 2)
    rw [((W.mag_le D.good.pos le_rfl).trans_eq (mul_zero _)).antisymm (mag_mem W.nonneg le_rfl).1, zero_add] at this
    --> this : pres … h - … ≤ 0 * h + …
    dsimp only [Gen2.bare, Model.J]
    --> ⊢ pres (Jsum (range M) (fun k => g k ^ 2) lam) h ≤ pres (Jsum (range M) (fun k => g k ^ 2) lam) 0 + U * h ^ 2 / 2
    linear_combination this + h ^ 2 / 2 * u⟩

end

end Smooth
end

section -- Tape.Machine
/-! The tape machine without its compiler hints.  The tape is cut into blocks of 128 words, and block `f` has the header `headOf base f (0..3)`.
A WIDE pair of blocks has two 32-bit fields for each of 16 × 16 entries.  They hold sums of jobs, each of which is a shifted dot product.
A LANE block has 16 × 16 digits, two to a word, which are cut from linear combinations (columns) of fields.
A SIDE block has the corrections for Winograd's trick.  Whatever fails a range check exceeds `MAX`. -/
namespace Tape
open Finset Numerics
noncomputable section

scoped notation "MAX" => (18446744073709551615 : ℕ)
scoped notation "W32" => 4294967296
scoped notation "W34" => 17179869184
scoped notation "W61" => 2305843009213693952
scoped notation "W63" => 9223372036854775808
scoped notation "BB" => 134217728
scoped notation "ZA" => 83886080
scoped notation "ZP" => 218103808
scoped notation "OMEGA" => 4620693217749237760

def chk (p : Prop) [Decidable p] (x : ℕ) : ℕ := if p then x else MAX + 1

def loop (n : ℕ) (f : ℕ → ℕ) : ℕ := let g (t) := if t < MAX then t else 0; ∑ t ∈ range n, f (g (g t))

def small (n : ℕ) (f : ℕ → ℕ) : ℕ := ∑ t ∈ range (n % 8), if t < 8 then f t else 0

def eight (f : ℕ → ℕ) : ℕ := 0 + f 0 + f 1 + f 2 + f 3 + f 4 + f 5 + f 6 + f 7

def rowPairs (z : ℕ) (S : ℕ → ℕ) (a r : ℕ) : ℕ := ∑ j ∈ range 2, ∑ k ∈ range 4, pairOf (z + S (wordAt a r (4 * j + k)))

def sideOf (S : ℕ → ℕ) (k x : ℕ) : ℕ :=
  let n := keyPlace (keyOf k (x / 16)) + 1
  W61 + 729583139634020352 * n - ∑ t ∈ range n, rowPairs 3746994890190356480 S (x / 16 - t) (x % 16)

/- `tp` is the tape below the address `i`, and `S` is a static table of kind `k`. -/
variable (tp : ℕ → ℕ) (i : ℕ) (S : ℕ → ℕ) (k base : ℕ)

def rawDot (w : ℕ) : ℕ := sideOf S k (16 * (jobLeft w + jobLast w) + i / 16 % 16) + loop (jobLast w + 1) fun t =>
  let x := 128 * jobLeft w + (8 * (i / 16 % 16) + 7) + 128 * (t % 16)
  let y := 128 * jobRight w + (8 * (i % 16) + 7) + 128 * (t % 16)
  chk (7 ≤ x ∧ 7 ≤ y ∧ y < i) <| eight fun j => pairOf (S (x - j) + tp (y - j))

def job (g w : ℕ) : ℕ :=
  let q := 128 * (jobRight w + jobFull w + 1) + (16 * jobLast w + i % 16)
  let y := scale (jobCode w - 1) + tp q
  let s := if slotLocal g = 0 then rawDot tp i stat 0 w else rawDot tp i S k w
  if w = 0 then 0 else chk (q < i) <| chk (y ≤ s ∧ s ≤ MAX) <| if w < W63 then (s - y) / scale (jobCode w) else (s - y) * scale (jobCode w)

def jobs (g : ℕ) : ℕ := (loop (slotCount g) fun t => job tp i S k g (slotOf g t)) + if W63 ≤ g ∧ i / 16 % 16 = i % 16 then 1 else 0

def piece (x z m s : ℕ) : ℕ := chk (z ≤ x + m ∧ x < z + m ∧ x ≤ MAX) ((x + m - z) % s + W32 * ((x + m - z) / s))

def wide (h : ℕ) : ℕ := small (headMode h) fun t =>
  let o := 4 * (base + 2 * (i / 256) + t) + 3
  chk (3 ≤ o) <| piece (jobs tp i S k (head (o - 1))) (head (o - 2)) (head (o - 3)) (if t = 0 then 2 * headBound (head o) else 1)

def link (n p q j s : ℕ) : ℕ := if j < n then if coef (p - j) = 0 then s else s + mixTerm (tp (q - 256 * j)) (coef (p - j)) else s

def four (n p q : ℕ) : ℕ :=
  chk (3 ≤ p ∧ 768 ≤ q ∧ q < i) <| link tp n p q 3 <| link tp n p q 2 <| link tp n p q 1 <| mixTerm (tp q) (coef p)

def column (w q : ℕ) : ℕ := if runLen w = 0 then OMEGA else minus (OMEGA + loop ((runLen w + 3) / 4) fun t =>
  four tp i (runLen w - 4 * (t % 64)) (runCoef w - (4 * (t % 64) + 1)) (256 * runTile w + q - 1024 * (t % 64))) (coef (runCoef w))

/-- The entry that is shown at `(r, t)`: a tile is plain (`z = 0`), symmetrised or transposed. -/
def source (z r t : ℕ) : ℕ := if 2 ≤ z + if r < t then 1 else 0 then 16 * t + r else 16 * r + t

def horner (o q : ℕ) : ℕ :=
  let step (j a) := BB * minus (a + column tp i (extraRun o j) q) 6926536209783062528
  step 0 <| step 1 <| step 2 <| step 3 <| step 4 W61

def lane (o h r t : ℕ) : ℕ :=
  let y := small 3 fun j => let x := column tp i (head (o - (3 - j))) (source (headMode h / 2) r t); chk (x ≤ MAX) (lanePart h j x)
  let y := if headMore h = 0 then y else minus (y + horner tp i o (source (headMode h / 2) r t)) W61
  chk (laneZero h ≤ y + headBound h ∧ y ≤ laneZero h + headBound h) (ZP + y - laneZero h)

def sides (w : ℕ) : ℕ :=
  let t := i / 16 - 8 * (w / 128 + w % 128)
  if t < w % 128 then rowPairs 1441151880842444800 tp (w / 128 + t) (i % 16) + if t = 0 then 0 else tp (i - 16) else 0

def word : ℕ :=
  let o := 4 * (base + i / 128) + 3
  if i < 131072 then 0 else if headKind (head o) = 1 then wide tp i S k base (head o)
  else if headKind (head o) = 2 then small 2 fun t => lane tp i (if 0 < i then o else 0) (head o) (i / 8 % 16) (2 * (i % 8) + t) * if t = 0 then 1 else W34
  else sides tp i (if 0 < i then head o % W32 else 0)

def below (x : ℕ) : ℕ := if x < i then tp x else 2

theorem tape_eq (d task) : tape d task i = word (below (tape d task) i) i (locWord d (locKind task)) (locKind task) (taskBase task) := by
  rw [tape, tapeRun.tape, show locSide d task = sideOf (locWord d (locKind task)) (locKind task) from rfl, show statSide = sideOf stat 0 from rfl]
  simp -implicitDefEqProofs only [↓hint, ↓hintStack, ↓Nat.mod_one, Nat.zero_max, ↓ite_self, ↓show (0 + 0 = 1) = False by simp,
    ↓show (MAX + 1 = 0) = False by simp, false_and, if_false, if_true, loc]
  rfl

end
end Tape
end

section -- Tape.Lanes
/-! Lane blocks hold the digits of linear combinations of fields. -/
namespace Tape
open Finset Numerics Chance
noncomputable section

section
variable {R : Type*} [AddCommMonoid R] {m n : ℕ} {f g : ℕ → R}

theorem sum_eq (h : ∀ t < n, f t = g t) : ∑ t ∈ range n, f t = ∑ t ∈ range n, g t := sum_congr rfl (by simpa)

theorem sum_blocks (m n) : ∑ x ∈ range (m * n), f x = ∑ j ∈ range n, ∑ k ∈ range m, f (m * j + k) := by
  induction n with
  | zero => rfl
  | succ n e => rw [Nat.mul_succ, sum_range_add, e, sum_range_succ]

theorem sum_cut (h : m ≤ n) (e : ∀ t < n, f t = if t < m then g t else 0) : ∑ t ∈ range n, f t = ∑ t ∈ range m, g t := by
  rw [sum_eq e, ← sum_filter]; congr 1; /-> ⊢ {a ∈ range n | a < m} = range m -/ grind

end

@[simp] theorem flag {p : Prop} [Decidable p] : (if p then 1 else 0 : ℕ) = 1 ↔ p := by simp

/-- `x` is `y`, unless a range check has failed. -/
def Is (x : ℕ) (y : ℤ) : Prop := x ≤ MAX → x = y

section
variable {x n : ℕ} {y z : ℤ} {f : ℕ → ℕ} {g : ℕ → ℤ} {p : Prop} [Decidable p]

theorem of_chk (h : chk p x ≤ MAX) : p ∧ chk p x = x := by grind [chk]

theorem Is.chk (h : p → Is x y) : Is (chk p x) y := by grind [Is, Tape.chk]

theorem Is.add (h : Is x y) (k : Is n z) : Is (x + n) (y + z) := by grind [Is]

theorem Is.minus (h : Is x y) : Is (minus x n) (y - n) := by grind [Is, Numerics.minus]

theorem Is.shift (h : Is x y) : Is (BB * x) (BB * y) := by grind [Is]

theorem Is.refl : Is x x := fun _ => rfl

theorem Is.eq (h : Is x y) (e : y = z) : Is x z := e ▸ h

theorem Is.sum (h : ∀ t < n, Is (f t) (g t)) : Is (∑ t ∈ range n, f t) (∑ t ∈ range n, g t) := fun e =>
  (Nat.cast_sum ..).trans <| sum_eq fun t ht => h t ht <| (single_le_sum (by simp) (by simpa)).trans e

theorem loop_eq (h : n ≤ 4096) : loop n f = ∑ t ∈ range n, f t := sum_eq (by grind)

theorem small_eq (h : n < 8) : small n f = ∑ t ∈ range n, f t := by rw [small, Nat.mod_eq_of_lt h]; /-> ⊢ (∑ t ∈ range n, if t < 8 then f t else 0) = ∑ t ∈ range n, f t -/ exact sum_eq (by grind)

end

variable (d : Draw) (c : ℕ)

section
set_option hygiene false
scoped notation "𝕋" => Tape.tape d (Numerics.chainTask c)
scoped notation "HD" => Numerics.headOf (Numerics.baseOf c)
scoped notation "BD" => Numerics.boundOf (Numerics.baseOf c)
scoped notation "LEN" => Numerics.taskLen (Numerics.chainTask c)
scoped notation "LK" => Numerics.locKind (Numerics.chainTask c)
end

def InRange : Prop := ∀ i < 128 * LEN, 𝕋 i ≤ MAX

def digit (p r t : ℕ) : ℤ := digitAt d (chainTask c) p r t - ZP

def fieldVal (q f : ℕ) : ℤ := fieldOf (𝕋 (256 * (f / 2) + q)) f - BD f

def colVal (q w : ℕ) : ℤ := ∑ᶠ f, (coefOf w f - BB) * fieldVal d c q f

def mixVal (x y : ℕ) : ℤ := (if y < W63 then 0 else 2 ^ 59) + ∑ t ∈ range 2, (coefHalf y t - BB : ℤ) * fieldOf x t

def laneVal (top : Prop) [Decidable top] (x : ℕ → ℤ) : ℤ :=
  x 0 / 18014398509481984 + if top then x 1 / BB + x 2 - 4620693252176085248 else x 1 / BB % BB + x 2 % BB - 134217984

def extra (n : ℕ) (x : ℕ → ℤ) : ℤ := ∑ j ∈ range n, BB ^ (j + 1) * x (3 + j)

def runAt (p j : ℕ) : ℕ := if j < 3 then HD p j else extraRun (4 * (baseOf c + p) + 3) (j - 3)

def IsLane (p : ℕ) : Prop := 1024 ≤ p ∧ p < LEN ∧ headKind (HD p 3) = 2 ∧ BD p ≤ ZP

variable {d c} {a b f i j n p q r t w : ℕ}

theorem head_eq : head (4 * (baseOf c + f) + j) = HD f j := rfl

theorem tape_word : 𝕋 i = word (below 𝕋 i) i (locWord d LK) LK (baseOf c) := tape_eq ..

theorem mixTerm_is (x y) : Is (mixTerm x y) (mixVal x y) := by
  unfold mixTerm mixVal coefHalf
  split
  --> h✝ : y < 9223372036854775808
  --> ⊢ Is (x % 4294967296 * (y % 4294967296) + x / 4294967296 * (y / 4294967296)) (0 + ∑ x_1 ∈ range 2, (↑(134217728 + fieldOf y x_1) - 134217728) * ↑(fieldOf x x_1))
  · refine Is.refl.eq ?_; simp [sum_range_succ, fieldOf]; /-> ⊢ ↑x % 4294967296 * (↑y % 4294967296) + ↑x / 4294967296 * (↑y / 4294967296) = ↑y % 4294967296 * (↑x % 4294967296) + ↑y / 4294967296 * (↑x / 4294967296) -/ ring
  --> h✝ : ¬y < 9223372036854775808  ⊢ (long)
  · refine Is.refl.minus.eq ?_; generalize y % W63 = z; simp [sum_range_succ, fieldOf]; /-> z : ℕ  ⊢ 576460752303423488 + (↑x % 4294967296 * (↑z % 4294967296) + ↑x / 4294967296 * (↑z / 4294967296)) - 134217728 * (↑x % 4294967296 + ↑x / 4294967296) = 576460752303423488 + ((↑z % 4294967296 - 134217728) * (↑x % 4294967296) + (↑z / 4294967296 - 134217728) * (↑x / 4294967296)) -/ ring

theorem four_is (hn : 0 < n) :
    Is (four (below 𝕋 i) i n p q) (∑ j ∈ range 4, if j < n then mixVal (𝕋 (q - 256 * j)) (coef (p - j)) else 0) := .chk fun h => by
  --> ⊢ Is (link (below (tape d (chainTask c)) i) n p q 3 (link (below (tape d (chainTask c)) i) n p q 2 (link (below (tape d (chainTask c)) i) n p q 1 (mixTerm (below (tape d (chainTask c)) i q) (coef p))))) (∑ j ∈ range 4, if j < n then mixVal (tape d (chainTask c) (q - 256 * j)) (coef (p - j)) else 0)
  have L (j) {s y} (e : Is s y) : Is (link (below 𝕋 i) n p q j s) (y + if j < n then mixVal (𝕋 (q - 256 * j)) (coef (p - j)) else 0) := by
    rw [link, below, if_pos (show q - 256 * j < i by omega)]
    --> ⊢ Is (if j < n then if coef (p - j) = 0 then s else s + mixTerm … (coef (p - j)) else s) (y + if j < n then mixVal (tape d (chainTask c) (q - 256 * j)) (coef (p - j)) else 0)
    split_ifs with _ z
    --> _ : j < n;  z : coef (p - j) = 0
    --> ⊢ Is s (y + mixVal (tape d (chainTask c) (q - 256 * j)) (coef (p - j)))
    exacts [e.eq (by simp [z, mixVal, coefHalf, fieldOf]), e.add (mixTerm_is _ _), e.eq (by simp)]
  exact (L 3 <| L 2 <| L 1 <| mixTerm_is _ _).eq (by simp only [sum_range_succ]; simp [hn, below, h])

theorem run_support (h : runOk (baseOf c) w a b = 1) (hf : coefOf w f ≠ BB) : a ≤ f ∧ f < b := by
  have := (ite_ne_right_iff.1 hf).1
  --> this : f / 2 ≤ runTile w ∧ runTile w < f / 2 + runLen w
  have e := ((flag.1 h).resolve_left (by omega)).2.2.1 (2 * runTile w + 1 - f) (by omega)
  --> e : a ≤ 2 * runTile w + 1 - (2 * runTile w + 1 - f) ∧ 2 * runTile w + 1 - (2 * runTile w + 1 - f) < b ∨ coefOf w (2 * runTile w + 1 - (2 * runTile w + 1 - f)) = 134217728
  rw [Nat.sub_sub_self (by omega)] at e; /-> e : a ≤ f ∧ f < b ∨ coefOf w f = 134217728 -/ exact e.resolve_right hf

theorem column_is (h : runOk (baseOf c) w a b = 1) : Is (column (below 𝕋 i) i w q) (OMEGA + colVal d c q w) := by
  replace h := flag.1 h
  --> h : runLen w = 0 ∨ runLen w ≤ runTile w ∧ coef (runCoef w) ≤ 18446744073709551615 ∧ (∀ t < 2 * runLen w, a ≤ 2 * runTile w + 1 - t ∧ 2 * runTile w + 1 - t < b ∨ coefOf w (2 * runTile w + 1 - t) = 134217728) ∧ coef (runCoef w) = ∑ t ∈ range (runLen w), mixTerm (boundOf (baseOf c) (2 * (runTile w - t)) + 4294967296 * boundOf (baseOf c) (2 * (runTile w - t) + 1)) (coef (runCoef w - 1 - t))
  have hl : runLen w ≤ runTile w ∧ runLen w < 256 := ⟨by omega, Nat.mod_lt _ (by simp)⟩
  rw [colVal, finsum_eq_sum_of_support_subset (s := (range (2 * runLen w)).image (2 * runTile w + 1 - ·)), sum_image (by intro; grind), sum_blocks, column]
  swap
  --> ⊢ (Function.support fun f => (↑(coefOf w f) - 134217728) * fieldVal d c q f) ⊆ ↑(image (fun x => 2 * runTile w + 1 - x) (range (2 * runLen w)))
  · intro f hf
    --> f : ℕ;  hf : f ∈ Function.support fun f => (↑(coefOf w f) - 134217728) * fieldVal d c q f
    --> ⊢ f ∈ ↑(image (fun x => 2 * runTile w + 1 - x) (range (2 * runLen w)))
    have := (ite_ne_right_iff.1 (show coefOf w f ≠ BB from fun e => hf (by simp [e]))).1
    --> this : f / 2 ≤ runTile w ∧ runTile w < f / 2 + runLen w
    exact mem_image.2 ⟨2 * runTile w + 1 - f, mem_range.2 (by omega), by omega⟩
  split_ifs with z; /-> z : runLen w = 0  ⊢ Is 4620693217749237760 (4620693217749237760 + ∑ j ∈ range (runLen w), ∑ k ∈ range 2, (↑(coefOf w (2 * runTile w + 1 - (2 * j + k))) - 134217728) * fieldVal d c q (2 * runTile w + 1 - (2 * j + k))) -/ · simp [z, Is]
  --> z : ¬runLen w = 0
  --> ⊢ Is (minus (4620693217749237760 + loop ((runLen w + 3) / 4) fun t => four (below (tape d (chainTask c)) i) i (runLen w - 4 * (t % 64)) (runCoef w - (4 * (t % 64) + 1)) (256 * runTile w + q - 1024 * (t % 64))) (coef (runCoef w))) (4620693217749237760 + ∑ j ∈ range (runLen w), ∑ k ∈ range 2, (↑(coefOf w (2 * runTile w + 1 - (2 * j + k))) - 134217728) * fieldVal d c q (2 * runTile w + 1 - (2 * j + k)))
  obtain ⟨-, le, -, e⟩ := h.resolve_left z
  --> le : coef (runCoef w) ≤ 18446744073709551615
  --> e : coef (runCoef w) = ∑ t ∈ range (runLen w), mixTerm (boundOf (baseOf c) (2 * (runTile w - t)) + 4294967296 * boundOf (baseOf c) (2 * (runTile w - t) + 1)) (coef (runCoef w - 1 - t))
  rw [loop_eq (by omega)]
  --> ⊢ Is (minus (4620693217749237760 + ∑ t ∈ range ((runLen w + 3) / 4), …) (coef (runCoef w))) …
  refine (Is.refl.add (.sum fun t _ => four_is (by omega))).minus.eq ?_
  --> ⊢ (↑4620693217749237760 + ∑ t ∈ range ((runLen w + 3) / 4), ∑ j ∈ range 4, if j < runLen w - 4 * (t % 64) then mixVal (tape d (chainTask c) (256 * runTile w + q - 1024 * (t % 64) - 256 * j)) (coef (runCoef w - (4 * (t % 64) + 1) - j)) else 0) - ↑(coef (runCoef w)) = 4620693217749237760 + …
  rw [e, Is.sum (fun _ _ => mixTerm_is _ _) (e ▸ le), add_sub_assoc]
  --> ⊢ ↑4620693217749237760 + ((∑ t ∈ range ((runLen w + 3) / 4), …) - ∑ t ∈ range (runLen w), mixVal (boundOf (baseOf c) (2 * (runTile w - t)) + 4294967296 * boundOf (baseOf c) (2 * (runTile w - t) + 1)) (coef (runCoef w - 1 - t))) = …
  clear h e le
  refine congrArg _ (sub_eq_iff_eq_add.2 ?_)
  --> ⊢ … = … + ∑ t ∈ range (runLen w), mixVal (boundOf (baseOf c) (2 * (runTile w - t)) + 4294967296 * boundOf (baseOf c) (2 * (runTile w - t) + 1)) (coef (runCoef w - 1 - t))
  trans ∑ t ∈ range (runLen w), mixVal (𝕋 (256 * (runTile w - t) + q)) (coef (runCoef w - 1 - t))
  --> ⊢ … = ∑ t ∈ range (runLen w), mixVal (tape d (chainTask c) (256 * (runTile w - t) + q)) (coef (runCoef w - 1 - t))
  · rw [← sum_cut (m := runLen w) (n := 4 * ((runLen w + 3) / 4)) (by omega) fun _ _ => rfl, sum_blocks]
    --> ⊢ … = ∑ j ∈ range ((runLen w + 3) / 4), ∑ k ∈ range 4, if 4 * j + k < runLen w then mixVal (tape d (chainTask c) (256 * (runTile w - (4 * j + k)) + q)) (coef (runCoef w - 1 - (4 * j + k))) else 0
    exact sum_eq fun t _ => sum_eq fun j _ => if_ctx_congr (by omega) (fun _ => by congr 2 <;> omega) fun _ => rfl
  --> ⊢ ∑ t ∈ range (runLen w), mixVal (tape d (chainTask c) (256 * (runTile w - t) + q)) (coef (runCoef w - 1 - t)) = …
  · rw [← sum_add_distrib]
    --> ⊢ … = ∑ x ∈ range (runLen w), (∑ k ∈ range 2, (↑(coefOf w (2 * runTile w + 1 - (2 * x + k))) - 134217728) * fieldVal d c q (2 * runTile w + 1 - (2 * x + k)) + mixVal (boundOf (baseOf c) (2 * (runTile w - x)) + 4294967296 * boundOf (baseOf c) (2 * (runTile w - x) + 1)) (coef (runCoef w - 1 - x)))
    refine sum_eq fun t _ => ?_
    --> t : ℕ;  x✝ : t < runLen w
    --> ⊢ … = ∑ k ∈ range 2, (↑(coefOf w (2 * runTile w + 1 - (2 * t + k))) - 134217728) * fieldVal d c q (2 * runTile w + 1 - (2 * t + k)) + mixVal (boundOf (baseOf c) (2 * (runTile w - t)) + 4294967296 * boundOf (baseOf c) (2 * (runTile w - t) + 1)) (coef (runCoef w - 1 - t))
    have k (f) (h : f / 2 = runTile w - t) : coefOf w f = coefHalf (coef (runCoef w - 1 - t)) f :=
      (if_pos (by omega)).trans (congrArg (fun x => coefHalf (coef x) f) (show runCoef w - 1 - _ = _ by omega))
    have : BD (2 * (runTile w - t)) < W32 := by unfold boundOf headBound; /-> ⊢ headOf (baseOf c) (2 * (runTile w - t)) 3 % 2147483648 < 4294967296 -/ omega
    simp only [sum_range_succ, mixVal, show 2 * runTile w + 1 - (2 * t + 0) = 2 * (runTile w - t) + 1 by omega,
      show 2 * runTile w + 1 - (2 * t + 1) = 2 * (runTile w - t) by omega]
    rw [k _ (by omega), k _ (by omega)]
    simp [fieldVal, coefHalf, fieldOf, Nat.mul_add_div, Nat.add_mul_div_left, Nat.mod_eq_of_lt this, Nat.div_eq_of_lt this]; ring

theorem lane_eq (h : lane (below 𝕋 i) i (4 * (baseOf c + p) + 3) w r t = a) (hw : headBound w ≤ ZP) (ha : a ≤ MAX) :
    (a ≤ ZP + headBound w ∧ ZP ≤ a + headBound w) ∧ ∀ x : ℕ → ℤ,
      (∀ j < 3 + 5 * headMore w, Is (column (below 𝕋 i) i (runAt c p j) (source (headMode w / 2) r t)) (OMEGA + x j)) →
      a - ZP = laneVal (headMode w % 2 = 1) (OMEGA + x ·) + extra (5 * headMore w) x := by
  unfold lane at h; extract_lets y z at h
  --> y z : ℕ
  --> h : chk (laneZero w ≤ z + headBound w ∧ z ≤ laneZero w + headBound w) (218103808 + z - laneZero w) = a
  obtain ⟨k, e⟩ := of_chk (h.trans_le ha)
  --> k : laneZero w ≤ z + headBound w ∧ z ≤ laneZero w + headBound w
  --> e : chk (laneZero w ≤ z + headBound w ∧ z ≤ laneZero w + headBound w) (218103808 + z - laneZero w) = 218103808 + z - laneZero w
  rw [e] at h; clear e
  --> h : 218103808 + z - laneZero w = a
  refine ⟨by omega, fun x hx => ?_⟩
  --> x : ℕ → ℤ
  --> hx : ∀ j < 3 + 5 * headMore w, Is (column (below (tape d (chainTask c)) i) i (runAt c p j) (source (headMode w / 2) r t)) (4620693217749237760 + x j)
  have Y : Is y (laneVal (headMode w % 2 = 1) (OMEGA + x ·) + laneZero w) := by
    have e (j) (hj : j < 3) := hx j (by omega)
    --> e : ∀ j < 3, Is (column (below (tape d (chainTask c)) i) i (runAt c p j) (source (headMode w / 2) r t)) (4620693217749237760 + x j)
    have i (j) (_ : j < 3) : 4 * (baseOf c + p) + 3 - (3 - j) = 4 * (baseOf c + p) + j := by omega
    simp (disch := decide) only [y, Nat.forall_lt_succ_right, runAt, if_pos, small_eq, sum_range_succ, sum_range_zero, i, head_eq] at e ⊢
    clear * - e
    --> i : ℕ  ⊢ (long)
    generalize column _ _ (HD p 0) _ = u, column _ _ (HD p 1) _ = v, column _ _ (HD p 2) _ = z at *
    --> u v : ℕ
    --> e : (((∀ m < 0, Is (column (below (tape d (chainTask c)) i) i (if m < 3 then headOf (baseOf c) p m else extraRun (4 * (baseOf c + p) + 3) (m - 3)) (source (headMode w / 2) r t)) (4620693217749237760 + x m)) ∧ Is u (4620693217749237760 + x 0)) ∧ Is v (4620693217749237760 + x 1)) ∧ Is z (4620693217749237760 + x 2)
    --> ⊢ Is (0 + chk (u ≤ 18446744073709551615) (lanePart w 0 u) + chk (v ≤ 18446744073709551615) (lanePart w 1 v) + chk (z ≤ 18446744073709551615) (lanePart w 2 z)) …
    intro k
    --> k : 0 + chk (u ≤ 18446744073709551615) (lanePart w 0 u) + chk (v ≤ 18446744073709551615) (lanePart w 1 v) + chk (z ≤ 18446744073709551615) (lanePart w 2 z) ≤ 18446744073709551615
    --> ⊢ ↑… = … + ↑(laneZero w)
    have ⟨u, v, z⟩ : u ≤ MAX ∧ v ≤ MAX ∧ z ≤ MAX := by unfold chk at k; /-> k : (((0 + if u ≤ 18446744073709551615 then lanePart w 0 u else 18446744073709551615 + 1) + if v ≤ 18446744073709551615 then lanePart w 1 v else 18446744073709551615 + 1) + if z ≤ 18446744073709551615 then lanePart w 2 z else 18446744073709551615 + 1) ≤ 18446744073709551615 -/ split_ifs at k <;> omega
    --> ⊢ ↑(0 + chk (u✝ ≤ 18446744073709551615) (lanePart w 0 u✝) + chk (v✝ ≤ 18446744073709551615) (lanePart w 1 v✝) + chk (z✝ ≤ 18446744073709551615) (lanePart w 2 z✝)) = …
    by_cases top : w / 2147483648 % 8 % 2 = 1 <;>
      simp only [chk, u, v, z, Is, laneVal, lanePart, laneZero, headMode, top, ↓reduceIte, Nat.reduceEqDiff, true_imp_iff] at e ⊢ <;> omega
  suffices Z : Is z (laneVal (headMode w % 2 = 1) (OMEGA + x ·) + laneZero w + extra (5 * headMore w) x) by
    --> Z : Is z ((laneVal (headMode w % 2 = 1) fun x_1 => 4620693217749237760 + x x_1) + ↑(laneZero w) + extra (5 * headMore w) x)
    have : laneZero w ≤ W63 := by unfold laneZero; /-> ⊢ (if w / 2147483648 % 8 % 2 = 1 then 4620693252176085248 else 134217984) ≤ 9223372036854775808 -/ split <;> omega
    have := Z (by omega); /-> this : ↑z = (laneVal (headMode w % 2 = 1) fun x_1 => 4620693217749237760 + x x_1) + ↑(laneZero w) + extra (5 * headMore w) x -/ omega
  obtain m | m : headMore w = 0 ∨ headMore w = 1 := Nat.mod_two_eq_zero_or_one _
  · simpa [z, m, extra] using Y
  have S {a b} (j) (_ : j < 5) (h : Is a b) := ((h.add (hx (3 + j) (by omega))).minus (n := 6926536209783062528)).shift
  --> S : ∀ {a : ℕ} {b : ℤ}, ∀ j < 5, Is a b → Is (134217728 * minus (a + column (below (tape d (chainTask c)) i) i (runAt c p (3 + j)) (source (headMode w / 2) r t)) 6926536209783062528) (134217728 * (b + (4620693217749237760 + x (3 + j)) - ↑6926536209783062528))
  simp only [runAt, Nat.add_sub_cancel_left, (Nat.le_add_right ..).not_gt, z, m, one_ne_zero, if_false, horner] at S ⊢
  --> S : ∀ {a : ℕ} {b : ℤ}, ∀ j < 5, Is a b → Is (134217728 * minus (a + column (below (tape d (chainTask c)) i) i (extraRun (4 * (baseOf c + p) + 3) j) (source (headMode w / 2) r t)) 6926536209783062528) …
  --> ⊢ (long)
  refine (Y.add <| S 0 ?_ <| S 1 ?_ <| S 2 ?_ <| S 3 ?_ <| S 4 ?_ .refl).minus.eq ?_ <;> simp [extra, sum_range_succ]
  ring

theorem digit_eq (ok : InRange d c) (hp : IsLane c p) (hr : r < 16) (ht : t < 16) :
    (𝕋 (wordAt p r (t / 2)) % W34 < 2 ^ 30 ∧ |digit d c p r t| ≤ BD p) ∧ ∀ x : ℕ → ℤ,
      (∀ i, ∀ j < 3 + 5 * headMore (HD p 3), Is (column (below 𝕋 i) i (runAt c p j) (source (headMode (HD p 3) / 2) r t)) (OMEGA + x j)) →
      digit d c p r t = laneVal (headMode (HD p 3) % 2 = 1) (OMEGA + x ·) + extra (5 * headMore (HD p 3)) x := by
  obtain ⟨_, _, k, z⟩ := hp
  --> left✝¹ : 1024 ≤ p;  left✝ : p < taskLen (chainTask c);  k : headKind (headOf (baseOf c) p 3) = 2
  --> z : boundOf (baseOf c) p ≤ 218103808
  simp only [digit, digitAt, abs_le, halfOf, wordAt, boundOf] at z ⊢
  --> z : headBound (headOf (baseOf c) p 3) ≤ 218103808  ⊢ (long)
  generalize hi : 128 * p + 8 * r + t / 2 = i
  --> i : ℕ;  hi : 128 * p + 8 * r + t / 2 = i  ⊢ (long)
  have le := ok i (by omega)
  --> le : tape d (chainTask c) i ≤ 18446744073709551615  ⊢ (long)
  have e := @tape_word d c i
  --> e : tape d (chainTask c) i = word (below (tape d (chainTask c)) i) i (locWord d (locKind (chainTask c))) (locKind (chainTask c)) (baseOf c)
  --> ⊢ (long)
  simp (disch := omega) only [word, show i / 128 = p ∧ i / 8 % 16 = r ∧ i % 8 = t / 2 by omega, head_eq, k, ↓if_pos, ↓if_neg, small_eq, sum_range_succ, sum_range_zero, if_true] at e
  --> e : tape d (chainTask c) i = 0 + lane (below (tape d (chainTask c)) i) i (4 * (baseOf c + p) + 3) (headOf (baseOf c) p 3) r (2 * (t / 2) + 0) * 1 + lane (below (tape d (chainTask c)) i) i (4 * (baseOf c + p) + 3) (headOf (baseOf c) p 3) r (2 * (t / 2) + 1) * 17179869184
  --> ⊢ (long)
  generalize h : lane _ _ _ _ _ _ = a at e
  --> a : ℕ
  --> h : lane (below (tape d (chainTask c)) i) i (4 * (baseOf c + p) + 3) (headOf (baseOf c) p 3) r (2 * (t / 2) + 0) = a
  --> e : tape d (chainTask c) i = 0 + a * 1 + …  ⊢ (long)
  generalize g : lane _ _ _ _ _ _ = b at e
  --> b : ℕ
  --> g : lane (below (tape d (chainTask c)) i) i (4 * (baseOf c + p) + 3) (headOf (baseOf c) p 3) r (2 * (t / 2) + 1) = b
  --> e : tape d (chainTask c) i = 0 + a * 1 + b * 17179869184  ⊢ (long)
  obtain ⟨_, h⟩ := lane_eq h z (by omega)
  --> left✝ : a ≤ 218103808 + headBound (headOf (baseOf c) p 3) ∧ 218103808 ≤ a + headBound (headOf (baseOf c) p 3)
  --> h : ∀ (x : ℕ → ℤ), (∀ j < 3 + 5 * headMore (headOf (baseOf c) p 3), Is (column (below (tape d (chainTask c)) i) i (runAt c p j) (source (headMode (headOf (baseOf c) p 3) / 2) r (2 * (t / 2) + 0))) (4620693217749237760 + x j)) → ↑a - 218103808 = (laneVal (headMode (headOf (baseOf c) p 3) % 2 = 1) fun x_1 => 4620693217749237760 + x x_1) + extra (5 * headMore (headOf (baseOf c) p 3)) x
  --> ⊢ (long)
  obtain ⟨_, g⟩ := lane_eq g z (by omega)
  --> left✝ : b ≤ 218103808 + headBound (headOf (baseOf c) p 3) ∧ 218103808 ≤ b + headBound (headOf (baseOf c) p 3)
  --> g : ∀ (x : ℕ → ℤ), (∀ j < 3 + 5 * headMore (headOf (baseOf c) p 3), Is (column (below (tape d (chainTask c)) i) i (runAt c p j) (source (headMode (headOf (baseOf c) p 3) / 2) r (2 * (t / 2) + 1))) (4620693217749237760 + x j)) → ↑b - 218103808 = (laneVal (headMode (headOf (baseOf c) p 3) % 2 = 1) fun x_1 => 4620693217749237760 + x x_1) + extra (5 * headMore (headOf (baseOf c) p 3)) x
  --> ⊢ (long)
  split <;> refine ⟨by omega, fun x hx => ?_⟩
  --> h✝ : t % 2 = 0;  x : ℕ → ℤ
  --> hx : ∀ (i j : ℕ), j < 3 + 5 * headMore (headOf (baseOf c) p 3) → Is (column (below (tape d (chainTask c)) i) i (runAt c p j) (source (headMode (headOf (baseOf c) p 3) / 2) r t)) (4620693217749237760 + x j)
  --> ⊢ ↑(tape d (chainTask c) i % 4294967296) - 218103808 = …
  · rw [← h x (by convert hx i; omega)]; /-> ⊢ ↑(tape d (chainTask c) i % 4294967296) - 218103808 = ↑a - 218103808 -/ omega
  --> h✝ : ¬t % 2 = 0;  x : ℕ → ℤ
  --> hx : ∀ (i j : ℕ), j < 3 + 5 * headMore (headOf (baseOf c) p 3) → Is (column (below (tape d (chainTask c)) i) i (runAt c p j) (source (headMode (headOf (baseOf c) p 3) / 2) r t)) (4620693217749237760 + x j)
  --> ⊢ ↑(tape d (chainTask c) i / 17179869184) - 218103808 = …
  · rw [← g x (by convert hx i; omega)]; /-> ⊢ ↑(tape d (chainTask c) i / 17179869184) - 218103808 = ↑b - 218103808 -/ omega

/-- The value of `n` lanes that are cut from the columns `x`, if the last lane takes `m` extra ones. -/
def lanesVal (n m : ℕ) (x : ℕ → ℤ) : ℤ :=
  ∑ l ∈ range n, BB ^ l * (laneVal (l + 1 = n) (fun j => OMEGA + x (l + j)) + if l + 1 = n then extra m fun j => x (l + j) else 0)

theorem lanes_sum (n m x) : |BB ^ 2 * lanesVal (n + 1) m x - ∑ k ∈ range (n + 3 + m), BB ^ k * x k| ≤ 1025 * 2 ^ 44 := by
  let top (l) := laneVal True fun j => OMEGA + x (l + j)
  have e (n) : BB ^ 2 * (∑ l ∈ range n, BB ^ l * laneVal False (fun j => OMEGA + x (l + j)) + BB ^ n * top n) - ∑ k ∈ range (n + 3), BB ^ k * x k
      = BB ^ 2 * top 0 - ∑ k ∈ range 3, BB ^ k * x k := by
    induction n with
    --> ⊢ 134217728 ^ 2 * ((∑ l ∈ range 0, …) + 134217728 ^ 0 * top 0) - ∑ k ∈ range (0 + 3), 134217728 ^ k * x k = …
    | zero => simp
    | succ n e =>
      --> e : 134217728 ^ 2 * ((∑ l ∈ range n, 134217728 ^ l * laneVal False fun j => 4620693217749237760 + x (l + j)) + 134217728 ^ n * top n) - ∑ k ∈ range (n + 3), 134217728 ^ k * x k = 134217728 ^ 2 * top 0 - ∑ k ∈ range 3, 134217728 ^ k * x k
      --> ⊢ 134217728 ^ 2 * ((∑ l ∈ range (n + 1), …) + 134217728 ^ (n + 1) * top (n + 1)) - ∑ k ∈ range (n + 1 + 3), 134217728 ^ k * x k = …
      have : laneVal False (fun j => OMEGA + x (n + j)) + BB * top (n + 1) = top n + BB * x (n + 3) := by simp [top, laneVal, Nat.add_assoc]; omega
      rw [← e, sum_range_succ, sum_range_succ _ (n + 3)]; /-> ⊢ 134217728 ^ 2 * (((∑ x_1 ∈ range n, 134217728 ^ x_1 * laneVal False fun j => 4620693217749237760 + x (x_1 + j)) + 134217728 ^ n * laneVal False fun j => 4620693217749237760 + x (n + j)) + 134217728 ^ (n + 1) * top (n + 1)) - (∑ x_1 ∈ range (n + 3), 134217728 ^ x_1 * x x_1 + 134217728 ^ (n + 3) * x (n + 3)) = 134217728 ^ 2 * ((∑ l ∈ range n, …) + 134217728 ^ n * top n) - ∑ k ∈ range (n + 3), 134217728 ^ k * x k -/ linear_combination BB ^ 2 * BB ^ n * this
  rw [lanesVal, sum_range_succ, sum_range_add, sum_eq (g := fun l => BB ^ l * laneVal False fun j => OMEGA + x (l + j)) fun l h => by simp [h.ne]]
  --> ⊢ |134217728 ^ 2 * ((∑ t ∈ range n, 134217728 ^ t * laneVal False fun j => 4620693217749237760 + x (t + j)) + 134217728 ^ n * ((laneVal (n + 1 = n + 1) fun j => 4620693217749237760 + x (n + j)) + if n + 1 = n + 1 then extra m fun j => x (n + j) else 0)) - (∑ x_1 ∈ range (n + 3), 134217728 ^ x_1 * x x_1 + ∑ x_1 ∈ range m, 134217728 ^ (n + 3 + x_1) * x (n + 3 + x_1))| ≤ 1025 * 2 ^ 44
  have k : ∑ j ∈ range m, BB ^ (n + 3 + j) * x (n + 3 + j) = BB ^ 2 * BB ^ n * extra m fun j => x (n + j) := by
    rw [extra, mul_sum]; congr! 1; /-> a✝ : x✝ ∈ range m  ⊢ 134217728 ^ (n + 3 + x✝) * x (n + 3 + x✝) = 134217728 ^ 2 * 134217728 ^ n * (134217728 ^ (x✝ + 1) * x (n + (3 + x✝))) -/ ring_nf
  simp only [eq_self, if_true, k]
  --> ⊢ |134217728 ^ 2 * (… + 134217728 ^ n * ((laneVal True …) + extra m fun j => x (n + j))) - (… + 134217728 ^ 2 * 134217728 ^ n * extra m fun j => x (n + j))| ≤ 1025 * 2 ^ 44
  refine (congrArg _ (.trans (by ring) (e n))).trans_le ?_
  --> ⊢ |134217728 ^ 2 * top 0 - ∑ k ∈ range 3, 134217728 ^ k * x k| ≤ 1025 * 2 ^ 44
  rw [abs_le]; simp [top, laneVal, sum_range_succ]; omega

end
end Tape
end

section -- Tape.Fields
/-! Wide blocks hold sums of shifted dot products. -/
namespace Tape
open Finset Numerics Chance
noncomputable section

variable (d : Draw) (c k : ℕ)

def table : ℕ → ℕ := if k = 0 then stat else locWord d k

def sdigit (a r t : ℕ) : ℤ := statDigit (table d k) a r t - ZA

def Valid : Prop := ∀ a < tileCount k, ∀ r < 16,
  0 < sideOf (table d k) k (16 * a + r) ∧ sumTo k a + ∑ j ∈ range 8, wordSize (table d k (wordAt a r j)) ≤ min (sumTo k (a + 1)) MAX

/-- The run-time checks that a half-step of kind `k` relies on. -/
structure Ok : Prop where
  range : InRange d c
  valid : Valid d k
  kind : k = 0 ∨ k = LK

def tileDot (q a p : ℕ) : ℤ := ∑ t ∈ range 16, sdigit d k a (q / 16) t * digit d c p (q % 16) t

def jobDot (q w : ℕ) : ℤ := ∑ t ∈ range (jobLast w + 1), tileDot d c k q (jobLeft w + t) (jobRight w + t)

def jobVal (w : ℕ) (x : ℤ) : ℤ := if w = 0 then 0 else (↑(W61 - scale (jobCode w - 1)) + x) * jobUp w / jobDown w

def pieceVal (q g : ℕ) : ℤ := ∑ t ∈ range (slotCount g), (jobVal (slotOf g t) (jobDot d c k q (slotOf g t)) - jobVal (slotOf g t) 0)
  + if W63 ≤ g ∧ q / 16 = q % 16 then 1 else 0

def IsPart (p n : ℕ) : Prop :=
  ∀ t < n, IsLane c (p + t) ∧ n ≤ 16 ∧ 1024 ≤ p ∧ headKind (HD (p + n + t / 8) 3) = 3 ∧ HD (p + n + t / 8) 3 % W32 = 128 * p + n

structure GoodJob (g w : ℕ) : Prop where
  kind : slotLocal g = min k 1
  left : jobLeft w + jobLast w < tileCount k
  place : keyPlace (keyOf k (jobLeft w + jobLast w)) = jobLast w
  last : jobLast w ≤ jobFull w
  part : IsPart c (jobRight w) (jobFull w + 1)
  zero : scale (jobCode w - 1) ≤ W61

def GoodPiece (g : ℕ) : Prop := ∀ t < slotCount g, slotOf g t ≠ 0 → GoodJob c k g (slotOf g t)

def unit (f : ℕ) : ℝ := twoPow (fieldExp (baseOf c) f)

def carry (q f : ℕ) : ℝ := if isSplit (baseOf c) f = 0 then 0 else unit c f * fieldVal d c q f

variable {d c k} {a f g i j n p q r t w : ℕ}

theorem Valid.word (h : Valid d k) (ha : a < tileCount k) (hr : r < 16) (hj : j < 8) :
    table d k (wordAt a r j) % W34 ≤ 167772160 ∧ table d k (wordAt a r j) / W34 ≤ 167772160 :=
  (of_chk <| (single_le_sum (f := fun j => wordSize (table d k (wordAt a r j))) (by simp) (mem_range.2 hj)).trans <| by
    --> ⊢ ∑ x ∈ range 8, wordSize (table d k (wordAt a r x)) ≤ 18446744073709551615
    have := h a ha r hr; omega).1

theorem Valid.sum (h : Valid d k) (ha : a < tileCount k) (hr : r < 16) : ∑ t ∈ range 16, |sdigit d k a r t| ≤ sumTo k (a + 1) - sumTo k a := by
  suffices ∑ t ∈ range 16, |sdigit d k a r t| = ↑(∑ j ∈ range 8, wordSize (table d k (wordAt a r j))) by have := h a ha r hr; /-> this✝ : ∑ t ∈ range 16, |sdigit d k a r t| = ↑(∑ j ∈ range 8, wordSize (table d k (wordAt a r j)));  this : 0 < sideOf (table d k) k (16 * a + r) ∧ sumTo k a + ∑ j ∈ range 8, wordSize (table d k (wordAt a r j)) ≤ min (sumTo k (a + 1)) 18446744073709551615 -/ omega
  rw [sum_blocks 2 8, Nat.cast_sum]
  --> ⊢ ∑ j ∈ range 8, ∑ k_1 ∈ range 2, |sdigit d k a r (2 * j + k_1)| = ∑ x ∈ range 8, ↑(wordSize (table d k (wordAt a r x)))
  refine sum_eq fun j hj => ?_
  --> j : ℕ;  hj : j < 8
  --> ⊢ ∑ k_1 ∈ range 2, |sdigit d k a r (2 * j + k_1)| = ↑(wordSize (table d k (wordAt a r j)))
  have e (x : ℕ) : absDigit x = |(x - ZA : ℤ)| := by rw [absDigit, abs_eq_max_neg]; /-> ⊢ ↑(max x 83886080 - min x 83886080) = max (↑x - 83886080) (-(↑x - 83886080)) -/ omega
  simp [wordSize, h.word ha hr hj, e, sum_range_succ, sdigit, statDigit, halfOf, Nat.mul_add_div, Nat.add_assoc]; /-> ⊢ |↑(table d k (wordAt a r j)) / 17179869184 - 83886080| + |↑(table d k (wordAt a r j)) % 4294967296 - 83886080| = |↑(table d k (wordAt a r j)) % 4294967296 - 83886080| + |↑(table d k (wordAt a r j)) / 17179869184 - 83886080| -/ ring

theorem side_eq (h : IsPart c p n) (ht : t < n) (hr : r < 16) (hi : i = 128 * (p + n) + (16 * t + r)) :
    𝕋 i = ∑ x ∈ range (t + 1), rowPairs 1441151880842444800 𝕋 (p + x) r := by
  induction t using Nat.strong_induction_on generalizing i with | _ t ih =>
  --> ih : ∀ m < t, ∀ {i : ℕ}, m < n → i = 128 * (p + n) + (16 * m + r) → tape d (chainTask c) i = ∑ x ∈ range (m + 1), rowPairs 1441151880842444800 (tape d (chainTask c)) (p + x) r
  obtain ⟨-, _, _, k, z⟩ := h t ht
  --> left✝¹ : n ≤ 16;  left✝ : 1024 ≤ p;  k : headKind (headOf (baseOf c) (p + n + t / 8) 3) = 3
  --> z : headOf (baseOf c) (p + n + t / 8) 3 % 4294967296 = 128 * p + n
  rw [tape_word]
  --> ⊢ word (below (tape d (chainTask c)) i) i (locWord d (locKind (chainTask c))) (locKind (chainTask c)) (baseOf c) = …
  simp (disch := omega) only [word, sides, head_eq, k, z, ↓if_pos, ↓if_neg, show i / 128 = p + n + t / 8 ∧ (128 * p + n) / 128 = p
    ∧ (128 * p + n) % 128 = n ∧ i / 16 - 8 * (p + n) = t ∧ i % 16 = r by omega]
  --> ⊢ (rowPairs 1441151880842444800 (below (tape d (chainTask c)) i) (p + t) r + if t = 0 then 0 else below (tape d (chainTask c)) i (i - 16)) = …
  rw [sum_range_succ_comm]; congr 1
  --> ⊢ … = rowPairs 1441151880842444800 (tape d (chainTask c)) (p + t) r
  · exact sum_eq fun _ _ => sum_eq fun _ _ => by rw [below, wordAt, if_pos (by omega)]
  --> ⊢ (if t = 0 then 0 else …) = ∑ x ∈ range t, …
  · match t with
    --> ih : ∀ m < 0, ∀ {i : ℕ}, m < n → i = 128 * (p + n) + (16 * m + r) → tape d (chainTask c) i = ∑ x ∈ range (m + 1), rowPairs 1441151880842444800 (tape d (chainTask c)) (p + x) r
    --> ht : 0 < n;  hi : i = 128 * (p + n) + (16 * 0 + r)
    --> k : headKind (headOf (baseOf c) (p + n + 0 / 8) 3) = 3
    --> z : headOf (baseOf c) (p + n + 0 / 8) 3 % 4294967296 = 128 * p + n
    --> ⊢ (if 0 = 0 then 0 else …) = ∑ x ∈ range 0, …
    | 0 => rfl
    --> ih : ∀ m < t + 1, …;  ht : t + 1 < n;  hi : i = 128 * (p + n) + (16 * (t + 1) + r)
    --> k : headKind (headOf (baseOf c) (p + n + (t + 1) / 8) 3) = 3
    --> z : headOf (baseOf c) (p + n + (t + 1) / 8) 3 % 4294967296 = 128 * p + n
    --> ⊢ (if t + 1 = 0 then 0 else …) = ∑ x ∈ range (t + 1), …
    | t + 1 => exact (if_pos (by omega) : below 𝕋 i (i - 16) = _).trans (ih t (by omega) (by omega) (by omega))

theorem winograd {u v : ℕ} (hu : u % W34 < 2 ^ 30) (hv : v % W34 < 2 ^ 30) : (pairOf (u + v) : ℤ) = pairOf (3746994890190356480 + u)
    + pairOf (1441151880842444800 + v) - (ZA + ZP) ^ 2 + (↑(u / W34) - ZA) * (↑(v % W32) - ZP) + (↑(u % W32) - ZA) * (↑(v / W34) - ZP) := by
  have e {u v : ℕ} (_ : u % W34 < 2 ^ 30) (_ : v % W34 < 2 ^ 30) : pairOf (u + v) = (u % W32 + v % W32) * (u / W34 + v / W34) :=
    congrArg₂ _ (by omega) (by omega)
  rw [e hu hv, e (by simp) hu, e (by simp) hv]
  --> ⊢ ↑((u % 4294967296 + v % 4294967296) * (u / 17179869184 + v / 17179869184)) = ↑((3746994890190356480 % 4294967296 + u % 4294967296) * (3746994890190356480 / 17179869184 + u / 17179869184)) + ↑((1441151880842444800 % 4294967296 + v % 4294967296) * (1441151880842444800 / 17179869184 + v / 17179869184)) - (83886080 + 218103808) ^ 2 + … + …
  generalize u % W32 = a, u / W34 = b, v % W32 = x, v / W34 = y
  --> a b x y : ℕ
  --> ⊢ ↑((a + x) * (b + y)) = ↑((3746994890190356480 % 4294967296 + a) * (3746994890190356480 / 17179869184 + b)) + ↑((1441151880842444800 % 4294967296 + x) * (1441151880842444800 / 17179869184 + y)) - (83886080 + 218103808) ^ 2 + (↑b - 83886080) * (↑x - 218103808) + (↑a - 83886080) * (↑y - 218103808)
  push_cast; /-> ⊢ (↑a + ↑x) * (↑b + ↑y) = (218103808 + ↑a) * (218103808 + ↑b) + (83886080 + ↑x) * (83886080 + ↑y) - 91197892454252544 + (↑b - 83886080) * (↑x - 218103808) + (↑a - 83886080) * (↑y - 218103808) -/ ring

theorem tile_eq (ok : Ok d c k) (ha : a < tileCount k) (hp : IsLane c p) (hq : q < 256) :
    (eight fun j => pairOf (table d k (wordAt a (q / 16) 7 - j) + 𝕋 (wordAt p (q % 16) 7 - j)) : ℤ) = rowPairs 3746994890190356480 (table d k) a (q / 16)
      + rowPairs 1441151880842444800 𝕋 p (q % 16) - 729583139634020352 + tileDot d c k q a p := by
  have e := sum_eq fun j (hj : j < 8) => winograd ((ok.valid.word ha (r := q / 16) (by omega) hj).1.trans_lt (by simp))
    (digit_eq ok.range hp (r := q % 16) (t := 2 * j) (by omega) (by omega)).1.1
  simp only [sum_range_succ, sum_range_zero, eight, rowPairs, tileDot, sdigit, digit, digitAt, statDigit, halfOf, wordAt] at e ⊢
  simp at e ⊢; linear_combination e

theorem job_is (ok : Ok d c k) (h : GoodJob c k g w) : Is (job (below 𝕋 i) i (locWord d LK) LK g w) (jobVal w (jobDot d c k (i % 256) w)) := by
  obtain ⟨hk, _, hp, _, part, _⟩ := h
  --> hk : slotLocal g = min k 1;  left✝ : jobLeft w + jobLast w < tileCount k
  --> hp : keyPlace (keyOf k (jobLeft w + jobLast w)) = jobLast w;  last✝ : jobLast w ≤ jobFull w
  --> part : IsPart c (jobRight w) (jobFull w + 1);  zero✝ : scale (jobCode w - 1) ≤ 2305843009213693952
  have : jobLast w < 16 := Nat.mod_lt _ (by simp)
  have hq : i % 256 / 16 = i / 16 % 16 ∧ i % 256 % 16 = i % 16 := by omega
  have R : Is (rawDot (below 𝕋 i) i (table d k) k w) (W61 + jobDot d c k (i % 256) w + 𝕋 (128 * (jobRight w + jobFull w + 1) + (16 * jobLast w + i % 16))) := by
    rw [rawDot, loop_eq (by omega)]
    --> ⊢ Is (sideOf (table d k) k (16 * (jobLeft w + jobLast w) + i / 16 % 16) + ∑ t ∈ range (jobLast w + 1), have x := 128 * jobLeft w + (8 * (i / 16 % 16) + 7) + 128 * (t % 16); have y := 128 * jobRight w + (8 * (i % 16) + 7) + 128 * (t % 16); chk (7 ≤ x ∧ 7 ≤ y ∧ y < i) (eight fun j => pairOf (table d k (x - j) + below (tape d (chainTask c)) i (y - j)))) …
    apply (Is.refl.add (.sum fun t _ => .chk fun _ => Is.refl.eq <| .trans ?a
      (tile_eq ok (a := jobLeft w + t) (q := i % 256) (by omega) (part t (by omega)).1 (by omega)))).eq
    case a =>
      --> t : ℕ;  x✝¹ : t < jobLast w + 1
      --> x✝ : 7 ≤ 128 * jobLeft w + (8 * (i / 16 % 16) + 7) + 128 * (t % 16) ∧ 7 ≤ 128 * jobRight w + (8 * (i % 16) + 7) + 128 * (t % 16) ∧ 128 * jobRight w + (8 * (i % 16) + 7) + 128 * (t % 16) < i
      --> ⊢ ↑(eight fun j => pairOf (table d k (… - j) + below (tape d (chainTask c)) i (… - j))) = ↑(eight fun j => pairOf (table d k (wordAt (jobLeft w + t) (i % 256 / 16) 7 - j) + tape d (chainTask c) (wordAt (jobRight w + t) (i % 256 % 16) 7 - j)))
      refine congrArg _ (congrArg _ (funext fun j => ?_))
      --> j : ℕ
      --> ⊢ pairOf (table d k (128 * jobLeft w + (8 * (i / 16 % 16) + 7) + 128 * (t % 16) - j) + below (tape d (chainTask c)) i (128 * jobRight w + (8 * (i % 16) + 7) + 128 * (t % 16) - j)) = pairOf (table d k (wordAt (jobLeft w + t) (i % 256 / 16) 7 - j) + tape d (chainTask c) (wordAt (jobRight w + t) (i % 256 % 16) 7 - j))
      rw [below, if_pos (by omega), wordAt, wordAt]; /-> ⊢ pairOf (… + tape d (chainTask c) …) = pairOf (table d k (128 * (jobLeft w + t) + 8 * (i % 256 / 16) + 7 - j) + tape d (chainTask c) (128 * (jobRight w + t) + 8 * (i % 256 % 16) + 7 - j)) -/ congr 3 <;> omega
    --> ⊢ ↑(sideOf (table d k) k …) + ∑ t ∈ range (jobLast w + 1), (↑(rowPairs 3746994890190356480 (table d k) (jobLeft w + t) (i % 256 / 16)) + ↑(rowPairs 1441151880842444800 (tape d (chainTask c)) (jobRight w + t) (i % 256 % 16)) - 729583139634020352 + tileDot d c k (i % 256) (jobLeft w + t) (jobRight w + t)) = … + …
    have s := (ok.valid _ ‹_› (i / 16 % 16) (by omega)).1
    --> s : 0 < sideOf (table d k) k (16 * (jobLeft w + jobLast w) + i / 16 % 16)
    simp only [sideOf, show ∀ a, (16 * a + i / 16 % 16) / 16 = a ∧ (16 * a + i / 16 % 16) % 16 = i / 16 % 16 by omega, hp] at s ⊢
    --> s : 0 < 2305843009213693952 + 729583139634020352 * (jobLast w + 1) - ∑ x ∈ range (jobLast w + 1), rowPairs 3746994890190356480 (table d k) (jobLeft w + jobLast w - x) (i / 16 % 16)
    --> ⊢ ↑(2305843009213693952 + 729583139634020352 * (jobLast w + 1) - ∑ x ∈ range (jobLast w + 1), rowPairs 3746994890190356480 (table d k) (jobLeft w + jobLast w - x) (i / 16 % 16)) + … = …
    rw [side_eq part (t := jobLast w) (r := i % 16) (i := _ + _) (by omega) (by omega) (by omega), Nat.cast_sub (Nat.lt_of_sub_pos s).le]
    --> ⊢ ↑(2305843009213693952 + …) - ↑(∑ x ∈ range (jobLast w + 1), …) + … = … + ↑(∑ x ∈ range (jobLast w + 1), rowPairs 1441151880842444800 (tape d (chainTask c)) (jobRight w + x) (i % 16))
    rw [← sum_range_reflect (fun t => rowPairs ..), sum_eq (f := fun t => rowPairs ..) fun t _ => by rw [show jobLeft w + jobLast w - (jobLast w + 1 - 1 - t) = jobLeft w + t by omega]]
    --> ⊢ … - ↑(∑ t ∈ range (jobLast w + 1), rowPairs 3746994890190356480 (table d k) (jobLeft w + t) (i / 16 % 16)) + … = …
    simp [hq, sum_add_distrib, jobDot]; ring
  have e : (if slotLocal g = 0 then rawDot (below 𝕋 i) i stat 0 w else rawDot (below 𝕋 i) i (locWord d LK) LK w) = rawDot (below 𝕋 i) i (table d k) k w := by
    by_cases z : k = 0; /-> z : k = 0 -/ · simp [table, hk, z]
    --> z : ¬k = 0
    simp [table, hk, ← ok.kind.resolve_left z, z]
  simp only [job, e, jobVal, jobUp, jobDown]
  generalize rawDot _ i (table d k) k w = s at R
  --> s : ℕ
  --> R : Is s (2305843009213693952 + jobDot d c k (i % 256) w + ↑(tape d (chainTask c) (128 * (jobRight w + jobFull w + 1) + (16 * jobLast w + i % 16))))
  --> ⊢ (long)
  split; /-> h✝ : w = 0  ⊢ Is 0 0 -/ · exact .refl
  --> h✝ : ¬w = 0  ⊢ (long)
  refine .chk fun l => .chk fun h _ => ?_
  --> l : 128 * (jobRight w + jobFull w + 1) + (16 * jobLast w + i % 16) < i
  --> h : scale (jobCode w - 1) + below (tape d (chainTask c)) i (128 * (jobRight w + jobFull w + 1) + (16 * jobLast w + i % 16)) ≤ s ∧ s ≤ 18446744073709551615
  --> x✝ : (if w < 9223372036854775808 then (s - (scale (jobCode w - 1) + below (tape d (chainTask c)) i (128 * (jobRight w + jobFull w + 1) + (16 * jobLast w + i % 16)))) / scale (jobCode w) else (s - (scale (jobCode w - 1) + below (tape d (chainTask c)) i (128 * (jobRight w + jobFull w + 1) + (16 * jobLast w + i % 16)))) * scale (jobCode w)) ≤ 18446744073709551615
  --> ⊢ (long)
  rw [below, if_pos l] at h ⊢
  --> h : scale (jobCode w - 1) + tape d (chainTask c) … ≤ s ∧ s ≤ 18446744073709551615  ⊢ (long)
  have := R h.2
  --> this : ↑s = 2305843009213693952 + jobDot d c k (i % 256) w + ↑(tape d (chainTask c) (128 * (jobRight w + jobFull w + 1) + (16 * jobLast w + i % 16)))
  --> ⊢ (long)
  split <;> push_cast [mul_one, Int.ediv_one] <;> congr 1 <;> omega

theorem jobs_is (ok : Ok d c k) (h : GoodPiece c k g) : Is (jobs (below 𝕋 i) i (locWord d LK) LK g) (pieceZero g + pieceVal d c k (i % 256) g) := by
  rw [jobs, loop_eq (n := slotCount g) (Nat.mod_lt _ (by simp)).le]
  --> ⊢ Is (∑ t ∈ range (slotCount g), job (below (tape d (chainTask c)) i) i (locWord d (locKind (chainTask c))) (locKind (chainTask c)) g (slotOf g t) + if 9223372036854775808 ≤ g ∧ i / 16 % 16 = i % 16 then 1 else 0) …
  refine ((Is.sum (g := fun t => jobVal (slotOf g t) (jobDot d c k (i % 256) (slotOf g t))) fun t ht => ?_).add .refl).eq ?_
  --> t : ℕ;  ht : t < slotCount g
  --> ⊢ Is (job (below (tape d (chainTask c)) i) i (locWord d (locKind (chainTask c))) (locKind (chainTask c)) g (slotOf g t)) (jobVal (slotOf g t) (jobDot d c k (i % 256) (slotOf g t)))
  · by_cases z : slotOf g t = 0
    --> z : slotOf g t = 0
    exacts [by simp [z, Is, job, jobVal], job_is ok (h t ht z)]
  --> ⊢ ∑ t ∈ range (slotCount g), jobVal (slotOf g t) (jobDot d c k (i % 256) (slotOf g t)) + ↑(if … then 1 else 0) = ↑(pieceZero g) + pieceVal d c k (i % 256) g
  · have e (w) : jobZero w = jobVal w 0 := by simp [jobZero, jobVal]
    simp [pieceZero, pieceVal, e, show i % 256 / 16 = i / 16 % 16 by omega]; /-> ⊢ (… + if … then 1 else 0) = ∑ x ∈ range (slotCount g), jobVal (slotOf g x) 0 + (∑ t ∈ range (slotCount g), jobVal (slotOf g t) (jobDot d c k (i % 256) (slotOf g t)) - ∑ x ∈ range (slotCount g), jobVal (slotOf g x) 0 + if 9223372036854775808 ≤ g ∧ i / 16 % 16 = i % 16 then 1 else 0) -/ ring

theorem piece_eq {x z m s : ℕ} (h : piece x z m s ≤ MAX) :
    ∃ y < 2 * m, piece x z m s = y % s + W32 * (y / s) ∧ ∀ v, Is x (z + v) → v = y - m :=
  have ⟨a, b⟩ := of_chk h; ⟨_, by omega, b, fun v e => by have := e a.2.2; /-> this : ↑x = ↑z + v  ⊢ v = ↑(x + m - z) - ↑m -/ omega⟩

theorem twoPow_add (a b) : twoPow (a + b) = twoPow a * 2 ^ b := by rw [twoPow, twoPow, pow_add, mul_div_right_comm]

theorem field_eq (ok : Ok d c k) (h : wideOk (baseOf c) (2 * w) = 1) (hl : 2 * w + 2 ≤ LEN) (hq : q < 256) (hf : f = 2 * w ∨ f = 2 * w + 1) :
    |fieldVal d c q f| ≤ BD f ∧ (GoodPiece c k (HD f 2) →
      unit c f * fieldVal d c q f + (carry d c q (f + 1) - carry d c q f) = unit c f * pieceVal d c k q (HD f 2)) := by
  obtain ⟨_, h, m⟩ := flag.1 h
  --> left✝ : 1024 ≤ 2 * w
  --> h : ∀ t < 2, headKind (headOf (baseOf c) (2 * w + t) 3) = 1 ∧ headMode (headOf (baseOf c) (2 * w + t) 3) = headMode (headOf (baseOf c) (2 * w) 3) ∧ pieceZero (headOf (baseOf c) (2 * w + t) 2) = headOf (baseOf c) (2 * w + t) 1
  have h0 := h 0 (by omega); have h1 := h 1 (by omega); clear h
  --> h : wideOk (baseOf c) (2 * w) = 1
  --> h0 : headKind (headOf (baseOf c) (2 * w + 0) 3) = 1 ∧ headMode (headOf (baseOf c) (2 * w + 0) 3) = headMode (headOf (baseOf c) (2 * w) 3) ∧ pieceZero (headOf (baseOf c) (2 * w + 0) 2) = headOf (baseOf c) (2 * w + 0) 1
  --> h1 : headKind (headOf (baseOf c) (2 * w + 1) 3) = 1 ∧ headMode (headOf (baseOf c) (2 * w + 1) 3) = headMode (headOf (baseOf c) (2 * w) 3) ∧ pieceZero (headOf (baseOf c) (2 * w + 1) 2) = headOf (baseOf c) (2 * w + 1) 1
  have hb (f) : BD f < 2 ^ 31 := Nat.mod_lt _ (by simp)
  have := hb (2 * w)
  --> this : boundOf (baseOf c) (2 * w) < 2 ^ 31
  obtain ⟨i, hi⟩ : ∃ i, 256 * w + q = i := ⟨_, rfl⟩
  have le := ok.range i (by omega)
  --> le : tape d (chainTask c) i ≤ 18446744073709551615
  have e := @tape_word d c i
  --> e : tape d (chainTask c) i = word (below (tape d (chainTask c)) i) i (locWord d (locKind (chainTask c))) (locKind (chainTask c)) (baseOf c)
  have J (g) := @jobs_is d c k g i ok
  --> J : ∀ (g : ℕ), GoodPiece c k g → Is (jobs (below (tape d (chainTask c)) i) i (locWord d (locKind (chainTask c))) (locKind (chainTask c)) g) (↑(pieceZero g) + pieceVal d c k (i % 256) g)
  have I : i / 256 = w ∧ i % 256 = q ∧ ¬i < 131072 := by omega
  rw [Nat.add_zero] at h0
  --> h0 : headKind (headOf (baseOf c) (2 * w) 3) = 1 ∧ … = headMode (headOf (baseOf c) (2 * w) 3) ∧ pieceZero (headOf (baseOf c) (2 * w) 2) = headOf (baseOf c) (2 * w) 1
  have K : headKind (HD (i / 128) 3) = 1 ∧ headMode (HD (i / 128) 3) = headMode (HD (2 * w) 3) := by
    obtain e | e : i / 128 = 2 * w ∨ i / 128 = 2 * w + 1 := by omega
    all_goals rw [e]; omega
  have H (t j) (_ : j ≤ 3) : head (4 * (baseOf c + t) + 3 - j) = HD t (3 - j) := (congrArg head (by omega)).trans head_eq
  simp (disch := omega) only [word, wide, I, head_eq, K, if_true, if_false, Nat.add_assoc (baseOf c), ↓H, chk, Nat.le_add_left, ← boundOf.eq_1, Nat.reduceSub] at e J
  --> e : tape d (chainTask c) i = small (headMode (headOf (baseOf c) (2 * w) 3)) fun t => piece (jobs (below (tape d (chainTask c)) i) i (locWord d (locKind (chainTask c))) (locKind (chainTask c)) (headOf (baseOf c) (2 * w + t) 2)) (headOf (baseOf c) (2 * w + t) 1) (headOf (baseOf c) (2 * w + t) 0) (if t = 0 then 2 * boundOf (baseOf c) (2 * w + t) else 1)
  --> J : ∀ (g : ℕ), GoodPiece c k g → Is … (↑(pieceZero g) + pieceVal d c k q g)
  have C : carry d c q (2 * w) = 0 ∧ carry d c q (2 * w + 1 + 1) = 0 := by simp [carry, isSplit, Nat.add_assoc]
  have V : fieldVal d c q (2 * w) = ↑(𝕋 i % W32) - BD (2 * w) ∧ fieldVal d c q (2 * w + 1) = ↑(𝕋 i / W32) - BD (2 * w + 1) := by
    simp [fieldVal, fieldOf, hi, Nat.mul_add_div]
  generalize jobs _ _ _ _ = x at e J
  --> x : ℕ → ℕ
  --> e : tape d (chainTask c) i = small … fun t => piece (x (headOf (baseOf c) (2 * w + t) 2)) (headOf (baseOf c) (2 * w + t) 1) (headOf (baseOf c) (2 * w + t) 0) …
  --> J : ∀ (g : ℕ), GoodPiece c k g → Is (x g) (↑(pieceZero g) + pieceVal d c k q g)
  generalize 𝕋 i = v at e le V
  --> v : ℕ
  --> e : v = small (headMode (headOf (baseOf c) (2 * w) 3)) fun t => piece (x (headOf (baseOf c) (2 * w + t) 2)) (headOf (baseOf c) (2 * w + t) 1) (headOf (baseOf c) (2 * w + t) 0) (if t = 0 then 2 * boundOf (baseOf c) (2 * w + t) else 1)
  --> le : v ≤ 18446744073709551615
  --> V : fieldVal d c q (2 * w) = ↑(v % 4294967296) - ↑(boundOf (baseOf c) (2 * w)) ∧ fieldVal d c q (2 * w + 1) = ↑(v / 4294967296) - ↑(boundOf (baseOf c) (2 * w + 1))
  clear H K I hi
  rw [abs_le]
  --> ⊢ (-↑(boundOf (baseOf c) f) ≤ fieldVal d c q f ∧ fieldVal d c q f ≤ ↑(boundOf (baseOf c) f)) ∧ …
  obtain m | m := m <;> simp [small, m, sum_range_succ, ← h0.2.2, ← h1.2.2] at e <;> subst e <;>
    obtain ⟨y, _, e, Y⟩ := piece_eq (le_trans (by first | exact Nat.le_add_right .. | rfl) le) <;> rw [e] at V le <;> clear e
  --> m : headMode (headOf (baseOf c) (2 * w) 3) = 2 ∧ headOf (baseOf c) (2 * w) 0 = boundOf (baseOf c) (2 * w) ∧ headOf (baseOf c) (2 * w + 1) 0 = boundOf (baseOf c) (2 * w + 1)
  --> y : ℕ
  --> le : y % (2 * boundOf (baseOf c) (2 * w)) + 4294967296 * (y / (2 * boundOf (baseOf c) (2 * w))) + piece (x (headOf (baseOf c) (2 * w + 1) 2)) (pieceZero (headOf (baseOf c) (2 * w + 1) 2)) (boundOf (baseOf c) (2 * w + 1)) 1 ≤ 18446744073709551615
  --> left✝ : y < 2 * boundOf (baseOf c) (2 * w)
  --> Y : ∀ (v : ℤ), Is (x (headOf (baseOf c) (2 * w) 2)) (↑(pieceZero (headOf (baseOf c) (2 * w) 2)) + v) → v = ↑y - ↑(boundOf (baseOf c) (2 * w))
  · obtain ⟨z, _, e, Z⟩ := piece_eq ((Nat.le_add_left ..).trans le)
    --> z : ℕ;  left✝ : z < 2 * boundOf (baseOf c) (2 * w + 1)
    --> e : piece (x (headOf (baseOf c) (2 * w + 1) 2)) (pieceZero (headOf (baseOf c) (2 * w + 1) 2)) (boundOf (baseOf c) (2 * w + 1)) 1 = z % 1 + 4294967296 * (z / 1)
    --> Z : ∀ (v : ℤ), Is (x (headOf (baseOf c) (2 * w + 1) 2)) (↑(pieceZero (headOf (baseOf c) (2 * w + 1) 2)) + v) → v = ↑z - ↑(boundOf (baseOf c) (2 * w + 1))
    rw [e, Nat.mod_eq_of_lt ‹y < _›, Nat.div_eq_of_lt ‹y < _›] at V
    --> V : fieldVal d c q (2 * w) = ↑((y + 4294967296 * 0 + (z % 1 + 4294967296 * (z / 1))) % 4294967296) - ↑(boundOf (baseOf c) (2 * w)) ∧ fieldVal d c q (2 * w + 1) = ↑((y + 4294967296 * 0 + (z % 1 + 4294967296 * (z / 1))) / 4294967296) - ↑(boundOf (baseOf c) (2 * w + 1))
    have D : carry d c q (2 * w + 1) = 0 := by simp [carry, isSplit, h1, m]
    obtain rfl | rfl := hf <;> refine ⟨by omega, fun g => ?_⟩ <;> simp only [C, D, sub_self, add_zero] <;> congr 2
    --> g : GoodPiece c k (headOf (baseOf c) (2 * w) 2)
    --> ⊢ fieldVal d c q (2 * w) = pieceVal d c k q (headOf (baseOf c) (2 * w) 2)
    exacts [by have := Y _ (J _ g); omega, by have := Z _ (J _ g); /-> g : GoodPiece c k (headOf (baseOf c) (2 * w + 1) 2);  this : pieceVal d c k q (headOf (baseOf c) (2 * w + 1) 2) = ↑z - ↑(boundOf (baseOf c) (2 * w + 1))  ⊢ fieldVal d c q (2 * w + 1) = pieceVal d c k q (headOf (baseOf c) (2 * w + 1) 2) -/ omega]
  --> m : headMode (headOf (baseOf c) (2 * w) 3) = 1 ∧ headOf (baseOf c) (2 * w) 0 = boundOf (baseOf c) (2 * w) * (2 * boundOf (baseOf c) (2 * w + 1) + 1) ∧ headOf (baseOf c) (2 * w + 1) 2 = 0 ∧ (boundOf (baseOf c) (2 * w + 1) = 0 ∨ 2 * boundOf (baseOf c) (2 * w) = pow2 (fieldExp (baseOf c) (2 * w + 1) - fieldExp (baseOf c) (2 * w)))
  --> y : ℕ
  --> le : y % (2 * boundOf (baseOf c) (2 * w)) + 4294967296 * (y / (2 * boundOf (baseOf c) (2 * w))) ≤ 18446744073709551615
  --> V : fieldVal d c q (2 * w) = ↑((y % (2 * boundOf (baseOf c) (2 * w)) + 4294967296 * (y / (2 * boundOf (baseOf c) (2 * w)))) % 4294967296) - ↑(boundOf (baseOf c) (2 * w)) ∧ fieldVal d c q (2 * w + 1) = ↑((y % (2 * boundOf (baseOf c) (2 * w)) + 4294967296 * (y / (2 * boundOf (baseOf c) (2 * w)))) / 4294967296) - ↑(boundOf (baseOf c) (2 * w + 1))
  --> left✝ : y < 2 * (boundOf (baseOf c) (2 * w) * (2 * boundOf (baseOf c) (2 * w + 1) + 1))
  --> Y : ∀ (v : ℤ), Is (x (headOf (baseOf c) (2 * w) 2)) (↑(pieceZero (headOf (baseOf c) (2 * w) 2)) + v) → v = ↑y - ↑(boundOf (baseOf c) (2 * w) * (2 * boundOf (baseOf c) (2 * w + 1) + 1))
  · obtain ⟨m, -, z, s⟩ := m
    --> m : headMode (headOf (baseOf c) (2 * w) 3) = 1;  z : headOf (baseOf c) (2 * w + 1) 2 = 0
    --> s : boundOf (baseOf c) (2 * w + 1) = 0 ∨ 2 * boundOf (baseOf c) (2 * w) = pow2 (fieldExp (baseOf c) (2 * w + 1) - fieldExp (baseOf c) (2 * w))
    have D : carry d c q (2 * w + 1) = _ := if_neg (by simp [isSplit, h1, m])
    --> D : carry d c q (2 * w + 1) = unit c (2 * w + 1) * ↑(fieldVal d c q (2 * w + 1))
    have : y % (2 * BD (2 * w)) < 2 * BD (2 * w) := Nat.mod_lt _ (by nlinarith only [‹y < _›])
    have : y / (2 * BD (2 * w)) < 2 * BD (2 * w + 1) + 1 := Nat.div_lt_of_lt_mul (by rwa [mul_assoc])
    rw [← Nat.mod_add_div y (2 * BD (2 * w))] at Y
    --> Y : ∀ (v : ℤ), … → v = ↑(y % (2 * boundOf (baseOf c) (2 * w)) + 2 * boundOf (baseOf c) (2 * w) * (y / (2 * boundOf (baseOf c) (2 * w)))) - …
    generalize y % _ = a, y / _ = b at *
    --> a b : ℕ;  le : a + 4294967296 * b ≤ 18446744073709551615
    --> V : fieldVal d c q (2 * w) = ↑((a + 4294967296 * b) % 4294967296) - ↑(boundOf (baseOf c) (2 * w)) ∧ fieldVal d c q (2 * w + 1) = ↑((a + 4294967296 * b) / 4294967296) - ↑(boundOf (baseOf c) (2 * w + 1))
    --> Y : ∀ (v : ℤ), … → v = ↑(a + 2 * boundOf (baseOf c) (2 * w) * b) - …
    --> this✝ : a < 2 * boundOf (baseOf c) (2 * w);  this : b < 2 * boundOf (baseOf c) (2 * w + 1) + 1
    replace V : fieldVal d c q (2 * w) = a - BD (2 * w) ∧ fieldVal d c q (2 * w + 1) = b - BD (2 * w + 1) := by omega
    obtain rfl | rfl := hf <;> refine ⟨by omega, fun g => ?_⟩
    --> g : GoodPiece c k (headOf (baseOf c) (2 * w) 2)
    --> ⊢ unit c (2 * w) * ↑(fieldVal d c q (2 * w)) + (carry d c q (2 * w + 1) - carry d c q (2 * w)) = unit c (2 * w) * ↑(pieceVal d c k q (headOf (baseOf c) (2 * w) 2))
    · simp only [C, D, Y _ (J _ g), V]; push_cast
      --> ⊢ unit c (2 * w) * (↑a - ↑(boundOf (baseOf c) (2 * w))) + (unit c (2 * w + 1) * (↑b - ↑(boundOf (baseOf c) (2 * w + 1))) - 0) = unit c (2 * w) * (↑a + 2 * ↑(boundOf (baseOf c) (2 * w)) * ↑b - ↑(boundOf (baseOf c) (2 * w)) * (2 * ↑(boundOf (baseOf c) (2 * w + 1)) + 1))
      obtain s | s := s
      --> s : boundOf (baseOf c) (2 * w + 1) = 0
      · simp [s, show b = 0 by omega]
      --> s : 2 * boundOf (baseOf c) (2 * w) = pow2 (fieldExp (baseOf c) (2 * w + 1) - fieldExp (baseOf c) (2 * w))
      · obtain ⟨n, e⟩ := Nat.exists_eq_add_of_le (Nat.lt_of_sub_ne_zero fun e => by rw [e, pow2] at s; omega : fieldExp (baseOf c) (2 * w) < fieldExp (baseOf c) (2 * w + 1)).le
        --> n : ℕ;  e : fieldExp (baseOf c) (2 * w + 1) = fieldExp (baseOf c) (2 * w) + n
        rw [e, Nat.add_sub_cancel_left, pow2] at s; rify at s
        --> s : 2 * ↑(boundOf (baseOf c) (2 * w)) = 2 ^ n
        simp only [unit, e, twoPow_add, ← s]; /-> ⊢ twoPow (fieldExp (baseOf c) (2 * w)) * … + (twoPow (fieldExp (baseOf c) (2 * w)) * (2 * ↑(boundOf (baseOf c) (2 * w))) * … - 0) = twoPow (fieldExp (baseOf c) (2 * w)) * … -/ ring
    --> g : GoodPiece c k (headOf (baseOf c) (2 * w + 1) 2)
    --> ⊢ unit c (2 * w + 1) * ↑(fieldVal d c q (2 * w + 1)) + (carry d c q (2 * w + 1 + 1) - carry d c q (2 * w + 1)) = unit c (2 * w + 1) * ↑(pieceVal d c k q (headOf (baseOf c) (2 * w + 1) 2))
    · simp [C, D, z, pieceVal, slotCount]

end
end Tape
end

section -- Tape.Number
/-! `errNum` bounds the error of a number: the omitted products, the floors, and the diagonal. -/
namespace Tape
open Finset Numerics Chance
noncomputable section

def Near (x y e : ℝ) : Prop := |x - y| ≤ e

namespace Near
variable {x y z w e e' : ℝ} {n : ℕ} {f g b : ℕ → ℝ} (h : Near x y e)

theorem sum (h : ∀ t < n, Near (f t) (g t) (b t)) : Near (∑ t ∈ range n, f t) (∑ t ∈ range n, g t) (∑ t ∈ range n, b t) := by
  grw [Near, ← sum_sub_distrib, abs_sum_le_sum_abs]; /-> ⊢ ∑ i ∈ range n, |f i - g i| ≤ ∑ t ∈ range n, b t -/ exact sum_le_sum (by simpa)

include h

theorem trans (k : Near y z e') : Near x z (e + e') := (abs_sub_le ..).trans (add_le_add h k)

theorem symm : Near y x e := by rwa [Near, abs_sub_comm]

theorem add (k : Near z w e') : Near (x + z) (y + w) (e + e') := by grw [Near, add_sub_add_comm, abs_add_le]; /-> ⊢ |x - y| + |z - w| ≤ e + e' -/ exact add_le_add h k

theorem mul (z) : Near (z * x) (z * y) (|z| * e) := by rw [Near, ← mul_sub, abs_mul]; gcongr; /-> ⊢ |x - y| ≤ e -/ exact h

theorem scale (k : 0 < z) : Near (z * x) (z * y) (z * e) := by simpa [abs_of_pos k] using h.mul z

theorem mono (k : e ≤ e') : Near x y e' := le_trans h k

theorem of (k : z - w = x - y) (l : e = e') : Near z w e' := by rwa [Near, k, ← l]

end Near

theorem twoPow_pos (e) : 0 < twoPow e := div_pos (pow_pos two_pos _) (pow_pos two_pos _)

theorem twoPow_eq (e) : twoPow e = 2 ^ (e - 1024 : ℤ) := by rw [zpow_sub₀ two_ne_zero]; /-> ⊢ twoPow e = 2 ^ ↑e / 2 ^ 1024 -/ rfl

theorem twoPow_mul {a b e} (h : a + b = 1024 + e) : twoPow a * twoPow b = twoPow e := by
  simp only [twoPow_eq, ← zpow_add₀ (two_ne_zero' ℝ)]; congr 1; /-> ⊢ ↑a - 1024 + (↑b - 1024) = ↑e - 1024 -/ omega

theorem scaleUp_le (x e u : ℕ) : twoPow e * x ≤ twoPow u * scaleUp x e u := by
  unfold scaleUp pow2
  --> ⊢ twoPow e * ↑x ≤ twoPow u * ↑(if x = 0 then 0 else if u ≤ e then x * 2 ^ (e - u) else x / 2 ^ min (u - e) 63 + 1)
  split_ifs with z h; /-> z : x = 0  ⊢ twoPow e * ↑x ≤ twoPow u * ↑0 -/ · simp [z]
  --> z : ¬x = 0;  h : u ≤ e  ⊢ twoPow e * ↑x ≤ twoPow u * ↑(x * 2 ^ (e - u))
  · obtain ⟨n, rfl⟩ := Nat.exists_eq_add_of_le h; simp [twoPow_add]; /-> n : ℕ;  h : u ≤ u + n  ⊢ twoPow u * 2 ^ n * ↑x ≤ twoPow u * (↑x * 2 ^ n) -/ linarith
  --> z : ¬x = 0;  h : ¬u ≤ e  ⊢ twoPow e * ↑x ≤ twoPow u * ↑(x / 2 ^ min (u - e) 63 + 1)
  · obtain ⟨n, rfl⟩ := Nat.exists_eq_add_of_le (le_of_not_ge h)
    --> n : ℕ;  h : ¬e + n ≤ e  ⊢ twoPow e * ↑x ≤ twoPow (e + n) * ↑(x / 2 ^ min (e + n - e) 63 + 1)
    rw [twoPow_add, mul_assoc, Nat.add_sub_cancel_left, mul_le_mul_iff_right₀ (twoPow_pos e)]
    --> ⊢ ↑x ≤ 2 ^ n * ↑(x / 2 ^ min n 63 + 1)
    exact_mod_cast (Nat.lt_mul_div_succ x (Nat.two_pow_pos _)).le.trans (Nat.mul_le_mul_right _ (Nat.pow_le_pow_right two_pos (min_le_left n 63)))

theorem scaleUp_le₂ {a b e u} (x : ℕ) (h : a + b = e) : twoPow a * twoPow b * x ≤ twoPow u * scaleUp x e (1024 + u) := by
  grw [← twoPow_mul (zero_add (1024 + u)), mul_assoc (twoPow 0), ← mul_le_mul_of_nonneg_left (scaleUp_le ..) (twoPow_pos 0).le, ← h, twoPow_add,
    ← zero_add b, twoPow_add]
  --> ⊢ twoPow a * (twoPow 0 * 2 ^ b) * ↑x ≤ twoPow 0 * (twoPow a * 2 ^ (0 + b) * ↑x)
  apply le_of_eq; /-> ⊢ twoPow a * (twoPow 0 * 2 ^ b) * ↑x = twoPow 0 * (twoPow a * 2 ^ (0 + b) * ↑x) -/ ring

variable (d : Draw) (c k q size N u v : ℕ)

def segDot : ℝ := ∑ T ∈ range N, ∑ t ∈ range 16, statVec (table d k) u (q / 16) T t * tapeVec d (chainTask c) v (q % 16) T t

/-- The exact value of entry `q` of a number. -/
def number (s I V n : ℕ) : ℝ := ∑ g ∈ range (segCount c s), segDot d c (kindOf c s) q (colHalf c (s - 1)) (leftVec c s I (n + g)) (rightVec c s I V n g)
  + if q / 16 = q % 16 then if I = V then diagOf c s I else 0 else 0

def partDot (i l p m : ℕ) : ℝ := ∑ t ∈ range m, tileDot d c k q (statAt u i + size * p + t) (vecTile v l (size * p) + t)

def GoodStat : Prop := ∀ l < statLimbs u, ∀ t < statLen u l, statAt u l + t < tileCount k ∧ keyPlace (keyOf k (statAt u l + t)) = t % size

def GoodVec : Prop := 0 < size ∧ ∀ l < vecLimbs v, vecLen v l ≤ N ∧ ∀ p, IsPart c (vecTile v l (size * p)) (min (vecLen v l - size * p) size) ∧
  ∀ t < min (vecLen v l - size * p) size, vecTile v l (size * p + t) = vecTile v l (size * p) + t ∧ BD (vecTile v l (size * p) + t) ≤ vecBound v l

variable {d c k q size N u v} {i l m n p s w I V : ℕ}

theorem goodVec (h : vecOk c s v = 1) (hs : stopOf (chainTask c) (s / 2) ≤ LEN) : GoodVec c (partOf c (s + 1)) (colHalf c s) v := by
  simp only [vecOk, flag] at h
  generalize partOf c (s + 1) = size at h
  --> size : ℕ  ⊢ GoodVec c size (colHalf c s) v
  obtain ⟨z, _, h⟩ := h
  --> z : 0 < size;  left✝ : size ≤ 16
  refine ⟨z, fun l hl => (h l hl).imp_right fun ⟨_, h⟩ p => ⟨?_, ?_⟩⟩ <;> intro t ht <;> specialize h (size * p + t) (by omega) <;>
    simp only [Nat.mul_add_div z, Nat.mul_add_mod, Nat.mod_eq_of_lt, Nat.div_eq_of_lt, show t < size by omega, Nat.add_zero, IsLane] at h ⊢ <;>
    have e := h.2.1 <;> rw [e] at h <;> omega

theorem segDot_eq (h : GoodVec c size N v) : segDot d c k q N u v = ∑ i ∈ range (statLimbs u), ∑ l ∈ range (vecLimbs v),
    twoPow (statExp u + 27 * i) * twoPow (vecExp v + 27 * l) * ∑ p ∈ range (min (statLen u i) (vecLen v l) / size + 1),
      partDot d c k q size u v i l p (min (min (statLen u i) (vecLen v l) - size * p) size) := by
  simp only [segDot, statVec, tapeVec, sum_mul_sum, sum_comm (s := range N)]; simp only [sum_comm (s := range 16)]
  --> ⊢ (∑ x ∈ range (statLimbs u), ∑ x_1 ∈ range (vecLimbs v), ∑ y ∈ range N, ∑ x_2 ∈ range 16, (if y < statLen u x then twoPow (statExp u + 27 * x) * (↑(statDigit (table d k) (statAt u x + y) (q / 16) x_2) - 83886080) else 0) * if y < vecLen v x_1 then twoPow (vecExp v + 27 * x_1) * (↑(digitAt d (chainTask c) (vecTile v x_1 y) (q % 16) x_2) - 218103808) else 0) = …
  refine sum_eq fun i _ => sum_eq fun l hl => ?_
  --> i : ℕ;  x✝ : i < statLimbs u;  l : ℕ;  hl : l < vecLimbs v
  --> ⊢ (∑ y ∈ range N, ∑ x ∈ range 16, (if y < statLen u i then twoPow (statExp u + 27 * i) * (↑(statDigit (table d k) (statAt u i + y) (q / 16) x) - 83886080) else 0) * if y < vecLen v l then twoPow (vecExp v + 27 * l) * (↑(digitAt d (chainTask c) (vecTile v l y) (q % 16) x) - 218103808) else 0) = …
  obtain ⟨_, e⟩ := h.2 l hl
  --> left✝ : vecLen v l ≤ N
  --> e : ∀ (p : ℕ), IsPart c (vecTile v l (size * p)) (min (vecLen v l - size * p) size) ∧ ∀ t < min (vecLen v l - size * p) size, vecTile v l (size * p + t) = vecTile v l (size * p) + t ∧ boundOf (baseOf c) (vecTile v l (size * p) + t) ≤ vecBound v l
  trans twoPow (statExp u + 27 * i) * twoPow (vecExp v + 27 * l) *
    ∑ T ∈ range (min (statLen u i) (vecLen v l)), (tileDot d c k q (statAt u i + T) (vecTile v l T) : ℝ)
  --> ⊢ … = … * ∑ T ∈ range (min (statLen u i) (vecLen v l)), ↑(tileDot d c k q (statAt u i + T) (vecTile v l T))
  · rw [mul_sum]; refine sum_cut (by omega) fun T _ => ?_
    --> T : ℕ;  x✝ : T < N
    --> ⊢ (∑ x ∈ range 16, (if T < statLen u i then twoPow (statExp u + 27 * i) * (↑(statDigit (table d k) (statAt u i + T) (q / 16) x) - 83886080) else 0) * if T < vecLen v l then twoPow (vecExp v + 27 * l) * (↑(digitAt d (chainTask c) (vecTile v l T) (q % 16) x) - 218103808) else 0) = if T < min (statLen u i) (vecLen v l) then … * … else 0
    simp only [ite_zero_mul_ite_zero]; /-> ⊢ (∑ x ∈ range 16, if T < statLen u i ∧ T < vecLen v l then … * (twoPow (vecExp v + 27 * l) * …) else 0) = … -/ simp [tileDot, sdigit, digit, mul_sum, mul_mul_mul_comm]
  --> ⊢ … * ∑ T ∈ range (min (statLen u i) (vecLen v l)), ↑(tileDot d c k q (statAt u i + T) (vecTile v l T)) = twoPow (statExp u + 27 * i) * twoPow (vecExp v + 27 * l) * …
  · rw [← sum_cut (Nat.lt_mul_div_succ _ h.1).le fun _ _ => rfl, sum_blocks]
    --> ⊢ (… * ∑ j ∈ …, ∑ k_1 ∈ range size, if size * j + k_1 < min (statLen u i) (vecLen v l) then ↑(tileDot d c k q (statAt u i + (size * j + k_1)) (vecTile v l (size * j + k_1))) else 0) = twoPow (statExp u + 27 * i) * twoPow (vecExp v + 27 * l) * ∑ p ∈ range (min (statLen u i) (vecLen v l) / size + 1), …
    exact congrArg _ <| sum_eq fun p _ => sum_cut (by omega) fun t _ => if_ctx_congr (by omega) (fun _ => by rw [((e p).2 t (by omega)).1, add_assoc]) fun _ => rfl

theorem part_near (ok : Ok d c k) (hu : GoodStat k size u) (hv : GoodVec c size N v) (hq : q < 256) (hi : i < statLimbs u) (hl : l < vecLimbs v)
    (hm : m ≤ n) (hn : n ≤ min (min (statLen u i) (vecLen v l) - size * p) size) :
    Near (partDot d c k q size u v i l p n) (partDot d c k q size u v i l p m) (vecBound v l * tailSum k (statAt u i + size * p) m n) := by
  apply Near.mono (e := vecBound v l * (sumTo k (statAt u i + size * p + n) - sumTo k (statAt u i + size * p + m)))
  --> ⊢ Near (partDot d c k q size u v i l p n) (partDot d c k q size u v i l p m) (↑(vecBound v l) * (↑(sumTo k (statAt u i + size * p + n)) - ↑(sumTo k (statAt u i + size * p + m))))
  · induction n, hm using Nat.le_induction with
    --> hn : m ≤ min (min (statLen u i) (vecLen v l) - size * p) size
    --> ⊢ Near (partDot d c k q size u v i l p m) (partDot d c k q size u v i l p m) (↑(vecBound v l) * (… - ↑(sumTo k (statAt u i + size * p + m))))
    | base => simp [Near]
    | succ n _ ih =>
      --> ih : n ≤ min (min (statLen u i) (vecLen v l) - size * p) size → Near (partDot d c k q size u v i l p n) (partDot d c k q size u v i l p m) (↑(vecBound v l) * (↑(sumTo k (statAt u i + size * p + n)) - ↑(sumTo k (statAt u i + size * p + m))))
      --> hn : n + 1 ≤ min (min (statLen u i) (vecLen v l) - size * p) size
      --> ⊢ Near (partDot d c k q size u v i l p (n + 1)) (partDot d c k q size u v i l p m) (↑(vecBound v l) * (↑(sumTo k (statAt u i + size * p + (n + 1))) - …))
      obtain ⟨a, b⟩ := (hv.2 l hl).2 p
      --> a : IsPart c (vecTile v l (size * p)) (min (vecLen v l - size * p) size)
      --> b : ∀ t < min (vecLen v l - size * p) size, vecTile v l (size * p + t) = vecTile v l (size * p) + t ∧ boundOf (baseOf c) (vecTile v l (size * p) + t) ≤ vecBound v l
      have := (hu i hi (size * p + n) (by omega)).1
      --> this : statAt u i + (size * p + n) < tileCount k
      have : |tileDot d c k q (statAt u i + size * p + n) (vecTile v l (size * p) + n)|
          ≤ (sumTo k (statAt u i + size * p + n + 1) - sumTo k (statAt u i + size * p + n)) * vecBound v l := by
        grw [← ok.valid.sum (r := q / 16) (by omega) (by omega), tileDot, abs_sum_le_sum_abs, sum_mul, ← (b n (by omega)).2]
        --> ⊢ ∑ i_1 ∈ range 16, |sdigit d k (statAt u i + size * p + n) (q / 16) i_1 * digit d c (vecTile v l (size * p) + n) (q % 16) i_1| ≤ ∑ i_1 ∈ range 16, |sdigit d k (statAt u i + size * p + n) (q / 16) i_1| * ↑(boundOf (baseOf c) (vecTile v l (size * p) + n))
        gcongr with t ht; /-> t : ℕ;  ht : t ∈ range 16  ⊢ |sdigit d k (statAt u i + size * p + n) (q / 16) t * digit d c (vecTile v l (size * p) + n) (q % 16) t| ≤ |sdigit d k (statAt u i + size * p + n) (q / 16) t| * … -/ grw [abs_mul, (digit_eq ok.range (a n (by omega)).1 (by omega) (mem_range.1 ht)).1.2]
      rify at this
      --> this : |↑(tileDot d c k q (statAt u i + size * p + n) (vecTile v l (size * p) + n))| ≤ …
      grw [Near, partDot, sum_range_succ, add_sub_right_comm, abs_add_le, this, ← partDot, show |_| ≤ _ from ih (by omega), ← add_assoc]
      --> ⊢ ↑(vecBound v l) * (↑(sumTo k (statAt u i + size * p + n)) - …) + (↑(sumTo k (statAt u i + size * p + n + 1)) - ↑(sumTo k (statAt u i + size * p + n))) * ↑(vecBound v l) ≤ ↑(vecBound v l) * (↑(sumTo k (statAt u i + size * p + n + 1)) - ↑(sumTo k (statAt u i + size * p + m)))
      linarith
  --> ⊢ ↑(vecBound v l) * (↑(sumTo k (statAt u i + size * p + n)) - ↑(sumTo k (statAt u i + size * p + m))) ≤ ↑(vecBound v l) * …
  · gcongr; unfold tailSum; split
    --> h✝ : m < n  ⊢ … - … ≤ ↑(sumTo k (statAt u i + size * p + n) - sumTo k (statAt u i + size * p + m))
    · rw [sub_le_iff_le_add]; /-> ⊢ … ≤ … + ↑(sumTo k (statAt u i + size * p + m)) -/ exact_mod_cast le_tsub_add
    --> h✝ : ¬m < n  ⊢ ↑(sumTo k (statAt u i + size * p + n)) - ↑(sumTo k (statAt u i + size * p + m)) ≤ ↑0
    · simp [show m = n by omega]

theorem jobVal_near (x : ℤ) (z : w ≠ 0) (up : jobUp w = pow2 (m + n - (1024 + p))) (down : jobDown w = pow2 (1024 + p - (m + n))) :
    Near (twoPow m * twoPow n * x) (twoPow p * (jobVal w x - jobVal w 0)) (twoPow p * if jobDown w = 1 then 0 else 1) := by
  have pos : 0 < jobDown w := down ▸ Nat.two_pow_pos _
  rw [show twoPow m * twoPow n = twoPow p * (jobUp w / jobDown w) by
    simp only [up, down, pow2, Nat.cast_pow, Nat.cast_ofNat, ← zpow_natCast, twoPow_eq, ← zpow_add₀ (two_ne_zero' ℝ), ← zpow_sub₀ (two_ne_zero' ℝ)]
    --> ⊢ 2 ^ (↑m - 1024 + (↑n - 1024)) = 2 ^ (↑p - 1024 + (↑(m + n - (1024 + p)) - ↑(1024 + p - (m + n))))
    congr 1; omega, mul_assoc]
  --> ⊢ Near (twoPow p * (↑(jobUp w) / ↑(jobDown w) * ↑x)) … …
  refine .scale ?_ (twoPow_pos _)
  --> ⊢ Near (↑(jobUp w) / ↑(jobDown w) * ↑x) (↑(jobVal w x) - ↑(jobVal w 0)) (if jobDown w = 1 then 0 else 1)
  simp only [jobVal, if_neg z, Near]
  --> ⊢ |↑(jobUp w) / ↑(jobDown w) * ↑x - (↑((↑(2305843009213693952 - scale (jobCode w - 1)) + x) * ↑(jobUp w) / ↑(jobDown w)) - ↑((↑(2305843009213693952 - scale (jobCode w - 1)) + 0) * ↑(jobUp w) / ↑(jobDown w)))| ≤ if jobDown w = 1 then 0 else 1
  generalize W61 - scale _ = y
  --> y : ℕ
  --> ⊢ |↑(jobUp w) / ↑(jobDown w) * ↑x - (↑((↑y + x) * ↑(jobUp w) / ↑(jobDown w)) - ↑((↑y + 0) * ↑(jobUp w) / ↑(jobDown w)))| ≤ if jobDown w = 1 then 0 else 1
  split_ifs with h; /-> h : jobDown w = 1  ⊢ |↑(jobUp w) / ↑(jobDown w) * ↑x - (↑((↑y + x) * ↑(jobUp w) / ↑(jobDown w)) - ↑((↑y + 0) * ↑(jobUp w) / ↑(jobDown w)))| ≤ 0 -/ · simp [h]; /-> ⊢ ↑(jobUp w) * ↑x - ((↑y + ↑x) * ↑(jobUp w) - ↑y * ↑(jobUp w)) = 0 -/ ring
  --> h : ¬jobDown w = 1
  --> ⊢ |↑(jobUp w) / ↑(jobDown w) * ↑x - (↑((↑y + x) * ↑(jobUp w) / ↑(jobDown w)) - ↑((↑y + 0) * ↑(jobUp w) / ↑(jobDown w)))| ≤ 1
  have e (a : ℤ) : (↑(a / jobDown w) : ℝ) = a / jobDown w - Int.fract (a / jobDown w : ℝ) := by simp [Int.floor_div_natCast]
  rw [e, e]
  --> ⊢ |↑(jobUp w) / ↑(jobDown w) * ↑x - (↑((↑y + x) * ↑(jobUp w)) / ↑(jobDown w) - Int.fract (↑((↑y + x) * ↑(jobUp w)) / ↑(jobDown w)) - (↑((↑y + 0) * ↑(jobUp w)) / ↑(jobDown w) - Int.fract (↑((↑y + 0) * ↑(jobUp w)) / ↑(jobDown w))))| ≤ 1
  refine le_of_eq_of_le (congrArg _ ?_) (abs_sub_le_of_nonneg_of_le (Int.fract_nonneg _) (Int.fract_lt_one ((y + x) * jobUp w / jobDown w : ℝ)).le
    (Int.fract_nonneg _) (Int.fract_lt_one (y * jobUp w / jobDown w : ℝ)).le)
  --> ⊢ … = Int.fract ((↑y + ↑x) * ↑(jobUp w) / ↑(jobDown w)) - Int.fract (↑y * ↑(jobUp w) / ↑(jobDown w))
  push_cast [add_zero]; /-> ⊢ ↑(jobUp w) / ↑(jobDown w) * ↑x - ((↑y + ↑x) * ↑(jobUp w) / ↑(jobDown w) - … - (↑y * ↑(jobUp w) / ↑(jobDown w) - …)) = Int.fract ((↑y + ↑x) * ↑(jobUp w) / ↑(jobDown w)) - Int.fract (↑y * ↑(jobUp w) / ↑(jobDown w)) -/ ring

theorem diag_near (a b x) : Near x (∑ f ∈ range (b - a), if W63 ≤ HD (a + f) 2 then unit c (a + f) else 0) (diagErr (baseOf c) a b x) := by
  unfold diagErr; split_ifs with h
  --> h : ∑ f ∈ range (b - a), headOf (baseOf c) (a + f) 2 / 9223372036854775808 = 0  ⊢ Near x … |x|
  · rw [sum_eq_zero fun f hf => if_neg (by have := sum_eq_zero_iff.1 h f hf; omega)]; /-> ⊢ Near x 0 |x| -/ simp [Near]
  --> h : ¬∑ f ∈ range (b - a), headOf (baseOf c) (a + f) 2 / 9223372036854775808 = 0
  --> ⊢ Near x … |(∑ f ∈ range (b - a), if 9223372036854775808 ≤ headOf (baseOf c) (a + f) 2 then twoPow (fieldExp (baseOf c) (a + f)) else 0) - x|
  · exact .symm le_rfl

theorem number_near (ok : Ok d c (kindOf c s)) (h : numOk c s I V n = 1) (hq : q < 256)
    (hu : ∀ g < segCount c s, GoodStat (kindOf c s) (partOf c s) (leftVec c s I (n + g)))
    (hv : ∀ g < segCount c s, GoodVec c (partOf c s) (colHalf c (s - 1)) (rightVec c s I V n g)) {a b}
    (ha : posField c s I V n = a) (hb : posField c s I V (n + 1) = b) : (∀ f < b - a, GoodPiece c (kindOf c s) (HD (a + f) 2)) ∧
    Near (number d c q s I V n) (∑ f ∈ range (b - a), unit c (a + f) * pieceVal d c (kindOf c s) q (HD (a + f) 2)) (errNum c s I V n) := by
  replace h := (flag.1 h).2.2
  simp only [errNum, number, pairOk, flag, ha, hb, or_iff_not_imp_left] at h ⊢
  clear ha hb
  generalize numId c s I V n = z, partOf c s = size, kindOf c s = k, rightVec c s I V n = v, leftVec c s I = u at *
  --> z size k : ℕ;  v u : ℕ → ℕ;  ok : Ok d c k;  hu : ∀ g < segCount c s, GoodStat k size (u (n + g))
  --> hv : ∀ g < segCount c s, GoodVec c size (colHalf c (s - 1)) (v g)  ⊢ (long)
  refine ⟨fun f hf t ht nz => ?_, ?_⟩
  --> f : ℕ;  hf : f < b - a;  t : ℕ;  ht : t < slotCount (headOf (baseOf c) (a + f) 2)
  --> nz : slotOf (headOf (baseOf c) (a + f) 2) t ≠ 0
  --> ⊢ GoodJob c k (headOf (baseOf c) (a + f) 2) (slotOf (headOf (baseOf c) (a + f) 2) t)
  · obtain ⟨hg, hk, -, -, hi, hl, L, R, _, last, F, zero, -⟩ := h f hf t ht nz
    --> hg : jobSeg (headOf (baseOf c) (a + f) 2) t < segCount c s
    --> hk : slotLocal (headOf (baseOf c) (a + f) 2) = min k 1
    --> hi : jobDigit (headOf (baseOf c) (a + f) 2) t < statLimbs (u (n + jobSeg (headOf (baseOf c) (a + f) 2) t))
    --> hl : jobLane (headOf (baseOf c) (a + f) 2) t (v (jobSeg (headOf (baseOf c) (a + f) 2) t)) < vecLimbs (v (jobSeg (headOf (baseOf c) (a + f) 2) t))
    --> L : jobLeft (slotOf (headOf (baseOf c) (a + f) 2) t) = statAt (u (n + jobSeg (headOf (baseOf c) (a + f) 2) t)) (jobDigit (headOf (baseOf c) (a + f) 2) t) + size * jobPart (headOf (baseOf c) (a + f) 2) t
    --> R : jobRight (slotOf (headOf (baseOf c) (a + f) 2) t) = vecTile (v (jobSeg (headOf (baseOf c) (a + f) 2) t)) (jobLane (headOf (baseOf c) (a + f) 2) t (v (jobSeg (headOf (baseOf c) (a + f) 2) t))) (size * jobPart (headOf (baseOf c) (a + f) 2) t)
    --> left✝ : size * jobPart (headOf (baseOf c) (a + f) 2) t + jobLast (slotOf (headOf (baseOf c) (a + f) 2) t) < statLen (u (n + jobSeg (headOf (baseOf c) (a + f) 2) t)) (jobDigit (headOf (baseOf c) (a + f) 2) t)
    --> last : jobLast (slotOf (headOf (baseOf c) (a + f) 2) t) ≤ jobFull (slotOf (headOf (baseOf c) (a + f) 2) t)
    --> F : jobFull (slotOf (headOf (baseOf c) (a + f) 2) t) + 1 = min (vecLen (v (jobSeg (headOf (baseOf c) (a + f) 2) t)) (jobLane (headOf (baseOf c) (a + f) 2) t (v (jobSeg (headOf (baseOf c) (a + f) 2) t))) - size * jobPart (headOf (baseOf c) (a + f) 2) t) size
    --> zero : scale (jobCode (slotOf (headOf (baseOf c) (a + f) 2) t) - 1) ≤ 2305843009213693952
    have U := hu _ hg _ hi _ ‹_›
    rw [← add_assoc, ← L, Nat.mul_add_mod, Nat.mod_eq_of_lt (by omega)] at U
    --> U : jobLeft (slotOf (headOf (baseOf c) (a + f) 2) t) + jobLast (slotOf (headOf (baseOf c) (a + f) 2) t) < tileCount k ∧ keyPlace (keyOf k (jobLeft (slotOf (headOf (baseOf c) (a + f) 2) t) + jobLast (slotOf (headOf (baseOf c) (a + f) 2) t))) = jobLast (slotOf (headOf (baseOf c) (a + f) 2) t)
    exact ⟨hk, U.1, U.2, last, F ▸ R ▸ ((((hv _ hg).2 _ hl).2 _).1), zero⟩
  simp only [pieceVal, Int.cast_add, mul_add (unit ..), sum_add_distrib]
  refine .add ?_ ?_; swap
  --> ⊢ Near (if q / 16 = q % 16 then if I = V then diagOf c s I else 0 else 0) (∑ x ∈ range (b - a), unit c (a + x) * ↑(if 9223372036854775808 ≤ headOf (baseOf c) (a + x) 2 ∧ q / 16 = q % 16 then 1 else 0)) (diagErr (baseOf c) a b (if I = V then diagOf c s I else 0))
  · have e := @diag_near c a b (if I = V then diagOf c s I else 0)
    --> e : Near (if I = V then diagOf c s I else 0) (∑ f ∈ range (b - a), if 9223372036854775808 ≤ headOf (baseOf c) (a + f) 2 then unit c (a + f) else 0) (diagErr (baseOf c) a b (if I = V then diagOf c s I else 0))
    by_cases z : q / 16 = q % 16 <;> simp [z, e]
    --> z : ¬q / 16 = q % 16  ⊢ Near 0 0 (diagErr (baseOf c) a b (if I = V then diagOf c s I else 0))
    simpa [Near] using (abs_nonneg _).trans e
  let L (g i l) := partLen (pieceAt (baseOf c) a b (pairField z (v g) i l)) g (v g) i l
  let len (g i l) := min (statLen (u (n + g)) i) (vecLen (v g) l)
  let F (g i l p) := twoPow (statExp (u (n + g)) + 27 * i) * twoPow (vecExp (v g) + 27 * l) * partDot d c k q size (u (n + g)) (v g) i l p (L g i l p)
  let pair {α : Type} (F : ℕ → ℕ → ℕ → ℕ → α) (h t) := F (jobSeg h t) (jobDigit h t) (jobLane h t (v (jobSeg h t))) (jobPart h t)
  have fwd (f) (hf : f < b - a) (t) (ht : t < slotCount (HD (a + f) 2)) (nz : ¬slotOf (HD (a + f) 2) t = 0) :
      pair L (HD (a + f) 2) t = jobLast (slotOf (HD (a + f) 2) t) + 1 := by
    obtain ⟨-, -, e, e', -⟩ := h f hf t ht nz
    --> e : pairField z (v (jobSeg (headOf (baseOf c) (a + f) 2) t)) (jobDigit (headOf (baseOf c) (a + f) 2) t) (jobLane (headOf (baseOf c) (a + f) 2) t (v (jobSeg (headOf (baseOf c) (a + f) 2) t))) = f
    --> e' : pairSlot (headOf (baseOf c) (a + f) 2) (jobSeg (headOf (baseOf c) (a + f) 2) t) (v (jobSeg (headOf (baseOf c) (a + f) 2) t)) (jobDigit (headOf (baseOf c) (a + f) 2) t) (jobLane (headOf (baseOf c) (a + f) 2) t (v (jobSeg (headOf (baseOf c) (a + f) 2) t))) (jobPart (headOf (baseOf c) (a + f) 2) t) = t
    simp [pair, L, partLen, pieceAt, e, e', hf, ht, nz]
  have back {g i l p} (e : L g i l p ≠ 0) : ∃ f < b - a, ∃ t, let h := HD (a + f) 2
      t < slotCount h ∧ slotOf h t ≠ 0 ∧ jobSeg h t = g ∧ jobDigit h t = i ∧ jobLane h t (v g) = l ∧ jobPart h t = p := by
    have e := (ite_ne_right_iff.1 e).1
    unfold pieceAt at e; split_ifs at e with hf
    --> hf : pairField z (v g) i l < b - a
    exacts [⟨_, hf, _, e⟩, nomatch e.1]
  rw [Nat.cast_add, mul_add]
  apply Near.trans (y := ∑ g ∈ range (segCount c s), ∑ i ∈ range (statLimbs (u (n + g))), ∑ l ∈ range (vecLimbs (v g)), ∑ p ∈ range (len g i l / size + 1), F g i l p)
  --> ⊢ Near (∑ g ∈ range (segCount c s), segDot d c k q (colHalf c (s - 1)) (u (n + g)) (v g)) (∑ g ∈ range (segCount c s), ∑ i ∈ range (statLimbs (u (n + g))), ∑ l ∈ range (vecLimbs (v g)), ∑ p ∈ range (len g i l / size + 1), F g i l p) (twoPow (numUnit z) * ↑(∑ x ∈ range (segCount c s), segErr (baseOf c) k size a b z x (u (n + x)) (v x)))
  · simp only [segErr, Nat.cast_sum, mul_sum]
    --> ⊢ Near … … (∑ x ∈ range (segCount c s), ∑ x_1 ∈ range (statLimbs (u (n + x))), ∑ i ∈ range (vecLimbs (v x)), twoPow (numUnit z) * ↑(scaleUp (pairErr k size (pieceAt (baseOf c) a b (pairField z (v x) x_1 i)) x (u (n + x)) (v x) x_1 i) (statExp (u (n + x)) + 27 * x_1 + (vecExp (v x) + 27 * i)) (1024 + numUnit z)))
    refine .sum fun g hg => segDot_eq (hv g hg) ▸ .sum fun i hi => .sum fun l hl => .mono ?_ (scaleUp_le₂ _ rfl)
    --> g : ℕ;  hg : g < segCount c s;  i : ℕ;  hi : i < statLimbs (u (n + g));  l : ℕ
    --> hl : l < vecLimbs (v g)  ⊢ (long)
    simp only [F, ← mul_sum]
    refine .scale ?_ (mul_pos (twoPow_pos _) (twoPow_pos _))
    --> ⊢ Near (∑ p ∈ range (min (statLen (u (n + g)) i) (vecLen (v g) l) / size + 1), partDot d c k q size (u (n + g)) (v g) i l p (min (min (statLen (u (n + g)) i) (vecLen (v g) l) - size * p) size)) (∑ i_1 ∈ range (len g i l / size + 1), partDot d c k q size (u (n + g)) (v g) i l i_1 (L g i l i_1)) ↑(pairErr k size (pieceAt (baseOf c) a b (pairField z (v g) i l)) g (u (n + g)) (v g) i l)
    push_cast [pairErr, mul_sum]
    --> ⊢ Near … … (∑ x ∈ range (min (statLen (u (n + g)) i) (vecLen (v g) l) / size + 1), ↑(vecBound (v g) l) * ↑(tailSum k (statAt (u (n + g)) i + size * x) (partLen … g (v g) i l x) (min (min (statLen (u (n + g)) i) (vecLen (v g) l) - size * x) size)))
    refine .sum fun p _ => part_near ok (hu g hg) (hv g hg) hq hi hl ?_ le_rfl
    --> p : ℕ;  x✝ : p < min (statLen (u (n + g)) i) (vecLen (v g) l) / size + 1
    --> ⊢ L g i l p ≤ min (min (statLen (u (n + g)) i) (vecLen (v g) l) - size * p) size
    by_cases e : L g i l p = 0; /-> e : L g i l p = 0 -/ · omega
    --> e : ¬L g i l p = 0
    obtain ⟨f, hf, t, ht, nz, rfl, rfl, rfl, rfl⟩ := back e
    --> f : ℕ;  hf : f < b - a;  t : ℕ;  ht : t < slotCount (headOf (baseOf c) (a + f) 2)
    --> nz : slotOf (headOf (baseOf c) (a + f) 2) t ≠ 0
    --> hg : jobSeg (headOf (baseOf c) (a + f) 2) t < segCount c s
    --> hi : jobDigit (headOf (baseOf c) (a + f) 2) t < statLimbs (u (n + jobSeg (headOf (baseOf c) (a + f) 2) t))
    --> hl : jobLane (headOf (baseOf c) (a + f) 2) t (v (jobSeg (headOf (baseOf c) (a + f) 2) t)) < vecLimbs (v (jobSeg (headOf (baseOf c) (a + f) 2) t))
    --> x✝ : jobPart (headOf (baseOf c) (a + f) 2) t < min (statLen (u (n + jobSeg (headOf (baseOf c) (a + f) 2) t)) (jobDigit (headOf (baseOf c) (a + f) 2) t)) (vecLen (v (jobSeg (headOf (baseOf c) (a + f) 2) t)) (jobLane (headOf (baseOf c) (a + f) 2) t (v (jobSeg (headOf (baseOf c) (a + f) 2) t)))) / size + 1
    --> e : ¬L (jobSeg (headOf (baseOf c) (a + f) 2) t) (jobDigit (headOf (baseOf c) (a + f) 2) t) (jobLane (headOf (baseOf c) (a + f) 2) t (v (jobSeg (headOf (baseOf c) (a + f) 2) t))) (jobPart (headOf (baseOf c) (a + f) 2) t) = 0
    --> ⊢ (long)
    have := h f hf t ht nz
    exact (fwd f hf t ht nz).trans_le (by omega)
  refine .of (x := ∑ f ∈ range (b - a), ∑ t ∈ range (slotCount (HD (a + f) 2)) with slotOf (HD (a + f) 2) t ≠ 0, pair F (HD (a + f) 2) t) ?_ (congrArg (· - _) ?_) rfl
  · rw [Nat.cast_sum, mul_sum]
    refine .sum fun f hf => .mono ?_ (scaleUp_le ..)
    --> f : ℕ;  hf : f < b - a  ⊢ (long)
    push_cast [floorCount, mul_sum, sum_filter]
    refine .sum fun t ht => ?_
    --> t : ℕ;  ht : t < slotCount (headOf (baseOf c) (a + f) 2)  ⊢ (long)
    by_cases nz : slotOf (HD (a + f) 2) t = 0; /-> nz : slotOf (headOf (baseOf c) (a + f) 2) t = 0  ⊢ (long) -/ · simp [nz, Near, jobVal]
    --> nz : ¬slotOf (headOf (baseOf c) (a + f) 2) t = 0  ⊢ (long)
    obtain ⟨-, -, -, -, -, -, l, r, -, -, -, -, up, down⟩ := h f hf t ht nz
    --> l : jobLeft (slotOf (headOf (baseOf c) (a + f) 2) t) = statAt (u (n + jobSeg (headOf (baseOf c) (a + f) 2) t)) (jobDigit (headOf (baseOf c) (a + f) 2) t) + size * jobPart (headOf (baseOf c) (a + f) 2) t
    --> r : jobRight (slotOf (headOf (baseOf c) (a + f) 2) t) = vecTile (v (jobSeg (headOf (baseOf c) (a + f) 2) t)) (jobLane (headOf (baseOf c) (a + f) 2) t (v (jobSeg (headOf (baseOf c) (a + f) 2) t))) (size * jobPart (headOf (baseOf c) (a + f) 2) t)
    --> up : jobUp (slotOf (headOf (baseOf c) (a + f) 2) t) = pow2 (statExp (u (n + jobSeg (headOf (baseOf c) (a + f) 2) t)) + 27 * jobDigit (headOf (baseOf c) (a + f) 2) t + (vecExp (v (jobSeg (headOf (baseOf c) (a + f) 2) t)) + 27 * jobLane (headOf (baseOf c) (a + f) 2) t (v (jobSeg (headOf (baseOf c) (a + f) 2) t))) - (1024 + fieldExp (baseOf c) (a + f)))
    --> down : jobDown (slotOf (headOf (baseOf c) (a + f) 2) t) = pow2 (1024 + fieldExp (baseOf c) (a + f) - (statExp (u (n + jobSeg (headOf (baseOf c) (a + f) 2) t)) + 27 * jobDigit (headOf (baseOf c) (a + f) 2) t + (vecExp (v (jobSeg (headOf (baseOf c) (a + f) 2) t)) + 27 * jobLane (headOf (baseOf c) (a + f) 2) t (v (jobSeg (headOf (baseOf c) (a + f) 2) t)))))
    --> ⊢ (long)
    convert jobVal_near _ nz up down <;> simp [nz, pair, F, show L _ _ _ _ = _ from fwd f hf t ht nz, partDot, jobDot, l, r, unit]
  --> ⊢ ∑ g ∈ range (segCount c s), ∑ i ∈ range (statLimbs (u (n + g))), ∑ l ∈ range (vecLimbs (v g)), ∑ p ∈ range (len g i l / size + 1), F g i l p = ∑ f ∈ range (b - a), ∑ t ∈ range (slotCount (headOf (baseOf c) (a + f) 2)) with slotOf (headOf (baseOf c) (a + f) 2) t ≠ 0, pair F (headOf (baseOf c) (a + f) 2) t
  simp only [sum_sigma']
  --> ⊢ ∑ x ∈ (range (segCount c s)).sigma fun a => (range (statLimbs (u (n + a)))).sigma fun a_1 => (range (vecLimbs (v a))).sigma fun a_2 => range (len a a_1 a_2 / size + 1), F x.fst x.snd.fst x.snd.snd.fst x.snd.snd.snd = ∑ x ∈ (range (b - a)).sigma fun a_1 => {t ∈ range (slotCount (headOf (baseOf c) (a + a_1) 2)) | slotOf (headOf (baseOf c) (a + a_1) 2) t ≠ 0}, pair F (headOf (baseOf c) (a + x.fst) 2) x.snd
  refine (sum_bij_ne_zero (fun x _ _ => pair (⟨·, ·, ·, ·⟩) (HD (a + x.1) 2) x.2) ?_ ?_ ?_ fun _ _ _ => rfl).symm <;>
    simp only [mem_sigma, mem_filter, mem_range, pair]
  · rintro ⟨f, t⟩ ⟨hf, ht, nz⟩ -
    --> f t : ℕ;  hf : ⟨f, t⟩.fst < b - a;  ht : ⟨f, t⟩.snd < slotCount (headOf (baseOf c) (a + ⟨f, t⟩.fst) 2)
    --> nz : slotOf (headOf (baseOf c) (a + ⟨f, t⟩.fst) 2) ⟨f, t⟩.snd ≠ 0  ⊢ (long)
    obtain ⟨hg, -, -, -, hi, hl, _⟩ := h f hf t ht nz
    --> hg : jobSeg (headOf (baseOf c) (a + f) 2) t < segCount c s
    --> hi : jobDigit (headOf (baseOf c) (a + f) 2) t < statLimbs (u (n + jobSeg (headOf (baseOf c) (a + f) 2) t))
    --> hl : jobLane (headOf (baseOf c) (a + f) 2) t (v (jobSeg (headOf (baseOf c) (a + f) 2) t)) < vecLimbs (v (jobSeg (headOf (baseOf c) (a + f) 2) t))
    --> ⊢ (long)
    refine ⟨hg, hi, hl, ?_⟩
    --> ⊢ jobPart (headOf (baseOf c) (a + ⟨f, t⟩.fst) 2) ⟨f, t⟩.snd < len (jobSeg (headOf (baseOf c) (a + ⟨f, t⟩.fst) 2) ⟨f, t⟩.snd) (jobDigit (headOf (baseOf c) (a + ⟨f, t⟩.fst) 2) ⟨f, t⟩.snd) (jobLane (headOf (baseOf c) (a + ⟨f, t⟩.fst) 2) ⟨f, t⟩.snd (v (jobSeg (headOf (baseOf c) (a + ⟨f, t⟩.fst) 2) ⟨f, t⟩.snd))) / size + 1
    rw [Nat.lt_succ_iff, Nat.le_div_iff_mul_le (hv _ hg).1, mul_comm]; simp only [len]; /-> ⊢ size * jobPart (headOf (baseOf c) (a + f) 2) t ≤ min (statLen (u (n + jobSeg (headOf (baseOf c) (a + f) 2) t)) (jobDigit (headOf (baseOf c) (a + f) 2) t)) (vecLen (v (jobSeg (headOf (baseOf c) (a + f) 2) t)) (jobLane (headOf (baseOf c) (a + f) 2) t (v (jobSeg (headOf (baseOf c) (a + f) 2) t)))) -/ omega
  · rintro ⟨f, t⟩ ⟨hf, ht, nz⟩ - ⟨f', t'⟩ ⟨hf', ht', nz'⟩ - e
    --> f t : ℕ;  hf : ⟨f, t⟩.fst < b - a;  ht : ⟨f, t⟩.snd < slotCount (headOf (baseOf c) (a + ⟨f, t⟩.fst) 2)
    --> nz : slotOf (headOf (baseOf c) (a + ⟨f, t⟩.fst) 2) ⟨f, t⟩.snd ≠ 0;  f' t' : ℕ
    --> hf' : ⟨f', t'⟩.fst < b - a;  ht' : ⟨f', t'⟩.snd < slotCount (headOf (baseOf c) (a + ⟨f', t'⟩.fst) 2)
    --> nz' : slotOf (headOf (baseOf c) (a + ⟨f', t'⟩.fst) 2) ⟨f', t'⟩.snd ≠ 0  ⊢ ⟨f, t⟩ = ⟨f', t'⟩
    obtain ⟨-, -, a, b, -⟩ := h f hf t ht nz
    --> fwd : ∀ f < b✝ - a✝, ∀ t < slotCount (headOf (baseOf c) (a✝ + f) 2), ¬slotOf (headOf (baseOf c) (a✝ + f) 2) t = 0 → pair L (headOf (baseOf c) (a✝ + f) 2) t = jobLast (slotOf (headOf (baseOf c) (a✝ + f) 2) t) + 1
    --> back : ∀ {g i l p : ℕ}, L g i l p ≠ 0 → ∃ f < b✝ - a✝, ∃ t, let h := headOf (baseOf c) (a✝ + f) 2; …
    --> hf : ⟨f, t⟩.fst < b✝ - a✝;  ht : ⟨f, t⟩.snd < slotCount (headOf (baseOf c) (a✝ + ⟨f, t⟩.fst) 2)
    --> nz : slotOf (headOf (baseOf c) (a✝ + ⟨f, t⟩.fst) 2) ⟨f, t⟩.snd ≠ 0;  hf' : ⟨f', t'⟩.fst < b✝ - a✝
    --> ht' : ⟨f', t'⟩.snd < slotCount (headOf (baseOf c) (a✝ + ⟨f', t'⟩.fst) 2)
    --> nz' : slotOf (headOf (baseOf c) (a✝ + ⟨f', t'⟩.fst) 2) ⟨f', t'⟩.snd ≠ 0
    --> a : pairField z (v (jobSeg (headOf (baseOf c) (a✝ + f) 2) t)) (jobDigit (headOf (baseOf c) (a✝ + f) 2) t) (jobLane (headOf (baseOf c) (a✝ + f) 2) t (v (jobSeg (headOf (baseOf c) (a✝ + f) 2) t))) = f
    --> b : pairSlot (headOf (baseOf c) (a✝ + f) 2) (jobSeg (headOf (baseOf c) (a✝ + f) 2) t) (v (jobSeg (headOf (baseOf c) (a✝ + f) 2) t)) (jobDigit (headOf (baseOf c) (a✝ + f) 2) t) (jobLane (headOf (baseOf c) (a✝ + f) 2) t (v (jobSeg (headOf (baseOf c) (a✝ + f) 2) t))) (jobPart (headOf (baseOf c) (a✝ + f) 2) t) = t
    obtain ⟨-, -, a', b', -⟩ := h f' hf' t' ht' nz'
    --> a' : pairField z (v (jobSeg (headOf (baseOf c) (a✝ + f') 2) t')) (jobDigit (headOf (baseOf c) (a✝ + f') 2) t') (jobLane (headOf (baseOf c) (a✝ + f') 2) t' (v (jobSeg (headOf (baseOf c) (a✝ + f') 2) t'))) = f'
    --> b' : pairSlot (headOf (baseOf c) (a✝ + f') 2) (jobSeg (headOf (baseOf c) (a✝ + f') 2) t') (v (jobSeg (headOf (baseOf c) (a✝ + f') 2) t')) (jobDigit (headOf (baseOf c) (a✝ + f') 2) t') (jobLane (headOf (baseOf c) (a✝ + f') 2) t' (v (jobSeg (headOf (baseOf c) (a✝ + f') 2) t'))) (jobPart (headOf (baseOf c) (a✝ + f') 2) t') = t'
    clear * - a b a' b' e; grind
  · rintro ⟨g, i, l, p⟩ - e
    --> g i l p : ℕ
    --> e : F ⟨g, ⟨i, ⟨l, p⟩⟩⟩.fst ⟨g, ⟨i, ⟨l, p⟩⟩⟩.snd.fst ⟨g, ⟨i, ⟨l, p⟩⟩⟩.snd.snd.fst ⟨g, ⟨i, ⟨l, p⟩⟩⟩.snd.snd.snd ≠ 0
    --> ⊢ (long)
    obtain ⟨f, hf, t, ht, nz, rfl, rfl, rfl, rfl⟩ := @back g i l p fun z => e (by simp [F, z, partDot])
    --> f : ℕ;  hf : f < b - a;  t : ℕ;  ht : t < slotCount (headOf (baseOf c) (a + f) 2)
    --> nz : slotOf (headOf (baseOf c) (a + f) 2) t ≠ 0  ⊢ (long)
    exact ⟨⟨f, t⟩, ⟨hf, ht, nz⟩, e, rfl⟩

end
end Tape
end

section -- Tape.Output
/-! `errOut` bounds the error of an output: that of its numbers, that of the coefficients, and the last rounding. -/
namespace Tape
open Finset Numerics Chance
noncomputable section

variable (d : Draw) (c q : ℕ)

def outVal (o : ℕ) : ℝ := twoPow (outExp o) * lanesVal (outLanes o) (5 * outMore o) fun k => colVal d c q (colOf (baseOf c) o k)

def weight (o f : ℕ) : ℝ := ∑ k ∈ range (colCount o), twoPow 970 * twoPow (outExp o + 27 * k) * (coefOf (colOf (baseOf c) o k) f - BB)

def share (o a b : ℕ) : ℝ := ∑ f ∈ Ico a b, fieldVal d c q f * weight c o f

def lastErr (o : ℕ) : ℝ := if outLanes o = 0 then 0 else twoPow (outExp o) * laneErr

def Runs (o a b : ℕ) : Prop := ∀ k < colCount o, runOk (baseOf c) (colOf (baseOf c) o k) a b = 1

def mantissa (y j : ℕ) : ℕ := ∑ i ∈ range (mixLen y / 27 + 1), BB ^ i * limbOf y (j + i)

def errZ (s m I V u : ℕ) : ℝ := if colCount (outId c s m I V) = 0 ∧ outLanes (outId c s m I V) = 0 ∧ u = 1 then
  twoPow 1400 * ∑ n ∈ range (inCount c s), (errNum c s I V n + magNum (baseOf c) (posField c s I V n) (posField c s I V (n + 1))) else errOut c s m I V

structure Half (s : ℕ) : Prop extends Ok d c (kindOf c s) where
  now : halfOk c s = 1
  stop : stopOf (chainTask c) (s / 2) ≤ LEN
  vec : ∀ V < 2 * colHalf c s, ∀ g < segCount c s, ∀ p < 2, GoodVec c (partOf c s) (colHalf c (s - 1)) (vecId c (s - 1) g V p)
  stat : ∀ I < 2 * rowHalf c s, ∀ n < inCount c s, ∀ g < segCount c s, GoodStat (kindOf c s) (partOf c s) (leftVec c s I (n + g))

variable {d c q} {a b f m n o r s t v x y z size I N T V : ℕ}

theorem tapeVec_eq (ok : InRange d c) (h : outOk (baseOf c) v T o z = 1) (hv : GoodVec c size N v) (R : Runs c o a b) (hr : r < 16) (ht : t < 16) :
    tapeVec d (chainTask c) v r T t = outVal d c (source z r t) o := by
  simp only [outOk, flag] at h
  generalize _ / 27 = k at h
  --> k : ℕ
  obtain ⟨cols, out, h⟩ := h
  --> cols : colCount o = if outLanes o = 0 then 0 else outLanes o + 2 + 5 * outMore o
  --> out : ∀ l < vecLimbs v, vecLen v l ≤ T ∨ k ≤ l ∧ l < k + outLanes o
  rw [outVal, lanesVal, Int.cast_sum, mul_sum]
  --> ⊢ tapeVec d (chainTask c) v r T t = ∑ i ∈ range (outLanes o), twoPow (outExp o) * ↑(134217728 ^ i * ((laneVal (i + 1 = outLanes o) fun j => 4620693217749237760 + colVal d c (source z r t) (colOf (baseOf c) o (i + j))) + if i + 1 = outLanes o then extra (5 * outMore o) fun j => colVal d c (source z r t) (colOf (baseOf c) o (i + j)) else 0))
  refine (sum_of_injOn (k + ·) (add_right_injective k).injOn (fun l hl => mem_range.2 (h l (mem_range.1 hl)).1)
    (fun l hl e => if_neg fun _ => e ⟨l - k, by have := out l (mem_range.1 hl); simp; omega⟩) fun l hl => ?_).symm
  --> l : ℕ;  hl : l ∈ range (outLanes o)
  --> ⊢ twoPow (outExp o) * ↑(134217728 ^ l * ((laneVal (l + 1 = outLanes o) fun j => 4620693217749237760 + colVal d c (source z r t) (colOf (baseOf c) o (l + j))) + if l + 1 = outLanes o then extra (5 * outMore o) fun j => colVal d c (source z r t) (colOf (baseOf c) o (l + j)) else 0)) = if T < vecLen v (k + l) then twoPow (vecExp v + 27 * (k + l)) * (↑(digitAt d (chainTask c) (vecTile v (k + l) T) r t) - 218103808) else 0
  rw [mem_range] at hl
  --> hl : l < outLanes o
  obtain ⟨hk, hT, e, mode, col, more, ext⟩ := h l hl
  --> hk : k + l < vecLimbs v;  hT : T < vecLen v (k + l);  e : vecExp v + 27 * k = outExp o
  --> mode : headMode (headOf (baseOf c) (vecTile v (k + l) T) 3) = 2 * z + if l + 1 = outLanes o then 1 else 0
  --> col : ∀ j < 3, headOf (baseOf c) (vecTile v (k + l) T) j = colOf (baseOf c) o (l + j)
  --> more : headMore (headOf (baseOf c) (vecTile v (k + l) T) 3) = if l + 1 = outLanes o then outMore o else 0
  --> ext : ∀ j < 5 * headMore (headOf (baseOf c) (vecTile v (k + l) T) 3), extraRun (4 * (baseOf c + vecTile v (k + l) T) + 3) j = colOf (baseOf c) o (l + (3 + j))
  have L : IsLane c (vecTile v (k + l) T) := by
    have ⟨a, b⟩ := (hv.2 _ hk).2 (T / size)
    --> R : Runs c o a✝ b✝
    --> a : IsPart c (vecTile v (k + l) (size * (T / size))) (min (vecLen v (k + l) - size * (T / size)) size)
    --> b : ∀ t < min (vecLen v (k + l) - size * (T / size)) size, vecTile v (k + l) (size * (T / size) + t) = vecTile v (k + l) (size * (T / size)) + t ∧ boundOf (baseOf c) (vecTile v (k + l) (size * (T / size)) + t) ≤ vecBound v (k + l)
    have e := Nat.div_add_mod T size
    --> e : size * (T / size) + T % size = T
    have := Nat.mod_lt T hv.1
    --> this : T % size < size
    rw [← e, (b _ (by omega)).1]; /-> ⊢ IsLane c (vecTile v (k + l) (size * (T / size)) + T % size) -/ exact (a _ (by omega)).1
  rw [if_pos hT, show (digitAt _ _ _ r t - ZP : ℝ) = digit d c (vecTile v (k + l) T) r t by simp [digit],
    (digit_eq ok L hr ht).2 (fun j => colVal d c (source z r t) (colOf (baseOf c) o (l + j))), Nat.mul_add, ← add_assoc, e]
  --> ⊢ … = twoPow (outExp o + 27 * l) * ↑((laneVal (headMode (headOf (baseOf c) (vecTile v (k + l) T) 3) % 2 = 1) fun x => 4620693217749237760 + colVal d c (source z r t) (colOf (baseOf c) o (l + x))) + extra (5 * headMore (headOf (baseOf c) (vecTile v (k + l) T) 3)) fun j => colVal d c (source z r t) (colOf (baseOf c) o (l + j)))
  · simp only [show headMode (HD (vecTile v (k + l) T) 3) % 2 = 1 ↔ l + 1 = outLanes o by split_ifs at mode <;> omega]
    --> ⊢ … = twoPow (outExp o + 27 * l) * ↑((laneVal (l + 1 = outLanes o) fun j => 4620693217749237760 + …) + extra (5 * headMore (headOf (baseOf c) (vecTile v (k + l) T) 3)) fun j => colVal d c (source z r t) (colOf (baseOf c) o (l + j)))
    split_ifs at more ⊢ <;> norm_num [more, extra, twoPow_add, pow_mul, mul_assoc]
  --> ⊢ ∀ (i j : ℕ), j < 3 + 5 * headMore (headOf (baseOf c) (vecTile v (k + l) T) 3) → Is (column (below (tape d (chainTask c)) i) i (runAt c (vecTile v (k + l) T) j) (source (headMode (headOf (baseOf c) (vecTile v (k + l) T) 3) / 2) r t)) (4620693217749237760 + …)
  · intro i j hj
    --> i j : ℕ;  hj : j < 3 + 5 * headMore (headOf (baseOf c) (vecTile v (k + l) T) 3)
    rw [show headMode _ / 2 = z by split_ifs at mode <;> omega, show runAt c _ j = colOf (baseOf c) o (l + j) from
      ite_eq_iff'.2 ⟨col j, fun _ => by rw [ext _ (by omega), Nat.add_sub_cancel' (by omega)]⟩]
    --> ⊢ Is (column (below (tape d (chainTask c)) i) i (colOf (baseOf c) o (l + j)) (source z r t)) …
    exact column_is (R _ (by split_ifs at cols more <;> omega))

theorem outVal_near (h : outOk (baseOf c) v T o z = 1) (R : Runs c o x y) (ha : a ≤ x) (hb : y ≤ b) :
    Near (outVal d c q o) (share d c q o a b) (lastErr o) := by
  have e : share d c q o a b = twoPow (outExp o) * (↑(∑ k ∈ range (colCount o), BB ^ k * colVal d c q (colOf (baseOf c) o k)) / BB ^ 2) := by
    push_cast [share, weight, mul_sum, sum_div]; rw [sum_comm]
    --> ⊢ ∑ y ∈ range (colCount o), ∑ x ∈ Ico a b, ↑(fieldVal d c q x) * (twoPow 970 * twoPow (outExp o + 27 * y) * (↑(coefOf (colOf (baseOf c) o y) x) - 134217728)) = ∑ i ∈ range (colCount o), twoPow (outExp o) * (134217728 ^ i * ↑(colVal d c q (colOf (baseOf c) o i)) / 134217728 ^ 2)
    refine sum_eq fun k hk => ?_
    --> k : ℕ;  hk : k < colCount o
    --> ⊢ ∑ x ∈ Ico a b, ↑(fieldVal d c q x) * (twoPow 970 * twoPow (outExp o + 27 * k) * (↑(coefOf (colOf (baseOf c) o k) x) - 134217728)) = twoPow (outExp o) * (134217728 ^ k * ↑(colVal d c q (colOf (baseOf c) o k)) / 134217728 ^ 2)
    rw [colVal, finsum_eq_sum_of_support_subset _ (s := Ico a b) fun f hf => mem_Ico.2 <|
      (run_support (R k hk) fun e => hf (by simp [e])).imp ha.trans (·.trans_le hb)]
    --> ⊢ … = twoPow (outExp o) * (134217728 ^ k * ↑(∑ i ∈ Ico a b, (↑(coefOf (colOf (baseOf c) o k) i) - 134217728) * fieldVal d c q i) / 134217728 ^ 2)
    push_cast [mul_sum, sum_div, twoPow_add, twoPow_eq 970, pow_mul]; congr! 1; /-> a✝ : x✝ ∈ Ico a b  ⊢ ↑(fieldVal d c q x✝) * (2 ^ (-54) * (twoPow (outExp o) * (2 ^ 27) ^ k) * (↑(coefOf (colOf (baseOf c) o k) x✝) - 134217728)) = twoPow (outExp o) * (134217728 ^ k * ((↑(coefOf (colOf (baseOf c) o k) x✝) - 134217728) * ↑(fieldVal d c q x✝)) / 134217728 ^ 2) -/ ring
  rw [e, (flag.1 h).1, outVal, lastErr]
  --> ⊢ Near (twoPow (outExp o) * ↑(lanesVal (outLanes o) (5 * outMore o) fun k => colVal d c q (colOf (baseOf c) o k))) (twoPow (outExp o) * (↑(∑ k ∈ range (if outLanes o = 0 then 0 else outLanes o + 2 + 5 * outMore o), 134217728 ^ k * colVal d c q (colOf (baseOf c) o k)) / 134217728 ^ 2)) (if outLanes o = 0 then 0 else twoPow (outExp o) * laneErr)
  obtain - | n := outLanes o; /-> ⊢ Near (twoPow (outExp o) * ↑(lanesVal 0 (5 * outMore o) …)) (twoPow (outExp o) * (↑(∑ k ∈ range (if 0 = 0 then 0 else 0 + 2 + 5 * outMore o), …) / 134217728 ^ 2)) (if 0 = 0 then 0 else twoPow (outExp o) * laneErr) -/ · simp [Near, lanesVal]
  --> n : ℕ
  --> ⊢ Near (twoPow (outExp o) * ↑(lanesVal (n + 1) (5 * outMore o) …)) (twoPow (outExp o) * (↑(∑ k ∈ range (if n + 1 = 0 then 0 else n + 1 + 2 + 5 * outMore o), …) / 134217728 ^ 2)) (if n + 1 = 0 then 0 else twoPow (outExp o) * laneErr)
  refine .scale ?_ (twoPow_pos _)
  --> ⊢ Near (↑…) … laneErr
  have := lanes_sum n (5 * outMore o) fun k => colVal d c q (colOf (baseOf c) o k)
  --> this : |(134217728 ^ 2 * lanesVal (n + 1) (5 * outMore o) fun k => colVal d c q (colOf (baseOf c) o k)) - ∑ k ∈ range (n + 3 + 5 * outMore o), 134217728 ^ k * colVal d c q (colOf (baseOf c) o k)| ≤ 1025 * 2 ^ 44
  simp only [Near, abs_le, laneErr, Nat.succ_ne_zero, if_false] at this ⊢
  --> this : -(1025 * 2 ^ 44) ≤ … ∧ (134217728 ^ 2 * lanesVal (n + 1) (5 * outMore o) fun k => colVal d c q (colOf (baseOf c) o k)) - ∑ k ∈ range (n + 3 + 5 * outMore o), 134217728 ^ k * colVal d c q (colOf (baseOf c) o k) ≤ 1025 * 2 ^ 44
  --> ⊢ -(1025 / 1024) ≤ ↑… - ↑(∑ x ∈ range (n + 1 + 2 + 5 * outMore o), 134217728 ^ x * colVal d c q (colOf (baseOf c) o x)) / 134217728 ^ 2 ∧ ↑(lanesVal (n + 1) (5 * outMore o) fun k => colVal d c q (colOf (baseOf c) o k)) - ↑(∑ x ∈ range (n + 1 + 2 + 5 * outMore o), 134217728 ^ x * colVal d c q (colOf (baseOf c) o x)) / 134217728 ^ 2 ≤ 1025 / 1024
  rify at this ⊢; constructor <;> linarith

theorem mixDigit_eq (y p) : mixDigit y p = mantissa y 0 / 2 ^ p % BB := by
  have lt (j) : limbOf y j < BB := by unfold limbOf; /-> ⊢ (if 27 * j < mixLen y then mixLimb y j % 134217728 else 0) < 134217728 -/ split <;> omega
  have step (j) : mantissa y j = limbOf y j + BB * mantissa y (j + 1) := by
    rw [mantissa, sum_range_succ', mantissa, sum_range_succ, show limbOf y (j + 1 + mixLen y / 27) = 0 from if_neg (by omega)]
    --> ⊢ ∑ k ∈ range (mixLen y / 27), 134217728 ^ (k + 1) * limbOf y (j + (k + 1)) + 134217728 ^ 0 * limbOf y (j + 0) = limbOf y j + 134217728 * (∑ x ∈ range (mixLen y / 27), 134217728 ^ x * limbOf y (j + 1 + x) + 134217728 ^ (mixLen y / 27) * 0)
    simp [mul_sum, pow_succ]; /-> ⊢ ∑ x ∈ range (mixLen y / 27), 134217728 ^ x * 134217728 * limbOf y (j + (x + 1)) + limbOf y j = limbOf y j + ∑ i ∈ range (mixLen y / 27), 134217728 * (134217728 ^ i * limbOf y (j + 1 + i)) -/ ac_rfl
  have e (j) : mantissa y 0 / 2 ^ (27 * j) = mantissa y j := by
    induction j with
    --> ⊢ mantissa y 0 / 2 ^ (27 * 0) = mantissa y 0
    | zero => simp
    --> e : mantissa y 0 / 2 ^ (27 * j) = mantissa y j
    --> ⊢ mantissa y 0 / 2 ^ (27 * (j + 1)) = mantissa y (j + 1)
    | succ j e => rw [Nat.mul_succ, pow_add, ← Nat.div_div_eq_div_mul, e, step]; have := lt j; /-> this : limbOf y j < 134217728  ⊢ (limbOf y j + 134217728 * mantissa y (j + 1)) / 2 ^ 27 = mantissa y (j + 1) -/ omega
  conv_rhs => rw [← Nat.div_add_mod p 27, pow_add, ← Nat.div_div_eq_div_mul, e, step, step]
  --> ⊢ mixDigit y p = (limbOf y (p / 27) + 134217728 * (limbOf y (p / 27 + 1) + 134217728 * mantissa y (p / 27 + 1 + 1))) / 2 ^ (p % 27) % 134217728
  rw [mixDigit, pow2]
  --> ⊢ (limbOf y (p / 27) + 134217728 * limbOf y (p / 27 + 1)) / 2 ^ (p % 27) % 134217728 = …
  have : p % 27 < 27 := by omega
  interval_cases p % 27 <;> omega

theorem mixDigit_sum (y p n) : ∑ k ∈ range n, 2 ^ (27 * k) * mixDigit y (p + 27 * k) = mantissa y 0 / 2 ^ p % 2 ^ (27 * n) := by
  induction n with
  --> ⊢ ∑ k ∈ range 0, 2 ^ (27 * k) * mixDigit y (p + 27 * k) = mantissa y 0 / 2 ^ p % 2 ^ (27 * 0)
  | zero => simp [Nat.mod_one]
  --> e : ∑ k ∈ range n, 2 ^ (27 * k) * mixDigit y (p + 27 * k) = mantissa y 0 / 2 ^ p % 2 ^ (27 * n)
  --> ⊢ ∑ k ∈ range (n + 1), 2 ^ (27 * k) * mixDigit y (p + 27 * k) = mantissa y 0 / 2 ^ p % 2 ^ (27 * (n + 1))
  | succ n e => rw [sum_range_succ, e, mixDigit_eq, Nat.mul_succ, pow_add, pow_add, Nat.mod_mul (a := 2 ^ _), Nat.div_div_eq_div_mul]; /-> ⊢ mantissa y 0 / 2 ^ p % 2 ^ (27 * n) + 2 ^ (27 * n) * (mantissa y 0 / (2 ^ p * 2 ^ (27 * n)) % 134217728) = mantissa y 0 / 2 ^ p % 2 ^ (27 * n) + 2 ^ (27 * n) * (mantissa y 0 / (2 ^ p * 2 ^ (27 * n)) % 2 ^ 27) -/ rfl

theorem weight_near {x v : ℝ} (h : mixOk x y = 1) (hv : |v| ≤ BD f) :
    Near (v * (x * unit c f)) (v * weight c o f) (twoPow (outUnit o) * fieldErr (baseOf c) o y f) := by
  have K {α β a b e} (n : ℕ) (h : Near α β (twoPow a * twoPow b * n)) (he : a + b = e) :
      Near (v * α) (v * β) (twoPow (outUnit o) * scaleUp (BD f * n) e (1024 + outUnit o)) :=
    (h.mul v).mono <| by grw [← scaleUp_le₂ _ he]; push_cast; /-> α β : ℝ;  a b e n : ℕ;  h : Near α β (twoPow a * twoPow b * ↑n);  he : a + b = e  ⊢ |v| * (twoPow a * twoPow b * ↑n) ≤ twoPow a * twoPow b * (↑(boundOf (baseOf c) f) * ↑n) -/ nlinarith only [hv, (abs_nonneg _).trans h]
  have P (a b) := mul_pos (twoPow_pos a) (twoPow_pos b)
  --> P : ∀ (a b : ℕ), 0 < twoPow a * twoPow b
  have one : twoPow 1024 = 1 := by simp [twoPow_eq]
  let σ : ℝ := if mixSign y = 0 then 1 else -1
  have hσ : |σ| = 1 := by simp [σ, apply_ite]
  obtain ⟨lt, big, h⟩ : (mantissa y 0 : ℝ) < 2 ^ mixLen y ∧ Near x 0 (twoPow 1400) ∧ Near x (σ * mantissa y 0 * twoPow (mixLow y)) (twoPow (mixLow y + 109)) := by
    have := flag.1 h; norm_num [mantissa, twoPow_add 1024, one, pow_mul, Near, σ] at this ⊢; exact this
  unfold fieldErr; extract_lets b e z u fits miss
  --> b e z u fits : ℕ;  miss : ℕ → ℕ → ℕ
  --> ⊢ Near (v * (x * unit c f)) (v * weight c o f) (twoPow (outUnit o) * ↑(if b = 0 then 0 else scaleUp b (if fits = 1 then e + 109 else 1400 + fieldExp (baseOf c) f) u + scaleUp b z u + ∑ k ∈ range (colCount o), scaleUp (b * miss (coefOf (colOf (baseOf c) o k) f) (fits * mixDigit y (z - e + 27 * k))) (z + 27 * k) u))
  split; /-> h✝ : b = 0  ⊢ Near (v * (x * unit c f)) (v * weight c o f) (twoPow (outUnit o) * ↑0) -/ · simp [show v = 0 by simpa [show BD f = 0 from ‹_›] using hv, Near]
  --> h✝ : ¬b = 0  ⊢ Near (v * (x * unit c f)) (v * weight c o f) (twoPow (outUnit o) * ↑(… + …))
  rw [Nat.cast_add, Nat.cast_add, Nat.cast_sum, mul_add, mul_add, weight, mul_sum, mul_sum]
  --> ⊢ Near (v * (x * unit c f)) (∑ i ∈ range (colCount o), v * (twoPow 970 * twoPow (outExp o + 27 * i) * (↑(coefOf (colOf (baseOf c) o i) f) - 134217728))) (twoPow (outUnit o) * ↑(scaleUp b … u) + twoPow (outUnit o) * ↑(scaleUp b z u) + ∑ i ∈ range (colCount o), twoPow (outUnit o) * ↑(scaleUp (b * miss (coefOf (colOf (baseOf c) o i) f) (fits * mixDigit y (z - e + 27 * i))) (z + 27 * i) u))
  apply Near.trans (y := v * ∑ k ∈ range (colCount o), twoPow 970 * twoPow (outExp o + 27 * k) * (σ * ↑(fits * mixDigit y (z - e + 27 * k))))
  swap
  --> ⊢ Near (v * ∑ k ∈ range (colCount o), twoPow 970 * twoPow (outExp o + 27 * k) * (σ * ↑(fits * mixDigit y (z - e + 27 * k)))) … (∑ i ∈ range (colCount o), …)
  · rw [mul_sum]; refine .sum fun k _ => K _ (.scale ?_ (P ..)) (add_assoc ..).symm
    --> k : ℕ;  x✝ : k < colCount o
    --> ⊢ Near … (↑(coefOf (colOf (baseOf c) o k) f) - 134217728) ↑(miss (coefOf (colOf (baseOf c) o k) f) (fits * mixDigit y (z - e + 27 * k)))
    generalize fits * _ = m, coefOf _ _ = n
    --> m n : ℕ  ⊢ Near (σ * ↑m) (↑n - 134217728) ↑(miss n m)
    simp only [Near, abs_le, σ, miss]; /-> ⊢ -↑(if mixSign y = 0 then n - (134217728 + m) + (134217728 + m - n) else max (n + m) 134217728 - min (n + m) 134217728) ≤ (if mixSign y = 0 then 1 else -1) * ↑m - (↑n - 134217728) ∧ (if mixSign y = 0 then 1 else -1) * ↑m - (↑n - 134217728) ≤ ↑(if mixSign y = 0 then n - (134217728 + m) + (134217728 + m - n) else max (n + m) 134217728 - min (n + m) 134217728) -/ split <;> norm_cast <;> simp only [Int.subNatNat_eq_coe] <;> omega
  --> ⊢ Near (v * (x * unit c f)) (v * ∑ k ∈ range (colCount o), twoPow 970 * twoPow (outExp o + 27 * k) * (σ * ↑(fits * mixDigit y (z - e + 27 * k)))) (… + …)
  rw [← mul_one b]
  --> ⊢ Near (v * (x * unit c f)) … (twoPow (outUnit o) * ↑(scaleUp (b * 1) … u) + twoPow (outUnit o) * ↑(scaleUp (b * 1) z u))
  refine (K (β := σ * fits * mantissa y 0 * twoPow (mixLow y) * unit c f) (a := fieldExp (baseOf c) f) (b := if fits = 1 then mixLow y + 109 else 1400) 1 ?_
    (by split <;> omega)).trans (K 1 ?_ rfl) <;> by_cases F : e ≤ z ∧ mixLen y ≤ z - e + 27 * colCount o <;>
    simp only [fits, F, and_self, if_true, if_false, zero_ne_one, Nat.cast_one, mul_one, one_mul, unit]
  --> F : e ≤ z ∧ mixLen y ≤ z - e + 27 * colCount o
  --> ⊢ Near (x * twoPow (fieldExp (baseOf c) f)) (σ * ↑(mantissa y 0) * twoPow (mixLow y) * twoPow (fieldExp (baseOf c) f)) (twoPow (fieldExp (baseOf c) f) * twoPow (mixLow y + 109))
  · exact (h.scale (twoPow_pos _)).of (by ring) rfl
  --> F : ¬(e ≤ z ∧ mixLen y ≤ z - e + 27 * colCount o)
  --> ⊢ Near (x * twoPow (fieldExp (baseOf c) f)) (σ * ↑0 * ↑(mantissa y 0) * twoPow (mixLow y) * twoPow (fieldExp (baseOf c) f)) (twoPow (fieldExp (baseOf c) f) * twoPow 1400)
  · exact (big.scale (twoPow_pos (fieldExp (baseOf c) f))).of (by push_cast; ring) rfl
  --> F : e ≤ z ∧ mixLen y ≤ z - e + 27 * colCount o
  --> ⊢ Near (σ * ↑(mantissa y 0) * twoPow (mixLow y) * twoPow (fieldExp (baseOf c) f)) (∑ x ∈ range (colCount o), twoPow 970 * twoPow (outExp o + 27 * x) * (σ * ↑(mixDigit y (z - e + 27 * x)))) (twoPow 970 * twoPow (outExp o))
  · obtain ⟨p, hp⟩ := Nat.exists_eq_add_of_le F.1
    --> p : ℕ;  hp : z = e + p
    rw [hp, Nat.add_sub_cancel_left] at F ⊢
    --> F : e ≤ e + p ∧ mixLen y ≤ p + 27 * colCount o
    --> ⊢ Near … (∑ x ∈ range (colCount o), … * (σ * ↑(mixDigit y (p + 27 * x)))) (twoPow 970 * twoPow (outExp o))
    have S := mixDigit_sum y p (colCount o)
    --> S : ∑ k ∈ range (colCount o), 2 ^ (27 * k) * mixDigit y (p + 27 * k) = mantissa y 0 / 2 ^ p % 2 ^ (27 * colCount o)
    rw [Nat.mod_eq_of_lt (Nat.div_lt_of_lt_mul (by grw [← pow_add, ← F.2] <;> norm_cast at lt ⊢))] at S
    --> S : ∑ k ∈ range (colCount o), 2 ^ (27 * k) * mixDigit y (p + 27 * k) = mantissa y 0 / 2 ^ p
    have N : Near (mantissa y 0 / 2 ^ p) ↑(mantissa y 0 / 2 ^ p) 1 := by
      rw [← Nat.floor_div_eq_div (K := ℝ)]; push_cast; /-> ⊢ Near (↑(mantissa y 0) / 2 ^ p) (↑⌊↑(mantissa y 0) / 2 ^ p⌋₊) 1 -/ exact Nat.abs_sub_floor_le (by positivity)
    have E : twoPow 970 * twoPow (outExp o) = twoPow (mixLow y) * twoPow (fieldExp (baseOf c) f + p) := by
      simp only [twoPow_eq, ← zpow_add₀ (two_ne_zero' ℝ)]; congr 1; /-> ⊢ ↑970 - 1024 + (↑(outExp o) - 1024) = ↑(mixLow y) - 1024 + (↑(fieldExp (baseOf c) f + p) - 1024) -/ omega
    refine ((N.mul σ).scale (P 970 (outExp o))).of (congrArg₂ _ ?_ ?_) (by simp [hσ])
    --> ⊢ … * twoPow (fieldExp (baseOf c) f) = twoPow 970 * twoPow (outExp o) * (σ * (↑(mantissa y 0) / 2 ^ p))
    · rw [E, twoPow_add]; /-> ⊢ … = twoPow (mixLow y) * (twoPow (fieldExp (baseOf c) f) * 2 ^ p) * (σ * (↑(mantissa y 0) / 2 ^ p)) -/ field_simp
    --> ⊢ ∑ x ∈ range (colCount o), … = twoPow 970 * twoPow (outExp o) * (σ * ↑(mantissa y 0 / 2 ^ p))
    · push_cast [← S, mul_sum, twoPow_add]; congr! 1; /-> a✝ : x✝ ∈ range (colCount o)  ⊢ twoPow 970 * (twoPow (outExp o) * 2 ^ (27 * x✝)) * (σ * ↑(mixDigit y (p + 27 * x✝))) = twoPow 970 * twoPow (outExp o) * (σ * (2 ^ (27 * x✝) * ↑(mixDigit y (p + 27 * x✝)))) -/ ring
  --> F : ¬(e ≤ z ∧ mixLen y ≤ z - e + 27 * colCount o)
  --> ⊢ Near (σ * ↑0 * ↑(mantissa y 0) * twoPow (mixLow y) * twoPow (fieldExp (baseOf c) f)) (∑ x ∈ range (colCount o), twoPow 970 * twoPow (outExp o + 27 * x) * (σ * ↑(0 * mixDigit y (z - e + 27 * x)))) (twoPow 970 * twoPow (outExp o))
  · simpa [Near] using (P 970 (outExp o)).le

theorem pos_mono (h : posOk c s I V = 1) (hm : m ≤ n) (hn : n ≤ inCount c s) : posField c s I V m ≤ posField c s I V n := by
  induction n, hm using Nat.le_induction with
  --> hn : m ≤ inCount c s  ⊢ posField c s I V m ≤ posField c s I V m
  | base => rfl
  --> e : n ≤ inCount c s → posField c s I V m ≤ posField c s I V n;  hn : n + 1 ≤ inCount c s
  --> ⊢ posField c s I V m ≤ posField c s I V (n + 1)
  | succ n _ e => exact (e (by omega)).trans (flag.1 ((flag.1 h).2.2.2.2.1 n hn)).1

theorem pos_runs (h : posOk c s I V = 1) (hm : m ≤ outCount c s) (ho : outId c s m I V = o) :
    Runs c o (max (posField c s I V (bandLow c s m)) (outFirst c o)) (min (posField c s I V (bandHigh c s m)) (outLast c o)) := by
  obtain ⟨-, -, -, -, -, z, h⟩ := flag.1 h
  --> z : colCount (outId c s (outCount c s) I V) = 0
  --> h : ∀ m < outCount c s, (fun m => have o := outId c s m I V; have lo := max (posField c s I V (bandLow c s m)) (outFirst c o); have hi := min (posField c s I V (bandHigh c s m)) (outLast c o); if ∀ k < colCount o, runOk (baseOf c) (colOf (baseOf c) o k) lo hi = 1 then 1 else 0) m = 1
  subst ho
  --> ⊢ Runs c (outId c s m I V) (max (posField c s I V (bandLow c s m)) (outFirst c (outId c s m I V))) (min (posField c s I V (bandHigh c s m)) (outLast c (outId c s m I V)))
  obtain rfl | hm := hm.eq_or_lt
  --> hm : outCount c s ≤ outCount c s
  --> ⊢ Runs c (outId c s (outCount c s) I V) (max (posField c s I V (bandLow c s (outCount c s))) (outFirst c (outId c s (outCount c s) I V))) (min (posField c s I V (bandHigh c s (outCount c s))) (outLast c (outId c s (outCount c s) I V)))
  exacts [fun _ _ => by omega, (flag.1 (h m hm) :)]

namespace Half
variable (H : Half d c s)
include H

theorem fields (hI : I < 2 * rowHalf c s) (hV : V < 2 * colHalf c s) (h : posOk c s I V = 1) (hn : n < inCount c s) (hq : q < 256)
    (ha : posField c s I V n = a) (hb : posField c s I V (n + 1) = b) : (∀ f < b - a, |(fieldVal d c q (a + f) : ℝ)| ≤ BD (a + f)) ∧
    Near (number d c q s I V n) (∑ f ∈ .range (b - a), unit c (a + f) * fieldVal d c q (a + f)) (errNum c s I V n) := by
  obtain ⟨_, _, _, wide, num, -⟩ := flag.1 h
  --> left✝² : posField c s I V 0 % 2 = 0;  left✝¹ : posField c s I V (inCount c s) % 2 = 0
  --> left✝ : posField c s I V (inCount c s) ≤ taskLen (chainTask c)
  --> wide : ∀ w < (posField c s I V (inCount c s) - posField c s I V 0) / 2, wideOk (baseOf c) (posField c s I V 0 + 2 * w) = 1
  --> num : ∀ n < inCount c s, numOk c s I V n = 1
  have F (f) (_ : posField c s I V 0 ≤ f) (_ : f < posField c s I V (inCount c s)) := field_eq (w := f / 2) (f := f) H.toOk
    (by convert wide ((f - posField c s I V 0) / 2) (by omega) using 2; omega) (by omega) hq (by omega)
  --> F : ∀ (f : ℕ), posField c s I V 0 ≤ f → f < posField c s I V (inCount c s) → |fieldVal d c q f| ≤ ↑(boundOf (baseOf c) f) ∧ (GoodPiece c (kindOf c s) (headOf (baseOf c) f 2) → unit c f * ↑(fieldVal d c q f) + (carry d c q (f + 1) - carry d c q f) = unit c f * ↑(pieceVal d c (kindOf c s) q (headOf (baseOf c) f 2)))
  have M (n hn) := And.intro (pos_mono h (Nat.zero_le n) hn) (pos_mono h hn le_rfl)
  --> M : ∀ n ≤ inCount c s, posField c s I V 0 ≤ posField c s I V n ∧ posField c s I V n ≤ posField c s I V (inCount c s)
  have C (n) (hn : n ≤ inCount c s) : carry d c q (posField c s I V n) = 0 := ite_eq_left_iff.2 fun z => by
    --> hn✝ : n✝ < inCount c s;  ha : posField c s I V n✝ = a;  hb : posField c s I V (n✝ + 1) = b
    --> hn : n ≤ inCount c s;  z : ¬isSplit (baseOf c) (posField c s I V n) = 0
    --> ⊢ unit c (posField c s I V n) * ↑(fieldVal d c q (posField c s I V n)) = 0
    have := (ite_ne_right_iff.1 z).1.1
    --> this : posField c s I V n % 2 = 1
    obtain ⟨l, _⟩ := M n hn
    --> l : posField c s I V 0 ≤ posField c s I V n
    --> right✝ : posField c s I V n ≤ posField c s I V (inCount c s)
    obtain - | n := n; /-> ha : posField c s I V n = a;  hb : posField c s I V (n + 1) = b;  hn : 0 ≤ inCount c s;  z : ¬isSplit (baseOf c) (posField c s I V 0) = 0;  this : posField c s I V 0 % 2 = 1;  l : posField c s I V 0 ≤ posField c s I V 0;  right✝ : posField c s I V 0 ≤ posField c s I V (inCount c s)  ⊢ unit c (posField c s I V 0) * ↑(fieldVal d c q (posField c s I V 0)) = 0 -/ · omega
    --> hn : n + 1 ≤ inCount c s;  z : ¬isSplit (baseOf c) (posField c s I V (n + 1)) = 0
    --> this : posField c s I V (n + 1) % 2 = 1;  l : posField c s I V 0 ≤ posField c s I V (n + 1)
    --> right✝ : posField c s I V (n + 1) ≤ posField c s I V (inCount c s)
    --> ⊢ unit c (posField c s I V (n + 1)) * ↑(fieldVal d c q (posField c s I V (n + 1))) = 0
    have e := (F _ l (by omega)).1
    --> e : |fieldVal d c q (posField c s I V (n + 1))| ≤ ↑(boundOf (baseOf c) (posField c s I V (n + 1)))
    simp [(flag.1 (num n hn)).2.1.resolve_left z] at e; /-> e : fieldVal d c q (posField c s I V (n + 1)) = 0 -/ simp [e]
  have := M n hn.le; have := M (n + 1) hn
  --> this✝ : posField c s I V 0 ≤ posField c s I V n ∧ posField c s I V n ≤ posField c s I V (inCount c s)
  --> this : posField c s I V 0 ≤ posField c s I V (n + 1) ∧ posField c s I V (n + 1) ≤ posField c s I V (inCount c s)
  obtain ⟨good, e⟩ := number_near H.toOk (num n hn) hq (H.stat I hI n hn) (fun g hg => H.vec V hV g hg _ (by omega)) ha hb
  --> good : ∀ f < b - a, GoodPiece c (kindOf c s) (headOf (baseOf c) (a + f) 2)
  --> e : Near (number d c q s I V n) (∑ f ∈ range (b - a), unit c (a + f) * ↑(pieceVal d c (kindOf c s) q (headOf (baseOf c) (a + f) 2))) (errNum c s I V n)
  refine ⟨fun f _ => mod_cast (F _ (by omega) (by omega)).1, ?_⟩
  --> ⊢ Near (number d c q s I V n) (∑ f ∈ range (b - a), unit c (a + f) * ↑(fieldVal d c q (a + f))) (errNum c s I V n)
  have T := sum_range_sub (fun f => carry d c q (a + f)) (b - a)
  --> T : ∑ i ∈ range (b - a), (carry d c q (a + (i + 1)) - carry d c q (a + i)) = carry d c q (a + (b - a)) - carry d c q (a + 0)
  subst ha hb
  --> good : ∀ f < posField c s I V (n + 1) - posField c s I V n, GoodPiece c (kindOf c s) (headOf (baseOf c) (posField c s I V n + f) 2)
  --> e : Near (number d c q s I V n) (∑ f ∈ range (posField c s I V (n + 1) - posField c s I V n), unit c (posField c s I V n + f) * ↑(pieceVal d c (kindOf c s) q (headOf (baseOf c) (posField c s I V n + f) 2))) (errNum c s I V n)
  --> T : ∑ i ∈ range (posField c s I V (n + 1) - posField c s I V n), (carry d c q (posField c s I V n + (i + 1)) - carry d c q (posField c s I V n + i)) = carry d c q (posField c s I V n + (posField c s I V (n + 1) - posField c s I V n)) - carry d c q (posField c s I V n + 0)
  --> ⊢ Near (number d c q s I V n) (∑ f ∈ range (posField c s I V (n + 1) - posField c s I V n), unit c (posField c s I V n + f) * ↑(fieldVal d c q (posField c s I V n + f))) (errNum c s I V n)
  rw [Nat.add_sub_cancel' (pos_mono h n.le_succ hn), add_zero, C (n + 1) hn, C n hn.le, sub_self] at T
  --> T : ∑ i ∈ range (posField c s I V (n + 1) - posField c s I V n), (carry d c q (posField c s I V n + (i + 1)) - carry d c q (posField c s I V n + i)) = 0
  rwa [← sum_eq fun f hf => (F _ (by omega) (by omega)).2 (good f hf), sum_add_distrib, add_eq_left.2 (by exact T)] at e

theorem mixed (hI : I < 2 * rowHalf c s) (hV : V < 2 * colHalf c s) (h : posOk c s I V = 1) (hm : m ≤ outCount c s) (hq : q < 256) (u)
    (ho : outId c s m I V = o) : lastErr o + ∑ n ∈ .range (inCount c s),
      |mixOf c s m n * number d c q s I V n - share d c q o (posField c s I V n) (posField c s I V (n + 1))| ≤ errZ c s m I V u := by
  obtain ⟨_, band, mix⟩ := flag.1 ((flag.1 H.now).1 m (by omega))
  --> left✝ : max (bandLow c s m) (bandHigh c s m) ≤ inCount c s
  --> band : ∀ n < inCount c s, bandLow c s m ≤ n ∧ n < bandHigh c s m ∨ mixOf c s m n = 0
  --> mix : ∀ n < bandHigh c s m, mixOk (mixOf c s m n) (mixId c s m n) = 1
  have mag (n) (hn : n < inCount c s) : |number d c q s I V n| ≤ errNum c s I V n + magNum (baseOf c) (posField c s I V n) (posField c s I V (n + 1)) := by
    obtain ⟨b, e⟩ := H.fields hI hV h hn hq rfl rfl
    --> b : ∀ f < posField c s I V (n + 1) - posField c s I V n, |↑(fieldVal d c q (posField c s I V n + f))| ≤ ↑(boundOf (baseOf c) (posField c s I V n + f))
    --> e : Near (number d c q s I V n) (∑ f ∈ range (posField c s I V (n + 1) - posField c s I V n), unit c (posField c s I V n + f) * ↑(fieldVal d c q (posField c s I V n + f))) (errNum c s I V n)
    simpa [Near, magNum, unit] using e.trans (.sum fun f hf => .scale (y := 0) (e := BD _) (by simpa [Near] using b f hf) (twoPow_pos _))
  have zero {a b} (e : b ≤ max (posField c s I V (bandLow c s m)) (outFirst c o) ∨ min (posField c s I V (bandHigh c s m)) (outLast c o) ≤ a) :
      share d c q o a b = 0 := sum_eq_zero fun f hf => mul_eq_zero_of_right _ <| sum_eq_zero fun k hk => by
    --> a b : ℕ
    --> e : b ≤ max (posField c s I V (bandLow c s m)) (outFirst c o) ∨ min (posField c s I V (bandHigh c s m)) (outLast c o) ≤ a
    --> f : ℕ;  hf : f ∈ Ico a b;  k : ℕ;  hk : k ∈ range (colCount o)
    --> ⊢ twoPow 970 * twoPow (outExp o + 27 * k) * (↑(coefOf (colOf (baseOf c) o k) f) - 134217728) = 0
    have := mem_Ico.1 hf
    --> this : a ≤ f ∧ f < b
    simp [not_not.1 <| mt (run_support (f := f) (pos_runs h hm ho k (mem_range.1 hk))) (by omega)]
  simp only [errZ, errOut, ho]; split
  --> h✝ : colCount o = 0 ∧ outLanes o = 0 ∧ u = 1
  --> ⊢ … ≤ twoPow 1400 * ∑ n ∈ range (inCount c s), (errNum c s I V n + magNum (baseOf c) (posField c s I V n) (posField c s I V (n + 1)))
  · rename_i z
    --> z : colCount o = 0 ∧ outLanes o = 0 ∧ u = 1
    rw [lastErr, if_pos z.2.1, zero_add, mul_sum]
    --> ⊢ … ≤ ∑ i ∈ range (inCount c s), twoPow 1400 * (errNum c s I V i + magNum (baseOf c) (posField c s I V i) (posField c s I V (i + 1)))
    gcongr with n hn; rw [mem_range] at hn
    --> n : ℕ;  hn : n < inCount c s
    --> ⊢ … ≤ twoPow 1400 * (errNum c s I V n + magNum (baseOf c) (posField c s I V n) (posField c s I V (n + 1)))
    have := (twoPow_pos 1400).le
    --> this : 0 ≤ twoPow 1400
    simp [share, weight, z]; gcongr; swap; /-> ⊢ |number d c q s I V n| ≤ errNum c s I V n + magNum (baseOf c) (posField c s I V n) (posField c s I V (n + 1)) -/ exact mag n hn
    --> ⊢ |mixOf c s m n| ≤ twoPow 1400
    obtain e | e := band n hn
    --> e : bandLow c s m ≤ n ∧ n < bandHigh c s m
    exacts [(flag.1 (mix n e.2)).2.1, by simpa [e]]
  --> h✝ : ¬(colCount o = 0 ∧ outLanes o = 0 ∧ u = 1)  ⊢ (long)
  refine add_le_add le_rfl ?_
  rw [← sum_subset (s₁ := Ico (bandLow c s m) (bandHigh c s m)) (fun _ => by simp; omega), sum_Ico_eq_sum_range]
  · gcongr with i hi; rw [mem_range] at hi
    --> i : ℕ;  hi : i < bandHigh c s m - bandLow c s m  ⊢ (long)
    generalize hn : bandLow c s m + i = n
    --> n : ℕ;  hn : bandLow c s m + i = n
    --> ⊢ … ≤ if posField c s I V n < outLast c o ∧ outFirst c o < posField c s I V (n + 1) then |mixOf c s m n| * errNum c s I V n + twoPow (outUnit o) * ↑(nearErr (baseOf c) o (mixId c s m n) (posField c s I V n) (posField c s I V (n + 1))) else |mixOf c s m n| * (errNum c s I V n + magNum (baseOf c) (posField c s I V n) (posField c s I V (n + 1)))
    split
    --> h✝ : posField c s I V n < outLast c o ∧ outFirst c o < posField c s I V (n + 1)
    --> ⊢ |mixOf c s m n * number d c q s I V n - share d c q o (posField c s I V n) (posField c s I V (n + 1))| ≤ |mixOf c s m n| * errNum c s I V n + twoPow (outUnit o) * ↑(nearErr (baseOf c) o (mixId c s m n) (posField c s I V n) (posField c s I V (n + 1)))
    · obtain ⟨b, e⟩ := H.fields (n := n) hI hV h (by omega) hq rfl rfl
      --> b : ∀ f < posField c s I V (n + 1) - posField c s I V n, |↑(fieldVal d c q (posField c s I V n + f))| ≤ ↑(boundOf (baseOf c) (posField c s I V n + f))
      --> e : Near (number d c q s I V n) (∑ f ∈ range (posField c s I V (n + 1) - posField c s I V n), unit c (posField c s I V n + f) * ↑(fieldVal d c q (posField c s I V n + f))) (errNum c s I V n)
      refine (e.mul _).trans ?_
      --> ⊢ Near (mixOf c s m n * ∑ f ∈ range (posField c s I V (n + 1) - posField c s I V n), unit c (posField c s I V n + f) * ↑(fieldVal d c q (posField c s I V n + f))) (share d c q o (posField c s I V n) (posField c s I V (n + 1))) (twoPow (outUnit o) * …)
      push_cast [share, sum_Ico_eq_sum_range, nearErr, mul_sum]
      --> ⊢ Near (∑ i ∈ …, mixOf c s m n * (unit c (posField c s I V n + i) * ↑(fieldVal d c q (posField c s I V n + i)))) (∑ k ∈ range (posField c s I V (n + 1) - posField c s I V n), ↑(fieldVal d c q (posField c s I V n + k)) * weight c o (posField c s I V n + k)) (∑ i ∈ range (posField c s I V (n + 1) - posField c s I V n), twoPow (outUnit o) * ↑(fieldErr (baseOf c) o (mixId c s m n) (posField c s I V n + i)))
      exact .sum fun f hf => (weight_near (mix n (by omega)) (b f hf)).of (by ring) rfl
    --> h✝ : ¬(posField c s I V n < outLast c o ∧ outFirst c o < posField c s I V (n + 1))
    --> ⊢ |mixOf c s m n * number d c q s I V n - share d c q o (posField c s I V n) (posField c s I V (n + 1))| ≤ |mixOf c s m n| * (errNum c s I V n + magNum (baseOf c) (posField c s I V n) (posField c s I V (n + 1)))
    · grw [zero (by omega), sub_zero, abs_mul, mag n (by omega)]
  --> ⊢ ∀ x ∈ range (inCount c s), x ∉ Ico (bandLow c s m) (bandHigh c s m) → |mixOf c s m x * number d c q s I V x - share d c q o (posField c s I V x) (posField c s I V (x + 1))| = 0
  · simp only [mem_range, mem_Ico]; intro n hn e
    --> n : ℕ;  hn : n < inCount c s;  e : ¬(bandLow c s m ≤ n ∧ n < bandHigh c s m)
    --> ⊢ |mixOf c s m n * number d c q s I V n - share d c q o (posField c s I V n) (posField c s I V (n + 1))| = 0
    have := @pos_mono c (n + 1) (bandLow c s m) s I V h; have := @pos_mono c (bandHigh c s m) n s I V h
    --> this✝ : n + 1 ≤ bandLow c s m → bandLow c s m ≤ inCount c s → posField c s I V (n + 1) ≤ posField c s I V (bandLow c s m)
    --> this : bandHigh c s m ≤ n → n ≤ inCount c s → posField c s I V (bandHigh c s m) ≤ posField c s I V n
    rw [(band n hn).resolve_left e, zero (by omega)]; /-> ⊢ |0 * number d c q s I V n - 0| = 0 -/ simp

theorem value (hm : m < outCount c s) (hx : x < 32 * rowHalf c s) (hy : y < 32 * colHalf c s) (R : Runs c o a b) (hz : flipOf c s (x / 16) (y / 16) = z)
    (ho : (if z = 2 then outId c s m (y / 16) (x / 16) else outId c s m (x / 16) (y / 16)) = o) :
    half d c s m x y = outVal d c (source z (x % 16) (y % 16)) o ∧ ∃ v T, outOk (baseOf c) v T o z = 1 := by
  obtain ⟨v, h⟩ := flag.1 ((flag.1 H.now).2 (x / 16) (by omega))
  --> v : ∀ m < outCount c s, ∀ p < 2, vecOk c s (vecId c s m (x / 16) p) = 1
  --> h : ∀ V < 2 * colHalf c s, (flipOf c s (x / 16) V = 2 ∨ posOk c s (x / 16) V = 1) ∧ ∀ m < outCount c s, outOk (baseOf c) (vecId c s m (x / 16) (V % 2)) (V / 2) (if flipOf c s (x / 16) V = 2 then outId c s m V (x / 16) else outId c s m (x / 16) V) (flipOf c s (x / 16) V) = 1
  replace h := (h (y / 16) (by omega)).2 m hm
  --> h : outOk (baseOf c) (vecId c s m (x / 16) (y / 16 % 2)) (y / 16 / 2) (if flipOf c s (x / 16) (y / 16) = 2 then outId c s m (y / 16) (x / 16) else outId c s m (x / 16) (y / 16)) (flipOf c s (x / 16) (y / 16)) = 1
  rw [hz, ho, Nat.div_div_eq_div_mul] at h
  --> h : outOk (baseOf c) (vecId c s m (x / 16) (y / 16 % 2)) (y / (16 * 2)) o z = 1
  exact ⟨(if_pos ⟨hm, hx, hy⟩).trans <| tapeVec_eq H.range h (goodVec (v m hm _ (by omega)) H.stop) R (by omega) (by omega), _, _, h⟩

theorem pos (hx : x < 32 * rowHalf c s) (hy : y < 32 * colHalf c s) (h : mirrored c s = 0 ∨ y ≤ x) :
    posOk c s (x / 16) (y / 16) = 1 ∧ flipOf c s (x / 16) (y / 16) ≠ 2 ∧ source (flipOf c s (x / 16) (y / 16)) (x % 16) (y % 16) = 16 * (x % 16) + y % 16 := by
  have := ((flag.1 ((flag.1 H.now).2 (x / 16) (by omega))).2 (y / 16) (by omega)).1
  --> this : flipOf c s (x / 16) (y / 16) = 2 ∨ posOk c s (x / 16) (y / 16) = 1
  unfold source flipOf at *; grind

theorem near (hm : m < outCount c s) (hx : x < 32 * rowHalf c s) (hy : y < 32 * colHalf c s) (h : mirrored c s = 0 ∨ y ≤ x) (u) :
    Near (half d c s m x y) (∑ n ∈ .range (inCount c s), mixOf c s m n * number d c (16 * (x % 16) + y % 16) s (x / 16) (y / 16) n)
      (errZ c s m (x / 16) (y / 16) u) := by
  obtain ⟨h, z, q⟩ := H.pos hx hy h
  --> h : posOk c s (x / 16) (y / 16) = 1;  z : flipOf c s (x / 16) (y / 16) ≠ 2
  --> q : source (flipOf c s (x / 16) (y / 16)) (x % 16) (y % 16) = 16 * (x % 16) + y % 16
  have R := pos_runs h hm.le rfl
  --> R : Runs c (outId c s m (x / 16) (y / 16)) (max (posField c s (x / 16) (y / 16) (bandLow c s m)) (outFirst c (outId c s m (x / 16) (y / 16)))) (min (posField c s (x / 16) (y / 16) (bandHigh c s m)) (outLast c (outId c s m (x / 16) (y / 16))))
  obtain ⟨e, v, T, out⟩ := H.value hm hx hy R rfl (if_neg z)
  --> e : half d c s m x y = outVal d c (source (flipOf c s (x / 16) (y / 16)) (x % 16) (y % 16)) (outId c s m (x / 16) (y / 16))
  --> v T : ℕ
  --> out : outOk (baseOf c) v T (outId c s m (x / 16) (y / 16)) (flipOf c s (x / 16) (y / 16)) = 1
  have := (flag.1 ((flag.1 H.now).1 m (by omega))).1
  --> this : max (bandLow c s m) (bandHigh c s m) ≤ inCount c s
  rw [e, q]
  --> ⊢ Near (outVal d c (16 * (x % 16) + y % 16) (outId c s m (x / 16) (y / 16))) … (errZ c s m (x / 16) (y / 16) u)
  refine ((outVal_near out R (le_max_of_le_left (pos_mono h (Nat.zero_le _) (by omega))) (min_le_of_left_le (pos_mono h (by omega) le_rfl))).trans ?_).mono
    (H.mixed (q := 16 * (x % 16) + y % 16) (by omega) (by omega) h hm.le (by omega) u rfl)
  --> ⊢ Near (share d c (16 * (x % 16) + y % 16) (outId c s m (x / 16) (y / 16)) (posField c s (x / 16) (y / 16) 0) (posField c s (x / 16) (y / 16) (inCount c s))) … (∑ n ∈ range (inCount c s), |mixOf c s m n * number d c (16 * (x % 16) + y % 16) s (x / 16) (y / 16) n - share d c (16 * (x % 16) + y % 16) (outId c s m (x / 16) (y / 16)) (posField c s (x / 16) (y / 16) n) (posField c s (x / 16) (y / 16) (n + 1))|)
  refine (Near.sum fun _ _ => le_rfl).symm.of (congrArg (· - _) (.symm ?_)) rfl
  --> ⊢ ∑ t ∈ range (inCount c s), share d c (16 * (x % 16) + y % 16) (outId c s m (x / 16) (y / 16)) (posField c s (x / 16) (y / 16) t) (posField c s (x / 16) (y / 16) (t + 1)) = share d c (16 * (x % 16) + y % 16) (outId c s m (x / 16) (y / 16)) (posField c s (x / 16) (y / 16) 0) …
  exact sum_range_induction _ (fun n => share _ _ _ _ _ (posField c s _ _ n)) (by simp [share]) _ fun n hn =>
    (sum_Ico_consecutive _ (pos_mono h n.zero_le hn.le) (pos_mono h n.le_succ hn)).symm

theorem tail (hx : x < 32 * rowHalf c s) (hy : y < 32 * colHalf c s) (h : mirrored c s = 0) (u) :
    ∑ n ∈ .range (inCount c s), |mixOf c s (outCount c s) n * number d c (16 * (x % 16) + y % 16) s (x / 16) (y / 16) n|
      ≤ errZ c s (outCount c s) (x / 16) (y / 16) u := by
  replace h := (H.pos hx hy (.inl h)).1
  --> h : posOk c s (x / 16) (y / 16) = 1
  grw [← H.mixed (q := 16 * (x % 16) + y % 16) (by omega) (by omega) h le_rfl (by omega) u rfl]
  --> ⊢ … ≤ lastErr (outId c s (outCount c s) (x / 16) (y / 16)) + ∑ n ∈ range (inCount c s), |mixOf c s (outCount c s) n * number d c (16 * (x % 16) + y % 16) s (x / 16) (y / 16) n - share d c (16 * (x % 16) + y % 16) (outId c s (outCount c s) (x / 16) (y / 16)) (posField c s (x / 16) (y / 16) n) (posField c s (x / 16) (y / 16) (n + 1))|
  simp [share, weight, (flag.1 h).2.2.2.2.2.1, lastErr, laneErr, twoPow_eq]; /-> ⊢ 0 ≤ if outLanes … = 0 then 0 else 2 ^ (↑(outExp …) - 1024) * (1025 / 1024) -/ positivity

theorem symm (h : mirrored c s ≠ 0) (e : rowHalf c s = colHalf c s) : half d c s m x y = half d c s m y x := by
  wlog l : y ≤ x; /-> this : ∀ {d : Draw} {c m s x y : ℕ}, Half d c s → mirrored c s ≠ 0 → rowHalf c s = colHalf c s → y ≤ x → half d c s m x y = half d c s m y x;  l : ¬y ≤ x -/ · exact (this H h e (by omega)).symm
  --> l : y ≤ x
  by_cases k : m < outCount c s ∧ x < 32 * rowHalf c s
  swap; /-> k : ¬(m < outCount c s ∧ x < 32 * rowHalf c s) -/ rw [half, half, if_neg (by omega), if_neg (by omega)]
  --> k : m < outCount c s ∧ x < 32 * rowHalf c s
  obtain ⟨p, z, q⟩ := H.pos k.2 (by omega) (.inr l)
  --> p : posOk c s (x / 16) (y / 16) = 1;  z : flipOf c s (x / 16) (y / 16) ≠ 2
  --> q : source (flipOf c s (x / 16) (y / 16)) (x % 16) (y % 16) = 16 * (x % 16) + y % 16
  have R := pos_runs p k.1.le rfl
  --> R : Runs c (outId c s m (x / 16) (y / 16)) (max (posField c s (x / 16) (y / 16) (bandLow c s m)) (outFirst c (outId c s m (x / 16) (y / 16)))) (min (posField c s (x / 16) (y / 16) (bandHigh c s m)) (outLast c (outId c s m (x / 16) (y / 16))))
  rw [(H.value k.1 k.2 (by omega) R rfl (if_neg z)).1, q, (H.value k.1 (by omega) (by omega) R rfl _).1] <;> clear * - h l <;> grind [flipOf, source]

end Half
end
end Tape
end

section -- Tape.Tensor
/-! The static tables hold `A`, its transpose and `G`. -/
namespace Tape
open Finset Numerics Chance

variable {d : Draw} {a b c j k l n p r t u I N : ℕ}

theorem Checked.valid (C : Checked) : Valid d 0 := (flag.1 C.1 :)

theorem tile_key (h : tensorOk k j n I = 1) (hu : statId k j n I = u) (hl : l < statLimbs u) (ht : t < statLen u l) :
    (512 ≤ statAt u l + t ∧ statAt u l + t < tileCount k) ∧ letI q := keyOf k (statAt u l + t)
    keyCol q = t ∧ keyPlace q = t % partSize k j ∧ keyLimb q = l ∧ keyLevel q = n ∧ keyRow q = I ∧ keyStep q = j := by
  have := (flag.1 h).1 l (hu ▸ hl)
  --> this : 512 ≤ statAt (statId k j n I) l ∧ statAt (statId k j n I) l + statLen (statId k j n I) l ≤ tileCount k ∧ statLen (statId k j n I) l ≤ bondHalf k j ∧ ∀ t < statLen (statId k j n I) l, (fun l t q => if keyCol q = t ∧ keyPlace q = t % partSize k j ∧ keyLimb q = l ∧ keyLevel q = n ∧ keyRow q = I ∧ keyStep q = j then 1 else 0) l t (keyOf k (statAt (statId k j n I) l + t)) = 1
  simp only [hu, flag] at this
  --> this : 512 ≤ statAt u l ∧ statAt u l + statLen u l ≤ tileCount k ∧ statLen u l ≤ bondHalf k j ∧ ∀ t < statLen u l, keyCol (keyOf k (statAt u l + t)) = t ∧ keyPlace (keyOf k (statAt u l + t)) = t % partSize k j ∧ keyLimb (keyOf k (statAt u l + t)) = l ∧ keyLevel (keyOf k (statAt u l + t)) = n ∧ keyRow (keyOf k (statAt u l + t)) = I ∧ keyStep (keyOf k (statAt u l + t)) = j
  exact ⟨by omega, this.2.2.2 t ht⟩

theorem goodStat (h : tensorOk k j n I = 1) : GoodStat k (partSize k j) (statId k j n I) :=
  fun _ l _ t => have e := tile_key h rfl l t; ⟨e.1.2, e.2.2.1⟩

theorem loc_digit (hk : k ≠ 0) (ha : 512 ≤ a) (hr : r < 16) (ht : t < 16) : letI q := keyOf k a
    statDigit (table d k) a r t = min (if k = 1 then statDigit stat (mirror a) t r
      else gDigit d (keyStep q) (keyLevel q) (keyLimb q) (16 * keyRow q + r) (oldIndex (keyRow q + keyLevel q) (16 * keyCol q + t))) 536870912 := by
  have e (f : ℕ → ℕ) : halfOf (min (f (2 * (t / 2) + 1)) 536870912 + W34 * min (f (2 * (t / 2))) 536870912) (t + 1) = min (f t) 536870912 := by
    unfold halfOf; split
    --> h✝ : (t + 1) % 2 = 0  ⊢ … % 4294967296 = min (f t) 536870912
    exacts [by rw [show 2 * (t / 2) + 1 = t by omega]; omega, by rw [show 2 * (t / 2) = t by omega]; /-> h✝ : ¬(t + 1) % 2 = 0  ⊢ (min (f (t + 1)) 536870912 + 17179869184 * min (f t) 536870912) / 17179869184 = min (f t) 536870912 -/ omega]
  have : letI x := wordAt a r (t / 2); x / 128 = a ∧ x / 8 % 16 = r ∧ x % 8 = t / 2 ∧ ¬x < 65536 := by unfold wordAt; /-> ⊢ (128 * a + 8 * r + t / 2) / 128 = a ∧ (128 * a + 8 * r + t / 2) / 8 % 16 = r ∧ (128 * a + 8 * r + t / 2) % 8 = t / 2 ∧ ¬128 * a + 8 * r + t / 2 < 65536 -/ omega
  simp only [statDigit, table, hk, locWord, this, if_false]
  exact e fun t => if k = 1 then halfOf (stat (wordAt _ t _)) _ else gDigit _ _ _ _ _ (oldIndex _ (_ + t))

theorem transpose_eq (C : Checked) (h : tensorOk 1 j n (a / 16) = 1) (h0 : tensorOk 0 (aSites - 1 - j) n (b / 16) = 1) (hj : j < aSites)
    (hb : b < 32 * aHalf j) :
    2 ^ hardExp j (b / 16) / 2 ^ hardExp (j + 1) (a / 16) * statMat stat 0 (aSites - 1 - j) n b a = statMat (table d 1) 1 j n a b := by
  rw [statMat, mul_ite, mul_zero]
  --> ⊢ (if a / 16 % 2 = (b / 16 + n) % 2 then … * statVec stat (statId 0 (aSites - 1 - j) n (b / 16)) (b % 16) (a / 32) (a % 16) else 0) = statMat (table d 1) 1 j n a b
  refine if_ctx_congr (by omega) (fun p => ?_) fun _ => rfl
  --> p : b / 16 % 2 = (a / 16 + n) % 2
  --> ⊢ … = statVec (table d 1) (statId 1 j n (a / 16)) (a % 16) (b / 32) (b % 16)
  obtain ⟨z, m, pos, -⟩ := flag.1 C.2.1
  --> z : tileSum 0 0 = 0;  m : mirror 0 = 0;  pos : 0 < tileCount 0
  have zero : statDigit stat 0 (b % 16) (a % 16) = ZA := by
    have := abs_le.1 <| (single_le_sum (f := (|sdigit d 0 0 (b % 16) ·|)) (fun _ _ => abs_nonneg _) (mem_range.2 (show a % 16 < 16 by omega))).trans
      ((C.valid (d := d)).sum (r := b % 16) pos (by omega))
    --> this : -(↑(sumTo 0 (0 + 1)) - ↑(sumTo 0 0)) ≤ sdigit d 0 0 (b % 16) (a % 16) ∧ sdigit d 0 0 (b % 16) (a % 16) ≤ ↑(sumTo 0 (0 + 1)) - ↑(sumTo 0 0)
    simp only [sdigit, table, tileSum, if_true] at this z; /-> z : sumTo 0 (0 + 1) - sumTo 0 0 = 0;  this : … ≤ ↑(statDigit stat 0 (b % 16) (a % 16)) - 83886080 ∧ ↑(statDigit stat 0 (b % 16) (a % 16)) - 83886080 ≤ ↑(sumTo 0 (0 + 1)) - ↑(sumTo 0 0) -/ omega
  obtain ⟨-, e, -, twin, -⟩ := flag.1 h
  --> e : (statExp (statId 1 j n (a / 16)) + if 1 = 0 then 1024 + aExp (aSites - 1 - j) (a / 16) else if 1 = 1 then 1024 + hardExp (j + 1) (a / 16) else gExp j (a / 16)) = 2048
  --> twin : 1 ≠ 1 ∨ ∀ t < aHalf j, (fun t v => if ∀ l < max (statLimbs (statId 1 j n (a / 16))) (statLimbs v), statTile v l (a / 16 / 2) = mirror (statTile (statId 1 j n (a / 16)) l t) then 1 else 0) t (statId 0 (aSites - 1 - j) n (2 * t + (a / 16 + n) % 2)) = 1
  have e0 := (flag.1 h0).2.1
  --> e0 : (statExp (statId 0 (aSites - 1 - j) n (b / 16)) + if 0 = 0 then 1024 + aExp (aSites - 1 - (aSites - 1 - j)) (b / 16) else if 0 = 1 then 1024 + hardExp (aSites - 1 - j + 1) (b / 16) else gExp (aSites - 1 - j) (b / 16)) = 2048
  replace twin := flag.1 (twin.resolve_left (by simp) (b / 32) (by omega))
  --> twin : ∀ l < max (statLimbs (statId 1 j n (a / 16))) (statLimbs (statId 0 (aSites - 1 - j) n (2 * (b / 32) + (a / 16 + n) % 2))), statTile (statId 0 (aSites - 1 - j) n (2 * (b / 32) + (a / 16 + n) % 2)) l (a / 16 / 2) = mirror (statTile (statId 1 j n (a / 16)) l (b / 32))
  simp [show 2 * (b / 32) + (a / 16 + n) % 2 = b / 16 by omega, Nat.sub_sub_self (Nat.le_sub_one_of_lt hj)] at twin e e0
  --> twin : ∀ (l : ℕ), l < statLimbs (statId 1 j n (a / 16)) ∨ l < statLimbs (statId 0 (aSites - 1 - j) n (b / 16)) → statTile (statId 0 (aSites - 1 - j) n (b / 16)) l (a / 16 / 2) = …
  --> e : statExp (statId 1 j n (a / 16)) + (1024 + hardExp (j + 1) (a / 16)) = 2048
  --> e0 : statExp (statId 0 (aSites - 1 - j) n (b / 16)) + (1024 + aExp j (b / 16)) = 2048
  generalize hu : statId 1 _ _ _ = u, hv : statId 0 _ _ _ = v at *
  --> u v : ℕ;  hu : statId 1 j n (a / 16) = u;  hv : statId 0 (aSites - 1 - j) n (b / 16) = v
  --> twin : ∀ (l : ℕ), l < statLimbs u ∨ l < statLimbs v → statTile v l (a / 16 / 2) = mirror (statTile u l (b / 32))
  --> e : statExp u + (1024 + hardExp (j + 1) (a / 16)) = 2048
  --> e0 : statExp v + (1024 + aExp j (b / 16)) = 2048
  --> ⊢ … * statVec stat v (b % 16) (a / 32) (a % 16) = statVec (table d 1) u (a % 16) (b / 32) (b % 16)
  rw [statVec, statVec, ← sum_cut (le_max_right (statLimbs u) _) fun _ _ => rfl, ← sum_cut (le_max_left (statLimbs u) (statLimbs v)) fun _ _ => rfl, mul_sum]
  refine sum_eq fun l hl => ?_
  --> l : ℕ;  hl : l < max (statLimbs u) (statLimbs v)
  --> ⊢ (… * if l < statLimbs v then if a / 32 < statLen v l then twoPow (statExp v + 27 * l) * (↑(statDigit stat (statAt v l + a / 32) (b % 16) (a % 16)) - 83886080) else 0 else 0) = if l < statLimbs u then if b / 32 < statLen u l then twoPow (statExp u + 27 * l) * (↑(statDigit (table d 1) (statAt u l + b / 32) (a % 16) (b % 16)) - 83886080) else 0 else 0
  specialize twin l (by omega)
  --> twin : statTile v l (a / 16 / 2) = mirror (statTile u l (b / 32))
  rw [← ite_and, ← ite_and]
  --> ⊢ (… * if l < statLimbs v ∧ a / 32 < statLen v l then … else 0) = if l < statLimbs u ∧ b / 32 < statLen u l then … else 0
  trans twoPow (statExp u + 27 * l) * (statDigit stat (statTile v l (a / 32)) (b % 16) (a % 16) - ZA)
  --> ⊢ … = twoPow (statExp u + 27 * l) * (↑(statDigit stat (statTile v l (a / 32)) (b % 16) (a % 16)) - 83886080)
  · unfold statTile; split; swap; /-> h✝ : ¬(l < statLimbs v ∧ a / 32 < statLen v l)  ⊢ … * 0 = twoPow (statExp u + 27 * l) * (↑(statDigit stat 0 (b % 16) (a % 16)) - 83886080) -/ simp [zero]
    --> h✝ : l < statLimbs v ∧ a / 32 < statLen v l
    --> ⊢ … * (twoPow (statExp v + 27 * l) * …) = twoPow (statExp u + 27 * l) * (↑(statDigit stat (statAt v l + a / 32) (b % 16) (a % 16)) - 83886080)
    simp only [← mul_assoc, hardExp.eq_1 j, hj, if_true, ← zpow_natCast, twoPow_eq, ← zpow_add₀ (two_ne_zero' ℝ), ← zpow_sub₀ (two_ne_zero' ℝ)]
    --> ⊢ 2 ^ (↑(aExp j (b / 16)) - ↑(hardExp (j + 1) (a / 16)) + (↑(statExp v + 27 * l) - 1024)) * … = 2 ^ (↑(statExp u + 27 * l) - 1024) * …
    congr 2; /-> ⊢ … + (↑(statExp v + 27 * l) - 1024) = ↑(statExp u + 27 * l) - 1024 -/ omega
  --> ⊢ twoPow (statExp u + 27 * l) * (↑(statDigit stat (statTile v l (a / 32)) (b % 16) (a % 16)) - 83886080) = …
  rw [show a / 16 / 2 = a / 32 by omega, statTile.eq_1 u] at twin
  --> twin : statTile v l (a / 32) = mirror (if l < statLimbs u ∧ b / 32 < statLen u l then statAt u l + b / 32 else 0)
  split_ifs at twin ⊢ with k; swap; /-> k : ¬(l < statLimbs u ∧ b / 32 < statLen u l);  twin : statTile v l (a / 32) = mirror 0  ⊢ twoPow (statExp u + 27 * l) * (↑(statDigit stat (statTile v l (a / 32)) (b % 16) (a % 16)) - 83886080) = 0 -/ simp [twin, m, zero]
  --> k : l < statLimbs u ∧ b / 32 < statLen u l
  --> twin : statTile v l (a / 32) = mirror (statAt u l + b / 32)
  --> ⊢ twoPow (statExp u + 27 * l) * (↑(statDigit stat (statTile v l (a / 32)) (b % 16) (a % 16)) - 83886080) = twoPow (statExp u + 27 * l) * (↑(statDigit (table d 1) (statAt u l + b / 32) (a % 16) (b % 16)) - 83886080)
  rw [loc_digit one_ne_zero (tile_key h hu k.1 k.2).1.1 (by omega) (by omega), if_pos rfl, ← twin, min_eq_left]
  --> ⊢ statDigit stat (statTile v l (a / 32)) (b % 16) (a % 16) ≤ 536870912
  have := (C.valid (d := d)).word (a := statTile v l (a / 32)) (r := b % 16) (j := a % 16 / 2)
    (by unfold statTile; split_ifs with k; exacts [(tile_key h0 hv k.1 k.2).1.2, pos]) (by omega) (by omega)
  --> this : table d 0 (wordAt (statTile v l (a / 32)) (b % 16) (a % 16 / 2)) % 17179869184 ≤ 167772160 ∧ table d 0 (wordAt (statTile v l (a / 32)) (b % 16) (a % 16 / 2)) / 17179869184 ≤ 167772160
  simp only [table, if_true, statDigit, halfOf] at this ⊢; /-> this : stat … % 17179869184 ≤ 167772160 ∧ stat … / 17179869184 ≤ 167772160  ⊢ (if (a % 16 + 1) % 2 = 0 then stat (wordAt (statTile v l (a / 32)) (b % 16) (a % 16 / 2)) % 4294967296 else stat (wordAt (statTile v l (a / 32)) (b % 16) (a % 16 / 2)) / 17179869184) ≤ 536870912 -/ split <;> omega

theorem random_eq (ok : Valid d 2) (h : tensorOk 2 j n (a / 16) = 1) (hc : c < nChains) (hk : rightKind c = 2 ∧ n < mixTop c j) :
    G d j n a b = statMat (table d 2) 2 j n a b := by
  refine if_ctx_congr .rfl (fun p => ?_) fun _ => rfl
  --> p : b / 16 % 2 = (a / 16 + n) % 2
  --> ⊢ (2 ^ (1024 - ↑(gExp j (a / 16))) * ∑ l ∈ range (gLimbs j n (a / 16)), if b / 32 < gLen j n (a / 16) l then 2 ^ (27 * l) * (↑(gDigit d j n l a b) - 83886080) else 0) = statVec (table d 2) (statId 2 j n (a / 16)) (a % 16) (b / 32) (b % 16)
  obtain ⟨-, e, -, -, g⟩ := flag.1 h
  --> e : (statExp (statId 2 j n (a / 16)) + if 2 = 0 then 1024 + aExp (aSites - 1 - j) (a / 16) else if 2 = 1 then 1024 + hardExp (j + 1) (a / 16) else gExp j (a / 16)) = 2048
  --> g : 2 ≠ 2 ∨ ∀ c < nChains, rightKind c ≠ 2 ∨ mixTop c j ≤ n ∨ statLimbs (statId 2 j n (a / 16)) = gLimbs j n (a / 16) ∧ ∀ l < statLimbs (statId 2 j n (a / 16)), statLen (statId 2 j n (a / 16)) l = gLen j n (a / 16) l
  replace g := g.resolve_left (by simp) c hc
  --> g : rightKind c ≠ 2 ∨ mixTop c j ≤ n ∨ statLimbs (statId 2 j n (a / 16)) = gLimbs j n (a / 16) ∧ ∀ l < statLimbs (statId 2 j n (a / 16)), statLen (statId 2 j n (a / 16)) l = gLen j n (a / 16) l
  simp [hk, hk.2.not_ge] at g e
  --> g : statLimbs (statId 2 j n (a / 16)) = gLimbs j n (a / 16) ∧ ∀ l < statLimbs (statId 2 j n (a / 16)), statLen (statId 2 j n (a / 16)) l = gLen j n (a / 16) l
  --> e : statExp (statId 2 j n (a / 16)) + gExp j (a / 16) = 2048
  rw [mul_sum, ← g.1]
  --> ⊢ (∑ i ∈ range (statLimbs (statId 2 j n (a / 16))), 2 ^ (1024 - ↑(gExp j (a / 16))) * if b / 32 < gLen j n (a / 16) i then 2 ^ (27 * i) * (↑(gDigit d j n i a b) - 83886080) else 0) = …
  refine sum_eq fun l hl => ?_
  --> l : ℕ;  hl : l < statLimbs (statId 2 j n (a / 16))
  --> ⊢ (2 ^ (1024 - ↑(gExp j (a / 16))) * if b / 32 < gLen j n (a / 16) l then 2 ^ (27 * l) * (↑(gDigit d j n l a b) - 83886080) else 0) = if b / 32 < statLen (statId 2 j n (a / 16)) l then twoPow (statExp (statId 2 j n (a / 16)) + 27 * l) * (↑(statDigit (table d 2) (statAt (statId 2 j n (a / 16)) l + b / 32) (a % 16) (b % 16)) - 83886080) else 0
  rw [mul_ite, mul_zero, ← g.2 l hl]
  --> ⊢ (if … then 2 ^ (1024 - ↑(gExp j (a / 16))) * (2 ^ (27 * l) * (↑(gDigit d j n l a b) - 83886080)) else 0) = if b / 32 < statLen (statId 2 j n (a / 16)) l then … else 0
  refine if_ctx_congr .rfl (fun ht => ?_) fun _ => rfl
  --> ht : b / 32 < statLen (statId 2 j n (a / 16)) l
  --> ⊢ 2 ^ (1024 - ↑(gExp j (a / 16))) * (2 ^ (27 * l) * (↑(gDigit d j n l a b) - 83886080)) = twoPow (statExp (statId 2 j n (a / 16)) + 27 * l) * (↑(statDigit (table d 2) (statAt (statId 2 j n (a / 16)) l + b / 32) (a % 16) (b % 16)) - 83886080)
  obtain ⟨⟨lo, hi⟩, key⟩ := tile_key h rfl hl ht
  --> lo : 512 ≤ statAt (statId 2 j n (a / 16)) l + b / 32
  --> hi : statAt (statId 2 j n (a / 16)) l + b / 32 < tileCount 2
  have D := loc_digit (d := d) (r := a % 16) (t := b % 16) two_ne_zero lo (by omega) (by omega)
  simp only [key, Nat.div_add_mod, Nat.reduceEqDiff, if_false, show oldIndex (a / 16 + n) (16 * (b / 32) + b % 16) = b by unfold oldIndex; omega] at D
  --> D : statDigit (table d 2) (statAt (statId 2 j n (a / 16)) l + b / 32) (a % 16) (b % 16) = min (gDigit d j n l a b) 536870912
  rw [D, min_eq_left]
  --> ⊢ … = … * (↑(gDigit d j n l a b) - 83886080)
  · simp only [← mul_assoc, ← zpow_natCast, twoPow_eq, ← zpow_add₀ (two_ne_zero' ℝ)]
    --> ⊢ 2 ^ (1024 - ↑(gExp j (a / 16)) + ↑(27 * l)) * (↑(gDigit d j n l a b) - 83886080) = 2 ^ (↑… - 1024) * (↑(gDigit d j n l a b) - 83886080)
    congr 2; /-> ⊢ 1024 - ↑(gExp j (a / 16)) + ↑(27 * l) = ↑(statExp (statId 2 j n (a / 16)) + 27 * l) - 1024 -/ omega
  --> ⊢ gDigit d j n l a b ≤ 536870912
  have := ok.word (r := a % 16) (j := b % 16 / 2) hi (by omega) (by omega)
  --> this : table d 2 (wordAt (statAt (statId 2 j n (a / 16)) l + b / 32) (a % 16) (b % 16 / 2)) % 17179869184 ≤ 167772160 ∧ table d 2 (wordAt (statAt (statId 2 j n (a / 16)) l + b / 32) (a % 16) (b % 16 / 2)) / 17179869184 ≤ 167772160
  unfold statDigit halfOf at D; /-> D : (if (b % 16 + 1) % 2 = 0 then table d 2 (wordAt … (a % 16) (b % 16 / 2)) % 4294967296 else table d 2 (wordAt (statAt (statId 2 j n (a / 16)) l + b / 32) (a % 16) (b % 16 / 2)) / 17179869184) = min (gDigit d j n l a b) 536870912 -/ split_ifs at D <;> omega

def Level (n : ℕ) : Prop := ∀ k < 3, ∀ j < aSites, ∀ I < 2 * bondHalf k (j + 1), tensorOk k j n I = 1

theorem op_eq (C : Checked) (ok : Valid d k) (L : Level n) (hc : c < nChains) (hk : k < 2 ∨ k = 2 ∧ rightKind c = 2 ∧ n < mixTop c j) (hj : j < aSites)
    (ha : a < 32 * bondHalf k (j + 1)) (hb : b < 32 * bondHalf k j) : op d k j n a b = statMat (table d k) k j n a b := by
  have Z {i j a b} (e : i + j + 1 = aSites) (ha : a < 32 * aHalf i) (hb : b < 32 * aHalf (i + 1)) :
      tensorOk 0 j n (a / 16) = 1 ∧ A i n a b = statMat stat 0 j n a b := by
    have e : aSites - (j + 1) = i ∧ aSites - 1 - i = j ∧ aSites - 1 - j = i := by omega
    have h := L 0 (by omega) j (by omega) (a / 16) (by simp [bondHalf, e]; /-> ⊢ a / 16 < 2 * aHalf i -/ omega)
    --> h : tensorOk 0 j n (a / 16) = 1
    refine ⟨h, ?_⟩
    --> ⊢ A i n a b = statMat stat 0 j n a b
    obtain z | z := e.2.2 ▸ (flag.1 h).2.2.1.resolve_left (by simp) <;> simp [A, e, ha, hb, z, statMat, statVec]
  have h := L k (by omega) j hj (a / 16) (by omega)
  --> h : tensorOk k j n (a / 16) = 1
  obtain rfl | rfl | ⟨rfl, e⟩ : k = 0 ∨ k = 1 ∨ _ := or_assoc.1 (hk.imp_left (by omega))
  --> ok : Valid d 0;  hk : 0 < 2 ∨ 0 = 2 ∧ rightKind c = 2 ∧ n < mixTop c j
  --> ha : a < 32 * bondHalf 0 (j + 1);  hb : b < 32 * bondHalf 0 j;  h : tensorOk 0 j n (a / 16) = 1
  --> ⊢ op d 0 j n a b = statMat (table d 0) 0 j n a b
  · exact (Z (by omega) (by rwa [Nat.sub_right_comm]) (by rwa [show aSites - 1 - j + 1 = aSites - j by omega])).2
  --> ok : Valid d 1;  hk : 1 < 2 ∨ 1 = 2 ∧ rightKind c = 2 ∧ n < mixTop c j
  --> ha : a < 32 * bondHalf 1 (j + 1);  hb : b < 32 * bondHalf 1 j;  h : tensorOk 1 j n (a / 16) = 1
  --> ⊢ op d 1 j n a b = statMat (table d 1) 1 j n a b
  · obtain ⟨z, e⟩ := Z (j := aSites - 1 - j) (by omega) hb ha
    --> z : tensorOk 0 (aSites - 1 - j) n (b / 16) = 1;  e : A j n b a = statMat stat 0 (aSites - 1 - j) n b a
    rw [op, e, transpose_eq C h z hj hb]
  --> e : rightKind c = 2 ∧ n < mixTop c j;  ok : Valid d 2
  --> hk : 2 < 2 ∨ 2 = 2 ∧ rightKind c = 2 ∧ n < mixTop c j;  ha : a < 32 * bondHalf 2 (j + 1)
  --> hb : b < 32 * bondHalf 2 j;  h : tensorOk 2 j n (a / 16) = 1
  --> ⊢ op d 2 j n a b = statMat (table d 2) 2 j n a b
  · exact random_eq ok h hc e

theorem sum_parity {f : ℕ → ℝ} (p) (g : ℕ → ℕ → ℝ) (h : ∀ b < 32 * N, f b = if b / 16 % 2 = p % 2 then g (b / 32) (b % 16) else 0) :
    ∑ b ∈ range (32 * N), f b = ∑ T ∈ range N, ∑ t ∈ range 16, g T t := by
  rw [sum_eq h, sum_blocks]
  --> ⊢ (∑ j ∈ range N, ∑ k ∈ range 32, if (32 * j + k) / 16 % 2 = p % 2 then g ((32 * j + k) / 32) ((32 * j + k) % 16) else 0) = …
  refine sum_eq fun T _ => (sum_blocks 16 2).trans <| sum_comm.trans <| sum_eq fun t _ => ?_
  --> T : ℕ;  x✝¹ : T < N;  t : ℕ;  x✝ : t < 16
  --> ⊢ (∑ x ∈ range 2, if (32 * T + (16 * x + t)) / 16 % 2 = p % 2 then g ((32 * T + (16 * x + t)) / 32) ((32 * T + (16 * x + t)) % 16) else 0) = g T t
  rw [sum_eq_single_of_mem (p % 2) (by grind) fun _ _ _ => if_neg (by grind), if_pos (by omega)]
  --> ⊢ g ((32 * T + (16 * (p % 2) + t)) / 32) ((32 * T + (16 * (p % 2) + t)) % 16) = g T t
  congr 1 <;> omega

theorem spread_le {E : ℕ → ℝ} (ok : Valid d k) (h : tensorOk k j n (a / 16) = 1) (hu : statId k j n (a / 16) = u) (hE : ∀ b < dim k j, 0 ≤ E (b / 16)) :
    ∑ b ∈ range (dim k j), |statMat (table d k) k j n a b| * E (b / 16) ≤ ∑ l ∈ range (statLimbs u),
      twoPow (statExp u + 27 * l) * ∑ t ∈ range (statLen u l), tileSum k (statAt u l + t) * E (2 * t + (a / 16 + n) % 2) := by
  rw [dim, sum_parity (a / 16 + n) (fun T t => |statVec (table d k) u (a % 16) T t| * E (2 * T + (a / 16 + n) % 2))
    fun b _ => by rw [statMat, hu]; split; /-> b : ℕ;  x✝ : b < 32 * bondHalf k j;  h✝ : b / 16 % 2 = (a / 16 + n) % 2  ⊢ |statVec (table d k) u (a % 16) (b / 32) (b % 16)| * E (b / 16) = |statVec (table d k) u (a % 16) (b / 32) (b % 16)| * E (2 * (b / 32) + (a / 16 + n) % 2) -/ exacts [by congr 2; omega, by simp]]
  --> ⊢ ∑ T ∈ range (bondHalf k j), ∑ t ∈ range 16, |statVec (table d k) u (a % 16) T t| * E (2 * T + (a / 16 + n) % 2) ≤ …
  trans ∑ T ∈ range (bondHalf k j), (∑ l ∈ range (statLimbs u),
    if T < statLen u l then twoPow (statExp u + 27 * l) * tileSum k (statAt u l + T) else 0) * E (2 * T + (a / 16 + n) % 2)
  --> ⊢ … ≤ ∑ T ∈ range (bondHalf k j), (∑ l ∈ range (statLimbs u), if T < statLen u l then twoPow (statExp u + 27 * l) * ↑(tileSum k (statAt u l + T)) else 0) * E (2 * T + (a / 16 + n) % 2)
  · gcongr with T hT; rw [← sum_mul]; rw [mem_range] at hT; gcongr ?_ * _
    --> T : ℕ;  hT : T < bondHalf k j  ⊢ 0 ≤ E (2 * T + (a / 16 + n) % 2)
    · simpa using hE (16 * (2 * T + (a / 16 + n) % 2)) (by unfold dim; /-> ⊢ 16 * (2 * T + (a / 16 + n) % 2) < 32 * bondHalf k j -/ omega)
    --> T : ℕ;  hT : T < bondHalf k j
    --> ⊢ ∑ i ∈ range 16, |statVec (table d k) u (a % 16) T i| ≤ ∑ l ∈ range (statLimbs u), …
    unfold statVec; grw [abs_sum_le_sum_abs, sum_comm]
    --> ⊢ ∑ y ∈ range (statLimbs u), ∑ x ∈ range 16, |if T < statLen u y then twoPow (statExp u + 27 * y) * (↑(statDigit (table d k) (statAt u y + T) (a % 16) x) - 83886080) else 0| ≤ …
    gcongr with l hl; split; swap; /-> l : ℕ;  hl : l ∈ range (statLimbs u);  h✝ : ¬T < statLen u l  ⊢ ∑ x ∈ range 16, |0| ≤ 0 -/ simp
    --> l : ℕ;  hl : l ∈ range (statLimbs u);  h✝ : T < statLen u l
    --> ⊢ ∑ x ∈ range 16, |twoPow (statExp u + 27 * l) * (↑(statDigit (table d k) (statAt u l + T) (a % 16) x) - 83886080)| ≤ …
    have := (ok.sum (r := a % 16) (tile_key h hu (mem_range.1 hl) ‹_›).1.2 (by omega)).trans (Int.le_natCast_sub ..)
    --> this : ∑ t ∈ range 16, |sdigit d k (statAt u l + T) (a % 16) t| ≤ ↑(sumTo k (statAt u l + T + 1) - sumTo k (statAt u l + T))
    simp only [abs_mul, ← mul_sum, abs_of_pos (twoPow_pos _), mul_le_mul_iff_right₀ (twoPow_pos _)]
    --> ⊢ ∑ i ∈ range 16, |↑(statDigit (table d k) (statAt u l + T) (a % 16) i) - 83886080| ≤ ↑(tileSum k (statAt u l + T))
    rify [sdigit] at this; /-> this : ∑ x ∈ range 16, |↑(statDigit (table d k) (statAt u l + T) (a % 16) x) - 83886080| ≤ … -/ exact this
  --> ⊢ ∑ T ∈ range (bondHalf k j), (∑ l ∈ range (statLimbs u), if T < statLen u l then twoPow (statExp u + 27 * l) * ↑(tileSum k (statAt u l + T)) else 0) * E (2 * T + (a / 16 + n) % 2) ≤ …
  · simp only [sum_mul, mul_sum]; rw [sum_comm]
    --> ⊢ ∑ y ∈ range (statLimbs u), ∑ x ∈ range (bondHalf k j), (if x < statLen u y then twoPow (statExp u + 27 * y) * ↑(tileSum k (statAt u y + x)) else 0) * E (2 * x + (a / 16 + n) % 2) ≤ ∑ x ∈ range (statLimbs u), ∑ i ∈ range (statLen u x), twoPow (statExp u + 27 * x) * (↑(tileSum k (statAt u x + i)) * E (2 * i + (a / 16 + n) % 2))
    exact (sum_eq fun l hl => sum_cut (by subst hu; exact ((flag.1 h).1 l hl).2.2.1) (by simp [mul_assoc])).le

end Tape
end

section -- Tape.Past
/-! The tape before step `j` does not depend on the later random tensors. -/
namespace Tape
open Finset Numerics Chance

variable {d d' : Draw} {c i j n s : ℕ}

theorem loop_congr {f g : ℕ → ℕ} (hn : n ≤ 4096) (h : ∀ t < n, f t = g t) : loop n f = loop n g := by rw [loop_eq hn, loop_eq hn, sum_eq h]

theorem rawDot_congr {tp S S' : ℕ → ℕ} {k w} (h : ∀ x, x / 128 ≤ jobLeft w + jobLast w → S x = S' x) : rawDot tp i S k w = rawDot tp i S' k w := by
  refine congrArg₂ _ (congrArg _ <| sum_eq fun _ _ => sum_eq fun _ _ => sum_eq fun _ _ => ?_) (loop_congr (by unfold jobLast; omega) fun _ _ => ?_) <;>
    simp (disch := omega) only [wordAt, h]

theorem tape_past (P : ∀ k ≤ j, pastOk c k = 1) (hk : LK = 2) (h : ∀ k < j, gDigit d k = gDigit d' k) (hi : i / 128 < stopOf (chainTask c) j) :
    𝕋 i = tape d' (chainTask c) i := by
  induction i using Nat.strong_induction_on generalizing j with | _ i ih =>
  --> ih : ∀ m < i, ∀ {j : ℕ}, (∀ k ≤ j, pastOk c k = 1) → (∀ k < j, gDigit d k = gDigit d' k) → m / 128 < stopOf (chainTask c) j → tape d (chainTask c) m = tape d' (chainTask c) m
  induction j using Nat.strong_induction_on with | _ j jh =>
  --> jh : ∀ m < j, (∀ k ≤ m, pastOk c k = 1) → (∀ k < m, gDigit d k = gDigit d' k) → i / 128 < stopOf (chainTask c) m → tape d (chainTask c) i = tape d' (chainTask c) i
  by_cases lo : i / 128 < if j = 0 then 0 else stopOf (chainTask c) (j - 1)
  --> lo : i / 128 < if j = 0 then 0 else stopOf (chainTask c) (j - 1)
  · split_ifs at lo; /-> h✝ : j = 0;  lo : i / 128 < 0 -/ · omega
    --> h✝ : ¬j = 0;  lo : i / 128 < stopOf (chainTask c) (j - 1)
    exact jh _ (by omega) (fun _ _ => P _ (by omega)) (fun _ _ => h _ (by omega)) lo
  --> lo : ¬i / 128 < if j = 0 then 0 else stopOf (chainTask c) (j - 1)
  obtain ⟨key, B⟩ := (flag.1 (P j le_rfl)).2.resolve_left (by simpa)
  --> key : ∀ x < locStop j, x < 512 ∨ keyStep (keyOf 2 x) < j
  rw [not_lt] at lo
  --> lo : (if j = 0 then 0 else stopOf (chainTask c) (j - 1)) ≤ i / 128
  specialize B _ (Nat.sub_lt_sub_right lo hi)
  simp only [Nat.add_sub_cancel' lo, flag, Nat.div_div_eq_div_mul, Nat.reduceMul] at B
  --> B : i / 128 < 1024 ∨ headKind (headOf (baseOf c) (i / 128) 3) ≠ 1 ∨ ∀ t < headMode (headOf (baseOf c) (i / 128) 3), slotLocal (headOf (baseOf c) (2 * (i / 256) + t) 2) = 0 ∨ ∀ t_1 < slotCount (headOf (baseOf c) (2 * (i / 256) + t) 2), jobLeft (slotOf (headOf (baseOf c) (2 * (i / 256) + t) 2) t_1) + jobLast (slotOf (headOf (baseOf c) (2 * (i / 256) + t) 2) t_1) < locStop j
  rw [tape_word, tape_word, hk, show below 𝕋 i = below (tape d' (chainTask c)) i from
    funext fun x => if_ctx_congr .rfl (fun l => ih x l P h (by omega)) fun _ => rfl]
  --> ⊢ word (below (tape d' (chainTask c)) i) i (locWord d 2) 2 (baseOf c) = word (below (tape d' (chainTask c)) i) i (locWord d' 2) 2 (baseOf c)
  unfold word wide small
  refine ite_congr rfl (fun _ => rfl) fun _ => ite_congr rfl (fun k => ?_) fun _ => rfl
  --> x✝ : ¬i < 131072;  k : headKind (head (4 * (baseOf c + i / 128) + 3)) = 1  ⊢ (long)
  apply sum_eq; intro t ht
  --> t : ℕ;  ht : t < headMode (head (4 * (baseOf c + i / 128) + 3)) % 8  ⊢ (long)
  replace B := (B.resolve_left (by omega)).resolve_left (not_not.2 k) t (ht.trans_le (Nat.mod_le ..))
  --> B : slotLocal (headOf (baseOf c) (2 * (i / 256) + t) 2) = 0 ∨ ∀ t_1 < slotCount (headOf (baseOf c) (2 * (i / 256) + t) 2), jobLeft (slotOf (headOf (baseOf c) (2 * (i / 256) + t) 2) t_1) + jobLast (slotOf (headOf (baseOf c) (2 * (i / 256) + t) 2) t_1) < locStop j
  --> ⊢ (long)
  simp only [show 4 * (baseOf c + 2 * (i / 256) + t) + 3 - 1 = 4 * (baseOf c + (2 * (i / 256) + t)) + 2 by omega, head_eq, jobs]
  rw [loop_congr (n := slotCount _) (Nat.mod_lt _ (by simp)).le]
  --> ⊢ ∀ t_1 < slotCount (headOf (baseOf c) (2 * (i / 256) + t) 2), job (below (tape d' (chainTask c)) i) i (locWord d 2) 2 (headOf (baseOf c) (2 * (i / 256) + t) 2) (slotOf (headOf (baseOf c) (2 * (i / 256) + t) 2) t_1) = job (below (tape d' (chainTask c)) i) i (locWord d' 2) 2 (headOf (baseOf c) (2 * (i / 256) + t) 2) (slotOf (headOf (baseOf c) (2 * (i / 256) + t) 2) t_1)
  intro x hx
  --> x : ℕ;  hx : x < slotCount (headOf (baseOf c) (2 * (i / 256) + t) 2)
  --> ⊢ job (below (tape d' (chainTask c)) i) i (locWord d 2) 2 … (slotOf … x) = job (below (tape d' (chainTask c)) i) i (locWord d' 2) 2 … (slotOf … x)
  obtain B | B := B; /-> B : slotLocal (headOf (baseOf c) (2 * (i / 256) + t) 2) = 0 -/ · simp only [job, B, if_true]
  --> B : ∀ t_1 < slotCount (headOf (baseOf c) (2 * (i / 256) + t) 2), jobLeft (slotOf (headOf (baseOf c) (2 * (i / 256) + t) 2) t_1) + jobLast (slotOf (headOf (baseOf c) (2 * (i / 256) + t) 2) t_1) < locStop j
  unfold job; rw [rawDot_congr (S := locWord d 2)]
  --> ⊢ ∀ (x_1 : ℕ), x_1 / 128 ≤ jobLeft … + jobLast … → locWord d 2 x_1 = locWord d' 2 x_1
  intro y hy
  --> y : ℕ
  --> hy : y / 128 ≤ jobLeft (slotOf (headOf (baseOf c) (2 * (i / 256) + t) 2) x) + jobLast (slotOf (headOf (baseOf c) (2 * (i / 256) + t) 2) x)
  --> ⊢ locWord d 2 y = locWord d' 2 y
  obtain e | e := key _ (hy.trans_lt (B x hx))
  --> e : y / 128 < 512
  exacts [by simp only [locWord, show y < 65536 by omega, if_true], by simp only [locWord, h _ e]]

theorem half_past (H : halfOk c s = 1) (h : ∀ i, i / 128 < stopOf (chainTask c) (s / 2) → 𝕋 i = tape d' (chainTask c) i) : half d c s = half d' c s := by
  funext m x y
  --> m x y : ℕ  ⊢ half d c s m x y = half d' c s m x y
  refine if_ctx_congr .rfl (fun k => sum_eq fun l hl => if_ctx_congr .rfl (fun ht => ?_) fun _ => rfl) fun _ => rfl
  --> k : m < outCount c s ∧ x < 32 * rowHalf c s ∧ y < 32 * colHalf c s;  l : ℕ
  --> hl : l < vecLimbs (vecId c s m (x / 16) (y / 16 % 2))
  --> ht : y / 32 < vecLen (vecId c s m (x / 16) (y / 16 % 2)) l
  --> ⊢ twoPow (vecExp (vecId c s m (x / 16) (y / 16 % 2)) + 27 * l) * (↑(digitAt d (chainTask c) (vecTile (vecId c s m (x / 16) (y / 16 % 2)) l (y / 32)) (x % 16) (y % 16)) - 218103808) = twoPow (vecExp (vecId c s m (x / 16) (y / 16 % 2)) + 27 * l) * (↑(digitAt d' (chainTask c) (vecTile (vecId c s m (x / 16) (y / 16 % 2)) l (y / 32)) (x % 16) (y % 16)) - 218103808)
  obtain ⟨z, -, v⟩ := flag.1 ((flag.1 ((flag.1 H).2 (x / 16) (by omega))).1 m k.1 (y / 16 % 2) (by omega))
  --> z : 0 < partOf c (s + 1)
  obtain ⟨_, -, _, -⟩ := flag.1 ((v l hl).2.2 _ ht).2
  --> left✝¹ : vecTile (vecId c s m (x / 16) (y / 16 % 2)) l (y / 32) = vecTile (vecId c s m (x / 16) (y / 16 % 2)) l (partOf c (s + 1) * (y / 32 / partOf c (s + 1))) + y / 32 % partOf c (s + 1)
  --> left✝ : vecTile (vecId c s m (x / 16) (y / 16 % 2)) l (partOf c (s + 1) * (y / 32 / partOf c (s + 1))) + min (vecLen (vecId c s m (x / 16) (y / 16 % 2)) l - partOf c (s + 1) * (y / 32 / partOf c (s + 1))) (partOf c (s + 1)) + y / 32 % partOf c (s + 1) / 8 < stopOf (chainTask c) (s / 2)
  have := Nat.div_add_mod (y / 32) (partOf c (s + 1)); have := Nat.mod_lt (y / 32) z
  --> this✝ : partOf c (s + 1) * (y / 32 / partOf c (s + 1)) + y / 32 % partOf c (s + 1) = y / 32
  --> this : y / 32 % partOf c (s + 1) < partOf c (s + 1)
  rw [digitAt, digitAt, wordAt, h]; /-> ⊢ (128 * vecTile (vecId c s m (x / 16) (y / 16 % 2)) l (y / 32) + 8 * (x % 16) + y % 16 / 2) / 128 < stopOf (chainTask c) (s / 2) -/ omega

end Tape
end

section -- Tape.Glue
/-! Two half-steps make a step. -/
namespace Tape
open Finset Numerics Chance

variable {d : Draw} {a c j m n s u v x y : ℕ}

@[local congr] theorem sum_range_congr {f g : ℕ → ℝ} (e : m = n) (h : ∀ t < n, f t = g t) : (range m).sum f = (range n).sum g := by
  rw [e]; /-> ⊢ (range n).sum f = (range n).sum g -/ exact sum_eq h

theorem sum_tiles (f : ℕ → ℝ) : ∑ a ∈ range (dim n j), f (a / 16) = 16 * ∑ I ∈ range (2 * bondHalf n j), f I := by
  rw [dim, show 32 = 16 * 2 from rfl, mul_assoc, sum_blocks, mul_sum]
  --> ⊢ ∑ j ∈ range (2 * bondHalf n j), ∑ k ∈ range 16, f ((16 * j + k) / 16) = ∑ i ∈ range (2 * bondHalf n j), 16 * f i
  simp +contextual [Nat.mul_add_div, Nat.div_eq_of_lt]

theorem shape (c j) : (kindOf c (2 * j + 1) = leftKind c ∧ kindOf c (2 * j) = rightKind c) ∧
    (32 * rowHalf c (2 * j + 1) = dim (leftKind c) (j + 1) ∧ 32 * colHalf c (2 * j + 1) = dim (rightKind c) j) ∧
    (32 * rowHalf c (2 * j) = dim (rightKind c) j ∧ 32 * colHalf c (2 * j) = dim (leftKind c) j) ∧
    (inCount c (2 * j + 1) = levels c j ∧ outCount c (2 * j + 1) = mixTop c j ∧ inCount c (2 * j) = 1 ∧ outCount c (2 * j) = 1) ∧
    mirrored c (2 * j + 1) = 0 ∧ (mirrored c (2 * j) = 0 ↔ leftKind c ≠ rightKind c) := by
  simp [rowHalf, colHalf, kindOf, dim, inCount, outCount, levels, mirrored, Nat.add_assoc, Nat.mul_add_div]

theorem shape_succ (c s) : colHalf c (s + 1) = rowHalf c s ∧ rowHalf c (s + 1) = bondHalf (kindOf c (s + 1)) (s / 2 + 1) ∧ segCount c (s + 1) = outCount c s := by
  simp [rowHalf, colHalf, kindOf, segCount, Nat.add_assoc]

noncomputable def errMid (c j I V m : ℕ) : ℝ := errZ c (2 * j + 1) m I V (unused c (2 * j + 1) m I V)

noncomputable def errGram (c j I J : ℕ) : ℝ := errOut c (2 * (j + 1)) 0 J I + ∑ m ∈ range (mixTop c j), letI u := leftVec c (2 * (j + 1)) J m
  ∑ l ∈ range (statLimbs u), twoPow (statExp u + 27 * l) * ∑ t ∈ range (statLen u l), tileSum (rightKind c) (statAt u l + t) * errMid c j I (2 * t + (J + m) % 2) m

theorem rowErr_eq (I) : rowErr c j I = 256 * rowW c j I ^ 2 * if leftKind c = rightKind c
    then 2 * ∑ J ∈ range (2 * rowHalf c (2 * (j + 1))), if J < I then 0 else (rowW c j J * errGram c j I J) ^ 2
    else ∑ m ∈ range (mixTop c j + 1), ∑ V ∈ range (2 * colHalf c (2 * j + 1)), (colW c j m V * errMid c j I V m) ^ 2
      + ∑ J ∈ range (2 * rowHalf c (2 * (j + 1))), (colW c j (mixTop c j + 1) J * errOut c (2 * (j + 1)) 0 J I) ^ 2 := rfl

namespace Checked
variable (C : Checked) (hc : c < nChains)
include C hc

theorem kinds : leftKind c < 2 ∧ rightKind c = LK ∧ (rightKind c = leftKind c ∨ leftKind c = 0 ∧ rightKind c = 2) := by
  obtain ⟨a, b, c, -⟩ := flag.1 (flag.1 C.2.2 0 (by omega) c hc); /-> hc : c✝ < nChains;  a : leftKind c✝ < 2;  b : rightKind c✝ = locKind (chainTask c✝);  c : rightKind c✝ = leftKind c✝ ∨ leftKind c✝ = 0 ∧ rightKind c✝ = 2  ⊢ leftKind c✝ < 2 ∧ rightKind c✝ = locKind (chainTask c✝) ∧ (rightKind c✝ = leftKind c✝ ∨ leftKind c✝ = 0 ∧ rightKind c✝ = 2) -/ exact ⟨a, b, c⟩

theorem past (hj : j ≤ aSites) : pastOk c j = 1 := (flag.1 (flag.1 C.2.2 j (by omega) c hc)).2.2.2.2.1

theorem step (hj : j < aSites) : halfOk c (2 * j + 1) = 1 ∧ stepErr c j ≤ 1 ∧ ∀ n, n < aTop j ∨ n < mixTop c j → Level n := by
  obtain ⟨_, _, a, b⟩ := (flag.1 (flag.1 C.2.2 j (by omega) c hc)).2.2.2.2.2.2.resolve_left hj.ne
  --> left✝¹ : aTop j ≤ 32;  left✝ : mixTop c j ≤ 32;  a : halfOk c (2 * j + 1) = 1;  b : stepErr c j ≤ 1
  exact ⟨a, b, fun n _ k hk i hi => (flag.1 C.2.1).2.2.2 k hk i hi n (by omega)⟩

theorem plan (hs : s ≤ 2 * aSites) : halfOk c s = 1 := by
  obtain ⟨j, rfl | rfl⟩ := s.even_or_odd'
  --> j : ℕ;  hs : 2 * j ≤ 2 * aSites  ⊢ halfOk c (2 * j) = 1
  exacts [(flag.1 (flag.1 C.2.2 j (by omega) c hc)).2.2.2.2.2.1, (C.step hc (by omega)).1]

theorem level (hs : s < 2 * aSites) (hn : n < inCount c (s + 1)) (hm : m < outCount c s) :
    Level (n + m) ∧ (kindOf c (s + 1) < 2 ∨ kindOf c (s + 1) = 2 ∧ rightKind c = 2 ∧ n + m < mixTop c (s / 2)) := by
  have := C.kinds hc
  --> this : leftKind c < 2 ∧ rightKind c = locKind (chainTask c) ∧ (rightKind c = leftKind c ∨ leftKind c = 0 ∧ rightKind c = 2)
  have L (j hj) := (C.step (j := j) hc hj).2.2 (n + m)
  --> L : ∀ j < aSites, n + m < aTop j ∨ n + m < mixTop c j → Level (n + m)
  grind [inCount, outCount, kindOf]

variable (ok : tapeOk d (chainTask c) = 1)
include ok

theorem half (hs : s ≤ 2 * aSites) : Half d c s := by
  have k : kindOf c s = 0 ∨ kindOf c s = LK := by have := C.kinds hc; /-> this : leftKind c < 2 ∧ rightKind c = locKind (chainTask c) ∧ (rightKind c = leftKind c ∨ leftKind c = 0 ∧ rightKind c = 2) -/ grind [kindOf]
  have stop (j hj) := (flag.1 (C.past (j := j) hc hj)).1
  --> stop : ∀ j ≤ aSites, stopOf (chainTask c) j ≤ taskLen (chainTask c)
  obtain ⟨range, valid, -⟩ := flag.1 ok
  --> valid : locKind (chainTask c) = 0 ∨ ∀ a < tileCount (locKind (chainTask c)), ∀ r < 16, 0 < locSide d (chainTask c) (16 * a + r) ∧ sumTo (locKind (chainTask c)) a + ∑ j ∈ Finset.range 8, wordSize (loc d (chainTask c) (wordAt a r j)) ≤ min (sumTo (locKind (chainTask c)) (a + 1)) 18446744073709551615
  refine ⟨⟨range, ?_, k⟩, C.plan hc hs, stop _ (by omega), fun V hV g hg p hp => ?_, fun I hI n hn g hg => ?_⟩
  --> ⊢ Valid d (kindOf c s)
  · obtain k | k := k <;> rw [k]
    --> k : kindOf c s = 0  ⊢ Valid d 0
    · exact C.valid
    --> k : kindOf c s = locKind (chainTask c)  ⊢ Valid d (locKind (chainTask c))
    by_cases z : LK = 0; /-> z : locKind (chainTask c) = 0 -/ · exact z ▸ C.valid
    --> z : ¬locKind (chainTask c) = 0
    rw [Valid, table, if_neg z]; /-> ⊢ ∀ a < tileCount (locKind (chainTask c)), ∀ r < 16, 0 < sideOf (locWord d (locKind (chainTask c))) (locKind (chainTask c)) (16 * a + r) ∧ sumTo (locKind (chainTask c)) a + ∑ j ∈ Finset.range 8, wordSize (locWord d (locKind (chainTask c)) (wordAt a r j)) ≤ min (sumTo (locKind (chainTask c)) (a + 1)) 18446744073709551615 -/ exact valid.resolve_left z
  --> V : ℕ;  hV : V < 2 * colHalf c s;  g : ℕ;  hg : g < segCount c s;  p : ℕ;  hp : p < 2
  --> ⊢ GoodVec c (partOf c s) (colHalf c (s - 1)) (vecId c (s - 1) g V p)
  all_goals obtain - | s := s; · cases hg
  --> hs : s + 1 ≤ 2 * aSites;  k : kindOf c (s + 1) = 0 ∨ kindOf c (s + 1) = locKind (chainTask c)
  --> hV : V < 2 * colHalf c (s + 1);  hg : g < segCount c (s + 1)
  --> ⊢ GoodVec c (partOf c (s + 1)) (colHalf c (s + 1 - 1)) (vecId c (s + 1 - 1) g V p)
  · rw [(shape_succ c s).1] at hV
    --> hV : V < 2 * rowHalf c s
    exact goodVec ((flag.1 ((flag.1 (C.plan hc (s := s) (by omega))).2 V hV)).1 g hg p hp) (stop _ (by omega))
  --> I n : ℕ;  hs : s + 1 ≤ 2 * aSites
  --> k : kindOf c (s + 1) = 0 ∨ kindOf c (s + 1) = locKind (chainTask c);  hI : I < 2 * rowHalf c (s + 1)
  --> hn : n < inCount c (s + 1);  hg : g < segCount c (s + 1)
  --> ⊢ GoodStat (kindOf c (s + 1)) (partOf c (s + 1)) (leftVec c (s + 1) I (n + g))
  · rw [(shape_succ c s).2.1] at hI
    --> hI : I < 2 * bondHalf (kindOf c (s + 1)) (s / 2 + 1)
    obtain ⟨L, _⟩ := C.level hc hs hn hg
    --> L : Level (n + g)
    --> right✝ : kindOf c (s + 1) < 2 ∨ kindOf c (s + 1) = 2 ∧ rightKind c = 2 ∧ n + g < mixTop c (s / 2)
    exact goodStat (L _ (by omega) _ (by omega) I hI)

theorem number (hs : s < 2 * aSites) (hn : n < inCount c (s + 1)) (hx : x < 32 * rowHalf c (s + 1)) (hy : y < 32 * colHalf c (s + 1)) :
    number d c (16 * (x % 16) + y % 16) (s + 1) (x / 16) (y / 16) n = ∑ g ∈ range (outCount c s), ∑ b ∈ range (32 * colHalf c s),
      op d (kindOf c (s + 1)) (s / 2) (n + g) x b * Tape.half d c s g y b + if y = x then diagOf c (s + 1) (y / 16) else 0 := by
  simp only [Tape.number, shape_succ, segDot, show (16 * (x % 16) + y % 16) / 16 = x % 16 ∧ (16 * (x % 16) + y % 16) % 16 = y % 16 by omega] at hx hy ⊢
  --> hx : x < 32 * bondHalf (kindOf c (s + 1)) (s / 2 + 1);  hy : y < 32 * rowHalf c s
  --> ⊢ (∑ g ∈ range (outCount c s), ∑ t ∈ range (colHalf c (s + 1 - 1)), ∑ t_1 ∈ range 16, statVec (table d (kindOf c (s + 1))) (leftVec c (s + 1) (x / 16) (n + g)) (x % 16) t t_1 * tapeVec d (chainTask c) (rightVec c (s + 1) (x / 16) (y / 16) n g) (y % 16) t t_1 + if x % 16 = y % 16 then if x / 16 = y / 16 then diagOf c (s + 1) (x / 16) else 0 else 0) = …
  refine congrArg₂ _ (sum_eq fun g hg => .symm <| sum_parity (x / 16 + (n + g)) _ fun b hb => ?_) (by grind)
  --> g : ℕ;  hg : g < outCount c s;  b : ℕ;  hb : b < 32 * colHalf c s
  --> ⊢ … = if b / 16 % 2 = (x / 16 + (n + g)) % 2 then statVec (table d (kindOf c (s + 1))) (leftVec c (s + 1) (x / 16) (n + g)) (x % 16) (b / 32) (b % 16) * tapeVec d (chainTask c) (rightVec c (s + 1) (x / 16) (y / 16) n g) (y % 16) (b / 32) (b % 16) else 0
  obtain ⟨L, k⟩ := C.level hc hs hn hg
  --> L : Level (n + g)
  --> k : kindOf c (s + 1) < 2 ∨ kindOf c (s + 1) = 2 ∧ rightKind c = 2 ∧ n + g < mixTop c (s / 2)
  rw [op_eq C (C.half hc ok hs).valid L hc k (by omega) hx hb, Tape.half, if_pos ⟨hg, hy, hb⟩, statMat]
  --> ⊢ (if b / 16 % 2 = (x / 16 + (n + g)) % 2 then statVec (table d (kindOf c s.succ)) (statId (kindOf c s.succ) (s / 2) (n + g) (x / 16)) (x % 16) (b / 32) (b % 16) else 0) * tapeVec d (chainTask c) (vecId c s g (y / 16) (b / 16 % 2)) (y % 16) (b / 32) (b % 16) = …
  simp +contextual [leftVec, rightVec]

theorem symm (e : leftKind c = rightKind c) (hj : j ≤ aSites) (a u) : X d c j a u = X d c j u a :=
  have s := e ▸ shape c j; (C.half hc ok (by omega)).symm (by omega) (by omega)

variable (hj : j < aSites) (ha : a < dim (leftKind c) (j + 1))
include hj ha

theorem first (hv : v < dim (rightKind c) j) : (∀ m < mixTop c j, Near (Z d c j m a v) (mixedT d c j m a v) (errMid c j (a / 16) (v / 16) m)) ∧
    ∑ n ∈ range (levels c j), |mix c j (mixTop c j) n * T d c j n a v| ≤ errMid c j (a / 16) (v / 16) (mixTop c j) := by
  have H := C.half hc ok (s := 2 * j + 1) (by omega)
  --> H : Half d c (2 * j + 1)
  have e (n) := C.number hc ok (s := 2 * j) (n := n) (x := a) (y := v) (by omega)
  --> e : ∀ n < inCount c (2 * j + 1), a < 32 * rowHalf c (2 * j + 1) → v < 32 * colHalf c (2 * j + 1) → Tape.number d c (16 * (a % 16) + v % 16) (2 * j + 1) (a / 16) (v / 16) n = ∑ g ∈ range (outCount c (2 * j)), ∑ b ∈ range (32 * colHalf c (2 * j)), op d (kindOf c (2 * j + 1)) (2 * j / 2) (n + g) a b * Tape.half d c (2 * j) g v b + if v = a then diagOf c (2 * j + 1) (v / 16) else 0
  have N (m) := H.near (m := m) (x := a) (y := v)
  --> N : ∀ m < outCount c (2 * j + 1), a < 32 * rowHalf c (2 * j + 1) → v < 32 * colHalf c (2 * j + 1) → mirrored c (2 * j + 1) = 0 ∨ v ≤ a → ∀ (u : ℕ), Near (Tape.half d c (2 * j + 1) m a v) (∑ n ∈ range (inCount c (2 * j + 1)), mixOf c (2 * j + 1) m n * Tape.number d c (16 * (a % 16) + v % 16) (2 * j + 1) (a / 16) (v / 16) n) (errZ c (2 * j + 1) m (a / 16) (v / 16) u)
  have B := H.tail (x := a) (y := v)
  --> B : a < 32 * rowHalf c (2 * j + 1) → v < 32 * colHalf c (2 * j + 1) → mirrored c (2 * j + 1) = 0 → ∀ (u : ℕ), ∑ n ∈ range (inCount c (2 * j + 1)), |mixOf c (2 * j + 1) (outCount c (2 * j + 1)) n * Tape.number d c (16 * (a % 16) + v % 16) (2 * j + 1) (a / 16) (v / 16) n| ≤ errZ c (2 * j + 1) (outCount c (2 * j + 1)) (a / 16) (v / 16) u
  simp [shape, ha, hv, diagOf, Nat.mul_add_div] at e
  --> e : ∀ n < levels c j, … = ∑ t ∈ range (dim (leftKind c) j), op d (leftKind c) j n a t * Tape.half d c (2 * j) 0 v t
  simp +contextual [shape, ha, hv, e, mixOf, Nat.mul_add_div, -abs_mul] at N B
  --> N : ∀ m < mixTop c j, ∀ (u : ℕ), Near (Tape.half d c (2 * j + 1) m a v) (∑ t ∈ range (levels c j), mix c j m t * ∑ t_1 ∈ range (dim (leftKind c) j), op d (leftKind c) j t a t_1 * Tape.half d c (2 * j) 0 v t_1) …
  --> B : ∀ (u : ℕ), ∑ t ∈ range (levels c j), |mix c j (mixTop c j) t * ∑ t_1 ∈ range (dim (leftKind c) j), op d (leftKind c) j t a t_1 * Tape.half d c (2 * j) 0 v t_1| ≤ errZ c (2 * j + 1) (mixTop c j) (a / 16) (v / 16) u
  exact ⟨(N · · _), B _⟩

theorem second (hu : u < dim (rightKind c) (j + 1)) (h : leftKind c ≠ rightKind c ∨ a ≤ u) :
    |defect d c j (Z d c j) a u| ≤ errOut c (2 * (j + 1)) 0 (u / 16) (a / 16) := by
  have e := C.number hc ok (s := 2 * j + 1) (n := 0) (x := u) (y := a) (by omega)
  --> e : 0 < inCount c (2 * j + 1 + 1) → u < 32 * rowHalf c (2 * j + 1 + 1) → a < 32 * colHalf c (2 * j + 1 + 1) → Tape.number d c (16 * (u % 16) + a % 16) (2 * j + 1 + 1) (u / 16) (a / 16) 0 = ∑ g ∈ range (outCount c (2 * j + 1)), ∑ b ∈ range (32 * colHalf c (2 * j + 1)), op d (kindOf c (2 * j + 1 + 1)) ((2 * j + 1) / 2) (0 + g) u b * Tape.half d c (2 * j + 1) g a b + if a = u then diagOf c (2 * j + 1 + 1) (a / 16) else 0
  have N := (C.half hc ok (s := 2 * (j + 1)) (by omega)).near (m := 0) (x := u) (y := a) (u := 0)
  --> N : 0 < outCount c (2 * (j + 1)) → u < 32 * rowHalf c (2 * (j + 1)) → a < 32 * colHalf c (2 * (j + 1)) → mirrored c (2 * (j + 1)) = 0 ∨ a ≤ u → Near (Tape.half d c (2 * (j + 1)) 0 u a) (∑ n ∈ range (inCount c (2 * (j + 1))), mixOf c (2 * (j + 1)) 0 n * Tape.number d c (16 * (u % 16) + a % 16) (2 * (j + 1)) (u / 16) (a / 16) n) (errZ c (2 * (j + 1)) 0 (u / 16) (a / 16) 0)
  simp [show 2 * j + 1 + 1 = 2 * (j + 1) from rfl, shape, ha, hu, h, mixOf, errZ, diagOf, Nat.mul_add_div] at e N
  --> e : Tape.number d c (16 * (u % 16) + a % 16) (2 * (j + 1)) (u / 16) (a / 16) 0 = ∑ t ∈ range (mixTop c j), ∑ t_1 ∈ range (dim (rightKind c) j), op d (rightKind c) j t u t_1 * Tape.half d c (2 * j + 1) t a t_1 + if a = u then if diagExp c (j + 1) (a / 16) = 0 then 0 else twoPow (diagExp c (j + 1) (a / 16)) else 0
  --> N : Near (Tape.half d c (2 * (j + 1)) 0 u a) (Tape.number d c (16 * (u % 16) + a % 16) (2 * (j + 1)) (u / 16) (a / 16) 0) (errOut c (2 * (j + 1)) 0 (u / 16) (a / 16))
  refine N.of ?_ rfl
  --> ⊢ X d c (j + 1) a u - pad c (j + 1) a u - ∑ m ∈ range (mixTop c j), ∑ v ∈ range (dim (rightKind c) j), op d (rightKind c) j m u v * Z d c j m a v = Tape.half d c (2 * (j + 1)) 0 u a - Tape.number d c (16 * (u % 16) + a % 16) (2 * (j + 1)) (u / 16) (a / 16) 0
  simp [e, pad, ite_and, X, Z]; ring

theorem both (hu : u < dim (rightKind c) (j + 1)) (h : a ≤ u) : |defect d c j (mixedT d c j) a u| ≤ errGram c j (a / 16) (u / 16) := by
  grw [errGram, ← C.second hc ok hj ha hu (.inr h), ← sub_le_iff_le_add', abs_sub_abs_le_abs_sub, defect, defect, sub_sub_sub_cancel_left]
  refine Near.sum fun m hm => ?_
  --> m : ℕ;  hm : m < mixTop c j  ⊢ (long)
  have N (v hv) := (C.first (v := v) hc ok hj ha hv).1 m hm
  --> N : ∀ v < dim (rightKind c) j, Near (Z d c j m a v) (mixedT d c j m a v) (errMid c j (a / 16) (v / 16) m)
  --> ⊢ (long)
  have L := (C.step hc hj).2.2 m (.inr hm)
  --> L : Level m  ⊢ (long)
  have V := (shape c (j + 1)).1.2 ▸ (C.half hc ok (s := 2 * (j + 1)) (by omega)).valid
  --> V : Valid d (rightKind c)  ⊢ (long)
  have := C.kinds hc
  --> this : leftKind c < 2 ∧ rightKind c = locKind (chainTask c) ∧ (rightKind c = leftKind c ∨ leftKind c = 0 ∧ rightKind c = 2)
  --> ⊢ (long)
  refine .mono (.sum fun v hv => ?_) (spread_le (a := u) (E := (errMid c j (a / 16) · m)) V (L _ (by omega) j hj _ (by unfold dim at hu; /-> hu : u < 32 * bondHalf (rightKind c) (j + 1)  ⊢ u / 16 < 2 * bondHalf (rightKind c) (j + 1) -/ omega))
    (by rw [leftVec, (shape ..).1.2]; congr 1; omega) fun v hv => (abs_nonneg _).trans (N v hv))
  --> v : ℕ;  hv : v < dim (rightKind c) j
  --> ⊢ Near (op d (rightKind c) j m u v * Z d c j m a v) (op d (rightKind c) j m u v * mixedT d c j m a v) (|statMat (table d (rightKind c)) (rightKind c) j m u v| * errMid c j (a / 16) (v / 16) m)
  rw [← op_eq C V L hc (by omega) hj hu hv]; /-> ⊢ Near … … (|op d (rightKind c) j m u v| * errMid c j (a / 16) (v / 16) m) -/ exact (N v hv).mul _

omit ha

theorem gram (e : leftKind c = rightKind c) (top : mixTop c j = levels c j) (S : ∀ m < levels c j, ∀ n < levels c j, mix c j m n = mix c j n m) :
    GramStep d c j := by
  have sym (a u) : defect d c j (mixedT d c j) a u = defect d c j (mixedT d c j) u a := by
    unfold defect
    --> ⊢ X d c (j + 1) a u - pad c (j + 1) a u - ∑ m ∈ range (mixTop c j), ∑ v ∈ range (dim (rightKind c) j), op d (rightKind c) j m u v * mixedT d c j m a v = X d c (j + 1) u a - pad c (j + 1) u a - ∑ m ∈ range (mixTop c j), ∑ v ∈ range (dim (rightKind c) j), op d (rightKind c) j m a v * mixedT d c j m u v
    refine congrArg₂ _ (congrArg₂ _ (C.symm hc ok e hj ..) (by unfold pad; grind only)) ?_
    --> ⊢ ∑ m ∈ range (mixTop c j), ∑ v ∈ range (dim (rightKind c) j), op d (rightKind c) j m u v * mixedT d c j m a v = ∑ m ∈ range (mixTop c j), ∑ v ∈ range (dim (rightKind c) j), op d (rightKind c) j m a v * mixedT d c j m u v
    simp only [mixedT, top, mul_sum, sum_comm (s := range (dim ..))]
    --> ⊢ ∑ t ∈ range (levels c j), ∑ y ∈ range (levels c j), ∑ x ∈ range (dim (rightKind c) j), op d (rightKind c) j t u x * (mix c j t y * T d c j y a x) = ∑ t ∈ range (levels c j), ∑ y ∈ range (levels c j), ∑ x ∈ range (dim (rightKind c) j), op d (rightKind c) j t a x * (mix c j t y * T d c j y u x)
    refine sum_comm.trans <| sum_eq fun m hm => sum_eq fun n hn => ?_
    --> m : ℕ;  hm : m < levels c j;  n : ℕ;  hn : n < levels c j
    --> ⊢ ∑ x ∈ range (dim (rightKind c) j), op d (rightKind c) j n u x * (mix c j n m * T d c j m a x) = ∑ x ∈ range (dim (rightKind c) j), op d (rightKind c) j m a x * (mix c j m n * T d c j n u x)
    simp only [T, mul_sum, e]
    --> ⊢ ∑ t ∈ range (dim (rightKind c) j), ∑ i ∈ range (dim (rightKind c) j), op d (rightKind c) j n u t * (mix c j n m * (op d (rightKind c) j m a i * X d c j i t)) = ∑ t ∈ range (dim (rightKind c) j), ∑ i ∈ range (dim (rightKind c) j), op d (rightKind c) j m a t * (mix c j m n * (op d (rightKind c) j n u i * X d c j i t))
    refine sum_comm.trans <| sum_eq fun v _ => sum_eq fun b _ => ?_
    --> v : ℕ;  x✝¹ : v < dim (rightKind c) j;  b : ℕ;  x✝ : b < dim (rightKind c) j
    --> ⊢ op d (rightKind c) j n u b * (mix c j n m * (op d (rightKind c) j m a v * X d c j v b)) = op d (rightKind c) j m a v * (mix c j m n * (op d (rightKind c) j n u b * X d c j b v))
    rw [S m hm n hn, C.symm hc ok e hj.le]; /-> ⊢ op d (rightKind c) j n u b * (mix c j n m * (op d (rightKind c) j m a v * X d c j b v)) = op d (rightKind c) j m a v * (mix c j n m * …) -/ ring
  let F (I J) := rowW c j I ^ 2 * if J < I then 0 else (rowW c j J * errGram c j I J) ^ 2
  refine le_trans (b := ∑ a ∈ range (dim (leftKind c) (j + 1)), ∑ u ∈ range (dim (leftKind c) (j + 1)), (F (a / 16) (u / 16) + F (u / 16) (a / 16)))
    ?_ (le_of_eq_of_le ?_ (C.step hc hj).2.1)
  --> ⊢ ∑ a ∈ range (dim (leftKind c) (j + 1)), ∑ u ∈ range (dim (leftKind c) (j + 1)), (rowW c j (a / 16) * rowW c j (u / 16) * defect d c j (mixedT d c j) a u) ^ 2 ≤ ∑ a ∈ range (dim (leftKind c) (j + 1)), ∑ u ∈ range (dim (leftKind c) (j + 1)), (F (a / 16) (u / 16) + F (u / 16) (a / 16))
  · gcongr with a ha u hu; rw [mem_range] at ha hu
    --> a : ℕ;  ha : a < dim (leftKind c) (j + 1);  u : ℕ;  hu : u < dim (leftKind c) (j + 1)
    --> ⊢ … ≤ F (a / 16) (u / 16) + F (u / 16) (a / 16)
    have k {a u} (ha hu) (h : a ≤ u) : (rowW c j (a / 16) * rowW c j (u / 16) * defect d c j (mixedT d c j) a u) ^ 2
        ≤ F (a / 16) (u / 16) + F (u / 16) (a / 16) :=
      have b := C.both hc ok hj ha hu h
      le_add_of_le_of_nonneg (by simp (disch := omega) only [F, if_neg, mul_pow, mul_assoc]; grw [← sq_abs (defect ..), b]) (by positivity)
    obtain h | h := le_total a u
    --> h : a ≤ u
    exacts [k ha (e ▸ hu) h, by rw [sym]; /-> h : u ≤ a  ⊢ (… * defect d c j (mixedT d c j) u a) ^ 2 ≤ … -/ linarith [k hu (e ▸ ha) h]]
  --> ⊢ ∑ a ∈ range (dim (leftKind c) (j + 1)), ∑ u ∈ range (dim (leftKind c) (j + 1)), (F (a / 16) (u / 16) + F (u / 16) (a / 16)) = stepErr c j
  · simp only [sum_add_distrib]; rw [sum_comm (f := fun a u => F (u / 16) (a / 16)), ← two_mul, sum_tiles fun I => ∑ u ∈ _, F I (u / 16)]
    --> ⊢ 2 * (16 * ∑ I ∈ range (2 * bondHalf (leftKind c) (j + 1)), ∑ u ∈ range (dim (leftKind c) (j + 1)), F I (u / 16)) = stepErr c j
    simp [sum_tiles (F _), stepErr, rowErr_eq, e, rowHalf, shape, Nat.add_assoc, mul_sum, Nat.mul_add_div, -mul_ite]
    --> ⊢ ∑ t ∈ range (2 * bondHalf (rightKind c) (j + 1)), ∑ i ∈ range (2 * bondHalf (rightKind c) (j + 1)), 2 * (16 * (16 * F t i)) = ∑ I ∈ range (2 * bondHalf (rightKind c) (j + 1)), ∑ i ∈ range (2 * bondHalf (rightKind c) (j + 1)), 256 * rowW c j I ^ 2 * (2 * if i < I then 0 else (rowW c j i * errGram c j I i) ^ 2)
    congr! 2; unfold F; /-> a✝¹ : t✝¹ < 2 * bondHalf (rightKind c) (j + 1);  a✝ : t✝ < 2 * bondHalf (rightKind c) (j + 1)  ⊢ 2 * (16 * (16 * (rowW c j t✝¹ ^ 2 * if t✝ < t✝¹ then 0 else (rowW c j t✝ * errGram c j t✝¹ t✝) ^ 2))) = 256 * rowW c j t✝¹ ^ 2 * (2 * if t✝ < t✝¹ then 0 else (rowW c j t✝ * errGram c j t✝¹ t✝) ^ 2) -/ ring

theorem sketch (e : rightKind c = 2) : SketchStep d c j := by
  have l : leftKind c = 0 := by have := C.kinds hc; omega
  refine le_trans (b := ∑ a ∈ range (dim 0 (j + 1)), rowErr c j (a / 16) / 16) (sum_le_sum fun a ha => ?_) ?_
  swap; /-> ⊢ ∑ a ∈ range (dim 0 (j + 1)), rowErr c j (a / 16) / 16 ≤ 1 -/ simpa [← sum_div, sum_tiles, stepErr, shape_succ, shape, l] using (C.step hc hj).2.1
  --> a : ℕ;  ha : a ∈ range (dim 0 (j + 1))
  --> ⊢ rowW c j (a / 16) ^ 2 * (∑ m ∈ range (mixTop c j), ∑ v ∈ range (dim 2 j), (colW c j m (v / 16) * (Z d c j m a v - mixedT d c j m a v)) ^ 2 + ∑ v ∈ range (dim 2 j), (colW c j (mixTop c j) (v / 16) * ∑ n ∈ range (levels c j), |mix c j (mixTop c j) n * T d c j n a v|) ^ 2 + ∑ u ∈ range (dim 2 (j + 1)), (colW c j (mixTop c j + 1) (u / 16) * defect d c j (Z d c j) a u) ^ 2) ≤ rowErr c j (a / 16) / 16
  rw [mem_range, ← l] at ha
  --> ha : a < dim (leftKind c) (j + 1)
  have k {j} {f g : ℕ → ℝ} (w : ℕ → ℝ) (h : ∀ v < dim (rightKind c) j, |f v| ≤ g (v / 16)) :
      ∑ v ∈ range (dim 2 j), (w (v / 16) * f v) ^ 2 ≤ 16 * ∑ V ∈ range (2 * bondHalf 2 j), (w V * g V) ^ 2 := by
    rw [← sum_tiles]; /-> ⊢ ∑ v ∈ range (dim 2 j), (w (v / 16) * f v) ^ 2 ≤ ∑ a ∈ range (dim 2 j), (w (a / 16) * g (a / 16)) ^ 2 -/ exact sum_le_sum fun v hv => by grw [mul_pow, ← sq_abs (f v), h v (e ▸ mem_range.1 hv), mul_pow]
  have F (v) := C.first (v := v) hc ok hj ha
  --> F : ∀ v < dim (rightKind c) j, (∀ m < mixTop c j, Near (Z d c j m a v) (mixedT d c j m a v) (errMid c j (a / 16) (v / 16) m)) ∧ ∑ n ∈ range (levels c j), |mix c j (mixTop c j) n * T d c j n a v| ≤ errMid c j (a / 16) (v / 16) (mixTop c j)
  grw [k (g := (errOut c _ 0 · _)) _ fun u hu => C.second hc ok hj ha hu (by omega),
    k (g := (errMid c j _ · _)) _ fun v hv => (abs_sum_of_nonneg' fun _ => abs_nonneg _).trans_le (F v hv).2,
    sum_le_sum fun m hm => k (g := (errMid c j _ · _)) (colW c j m) fun v hv => (F v hv).1 m (mem_range.1 hm)]
  --> ⊢ rowW c j (a / 16) ^ 2 * (∑ i ∈ range (mixTop c j), 16 * ∑ V ∈ range (2 * bondHalf 2 j), (colW c j i V * errMid c j (a / 16) V i) ^ 2 + 16 * ∑ V ∈ range (2 * bondHalf 2 j), (colW c j (mixTop c j) V * errMid c j (a / 16) V (mixTop c j)) ^ 2 + 16 * ∑ V ∈ range (2 * bondHalf 2 (j + 1)), (colW c j (mixTop c j + 1) V * errOut c (2 * (j + 1)) 0 V (a / 16)) ^ 2) ≤ rowErr c j (a / 16) / 16
  simp [rowErr_eq, l, e, shape_succ, rowHalf, shape, sum_range_succ, Nat.mul_add_div, ← mul_sum]; linarith

end Checked

theorem correct (C : Checked) : Correct := by
  have E (d c j a) (ha : a < dim (leftKind c) j) (u) (hu : u < dim (rightKind c) j) : entry d (chainTask c) c j a u = X d c j a u :=
    (if_pos (by simp [shape, ha, hu])).symm
  refine ⟨E, fun d task c j V I => ?_, fun d c hc ok => ⟨fun a ha u hu => ?_, fun e _ => C.symm hc ok e,
    fun e _ hj => C.gram hc ok hj e, fun e _ hj => C.sketch hc ok hj e⟩, fun d d' c hc k j hj h => ?_⟩
  --> d : Draw;  task c j V I : ℕ
  --> ⊢ tileSq d task c j V I = ∑ t ∈ range 16, ∑ r ∈ range 16, entry d task c j (16 * V + t) (16 * I + r) ^ 2
  · have e (I) (t) (_ : t < 16) : (16 * I + t) / 16 = I ∧ (16 * I + t) / 32 = I / 2 ∧ (16 * I + t) % 16 = t := by omega
    simp +contextual only [entry, e, sq, sum_mul_sum, ite_zero_mul_ite_zero]
    rw [← sum_product_right']; unfold tileSq
    refine .trans (sum_eq fun k _ => .trans (sum_eq fun l _ => ?_) sum_comm) sum_comm
    --> k : ℕ;  x✝¹ : k < vecLimbs (vecId c (2 * j) 0 I (V % 2));  l : ℕ
    --> x✝ : l < vecLimbs (vecId c (2 * j) 0 I (V % 2))  ⊢ (long)
    split; swap; /-> h✝ : ¬(V / 2 < vecLen (vecId c (2 * j) 0 I (V % 2)) k ∧ V / 2 < vecLen (vecId c (2 * j) 0 I (V % 2)) l)  ⊢ 0 = ∑ x ∈ range 16 ×ˢ range 16, 0 -/ simp
    --> h✝ : V / 2 < vecLen (vecId c (2 * j) 0 I (V % 2)) k ∧ V / 2 < vecLen (vecId c (2 * j) 0 I (V % 2)) l
    --> ⊢ (long)
    push_cast [← sum_sub_distrib, sum_product, mul_sum]; congr! 2; /-> a✝¹ : t✝¹ < 16;  a✝ : t✝ < 16  ⊢ (long) -/ ring
  --> d : Draw;  c : ℕ;  hc : c < nChains;  ok : tapeOk d (chainTask c) = 1;  a : ℕ
  --> ha : a < dim (leftKind c) 0;  u : ℕ;  hu : u < dim (rightKind c) 0  ⊢ X d c 0 a u = pad c 0 a u
  · rw [← E d c 0 a ha u hu, ((flag.1 ok).2.2 c hc).resolve_left (by simp) a ha u hu]
    --> ⊢ (if a = u then diagOf c 0 (a / 16) else 0) = pad c 0 a u
    simp [pad, diagOf, ite_and]
  --> d d' : Draw;  c : ℕ;  hc : c < nChains;  k : rightKind c = 2;  j : ℕ;  hj : j ≤ aSites
  --> h : ∀ i < j, gDigit d i = gDigit d' i  ⊢ X d c j = X d' c j ∧ (j < aSites → Z d c j = Z d' c j)
  · have P (s) (_ : s / 2 = j) (hs) : half d c s = half d' c s := half_past (C.plan hc hs) fun i hi =>
      tape_past (fun _ l => C.past hc (l.trans hj)) ((C.kinds hc).2.1 ▸ k) h (‹_ = j› ▸ hi)
    exact ⟨by unfold X; rw [P] <;> omega, fun _ => P _ (by omega) (by omega)⟩

end Tape
end

section -- Ising.DiscTest
/-! Example of the glue between disc_block.py and `Ising.DiscCert`. -/
open Numerics in
theorem discTest (F : Facts) : Ising.Disc M modeW modeS dDelta :=
  Ising.DiscCert.disc (p := dp) (a := da) (par := dpar) (num := dnum) F.1
end

section -- Low.Defs
/-! The weight made of low-rank exits, `Rows.form`, and the algebra of small matrices. -/
namespace Low
open Finset Fock Block

noncomputable section

abbrev Col := ℕ → ℝ
abbrev Mat := ℕ → Col

def ip (R : ℕ) : Col →ₗ[ℝ] Col →ₗ[ℝ] ℝ := ∑ a ∈ range R, (LinearMap.mul ℝ ℝ).compl₁₂ (.proj a) (.proj a)

def mv (R : ℕ) (A : Mat) : Col →ₗ[ℝ] Col := .pi fun a => ip R (A a)

def mm (R : ℕ) (A B : Mat) : Mat := fun a c => ∑ b ∈ range R, A a b * B b c

def dg (w : Col) : Mat := fun a b => if a = b then w a else 0

/-- A small matrix product state.  Vector `a` of bond `k` has the parity of `a`, and the weight `w k a`. -/
structure Rows where
  (R top : ℕ → ℕ)
  U' : (k n soft hard : ℕ) → ℝ
  w : Mat

namespace Rows
variable (L : Rows) (d k n : ℕ)

def U : Mat := fun a b => if n < L.top k ∧ a < L.R (k + 1) ∧ b < L.R k ∧ (n + a) % 2 = b % 2 then L.U' k n a b else 0

def row : ℕ → Vec →ₗ[ℝ] Col
  | 0 => .pi fun a => if a = 0 then vac 0 else 0
  | k + 1 => ∑ n ∈ range (L.top k), mv (L.R k) (L.U k n) ∘ₗ row k ∘ₗ sl n

def exit : Form := (ip (L.R k)).compl₁₂ (L.w k • L.row k) (L.row k)

def form : ℕ → Form
  | 0 => L.exit 0
  | k + 1 => ∑ n ∈ range (d + 1), (form k).compl₁₂ (sl n) (sl n) + L.exit (k + 1)

def weight (c : Mat) (d k b : ℕ) : Form := c k b • L.form d k

end Rows

/-- Any positive `D` will do.  `Λ` should be within about `10⁻¹¹` of `exp F`. -/
structure Prior (X : Model) (M : ℕ) (P : Plan) (L : Rows) (c : Mat) (Λ : ℝ) : Prop where
  inputs : ∀ᶠ d in .atTop, P.Inputs X M d (L.weight c d)
  hardy : ∃ D, X.Hardy D M ∧ ∀ k < M, 0 < D k
  norm : Real.exp X.F ≤ Λ

variable {R S a : ℕ} {A B : Mat} {x y w : Col} {c : ℝ}

theorem ip_apply : ip R x y = ∑ a ∈ range R, x a * y a := by simp [ip]

theorem mv_apply : mv R A x a = ∑ b ∈ range R, A a b * x b := ip_apply

theorem ip_comm (x y) : ip R x y = ip R y x := by simp [ip_apply, mul_comm]

theorem ip_mv : ip R x (mv R A y) = ∑ a ∈ range R, ∑ b ∈ range R, x a * A a b * y b := by simp [ip_apply, mv_apply, mul_sum, mul_assoc]

theorem ip_flip : ip R (mv S (flip A) x) y = ip S x (mv R A y) := by
  simp [ip_apply, mv_apply, mul_sum, flip, sum_comm (s := range R) (t := range S), mul_comm, mul_left_comm]

@[simp] theorem ip_dg : ip R x (mv R (dg w) y) = ip R (w * x) y := by simp [ip_mv, dg]; /-> ⊢ (∑ x_1 ∈ range R, if x_1 < R then x x_1 * w x_1 * y x_1 else 0) = ((ip R) (w * x)) y -/ simp [ip_apply, sum_range, mul_comm]

@[simp] theorem mv_mm : mv R (mm S A B) x = mv S A (mv R B x) := by ext; simp only [mv_apply, mm, mul_sum, sum_mul, mul_assoc]; /-> ⊢ ∑ b ∈ range R, ∑ x_1 ∈ range S, A x✝ x_1 * (B x_1 b * x b) = ∑ x_1 ∈ range S, ∑ i ∈ range R, A x✝ x_1 * (B x_1 i * x i) -/ exact sum_comm

@[simp] theorem mv_lin : mv R (fun a b => A a b + B a b) x = mv R A x + mv R B x ∧ mv R (fun a b => A a b - B a b) x = mv R A x - mv R B x := by
  simp [funext_iff, mv_apply, add_mul, sub_mul, sum_add_distrib]

@[simp] theorem mv_mul : mv R (fun a b => c * A a b) x = c • mv R A x := by ext; /-> ⊢ (mv R fun a b => c * A a b) x x✝ = (c • (mv R A) x) x✝ -/ simp [mv_apply, mul_sum, mul_assoc]

@[simp] theorem mv_sum {A : ℕ → Mat} : mv R (fun a b => ∑ i ∈ range S, A i a b) x = ∑ i ∈ range S, mv R (A i) x := by
  ext; /-> ⊢ (mv R fun a b => ∑ i ∈ range S, A i a b) x x✝ = (∑ i ∈ range S, (mv R (A i)) x) x✝ -/ simpa [mv_apply, sum_mul] using sum_comm

theorem psd (h : PSD R A) (x) : 0 ≤ ip R x (mv R A x) := (h x).trans ip_mv.ge

def blocks (R : ℕ) (H : ℕ → ℕ → Mat) : Mat := fun i j => H (i / R) (j / R) (i % R) (j % R)

theorem psd_blocks {H} (h : PSD (S * R) (blocks R H)) (z : Mat) : 0 ≤ ∑ n ∈ range S, ∑ m ∈ range S, ip R (z n) (mv R (H n m) (z m)) := by
  simp only [ip_mv, sum_comm (s := range S) (t := range R) (f := fun _ _ => ∑ _ ∈ _, _ * _)]
  --> ⊢ 0 ≤ ∑ x ∈ range S, ∑ y ∈ range R, ∑ x_1 ∈ range S, ∑ x_2 ∈ range R, z x y * H x x_1 y x_2 * z x_1 x_2
  refine (h fun i => z (i / R) (i % R)).trans_eq ?_
  --> ⊢ ∑ i ∈ range (S * R), ∑ j ∈ range (S * R), z (i / R) (i % R) * blocks R H i j * z (j / R) (j % R) = …
  simp only [sum_range, ← finProdFinEquiv.sum_comp, Fintype.sum_prod_type]
  --> ⊢ ∑ x, ∑ y, ∑ x_1, ∑ y_1, z (↑(finProdFinEquiv (x, y)) / R) (↑(finProdFinEquiv (x, y)) % R) * blocks R H ↑(finProdFinEquiv (x, y)) ↑(finProdFinEquiv (x_1, y_1)) * z (↑(finProdFinEquiv (x_1, y_1)) / R) (↑(finProdFinEquiv (x_1, y_1)) % R) = ∑ i, ∑ i_1, ∑ i_2, ∑ i_3, z ↑i ↑i_1 * H ↑i ↑i_2 ↑i_1 ↑i_3 * z ↑i_2 ↑i_3
  congr! 4 with n _ a; /-> n : Fin S;  a✝³ : n ∈ univ;  a : Fin R;  a✝² : a ∈ univ;  x✝¹ : Fin S;  a✝¹ : x✝¹ ∈ univ;  x✝ : Fin R;  a✝ : x✝ ∈ univ  ⊢ z (↑(finProdFinEquiv (n, a)) / R) (↑(finProdFinEquiv (n, a)) % R) * blocks R H ↑(finProdFinEquiv (n, a)) ↑(finProdFinEquiv (x✝¹, x✝)) * z (↑(finProdFinEquiv (x✝¹, x✝)) / R) (↑(finProdFinEquiv (x✝¹, x✝)) % R) = z ↑n ↑a * H ↑n ↑x✝¹ ↑a ↑x✝ * z ↑x✝¹ ↑x✝ -/ simp [blocks, Nat.add_mul_div_left _ _ a.pos, Nat.div_eq_of_lt, Nat.mod_eq_of_lt]

/-- The checker refuses singular matrices. -/
def Semi (R : ℕ) (A : Mat) : Prop := PSD R fun a b => A a b + if a = b ∧ ∑ c ∈ range R, (|A a c| + |A c a|) = 0 then 1 else 0

theorem Semi.psd (h : Semi R A) : PSD R A := fun x => (h fun a => if ∑ c ∈ range R, (|A a c| + |A c a|) = 0 then 0 else x a).trans_eq (by
  --> ⊢ (∑ i ∈ range R, ∑ j ∈ range R, (if ∑ c ∈ range R, (|A i c| + |A c i|) = 0 then 0 else x i) * (fun a b => A a b + if a = b ∧ ∑ c ∈ range R, (|A a c| + |A c a|) = 0 then 1 else 0) i j * if ∑ c ∈ range R, (|A j c| + |A c j|) = 0 then 0 else x j) = ∑ i ∈ range R, ∑ j ∈ range R, x i * A i j * x j
  congr! 2 with a ha b hb
  --> a : ℕ;  ha : a ∈ range R;  b : ℕ;  hb : b ∈ range R
  --> ⊢ ((if … then 0 else x a) * (fun a b => A a b + if a = b ∧ ∑ c ∈ range R, (|A a c| + |A c a|) = 0 then 1 else 0) a b * if ∑ c ∈ range R, (|A b c| + |A c b|) = 0 then 0 else x b) = x a * A a b * x b
  simp only [sum_eq_zero_iff_of_nonneg fun _ _ => add_nonneg (abs_nonneg (A ..)) (abs_nonneg _), add_eq_zero_iff_of_nonneg, abs_nonneg, abs_eq_zero]
  --> ⊢ ((if ∀ i ∈ range R, A a i = 0 ∧ A i a = 0 then 0 else x a) * (A a b + if a = b ∧ ∀ i ∈ range R, A a i = 0 ∧ A i a = 0 then 1 else 0) * if ∀ i ∈ range R, A b i = 0 ∧ A i b = 0 then 0 else x b) = x a * A a b * x b
  grind)

/-- Row `2 j` of `T` is the first row of Schur complement `j`, and row `2 j + 1` is that divided by the pivot. -/
theorem chol (T : Mat) (e : ∀ j i, T j i = if i < j / 2 then 0 else if j % 2 = 1 then T (j - 1) i / T (j - 1) (j / 2)
    else A (j / 2) i - ∑ l ∈ range (j / 2), T (2 * l) (j / 2) * T (2 * l + 1) i) (p : ∀ j < R, 0 < T (2 * j) j) (s : ∀ a b, A a b = A b a) : PSD R A := fun x => by
  have z (j i) (h : i < j) : T (2 * j) i = 0 := by rw [e, if_pos (by omega)]
  have o (j i) : T (2 * j + 1) i = T (2 * j) i / T (2 * j) j := by rw [e]; /-> ⊢ (if i < (2 * j + 1) / 2 then 0 else if (2 * j + 1) % 2 = 1 then T (2 * j + 1 - 1) i / T (2 * j + 1 - 1) ((2 * j + 1) / 2) else A ((2 * j + 1) / 2) i - ∑ l ∈ range ((2 * j + 1) / 2), T (2 * l) ((2 * j + 1) / 2) * T (2 * l + 1) i) = T (2 * j) i / T (2 * j) j -/ simp +contextual [Nat.mul_add_div, z]
  have (a b : Fin R) : A a b = ∑ l ∈ range R, T (2 * l) a * T (2 * l) b / T (2 * l) l := by
    wlog h : a ≤ b generalizing a b; /-> this : ∀ (a b : Fin R), a ≤ b → A ↑a ↑b = ∑ l ∈ range R, T (2 * l) ↑a * T (2 * l) ↑b / T (2 * l) l;  h : ¬a ≤ b -/ · simpa only [s b, mul_comm] using this b a (by omega)
    --> h : a ≤ b
    rw [eventually_constant_sum (N := a + 1) (fun l hl => by simp [z l a hl]) a.2, sum_range_succ, mul_div_cancel_left₀ _ (p a a.2).ne', e]
    --> ⊢ A ↑a ↑b = ∑ x ∈ range ↑a, T (2 * x) ↑a * T (2 * x) ↑b / T (2 * x) x + if ↑b < 2 * ↑a / 2 then 0 else if 2 * ↑a % 2 = 1 then T (2 * ↑a - 1) ↑b / T (2 * ↑a - 1) (2 * ↑a / 2) else A (2 * ↑a / 2) ↑b - ∑ l ∈ range (2 * ↑a / 2), T (2 * l) (2 * ↑a / 2) * T (2 * l + 1) ↑b
    simp [h.not_gt, o, mul_div]
  refine (sum_nonneg fun l hl => div_nonneg (mul_self_nonneg (∑ a : Fin R, T (2 * l) a * x a)) (p l (mem_range.1 hl)).le).trans_eq ?_
  --> ⊢ ∑ i ∈ range R, ((∑ a, T (2 * i) ↑a * x ↑a) * ∑ a, T (2 * i) ↑a * x ↑a) / T (2 * i) i = …
  simp only [sum_mul_sum, sum_div, sum_comm (s := range R) (t := univ)]
  --> ⊢ ∑ x_1, ∑ y, ∑ x_2 ∈ range R, T (2 * x_2) ↑x_1 * x ↑x_1 * (T (2 * x_2) ↑y * x ↑y) / T (2 * x_2) x_2 = …
  simp only [sum_range, this, mul_sum, sum_mul]
  --> ⊢ ∑ x_1, ∑ x_2, ∑ i, T (2 * ↑i) ↑x_1 * x ↑x_1 * (T (2 * ↑i) ↑x_2 * x ↑x_2) / T (2 * ↑i) ↑i = ∑ x_1, ∑ x_2, ∑ i, x ↑x_1 * (T (2 * ↑i) ↑x_1 * T (2 * ↑i) ↑x_2 / T (2 * ↑i) ↑i) * x ↑x_2
  congr! 3; /-> x✝² : Fin R;  a✝² : x✝² ∈ univ;  x✝¹ : Fin R;  a✝¹ : x✝¹ ∈ univ;  x✝ : Fin R;  a✝ : x✝ ∈ univ  ⊢ T (2 * ↑x✝) ↑x✝² * x ↑x✝² * (T (2 * ↑x✝) ↑x✝¹ * x ↑x✝¹) / T (2 * ↑x✝) ↑x✝ = x ↑x✝² * (T (2 * ↑x✝) ↑x✝² * T (2 * ↑x✝) ↑x✝¹ / T (2 * ↑x✝) ↑x✝) * x ↑x✝¹ -/ ring

end

end Low
end

section -- Low.Mode
/-! One mode multiplies the channel `exp ((σ - 1) h)` by `W σ`.  This preserves positivity in all fields `h` (`tensor`).
A beam splitter reduces bounds on `∑ σ, c σ * W σ` to three dimensions (`Scal.le`). -/
namespace Low
open Finset Fock Real Block MeasureTheory

noncomputable section

def W (l g : ℝ) (σ n m : ℕ) : ℝ := exp (((σ - 1) ^ 2 - 1) * g ^ 2 / (2 * l)) * G l ((σ - 1) * g) ((σ - 1) * g) n m

def Pos (c : ℕ → ℝ) : Prop := ∀ h, 0 ≤ ∑ σ ∈ range 3, exp ((σ - 1) * h) * c σ

def pair (N : ℕ) (A B : Mat) : ℝ := ∑ n ∈ range N, ∑ m ∈ range N, A n m * B n m

variable {l g F μ : ℝ} {N n m σ : ℕ} {c c' x : ℕ → ℝ} {K : Mat}

theorem Pos.add (a : Pos c) (b : Pos c') : Pos (c + c') := fun h => by simpa [mul_add, sum_add_distrib] using add_nonneg (a h) (b h)

theorem W_flip (h : σ < 3) : W l g (2 - σ) n m = (-1) ^ (n + m) * W l g σ n m := by
  have e (g) := G_sign (l := l) (g := g) false n m
  --> e : ∀ (g : ℝ), G l (g * sg false) (g * sg false) n m = sg false ^ (n + m) * G l g g n m
  rw [W, W, mul_left_comm, show (-1 : ℝ) = sg false from rfl, ← e, Nat.cast_sub (by omega)]
  --> ⊢ rexp (((↑2 - ↑σ - 1) ^ 2 - 1) * g ^ 2 / (2 * l)) * G l ((↑2 - ↑σ - 1) * g) ((↑2 - ↑σ - 1) * g) n m = rexp (((↑σ - 1) ^ 2 - 1) * g ^ 2 / (2 * l)) * G l ((↑σ - 1) * g * sg false) ((↑σ - 1) * g * sg false) n m
  simp [sg]; /-> ⊢ rexp (((2 - ↑σ - 1) ^ 2 - 1) * g ^ 2 / (2 * l)) * G l ((2 - ↑σ - 1) * g) ((2 - ↑σ - 1) * g) n m = … * G l (-((↑σ - 1) * g)) (-((↑σ - 1) * g)) n m -/ ring_nf

theorem G_tri : G l g 0 n m = n.descFactorial m * l ^ m * g ^ (n - m) / (√n.factorial * √m.factorial) := by
  rw [G, herm_comm, herm, sum_range_succ, sum_eq_zero (by simp +contextual [Nat.sub_eq_zero_iff_le])]
  --> ⊢ (0 + ↑(m.choose m) * (↑(n.choose m) * ↑m.factorial * l ^ m * 0 ^ (m - m) * g ^ (n - m))) / (√↑n.factorial * √↑m.factorial) = …
  simp [Nat.descFactorial_eq_factorial_mul_choose, mul_comm]

theorem G_free : G l 0 0 n m = if n = m then l ^ n else 0 := by
  obtain h | rfl | h := lt_trichotomy n m
  --> h : n < m
  exacts [by simp [G_tri, h, h.ne], by simp [G_tri, Nat.descFactorial_self, Nat.factorial_ne_zero], by simp [G_tri, h.ne', Nat.sub_ne_zero_of_lt h]]

open Polynomial in
theorem exists_hermite (l0 : 0 < l) : ∃ (H : ℕ → ℝ → ℝ), ∀ γ n m, let f x := H n x * H m x * exp (-(2 * l)⁻¹ * (x - γ) ^ 2)
    Integrable f ∧ ∫ x, f x = √(π / (2 * l)⁻¹) * herm l γ γ n m := by
  obtain ⟨H, H0, H1⟩ : ∃ H : ℕ → ℝ[X], H 0 = 1 ∧ ∀ n, H (n + 1) = X * H n - C l * derivative (H n) :=
    ⟨Nat.rec 1 fun _ P => X * P - C l * derivative P, rfl, fun _ => rfl⟩
  have D (n) : derivative (H n) = n * H (n - 1) := by
    induction n with
    --> ⊢ derivative (H 0) = ↑0 * H (0 - 1)
    | zero => simp [H0]
    --> ih : derivative (H n) = ↑n * H (n - 1)  ⊢ derivative (H (n + 1)) = ↑(n + 1) * H (n + 1 - 1)
    | succ n ih => rw [H1]; simp [ih]; cases n <;> simp [H1]; /-> ih : derivative (H (n✝ + 1)) = ↑(n✝ + 1) * H (n✝ + 1 - 1)  ⊢ X * H n✝ - C l * derivative (H n✝) + X * ((↑n✝ + 1) * H n✝) - C l * ((↑n✝ + 1) * derivative (H n✝)) = (↑n✝ + 1 + 1) * (X * H n✝ - C l * derivative (H n✝)) -/ ring
  refine ⟨fun n => (H n).eval, fun γ => ?_⟩
  --> γ : ℝ
  --> ⊢ ∀ (n m : ℕ), let f := fun x => (fun n x => eval x (H n)) n x * (fun n x => eval x (H n)) m x * rexp (-(2 * l)⁻¹ * (x - γ) ^ 2); …
  have I (P : ℝ[X]) : Integrable fun x => P.eval x * exp (-(2 * l)⁻¹ * x ^ 2) := by
    simp only [eval_eq_sum_range, sum_mul, mul_assoc]
    --> ⊢ Integrable (fun x => ∑ x_1 ∈ range (P.natDegree + 1), P.coeff x_1 * (x ^ x_1 * rexp (-(2 * l)⁻¹ * x ^ 2))) volume
    exact integrable_finsetSum _ fun i _ => .const_mul (by
      --> i : ℕ;  x✝ : i ∈ range (P.natDegree + 1)
      --> ⊢ Integrable (fun x => x ^ i * rexp (-(2 * l)⁻¹ * x ^ 2)) volume
      simpa only [rpow_natCast] using integrable_rpow_mul_exp_neg_mul_sq (b := (2 * l)⁻¹) (by positivity) (neg_one_lt_zero.trans_le i.cast_nonneg)) _
  replace I (P : ℝ[X]) := (I (taylor γ P)).comp_sub_right γ
  --> I : ∀ (P : ℝ[X]), Integrable (fun t => eval (t - γ) ((taylor γ) P) * rexp (-(2 * l)⁻¹ * (t - γ) ^ 2)) volume
  simp only [taylor_eval_sub] at I
  --> I : ∀ (P : ℝ[X]), Integrable (fun t => eval t P * rexp (-(2 * l)⁻¹ * (t - γ) ^ 2)) volume
  have J (n m) := I (H n * H m)
  --> J : ∀ (n m : ℕ), Integrable (fun t => eval t (H n * H m) * rexp (-(2 * l)⁻¹ * (t - γ) ^ 2)) volume
  simp only [eval_mul] at J
  --> J : ∀ (n m : ℕ), Integrable (fun t => eval t (H n) * eval t (H m) * rexp (-(2 * l)⁻¹ * (t - γ) ^ 2)) volume
  set E := fun n m => ∫ x, (H n).eval x * (H m).eval x * exp (-(2 * l)⁻¹ * (x - γ) ^ 2)
  have S (n m) : γ * E n m + l * (m * E n (m - 1)) = E (n + 1) m := by
    have a := (J n m).const_mul γ
    --> a : Integrable (fun x => γ * (eval x (H n) * eval x (H m) * rexp (-(2 * l)⁻¹ * (x - γ) ^ 2))) volume
    have b := ((J n (m - 1)).const_mul m).const_mul l
    --> b : Integrable (fun x => l * (↑m * (eval x (H n) * eval x (H (m - 1)) * rexp (-(2 * l)⁻¹ * (x - γ) ^ 2)))) volume
    have := integral_eq_zero_of_hasDerivAt_of_integrable (fun x => ((((H n).hasDerivAt x).mul ((H m).hasDerivAt x)).mul
      ((((hasDerivAt_id' x).sub_const γ).pow 2).const_mul _).exp).const_mul l |>.congr_deriv (by simp [H1, D m]; field_simp; /-> x : ℝ  ⊢ l * (eval x (derivative (H n)) * eval x (H m) + eval x (H n) * ↑m * eval x (H (m - 1))) + -(eval x (H m) * eval x (H n) * (x - γ)) = eval x (H n) * (eval x (H m) * γ + l * ↑m * eval x (H (m - 1))) - eval x (H m) * (eval x (H n) * x - l * eval x (derivative (H n))) -/ ring))
      ((a.add b).sub (J (n + 1) m)) ((J n m).const_mul l)
    --> this : ∫ (x : ℝ), (((fun x => γ * (eval x (H n) * eval x (H m) * rexp (-(2 * l)⁻¹ * (x - γ) ^ 2))) + fun x => l * (↑m * (eval x (H n) * eval x (H (m - 1)) * rexp (-(2 * l)⁻¹ * (x - γ) ^ 2)))) - fun t => eval t (H (n + 1)) * eval t (H m) * rexp (-(2 * l)⁻¹ * (t - γ) ^ 2)) x = 0
    rwa [integral_sub' (a.add b) (J ..), integral_add' a b, integral_const_mul, integral_const_mul, integral_const_mul, sub_eq_zero] at this
  refine fun n m => ⟨J n m, (?_ : E n m = _)⟩
  --> n m : ℕ  ⊢ E n m = √(π / (2 * l)⁻¹) * herm l γ γ n m
  induction n generalizing m with
  --> ih : ∀ (m : ℕ), E n m = √(π / (2 * l)⁻¹) * herm l γ γ n m
  --> ⊢ E (n + 1) m = √(π / (2 * l)⁻¹) * herm l γ γ (n + 1) m
  | succ n ih => rw [← S, ih, ih, herm_succ]; /-> ⊢ γ * (√(π / (2 * l)⁻¹) * herm l γ γ n m) + l * (↑m * (√(π / (2 * l)⁻¹) * herm l γ γ n (m - 1))) = √(π / (2 * l)⁻¹) * (γ * herm l γ γ n m + l * (↑m * herm l γ γ n (m - 1))) -/ ring
  | zero =>
    --> ⊢ E 0 m = √(π / (2 * l)⁻¹) * herm l γ γ 0 m
    rw [herm_zero, show E 0 m = E m 0 by simp [E, H0]]
    --> ⊢ E m 0 = √(π / (2 * l)⁻¹) * γ ^ m
    induction m with
    --> ⊢ E 0 0 = √(π / (2 * l)⁻¹) * γ ^ 0
    | zero => rw [← integral_gaussian, ← integral_sub_right_eq_self _ γ]; /-> ⊢ E 0 0 = (∫ (x : ℝ), rexp (-(2 * l)⁻¹ * (x - γ) ^ 2) ∂volume) * γ ^ 0 -/ simp [E, H0]
    --> ih : E m 0 = √(π / (2 * l)⁻¹) * γ ^ m  ⊢ E (m + 1) 0 = √(π / (2 * l)⁻¹) * γ ^ (m + 1)
    | succ m ih => rw [← S, ih]; push_cast; /-> ⊢ γ * (√(π / (2 * l)⁻¹) * γ ^ m) + l * (0 * (√(π / (2 * l)⁻¹) * γ ^ m)) = √(π / (2 * l)⁻¹) * γ ^ (m + 1) -/ ring

theorem tensor {K : ℕ → Mat} (l0 : 0 < l) (g) (P : ∀ p : ℕ → ℝ, Pos fun σ => pair N (p · * p ·) (K σ)) : Pos fun σ => pair N (W l g σ) (K σ) := fun h => by
  --> ⊢ 0 ≤ ∑ σ ∈ range 3, rexp ((↑σ - 1) * h) * (fun σ => pair N (W l g σ) (K σ)) σ
  obtain ⟨H, e⟩ := exists_hermite l0
  --> H : ℕ → ℝ → ℝ
  --> e : ∀ (γ : ℝ) (n m : ℕ), have f := fun x => H n x * H m x * rexp (-(2 * l)⁻¹ * (x - γ) ^ 2); Integrable f volume ∧ ∫ (x : ℝ), f x = √(π / (2 * l)⁻¹) * herm l γ γ n m
  have a (x) := mul_nonneg (P (fun n => H n x / √n.factorial) (h + g * x / l)) (by positivity : 0 ≤ exp (-(x ^ 2 + g ^ 2) / (2 * l)) / √(π / (2 * l)⁻¹))
  --> a : ∀ (x : ℝ), 0 ≤ (∑ σ ∈ range 3, rexp ((↑σ - 1) * (h + g * x / l)) * (fun σ => pair N (fun x1 x2 => H x1 x / √↑x1.factorial * (H x2 x / √↑x2.factorial)) (K σ)) σ) * (rexp (-(x ^ 2 + g ^ 2) / (2 * l)) / √(π / (2 * l)⁻¹))
  trans ∫ x, ∑ i ∈ range 3 ×ˢ range N ×ˢ range N, let (σ, n, m) := i
    exp ((σ - 1) * h) * exp (((σ - 1) ^ 2 - 1) * g ^ 2 / (2 * l)) * K σ n m / (√n.factorial * √m.factorial * √(π / (2 * l)⁻¹)) *
      (H n x * H m x * exp (-(2 * l)⁻¹ * (x - (σ - 1) * g) ^ 2))
  --> ⊢ 0 ≤ ∫ (x : ℝ), ∑ i ∈ range 3 ×ˢ range N ×ˢ range N, match i with | (σ, n, m) => rexp ((↑σ - 1) * h) * rexp (((↑σ - 1) ^ 2 - 1) * g ^ 2 / (2 * l)) * K σ n m / (√↑n.factorial * √↑m.factorial * √(π / (2 * l)⁻¹)) * (H n x * H m x * rexp (-(2 * l)⁻¹ * (x - (↑σ - 1) * g) ^ 2))
  · refine integral_nonneg fun x => (a x).trans_eq ?_
    --> x : ℝ
    --> ⊢ (∑ σ ∈ range 3, rexp ((↑σ - 1) * (h + g * x / l)) * (fun σ => pair N (fun x1 x2 => H x1 x / √↑x1.factorial * (H x2 x / √↑x2.factorial)) (K σ)) σ) * (rexp (-(x ^ 2 + g ^ 2) / (2 * l)) / √(π / (2 * l)⁻¹)) = …
    simp only [sum_product, pair, mul_sum, sum_mul]
    congr! 3 with σ _ n _ m
    --> σ : ℕ;  a✝² : σ ∈ range 3;  n : ℕ;  a✝¹ : n ∈ range N;  m : ℕ;  a✝ : m ∈ range N
    --> ⊢ rexp ((↑σ - 1) * (h + g * x / l)) * (H n x / √↑n.factorial * (H m x / √↑m.factorial) * K σ n m) * … = …
    have : exp ((σ - 1) * (h + g * x / l)) * exp (-(x ^ 2 + g ^ 2) / (2 * l)) =
        exp ((σ - 1) * h) * exp (((σ - 1) ^ 2 - 1) * g ^ 2 / (2 * l)) * exp (-(2 * l)⁻¹ * (x - (σ - 1) * g) ^ 2) := by
      simp only [← exp_add]; /-> ⊢ rexp ((↑σ - 1) * (h + g * x / l) + -(x ^ 2 + g ^ 2) / (2 * l)) = rexp ((↑σ - 1) * h + ((↑σ - 1) ^ 2 - 1) * g ^ 2 / (2 * l) + -(2 * l)⁻¹ * (x - (↑σ - 1) * g) ^ 2) -/ ring_nf
    linear_combination H n x * H m x * K σ n m / (√n.factorial * √m.factorial * √(π / (2 * l)⁻¹)) * this
  --> ⊢ (∫ (x : ℝ), ∑ i ∈ range 3 ×ˢ range N ×ˢ range N, match i with | (σ, n, m) => rexp ((↑σ - 1) * h) * rexp (((↑σ - 1) ^ 2 - 1) * g ^ 2 / (2 * l)) * K σ n m / (√↑n.factorial * √↑m.factorial * √(π / (2 * l)⁻¹)) * (H n x * H m x * rexp (-(2 * l)⁻¹ * (x - (↑σ - 1) * g) ^ 2))) ≤ …
  · rw [integral_finsetSum _ fun _ _ => (e ..).1.const_mul _]
    --> ⊢ ∑ i ∈ range 3 ×ˢ range N ×ˢ range N, ∫ (a : ℝ), rexp ((↑i.1 - 1) * h) * rexp (((↑i.1 - 1) ^ 2 - 1) * g ^ 2 / (2 * l)) * K i.1 i.2.1 i.2.2 / (√↑i.2.1.factorial * √↑i.2.2.factorial * √(π / (2 * l)⁻¹)) * (H i.2.1 a * H i.2.2 a * rexp (-(2 * l)⁻¹ * (a - (↑i.1 - 1) * g) ^ 2)) ∂volume ≤ …
    simp only [sum_product, pair, mul_sum, integral_const_mul, e, W, G]
    have : 0 < √(π / (2 * l)⁻¹) := by positivity
    congr! 3; field_simp

def Below (l g : ℝ) (N : ℕ) (c : ℕ → ℝ) (F : ℝ) (K : Mat) : Prop := ∑ σ ∈ range 3, c σ * pair N (W l g σ) K ≤ F * ∑ n ∈ range N, K n n

theorem Below.form {E} [AddCommGroup E] [Module ℝ E] (h : ∀ y : ℕ → ℝ, Below l g N c F (y · * y ·)) (B : E →ₗ[ℝ] E →ₗ[ℝ] ℝ)
    (s : ∀ x y, B x y = B y x) (p : ∀ x, 0 ≤ B x x) (y : ℕ → E) : Below l g N c F fun n m => B (y n) (y m) := by
  obtain ⟨r, v, e⟩ := Matrix.posSemidef_iff_eq_sum_vecMulVec.1 <| .of_dotProduct_mulVec_nonneg (M := .of fun a b : Fin N => B (y a) (y b))
    (Matrix.ext fun _ _ => s ..) fun x => (p (∑ i, x i • y i)).trans_eq (by
      --> x : Fin N → ℝ
      --> ⊢ (B (∑ i, x i • y ↑i)) (∑ i, x i • y ↑i) = star x ⬝ᵥ (Matrix.of fun a b => (B (y ↑a)) (y ↑b)).mulVec x
      rw [LinearMap.map_sum₂]; /-> ⊢ ∑ i, (B (x i • y ↑i)) (∑ i, x i • y ↑i) = star x ⬝ᵥ (Matrix.of fun a b => (B (y ↑a)) (y ↑b)).mulVec x -/ simp [dotProduct, Matrix.mulVec, mul_sum, mul_comm, mul_left_comm])
  --> r : ℕ;  v : Fin r → Fin N → ℝ
  --> e : (Matrix.of fun a b => (B (y ↑a)) (y ↑b)) = ∑ i, Matrix.vecMulVec (v i) (star (v i))
  simp [← Matrix.ext_iff, Matrix.sum_apply, Matrix.vecMulVec] at e
  --> e : ∀ (i j : Fin N), (B (y ↑i)) (y ↑j) = ∑ c, v c i * v c j
  simp only [Below, pair, sum_range, e, mul_sum, sum_comm (t := (univ : Finset (Fin r)))] at h ⊢
  --> h : ∀ (y : ℕ → ℝ), ∑ i, ∑ x, ∑ i_1, c ↑i * (W l g ↑i ↑x ↑i_1 * (y ↑x * y ↑i_1)) ≤ ∑ i, F * (y ↑i * y ↑i)
  --> ⊢ ∑ x, ∑ i, ∑ x_1, ∑ i_1, c ↑i * (W l g ↑i ↑x_1 ↑i_1 * (v x x_1 * v x i_1)) ≤ ∑ x, ∑ i, F * (v x i * v x i)
  exact sum_le_sum fun i _ => have ⟨x, a⟩ := Fin.val_injective.surjective_comp_right (v i); a ▸ h x

def split (ν : ℝ) (i : ℕ) : ℝ := if i = 0 then 1 else (exp ν + (-1) ^ i * exp (-ν)) / 2 + 1 - i

def Scal (l g c₀ c₁ c₂ F μ : ℝ) : Prop :=
  let κ := exp (-g ^ 2 / (2 * l))
  0 ≤ F ∧ 0 ≤ μ ∧ PSD 3 fun i j => (if i = j then F / split (g ^ 2 / (1 - l)) i - (if i = 0 then κ * c₁ + μ else 0) else 0) - c₂ + (-1) ^ i * (μ * κ - c₀ * (-1) ^ j)

def amp (N : ℕ) (y : ℕ → ℝ) (s α β : ℝ) (m : ℕ) : ℝ := ∑ n ∈ range N, G s α β n m * y n

theorem hasSum_amp (N y s α β α' β') : HasSum (fun m => amp N y s α β m * amp N y s α' β' m)
    (exp (β * β') * pair N (G (s * s) (α + s * β') (α' + s * β)) (y · * y ·)) := by
  simp only [amp, sum_mul_sum]
  --> ⊢ HasSum (fun m => ∑ i ∈ range N, ∑ j ∈ range N, G s α β i m * y i * (G s α' β' j m * y j)) …
  simp only [pair, mul_sum, ← mul_assoc (exp _), mul_mul_mul_comm _ (y _), G_comm s α']
  --> ⊢ HasSum (fun m => ∑ x ∈ range N, ∑ x_1 ∈ range N, G s α β x m * G s β' α' m x_1 * (y x * y x_1)) (∑ x ∈ range N, ∑ x_1 ∈ range N, rexp (β * β') * G (s * s) (α + s * β') (α' + s * β) x x_1 * (y x * y x_1))
  exact hasSum_sum fun n _ => hasSum_sum fun m _ => (hasSum_G ..).mul_right _

theorem amp_split {s t : ℝ} (g0 : 0 < g) (t0 : 0 < t) (N y m) : ∃ x : ℕ → ℝ, amp N y s g 0 m = x 0 + x 1 + x 2 ∧ amp N y s (-g) 0 m = x 0 - x 1 + x 2 ∧
    amp N y s 0 0 m = x 0 ∧ ∑ i ∈ range 3, x i ^ 2 / split (g ^ 2 / t) i ≤ ∑ n ∈ range N, (s ^ 2) ^ m * t ^ (n - m) * n.choose m * y n ^ 2 := by
  let cls (j : ℕ) := if j = 0 then 0 else 2 - j % 2
  have C (j) : j = 0 ∨ j ≠ 0 ∧ (j % 2 = 0 ∨ j % 2 = 1) := by omega
  refine ⟨fun i => ∑ n ∈ range N with cls (n - m) = i, G s g 0 n m * y n, ?a, ?b, ?c, ?_⟩
  --> ⊢ amp N y s g 0 m = (fun i => ∑ n ∈ range N with cls (n - m) = i, G s g 0 n m * y n) 0 + (fun i => ∑ n ∈ range N with cls (n - m) = i, G s g 0 n m * y n) 1 + (fun i => ∑ n ∈ range N with cls (n - m) = i, G s g 0 n m * y n) 2
  case a | b | c =>
    simp only [amp, sum_filter, ← sum_sub_distrib, ← sum_add_distrib]
    refine sum_congr rfl fun n _ => ?_
    obtain a | ⟨a, b | b⟩ := C (n - m) <;> simp [cls, G_tri, neg_pow g, neg_one_pow_eq_pow_mod_two (n := n - m), neg_div, *]
  --> ⊢ ∑ i ∈ range 3, (fun i => ∑ n ∈ range N with cls (n - m) = i, G s g 0 n m * y n) i ^ 2 / split (g ^ 2 / t) i ≤ …
  rw [← sum_fiberwise_of_maps_to (s := range N) (g := fun n => cls (n - m)) (t := range 3) (by grind)]
  --> ⊢ … ≤ ∑ j ∈ range 3, ∑ i ∈ range N with cls (i - m) = j, (s ^ 2) ^ m * t ^ (i - m) * ↑(i.choose m) * y i ^ 2
  refine sum_le_sum fun i hi => ?_
  --> i : ℕ;  hi : i ∈ range 3  ⊢ … ≤ ∑ i ∈ range N with cls (i - m) = i, …
  have E (x : ℝ) := exp_eq_exp_ℝ ▸ NormedSpace.expSeries_div_hasSum_exp x
  --> E : ∀ (x : ℝ), HasSum (fun n => x ^ n / ↑n.factorial) (rexp x)
  have S (ν : ℝ) : HasSum (fun j => if cls j = i then ν ^ j / j.factorial else 0) (split ν i) := by
    obtain rfl | i0 := eq_or_ne i 0
    --> hi : 0 ∈ range 3  ⊢ HasSum (fun j => if cls j = 0 then ν ^ j / ↑j.factorial else 0) (split ν 0)
    · exact (hasSum_ite_eq 0 1).congr_fun fun j => by obtain a | ⟨a, b | b⟩ := C j <;> simp [cls, *]
    --> i0 : i ≠ 0
    rw [split, if_neg i0, add_sub_assoc]
    --> ⊢ HasSum … ((rexp ν + (-1) ^ i * rexp (-ν)) / 2 + (1 - ↑i))
    refine ((((E _).add ((E _).mul_left _)).div_const _).add (hasSum_ite_eq 0 _)).congr_fun fun j => ?_
    --> j : ℕ
    --> ⊢ (if cls j = i then ν ^ j / ↑j.factorial else 0) = (ν ^ j / ↑j.factorial + (-1) ^ i * ((-ν) ^ j / ↑j.factorial)) / 2 + if j = 0 then 1 - ↑i else 0
    obtain rfl | rfl : i = 1 ∨ i = 2 := by grind
    --> ⊢ (if cls j = 1 then ν ^ j / ↑j.factorial else 0) = (ν ^ j / ↑j.factorial + (-1) ^ 1 * ((-ν) ^ j / ↑j.factorial)) / 2 + if j = 0 then 1 - ↑1 else 0
    all_goals obtain a | ⟨a, b | b⟩ := C j <;> norm_num [cls, neg_pow ν, neg_one_pow_eq_pow_mod_two (n := j), neg_div, *]
  have S' := fun u => sum_le_hasSum u (fun _ _ => by positivity) (S (g ^ 2 / t))
  --> S' : ∀ (u : Finset ℕ), (∑ i_1 ∈ u, if cls i_1 = i then (g ^ 2 / t) ^ i_1 / ↑i_1.factorial else 0) ≤ split (g ^ 2 / t) i
  refine div_le_of_le_mul₀ (S' ∅) (by positivity) ((sum_sq_le_sum_mul_sum_of_sq_le_mul _
    (g := fun n => if m ≤ n then (g ^ 2 / t) ^ (n - m) / (n - m).factorial else 0) (fun _ _ => by positivity) (fun _ _ => by positivity)
    fun n _ => ?_).trans (mul_le_mul_of_nonneg_left (le_of_eq_of_le ?_ (S' (range (N - m)))) (by positivity)))
  --> n : ℕ;  x✝ : n ∈ {n ∈ range N | cls (n - m) = i}
  --> ⊢ (G s g 0 n m * y n) ^ 2 ≤ (s ^ 2) ^ m * t ^ (n - m) * ↑(n.choose m) * y n ^ 2 * if m ≤ n then (g ^ 2 / t) ^ (n - m) / ↑(n - m).factorial else 0
  · rw [G_tri, Nat.descFactorial_eq_factorial_mul_choose]
    --> ⊢ (↑(m.factorial * n.choose m) * s ^ m * g ^ (n - m) / (√↑n.factorial * √↑m.factorial) * y n) ^ 2 ≤ …
    split_ifs with h; swap; /-> h : ¬m ≤ n  ⊢ (↑(m.factorial * n.choose m) * s ^ m * g ^ (n - m) / (√↑n.factorial * √↑m.factorial) * y n) ^ 2 ≤ (s ^ 2) ^ m * t ^ (n - m) * ↑(n.choose m) * y n ^ 2 * 0 -/ simp [Nat.choose_eq_zero_of_lt (not_le.1 h)]
    --> h : m ≤ n  ⊢ … ≤ … * ((g ^ 2 / t) ^ (n - m) / ↑(n - m).factorial)
    simp [mul_pow, div_pow, Nat.cast_choose ℝ h, pow_right_comm _ 2]; field_simp; /-> ⊢ (s ^ m) ^ 2 * y n ^ 2 ≤ (s ^ m) ^ 2 * y n ^ 2 -/ rfl
  --> ⊢ (∑ i ∈ range N with cls (i - m) = i, if m ≤ i then (g ^ 2 / t) ^ (i - m) / ↑(i - m).factorial else 0) = ∑ i_1 ∈ range (N - m), if cls i_1 = i then (g ^ 2 / t) ^ i_1 / ↑i_1.factorial else 0
  · rw [← sum_filter, filter_comm, range_eq_Ico, Ico_filter_le_of_left_le m.zero_le, sum_filter, sum_Ico_eq_sum_range]; /-> ⊢ (∑ k ∈ range (N - m), if cls (m + k - m) = i then (g ^ 2 / t) ^ (m + k - m) / ↑(m + k - m).factorial else 0) = … -/ simp

theorem Scal.le (h : Scal l g (c 0) (c 1) (c 2) F μ) (l0 : 0 < l) (l1 : l < 1) (g0 : 0 < g) (N) (y : ℕ → ℝ) : Below l g N c F (y · * y ·) := by
  obtain ⟨F0, μ0, h⟩ := h
  --> F0 : 0 ≤ F;  μ0 : 0 ≤ μ
  --> h : PSD 3 fun i j => (if i = j then F / split (g ^ 2 / (1 - l)) i - if i = 0 then rexp (-g ^ 2 / (2 * l)) * c 1 + μ else 0 else 0) - c 2 + (-1) ^ i * (μ * rexp (-g ^ 2 / (2 * l)) - c 0 * (-1) ^ j)
  obtain ⟨s, s0, rfl⟩ : ∃ s ≠ 0, s * s = l := ⟨_, by positivity, mul_self_sqrt l0.le⟩
  --> ⊢ Below (s * s) g N c F fun x1 x2 => y x1 * y x2
  set κ := exp (-g ^ 2 / (2 * (s * s)))
  have A := hasSum_amp N y s
  --> A : ∀ (α β α' β' : ℝ), HasSum (fun m => amp N y s α β m * amp N y s α' β' m) (rexp (β * β') * pair N (G (s * s) (α + s * β') (α' + s * β)) fun x1 x2 => y x1 * y x2)
  have B (n : ℕ) : HasSum (fun m => (s ^ 2) ^ m * (1 - s * s) ^ (n - m) * n.choose m) 1 := by
    convert hasSum_sum_of_ne_finset_zero (L := .unconditional ℕ) (s := range (n + 1)) _
    --> ⊢ 1 = ∑ b ∈ range (n + 1), (s ^ 2) ^ b * (1 - s * s) ^ (n - b) * ↑(n.choose b)
    exacts [by rw [← add_pow]; simp [sq], by simp +contextual [Nat.choose_eq_zero_iff]]
  have := hasSum_le (fun m => ?_) (((((A g 0 g 0).mul_left (c 2)).add ((A (-g) 0 (-g) 0).mul_left (c 0))).add ((A 0 0 0 0).mul_left (κ * c 1 + μ / 2))).add
    ((((A g (-g / s) 0 0).sub (A g 0 (-g) 0)).sub ((A g (-g / s) g (-g / s)).mul_left (κ / 2))).mul_left (μ * κ)))
    ((hasSum_sum (s := range N) fun n _ => (B n).mul_right (y n ^ 2)).mul_left F)
  · have e : κ * κ * exp (-g / s * (-g / s)) = 1 := by simp [κ, ← exp_add]; /-> ⊢ -g ^ 2 / (2 * (s * s)) + -g ^ 2 / (2 * (s * s)) + -g / s * (-g / s) = 0 -/ ring
    have w (σ K) : pair N (W (s * s) g σ) K = exp (((σ - 1) ^ 2 - 1) * g ^ 2 / (2 * (s * s))) * pair N (G (s * s) ((σ - 1) * g) ((σ - 1) * g)) K := by
      simp only [pair, W, mul_sum, mul_assoc]
    norm_num [Below, sum_range_succ, w, mul_div_cancel₀ _ s0, sq (y _)] at this ⊢
    --> this : (((c 2 * pair N (G (s * s) g g) fun x1 x2 => y x1 * y x2) + c 0 * pair N (G (s * s) (-g) (-g)) fun x1 x2 => y x1 * y x2) + (κ * c 1 + μ / 2) * pair N (G (s * s) 0 0) fun x1 x2 => y x1 * y x2) ≤ F * ∑ x ∈ range N, y x * y x + μ * κ * (κ / 2 * (rexp (-g / s * (-g / s)) * pair N (G (s * s) 0 0) fun x1 x2 => y x1 * y x2))
    --> ⊢ ((c 0 * pair N (G (s * s) (-g) (-g)) fun x1 x2 => y x1 * y x2) + c 1 * (rexp (-g ^ 2 / (2 * (s * s))) * pair N (G (s * s) 0 0) fun x1 x2 => y x1 * y x2) + c 2 * pair N (G (s * s) g g) fun x1 x2 => y x1 * y x2) ≤ F * ∑ x ∈ range N, y x * y x
    linear_combination this + μ / 2 * pair N (G (s * s) 0 0) (y · * y ·) * e
  --> m : ℕ
  --> ⊢ c 2 * (amp N y s g 0 m * amp N y s g 0 m) + c 0 * (amp N y s (-g) 0 m * amp N y s (-g) 0 m) + (κ * c 1 + μ / 2) * (amp N y s 0 0 m * amp N y s 0 0 m) + μ * κ * (amp N y s g (-g / s) m * amp N y s 0 0 m - amp N y s g 0 m * amp N y s (-g) 0 m - κ / 2 * (amp N y s g (-g / s) m * amp N y s g (-g / s) m)) ≤ F * ∑ i ∈ range N, (s ^ 2) ^ m * (1 - s * s) ^ (i - m) * ↑(i.choose m) * y i ^ 2
  · obtain ⟨x, a, b, e, le⟩ := amp_split (s := s) g0 (sub_pos.2 l1) N y m
    --> x : ℕ → ℝ;  a : amp N y s g 0 m = x 0 + x 1 + x 2;  b : amp N y s (-g) 0 m = x 0 - x 1 + x 2
    --> e : amp N y s 0 0 m = x 0
    --> le : ∑ i ∈ range 3, x i ^ 2 / split (g ^ 2 / (1 - s * s)) i ≤ ∑ n ∈ range N, (s ^ 2) ^ m * (1 - s * s) ^ (n - m) * ↑(n.choose m) * y n ^ 2
    specialize h x
    grw [a, b, e, ← le]
    --> ⊢ c 2 * ((x 0 + x 1 + x 2) * (x 0 + x 1 + x 2)) + c 0 * ((x 0 - x 1 + x 2) * (x 0 - x 1 + x 2)) + (κ * c 1 + μ / 2) * (x 0 * x 0) + μ * κ * (amp N y s g (-g / s) m * x 0 - (x 0 + x 1 + x 2) * (x 0 - x 1 + x 2) - …) ≤ F * ∑ i ∈ range 3, x i ^ 2 / split (g ^ 2 / (1 - s * s)) i
    simp [sum_range_succ] at h ⊢
    --> ⊢ … ≤ F * (x 0 ^ 2 / split (g ^ 2 / (1 - s * s)) 0 + x 1 ^ 2 / split (g ^ 2 / (1 - s * s)) 1 + x 2 ^ 2 / split (g ^ 2 / (1 - s * s)) 2)
    linear_combination h + (x 0 - κ * amp N y s g (-g / s) m) ^ 2 / 2 * μ0

/-- Where the tangents to the parabola `(x ^ 2, x, 1)` meet. -/
def vert (x : ℕ → ℝ) (i σ : ℕ) : ℝ := if σ = 0 then x i * x (i + 1) else if σ = 1 then (x i + x (i + 1)) / 2 else 1

def Poly (n : ℕ) (x : ℕ → ℝ) : Prop := x 0 = 0 ∧ x 1 = 0 ∧ x n = 1 ∧ ∀ i < n, 0 ≤ x i ∧ x i ≤ x (i + 1)

theorem between {a b y p q : ℝ} (h : a ≤ y) (h' : y ≤ b) (ha : 0 ≤ p * a + q) (hb : 0 ≤ p * b + q) : 0 ≤ p * y + q := by
  obtain e | e := le_total 0 p <;> nlinarith

theorem Poly.pos {E} {c : E → ℕ → ℝ} (P : Poly n x) (f : E → E) (hf : ∀ z, ∀ σ < 3, c z (2 - σ) = c (f z) σ)
    (h : ∀ i < n, 0 ≤ vert x i → ∀ z, 0 ≤ ∑ σ ∈ range 3, vert x i σ * c z σ) (z) : Pos (c z) := by
  obtain ⟨x0, x1, xn, P⟩ := P
  --> x0 : x 0 = 0;  x1 : x 1 = 0;  xn : x n = 1;  P : ∀ i < n, 0 ≤ x i ∧ x i ≤ x (i + 1)
  replace h (i hi) := h i hi fun σ => by have ⟨a, b⟩ := P i hi; have := a.trans b; dsimp [vert]; /-> i : ℕ;  hi : i < n;  σ : ℕ;  a : 0 ≤ x i;  b : x i ≤ x (i + 1);  this : 0 ≤ x (i + 1)  ⊢ 0 ≤ if σ = 0 then x i * x (i + 1) else if σ = 1 then (x i + x (i + 1)) / 2 else 1 -/ positivity
  --> h : ∀ i < n, ∀ (z : E), 0 ≤ ∑ σ ∈ range 3, vert x i σ * c z σ
  simp [sum_range_succ, vert] at h
  --> h : ∀ i < n, ∀ (z : E), 0 ≤ x i * x (i + 1) * c z 0 + (x i + x (i + 1)) / 2 * c z 1 + c z 2
  let B (z a b) := (c z 0 * a + c z 1 / 2) * b + (c z 1 / 2 * a + c z 2)
  have s (z a b) : B z a b = B z b a := by simp only [B]; /-> ⊢ (c z 0 * a + c z 1 / 2) * b + (c z 1 / 2 * a + c z 2) = (c z 0 * b + c z 1 / 2) * a + (c z 1 / 2 * b + c z 2) -/ ring
  have h' (z i) (hi : i < n) : 0 ≤ B z (x i) (x (i + 1)) := by simp only [B]; /-> ⊢ 0 ≤ (c z 0 * x i + c z 1 / 2) * x (i + 1) + (c z 1 / 2 * x i + c z 2) -/ linarith only [h i hi z]
  have n0 : 0 < n := by grind
  have D (z i) (hi : i < n) : 0 ≤ B z (x (i + 1)) (x (i + 1)) := by
    obtain e | e := (Nat.add_one_le_of_lt hi).eq_or_lt
    --> e : i + 1 = n
    · have a := add_nonneg (h i hi z) (h i hi (f z))
      --> a : 0 ≤ x i * x (i + 1) * c z 0 + (x i + x (i + 1)) / 2 * c z 1 + c z 2 + (x i * x (i + 1) * c (f z) 0 + (x i + x (i + 1)) / 2 * c (f z) 1 + c (f z) 2)
      simp [← hf, e, xn, B] at a ⊢; /-> a : 0 ≤ x i * c z 0 + (x i + 1) / 2 * c z 1 + c z 2 + (x i * c z 2 + (x i + 1) / 2 * c z 1 + c z 0)  ⊢ 0 ≤ c z 0 + c z 1 / 2 + (c z 1 / 2 + c z 2) -/ nlinarith only [a, (P i hi).1]
    --> e : i + 1 < n
    · exact between (P i hi).2 (P _ e).2 ((h' z i hi).trans_eq (s ..)) (h' z _ e)
  have K (z i) (hi : i ≤ n) (y) (y0 : 0 ≤ y) (hy : y ≤ x i) : 0 ≤ B z y y := by
    induction i generalizing y with
    --> hi : 0 ≤ n;  hy : y ≤ x 0
    | zero => simpa only [y0.antisymm' (x0 ▸ hy), x0, x1] using h' z 0 n0
    | succ i ih =>
      --> ih : i ≤ n → ∀ (y : ℝ), 0 ≤ y → y ≤ x i → 0 ≤ B z y y;  hi : i + 1 ≤ n;  hy : y ≤ x (i + 1)
      specialize ih (by omega)
      --> ih : ∀ (y : ℝ), 0 ≤ y → y ≤ x i → 0 ≤ B z y y
      exact (le_total y (x i)).elim (ih y y0) fun e => between e hy ((between e hy (ih _ (P i hi).1 le_rfl) (h' z i hi)).trans_eq (s ..))
        ((between e hy ((h' z i hi).trans_eq (s ..)) (D z i hi)).trans_eq (s ..))
  intro t
  --> t : ℝ  ⊢ 0 ≤ ∑ σ ∈ range 3, rexp ((↑σ - 1) * t) * c z σ
  replace K (z t) (e : t ≤ 0) := div_nonneg (K z n le_rfl (exp t) (exp_nonneg _) (by simpa [xn])) (exp_nonneg t)
  --> K : ∀ (z : E), ∀ t ≤ 0, 0 ≤ B z (rexp t) (rexp t) / rexp t
  obtain e | e := le_total t 0
  on_goal 2 => refine (K z (-t) (by simpa)).trans_eq ?_
  --> e : t ≤ 0
  refine (K (f z) t e).trans_eq ?_
  --> ⊢ B (f z) (rexp t) (rexp t) / rexp t = ∑ σ ∈ range 3, rexp ((↑σ - 1) * t) * c z σ
  all_goals norm_num [sum_range_succ, B, ← hf, exp_neg]; field_simp; ring

end

end Low
end

section -- Low.Cert
/-! The certificate for one site, and what it says about any number of levels: `Cert.Site.rest`. -/
namespace Low
open Finset Fock Real Block

noncomputable section

variable {E : Type} [AddCommGroup E] [Module ℝ E] {R N L n m i j k σ : ℕ} {A B H : Mat} {x y c e : Col} {l g F ν μ φ : ℝ}

theorem Pos.tensor {B : ℕ → E →ₗ[ℝ] E →ₗ[ℝ] ℝ} (h : ∀ y, Pos (B · y y)) (l0 : 0 < l) (g N) (y : ℕ → E) :
    Pos fun σ => pair N (W l g σ) fun n m => B σ (y n) (y m) := Low.tensor l0 g fun p => by
  --> ⊢ Pos fun σ => pair N (fun x1 x2 => p x1 * p x2) fun n m => ((B σ) (y n)) (y m)
  convert h (∑ n ∈ range N, p n • y n) using 2
  --> ⊢ (pair N (fun x1 x2 => p x1 * p x2) fun n m => ((B x✝) (y n)) (y m)) = ((B x✝) (∑ n ∈ range N, p n • y n)) (∑ n ∈ range N, p n • y n)
  rw [LinearMap.map_sum₂]; /-> ⊢ … = ∑ i ∈ range N, ((B x✝) (p i • y i)) (∑ n ∈ range N, p n • y n) -/ simp [pair, mul_assoc, mul_left_comm]

theorem Scal.high (h : Scal l g (c 0) (c 1 - ν) (c 2) (F - ν * exp (-g ^ 2 / (2 * l)) * l ^ L) μ) (l0 : 0 < l) (l1 : l < 1) (g0 : 0 < g) (ν0 : 0 ≤ ν)
    (B : E →ₗ[ℝ] E →ₗ[ℝ] ℝ) (s : ∀ x y, B x y = B y x) (p : ∀ x, 0 ≤ B x x) (N) (y : ℕ → E) (z : ∀ n < L, ν = 0 ∨ y n = 0) :
    Below l g N c F fun n m => B (y n) (y m) := by
  have a := Below.form (Scal.le (c := Function.update c 1 (c 1 - ν)) h l0 l1 g0 N) B s p y
  --> a : Below l g N (Function.update c 1 (c 1 - ν)) (F - ν * rexp (-g ^ 2 / (2 * l)) * l ^ L) fun n m => (B (y n)) (y m)
  have : ν * pair N (W l g 1) (fun n m => B (y n) (y m)) ≤ ν * (exp (-g ^ 2 / (2 * l)) * l ^ L * ∑ n ∈ range N, B (y n) (y n)) := by
    simp [pair, W, G_free, mul_sum]
    --> ⊢ (∑ x ∈ range N, if x < N then ν * (rexp (-g ^ 2 / (2 * l)) * l ^ x * (B (y x)) (y x)) else 0) ≤ ∑ i ∈ range N, ν * (rexp (-g ^ 2 / (2 * l)) * l ^ L * (B (y i)) (y i))
    refine sum_le_sum fun n hn => (if_pos (mem_range.1 hn)).trans_le ?_
    --> n : ℕ;  hn : n ∈ range N
    --> ⊢ ν * (rexp (-g ^ 2 / (2 * l)) * l ^ n * (B (y n)) (y n)) ≤ ν * (rexp (-g ^ 2 / (2 * l)) * l ^ L * (B (y n)) (y n))
    obtain e | e := lt_or_ge n L
    --> e : n < L
    · obtain e | e := z n e <;> simp [e]
    --> e : L ≤ n
    · grw [pow_le_pow_of_le_one l0.le l1.le e]; /-> ⊢ 0 ≤ (B (y n)) (y n) -/ exact p _
  simp [Below, sum_range_succ _ 2, sum_range_succ _ 1] at a ⊢
  --> a : (((c 0 * pair N (W l g 0) fun n m => (B (y n)) (y m)) + (c 1 - ν) * pair N (W l g 1) fun n m => (B (y n)) (y m)) + c 2 * pair N (W l g 2) fun n m => (B (y n)) (y m)) ≤ … * ∑ x ∈ range N, (B (y x)) (y x)
  --> ⊢ (((c 0 * pair N (W l g 0) fun n m => (B (y n)) (y m)) + c 1 * pair N (W l g 1) fun n m => (B (y n)) (y m)) + c 2 * pair N (W l g 2) fun n m => (B (y n)) (y m)) ≤ F * ∑ x ∈ range N, (B (y x)) (y x)
  linarith only [a, this]

def far (l g : ℝ) (L n : ℕ) : ℝ := ∑ m ∈ range 8, G l g g (L + m) n + Jet.tailG l g g (L + 8) n

theorem trunc (l0 : 0 ≤ l) (g0 : 0 < g) (φ0 : 0 < φ) (hN : L ≤ N) (e0 : ∀ n, 0 ≤ e n) (s : ∀ n m, H n m = H m n) (c0 : ∀ n, c (L + n) = 0)
    (h : ∀ n m, |H (L + m) n| ≤ G l g g (L + m) n * (|c n| * √(e (L + m)) * √(e n))) :
    ∑ n ∈ range L, (∑ m ∈ range L, H n m + (φ - (c n * far l g L n) ^ 2 * 2 ^ L / 2 ^ n / φ) * e n) ≤ ∑ n ∈ range N, (∑ m ∈ range N, H n m + φ * e n) := by
  obtain ⟨N, rfl⟩ := exists_add_of_le hN
  --> hN : L ≤ L + N  ⊢ … ≤ ∑ n ∈ range (L + N), (∑ m ∈ range (L + N), H n m + φ * e n)
  obtain ⟨T, T0, eT⟩ : ∃ T, 0 ≤ T ∧ T ^ 2 = ∑ m ∈ range N, e (L + m) := ⟨_, sqrt_nonneg _, sq_sqrt (sum_nonneg fun _ _ => e0 _)⟩
  have G0 {n m} : 0 ≤ G l g g n m := Jet.G_nonneg l0 g0.le
  have a (n) : -(2 * ∑ m ∈ range N, H (L + m) n) ≤ (c n * far l g L n) ^ 2 * 2 ^ L / 2 ^ n / φ * e n + 2 ^ n * (φ * T ^ 2 / 2 ^ L) := by
    have : ∑ m ∈ range N, G l g g (L + m) n ≤ far l g L n := by
      grw [sum_le_sum_of_subset_of_nonneg (range_mono (Nat.le_add_left N 8)) fun _ _ _ => G0, sum_range_add, far, ← Jet.sum_G_le (N := N) l0 g0.le g0]
      --> ⊢ ∑ x ∈ range 8, G l g g (L + x) n + ∑ x ∈ range N, G l g g (L + (8 + x)) n ≤ ∑ m ∈ range 8, G l g g (L + m) n + ∑ l_1 ∈ range N, G l g g (L + 8 + l_1) n
      simp only [add_assoc, le_rfl]
    trans 2 * (far l g L n * (|c n| * T * √(e n)))
    --> ⊢ -(2 * ∑ m ∈ range N, H (L + m) n) ≤ 2 * (far l g L n * (|c n| * T * √(e n)))
    · grw [← this, ← mul_neg, ← sum_neg_distrib, sum_mul]
      --> ⊢ 2 * ∑ x ∈ range N, -H (L + x) n ≤ 2 * ∑ i ∈ range N, G l g g (L + i) n * (|c n| * T * √(e n))
      gcongr with m hm
      --> m : ℕ;  hm : m ∈ range N  ⊢ -H (L + m) n ≤ G l g g (L + m) n * (|c n| * T * √(e n))
      grw [neg_le_abs, h, single_le_sum (f := fun m => e (L + m)) (fun _ _ => e0 _) hm, ← eT, sqrt_sq T0]; /-> ⊢ 0 ≤ G l g g (L + m) n -/ exact G0
    --> ⊢ 2 * (far l g L n * (|c n| * T * √(e n))) ≤ …
    rw [mul_pow, ← sq_abs (c n)]; nth_rw 2 [← sq_sqrt (e0 n)]
    --> ⊢ … ≤ |c n| ^ 2 * far l g L n ^ 2 * 2 ^ L / 2 ^ n / φ * √(e n) ^ 2 + 2 ^ n * (φ * T ^ 2 / 2 ^ L)
    field_simp; /-> ⊢ 2 * far l g L n * |c n| * T * √(e n) * 2 ^ L * 2 ^ n * φ ≤ far l g L n ^ 2 * |c n| ^ 2 * √(e n) ^ 2 * (2 ^ L) ^ 2 + T ^ 2 * (2 ^ n) ^ 2 * φ ^ 2 -/ linarith only [sq_nonneg (far l g L n * |c n| * √(e n) * 2 ^ L - 2 ^ n * φ * T)]
  replace a := sum_le_sum (s := range L) fun n _ => a n
  --> a : ∑ i ∈ range L, -(2 * ∑ m ∈ range N, H (L + m) i) ≤ ∑ i ∈ range L, ((c i * far l g L i) ^ 2 * 2 ^ L / 2 ^ i / φ * e i + 2 ^ i * (φ * T ^ 2 / 2 ^ L))
  have z (n m) : H (L + m) (L + n) = 0 := by simpa [c0] using h (L + n) m
  rw [sum_add_distrib, ← sum_mul, show ∑ n ∈ range L, (2 : ℝ) ^ n = 2 ^ L - 1 by norm_num [geom_sum_eq], sub_mul, mul_div_cancel₀ _ (by positivity)] at a
  --> a : … ≤ ∑ x ∈ range L, (c x * far l g L x) ^ 2 * 2 ^ L / 2 ^ x / φ * e x + (φ * T ^ 2 - 1 * (φ * T ^ 2 / 2 ^ L))
  simp only [sum_range_add, z, sum_const_zero, sum_add_distrib, sub_mul, sum_sub_distrib, sum_neg_distrib, ← mul_sum, ← eT,
    sum_comm (s := range N) (t := range L), fun n m => s n (L + m)] at a ⊢
  --> a : -(2 * ∑ i ∈ range L, ∑ m ∈ range N, H (L + m) i) ≤ …
  --> ⊢ ∑ x ∈ range L, ∑ m ∈ range L, H x m + (φ * ∑ i ∈ range L, e i - ∑ x ∈ range L, (c x * far l g L x) ^ 2 * 2 ^ L / 2 ^ x / φ * e x) ≤ ∑ x ∈ range L, ∑ m ∈ range L, H x m + ∑ y ∈ range L, ∑ x ∈ range N, H (L + x) y + (∑ y ∈ range L, ∑ x ∈ range N, H (L + x) y + 0) + φ * (∑ i ∈ range L, e i + T ^ 2)
  linarith only [a, (by positivity : 0 ≤ φ * T ^ 2 / 2 ^ L)]

def fl : Col →ₗ[ℝ] Col := .mulLeft ℝ ((-1) ^ ·)

theorem mv_fl (n) (h : ∀ a b, A a b = if (n + a) % 2 = b % 2 then B a b else -B a b) : (-1 : ℝ) ^ n • mv R A (fl x) = fl (mv R B x) := by
  ext a
  --> a : ℕ  ⊢ ((-1) ^ n • (mv R A) (fl x)) a = fl ((mv R B) x) a
  simp [fl, mv_apply, mul_sum]
  --> ⊢ ∑ i ∈ range R, (-1) ^ n * (A a i * ((-1) ^ i * x i)) = ∑ i ∈ range R, (-1) ^ a * (B a i * x i)
  congr! 1 with b
  --> b : ℕ;  a✝ : b ∈ range R  ⊢ (-1) ^ n * (A a b * ((-1) ^ b * x b)) = (-1) ^ a * (B a b * x b)
  simp only [h, neg_one_pow_eq_ite, Nat.even_iff]; clear h; /-> ⊢ (if n % 2 = 0 then 1 else -1) * ((if (n + a) % 2 = b % 2 then B a b else -B a b) * ((if b % 2 = 0 then 1 else -1) * x b)) = (if a % 2 = 0 then 1 else -1) * (B a b * x b) -/ grind

theorem pair_flip (h : σ < 3) : pair N (W l g (2 - σ)) H = pair N (W l g σ) fun n m => (-1) ^ m * ((-1) ^ n * H n m) := by
  simp only [pair, W_flip h]; congr! 2; /-> a✝¹ : x✝¹ ∈ range N;  a✝ : x✝ ∈ range N  ⊢ (-1) ^ (x✝¹ + x✝) * W l g σ x✝¹ x✝ * H x✝¹ x✝ = W l g σ x✝¹ x✝ * ((-1) ^ x✝ * ((-1) ^ x✝¹ * H x✝¹ x✝)) -/ ring

/-- `Q k` holds the matrices `B₀, B₁, B₂, E₀, E₁, δ, C` of `Cert.Inv`.  Polygon `x 0 k` is for the scalars `f 0`, and `x 1 k` for the matrices.
`f 1 k σ * E₀ + B σ` is positive, which controls the levels from `top k` on.  The fraction `ζ k` of level `top k` is treated exactly. -/
structure Cert extends Rows where
  X : Model
  Q' : ℕ → ℕ → Mat
  nv : ℕ → ℕ → ℕ
  (f' x μ : ℕ → Mat)
  (φ ν : Mat)
  ζ : Col

namespace Cert
section
variable (C : Cert) (N o k i j σ n m : ℕ)

def Q : Mat := fun a b =>
  if a % 2 = b % 2 then C.Q' k (if j = 2 then 0 else j) (min a b) (max a b) else (if j < 3 then 1 - j else 0 : ℝ) * C.Q' k 0 (min a b) (max a b)

def q : Col →ₗ[ℝ] Col →ₗ[ℝ] ℝ := (ip (C.R k)).compl₂ (mv (C.R k) (C.Q k j))

def Γ : Mat := fun a b => dg 1 a b - mm (C.R k) (C.Q k 6) (C.Q k 5) a b

def Z : Mat := mm (C.R k) (C.U k n) (C.Γ k)

def next (z : Mat) : Col := ∑ n ∈ range (C.top k), mv (C.R k) (C.Z k n) (z n)

def f : ℝ := C.f' o k (σ % 2)

abbrev v : Col := vert (C.x 1 k) i

def nx : ℝ := ∑ σ ∈ range 3, vert (C.x o k) i σ * C.f 0 (k + 1) σ

abbrev op : Mat := W (C.X.lam k) (C.X.g k) σ

def cut : ℝ := if n < C.top k then 1 else if n = C.top k then C.ζ k else 0

def mask : ℝ := 1 - (1 - C.cut k n) * (1 - C.cut k m)

def diag : ℝ := C.mask k n n * (C.nx 1 k i - C.φ k i) + C.φ k i -
  (C.cut k n * C.f 1 k 0 * (C.v k i 0 + C.v k i 2) * far (C.X.lam k) (C.X.g k) (C.top k + 1) n) ^ 2 * 2 ^ (C.top k + 1) / 2 ^ n / C.φ k i

def new : Mat := fun a b => if i < 2 then C.Q (k + 1) (3 + i) a b - C.Q (k + 1) 5 a b
  else C.nx 1 k (i - 2) * (C.Q (k + 1) 3 a b - C.Q (k + 1) 5 a b) + ∑ σ ∈ range 3, C.v k (i - 2) σ * C.Q (k + 1) σ a b

def old : Mat := fun a b =>
  let d := dg (fun n => if i < 2 then 1 else C.diag k (i - 2) n) n m
  if i < 2 then d * C.Q k (3 + (i - n)) a b else d * C.Q k 3 a b + ∑ σ ∈ range 3, C.mask k n m * (C.v k (i - 2) σ * C.op k σ n m) * C.Q k σ a b

def lmi : Mat := blocks (C.R k) fun n m a b => C.old k i n m a b - mm (C.R (k + 1)) (flip (C.Z k n)) (mm (C.R (k + 1)) (C.new k i) (C.Z k m)) a b

def Flow : Prop := Poly (C.nv o k) (C.x o k) ∧ ∀ i < C.nv o k,
  let c σ := vert (C.x o k) i σ * C.f o k σ
  Scal (C.X.lam k) (C.X.g k) (c 0) (c 1 - o * C.ν k i) (c 2)
    (C.nx o k i - o * C.φ k i - o * C.ν k i * exp (-C.X.g k ^ 2 / (2 * C.X.lam k)) * C.X.lam k ^ C.top k) (C.μ o k i)

def Exit : Prop := Semi (2 * C.R k) (blocks (C.R k) fun n m a b =>
  if n = m then (if n = 0 then mm (C.R k) (C.Q k 5) (C.Γ k) a b else dg (C.w k) a b) else -1 * C.Q k 5 a b)

def Small : Prop := 0 < C.f 1 k 0 ∧ (∀ i < C.nv 1 k, 0 ≤ C.ν k i ∧ 0 < C.φ k i) ∧
  (∀ i < C.nv 1 (k - 1), PSD (C.R k) fun a b => ∑ σ ∈ range 3, C.v (k - 1) i σ * (C.f 1 k σ * C.Q k 3 a b + C.Q k σ a b)) ∧
  (∀ s < 2, ∀ o < 2, PSD (C.R k) fun a b => C.f 1 k 0 * C.Q k 3 a b + (-1) ^ o * C.Q k (2 * s) a b) ∧
  (PSD (C.R (k + 1)) fun a b => C.Q (k + 1) 6 a b - ∑ n ∈ range (C.top k), mm (C.R k) (C.Z k n) (mm (C.R k) (C.Q k 6) (flip (C.U k n))) a b) ∧ C.Exit (k + 1)

structure Site : Prop where
  l0 : 0 < C.X.lam k
  l1 : C.X.lam k < 1
  g0 : 0 < C.X.g k
  lmi : ∀ i < C.nv 1 k + 2, PSD ((C.top k + 1) * C.R k) (C.lmi k i)
  flow : ∀ o < 2, C.Flow o k
  prev : C.Flow 1 (k - 1)
  small : C.Small k

def rest (z : Mat) (σ : ℕ) : ℝ :=
  let q j := C.q (k + 1) j (C.next k z) (C.next k z)
  C.f 0 (k + 1) σ * (∑ n ∈ range N, C.q k 3 (z n) (z n) - (q 3 - q 5)) - q σ + pair N (C.op k σ) (fun n m => C.q k σ (z n) (z m) * C.mask k n m) -
    C.f 1 k σ * pair N (C.op k σ) fun n m => C.q k 3 ((1 - C.cut k n) • z n) ((1 - C.cut k m) • z m)

end

variable {C : Cert} {z : Mat}

@[simp] theorem q_eq : ip (C.R k) x (mv (C.R k) (C.Q k j) y) = C.q k j x y := rfl

theorem Q_comm (a b) : C.Q k j a b = C.Q k j b a := by simp only [Q, min_comm a, max_comm a, eq_comm (a := a % 2)]

theorem q_comm (x y) : C.q k j x y = C.q k j y x := by simp only [← q_eq]; rw [← ip_flip, ip_comm]; congr; ext; /-> ⊢ C.Q k j x✝¹ x✝ = if x✝ % 2 = x✝¹ % 2 then C.Q' k (if j = 2 then 0 else j) (min x✝ x✝¹) (max x✝ x✝¹) else (if j < 3 then 1 - ↑j else 0) * C.Q' k 0 (min x✝ x✝¹) (max x✝ x✝¹) -/ exact Q_comm ..

theorem op_comm (n m) : C.op k σ n m = C.op k σ m n := congrArg _ (G_comm ..)

theorem mask_comm (n m) : C.mask k n m = C.mask k m n := congrArg _ (mul_comm ..)

theorem lmi_comm (a b) : C.lmi k i a b = C.lmi k i b a := by
  simp only [lmi, blocks]
  --> ⊢ C.old k i (a / C.R k) (b / C.R k) (a % C.R k) (b % C.R k) - mm (C.R (k + 1)) (flip (C.Z k (a / C.R k))) (mm (C.R (k + 1)) (C.new k i) (C.Z k (b / C.R k))) (a % C.R k) (b % C.R k) = C.old k i (b / C.R k) (a / C.R k) (b % C.R k) (a % C.R k) - mm (C.R (k + 1)) (flip (C.Z k (b / C.R k))) (mm (C.R (k + 1)) (C.new k i) (C.Z k (a / C.R k))) (b % C.R k) (a % C.R k)
  generalize a / _ = n, b / _ = m, a % _ = a, b % _ = b
  --> n m : ℕ
  --> ⊢ C.old k i n m a b - mm (C.R (k + 1)) (flip (C.Z k n)) (mm (C.R (k + 1)) (C.new k i) (C.Z k m)) a b = C.old k i m n b a - mm (C.R (k + 1)) (flip (C.Z k m)) (mm (C.R (k + 1)) (C.new k i) (C.Z k n)) b a
  congr 1
  --> ⊢ C.old k i n m a b = C.old k i m n b a
  · simp +contextual only [old, dg, Q_comm a, op_comm n, mask_comm n, eq_comm (a := m)]; split_ifs <;> simp [*]
  --> ⊢ mm (C.R (k + 1)) (flip (C.Z k n)) (mm (C.R (k + 1)) (C.new k i) (C.Z k m)) a b = mm (C.R (k + 1)) (flip (C.Z k m)) (mm (C.R (k + 1)) (C.new k i) (C.Z k n)) b a
  · simp only [mm, flip, mul_sum]; rw [sum_comm]; congr! 2 with c _ d; simp only [new, Q_comm c]; ring

theorem U_eq_zero (h : C.top k ≤ n) : mv R (C.U k n) x = 0 := by ext; /-> ⊢ (mv R (C.U k n)) x x✝ = 0 x✝ -/ simp [mv_apply, Rows.U, h.not_gt]

theorem next_eq (h : C.top k ≤ N) : C.next k z = ∑ n ∈ range N, mv (C.R k) (C.Z k n) (z n) :=
  (eventually_constant_sum (fun n hn => by simp [Z, U_eq_zero hn]) h).symm

theorem Q_fl : mv R (C.Q k j) (fl x) = fl (mv R (C.Q k (if j < 3 then 2 - j else j)) x) := (one_smul ℝ _).symm.trans <| mv_fl 0 fun a b => by
  --> ⊢ C.Q k j a b = if (0 + a) % 2 = b % 2 then C.Q k (if j < 3 then 2 - j else j) a b else -C.Q k (if j < 3 then 2 - j else j) a b
  obtain _ | _ | _ | j := j <;> by_cases e : a % 2 = b % 2 <;> norm_num [Q, e, add_assoc]

theorem q_fl : C.q k j (fl x) (fl y) = C.q k (if j < 3 then 2 - j else j) x y := by
  simp only [← q_eq, Q_fl, ip_apply]; /-> ⊢ ∑ a ∈ range (C.R k), fl x a * fl ((mv (C.R k) (C.Q k (if j < 3 then 2 - j else j))) y) a = ∑ a ∈ range (C.R k), x a * (mv (C.R k) (C.Q k (if j < 3 then 2 - j else j))) y a -/ simp [fl, mul_mul_mul_comm _ (x _), ← mul_pow]

theorem next_fl : C.next k (fun n => (-1 : ℝ) ^ n • fl (z n)) = fl (C.next k z) := by
  have a {x} : mv (C.R k) (dg 1) (fl x) = _ := (one_smul ℝ _).symm.trans (mv_fl (B := dg 1) 0 (by grind [dg]))
  --> a : ∀ {x : Col}, (mv (C.R k) (dg 1)) (fl x) = fl ((mv (C.R k) (dg 1)) x)
  have b {n x} := mv_fl (A := C.U k n) (B := C.U k n) (R := C.R k) (x := x) n (by grind [Rows.U])
  --> b : ∀ {n : ℕ} {x : Col}, (-1) ^ n • (mv (C.R k) (C.U k n)) (fl x) = fl ((mv (C.R k) (C.U k n)) x)
  unfold next Z Γ
  --> ⊢ ∑ n ∈ range (C.top k), (mv (C.R k) (mm (C.R k) (C.U k n) fun a b => dg 1 a b - mm (C.R k) (C.Q k 6) (C.Q k 5) a b)) ((fun n => (-1) ^ n • fl (z n)) n) = fl (∑ n ∈ range (C.top k), (mv (C.R k) (mm (C.R k) (C.U k n) fun a b => dg 1 a b - mm (C.R k) (C.Q k 6) (C.Q k 5) a b)) (z n))
  simp [a, Q_fl, ← b, smul_sub]

namespace Site
variable (S : C.Site k)
include S

theorem new_le (hi : i < C.nv 1 k + 2) (z) : ip (C.R (k + 1)) (C.next k z) (mv (C.R (k + 1)) (C.new k i) (C.next k z)) ≤
    ∑ n ∈ range (C.top k + 1), ∑ m ∈ range (C.top k + 1), ip (C.R k) (z n) (mv (C.R k) (C.old k i n m) (z m)) := by
  have e {S A x y} : ip (C.R k) x (mv S (flip A) y) = ip S (mv (C.R k) A x) y := ip_flip.symm
  rw [next_eq (Nat.le_succ _), LinearMap.map_sum₂]
  --> ⊢ ∑ i_1 ∈ range (C.top k).succ, ((ip (C.R (k + 1))) ((mv (C.R k) (C.Z k i_1)) (z i_1))) ((mv (C.R (k + 1)) (C.new k i)) (∑ n ∈ range (C.top k).succ, (mv (C.R k) (C.Z k n)) (z n))) ≤ …
  simpa [e] using psd_blocks (S.lmi i hi) z

theorem abs_le (hi : i < 2) (x) : |C.q k (2 * i) x x| ≤ C.f 1 k 0 * C.q k 3 x x := by
  have a := psd (S.small.2.2.2.1 i hi 0 two_pos) x
  --> a : 0 ≤ ((ip (C.R k)) x) ((mv (C.R k) fun a b => C.f 1 k 0 * C.Q k 3 a b + (-1) ^ 0 * C.Q k (2 * i) a b) x)
  have b := psd (S.small.2.2.2.1 i hi 1 one_lt_two) x
  --> b : 0 ≤ ((ip (C.R k)) x) ((mv (C.R k) fun a b => C.f 1 k 0 * C.Q k 3 a b + (-1) ^ 1 * C.Q k (2 * i) a b) x)
  simp only [mv_lin, mv_mul] at a b
  --> a : 0 ≤ ((ip (C.R k)) x) (C.f 1 k 0 • (mv (C.R k) (C.Q k 3)) x + (-1) ^ 0 • (mv (C.R k) (C.Q k (2 * i))) x)
  --> b : 0 ≤ ((ip (C.R k)) x) (C.f 1 k 0 • (mv (C.R k) (C.Q k 3)) x + (-1) ^ 1 • (mv (C.R k) (C.Q k (2 * i))) x)
  simp at a b
  --> a : 0 ≤ C.f 1 k 0 * ((C.q k 3) x) x + ((C.q k (2 * i)) x) x
  --> b : ((C.q k (2 * i)) x) x ≤ C.f 1 k 0 * ((C.q k 3) x) x
  exact _root_.abs_le.2 ⟨by linarith only [a], b⟩

theorem nonneg (x) : 0 ≤ C.q k 3 x x := nonneg_of_mul_nonneg_right ((abs_nonneg _).trans (S.abs_le two_pos x)) S.small.1

theorem vertex (hN : C.top k < N) (i) (hi : i < C.nv 1 k) (v0 : 0 ≤ C.v k i) (z) : 0 ≤ ∑ σ ∈ range 3, C.v k i σ * C.rest N k z σ := by
  obtain ⟨K0, p, -⟩ := S.small
  --> K0 : 0 < C.f 1 k 0;  p : ∀ i < C.nv 1 k, 0 ≤ C.ν k i ∧ 0 < C.φ k i
  have c0 {n} (h : C.top k < n) : C.cut k n = 0 := by simp [cut, h.not_gt, h.ne']
  have a := Scal.high (c := fun σ => C.v k i σ * C.f 1 k σ) ((S.flow 1 one_lt_two).2 i hi) S.l0 S.l1 S.g0 (by simp [p i hi]) _ q_comm S.nonneg N
    (fun n => (1 - C.cut k n) • z n) (by simp +contextual [cut])
  --> a : Below (C.X.lam k) (C.X.g k) N (fun σ => C.v k i σ * C.f 1 k σ) (C.nx 1 k i - ↑1 * C.φ k i) fun n m => ((C.q k 3) ((1 - C.cut k n) • z n)) ((1 - C.cut k m) • z m)
  have b := trunc (H := fun n m => ∑ σ ∈ range 3, C.v k i σ * (C.op k σ n m * (C.q k σ (z n) (z m) * C.mask k n m)))
    (c := fun n => C.cut k n * C.f 1 k 0 * (C.v k i 0 + C.v k i 2)) (L := C.top k + 1) S.l0.le S.g0 (p i hi).2 hN (S.nonneg <| z ·)
    (fun n m => by simp only [op_comm n, mask_comm n, q_comm (z n)]) (fun _ => by simp (disch := omega) [c0]) fun n m => ?_
  · have d := S.new_le (Nat.add_lt_add_right hi 2) z
    --> d : ((ip (C.R (k + 1))) (C.next k z)) ((mv (C.R (k + 1)) (C.new k (i + 2))) (C.next k z)) ≤ ∑ n ∈ range (C.top k + 1), ∑ m ∈ range (C.top k + 1), ((ip (C.R k)) (z n)) ((mv (C.R k) (C.old k (i + 2) n m)) (z m))
    have e := eventually_constant_sum (u := fun n => C.mask k n n * C.q k 3 (z n) (z n)) (N := C.top k + 1) (fun n hn => by simp [mask, c0 hn]) hN
    --> e : ∑ k_1 ∈ range N, C.mask k k_1 k_1 * ((C.q k 3) (z k_1)) (z k_1) = ∑ k_1 ∈ range (C.top k + 1), C.mask k k_1 k_1 * ((C.q k 3) (z k_1)) (z k_1)
    unfold new old at d
    simp only [Nat.not_lt.2 le_add_self, if_false, mv_lin, mv_mul, mv_sum] at d
    simp only [map_add, map_sub, map_smul, map_sum] at d
    simp +contextual [dg, sum_add_distrib, -mem_range, diag, add_sub_assoc, add_mul _ (_ - _), mul_right_comm _ (_ - C.φ k i), ← sum_mul] at d
    simp only [mul_rotate (C.mask ..), mul_assoc, sum_add_distrib, sum_comm (t := range 3), ← mul_sum] at b d
    simp [Below, rest, nx, pair, mask, sum_range_succ _ 2, sum_range_succ _ 1, one_sub_mul (_ * _), mul_assoc] at a b d e ⊢
    --> e : ∑ x ∈ range N, ((C.q k 3) (z x)) (z x) - ∑ x ∈ range N, (1 - C.cut k x) * ((1 - C.cut k x) * ((C.q k 3) (z x)) (z x)) = ∑ x ∈ range (C.top k + 1), ((C.q k 3) (z x)) (z x) - ∑ x ∈ range (C.top k + 1), (1 - C.cut k x) * ((1 - C.cut k x) * ((C.q k 3) (z x)) (z x))
    --> ⊢ (long)
    linear_combination (norm := (simp only [nx, sum_range_succ _ 2, sum_range_succ _ 1, sum_range_one]; linarith only)) a + b + d - (C.nx 1 k i - C.φ k i) * e
  --> n m : ℕ
  --> ⊢ |∑ σ ∈ range 3, C.v k i σ * (C.op k σ (C.top k + 1 + m) n * (((C.q k σ) (z (C.top k + 1 + m))) (z n) * C.mask k (C.top k + 1 + m) n))| ≤ G (C.X.lam k) (C.X.g k) (C.X.g k) (C.top k + 1 + m) n * (|C.cut k n * C.f 1 k 0 * (C.v k i 0 + C.v k i 2)| * √(((C.q k 3) (z (C.top k + 1 + m))) (z (C.top k + 1 + m))) * √(((C.q k 3) (z n)) (z n)))
  simp only [mask, c0 (show _ < C.top k + 1 + m by omega), sub_zero, one_mul, sub_sub_cancel]
  --> ⊢ |∑ x ∈ range 3, C.v k i x * (C.op k x (C.top k + 1 + m) n * (((C.q k x) (z (C.top k + 1 + m))) (z n) * C.cut k n))| ≤ …
  obtain h | h := lt_or_ge (C.top k) n; /-> h : C.top k < n -/ · simp [c0 h]
  --> h : n ≤ C.top k
  let p : Vec →ₗ[ℝ] Col := .funLeft ℝ ℝ ([·])
  have B {s x y} (hs : s < 2) : |C.q k (2 * s) x y| ≤ √(C.f 1 k 0 * C.q k 3 x x) * √(C.f 1 k 0 * C.q k 3 y y) := abs_le_of_dom (x := x ∘ List.headI)
    (y := y ∘ List.headI) (B := (C.q k (2 * s)).compl₁₂ p p) (C.f 1 k 0 • (C.q k 3).compl₁₂ p p) (q_comm ..) fun _ => S.abs_le hs _
  simp only [sqrt_mul K0.le, fun x y => mul_mul_mul_comm √(C.f 1 k 0) x √(C.f 1 k 0) y, mul_self_sqrt K0.le] at B
  --> B : ∀ {s : ℕ} {x y : Col}, s < 2 → |((C.q k (2 * s)) x) y| ≤ C.f 1 k 0 * (√(((C.q k 3) x) x) * √(((C.q k 3) y) y))
  have G0 := Jet.G_nonneg (n := C.top k + 1 + m) (m := n) S.l0.le S.g0.le
  --> G0 : 0 ≤ G (C.X.lam k) (C.X.g k) (C.X.g k) (C.top k + 1 + m) n
  have : 0 ≤ C.v k i 0 := v0 0; have : 0 ≤ C.v k i 2 := v0 2
  simp only [sum_range_succ _ 2, sum_range_succ _ 1, sum_range_one, W_flip (σ := 2) (by simp)]
  --> ⊢ |C.v k i 0 * ((-1) ^ (C.top k + 1 + m + n) * W (C.X.lam k) (C.X.g k) 2 (C.top k + 1 + m) n * (((C.q k 0) (z (C.top k + 1 + m))) (z n) * C.cut k n)) + C.v k i 1 * (C.op k 1 (C.top k + 1 + m) n * (((C.q k 1) (z (C.top k + 1 + m))) (z n) * C.cut k n)) + C.v k i 2 * (C.op k 2 (C.top k + 1 + m) n * (((C.q k 2) (z (C.top k + 1 + m))) (z n) * C.cut k n))| ≤ …
  norm_num [W, G_free, show C.top k + 1 + m ≠ n by omega]
  --> ⊢ |C.v k i 0 * ((-1) ^ (C.top k + 1 + m + n) * … * (((C.q k 0) (z (C.top k + 1 + m))) (z n) * C.cut k n)) + C.v k i 2 * (G (C.X.lam k) (C.X.g k) (C.X.g k) (C.top k + 1 + m) n * (((C.q k 2) (z (C.top k + 1 + m))) (z n) * C.cut k n))| ≤ G (C.X.lam k) (C.X.g k) (C.X.g k) (C.top k + 1 + m) n * (|C.cut k n| * |C.f 1 k 0| * |C.v k i 0 + C.v k i 2| * … * √(((C.q k 3) (z n)) (z n)))
  grw [abs_add_le]
  --> ⊢ |…| + |…| ≤ …
  simp only [abs_mul, abs_neg_one_pow, abs_of_nonneg G0, abs_of_nonneg (v0 _), abs_of_pos K0, abs_of_nonneg (add_nonneg (v0 0) this)]
  --> ⊢ C.v k i 0 * (1 * … * (|…| * |C.cut k n|)) + C.v k i 2 * (… * (|…| * |C.cut k n|)) ≤ … * (|C.cut k n| * C.f 1 k 0 * (C.v k i 0 + C.v k i 2) * … * √(((C.q k 3) (z n)) (z n)))
  have a (x y) := @B 0 x y two_pos; have b (x y) := @B 1 x y one_lt_two
  --> a : ∀ (x y : Col), |((C.q k (2 * 0)) x) y| ≤ C.f 1 k 0 * (√(((C.q k 3) x) x) * √(((C.q k 3) y) y))
  --> b : ∀ (x y : Col), |((C.q k (2 * 1)) x) y| ≤ C.f 1 k 0 * (√(((C.q k 3) x) x) * √(((C.q k 3) y) y))
  simp only [Nat.reduceMul] at a b
  --> a : ∀ (x y : Col), |((C.q k 0) x) y| ≤ C.f 1 k 0 * (√(((C.q k 3) x) x) * √(((C.q k 3) y) y))
  --> b : ∀ (x y : Col), |((C.q k 2) x) y| ≤ C.f 1 k 0 * (√(((C.q k 3) x) x) * √(((C.q k 3) y) y))
  grw [a, b]; linarith only

theorem rest (hN : C.top k < N) (z) : Pos (C.rest N k z) :=
  (S.flow 1 one_lt_two).1.pos (fun z n => (-1 : ℝ) ^ n • fl (z n)) (fun z σ h => by
    --> ⊢ C.rest N k z (2 - σ) = C.rest N k (fun n => (-1) ^ n • fl (z n)) σ
    simp only [Cert.rest, pair_flip h, next_fl, f, show (2 - σ) % 2 = σ % 2 by omega]
    simp [q_fl, h, ← mul_assoc, ← mul_pow]; left; congr! 3; ring) (S.vertex hN) z

theorem plus (x) : Pos fun σ => (C.f 1 k σ • C.q k 3 + C.q k σ) x x :=
  S.prev.1.pos (c := fun x σ => (C.f 1 k σ • C.q k 3 + C.q k σ) x x) fl (fun z σ h => by simp [q_fl, h, f, show (2 - σ) % 2 = σ % 2 by omega])
    (fun i hi _ x => by simpa [mul_add] using psd (S.small.2.2.1 i hi) x) x

theorem scalar (B : E →ₗ[ℝ] E →ₗ[ℝ] ℝ) (s : ∀ x y, B x y = B y x) (p : ∀ x, 0 ≤ B x x) (N) : ∀ y : ℕ → E,
    Pos fun σ => C.f 0 (k + 1) σ * ∑ n ∈ range N, B (y n) (y n) - C.f 0 k σ * pair N (C.op k σ) fun n m => B (y n) (y m) := by
  obtain ⟨a, b⟩ := S.flow 0 two_pos
  --> a : Poly (C.nv 0 k) (C.x 0 k)
  --> b : ∀ i < C.nv 0 k, have c := fun σ => vert (C.x 0 k) i σ * C.f 0 k σ; Scal (C.X.lam k) (C.X.g k) (c 0) (c 1 - ↑0 * C.ν k i) (c 2) (C.nx 0 k i - ↑0 * C.φ k i - ↑0 * C.ν k i * rexp (-C.X.g k ^ 2 / (2 * C.X.lam k)) * C.X.lam k ^ C.top k) (C.μ 0 k i)
  refine a.pos (fun y n => (-1 : ℝ) ^ n • y n) (fun z σ h => by simp [pair_flip h, f, show (2 - σ) % 2 = σ % 2 by omega, ← mul_assoc, ← mul_pow]) fun i hi _ y => ?_
  --> i : ℕ;  hi : i < C.nv 0 k;  x✝ : 0 ≤ vert (C.x 0 k) i;  y : ℕ → E
  --> ⊢ 0 ≤ ∑ σ ∈ range 3, vert (C.x 0 k) i σ * (… - …)
  simpa [Below, nx, mul_sub, sum_mul, mul_assoc] using
    Scal.high (c := fun σ => vert (C.x 0 k) i σ * C.f 0 k σ) (b i hi) S.l0 S.l1 S.g0 (by simp) B s p N y (by simp)

-- Left out here: 29 repetitive declarations (box, lst, pr, …, near_Jtrue).
end Site
end Cert
end
end Low
namespace Low
open Finset Real Fock Ising Function Filter Classical
noncomputable section
variable {X : Model} {M d k j n perp : ℕ} {a b num : ℕ → ℕ} {u v : Vec} {φ : Bool → ℝ} {U x x' xm h r c δ : ℝ} {χ lam g p par : ℕ → ℝ}

theorem bare (D : Disc M (g · ^ 2) lam δ) (g0 : ∀ k < M, 0 < g k) (u : chi (Jsum (range M) (g · ^ 2) lam) ≤ U) : Bare ⟨lam, g, 0, 0, pres (Jsum (range M) (g · ^ 2) lam) 0⟩ M U :=
  ⟨⟨D.modes, D.good.weak⟩, rfl, rfl, rfl, g0, by linarith [D.good.weak.one_le_chi], fun h => by
    --> ⊢ pres ({ lam := lam, g := g, sh := 0, b := 0, F := pres (Jsum (range M) (fun x => g x ^ 2) lam) 0 }.J M) h ≤ { lam := lam, g := g, sh := 0, b := 0, F := pres (Jsum (range M) (fun x => g x ^ 2) lam) 0 }.F + U * h ^ 2 / 2
    have W := D.good.weak
    --> W : Weak (Jsum (range M) (fun x => g x ^ 2) lam)
    have := W.pres_add_le D.good.pos le_rfl h
    --> this : pres (Jsum (range M) (fun x => g x ^ 2) lam) (0 + h) - pres (Jsum (range M) (fun x => g x ^ 2) lam) 0 ≤ mag (Jsum (range M) (fun x => g x ^ 2) lam) 0 * h + chi (Jsum (range M) (fun x => g x ^ 2) lam) * (h ^ 2 / 2)
    rw [((W.mag_le D.good.pos le_rfl).trans_eq (mul_zero _)).antisymm (mag_mem W.nonneg le_rfl).1, zero_add] at this
    --> this : pres … h - … ≤ 0 * h + …
    dsimp only [Model.J]
    --> ⊢ pres (Jsum (range M) (fun k => g k ^ 2) lam) h ≤ … + U * h ^ 2 / 2
    linear_combination this + h ^ 2 / 2 * u⟩

end

end Low
end

section -- Low.Main
/-! The induction over the sites, and `Prior` from finitely many checks: `Data.prior`. -/
namespace Low
open Finset Fock Real Block Ising

noncomputable section

variable {X : Model} {M N d k σ p : ℕ} {A B H : Mat} {c c' : Col} {U a x τ ρ e Λ : ℝ} {v : Vec}

@[simp] theorem pair_lin : pair N H (fun n m => A n m + B n m) = pair N H A + pair N H B ∧ pair N H (fun n m => A n m - B n m) = pair N H A - pair N H B := by
  simp [pair, mul_add, mul_sub, sum_add_distrib]

@[simp] theorem pair_mul : pair N H (fun n m => a * A n m) = a * pair N H A := by simp [pair, mul_sum, mul_left_comm]

theorem Pos.mono (a : Pos c) (h : ∀ σ < 3, c σ ≤ c' σ) : Pos c' := fun t => (a t).trans (by gcongr with σ e; /-> σ : ℕ;  e : σ ∈ range 3  ⊢ c σ ≤ c' σ -/ exact h σ (mem_range.1 e))

def field (x : ℝ) (σ : ℕ) : ℝ := if σ = 1 then √(1 - x ^ 2) else 1 + x * (σ - 1)

theorem Pos.field (a : Pos c) (h : |x| < 1) : 0 ≤ ∑ σ ∈ range 3, field x σ * c σ := by
  have p := sqrt_pos.2 (sub_pos.2 ((sq_lt_one_iff_abs_lt_one x).2 h))
  --> p : 0 < √(1 - x ^ 2)
  refine (mul_nonneg p.le (a (artanh x))).trans_eq ?_
  --> ⊢ √(1 - x ^ 2) * ∑ σ ∈ range 3, rexp ((↑σ - 1) * artanh x) * c σ = ∑ σ ∈ range 3, Low.field x σ * c σ
  norm_num [sum_range_succ, Low.field, ← cosh_add_sinh, sinh_artanh (abs_lt.1 h), cosh_artanh (abs_lt.1 h)]; /-> ⊢ √(1 - x ^ 2) * (((√(1 - x ^ 2))⁻¹ + -(x / √(1 - x ^ 2))) * c 0 + c 1 + ((√(1 - x ^ 2))⁻¹ + x / √(1 - x ^ 2)) * c 2) = (1 + -x) * c 0 + √(1 - x ^ 2) * c 1 + (1 + x) * c 2 -/ field_simp

def Tr (X : Model) (d k σ : ℕ) : Form := if σ = 1 then 0 else X.S (σ = 2) d k

theorem Tr_succ (sh : X.sh = 0) (h : σ < 3) : Tr X d (k + 1) σ v v = pair (d + 1) (W (X.lam k) (X.g k) σ) fun n m => Tr X d k σ (sl n v) (sl m v) := by
  interval_cases σ <;> norm_num [Tr, pair, W, Model.S_succ, Model.W, Model.γ, sg, sh]

namespace Cert

/-- `N = P + E₀[z]` bounds the transfer operator in all fields, and `form` bounds `(1 - N)⁻¹`. -/
structure Inv (C : Cert) (d k : ℕ) (P : Form) (z : Vec →ₗ[ℝ] Col) : Prop where
  symm (u v : Vec) : P u v = P v u
  pos (v : Vec) : Pos fun σ => (C.f 0 k σ • P - Tr C.X d k σ - (C.q k σ).compl₁₂ z z) v v
  le : ∀ c < 2, ∀ v, c = 0 ∨ vac k v = 0 → C.q k (3 + c) (z v) (z v) ≤ P v v + C.q k 3 (z v) (z v)
  inv (y v : Vec) (s : Col) : 2 * dot d k y v + 2 * ip (C.R k) s (C.row k y) + P v v + C.q k 3 (z v) (z v) ≤
    dot d k v v + ip (C.R k) s (mv (C.R k) (C.Γ k) (z v + z v + mv (C.R k) (C.Q k 6) s)) + C.form d k y y

def Base (C : Cert) (a : ℝ) : Prop := C.R 0 = 1 ∧ C.Q 0 6 0 0 = 1 ∧ C.Q 0 3 0 0 = C.Q 0 5 0 0 ∧ C.Q 0 1 0 0 = 0 ∧
  0 < C.w 0 0 ∧ 1 ≤ (1 - C.Q 0 5 0 0) * C.w 0 0 ∧ exp a ≤ -C.Q 0 0 0 0

def Covers (C : Cert) (k : ℕ) (τ x ρ e a : ℝ) : Prop :=
  let y := ∑ σ ∈ range 3, field x σ * C.f 0 k σ + e
  |x| < 1 ∧ 0 ≤ e ∧ 0 < a ∧ 1 ≤ a * y ∧ (y - ρ) / (a * y) ≤ 1 + τ - ρ

def Group (C : Cert) (k p : ℕ) (τ x ρ e a : ℝ) : Prop := p < 2 ∧ (∀ o < 2, PSD (C.R k) fun i j =>
  e * C.Q k (3 + p) i j + ∑ σ ∈ range 3, field ((-1) ^ o * x) σ * (C.f 0 k σ * C.Q k 3 i j + C.Q k σ i j)) ∧ C.Covers k τ x ρ e a

variable {C : Cert} {P : Form} {z : Vec →ₗ[ℝ] Col}

theorem Base.inv (h : C.Base a) (b : C.X.b = 0) (F : -C.X.F ≤ a) : C.Inv d 0 0 (C.row 0) := by
  obtain ⟨R, c, e, z, w0, w, h⟩ := h
  --> R : C.R 0 = 1;  c : C.Q 0 6 0 0 = 1;  e : C.Q 0 3 0 0 = C.Q 0 5 0 0;  z : C.Q 0 1 0 0 = 0
  --> w0 : 0 < C.w 0 0;  w : 1 ≤ (1 - C.Q 0 5 0 0) * C.w 0 0;  h : rexp a ≤ -C.Q 0 0 0 0
  grw [← F] at h
  --> h : rexp (-C.X.F) ≤ -C.Q 0 0 0 0
  refine ⟨fun _ _ => rfl, fun v => .mono (c := 0) (by simp [Pos]) fun σ _ => ?_, ?_, fun y v s => ?_⟩
  --> v : Vec;  σ : ℕ;  x✝ : σ < 3
  --> ⊢ 0 σ ≤ ((C.f 0 0 σ • 0 - Tr C.X d 0 σ - (C.q 0 σ).compl₁₂ (C.row 0) (C.row 0)) v) v
  · interval_cases σ <;> simp [← q_eq, ip_mv, R, Rows.row, Tr, z, Model.S, Model.c, b, dot_zero, show C.Q 0 2 0 0 = C.Q 0 0 0 0 from rfl] <;>
      linear_combination vac 0 v ^ 2 * h
  --> ⊢ ∀ c < 2, ∀ (v : Vec), c = 0 ∨ (vac 0) v = 0 → ((C.q 0 (3 + c)) ((C.row 0) v)) ((C.row 0) v) ≤ (0 v) v + ((C.q 0 3) ((C.row 0) v)) ((C.row 0) v)
  · rintro c - v (h | h) <;> simp [← q_eq, ip_mv, R, Rows.row, h]
  --> y v : Vec;  s : Col
  --> ⊢ 2 * ((dot d 0) y) v + 2 * ((ip (C.R 0)) s) ((C.row 0) y) + (0 v) v + ((C.q 0 3) ((C.row 0) v)) ((C.row 0) v) ≤ ((dot d 0) v) v + ((ip (C.R 0)) s) ((mv (C.R 0) (C.Γ 0)) ((C.row 0) v + (C.row 0) v + (mv (C.R 0) (C.Q 0 6)) s)) + ((C.form d 0) y) y
  simp [← q_eq, ip_apply, mv_apply, R, Rows.row, Rows.form, Rows.exit, Γ, dg, mm, c, e, dot_zero]
  --> ⊢ 2 * ((vac 0) y * (vac 0) v) + 2 * (s 0 * (vac 0) y) + (vac 0) v * (C.Q 0 5 0 0 * (vac 0) v) ≤ (vac 0) v * (vac 0) v + s 0 * ((1 - C.Q 0 5 0 0) * (vac 0) v + (1 - C.Q 0 5 0 0) * (vac 0) v + (1 - C.Q 0 5 0 0) * s 0) + C.w 0 0 * (vac 0) y * (vac 0) y
  refine le_of_mul_le_mul_left ?_ w0
  --> ⊢ C.w 0 0 * (… + …) ≤ C.w 0 0 * (… + C.w 0 0 * (vac 0) y * (vac 0) y)
  linear_combination (vac 0 v + s 0) ^ 2 * w + sq_nonneg (vac 0 v + s 0 - C.w 0 0 * vac 0 y)

theorem Exit.le (h : C.Exit k) (s z r : Col) : ∃ t, 2 * ip (C.R k) (s - t) r + 2 * ip (C.R k) t z + C.q k 6 t t + C.q k 5 z z ≤
    ip (C.R k) s (mv (C.R k) (C.Γ k) (z + z + mv (C.R k) (C.Q k 6) s)) + ip (C.R k) (C.w k * r) r := by
  obtain ⟨u, e⟩ : ∃ u, u = z + mv (C.R k) (C.Q k 6) s := ⟨_, rfl⟩
  replace h := psd_blocks h.psd fun n => if n = 0 then u else r
  --> h : 0 ≤ ∑ n ∈ range 2, ∑ m ∈ range 2, ((ip (C.R k)) (if n = 0 then u else r)) ((mv (C.R k) fun a b => if n = m then if n = 0 then mm (C.R k) (C.Q k 5) (C.Γ k) a b else dg (C.w k) a b else -1 * C.Q k 5 a b) (if m = 0 then u else r))
  simp only [sum_range_succ, ↓reduceIte, Nat.reduceEqDiff, mv_mul, map_smul, q_eq, q_comm r] at h
  have f {j x y} : ip (C.R k) (mv (C.R k) (C.Q k j) x) y = C.q k j x y := (ip_comm ..).trans (q_comm ..)
  use s - mv (C.R k) (C.Q k 5) u
  --> ⊢ 2 * ((ip (C.R k)) (s - (s - (mv (C.R k) (C.Q k 5)) u))) r + 2 * ((ip (C.R k)) (s - (mv (C.R k) (C.Q k 5)) u)) z + ((C.q k 6) (s - (mv (C.R k) (C.Q k 5)) u)) (s - (mv (C.R k) (C.Q k 5)) u) + ((C.q k 5) z) z ≤ …
  unfold Γ at *
  --> ⊢ … ≤ ((ip (C.R k)) s) ((mv (C.R k) fun a b => dg 1 a b - mm (C.R k) (C.Q k 6) (C.Q k 5) a b) (z + z + (mv (C.R k) (C.Q k 6)) s)) + ((ip (C.R k)) (C.w k * r)) r
  have g {R A x} : mv R A (mv R (dg 1) x) = mv R A x := funext fun _ => ip_dg.trans (by rw [one_mul]; /-> R : ℕ;  A : Mat;  x : Col  ⊢ ((ip R) (A x✝)) x = (mv R A) x x✝ -/ rfl)
  simp [e, f, g, ← q_eq] at h ⊢
  linarith only [h]

theorem Inv.succ (I : C.Inv d k P z) (S : C.Site k) (sh : C.X.sh = 0) (hd : C.top k < d + 1) : ∃ P z, C.Inv d (k + 1) P z := by
  obtain ⟨z', e⟩ : ∃ z' : Vec →ₗ[ℝ] Col, ∀ v, z' v = C.next k fun n => z (sl n v) :=
    ⟨∑ n ∈ range (C.top k), mv (C.R k) (C.Z k n) ∘ₗ z ∘ₗ sl n, by simp [next]⟩
  have P0 (v) : 0 ≤ P v v := by simpa using I.le 0 two_pos v
  refine ⟨∑ n ∈ range (d + 1), (P + (C.q k 3).compl₁₂ z z).compl₁₂ (sl n) (sl n) - (C.q (k + 1) 3 - C.q (k + 1) 5).compl₁₂ z' z', z',
    fun u v => by simp [I.symm (sl _ u), q_comm (z' u), q_comm (z (sl _ u))], fun v => ?_, fun c hc v h => ?_, fun y v s => ?_⟩
  --> v : Vec
  --> ⊢ Pos fun σ => ((C.f 0 (k + 1) σ • (∑ n ∈ range (d + 1), LinearMap.compl₁₂ (P + (C.q k 3).compl₁₂ z z) (sl n) (sl n) - (C.q (k + 1) 3 - C.q (k + 1) 5).compl₁₂ z' z') - Tr C.X d (k + 1) σ - (C.q (k + 1) σ).compl₁₂ z' z') v) v
  · refine ((((Pos.tensor I.pos S.l0 (C.X.g k) (d + 1) (sl · v)).add (.tensor S.plus S.l0 (C.X.g k) (d + 1) fun n => (1 - C.cut k n) • z (sl n v))).add
      (S.scalar P I.symm P0 (d + 1) (sl · v))).add (S.rest hd fun n => z (sl n v))).mono fun σ h => ?_
    --> σ : ℕ;  h : σ < 3  ⊢ (long)
    simp [rest, e, Tr_succ sh h, mask, mul_one_sub _ (_ * _), mul_comm (C.q k σ _ _), mul_assoc, sum_add_distrib, op]
    simp only [mul_add (1 - _ : ℝ), mul_left_comm (1 - _ : ℝ) (1 - _), mul_left_comm _ (C.f 1 k σ), pair_lin, pair_mul]
    linarith only
  --> c : ℕ;  hc : c < 2;  v : Vec;  h : c = 0 ∨ (vac (k + 1)) v = 0
  --> ⊢ ((C.q (k + 1) (3 + c)) (z' v)) (z' v) ≤ ((∑ n ∈ range (d + 1), LinearMap.compl₁₂ (P + (C.q k 3).compl₁₂ z z) (sl n) (sl n) - (C.q (k + 1) 3 - C.q (k + 1) 5).compl₁₂ z' z') v) v + ((C.q (k + 1) 3) (z' v)) (z' v)
  · have a := (S.new_le (Nat.lt_add_left _ hc) fun n => z (sl n v)).trans <| (sum_le_sum fun n hn => le_of_eq_of_le (by unfold old; simp [hc, dg, -ite_mul]; /-> n : ℕ;  hn : n ∈ range (C.top k + 1)  ⊢ ∑ x ∈ range (C.top k + 1), ((ip (C.R k)) (z ((sl n) v))) (if n = x then (mv (C.R k) (C.Q k (3 + (c - n)))) (z ((sl x) v)) else 0) = ((C.q k (3 + (c - n))) (z ((sl n) v))) (z ((sl n) v)) -/ simp [hn, apply_ite])
      (I.le (c - n) (by omega) (sl n v) (by rcases n with _ | n; exacts [h, by omega]))).trans
        (sum_le_sum_of_subset_of_nonneg (range_mono hd) fun _ _ _ => add_nonneg (P0 _) (S.nonneg _))
    --> a : ((ip (C.R (k + 1))) (C.next k fun n => z ((sl n) v))) ((mv (C.R (k + 1)) (C.new k c)) (C.next k fun n => z ((sl n) v))) ≤ ∑ i ∈ range (d + 1), ((P ((sl i) v)) ((sl i) v) + ((C.q k 3) (z ((sl i) v))) (z ((sl i) v)))
    unfold new at a
    --> a : … ((mv (C.R (k + 1)) fun a b => if c < 2 then C.Q (k + 1) (3 + c) a b - C.Q (k + 1) 5 a b else C.nx 1 k (c - 2) * (C.Q (k + 1) 3 a b - C.Q (k + 1) 5 a b) + ∑ σ ∈ range 3, C.v k (c - 2) σ * C.Q (k + 1) σ a b) (C.next k fun n => z ((sl n) v))) ≤ …
    simp [hc, e] at a ⊢
    --> a : ((C.q (k + 1) (3 + c)) (C.next k fun n => z ((sl n) v))) (C.next k fun n => z ((sl n) v)) ≤ … + ((C.q (k + 1) 5) (C.next k fun n => z ((sl n) v))) (C.next k fun n => z ((sl n) v))
    --> ⊢ (long)
    linarith only [a]
  --> y v : Vec;  s : Col
  --> ⊢ 2 * ((dot d (k + 1)) y) v + 2 * ((ip (C.R (k + 1))) s) ((C.row (k + 1)) y) + ((∑ n ∈ range (d + 1), LinearMap.compl₁₂ (P + (C.q k 3).compl₁₂ z z) (sl n) (sl n) - (C.q (k + 1) 3 - C.q (k + 1) 5).compl₁₂ z' z') v) v + ((C.q (k + 1) 3) (z' v)) (z' v) ≤ ((dot d (k + 1)) v) v + ((ip (C.R (k + 1))) s) ((mv (C.R (k + 1)) (C.Γ (k + 1))) (z' v + z' v + (mv (C.R (k + 1)) (C.Q (k + 1) 6)) s)) + ((C.form d (k + 1)) y) y
  obtain ⟨-, -, -, -, b, c⟩ := S.small
  --> b : PSD (C.R (k + 1)) fun a b => C.Q (k + 1) 6 a b - ∑ n ∈ range (C.top k), mm (C.R k) (C.Z k n) (mm (C.R k) (C.Q k 6) (flip (C.U k n))) a b
  --> c : C.Exit (k + 1)
  obtain ⟨t, c⟩ := c.le s (z' v) (C.row (k + 1) y)
  --> t : Col
  --> c : 2 * ((ip (C.R (k + 1))) (s - t)) ((C.row (k + 1)) y) + 2 * ((ip (C.R (k + 1))) t) (z' v) + ((C.q (k + 1) 6) t) t + ((C.q (k + 1) 5) (z' v)) (z' v) ≤ ((ip (C.R (k + 1))) s) ((mv (C.R (k + 1)) (C.Γ (k + 1))) (z' v + z' v + (mv (C.R (k + 1)) (C.Q (k + 1) 6)) s)) + ((ip (C.R (k + 1))) (C.w (k + 1) * (C.row (k + 1)) y)) ((C.row (k + 1)) y)
  have a := sum_le_sum (s := range (d + 1)) fun n _ => I.inv (sl n y) (sl n v) (mv (C.R (k + 1)) (flip (C.U k n)) t)
  have f {x : Mat} := eventually_constant_sum (u := fun n => ip (C.R (k + 1)) t (mv (C.R k) (C.U k n) (x n))) (fun _ h => by simp [U_eq_zero h]) hd.le
  --> f : ∀ {x : Mat}, ∑ k_1 ∈ range (d + 1), ((ip (C.R (k + 1))) t) ((mv (C.R k) (C.U k k_1)) (x k_1)) = ∑ k_1 ∈ range (C.top k), ((ip (C.R (k + 1))) t) ((mv (C.R k) (C.U k k_1)) (x k_1))
  replace b := psd b t
  --> b : 0 ≤ ((ip (C.R (k + 1))) t) ((mv (C.R (k + 1)) …) t)
  simp [ip_flip, sum_add_distrib, ← mul_sum, f, e, next, Z, Rows.row, Rows.form, Rows.exit, dot_succ] at a b c ⊢
  --> b : ∑ x ∈ range (C.top k), ((ip (C.R (k + 1))) t) ((mv (C.R k) (C.U k x)) ((mv (C.R k) (C.Γ k)) ((mv (C.R k) (C.Q k 6)) ((mv (C.R (k + 1)) (flip (C.U k x))) t)))) ≤ ((C.q (k + 1) 6) t) t
  --> ⊢ (long)
  linarith only [a, b, c]

theorem Inv.blk (I : C.Inv d k P z) (G : C.Group k p τ x ρ e a) (T : Top C.X d k p x ρ) : Blk C.X d k p τ x (a • C.form d k) := by
  intro y v t ht hv
  --> y v : Vec;  t : ℝ;  ht : |t| ≤ x;  hv : p = 0 ∨ (vac k) v = 0
  --> ⊢ 2 * ((dot d k) y) v + ((C.X.B 1 d k) v) v + t * ((C.X.B sg d k) v) v ≤ (1 + τ) * ((dot d k) v) v + ((a • C.form d k) y) y
  obtain ⟨p2, G, x1, e0, a0, s1, h⟩ := G
  --> p2 : p < 2
  --> G : ∀ o < 2, PSD (C.R k) fun i j => e * C.Q k (3 + p) i j + ∑ σ ∈ range 3, field ((-1) ^ o * x) σ * (C.f 0 k σ * C.Q k 3 i j + C.Q k σ i j)
  --> x1 : |x| < 1;  e0 : 0 ≤ e;  a0 : 0 < a;  s1 : 1 ≤ a * (∑ σ ∈ range 3, field x σ * C.f 0 k σ + e)
  --> h : (∑ σ ∈ range 3, field x σ * C.f 0 k σ + e - ρ) / (a * (∑ σ ∈ range 3, field x σ * C.f 0 k σ + e)) ≤ 1 + τ - ρ
  have A (o) (ho : o < 2) := add_nonneg (psd (G o ho) (z v)) ((I.pos v).field (x := (-1) ^ o * x) (by simpa))
  --> A : ∀ o < 2, 0 ≤ ((ip (C.R k)) (z v)) ((mv (C.R k) fun i j => e * C.Q k (3 + p) i j + ∑ σ ∈ range 3, field ((-1) ^ o * x) σ * (C.f 0 k σ * C.Q k 3 i j + C.Q k σ i j)) (z v)) + ∑ σ ∈ range 3, field ((-1) ^ o * x) σ * ((C.f 0 k σ • P - Tr C.X d k σ - (C.q k σ).compl₁₂ z z) v) v
  have B : C.X.B 1 d k v v + t * C.X.B sg d k v v ≤ (∑ σ ∈ range 3, field x σ * C.f 0 k σ + e) * (P v v + C.q k 3 (z v) (z v)) := by
    have a := A 0 two_pos; have b := A 1 one_lt_two
    --> a0 : 0 < a✝;  s1 : 1 ≤ a✝ * (∑ σ ∈ range 3, field x σ * C.f 0 k σ + e)
    --> h : (∑ σ ∈ range 3, field x σ * C.f 0 k σ + e - ρ) / (a✝ * (∑ σ ∈ range 3, field x σ * C.f 0 k σ + e)) ≤ 1 + τ - ρ
    --> a : 0 ≤ ((ip (C.R k)) (z v)) ((mv (C.R k) fun i j => e * C.Q k (3 + p) i j + ∑ σ ∈ range 3, field ((-1) ^ 0 * x) σ * (C.f 0 k σ * C.Q k 3 i j + C.Q k σ i j)) (z v)) + ∑ σ ∈ range 3, field ((-1) ^ 0 * x) σ * ((C.f 0 k σ • P - Tr C.X d k σ - (C.q k σ).compl₁₂ z z) v) v
    --> b : 0 ≤ ((ip (C.R k)) (z v)) ((mv (C.R k) fun i j => e * C.Q k (3 + p) i j + ∑ σ ∈ range 3, field ((-1) ^ 1 * x) σ * (C.f 0 k σ * C.Q k 3 i j + C.Q k σ i j)) (z v)) + ∑ σ ∈ range 3, field ((-1) ^ 1 * x) σ * ((C.f 0 k σ • P - Tr C.X d k σ - (C.q k σ).compl₁₂ z z) v) v
    have c := mul_le_mul_of_nonneg_left (I.le p p2 v hv) e0
    --> c : e * ((C.q k (3 + p)) (z v)) (z v) ≤ e * ((P v) v + ((C.q k 3) (z v)) (z v))
    grw [le_abs_self (t * _), abs_mul, ht]
    --> ⊢ ((C.X.B 1 d k) v) v + x * |((C.X.B sg d k) v) v| ≤ …
    obtain f | f := abs_choice (C.X.B sg d k v v) <;> rw [f] <;> simp only [mv_lin, mv_mul, mv_sum] at a b <;>
      norm_num [sum_range_succ, field, Cert.f, Tr, Model.B, sg] at a b ⊢ <;> linarith only [a, b, c]
  generalize _ + e = s at *
  --> s : ℝ;  s1 : 1 ≤ a * s;  h : (s - ρ) / (a * s) ≤ 1 + τ - ρ
  --> B : ((C.X.B 1 d k) v) v + t * ((C.X.B sg d k) v) v ≤ s * ((P v) v + ((C.q k 3) (z v)) (z v))
  have s0 : 0 < s := by nlinarith only [s1, a0]
  have D := I.inv (a • y) v 0
  --> D : 2 * ((dot d k) (a • y)) v + 2 * ((ip (C.R k)) 0) ((C.row k) (a • y)) + (P v) v + ((C.q k 3) (z v)) (z v) ≤ ((dot d k) v) v + ((ip (C.R k)) 0) ((mv (C.R k) (C.Γ k)) (z v + z v + (mv (C.R k) (C.Q k 6)) 0)) + ((C.form d k) (a • y)) (a • y)
  replace T := B_add ▸ T v t ht hv
  --> T : ((C.X.B 1 d k) v) v + t * ((C.X.B sg d k) v) v ≤ ρ * ((dot d k) v) v
  rw [div_le_iff₀ (by positivity)] at h
  --> h : s - ρ ≤ (1 + τ - ρ) * (a * s)
  simp at D ⊢
  --> D : 2 * (a * ((dot d k) y) v) + (P v) v + ((C.q k 3) (z v)) (z v) ≤ ((dot d k) v) v + a * (a * ((C.form d k) y) y)
  --> ⊢ … ≤ (1 + τ) * ((dot d k) v) v + a * ((C.form d k) y) y
  refine le_of_mul_le_mul_left ?_ (mul_pos a0 s0)
  --> ⊢ a * s * (… + t * ((C.X.B sg d k) v) v) ≤ a * s * ((1 + τ) * ((dot d k) v) v + a * ((C.form d k) y) y)
  linear_combination s * D + B + mul_le_mul_of_nonneg_left T (sub_nonneg.2 s1) + mul_le_mul_of_nonneg_left h (dot_nonneg d k v)

end Cert

structure Data extends Cert where
  gap : ℕ → Gap
  χ : Col
  fl : ℕ → ℕ → ℕ
  (e coef : Mat)

namespace Data
variable (D : Data) (M : ℕ) (U : ℝ) (P : Plan)

def Gaps : Prop := (∀ j < M, U ≤ D.χ j ∨ 0 < D.χ j ∧
    1.001 ≤ D.χ j * (1 - 2.002 * (∑ k ∈ range (j + 1), D.X.nu k - ∑ n ∈ range 30, D.X.J (j + 1) n ^ 2 / (1 + D.X.J (j + 1) n)))) ∧
  (∀ f < 2, (D.gap f).Checks D.X D.χ) ∧ M ≤ (D.gap 0).m ∧ 0 < (D.gap 0).D M

def Groups : Prop := ∀ k < M, P.N (k + 1) = 0 ∨
  let dom := fun c x => 0 < x ∧ x < 1 ∧ exp (rate U (tail D.X M k) x) ≤ 1 + c * x ^ 2
  dom (P.c k) P.xm ∧ dom P.c' (1 / P.c') ∧ ∀ b < P.nb k,
    let G := D.gap (D.fl k b)
    (P.perp k b = 0 ∨ D.fl k b < 2 ∧ k ≤ G.m ∧ G.D k ≤ 1 ∧ |P.x k b| ≤ G.x) ∧ D.Group k (P.perp k b) (P.τ k b) (P.x k b)
      ((if P.perp k b = 0 then 1 else 1 - G.D k) * exp (rate U (tail D.X M k) (P.x k b))) (D.e k b) (D.coef k b)

variable {D M U P}

theorem prior (H : Bare D.X M U) (hU : chi (D.X.J M) ≤ U) (lo : -D.X.F ≤ a) (hi : exp D.X.F ≤ Λ) (base : D.Base a)
    (lmi : ∀ k < M, ∀ i < D.nv 1 k + 2, PSD ((D.top k + 1) * D.R k) (D.lmi k i)) (flow : ∀ k < M, ∀ o < 2, D.Flow o k) (small : ∀ k < M, D.Small k)
    (gp : D.Gaps M U) (gr : D.Groups M U P) : Prior D.X M P D.toRows D.coef Λ := by
  obtain ⟨hχ, G, Gm, G0⟩ := gp
  --> hχ : ∀ j < M, U ≤ D.χ j ∨ 0 < D.χ j ∧ 1.001 ≤ D.χ j * (1 - 2.002 * (∑ k ∈ range (j + 1), D.X.nu k - ∑ n ∈ range 30, D.X.J (j + 1) n ^ 2 / (1 + D.X.J (j + 1) n)))
  --> G : ∀ f < 2, (D.gap f).Checks D.X D.χ;  Gm : M ≤ (D.gap 0).m;  G0 : 0 < (D.gap 0).D M
  replace hχ (j) (hj : j < M) : chi (D.X.J (j + 1)) ≤ D.χ j := (hχ j hj).elim ((H.weak.chi_mono (Jsum_nonneg (H.modes' hj)) (H.J_le hj)).trans hU).trans
    fun h => (H.pos.mono hj).weak.chi_le_of_sum (by simpa [Model.nu, Model.J] using hasSum_Jsum (H.modes' hj) 0 (x := 1) (by simp)) 30 h.1 h.2
  refine ⟨((Filter.eventually_all_finite (Set.finite_Iio M)).2 fun k _ => Filter.eventually_ge_atTop (D.top k)).mono fun d hd k hk e => ?_,
    ⟨fun _ => (D.gap 0).D M, (G 0 two_pos).hardy (h := D.X.b) H hχ le_rfl Gm H.b.ge (by simp [H.b]), fun _ _ => G0⟩, hi⟩
  --> d : ℕ;  hd : ∀ i ∈ Set.Iio M, D.top i ≤ d;  k : ℕ;  hk : k < M;  e : P.N (k + 1) ≠ 0
  --> ⊢ Dom D.X d k (P.c k) P.xm ∧ Dom D.X d k P.c' (1 / P.c') ∧ ∀ b < P.nb k, Blk D.X d k (P.perp k b) (P.τ k b) (P.x k b) (D.weight D.coef d k b)
  obtain ⟨Q, z, I⟩ : ∃ Q z, D.Inv d k Q z := by
    clear e
    induction k with
    --> hk : 0 < M  ⊢ ∃ Q z, D.Inv d 0 Q z
    | zero => exact ⟨_, _, base.inv H.b lo⟩
    | succ k ih =>
      --> ih : k < M → ∃ Q z, D.Inv d k Q z;  hk : k + 1 < M  ⊢ ∃ Q z, D.Inv d (k + 1) Q z
      replace hk := k.lt_succ_self.trans hk
      --> hk : k < M
      obtain ⟨_, _, I⟩ := ih hk
      --> w✝¹ : Form;  w✝ : Vec →ₗ[ℝ] Col;  I : D.Inv d k w✝¹ w✝
      obtain ⟨-, l0, l1⟩ := H.modes k hk
      --> l0 : 0 < D.X.lam k;  l1 : D.X.lam k < 1
      exact I.succ ⟨l0, l1, H.g k hk, lmi k hk, flow k hk, flow _ (by omega) 1 one_lt_two, small k hk⟩ H.sh (Nat.lt_succ_of_le (hd k hk))
  obtain ⟨a, b, gr⟩ := (gr k hk).resolve_left e
  --> lo : -D.X.F ≤ a✝;  base : D.Base a✝
  --> a : 0 < P.xm ∧ P.xm < 1 ∧ rexp (rate U (tail D.X M k) P.xm) ≤ 1 + P.c k * P.xm ^ 2
  --> b : 0 < 1 / P.c' ∧ 1 / P.c' < 1 ∧ rexp (rate U (tail D.X M k) (1 / P.c')) ≤ 1 + P.c' * (1 / P.c') ^ 2
  --> gr : ∀ b < P.nb k, have G := D.gap (D.fl k b); (P.perp k b = 0 ∨ D.fl k b < 2 ∧ k ≤ G.m ∧ G.D k ≤ 1 ∧ |P.x k b| ≤ G.x) ∧ D.Group k (P.perp k b) (P.τ k b) (P.x k b) ((if P.perp k b = 0 then 1 else 1 - G.D k) * rexp (rate U (tail D.X M k) (P.x k b))) (D.e k b) (D.coef k b)
  refine ⟨H.dom hk.le a, H.dom hk.le b, fun b hb => ?_⟩
  --> b : ℕ;  hb : b < P.nb k
  obtain ⟨pe, C⟩ := gr b hb
  --> pe : P.perp k b = 0 ∨ D.fl k b < 2 ∧ k ≤ (D.gap (D.fl k b)).m ∧ (D.gap (D.fl k b)).D k ≤ 1 ∧ |P.x k b| ≤ (D.gap (D.fl k b)).x
  --> C : D.Group k (P.perp k b) (P.τ k b) (P.x k b) ((if P.perp k b = 0 then 1 else 1 - (D.gap (D.fl k b)).D k) * rexp (rate U (tail D.X M k) (P.x k b))) (D.e k b) (D.coef k b)
  have x1 := lt_of_abs_lt C.2.2.1
  --> x1 : P.x k b < 1
  refine I.blk C ?_
  --> ⊢ Top D.X d k (P.perp k b) (P.x k b) ((if P.perp k b = 0 then 1 else 1 - (D.gap (D.fl k b)).D k) * rexp (rate U (tail D.X M k) (P.x k b)))
  split_ifs with e
  --> e : P.perp k b = 0  ⊢ Top D.X d k (P.perp k b) (P.x k b) (1 * rexp (rate U (tail D.X M k) (P.x k b)))
  · exact H.top_one hk.le x1
  --> e : ¬P.perp k b = 0
  --> ⊢ Top D.X d k (P.perp k b) (P.x k b) ((1 - (D.gap (D.fl k b)).D k) * rexp (rate U (tail D.X M k) (P.x k b)))
  obtain ⟨f, km, D1, le⟩ := pe.resolve_left e
  --> f : D.fl k b < 2;  km : k ≤ (D.gap (D.fl k b)).m;  D1 : (D.gap (D.fl k b)).D k ≤ 1
  --> le : |P.x k b| ≤ (D.gap (D.fl k b)).x
  refine H.top hk.le x1 (sub_nonneg.2 D1) fun h h0 hh v hv => ?_
  --> h : ℝ;  h0 : 0 ≤ h;  hh : h ^ 2 ≤ P.x k b ^ 2 / (1 - P.x k b ^ 2);  v : Vec
  --> hv : P.perp k b = 0 ∨ (vac k) v = 0
  --> ⊢ (({ lam := D.X.lam, g := D.X.g, sh := D.X.sh, b := h, F := D.X.F }.N 1 d k) v) v ≤ (1 - (D.gap (D.fl k b)).D k) * ((dot d k) v) v
  have : 0 < 1 - (D.gap (D.fl k b)).x ^ 2 := sub_pos.2 (pow_lt_one₀ ((abs_nonneg _).trans le) (G _ f).1 two_ne_zero)
  have a := (G _ f).hardy H hχ hk.le km h0 (le_sqrt_of_sq_le (hh.trans (by rw [← sq_abs]; gcongr))) d v (hv.resolve_left e)
  --> lo : -D.X.F ≤ a✝¹;  base : D.Base a✝¹
  --> a : ((wdot d (fun x => (D.gap (D.fl k b)).D k) k) v) v ≤ ((dot d k) v) v - (({ lam := D.X.lam, g := D.X.g, sh := D.X.sh, b := h, F := D.X.F }.N 1 d k) v) v
  have b := wdot_le (j := k) (a := 0) (v := 0) (b := 1) (v' := fun _ => (D.gap (D.fl k b)).D k) (c := (D.gap (D.fl k b)).D k) (by simp) d v
  --> hb : b✝ < P.nb k
  --> pe : P.perp k b✝ = 0 ∨ D.fl k b✝ < 2 ∧ k ≤ (D.gap (D.fl k b✝)).m ∧ (D.gap (D.fl k b✝)).D k ≤ 1 ∧ |P.x k b✝| ≤ (D.gap (D.fl k b✝)).x
  --> C : D.Group k (P.perp k b✝) (P.τ k b✝) (P.x k b✝) ((if P.perp k b✝ = 0 then 1 else 1 - (D.gap (D.fl k b✝)).D k) * rexp (rate U (tail D.X M k) (P.x k b✝))) (D.e k b✝) (D.coef k b✝)
  --> x1 : P.x k b✝ < 1;  e : ¬P.perp k b✝ = 0;  f : D.fl k b✝ < 2;  km : k ≤ (D.gap (D.fl k b✝)).m
  --> D1 : (D.gap (D.fl k b✝)).D k ≤ 1;  le : |P.x k b✝| ≤ (D.gap (D.fl k b✝)).x
  --> hh : h ^ 2 ≤ P.x k b✝ ^ 2 / (1 - P.x k b✝ ^ 2);  hv : P.perp k b✝ = 0 ∨ (vac k) v = 0
  --> this : 0 < 1 - (D.gap (D.fl k b✝)).x ^ 2;  a : ((wdot d (fun x => (D.gap (D.fl k b✝)).D k) k) v) v ≤ …
  --> b : 0 * ((wdot d 0 k) v) v + (D.gap (D.fl k b✝)).D k * (((dot d k) v) v - (vac k) v ^ 2) ≤ 1 * ((wdot d (fun x => (D.gap (D.fl k b✝)).D k) k) v) v
  --> ⊢ … ≤ (1 - (D.gap (D.fl k b✝)).D k) * ((dot d k) v) v
  rw [hv.resolve_left e] at b
  --> b : 0 * ((wdot d 0 k) v) v + (D.gap (D.fl k b✝)).D k * (((dot d k) v) v - 0 ^ 2) ≤ …
  linarith only [a, b]

end Data

end

end Low
end

section -- Prior.Low
/-! INTERFACE (helper6): the weight made of low-rank exits.  Group `b` of site `k` will have the weight `c k b • L.form d k`. -/
namespace Gen2
open Finset Fock

noncomputable section

/-- A small matrix product state: `R k ≤ 24`, `top k ≤ 6`, `R 0 = 1`, and `R k = 0` beyond `u ≈ 12`.
`U k n a b` vanishes unless `n + a + b` is even.  It is a multiple of `2⁻²⁴` in `[-1, 1]`.  `0 ≤ w k a`, and `w 0 0 ≈ 1.3` weighs the plain norm. -/
structure Low where
  (R top : ℕ → ℕ)
  U : (k n hard soft : ℕ) → ℝ
  w : ℕ → ℕ → ℝ

/-- The inner product with vector `b` of bond `k`. -/
def Low.row (L : Low) : ℕ → ℕ → Vec →ₗ[ℝ] ℝ
  | 0, _ => vac 0
  | k + 1, b => ∑ n ∈ range (L.top k), ∑ a ∈ range (L.R k), L.U k n a b • L.row k a ∘ₗ sl n

/-- `∑ j ≤ k, ∑ a, w j a * |row j a⟩⟨row j a| ⊗ 1`. -/
def Low.form (L : Low) (d : ℕ) : ℕ → Form
  | 0 => L.w 0 0 • dot d 0
  | k + 1 => ∑ n ∈ range (d + 1), (L.form d k).compl₁₂ (sl n) (sl n) +
      ∑ a ∈ range (L.R (k + 1)), L.w (k + 1) a • (LinearMap.mul ℝ ℝ).compl₁₂ (L.row (k + 1) a) (L.row (k + 1) a)

end

end Gen2
end

section -- Prob.Quad
/-! Nonnegative quadratic forms in finitely many coordinates. -/

namespace Prob
open Finset

/-- A nonnegative quadratic form in the first `D` coordinates. -/
structure IsQ (D : ℕ) (Q : (ℕ → ℝ) → ℝ) : Prop where
  nonneg (v) : 0 ≤ Q v
  quad (s t : ℝ) (u v) : Q (s • u + t • v) = s ^ 2 * Q u + t ^ 2 * Q v + s * t * (Q (u + v) - Q u - Q v)
  congr {u v} : (∀ i < D, u i = v i) → Q u = Q v

def form (D : ℕ) (R : ℕ → ℕ → ℝ) (v : ℕ → ℝ) : ℝ := ∑ i ∈ range D, ∑ j ∈ range D, v i * R i j * v j

theorem isQ_form {D : ℕ} {R : ℕ → ℕ → ℝ} (h : ∀ v, 0 ≤ form D R v) : IsQ D (form D R) where
  nonneg := h
  quad s t u v := by
    --> ⊢ form D R (s • u + t • v) = s ^ 2 * form D R u + t ^ 2 * form D R v + s * t * (form D R (u + v) - form D R u - form D R v)
    simp only [form, mul_sum, ← sum_sub_distrib, ← sum_add_distrib, Pi.add_apply, Pi.smul_apply, smul_eq_mul]
    --> ⊢ ∑ x ∈ range D, ∑ x_1 ∈ range D, (s * u x + t * v x) * R x x_1 * (s * u x_1 + t * v x_1) = ∑ x ∈ range D, ∑ x_1 ∈ range D, (s ^ 2 * (u x * R x x_1 * u x_1) + t ^ 2 * (v x * R x x_1 * v x_1) + s * t * ((u x + v x) * R x x_1 * (u x_1 + v x_1) - u x * R x x_1 * u x_1 - v x * R x x_1 * v x_1))
    exact sum_congr rfl fun _ _ => sum_congr rfl fun _ _ => by ring
  congr e := sum_congr rfl fun i hi => sum_congr rfl fun j hj => by rw [e i (mem_range.1 hi), e j (mem_range.1 hj)]

theorem form_inner {H : Type*} [SeminormedAddCommGroup H] [InnerProductSpace ℝ H] (D : ℕ) (Ψ : ℕ → H) (v : ℕ → ℝ) :
    form D (fun i j => inner ℝ (Ψ i) (Ψ j)) v = ‖∑ i ∈ range D, v i • Ψ i‖ ^ 2 := by
  rw [← real_inner_self_eq_norm_sq, sum_inner]
  --> ⊢ form D (fun i j => inner ℝ (Ψ i) (Ψ j)) v = ∑ i ∈ range D, inner ℝ (v i • Ψ i) (∑ i ∈ range D, v i • Ψ i)
  simp only [inner_sum, real_inner_smul_left, real_inner_smul_right]
  --> ⊢ … = ∑ x ∈ range D, ∑ x_1 ∈ range D, v x_1 * (v x * inner ℝ (Ψ x) (Ψ x_1))
  exact sum_congr rfl fun _ _ => sum_congr rfl fun _ _ => by ring

theorem isQ_norm_sq {H : Type*} [SeminormedAddCommGroup H] [InnerProductSpace ℝ H] (D : ℕ) (Ψ : ℕ → H) :
    IsQ D fun v => ‖∑ i ∈ range D, v i • Ψ i‖ ^ 2 := by
  simp only [← form_inner]
  --> ⊢ IsQ D fun v => form D (fun i j => inner ℝ (Ψ i) (Ψ j)) v
  exact isQ_form fun v => by rw [form_inner]; /-> v : ℕ → ℝ  ⊢ 0 ≤ ‖∑ i ∈ range D, v i • Ψ i‖ ^ 2 -/ positivity

/-- The mean of `Q` on independent noise of size `ν i`. -/
def noise (D : ℕ) (ν : ℕ → ℝ) (Q : (ℕ → ℝ) → ℝ) : ℝ := ∑ i ∈ range D, Q (Pi.single i (ν i))

/-- The squared length of `v` in units of `ν`. -/
noncomputable def size (D : ℕ) (ν v : ℕ → ℝ) : ℝ := ∑ i ∈ range D, (v i / ν i) ^ 2

theorem size_nonneg (D : ℕ) (ν v : ℕ → ℝ) : 0 ≤ size D ν v := sum_nonneg fun _ _ => sq_nonneg _

namespace IsQ
variable {D : ℕ} {Q : (ℕ → ℝ) → ℝ} (h : IsQ D Q)
include h

theorem smul (s : ℝ) (u) : Q (s • u) = s ^ 2 * Q u := by simpa using h.quad s 0 u u

theorem zero : Q 0 = 0 := by simpa using h.smul 0 0

theorem add_smul (t : ℝ) (u v) : Q (u + t • v) = Q u + t ^ 2 * Q v + t * (Q (u + v) - Q u - Q v) := by
  simpa using h.quad 1 t u v

theorem cross (u v) : (Q (u + v) - Q u - Q v) ^ 2 ≤ 4 * Q v * Q u :=
  sub_nonpos.1 (discrim_le_zero fun t => by linarith [h.add_smul t u v, h.nonneg (u + t • v)])

theorem noise_nonneg (n ν) : 0 ≤ noise n ν Q := sum_nonneg fun _ _ => h.nonneg _

theorem le_noise {ν : ℕ → ℝ} (hν : ∀ i < D, ν i ≠ 0) (v) : Q v ≤ size D ν v * noise D ν Q := by
  rw [h.congr (v := ∑ i ∈ range D, (v i / ν i) • Pi.single i (ν i)) fun i hi => by simp [Pi.single_apply, hi, hν i hi]]
  --> ⊢ Q (∑ i ∈ range D, (v i / ν i) • Pi.single i (ν i)) ≤ size D ν v * noise D ν Q
  suffices ∀ n, Q (∑ i ∈ range n, (v i / ν i) • Pi.single i (ν i)) ≤ size n ν v * noise n ν Q from this D
  intro n
  --> n : ℕ
  induction n with
  --> ⊢ Q (∑ i ∈ range 0, (v i / ν i) • Pi.single i (ν i)) ≤ size 0 ν v * noise 0 ν Q
  | zero => simp [h.zero, size]
  | succ n ih =>
    --> ih : Q (∑ i ∈ range n, (v i / ν i) • Pi.single i (ν i)) ≤ size n ν v * noise n ν Q
    --> ⊢ Q (∑ i ∈ range (n + 1), (v i / ν i) • Pi.single i (ν i)) ≤ size (n + 1) ν v * noise (n + 1) ν Q
    rw [size, noise, sum_range_succ, sum_range_succ, sum_range_succ, h.add_smul, ← size, ← noise]
    --> ⊢ Q (∑ x ∈ range n, (v x / ν x) • Pi.single x (ν x)) + (v n / ν n) ^ 2 * Q (Pi.single n (ν n)) + v n / ν n * (Q (∑ x ∈ range n, (v x / ν x) • Pi.single x (ν x) + Pi.single n (ν n)) - Q (∑ x ∈ range n, (v x / ν x) • Pi.single x (ν x)) - Q (Pi.single n (ν n))) ≤ (size n ν v + (v n / ν n) ^ 2) * (noise n ν Q + Q (Pi.single n (ν n)))
    generalize ∑ i ∈ range n, (v i / ν i) • (Pi.single i (ν i) : ℕ → ℝ) = u, (Pi.single n (ν n) : ℕ → ℝ) = w, v n / ν n = t at *
    --> u w : ℕ → ℝ;  t : ℝ;  ih : Q u ≤ size n ν v * noise n ν Q
    --> ⊢ Q u + t ^ 2 * Q w + t * (Q (u + w) - Q u - Q w) ≤ (size n ν v + t ^ 2) * (noise n ν Q + Q w)
    have := h.nonneg w; have := h.noise_nonneg n ν; have := size_nonneg n ν v
    --> this✝¹ : 0 ≤ Q w;  this✝ : 0 ≤ noise n ν Q;  this : 0 ≤ size n ν v
    have : t * (Q (u + w) - Q u - Q w) ≤ size n ν v * Q w + t ^ 2 * noise n ν Q := by
      refine le_of_sq_le_sq ?_ (by positivity)
      --> ⊢ (t * (Q (u + w) - Q u - Q w)) ^ 2 ≤ (size n ν v * Q w + t ^ 2 * noise n ν Q) ^ 2
      linarith [sq_nonneg (size n ν v * Q w - t ^ 2 * noise n ν Q), mul_le_mul_of_nonneg_left
        ((h.cross u w).trans (mul_le_mul_of_nonneg_left ih (by positivity))) (sq_nonneg t)]
    linarith

/-- Replacing `u` by a computed `v ≈ γ u`. -/
theorem le_add {γ : ℝ} (hγ : 1 < γ) (u v) : Q u ≤ Q v + Q (v - γ • u) / (γ ^ 2 - 1) := by
  rw [← sub_le_iff_le_add', le_div_iff₀ (by nlinarith), sub_eq_add_neg v, ← neg_smul, h.add_smul]
  --> ⊢ (Q u - Q v) * (γ ^ 2 - 1) ≤ Q v + (-γ) ^ 2 * Q u + -γ * (Q (v + u) - Q v - Q u)
  linarith [h.quad γ (-1) v u, h.nonneg (γ • v + (-1 : ℝ) • u)]

end IsQ
end Prob
end

section -- Prob.Est
/-! Random estimates that are unlikely to be much too small. -/

namespace Prob
open Finset MeasureTheory ProbabilityTheory Real Chance
open scoped BigOperators

/-- On the event `G`, the `p`-th negative moment of `Z` is no more than that of the constant `z`, up to `e`. -/
structure Est (p : ℕ) (e z : ℝ) (G : Draw → Prop) (Z : Draw → ℝ) : Prop where
  e_nonneg : 0 ≤ e
  z_nonneg : 0 ≤ z
  nonneg (d) : G d → 0 ≤ Z d
  moment (ρ : ℝ) : 0 < ρ → ∃ n F, Past n F ∧ (∀ d, 0 ≤ F d) ∧ (∀ d, G d → ((ρ + Z d) ^ p)⁻¹ ≤ F d) ∧
    ∫ d, F d ∂law ≤ ((ρ + z) ^ p)⁻¹ + e / ρ ^ p

variable {p q n D : ℕ} {e e' z m ρ : ℝ} {G G' : Draw → Prop} {Z Z' a : Draw → ℝ} {Q : (ℕ → ℝ) → ℝ}

theorem Est.const (hz : 0 ≤ z) : Est p 0 z G fun _ => z :=
  ⟨le_rfl, hz, fun _ _ => hz, fun ρ _ =>
    ⟨0, fun _ => ((ρ + z) ^ p)⁻¹, fun _ _ _ => rfl, fun _ => by positivity, fun _ _ => le_rfl, by simp⟩⟩

theorem Est.mono (h : Est p e z G Z) (he : e ≤ e') (hG : ∀ d, G' d → G d ∧ Z d ≤ Z' d) : Est p e' z G' Z' := by
  refine ⟨h.1.trans he, h.2, fun d g => (h.3 d (hG d g).1).trans (hG d g).2, fun ρ hρ => ?_⟩
  --> ρ : ℝ;  hρ : 0 < ρ
  --> ⊢ ∃ n F, Past n F ∧ (∀ (d : Draw), 0 ≤ F d) ∧ (∀ (d : Draw), G' d → ((ρ + Z' d) ^ p)⁻¹ ≤ F d) ∧ ∫ (d : Draw), F d ∂law ≤ ((ρ + z) ^ p)⁻¹ + e' / ρ ^ p
  obtain ⟨n, F, a, b, c, i⟩ := h.moment ρ hρ
  --> n : ℕ;  F : Draw → ℝ;  a : Past n F;  b : ∀ (d : Draw), 0 ≤ F d
  --> c : ∀ (d : Draw), G d → ((ρ + Z d) ^ p)⁻¹ ≤ F d
  --> i : ∫ (d : Draw), F d ∂law ≤ ((ρ + z) ^ p)⁻¹ + e / ρ ^ p
  refine ⟨n, F, a, b, fun d g => le_trans ?_ (c d (hG d g).1), i.trans (by gcongr)⟩
  --> d : Draw;  g : G' d  ⊢ ((ρ + Z' d) ^ p)⁻¹ ≤ ((ρ + Z d) ^ p)⁻¹
  have := h.3 d (hG d g).1
  --> this : 0 ≤ Z d
  gcongr; /-> ⊢ Z d ≤ Z' d -/ exact (hG d g).2

theorem Est.const_add (h : Est p e z G Z) {c : ℝ} (hc : 0 ≤ c) : Est p e (c + z) G fun d => c + Z d := by
  refine ⟨h.1, add_nonneg hc h.2, fun d g => add_nonneg hc (h.3 d g), fun ρ hρ => ?_⟩
  --> ρ : ℝ;  hρ : 0 < ρ
  --> ⊢ ∃ n F, Past n F ∧ (∀ (d : Draw), 0 ≤ F d) ∧ (∀ (d : Draw), G d → ((ρ + (c + Z d)) ^ p)⁻¹ ≤ F d) ∧ ∫ (d : Draw), F d ∂law ≤ ((ρ + (c + z)) ^ p)⁻¹ + e / ρ ^ p
  obtain ⟨n, F, a, b, c, i⟩ := h.moment (ρ + c) (by positivity)
  --> hc : 0 ≤ c✝;  n : ℕ;  F : Draw → ℝ;  a : Past n F;  b : ∀ (d : Draw), 0 ≤ F d
  --> c : ∀ (d : Draw), G d → ((ρ + c✝ + Z d) ^ p)⁻¹ ≤ F d
  --> i : ∫ (d : Draw), F d ∂law ≤ ((ρ + c✝ + z) ^ p)⁻¹ + e / (ρ + c✝) ^ p
  --> ⊢ ∃ n F, Past n F ∧ (∀ (d : Draw), 0 ≤ F d) ∧ (∀ (d : Draw), G d → ((ρ + (c✝ + Z d)) ^ p)⁻¹ ≤ F d) ∧ ∫ (d : Draw), F d ∂law ≤ ((ρ + (c✝ + z)) ^ p)⁻¹ + e / ρ ^ p
  simp only [← add_assoc]
  --> ⊢ ∃ n F, Past n F ∧ (∀ (d : Draw), 0 ≤ F d) ∧ (∀ (d : Draw), G d → ((ρ + c✝ + Z d) ^ p)⁻¹ ≤ F d) ∧ ∫ (d : Draw), F d ∂law ≤ ((ρ + c✝ + z) ^ p)⁻¹ + e / ρ ^ p
  exact ⟨n, F, a, b, c, i.trans (by have := h.1; gcongr; /-> this : 0 ≤ e  ⊢ ρ ≤ ρ + c✝ -/ linarith)⟩

/-- The conditional form of the bound is enough. -/
theorem Est.step (h : Est p e z G Z) (hG : Past n G) (hZ : Past (n + q) Z') (h0 : ∀ d, 0 ≤ Z' d) (he : 0 ≤ e')
    (hs : ∀ d, ∀ ρ > 0, 𝔼 T ∈ (range q).powerset, ((ρ + Z' (put d n T)) ^ p)⁻¹ ≤ ((ρ + Z d) ^ p)⁻¹ + e' / ρ ^ p) :
    Est p (e + e') z G Z' := by
  classical
  refine ⟨add_nonneg h.1 he, h.2, fun d _ => h0 d, fun ρ hρ => ?_⟩
  --> ρ : ℝ;  hρ : 0 < ρ
  --> ⊢ ∃ n F, Past n F ∧ (∀ (d : Draw), 0 ≤ F d) ∧ (∀ (d : Draw), G d → ((ρ + Z' d) ^ p)⁻¹ ≤ F d) ∧ ∫ (d : Draw), F d ∂law ≤ ((ρ + z) ^ p)⁻¹ + (e + e') / ρ ^ p
  obtain ⟨k, F, a, b, c, i⟩ := h.moment ρ hρ
  --> k : ℕ;  F : Draw → ℝ;  a : Past k F;  b : ∀ (d : Draw), 0 ≤ F d
  --> c : ∀ (d : Draw), G d → ((ρ + Z d) ^ p)⁻¹ ≤ F d
  --> i : ∫ (d : Draw), F d ∂law ≤ ((ρ + z) ^ p)⁻¹ + e / ρ ^ p
  have hF : Past (n + q) fun d => if G d then ((ρ + Z' d) ^ p)⁻¹ else 0 := fun _ _ a => by
    --> x✝¹ x✝ : Draw;  a : Agree (n + q) x✝¹ x✝
    --> ⊢ (fun d => if G d then ((ρ + Z' d) ^ p)⁻¹ else 0) x✝¹ = (fun d => if G d then ((ρ + Z' d) ^ p)⁻¹ else 0) x✝
    simp only [hZ a, hG (a.mono le_self_add)]
  have h1 (d) : 0 ≤ if G d then ((ρ + Z' d) ^ p)⁻¹ else 0 := by have := h0 d; /-> this : 0 ≤ Z' d -/ positivity
  refine ⟨_, _, hF, h1, fun d g => by simp [g], ?_⟩
  --> ⊢ ∫ (d : Draw), if G d then ((ρ + Z' d) ^ p)⁻¹ else 0 ∂law ≤ ((ρ + z) ^ p)⁻¹ + (e + e') / ρ ^ p
  rw [hF.integral_put]
  --> ⊢ ∫ (d : Draw), 𝔼 T ∈ (range q).powerset, if G (put d n T) then ((ρ + Z' (put d n T)) ^ p)⁻¹ else 0 ∂law ≤ ((ρ + z) ^ p)⁻¹ + (e + e') / ρ ^ p
  refine (integral_mono_of_nonneg (.of_forall fun d => expect_nonneg fun _ _ => h1 _)
    (a.integrable.add (integrable_const (e' / ρ ^ p))) (.of_forall fun d => ?_)).trans ?_
  --> d : Draw
  --> ⊢ (fun d => 𝔼 i ∈ (range q).powerset, if G (put d n i) then ((ρ + Z' (put d n i)) ^ p)⁻¹ else 0) d ≤ (F + fun x => e' / ρ ^ p) d
  · by_cases g : G d <;> simp only [hG (agree_put d n _), g, Pi.add_apply, ↓reduceIte]
    --> g : G d  ⊢ 𝔼 i ∈ (range q).powerset, ((ρ + Z' (put d n i)) ^ p)⁻¹ ≤ F d + e' / ρ ^ p
    · linarith [hs d ρ hρ, c d g]
    --> g : ¬G d  ⊢ 𝔼 i ∈ (range q).powerset, 0 ≤ F d + e' / ρ ^ p
    · have := b d; rw [expect_const_zero]; positivity
  --> ⊢ ∫ (a : Draw), (F + fun x => e' / ρ ^ p) a ∂law ≤ ((ρ + z) ^ p)⁻¹ + (e + e') / ρ ^ p
  · rw [integral_add' a.integrable (integrable_const _), add_div]; /-> ⊢ ∫ (a : Draw), F a ∂law + ∫ (a : Draw), e' / ρ ^ p ∂law ≤ ((ρ + z) ^ p)⁻¹ + (e / ρ ^ p + e' / ρ ^ p) -/ simpa [← add_assoc] using i

theorem Adm.column (hA : Adm p q m) (hQ : IsQ D Q) (d : Draw) (n : ℕ) {a : ℝ} (ha : 0 ≤ a) (x : ℕ → ℕ → ℝ) (y : ℕ → ℝ) :
    𝔼 T ∈ (range q).powerset, ((1 + (a + ∑ α ∈ range q, Q (x α + sgn (put d n T) (n + α) • y))) ^ p)⁻¹ ≤
      ((1 + (a + ∑ α ∈ range q, Q (x α)) + m * Q y) ^ p)⁻¹ + slack q := by
  obtain hy | hy := (hQ.nonneg y).eq_or_lt'
  --> hy : Q y = 0
  · have e (u) : Q (u + y) - Q u = 0 := by simpa [hy] using hQ.cross u y
    simp [hQ.add_smul, hy, e, expect_const (powerset_nonempty _), slack, exp_nonneg]
  --> hy : 0 < Q y
  refine hA.neg_moment (add_nonneg ha (sum_nonneg fun _ _ => hQ.nonneg _)) hy (powerset_nonempty _) _
    (fun _ => add_nonneg ha (sum_nonneg fun _ _ => hQ.nonneg _)) fun t ht => ?_
  --> t : ℝ;  ht : 0 ≤ t
  --> ⊢ 𝔼 i ∈ (range q).powerset, rexp (-t * (a + ∑ α ∈ range q, Q (x α + sgn (put d n i) (n + α) • y))) ≤ rexp (-t * (a + ∑ i ∈ range q, Q (x i) + ↑q * Q y) + 2 * (a + ∑ i ∈ range q, Q (x i)) * Q y * t ^ 2)
  obtain ⟨b, hb⟩ : ∃ b : ℕ → ℝ, ∀ α, Q (x α + y) - Q (x α) - Q y = b α := ⟨_, fun _ => rfl⟩
  have e (d) : -t * (a + ∑ α ∈ range q, Q (x α + sgn d (n + α) • y)) =
      -t * (a + ∑ α ∈ range q, Q (x α) + q * Q y) + ∑ α ∈ range q, sgn d (n + α) * (b α * -t) := by
    simp only [hQ.add_smul, sgn_sq, hb, sum_add_distrib, ← mul_assoc, ← sum_mul]; simp; /-> ⊢ -(t * (a + (∑ x_1 ∈ range q, Q (x x_1) + ↑q * Q y + ∑ x ∈ range q, sgn d (n + x) * b x))) = -(t * (a + ∑ x_1 ∈ range q, Q (x x_1) + ↑q * Q y)) + -((∑ i ∈ range q, sgn d (n + i) * b i) * t) -/ ring
  simp only [e, exp_add, ← mul_expect]
  --> ⊢ rexp (-t * (a + ∑ α ∈ range q, Q (x α) + ↑q * Q y)) * 𝔼 i ∈ (range q).powerset, rexp (∑ α ∈ range q, sgn (put d n i) (n + α) * (b α * -t)) ≤ rexp (-t * (a + ∑ α ∈ range q, Q (x α) + ↑q * Q y)) * rexp (2 * (a + ∑ α ∈ range q, Q (x α)) * Q y * t ^ 2)
  gcongr
  --> ⊢ 𝔼 i ∈ (range q).powerset, rexp (∑ α ∈ range q, sgn (put d n i) (n + α) * (b α * -t)) ≤ rexp (2 * (a + ∑ α ∈ range q, Q (x α)) * Q y * t ^ 2)
  refine (expect_exp_le ..).trans (exp_le_exp.2 ((sum_le_sum (g := fun α => Q (x α) * (2 * Q y * t ^ 2)) fun α _ => ?_).trans ?_))
  --> α : ℕ;  x✝ : α ∈ range q  ⊢ (b α * -t) ^ 2 / 2 ≤ Q (x α) * (2 * Q y * t ^ 2)
  · linarith [mul_le_mul_of_nonneg_left (hb α ▸ hQ.cross (x α) y) (sq_nonneg t)]
  --> ⊢ ∑ i ∈ range q, Q (x i) * (2 * Q y * t ^ 2) ≤ 2 * (a + ∑ α ∈ range q, Q (x α)) * Q y * t ^ 2
  · rw [← sum_mul]; /-> ⊢ (∑ i ∈ range q, Q (x i)) * (2 * Q y * t ^ 2) ≤ 2 * (a + ∑ α ∈ range q, Q (x α)) * Q y * t ^ 2 -/ linarith [(by positivity : 0 ≤ a * Q y * t ^ 2)]

/-- A vector that is added with random signs to all `q` columns counts `m` times. -/
theorem Est.column {x : Draw → ℕ → ℕ → ℝ} {y : Draw → ℕ → ℝ} (hA : Adm p q m) (hQ : IsQ D Q) (hG : Past n G)
    (ha : Past n a) (hx : ∀ α < q, ∀ i < D, Past n (x · α i)) (hy : ∀ i < D, Past n (y · i)) (h0 : ∀ d, 0 ≤ a d)
    (h : Est p e z G fun d => a d + m * Q (y d) + ∑ α ∈ range q, Q (x d α)) :
    Est p (e + slack q) z G fun d => a d + ∑ α ∈ range q, Q (x d α + sgn d (n + α) • y d) := by
  have hx' {d d'} (c : Agree n d d') (s : ℝ) {α} (hα : α ∈ range q) : Q (x d α + s • y d) = Q (x d' α + s • y d') :=
    hQ.congr fun i hi => by simp only [Pi.add_apply, Pi.smul_apply, hx α (mem_range.1 hα) i hi c, hy i hi c]
  refine h.step (q := q) hG (fun d d' b => ?_) (fun d => add_nonneg (h0 d) (sum_nonneg fun _ _ => hQ.nonneg _))
    (exp_nonneg _) fun d ρ hρ => ?_
  --> d d' : Draw;  b : Agree (n + q) d d'  ⊢ … = a d' + ∑ α ∈ range q, Q (x d' α + sgn d' (n + α) • y d')
  · have c := b.mono le_self_add
    --> c : Agree n d d'
    refine congrArg₂ _ (ha c) (sum_congr rfl fun α hα => ?_)
    --> α : ℕ;  hα : α ∈ range q  ⊢ Q (x d α + sgn d (n + α) • y d) = Q (x d' α + sgn d' (n + α) • y d')
    rw [hx' c _ hα, b.sgn (Nat.add_lt_add_left (mem_range.1 hα) n)]
  --> d : Draw;  ρ : ℝ;  hρ : ρ > 0
  --> ⊢ 𝔼 T ∈ (range q).powerset, ((ρ + (a (put d n T) + ∑ α ∈ range q, Q (x (put d n T) α + sgn (put d n T) (n + α) • y (put d n T)))) ^ p)⁻¹ ≤ ((ρ + (a d + m * Q (y d) + ∑ α ∈ range q, Q (x d α))) ^ p)⁻¹ + slack ↑q / ρ ^ p
  · have h1 : IsQ D (Q · / ρ) :=
      ⟨fun v => div_nonneg (hQ.nonneg v) hρ.le, fun _ _ _ _ => by rw [hQ.quad]; ring, fun e => by rw [hQ.congr e]⟩
    have e (s : ℝ) : ((ρ + s) ^ p)⁻¹ = ((1 + s / ρ) ^ p)⁻¹ / ρ ^ p := by
      rw [inv_div_left, ← mul_pow]; /-> ⊢ ((ρ + s) ^ p)⁻¹ = ((ρ * (1 + s / ρ)) ^ p)⁻¹ -/ field_simp
    simp only [e, ← expect_div, ← add_div]
    --> ⊢ (𝔼 i ∈ (range q).powerset, ((1 + (a (put d n i) + ∑ α ∈ range q, Q (x (put d n i) α + sgn (put d n i) (n + α) • y (put d n i))) / ρ) ^ p)⁻¹) / ρ ^ p ≤ (((1 + … / ρ) ^ p)⁻¹ + slack ↑q) / ρ ^ p
    gcongr
    --> ⊢ 𝔼 i ∈ (range q).powerset, … ≤ … + slack ↑q
    simp only [add_div, sum_div]
    --> ⊢ 𝔼 i ∈ (range q).powerset, ((1 + (a (put d n i) / ρ + ∑ i_1 ∈ range q, Q (x (put d n i) i_1 + sgn (put d n i) (n + i_1) • y (put d n i)) / ρ)) ^ p)⁻¹ ≤ ((1 + (a d / ρ + m * Q (y d) / ρ + ∑ i ∈ range q, Q (x d i) / ρ)) ^ p)⁻¹ + slack ↑q
    refine le_trans (le_of_eq ?_) ((hA.column h1 d n (div_nonneg (h0 d) hρ.le) (x d) (y d)).trans_eq ?_)
    --> ⊢ … = 𝔼 T ∈ (range q).powerset, ((1 + (a d / ρ + ∑ α ∈ range q, Q (x d α + sgn (put d n T) (n + α) • y d) / ρ)) ^ p)⁻¹
    · refine expect_congr rfl fun T _ => ?_
      --> T : Finset ℕ;  x✝ : T ∈ (range q).powerset
      --> ⊢ ((1 + (a (put d n T) / ρ + ∑ i ∈ range q, Q (x (put d n T) i + sgn (put d n T) (n + i) • y (put d n T)) / ρ)) ^ p)⁻¹ = …
      have c := agree_put d n T
      --> c : Agree n (put d n T) d
      rw [ha c, sum_congr rfl fun α hα => by rw [hx' c _ hα]]
    --> ⊢ ((1 + (a d / ρ + ∑ α ∈ range q, Q (x d α) / ρ) + m * (Q (y d) / ρ)) ^ p)⁻¹ + slack ↑q = …
    · congr 3; /-> ⊢ … + m * (Q (y d) / ρ) = 1 + … -/ ring

/-- Scatters `J` vectors, with the `J * q` coins from `n` on. -/
theorem Est.mix {x y : Draw → ℕ → ℕ → ℝ} {J : ℕ} (hA : Adm p q m) (hQ : IsQ D Q) (hG : Past n G)
    (ha : Past n a) (hx : ∀ α < q, ∀ i < D, Past n (x · α i)) (hy : ∀ j < J, ∀ i < D, Past n (y · j i)) (h0 : ∀ d, 0 ≤ a d)
    (h : Est p e z G fun d => a d + m * ∑ j ∈ range J, Q (y d j) + ∑ α ∈ range q, Q (x d α)) :
    Est p (e + J * slack q) z G fun d =>
      a d + ∑ α ∈ range q, Q (x d α + ∑ j ∈ range J, sgn d (n + j * q + α) • y d j) := by
  induction J generalizing a with
  --> hy : ∀ j < 0, ∀ i < D, Past n fun x => y x j i
  --> h : Est p e z G fun d => a d + m * ∑ j ∈ range 0, Q (y d j) + ∑ α ∈ range q, Q (x d α)
  --> ⊢ Est p (e + ↑0 * slack ↑q) z G fun d => a d + ∑ α ∈ range q, Q (x d α + ∑ j ∈ range 0, sgn d (n + j * q + α) • y d j)
  | zero => simpa using h
  | succ J ih =>
    --> ih : ∀ {a : Draw → ℝ}, Past n a → (∀ j < J, ∀ i < D, Past n fun x => y x j i) → (∀ (d : Draw), 0 ≤ a d) → (Est p e z G fun d => a d + m * ∑ j ∈ range J, Q (y d j) + ∑ α ∈ range q, Q (x d α)) → Est p (e + ↑J * slack ↑q) z G fun d => a d + ∑ α ∈ range q, Q (x d α + ∑ j ∈ range J, sgn d (n + j * q + α) • y d j)
    --> hy : ∀ j < J + 1, ∀ i < D, Past n fun x => y x j i
    --> h : Est p e z G fun d => a d + m * ∑ j ∈ range (J + 1), Q (y d j) + ∑ α ∈ range q, Q (x d α)
    --> ⊢ Est p (e + ↑(J + 1) * slack ↑q) z G fun d => a d + ∑ α ∈ range q, Q (x d α + ∑ j ∈ range (J + 1), sgn d (n + j * q + α) • y d j)
    obtain ⟨hy, hJ⟩ := Nat.forall_lt_succ_right.1 hy
    --> hy : ∀ m < J, ∀ i < D, Past n fun x => y x m i;  hJ : ∀ i < D, Past n fun x => y x J i
    simp only [sum_range_succ, Nat.cast_succ, add_one_mul, ← add_assoc] at h ⊢
    --> h : Est p e z G fun d => a d + m * (∑ j ∈ range J, Q (y d j) + Q (y d J)) + ∑ α ∈ range q, Q (x d α)
    --> ⊢ Est p (e + ↑J * slack ↑q + slack ↑q) z G fun d => a d + ∑ x_1 ∈ range q, Q (x d x_1 + ∑ j ∈ range J, sgn d (n + j * q + x_1) • y d j + sgn d (n + J * q + x_1) • y d J)
    refine .column hA hQ (hG.mono le_self_add) (ha.mono le_self_add) (fun α hα i hi d d' b => ?_)
      (fun i hi => (hJ i hi).mono le_self_add) h0 (ih (fun d d' b => ?_) hy
        (fun d => add_nonneg (h0 d) (mul_nonneg hA.nonneg (hQ.nonneg _))) (h.mono le_rfl fun d g => ⟨g, by linarith⟩))
    --> α : ℕ;  hα : α < q;  i : ℕ;  hi : i < D;  d d' : Draw;  b : Agree (n + J * q) d d'
    --> ⊢ (fun x_1 => (x x_1 α + ∑ j ∈ range J, sgn x_1 (n + j * q + α) • y x_1 j) i) d = (fun x_1 => (x x_1 α + ∑ j ∈ range J, sgn x_1 (n + j * q + α) • y x_1 j) i) d'
    · have c := b.mono le_self_add
      --> c : Agree n d d'
      simp only [Pi.add_apply, Finset.sum_apply, Pi.smul_apply]
      --> ⊢ x d α i + ∑ x ∈ range J, sgn d (n + x * q + α) • y d x i = x d' α i + ∑ x ∈ range J, sgn d' (n + x * q + α) • y d' x i
      refine congrArg₂ _ (hx α hα i hi c) (sum_congr rfl fun j hj => ?_)
      --> j : ℕ;  hj : j ∈ range J  ⊢ sgn d (n + j * q + α) • y d j i = sgn d' (n + j * q + α) • y d' j i
      rw [mem_range] at hj
      --> hj : j < J
      exact congrArg₂ _ (b.sgn (by nlinarith)) (hy j hj i hi c)
    --> d d' : Draw;  b : Agree n d d'  ⊢ a d + m * Q (y d J) = a d' + m * Q (y d' J)
    · simp only [ha b, hQ.congr fun i hi => hJ i hi b]

/-- The mean of `R` independent estimates is `K` times too small with probability at most 10⁻⁹. -/
def Sure (p R : ℕ) (e K : ℝ) : Prop :=
  0 < K ∧ ∃ ρ > 0, ((ρ + 1) ^ p * (((ρ + K) ^ p)⁻¹ + e / ρ ^ p)) ^ R ≤ 1 / 10 ^ 9

theorem markov_part {F : Draw → ℝ} (h : Past n F) (h0 : ∀ d, 0 ≤ F d) (R : ℕ) :
    law.real {d | 1 ≤ ∏ r ∈ range R, F (part d r)} ≤ (∫ d, F d ∂law) ^ R := …  -- left out, as it's much like another proof

theorem Est.le {R : ℕ} {K τ : ℝ} {P : Draw → Prop} (h : Est p e z G Z) (hS : Sure p R e K)
    (hP : 1 / 10 ^ 9 < law.real {d | P d})
    (hτ : ∀ d, P d → (∀ r < R, G (part d r)) ∧ ∑ r ∈ range R, Z (part d r) ≤ R * τ) : z ≤ K * τ := by
  obtain ⟨hK, ρ, hρ, hS⟩ := hS
  --> hK : 0 < K;  ρ : ℝ;  hρ : ρ > 0;  hS : ((ρ + 1) ^ p * (((ρ + K) ^ p)⁻¹ + e / ρ ^ p)) ^ R ≤ 1 / 10 ^ 9
  have hR : (0 : ℝ) < R := Nat.cast_pos.2 (Nat.pos_of_ne_zero (by rintro rfl; /-> hτ : ∀ (d : Draw), P d → (∀ r < 0, G (part d r)) ∧ ∑ r ∈ range 0, Z (part d r) ≤ ↑0 * τ;  hS : ((ρ + 1) ^ p * (((ρ + K) ^ p)⁻¹ + e / ρ ^ p)) ^ 0 ≤ 1 / 10 ^ 9  ⊢ False -/ norm_num at hS))
  have hZ (d) (hd : P d) (r) (hr : r ∈ range R) := h.3 _ ((hτ d hd).1 r (mem_range.1 hr))
  --> hZ : ∀ (d : Draw), P d → ∀ r ∈ range R, 0 ≤ Z (part d r)
  have h0 : 0 ≤ τ := by
    obtain ⟨d, hd⟩ := nonempty_of_measureReal_ne_zero (lt_trans (by norm_num) hP).ne'
    --> d : Draw;  hd : d ∈ {d | P d}
    exact nonneg_of_mul_nonneg_right ((sum_nonneg (hZ d hd)).trans (hτ d hd).2) hR
  obtain ⟨t, rfl⟩ : ∃ t, z = K * t := ⟨z / K, by field_simp⟩
  --> ⊢ K * t ≤ K * τ
  gcongr
  --> ⊢ t ≤ τ
  by_contra! ht
  --> ht : τ < t  ⊢ False
  have h1 := h0.trans_lt ht
  --> h1 : 0 < t
  obtain ⟨n, F, a, b, c, i⟩ := h.moment (ρ * t) (by positivity)
  --> n : ℕ;  F : Draw → ℝ;  a : Past n F;  b : ∀ (d : Draw), 0 ≤ F d
  --> c : ∀ (d : Draw), G d → ((ρ * t + Z d) ^ p)⁻¹ ≤ F d
  --> i : ∫ (d : Draw), F d ∂law ≤ ((ρ * t + K * t) ^ p)⁻¹ + e / (ρ * t) ^ p
  have b' (d) : 0 ≤ ((ρ + 1) * t) ^ p * F d := by have := b d; positivity
  refine hP.not_ge ((measureReal_mono fun d hd => ?_).trans
    ((markov_part (n := n) (fun _ _ s => congrArg _ (a s)) b' R).trans (le_trans ?_ hS)))
  --> d : Draw;  hd : d ∈ {d | P d}  ⊢ d ∈ {d | 1 ≤ ∏ r ∈ range R, ((ρ + 1) * t) ^ p * F (part d r)}
  · refine le_trans ?_ (prod_le_prod (f := fun r => exp (1 - (ρ * t + Z (part d r)) / ((ρ + 1) * t)) ^ p)
      (fun _ _ => by positivity) fun r hr => ?_)
    --> ⊢ 1 ≤ ∏ i ∈ range R, rexp (1 - (ρ * t + Z (part d i)) / ((ρ + 1) * t)) ^ p
    · rw [prod_pow, ← exp_sum]
      --> ⊢ 1 ≤ rexp (∑ x ∈ range R, (1 - (ρ * t + Z (part d x)) / ((ρ + 1) * t))) ^ p
      refine one_le_pow₀ (one_le_exp ?_)
      --> ⊢ 0 ≤ ∑ x ∈ range R, (1 - (ρ * t + Z (part d x)) / ((ρ + 1) * t))
      simp only [sum_sub_distrib, ← sum_div, sum_add_distrib, sum_const, card_range, nsmul_eq_mul, sub_nonneg]
      --> ⊢ (↑R * (ρ * t) + ∑ x ∈ range R, Z (part d x)) / ((ρ + 1) * t) ≤ ↑R * 1
      rw [div_le_iff₀ (by positivity)]
      --> ⊢ ↑R * (ρ * t) + ∑ x ∈ range R, Z (part d x) ≤ ↑R * 1 * ((ρ + 1) * t)
      nlinarith [(hτ d hd).2]
    --> r : ℕ;  hr : r ∈ range R
    --> ⊢ rexp (1 - (ρ * t + Z (part d r)) / ((ρ + 1) * t)) ^ p ≤ ((ρ + 1) * t) ^ p * F (part d r)
    · have := hZ d hd r hr
      --> this : 0 ≤ Z (part d r)
      grw [← c _ ((hτ d hd).1 r (mem_range.1 hr))]
      --> ⊢ rexp (1 - (ρ * t + Z (part d r)) / ((ρ + 1) * t)) ^ p ≤ ((ρ + 1) * t) ^ p * ((ρ * t + Z (part d r)) ^ p)⁻¹
      rw [← div_eq_mul_inv, ← div_pow, ← neg_sub, exp_neg, ← inv_div _ ((ρ + 1) * t)]
      --> ⊢ (rexp ((ρ * t + Z (part d r)) / ((ρ + 1) * t) - 1))⁻¹ ^ p ≤ ((ρ * t + Z (part d r)) / ((ρ + 1) * t))⁻¹ ^ p
      gcongr
      --> ⊢ (ρ * t + Z (part d r)) / ((ρ + 1) * t) ≤ rexp ((ρ * t + Z (part d r)) / ((ρ + 1) * t) - 1)
      exact le_trans (by simp) (add_one_le_exp _)
  --> ⊢ (∫ (d : Draw), ((ρ + 1) * t) ^ p * F d ∂law) ^ R ≤ ((ρ + 1) ^ p * (((ρ + K) ^ p)⁻¹ + e / ρ ^ p)) ^ R
  · gcongr
    --> ⊢ 0 ≤ ∫ (d : Draw), ((ρ + 1) * t) ^ p * F d ∂law
    · exact integral_nonneg b'
    --> ⊢ ∫ (d : Draw), ((ρ + 1) * t) ^ p * F d ∂law ≤ (ρ + 1) ^ p * (((ρ + K) ^ p)⁻¹ + e / ρ ^ p)
    · grw [integral_const_mul, i]
      --> ⊢ ((ρ + 1) * t) ^ p * (((ρ * t + K * t) ^ p)⁻¹ + e / (ρ * t) ^ p) ≤ (ρ + 1) ^ p * (((ρ + K) ^ p)⁻¹ + e / ρ ^ p)
      simp only [← add_mul, mul_pow]
      --> ⊢ (ρ + 1) ^ p * t ^ p * (((ρ + K) ^ p * t ^ p)⁻¹ + e / (ρ ^ p * t ^ p)) ≤ …
      exact le_of_eq (by field_simp)

end Prob
end

section -- Prob.Sketch
/-! Upper bounds on the Gram matrices of a matrix product state from a rounded random sketch.
The results are `Sweep.Run.form_le` and `Sweep.Run.gram_le`. -/

namespace Prob
open Finset Chance

theorem sum_range_mul {A : Type*} [AddCommMonoid A] (f : ℕ → A) (l q : ℕ) :
    ∑ j ∈ range (l * q), f j = ∑ m ∈ range l, ∑ β ∈ range q, f (m * q + β) := by
  induction l with
  | zero => simp
  | succ l ih => rw [add_one_mul, sum_range_add, ih, sum_range_succ]

/-- A matrix product state with levels `m = 0, 1, 2, …` at each site, and the way it is sketched. -/
structure Sweep where
  /-- Site `k` leads from a bond of dimension `D k` to one of dimension `D (k + 1)`. -/
  D : ℕ → ℕ
  B : (k m new old : ℕ) → ℝ
  /-- The number of columns. -/
  q : ℕ
  Y₀ : (α i : ℕ) → ℝ
  /-- The computed sketch. -/
  Y : Draw → (k α i : ℕ) → ℝ
  /-- The highest level that is sketched. -/
  top : ℕ → ℕ
  /-- The first coin of site `k`. -/
  first : ℕ → ℕ
  /-- The factor of the excited levels, a little above `1 / √q`. -/
  c : ℝ
  /-- The inflation that pays for rounding, a little above `1`. -/
  γ : ℕ → ℝ
  /-- The size of the noise that site `k` adds to row `i`. -/
  ν : (k i : ℕ) → ℝ
  /-- The noise is shared between rounding errors, omitted levels, and a bound on the norms of the later sites. -/
  (round tail spare : ℕ → ℝ)

namespace Sweep
variable (S : Sweep)

def app (k m : ℕ) (v : ℕ → ℝ) (i : ℕ) : ℝ := ∑ j ∈ range (S.D k), S.B k m i j * v j

/-- The number of vectors that site `k` scatters. -/
def count (k : ℕ) : ℕ := S.top k * S.q + S.D (k + 1)

noncomputable def ξ (d : Draw) (k j α : ℕ) : ℝ := sgn d (S.first k + j * S.q + α)

/-- `Y d (k + 1) α i` should be close to `γ k` times this. -/
noncomputable def next (d : Draw) (k α i : ℕ) : ℝ :=
  S.app k 0 (S.Y d k α) i
    + S.c * ∑ m ∈ range (S.top k), ∑ β ∈ range S.q, S.ξ d k (m * S.q + β) α * S.app k (m + 1) (S.Y d k β) i
    + S.ξ d k (S.top k * S.q + i) α * S.ν k i

/-- The levels above `top k` are small in units of the noise. -/
def Cut (d : Draw) (k : ℕ) : Prop :=
  ∀ β < S.q, ∀ N, ∑ m ∈ range N, size (S.D (k + 1)) (S.ν k) (S.app k (S.top k + 1 + m) (S.Y d k β)) ≤ S.tail k

/-- So is the rounding error. -/
def Good (d : Draw) (k : ℕ) : Prop :=
  ∑ α ∈ range S.q, size (S.D (k + 1)) (S.ν k) (S.Y d (k + 1) α - S.γ k • S.next d k α) ≤ S.round k * (S.γ k ^ 2 - 1)
    ∧ S.Cut d k

/-- The conditions on site `k` that hold for every draw. -/
structure Site (m K : ℝ) (k : ℕ) : Prop where
  c_ge : 1 ≤ m * S.c ^ 2
  γ_gt : 1 < S.γ k
  ν_ne : ∀ i < S.D (k + 1), S.ν k i ≠ 0
  round_nonneg : 0 ≤ S.round k
  spare_nonneg : 0 ≤ S.spare k
  budget : K * S.round k + S.q * S.tail k + S.spare k ≤ m
  coins : S.first k + S.count k * S.q ≤ S.first (k + 1)
  past : ∀ α < S.q, ∀ i < S.D (k + 1), Past (S.first (k + 1)) (S.Y · (k + 1) α i)

def Starts : Prop := ∀ d, ∀ α < S.q, ∀ i < S.D 0, S.Y d 0 α i = S.Y₀ α i

/-- The invariant.  `E` is the unknown effect of all rounding errors on `Q`; the noise has added `K * E` to `z`. -/
def Over (p : ℕ) (K : ℝ) (k : ℕ) (Q : (ℕ → ℝ) → ℝ) (z : ℝ) : Prop :=
  ∃ E, 0 ≤ E ∧ Est p (∑ j ∈ range k, S.count j * slack S.q) (z + K * E) (fun d => ∀ j < k, S.Good d j)
    fun d => E + ∑ α ∈ range S.q, Q (S.Y d k α)

variable {S} {p R M k : ℕ} {m K z τ : ℝ} {Q Q' : (ℕ → ℝ) → ℝ} {P : Draw → Prop}

theorem app_congr {u v : ℕ → ℝ} (h : ∀ i < S.D k, u i = v i) (m) : S.app k m u = S.app k m v :=
  funext fun _ => sum_congr rfl fun j hj => by rw [h j (mem_range.1 hj)]

theorem Starts.past (h0 : S.Starts) (h : ∀ j < k, S.Site m K j) :
    (∀ α < S.q, ∀ i < S.D k, Past (S.first k) (S.Y · k α i)) ∧ Past (S.first k) fun d => ∀ j < k, S.Good d j := by
  induction k with
  --> h : ∀ j < 0, S.Site m K j
  --> ⊢ (∀ α < S.q, ∀ i < S.D 0, Past (S.first 0) fun x => S.Y x 0 α i) ∧ Past (S.first 0) fun d => ∀ j < 0, S.Good d j
  | zero => exact ⟨fun α a i b _ _ _ => by simp only [h0 _ α a i b], fun _ _ _ => by simp⟩
  | succ k ih =>
    --> ih : (∀ j < k, S.Site m K j) → (∀ α < S.q, ∀ i < S.D k, Past (S.first k) fun x => S.Y x k α i) ∧ Past (S.first k) fun d => ∀ j < k, S.Good d j
    --> h : ∀ j < k + 1, S.Site m K j
    --> ⊢ (∀ α < S.q, ∀ i < S.D (k + 1), Past (S.first (k + 1)) fun x => S.Y x (k + 1) α i) ∧ Past (S.first (k + 1)) fun d => ∀ j < k + 1, S.Good d j
    obtain ⟨h, s⟩ := Nat.forall_lt_succ_right.1 h
    --> h : ∀ m_1 < k, S.Site m K m_1;  s : S.Site m K k
    refine ⟨s.past, fun d d' a => ?_⟩
    --> d d' : Draw;  a : Agree (S.first (k + 1)) d d'
    --> ⊢ (fun d => ∀ j < k + 1, S.Good d j) d = (fun d => ∀ j < k + 1, S.Good d j) d'
    have b := a.mono s.coins
    --> b : Agree (S.first k + S.count k * S.q) d d'
    have c := b.mono le_self_add
    --> c : Agree (S.first k) d d'
    have e (β) (hβ : β < S.q) : ∀ m, S.app k m (S.Y d k β) = S.app k m (S.Y d' k β) :=
      app_congr fun i hi => (ih h).1 β hβ i hi c
    simp only [Nat.forall_lt_succ_right, Good]
    refine congrArg₂ _ ((ih h).2 c) (congrArg₂ _ ?_ ?_)
    --> ⊢ (∑ α ∈ range S.q, size (S.D (k + 1)) (S.ν k) (S.Y d (k + 1) α - S.γ k • S.next d k α) ≤ S.round k * (S.γ k ^ 2 - 1)) = (∑ α ∈ range S.q, size (S.D (k + 1)) (S.ν k) (S.Y d' (k + 1) α - S.γ k • S.next d' k α) ≤ S.round k * (S.γ k ^ 2 - 1))
    · refine congrArg (· ≤ (_ : ℝ)) (sum_congr rfl fun α hα => sum_congr rfl fun i hi => ?_)
      --> α : ℕ;  hα : α ∈ range S.q;  i : ℕ;  hi : i ∈ range (S.D (k + 1))
      --> ⊢ (… i / S.ν k i) ^ 2 = (… i / S.ν k i) ^ 2
      rw [mem_range] at hα hi
      --> hα : α < S.q;  hi : i < S.D (k + 1)
      have f (j) (hj : j < S.top k * S.q + S.D (k + 1)) : S.ξ d k j α = S.ξ d' k j α := b.sgn (by unfold count; /-> j : ℕ;  hj : j < S.top k * S.q + S.D (k + 1)  ⊢ S.first k + j * S.q + α < S.first k + (S.top k * S.q + S.D (k + 1)) * S.q -/ nlinarith)
      simp only [Pi.sub_apply, Pi.smul_apply, s.past α hα i hi a, next, e α hα, f _ (Nat.add_lt_add_left hi _)]
      rw [sum_congr rfl fun m hm => sum_congr rfl fun β hβ => by
        --> ih : (∀ j < k, S.Site m✝ K j) → …;  h✝ : ∀ j < k + 1, S.Site m✝ K j;  h : ∀ m < k, S.Site m✝ K m
        --> s : S.Site m✝ K k;  m : ℕ;  hm : m ∈ range (S.top k);  β : ℕ;  hβ : β ∈ range S.q
        --> ⊢ S.ξ d k (m * S.q + β) α * S.app k (m + 1) (S.Y d k β) i = ?m.251 m β
        rw [e β (mem_range.1 hβ), f _ (by rw [mem_range] at hm hβ; /-> hm : m < S.top k;  hβ : β < S.q  ⊢ m * S.q + β < S.top k * S.q + S.D (k + 1) -/ nlinarith)]]
    --> ⊢ S.Cut d k = S.Cut d' k
    · simp +contextual only [Cut, e]

theorem Starts.over (h0 : S.Starts) (hQ : IsQ (S.D 0) Q) : S.Over p K 0 Q (∑ α ∈ range S.q, Q (S.Y₀ α)) := by
  refine ⟨0, le_rfl, ?_⟩
  --> ⊢ Est p (∑ j ∈ range 0, ↑(S.count j) * slack ↑S.q) (∑ α ∈ range S.q, Q (S.Y₀ α) + K * 0) (fun d => ∀ j < 0, S.Good d j) fun d => 0 + ∑ α ∈ range S.q, Q (S.Y d 0 α)
  simp only [mul_zero, add_zero, zero_add]
  --> ⊢ Est p … (∑ α ∈ range S.q, Q (S.Y₀ α)) (fun d => ∀ j < 0, S.Good d j) fun d => ∑ α ∈ range S.q, Q (S.Y d 0 α)
  exact (Est.const (sum_nonneg fun _ _ => hQ.nonneg _)).mono le_rfl fun d g =>
    ⟨g, sum_le_sum fun α hα => (hQ.congr (h0 d α (mem_range.1 hα))).ge⟩

theorem Over.succ (h : S.Over p K k Q' z) (hA : Adm p S.q m) (hK : 0 < K) (h0 : S.Starts) (hs : ∀ j < k + 1, S.Site m K j)
    (hQ : IsQ (S.D (k + 1)) Q) (hle : ∀ v, Q' v ≤ ∑' m, Q (S.app k m v)) :
    S.Over p K (k + 1) Q (z + S.spare k * noise (S.D (k + 1)) (S.ν k) Q) := by
  obtain ⟨E, hE, h⟩ := h
  --> E : ℝ;  hE : 0 ≤ E
  --> h : Est p (∑ j ∈ range k, ↑(S.count j) * slack ↑S.q) (z + K * E) (fun d => ∀ j < k, S.Good d j) fun d => E + ∑ α ∈ range S.q, Q' (S.Y d k α)
  obtain ⟨hs, s⟩ := Nat.forall_lt_succ_right.1 hs
  --> hs : ∀ m_1 < k, S.Site m K m_1;  s : S.Site m K k
  obtain ⟨pY, pG⟩ := h0.past hs
  --> pY : ∀ α < S.q, ∀ i < S.D k, Past (S.first k) fun x => S.Y x k α i
  --> pG : Past (S.first k) fun d => ∀ j < k, S.Good d j
  have pA {d d'} (a : Agree (S.first k) d d') {β} (hβ : β < S.q) := app_congr fun i hi => pY β hβ i hi a
  --> pA : ∀ {d d' : Draw}, Agree (S.first k) d d' → ∀ {β : ℕ}, β < S.q → ∀ (m : ℕ), (S.app k m fun i => (fun x => S.Y x k β i) d) = S.app k m fun i => (fun x => S.Y x k β i) d'
  have hq : 0 < S.q := Nat.cast_pos.1 hA.pos
  have hN := hQ.noise_nonneg (S.D (k + 1)) (S.ν k)
  --> hN : 0 ≤ noise (S.D (k + 1)) (S.ν k) Q
  have hν := hQ.le_noise s.ν_ne
  --> hν : ∀ (v : ℕ → ℝ), Q v ≤ size (S.D (k + 1)) (S.ν k) v * noise (S.D (k + 1)) (S.ν k) Q
  have hr := s.round_nonneg
  --> hr : 0 ≤ S.round k
  have hp := s.spare_nonneg
  --> hp : 0 ≤ S.spare k
  generalize eN : noise (S.D (k + 1)) (S.ν k) Q = N at hN hν ⊢
  --> N : ℝ;  eN : noise (S.D (k + 1)) (S.ν k) Q = N;  hN : 0 ≤ N
  --> hν : ∀ (v : ℕ → ℝ), Q v ≤ size (S.D (k + 1)) (S.ν k) v * N
  --> ⊢ S.Over p K (k + 1) Q (z + S.spare k * N)
  let y (d j) : ℕ → ℝ := if j < S.top k * S.q then S.c • S.app k (j / S.q + 1) (S.Y d k (j % S.q))
    else Pi.single (j - S.top k * S.q) (S.ν k (j - S.top k * S.q))
  have hy (d) (f : ℕ → (ℕ → ℝ) → ℝ) : ∑ j ∈ range (S.count k), f j (y d j) =
      ∑ m ∈ range (S.top k), ∑ β ∈ range S.q, f (m * S.q + β) (S.c • S.app k (m + 1) (S.Y d k β))
        + ∑ i ∈ range (S.D (k + 1)), f (S.top k * S.q + i) (Pi.single i (S.ν k i)) := by
    rw [count, sum_range_add, sum_range_mul]
    --> ⊢ ∑ m ∈ range (S.top k), ∑ β ∈ range S.q, f (m * S.q + β) (y d (m * S.q + β)) + ∑ x ∈ range (S.D (k + 1)), f (S.top k * S.q + x) (y d (S.top k * S.q + x)) = …
    refine congrArg₂ _ (sum_congr rfl fun m hm => sum_congr rfl fun β hβ => ?_) (by simp [y])
    --> hA : Adm p (↑S.q) m✝;  hs✝ : ∀ j < k + 1, S.Site m✝ K j;  hs : ∀ m < k, S.Site m✝ K m
    --> s : S.Site m✝ K k;  m : ℕ;  hm : m ∈ range (S.top k);  β : ℕ;  hβ : β ∈ range S.q
    --> ⊢ f (m * S.q + β) (y d (m * S.q + β)) = f (m * S.q + β) (S.c • S.app k (m + 1) (S.Y d k β))
    rw [mem_range] at hm hβ
    --> hm : m < S.top k;  hβ : β < S.q
    simp only [y, if_pos (by nlinarith : m * S.q + β < S.top k * S.q), Nat.mul_add_mod_of_lt hβ]
    --> ⊢ f (m * S.q + β) (S.c • S.app k ((m * S.q + β) / S.q + 1) (S.Y d k β)) = …
    rw [Nat.div_eq_of_lt_le (k := m) le_self_add (by linarith)]
  refine ⟨E + S.round k * N, by positivity, ?_⟩
  --> ⊢ Est p (∑ j ∈ range (k + 1), ↑(S.count j) * slack ↑S.q) (z + S.spare k * N + K * (E + S.round k * N)) (fun d => ∀ j < k + 1, S.Good d j) fun d => E + S.round k * N + ∑ α ∈ range S.q, Q (S.Y d (k + 1) α)
  rw [show z + S.spare k * N + K * (E + S.round k * N) = (K * S.round k + S.spare k) * N + (z + K * E) by ring, sum_range_succ]
  --> ⊢ Est p (∑ x ∈ range k, ↑(S.count x) * slack ↑S.q + ↑(S.count k) * slack ↑S.q) ((K * S.round k + S.spare k) * N + (z + K * E)) (fun d => ∀ j < k + 1, S.Good d j) …
  refine (Est.mix (G := fun d => (∀ j < k, S.Good d j) ∧ S.Cut d k) (a := fun _ => E)
    (x := fun d α => S.app k 0 (S.Y d k α)) (y := y) (J := S.count k) (n := S.first k) hA hQ
    (fun _ _ a => by simp +contextual only [pG a, Cut, pA a])
    (fun _ _ _ => rfl) (fun α hα _ _ _ _ a => by simp only [pA a hα])
    (fun j _ _ _ _ _ a => by simp only [y, pA a (Nat.mod_lt j hq)]) (fun _ => hE)
    ((h.const_add (by positivity)).mono le_rfl fun d g => ⟨g.1, ?_⟩)).mono le_rfl fun d g => ?_
  --> d : Draw;  g : (∀ j < k, S.Good d j) ∧ S.Cut d k
  --> ⊢ (K * S.round k + S.spare k) * N + (E + ∑ α ∈ range S.q, Q' (S.Y d k α)) ≤ E + m * ∑ j ∈ range (S.count k), Q (y d j) + ∑ α ∈ range S.q, Q (S.app k 0 (S.Y d k α))
  · have (β) (hβ : β ∈ range S.q) : Q' (S.Y d k β) ≤
        ∑ m ∈ range (S.top k + 1), Q (S.app k m (S.Y d k β)) + S.tail k * N := by
      refine (hle _).trans (Real.tsum_le_of_sum_range_le (fun _ => hQ.nonneg _) fun n => ?_)
      --> n : ℕ
      --> ⊢ ∑ i ∈ range n, Q (S.app k i (S.Y d k β)) ≤ ∑ m ∈ range (S.top k + 1), Q (S.app k m (S.Y d k β)) + S.tail k * N
      refine (sum_mono_set_of_nonneg (fun _ => hQ.nonneg _) (range_mono (Nat.le_add_left n (S.top k + 1)))).trans ?_
      --> ⊢ (fun s => ∑ x ∈ s, Q (S.app k x (S.Y d k β))) (range (S.top k + 1 + n)) ≤ …
      grw [← g.2 β (mem_range.1 hβ) n, sum_mul, ← hν, ← sum_range_add]
    grw [sum_le_sum this, hy d fun _ => Q, ← noise, eN]
    --> ⊢ (K * S.round k + S.spare k) * N + (E + ∑ i ∈ range S.q, (∑ m ∈ range (S.top k + 1), Q (S.app k m (S.Y d k i)) + S.tail k * N)) ≤ E + m * (∑ m ∈ range (S.top k), ∑ β ∈ range S.q, Q (S.c • S.app k (m + 1) (S.Y d k β)) + N) + …
    simp only [sum_range_succ', sum_add_distrib, hQ.smul, ← mul_sum, sum_const, card_range, nsmul_eq_mul]
    --> ⊢ (K * S.round k + S.spare k) * N + (E + (∑ x ∈ range S.q, ∑ k_1 ∈ range (S.top k), Q (S.app k (k_1 + 1) (S.Y d k x)) + ∑ x ∈ range S.q, Q (S.app k 0 (S.Y d k x)) + S.tail k * (↑S.q * N))) ≤ E + m * (S.c ^ 2 * ∑ i ∈ range (S.top k), ∑ i_1 ∈ range S.q, Q (S.app k (i + 1) (S.Y d k i_1)) + N) + ∑ x ∈ range S.q, Q (S.app k 0 (S.Y d k x))
    rw [sum_comm]
    --> ⊢ (K * S.round k + S.spare k) * N + (E + (∑ y ∈ range (S.top k), ∑ x ∈ range S.q, Q (S.app k (y + 1) (S.Y d k x)) + … + S.tail k * (↑S.q * N))) ≤ …
    linarith [mul_le_mul_of_nonneg_right s.budget hN, mul_le_mul_of_nonneg_right s.c_ge
      (sum_nonneg (s := range (S.top k)) fun m _ => sum_nonneg (s := range S.q) fun β _ => hQ.nonneg (S.app k (m + 1) (S.Y d k β)))]
  --> d : Draw;  g : ∀ j < k + 1, S.Good d j
  --> ⊢ ((∀ j < k, S.Good d j) ∧ S.Cut d k) ∧ E + ∑ α ∈ range S.q, Q (S.app k 0 (S.Y d k α) + ∑ j ∈ range (S.count k), sgn d (S.first k + j * S.q + α) • y d j) ≤ …
  · obtain ⟨g, r, c⟩ := Nat.forall_lt_succ_right.1 g
    --> g : ∀ m < k, S.Good d m
    --> r : ∑ α ∈ range S.q, size (S.D (k + 1)) (S.ν k) (S.Y d (k + 1) α - S.γ k • S.next d k α) ≤ S.round k * (S.γ k ^ 2 - 1)
    --> c : S.Cut d k
    have hγ : 0 < S.γ k ^ 2 - 1 := by nlinarith [s.γ_gt]
    refine ⟨⟨g, c⟩, ?_⟩
    --> ⊢ E + ∑ α ∈ range S.q, Q (S.app k 0 (S.Y d k α) + ∑ j ∈ range (S.count k), sgn d (S.first k + j * S.q + α) • y d j) ≤ E + S.round k * N + ∑ α ∈ range S.q, Q (S.Y d (k + 1) α)
    grw [← (div_le_iff₀ hγ).2 r, add_assoc, sum_div, sum_mul, ← sum_add_distrib]
    --> ⊢ … ≤ E + ∑ x ∈ range S.q, (size (S.D (k + 1)) (S.ν k) (S.Y d (k + 1) x - S.γ k • S.next d k x) / (S.γ k ^ 2 - 1) * N + Q (S.Y d (k + 1) x))
    gcongr with α
    --> α : ℕ;  a✝ : α ∈ range S.q
    --> ⊢ … ≤ size (S.D (k + 1)) (S.ν k) (S.Y d (k + 1) α - S.γ k • S.next d k α) / (S.γ k ^ 2 - 1) * N + Q (S.Y d (k + 1) α)
    grw [div_mul_eq_mul_div, ← hν, add_comm (_ / _), ← hQ.le_add s.γ_gt]
    --> ⊢ … ≤ Q (S.next d k α)
    refine (hQ.congr fun i hi => ?_).le
    --> i : ℕ;  hi : i < S.D (k + 1)
    --> ⊢ (S.app k 0 (S.Y d k α) + ∑ j ∈ range (S.count k), sgn d (S.first k + j * S.q + α) • y d j) i = S.next d k α i
    simp only [Pi.add_apply, Finset.sum_apply, Pi.smul_apply, smul_eq_mul, next, add_assoc (S.app ..)]
    --> ⊢ S.app k 0 (S.Y d k α) i + ∑ x ∈ range (S.count k), sgn d (S.first k + x * S.q + α) * y d x i = S.app k 0 (S.Y d k α) i + (S.c * ∑ m ∈ range (S.top k), ∑ β ∈ range S.q, S.ξ d k (m * S.q + β) α * S.app k (m + 1) (S.Y d k β) i + S.ξ d k (S.top k * S.q + i) α * S.ν k i)
    refine congrArg _ ((hy d fun j v => S.ξ d k j α * v i).trans ?_)
    --> ⊢ ∑ m ∈ range (S.top k), ∑ β ∈ range S.q, S.ξ d k (m * S.q + β) α * (S.c • S.app k (m + 1) (S.Y d k β)) i + ∑ i_1 ∈ range (S.D (k + 1)), S.ξ d k (S.top k * S.q + i_1) α * Pi.single i_1 (S.ν k i_1) i = … + …
    simp [Pi.single_apply, hi, mul_sum, mul_left_comm]

variable (S) in
/-- `R` sweeps over `M` sites, the `r`-th with the draw `part d r`.  `P` is `Passes`, and `K` is the factor that is lost. -/
structure Run (p R M : ℕ) (m K : ℝ) (P : Draw → Prop) : Prop where
  adm : Adm p S.q m
  sure : Sure p R (∑ k ∈ range M, S.count k * slack S.q) K
  starts : S.Starts
  site : ∀ k < M, S.Site m K k
  likely : 1 / 10 ^ 9 < law.real {d | P d}
  good : ∀ d, P d → ∀ r < R, ∀ k < M, S.Good (part d r) k

theorem Run.over_le (h : S.Run p R M m K P) (hk : k ≤ M) (ho : S.Over p K k Q z)
    (hτ : ∀ d, P d → ∑ r ∈ range R, ∑ α ∈ range S.q, Q (S.Y (part d r) k α) ≤ R * τ) : z ≤ K * τ := by
  obtain ⟨E, _, ho⟩ := ho
  --> E : ℝ;  left✝ : 0 ≤ E
  --> ho : Est p (∑ j ∈ range k, ↑(S.count j) * slack ↑S.q) (z + K * E) (fun d => ∀ j < k, S.Good d j) fun d => E + ∑ α ∈ range S.q, Q (S.Y d k α)
  have := (ho.mono (sum_mono_set_of_nonneg (fun _ => by unfold slack; positivity) (range_mono hk))
    fun _ g => ⟨g, le_rfl⟩).le (τ := E + τ) h.sure h.likely fun d hd =>
      ⟨fun r hr j hj => h.good d hd r hr j (hj.trans_le hk), by simpa [sum_add_distrib, mul_add] using hτ d hd⟩
  --> this : z + K * E ≤ K * (E + τ)
  linarith

/-- Backward form: `Q j v` is the squared norm of whatever the sites from `j` to `k` make of `v`. -/
theorem Run.form_le (h : S.Run p R M m K P) (hk : k ≤ M) (Q : ℕ → (ℕ → ℝ) → ℝ) (hQ : ∀ j ≤ k, IsQ (S.D j) (Q j))
    (hle : ∀ j < k, ∀ v, Q j v ≤ ∑' m, Q (j + 1) (S.app j m v))
    (hτ : ∀ d, P d → ∑ r ∈ range R, ∑ α ∈ range S.q, Q k (S.Y (part d r) k α) ≤ R * τ) :
    ∑ α ∈ range S.q, Q 0 (S.Y₀ α) + ∑ j ∈ range k, S.spare j * noise (S.D (j + 1)) (S.ν j) (Q (j + 1)) ≤ K * τ := by
  refine h.over_le hk ?_ hτ
  --> ⊢ S.Over p K k (Q k) (∑ α ∈ range S.q, Q 0 (S.Y₀ α) + …)
  clear hτ
  induction k with
  --> hk : 0 ≤ M;  hQ : ∀ j ≤ 0, IsQ (S.D j) (Q j)
  --> hle : ∀ j < 0, ∀ (v : ℕ → ℝ), Q j v ≤ ∑' (m : ℕ), Q (j + 1) (S.app j m v)
  --> ⊢ S.Over p K 0 (Q 0) (∑ α ∈ range S.q, Q 0 (S.Y₀ α) + ∑ j ∈ range 0, …)
  | zero => simpa using h.starts.over (hQ 0 le_rfl)
  | succ k ih =>
    --> ih : k ≤ M → (∀ j ≤ k, IsQ (S.D j) (Q j)) → (∀ j < k, ∀ (v : ℕ → ℝ), Q j v ≤ ∑' (m : ℕ), Q (j + 1) (S.app j m v)) → S.Over p K k (Q k) (∑ α ∈ range S.q, Q 0 (S.Y₀ α) + ∑ j ∈ range k, S.spare j * noise (S.D (j + 1)) (S.ν j) (Q (j + 1)))
    --> hk : k + 1 ≤ M;  hQ : ∀ j ≤ k + 1, IsQ (S.D j) (Q j)
    --> hle : ∀ j < k + 1, ∀ (v : ℕ → ℝ), Q j v ≤ ∑' (m : ℕ), Q (j + 1) (S.app j m v)
    --> ⊢ S.Over p K (k + 1) (Q (k + 1)) (∑ α ∈ range S.q, Q 0 (S.Y₀ α) + ∑ j ∈ range (k + 1), …)
    rw [sum_range_succ, ← add_assoc]
    --> ⊢ S.Over p K (k + 1) (Q (k + 1)) (∑ α ∈ range S.q, Q 0 (S.Y₀ α) + ∑ x ∈ range k, S.spare x * noise (S.D (x + 1)) (S.ν x) (Q (x + 1)) + S.spare k * noise (S.D (k + 1)) (S.ν k) (Q (k + 1)))
    exact (ih (by omega) (fun j _ => hQ j (by omega)) fun j _ => hle j (by omega)).succ h.adm h.sure.1 h.starts
      (fun j _ => h.site j (by omega)) (hQ _ le_rfl) (hle k (by omega))

def pair (D : ℕ) (W F : ℕ → ℕ → ℝ) : ℝ := ∑ i ∈ range D, ∑ j ∈ range D, W i j * F i j

theorem pair_comm (D D' : ℕ) (W F : ℕ → ℕ → ℝ) (T : ℕ → ℕ → ℕ → ℕ → ℝ) :
    pair D' W (fun i j => pair D (T i j) F) = pair D (fun a b => pair D' W (T · · a b)) F := by
  simp only [pair, ← sum_product']
  --> ⊢ ∑ x ∈ range D' ×ˢ range D', W x.1 x.2 * ∑ x_1 ∈ range D ×ˢ range D, T x.1 x.2 x_1.1 x_1.2 * F x_1.1 x_1.2 = ∑ x ∈ range D ×ˢ range D, (∑ x_1 ∈ range D' ×ˢ range D', W x_1.1 x_1.2 * T x_1.1 x_1.2 x.1 x.2) * F x.1 x.2
  simp only [mul_sum, sum_mul, mul_assoc]
  --> ⊢ ∑ x ∈ range D' ×ˢ range D', ∑ i ∈ range D ×ˢ range D, W x.1 x.2 * (T x.1 x.2 i.1 i.2 * F i.1 i.2) = ∑ x ∈ range D ×ˢ range D, ∑ x_1 ∈ range D' ×ˢ range D', W x_1.1 x_1.2 * (T x_1.1 x_1.2 x.1 x.2 * F x.1 x.2)
  exact sum_comm

variable (S) in
/-- `F k` is the Gram matrix of the `D k` states of the first `k` sites, plus that of the spare noise. -/
structure IsGram (M : ℕ) (F : ℕ → ℕ → ℕ → ℝ) : Prop where
  summable : ∀ k < M, ∀ i j a b, Summable fun m => S.B k m i a * S.B k m j b
  zero : ∀ i < S.D 0, ∀ j < S.D 0, F 0 i j = ∑ α ∈ range S.q, S.Y₀ α i * S.Y₀ α j
  succ : ∀ k < M, ∀ i < S.D (k + 1), ∀ j < S.D (k + 1),
    F (k + 1) i j = pair (S.D k) (fun a b => ∑' m, S.B k m i a * S.B k m j b) (F k) + if i = j then S.spare k * S.ν k i ^ 2 else 0

/-- Forward form, for any nonnegative matrix `W` at any bond.  Any number of these tests can share one run. -/
theorem Run.gram_le {F : ℕ → ℕ → ℕ → ℝ} (h : S.Run p R M m K P) (hF : S.IsGram M F) (hk : k ≤ M)
    (W : ℕ → ℕ → ℝ) (hW : ∀ v, 0 ≤ form (S.D k) W v)
    (hτ : ∀ d, P d → ∑ r ∈ range R, ∑ α ∈ range S.q, form (S.D k) W (S.Y (part d r) k α) ≤ R * τ) :
    pair (S.D k) W (F k) ≤ K * τ := by
  refine h.over_le hk ?_ hτ
  --> ⊢ S.Over p K k (form (S.D k) W) (pair (S.D k) W (F k))
  clear hτ
  induction k generalizing W with
  | zero =>
    --> hk : 0 ≤ M;  hW : ∀ (v : ℕ → ℝ), 0 ≤ form (S.D 0) W v
    --> ⊢ S.Over p K 0 (form (S.D 0) W) (pair (S.D 0) W (F 0))
    convert h.starts.over (isQ_form hW)
    --> ⊢ pair (S.D 0) W (F 0) = ∑ α ∈ range S.q, form (S.D 0) W (S.Y₀ α)
    simp only [pair, form, sum_comm (s := range S.q)]
    --> ⊢ ∑ i ∈ range (S.D 0), ∑ j ∈ range (S.D 0), W i j * F 0 i j = ∑ x ∈ range (S.D 0), ∑ y ∈ range (S.D 0), ∑ x_1 ∈ range S.q, S.Y₀ x_1 x * W x y * S.Y₀ x_1 y
    refine sum_congr rfl fun i hi => sum_congr rfl fun j hj => ?_
    --> i : ℕ;  hi : i ∈ range (S.D 0);  j : ℕ;  hj : j ∈ range (S.D 0)
    --> ⊢ W i j * F 0 i j = ∑ x ∈ range S.q, S.Y₀ x i * W i j * S.Y₀ x j
    rw [hF.zero i (mem_range.1 hi) j (mem_range.1 hj), mul_sum]
    --> ⊢ ∑ i_1 ∈ range S.q, W i j * (S.Y₀ i_1 i * S.Y₀ i_1 j) = ∑ x ∈ range S.q, S.Y₀ x i * W i j * S.Y₀ x j
    exact sum_congr rfl fun _ _ => by ring
  | succ k ih =>
    --> ih : k ≤ M → ∀ (W : ℕ → ℕ → ℝ), (∀ (v : ℕ → ℝ), 0 ≤ form (S.D k) W v) → S.Over p K k (form (S.D k) W) (pair (S.D k) W (F k))
    --> hk : k + 1 ≤ M;  hW : ∀ (v : ℕ → ℝ), 0 ≤ form (S.D (k + 1)) W v
    --> ⊢ S.Over p K (k + 1) (form (S.D (k + 1)) W) (pair (S.D (k + 1)) W (F (k + 1)))
    have e (v) : form (S.D k) (fun a b => pair (S.D (k + 1)) W fun i j => ∑' m, S.B k m i a * S.B k m j b) v =
        ∑' m, form (S.D (k + 1)) W (S.app k m v) := by
      have e (D W v) : form D W v = pair D W fun i j => v i * v j := by simp only [form, pair, mul_comm, mul_left_comm]
      have f (m i j) : S.app k m v i * S.app k m v j = pair (S.D k) (fun a b => S.B k m i a * S.B k m j b) (v · * v ·) := by
        simp only [app, pair, sum_mul_sum, mul_mul_mul_comm]
      simp only [e, f, pair_comm]
      --> ⊢ (pair (S.D k) … fun i j => v i * v j) = ∑' (m : ℕ), pair (S.D k) (fun a b => pair (S.D (k + 1)) W fun x1 x2 => S.B k m x1 a * S.B k m x2 b) fun i j => v i * v j
      exact (hasSum_sum fun a _ => hasSum_sum fun b _ => (hasSum_sum fun i _ => hasSum_sum fun j _ =>
        (hF.summable k hk i j a b).hasSum.mul_left _).mul_right _).tsum_eq.symm
    refine (congrArg _ ?_).mpr (Over.succ (ih (by omega) _ fun v => (e v).ge.trans' (tsum_nonneg fun _ => hW _))
      h.adm h.sure.1 h.starts (fun j _ => h.site j (by omega)) (isQ_form hW) fun v => (e v).le)
    --> ⊢ pair (S.D (k + 1)) W (F (k + 1)) = pair (S.D k) (fun a b => pair (S.D (k + 1)) W fun i j => ∑' (m : ℕ), S.B k m i a * S.B k m j b) (F k) + S.spare k * noise (S.D (k + 1)) (S.ν k) (form (S.D (k + 1)) W)
    rw [← pair_comm, noise, mul_sum, pair, pair, ← sum_add_distrib]
    --> ⊢ ∑ i ∈ range (S.D (k + 1)), ∑ j ∈ range (S.D (k + 1)), W i j * F (k + 1) i j = ∑ x ∈ range (S.D (k + 1)), (∑ j ∈ range (S.D (k + 1)), W x j * pair (S.D k) (fun a b => ∑' (m : ℕ), S.B k m x a * S.B k m j b) (F k) + S.spare k * form (S.D (k + 1)) W (Pi.single x (S.ν k x)))
    refine sum_congr rfl fun i hi => ?_
    --> i : ℕ;  hi : i ∈ range (S.D (k + 1))
    --> ⊢ … = ∑ j ∈ range (S.D (k + 1)), W i j * pair (S.D k) (fun a b => ∑' (m : ℕ), S.B k m i a * S.B k m j b) (F k) + S.spare k * form (S.D (k + 1)) W (Pi.single i (S.ν k i))
    rw [sum_congr rfl fun j hj => by rw [hF.succ k hk i (mem_range.1 hi) j (mem_range.1 hj)]]
    --> ⊢ ∑ j ∈ range (S.D (k + 1)), W i j * (… + if i = j then S.spare k * S.ν k i ^ 2 else 0) = ∑ j ∈ range (S.D (k + 1)), W i j * pair (S.D k) (fun a b => ∑' (m : ℕ), S.B k m i a * S.B k m j b) (F k) + …
    simp [mul_add, sum_add_distrib, form, Pi.single_apply, mem_range.1 hi]; /-> ⊢ W i i * (S.spare k * S.ν k i ^ 2) = S.spare k * (S.ν k i * W i i * S.ν k i) -/ ring

/-- The squared norm of one combination `a` of the states. -/
theorem Run.sq_le {F : ℕ → ℕ → ℕ → ℝ} (h : S.Run p R M m K P) (hF : S.IsGram M F) (hk : k ≤ M) (a : ℕ → ℝ)
    (hτ : ∀ d, P d → ∑ r ∈ range R, ∑ α ∈ range S.q, (∑ i ∈ range (S.D k), a i * S.Y (part d r) k α i) ^ 2 ≤ R * τ) :
    form (S.D k) (F k) a ≤ K * τ := by
  have e (v) : form (S.D k) (a · * a ·) v = (∑ i ∈ range (S.D k), a i * v i) ^ 2 := by
    rw [sq, sum_mul_sum]; /-> ⊢ form (S.D k) (fun x1 x2 => a x1 * a x2) v = ∑ i ∈ range (S.D k), ∑ j ∈ range (S.D k), a i * v i * (a j * v j) -/ exact sum_congr rfl fun _ _ => sum_congr rfl fun _ _ => by ring
  refine le_trans (le_of_eq ?_) (h.gram_le hF hk (a · * a ·) (fun v => (sq_nonneg _).trans (e v).ge) fun d hd => ?_)
  swap; /-> d : Draw;  hd : P d  ⊢ ∑ r ∈ range R, ∑ α ∈ range S.q, form (S.D k) (fun x1 x2 => a x1 * a x2) (S.Y (part d r) k α) ≤ ↑R * τ -/ · simp only [e]; /-> ⊢ ∑ x ∈ range R, ∑ x_1 ∈ range S.q, (∑ i ∈ range (S.D k), a i * S.Y (part d x) k x_1 i) ^ 2 ≤ ↑R * τ -/ exact hτ d hd
  --> ⊢ form (S.D k) (F k) a = pair (S.D k) (fun x1 x2 => a x1 * a x2) (F k)
  exact sum_congr rfl fun _ _ => sum_congr rfl fun _ _ => by ring

end Sweep
end Prob
end

section -- Tape2.Spec
/-! What the tape machine computes (docs/tape.md).  `Tape.correct`, in Glue.lean, proves `Correct` from `Checked`. -/
namespace Tape
open Finset Numerics Chance

noncomputable section

/-- Digit `t` of row `x` of a static table `S`. -/
def statDigit (S : ℕ → ℕ) (x t : ℕ) : ℕ := halfOf (S (8 * x + t / 2)) (t + 1)

def statVec (S : ℕ → ℕ) (u r T t : ℕ) : ℝ :=
  ∑ l ∈ range (vecLimbs u), if T < stripLen (limbOf u l) then twoPow (stripExp (limbOf u l)) * (statDigit S (rowAt (limbOf u l) r T) t - 83886080) else 0

theorem statEntry_eq {u r T t} : statEntry u r T t = statVec stat u r T t := sum_congr rfl fun l _ => by unfold stored; split; /-> h✝ : T < stripLen (limbOf u l)  ⊢ (long) -/ exacts [rfl, by simp]

def statMat (S : ℕ → ℕ) (k j n a b : ℕ) : ℝ :=
  if b / 16 % 2 = (a / 16 + n) % 2 then statVec S (statId k j n (a / 16)) (a % 16) (b / 32) (b % 16) else 0

def A (k n hard soft : ℕ) : ℝ :=
  if n < aTop k ∧ hard < 32 * aHalf k ∧ soft < 32 * aHalf (k + 1) then statMat stat 0 (aSites - 1 - k) n hard soft else 0

theorem A_ne_zero {k n a b : ℕ} (h : A k n a b ≠ 0) :
    (n < aTop k ∧ a < 32 * aHalf k ∧ b < 32 * aHalf (k + 1)) ∧ b / 16 % 2 = (a / 16 + n) % 2 :=
  (ite_ne_right_iff.1 h).imp_right fun h => (ite_ne_right_iff.1 h).1

def G (d : Draw) (j m u v : ℕ) : ℝ := if v / 16 % 2 = (u / 16 + m) % 2 then 2 ^ (1024 - gExp j (u / 16) : ℤ) *
  ∑ l ∈ range (gLimbs j m (u / 16)), if v / 32 < gLen j m (u / 16) l then 2 ^ (27 * l) * (gDigit d j m l u v - 83886080 : ℝ) else 0 else 0

/-- The matrices `P` and `Q` of step `j`. -/
def op (d : Draw) (kind j n new old : ℕ) : ℝ := match kind with
  | 0 => A (aSites - 1 - j) n new old
  | 1 => 2 ^ hardExp j (old / 16) / 2 ^ hardExp (j + 1) (new / 16) * A j n old new
  | 2 => G d j n new old
  | _ => hMat j n new old

def dim (kind j : ℕ) : ℕ := 32 * bondHalf kind j

def tapeVec (d : Draw) (task v r T t : ℕ) : ℝ :=
  ∑ l ∈ range (vecLimbs v), if T < stripLen (limbOf v l) then twoPow (stripExp (limbOf v l)) * (digitAt d task (limbOf v l) r T t - 268435456) else 0

variable (d : Draw) (c j : ℕ)

/-- The result of half-step `s`. -/
def half (s m x y : ℕ) : ℝ := if m < outCount c s ∧ x < 32 * rowHalf c s ∧ y < 32 * colHalf c s then
  tapeVec d (chainTask c) (vecId c s m (x / 16) (y / 16 % 2)) (x % 16) (y / 32) (y % 16) else 0

def X (a u : ℕ) : ℝ := half d c (2 * j) 0 u a

def Z (m a v : ℕ) : ℝ := half d c (2 * j + 1) m a v

def T (n a v : ℕ) : ℝ := ∑ b ∈ range (dim (leftKind c) j), op d (leftKind c) j n a b * X d c j b v

def pad (a u : ℕ) : ℝ := if a = u ∧ diagExp c j (a / 16) ≠ 0 then twoPow (diagExp c j (a / 16)) else 0

def levels : ℕ := aTop (if leftKind c = 0 then aSites - 1 - j else j)

def mixedT (m a v : ℕ) : ℝ := ∑ n ∈ range (levels c j), mix c j m n * T d c j n a v

def defect (Z : ℕ → ℕ → ℕ → ℝ) (a u : ℕ) : ℝ := X d c (j + 1) a u - pad c (j + 1) a u -
  ∑ m ∈ range (mixTop c j), ∑ v ∈ range (dim (rightKind c) j), op d (rightKind c) j m u v * Z m a v

def GramStep : Prop := ∑ a ∈ range (dim (leftKind c) (j + 1)), ∑ u ∈ range (dim (leftKind c) (j + 1)),
  (rowW c j (a / 16) * rowW c j (u / 16) * defect d c j (mixedT d c j) a u) ^ 2 ≤ 1

def SketchStep : Prop := ∑ a ∈ range (dim (leftKind c) (j + 1)), rowW c j (a / 16) ^ 2 * (
  ∑ m ∈ range (mixTop c j), ∑ v ∈ range (dim (rightKind c) j), (colW c j m (v / 16) * (Z d c j m a v - mixedT d c j m a v)) ^ 2
  + ∑ v ∈ range (dim (rightKind c) j), (colW c j (mixTop c j) (v / 16) * ∑ n ∈ range (levels c j), |mix c j (mixTop c j) n * T d c j n a v|) ^ 2
  + ∑ u ∈ range (dim (rightKind c) (j + 1)), (colW c j (mixTop c j + 1) (u / 16) * defect d c j (Z d c j) a u) ^ 2) ≤ 1

structure Chain : Prop where
  start : ∀ a < dim (leftKind c) 0, ∀ u < dim (rightKind c) 0, X d c 0 a u = pad c 0 a u
  symm : leftKind c = rightKind c → ∀ j ≤ aSites, ∀ a u, X d c j a u = X d c j u a
  gram : leftKind c = rightKind c → ∀ j < aSites, mixTop c j = levels c j →
    (∀ m < levels c j, ∀ n < levels c j, mix c j m n = mix c j n m) → GramStep d c j
  sketch : 2 ≤ rightKind c → ∀ j < aSites, SketchStep d c j

structure Correct : Prop where
  entry : ∀ d c j, ∀ a < dim (leftKind c) j, ∀ u < dim (rightKind c) j, entry d (chainTask c) c j a u = X d c j a u
  tileSq : ∀ d task c j V I, tileSq d task c j V I = ∑ t ∈ range 16, ∑ r ∈ range 16, Tape.entry d task c j (16 * V + t) (16 * I + r) ^ 2
  chain : ∀ d, ∀ c < nChains, tapeOk d (chainTask c) = 1 → Chain d c
  past : ∀ d d', ∀ c < nChains, rightKind c = 2 → ∀ j ≤ aSites, (∀ i < j, gDigit d i = gDigit d' i) →
    X d c j = X d' c j ∧ (j < aSites → Z d c j = Z d' c j)

def Checked : Prop := statOk = 1 ∧ tensorsOk = 1 ∧ chainsOk = 1

end

end Tape
end

section -- Tape2.Machine
/-! The tape machine without its compiler hints.  The tape is cut into zones.
A POSITION has `2 * zoneLen` fields of 31 bits for each of 16 × 16 entries.  One or two fields hold a piece: a sum of jobs, each of which is a shifted dot product.
A STRIP has 16 vectors of `zoneLen` tiles.  A tile has 16 digits (lanes) in 8 words, which are cut from linear combinations (columns) of fields,
and a side word for Winograd's trick.  Counts have base-7 digits, written in octal.  Whatever fails a range check exceeds `MAX`. -/
namespace Tape
open Finset Numerics
noncomputable section

scoped notation "MAX" => (18446744073709551615 : ℕ)
scoped notation "W30" => 1073741824
scoped notation "W31" => 2147483648
scoped notation "W32" => 4294967296
scoped notation "W33" => 8589934592
scoped notation "W34" => 17179869184
scoped notation "W40" => 1099511627776
scoped notation "W61" => 2305843009213693952
scoped notation "W62" => 4611686018427387904
scoped notation "BB" => 134217728
scoped notation "ZA" => 83886080
scoped notation "ZP" => 268435456

def chk (p : Prop) [Decidable p] (x : ℕ) : ℕ := if p then x else MAX + 1

def small (n : ℕ) (f : ℕ → ℕ) : ℕ := ∑ t ∈ range (n % 8), if t < 8 then f t else 0

def rowPairs (z : ℕ) (S : ℕ → ℕ) (y : ℕ) : ℕ := let f (j) := pairOf (z + S (y - j)); f 0 + f 1 + f 2 + f 3 + f 4 + f 5 + f 6 + f 7

def sideOf (S : ℕ → ℕ) (k x : ℕ) : ℕ :=
  let n := (16 * keyCol (keyOf k (x / 16)) + x % 16) % keyLen (keyOf k (x / 16)) % 7 + 1
  W62 + 993043717835194368 * n - ∑ t ∈ range n, rowPairs 4611686018695823360 S (8 * (x - t) + 7)

/- `tp` is the tape below the address `i`, and `S` is a static table with the number `k`. -/
variable (tp : ℕ → ℕ) (i : ℕ) (S : ℕ → ℕ) (k : ℕ)

def twice (x : ℕ) : ℕ := if i % 2 ≠ i % 3 then x else x

def unroller (h : ℕ) : ℕ := 999 - (200 - h) % (31 - h) - (207 - h) % (33 - h) - (214 - h) % (35 - h) - (221 - h) % (37 - h) - (228 - h) % (39 - h)
  - (235 - h) % (41 - h) - (242 - h) % (43 - h) - (249 - h) % (45 - h) - (256 - h) % (47 - h)

def halfTile (z u v t h : ℕ) : ℕ :=
  let j := 63 - (8 * t % 64 + 4 * h % 8) % 64
  let l := 63 - (9 * t % 64 + 4 * h % 8) % 64
  let f (n) := pairOf (S (u - j - n) + tp (v - l - n))
  chk (j ≤ u ∧ l ≤ v ∧ 3 ≤ u - j ∧ 3 ≤ v - l ∧ unroller h ≠ z) (f 3 + f 2 + (f 1 + f 0))

def shortDot (z last a b : ℕ) : ℕ :=
  let v := b % W32 + 66
  let l := 63 - (9 * min last 6 + 5) % 64
  chk (v < i) <| minus (small (min last 6 + 1) (fun t => small 2 (halfTile tp S z (8 * (a % W32) + 66) v t)) + sideOf S k (a % W32 + min last 6))
    (chk (l ≤ v) (W61 + tp (v - l)))

def longDot (n a b : ℕ) : ℕ := minus (small (n / 8 + 1) fun t => shortDot tp i S k 802 (n - 8 * t) (a + 7 * t) (b + 63 * t)) (W61 * (n / 8 % 8))

def anyDot (short long : ℕ → ℕ → ℕ → ℕ) (n a b : ℕ) : ℕ := if n < 8 then short n a b else if n < 64 then long n a b
  else twice i <| minus (long 54 a b + if n < 72 then short (n - 64) (a + 49) (441 + b) else long (n - 64) (a + 49) (441 + b)) W61

def shifted (w s : ℕ) : ℕ :=
  let x := 2 * jobShift w + 1
  chk (s ≤ MAX) <| if jobUp w = 0 then s / scale x + scale (x - 1) else minus s (scale (x - 1)) * scale x

def oneJob (q w : ℕ) : ℕ := shifted w <| anyDot i (fun n a b => if q < 256 then shortDot tp i stat 0 800 n a b else shortDot tp i S 1 800 n a b)
  (fun n a b => if q < 256 then longDot tp i stat 0 n a b else longDot tp i S 1 n a b)
  (jobLast w) (rowAt (strip (jobLeft w)) (q / 16 % 16) 0) (tileAt (strip (jobRight w)) (q % 16) 0)

def jobs1 (q n y : ℕ) : ℕ := minus (small (min n 6 + 1) fun t => oneJob tp i S q (job (y + t))) (W61 * min n 6)

def jobs2 (q n y : ℕ) : ℕ := minus (small (n / 8 + 1) fun t => jobs1 tp i S q (n - 8 * t) (y + 7 * t)) (W61 * (n / 8))

def jobs3 (q n y : ℕ) : ℕ := minus (small (n / 64 + 1) fun t => jobs2 tp i S q (min (n - 64 * t) 54) (y + 49 * t)) (W61 * (n / 64))

def piece (q g : ℕ) : ℕ := W30 + if fieldJob g = 0 then W61 else if fieldLast g < 8 then jobs1 tp i S q (fieldLast g) (fieldJob g)
  else if fieldLast g < 64 then jobs2 tp i S q (fieldLast g) (fieldJob g) else jobs3 tp i S q (fieldLast g) (fieldJob g)

def fieldWord (f q : ℕ) : ℕ :=
  let x := piece tp i S q (field f)
  if fieldLow (field (f + 1)) = 0 then joined x (piece tp i S q (field (f + 1)) / W31) else joined x (x % W31)

def link (n u v j s : ℕ) : ℕ := if j ≤ n then s + crossOf (tp (v - j)) (coef (u - j)) else s

def four (n u v : ℕ) : ℕ := chk (3 ≤ u ∧ 3 ≤ v ∧ v < i) <| link tp n u v 3 <| link tp n u v 2 <| link tp n u v 1 <| crossOf (tp v) (coef u)

def shortRun (n u v : ℕ) : ℕ := chk (99 ≤ u ∧ 99 ≤ v) <| small (n / 4 + 1) fun t => four tp i (n - 4 * t % 32) (u - 4 * t % 32) (v - 4 * t % 32)

def longRun (g u v : ℕ) : ℕ := small (colMore g + 1) fun t => shortRun tp i (if t = colMore g then colLast g else 27) (u - 1 - 28 * t) (v - 28 * t)

def column (w q g a : ℕ) : ℕ :=
  let v := 16 * laneAt w + q % 256 * colStride g + colEnd g
  let s := minus (a + longRun tp i g (colCoef g) v) (coef (colCoef g))
  if g = 0 then a else if g % W32 < 2097152 then minus (a + shortRun tp i (colLast g) (colCoef g - 1) v) (coef (colCoef g))
  else twice i <| if colNeg g = 0 then s else minus (s + coef (colCoef g - colNeg g)) (longRun tp i g (colCoef g - colNeg g) v)

/-- The entry that is shown at `(r, t)`: a tile is plain (`z = 0`), symmetrised or transposed. -/
def source (z r t : ℕ) : ℕ := if 2 ≤ z + if r < t then 1 else 0 then 16 * t + r else 16 * r + t

def carry (w q j a : ℕ) : ℕ :=
  let x := column tp i w q (col (laneCol w - j)) a
  BB * if laneTop w = 0 then 30064771072 + leftover x else minus x 4611685984067649536

def carryIf (w q j a : ℕ) : ℕ := if j ≤ laneDepth w then carry tp i w q j a else W62

def carries (w q : ℕ) : ℕ :=
  let f := carryIf tp i w q
  if laneDepth w = 0 then W62 else carry tp i w q 1 <| if laneDepth w = 1 then W62 else carry tp i w q 2 <|
    if laneDepth w = 2 then W62 else f 3 <| f 4 <| f 5 <| f 6 <| f 7 W62

def laneDigit (w r t : ℕ) : ℕ :=
  let q := source (laneFlip w) r t
  let y := (W32 + column tp i w q (col (laneCol w)) (carries tp i w q)) / W33 + if lanePad w ≠ 0 ∧ r = t then pow2 (lanePad w - 1) else 0
  chk (ZP ≤ y ∧ y ≤ 805306368) (y - ZP)

def stripWord (z r T j : ℕ) : ℕ :=
  if j = 8 then twice i <| if 8 ≤ i then rowPairs 1441151880842444800 tp (i - 1) + if T % 7 = 0 then 0 else tp (i - 1 - 8) else 0
  else small 2 fun t => laneDigit tp i (lane (zoneFirst z + T)) r (2 * j + t) * if t = 0 then 1 else W34

def word (z : ℕ) : ℕ :=
  let o := (i - 16 * zoneAt z) % 65536
  let n := zoneLen z
  if n = 0 then 0 else if zoneKind z < 2 then fieldWord tp i S (zoneFirst z + 2 * (o % n)) (o / n + 256 * zoneKind z)
  else stripWord tp i z (o / 9 / n) (o / 9 % n) (o % 9)

def below (x : ℕ) : ℕ := if x < i then tp x else 2

open Lean.Elab.Tactic in
theorem tape_eq (d task) :
    tape d task i = word (below (tape d task) i) i (locWord d) (zoneOf (taskBase task) (i / 16)) := by
  refine .trans (.trans (tapeRun.tape.eq_def ..) ?_) (congrArg (word _ _ _) (?_ : let x := taskBase task + i / 256
    (if zoneAt (head x) ≤ i / 16 then head x else head (x - 1)) = _))
  · -- `rfl`, checked by the kernel alone: the elaborator would take exponential time.
    run_tac (← getMainGoal).assign (← Lean.Meta.mkEqRefl (← getMainTarget).appArg!)
  --> ⊢ let x := taskBase task + i / 256; (if zoneAt (head x) ≤ i / 16 then head x else head (x - 1)) = zoneOf (taskBase task) (i / 16)
  · simp [zoneOf, Nat.div_div_eq_div_mul]

end
end Tape
end

section -- Tape2.Basic
/-! Sums, checked arithmetic, error bounds. -/
namespace Tape
open Finset Numerics

section
variable {R : Type*} [AddCommMonoid R] {m n : ℕ} {f g : ℕ → R}

theorem sum_eq (h : ∀ t < n, f t = g t) : ∑ t ∈ range n, f t = ∑ t ∈ range n, g t := sum_congr rfl (by simpa)

theorem sum_blocks (m n) : ∑ x ∈ range (m * n), f x = ∑ j ∈ range n, ∑ k ∈ range m, f (m * j + k) := …  -- left out, as it's much like another proof

theorem sum_cut (h : m ≤ n) (e : ∀ t < n, f t = if t < m then g t else 0) : ∑ t ∈ range n, f t = ∑ t ∈ range m, g t := by
  rw [sum_eq e, ← sum_filter]; congr 1; grind

end

@[simp] theorem flag {p : Prop} [Decidable p] : (if p then 1 else 0 : ℕ) = 1 ↔ p := by simp

@[scoped simp↓] theorem unhint {p : Prop} {_ : Decidable (0 + 0 = 1 ∧ p)} {a b : ℕ} : (if 0 + 0 = 1 ∧ p then a else b) = b := by simp

@[simp] theorem twice_eq {i x} : twice i x = x := ite_self _

/-- `x` is `y`, unless a range check has failed. -/
def Is (x : ℕ) (y : ℤ) : Prop := x ≤ MAX → x = y

def Span (z x : ℕ) (G : ℕ → ℤ) (a b : ℕ) : Prop := Is x (z + (G b - G a))

section
variable {a b x n : ℕ} {y z : ℤ} {f : ℕ → ℕ} {g : ℕ → ℤ} {p : Prop} [Decidable p]

theorem of_chk (h : chk p x ≤ MAX) : p ∧ chk p x = x := by grind [chk]

theorem Is.chk (h : p → Is x y) : Is (chk p x) y := by grind [Is, Tape.chk]

theorem Is.add (h : Is x y) (k : Is n z) : Is (x + n) (y + z) := by grind [Is]

theorem Is.minus (h : Is x y) (k : Is n z) : Is (minus x n) (y - z) := by grind [Is, Numerics.minus]

theorem Is.refl : Is x x := fun _ => rfl

theorem Is.eq (h : Is x y) (e : y = z) : Is x z := e ▸ h

theorem Is.sum (h : ∀ t < n, Is (f t) (g t)) : Is (∑ t ∈ range n, f t) (∑ t ∈ range n, g t) := …  -- left out, as it's much like another proof

theorem small_eq (h : n < 8) : small n f = ∑ t ∈ range n, f t := by rw [small, Nat.mod_eq_of_lt h]; exact sum_eq (by grind)

theorem Span.sum (m) (hn : n < 7) (hb : a ≤ b ∧ b ≤ a + m * (n + 1)) (h : ∀ t ≤ n, Span x (f t) g (min (a + m * t) b) (min (a + m * (t + 1)) b)) :
    Span (x * (n + 1)) (small (n + 1) f) g a b := by
  rw [small_eq (by omega)]
  --> ⊢ Span (x * (n + 1)) (∑ t ∈ range (n + 1), f t) g a b
  refine (Is.sum fun t _ => h t (by omega)).eq ?_
  --> ⊢ ∑ t ∈ range (n + 1), (↑x + (g (min (a + m * (t + 1)) b) - g (min (a + m * t) b))) = ↑(x * (n + 1)) + (g b - g a)
  rw [sum_add_distrib, sum_range_sub fun t => g (min (a + m * t) b)]; /-> ⊢ ∑ x_1 ∈ range (n + 1), ↑x + (g (min (a + m * (n + 1)) b) - g (min (a + m * 0) b)) = ↑(x * (n + 1)) + (g b - g a) -/ simp [hb, mul_comm]

theorem Span.tree (m) (hn : n < 7) (hb : a ≤ b ∧ b ≤ a + m * (n + 1)) (h : ∀ t ≤ n, Span W61 (f t) g (min (a + m * t) b) (min (a + m * (t + 1)) b)) :
    Span W61 (minus (small (n + 1) f) (W61 * n)) g a b := (Is.minus (Span.sum m hn hb h) .refl).eq (by omega)

-- Left out here: 14 repetitive declarations (Near, sum, trans, …, scaleUp_le).
end

/-- Proves an identity between products of `twoPow`. -/
macro "two_pow" : tactic => `(tactic| (
  simp only [pow2, Nat.cast_pow, Nat.cast_ofNat, ← zpow_natCast, twoPow_eq, ← zpow_add₀ (two_ne_zero' ℝ), ← zpow_sub₀ (two_ne_zero' ℝ)]
  congr 1; omega))

theorem le_up {z : ℝ} {n e k u : ℕ} (hz : z = twoPow u * twoPow e / twoPow k) : z * n ≤ twoPow u * scaleUp n e k := by
  rw [hz, div_mul_eq_mul_div, div_le_iff₀ (twoPow_pos k)]; /-> ⊢ twoPow u * twoPow e * ↑n ≤ twoPow u * ↑(scaleUp n e k) * twoPow k -/ nlinarith only [scaleUp_le n e k, twoPow_pos u]

theorem Near.up {x y : ℝ} {n e k u : ℕ} (z) (h : Near x y (z * n)) (hz : z = twoPow u * twoPow e / twoPow k := by two_pow) :
    Near x y (twoPow u * scaleUp n e k) := h.mono (le_up hz)

theorem unit_pos (e n : ℕ) : 0 < twoPow e / 2 ^ n := div_pos (twoPow_pos e) (pow_pos two_pos n)

end Tape
end

section -- Tape2.Lanes
/-! Strips hold the digits of linear combinations of fields. -/
namespace Tape
open Finset Numerics Chance
noncomputable section

variable (d : Draw) (c : ℕ)

section
set_option hygiene false
scoped notation "𝕋" => Tape.tape d (Numerics.chainTask c)
scoped notation "ZONE" w:max => Numerics.zoneOf (Numerics.baseOf c) (Numerics.stripAt w / 16)
scoped notation "LEN" => Numerics.taskLen (Numerics.chainTask c)
end

def InRange : Prop := ∀ i < min (256 * LEN) W31, 𝕋 i ≤ MAX

def IsZone (z n : ℕ) : Prop := zoneAt z + n ≤ min (16 * LEN) BB ∧ ∀ x < n, zoneOf (baseOf c) (zoneAt z + x) = z

def IsStrip (w : ℕ) : Prop := stripAt w = 16 * zoneAt (ZONE w) ∧ zoneLen (ZONE w) = stripLen w ∧ zoneKind (ZONE w) = 2 ∧ IsZone c (ZONE w) (9 * stripLen w)

def digit (w r T t : ℕ) : ℤ := digitAt d (chainTask c) w r T t - ZP

def fieldVal (z q f : ℕ) : ℤ := let x := 𝕋 (16 * zoneAt z + (q * zoneLen z + f / 2)); ↑(if f % 2 = 0 then x % W31 else x / W33) - W30

def colVal (z q g : ℕ) : ℤ := ∑ f ∈ range (2 * zoneLen z), (coefOf g f 0 - coefOf g f 1) * fieldVal d c z q f

def crossTo (u v n : ℕ) : ℤ := ∑ t ∈ range n, (crossOf (𝕋 (v - t)) (coef (u - t)) : ℤ)

def horner (x : ℕ → ℤ) (n : ℕ) : ℤ := ∑ k ∈ range n, BB ^ k * x (n - 1 - k)

def rounded (x : ℕ → ℤ) (h l : ℕ) : ℤ := if l = 0 then 0 else (horner x (h + l) + W32) / W33

variable {d c} {a b f g i j l n o p q r t u v w z T : ℕ} {x : ℕ → ℤ} {y : ℤ}

theorem div_mod (h : t < n) (hr : r < a) : (r * n + t) / n = r ∧ (r * n + t) % n = t ∧ r * n + t < a * n :=
  ⟨Nat.div_eq_of_lt_le (by omega) (by linarith), Nat.mul_add_mod_of_lt h, by nlinarith⟩

theorem IsZone.word (h : IsZone c z n) (ho : o < 16 * n) (hi : 16 * zoneAt z + o = i) :
    i < min (256 * LEN) W31 ∧ 𝕋 i = word (below 𝕋 i) i (locWord d) z :=
  ⟨by have := h.1; omega, by rw [tape_eq, show i / 16 = zoneAt z + o / 16 by omega, ← baseOf, h.2 _ (by omega)]⟩

theorem IsStrip.word (h : IsStrip c w) (hr : r < 16) (hT : T < stripLen w) (hj : j < 9) (hi : tileAt w r T + j = i) :
    i < min (256 * LEN) W31 ∧ 𝕋 i = stripWord (below 𝕋 i) i (ZONE w) r T j := by
  obtain ⟨_, n, k, h⟩ := h
  --> left✝ : stripAt w = 16 * zoneAt (zoneOf (baseOf c) (stripAt w / 16))
  --> n : zoneLen (zoneOf (baseOf c) (stripAt w / 16)) = stripLen w
  --> k : zoneKind (zoneOf (baseOf c) (stripAt w / 16)) = 2
  --> h : IsZone c (zoneOf (baseOf c) (stripAt w / 16)) (9 * stripLen w)
  obtain ⟨a, b, _⟩ := div_mod hT hr
  --> a : (r * stripLen w + T) / stripLen w = r;  b : (r * stripLen w + T) % stripLen w = T
  --> right✝ : r * stripLen w + T < 16 * stripLen w
  have : stripLen w < 128 := by unfold stripLen; /-> ⊢ w % 128 < 128 -/ omega
  unfold tileAt at hi
  --> hi : stripAt w + 9 * (r * stripLen w + T) + j = i
  generalize r * _ + T = o at *
  --> o : ℕ;  hi : stripAt w + 9 * o + j = i;  a : o / stripLen w = r;  b : o % stripLen w = T
  --> right✝ : o < 16 * stripLen w
  refine (h.word (o := 9 * o + j) (i := i) (by omega) (by omega)).imp_right (.trans · ?_)
  --> x✝ : tape d (chainTask c) i = Tape.word (below (tape d (chainTask c)) i) i (locWord d) (zoneOf (baseOf c) (stripAt w / 16))
  --> ⊢ Tape.word (below (tape d (chainTask c)) i) i (locWord d) … = stripWord (below (tape d (chainTask c)) i) i (zoneOf (baseOf c) (stripAt w / 16)) r T j
  simp only [Tape.word, n, k, show (i - 16 * zoneAt (ZONE w)) % 65536 = 9 * o + j ∧ (9 * o + j) / 9 = o ∧ (9 * o + j) % 9 = j ∧ stripLen w ≠ 0 by omega, a, b,
    lt_irrefl, ↓reduceIte]

theorem digit_eq (ok : InRange d c) (h : IsStrip c w) (hr : r < 16) (hT : T < stripLen w) (ht : t < 16) :
    (𝕋 (tileAt w r T + t / 2) % W34 < W30 ∧ digitAt d (chainTask c) w r T t ≤ 536870912) ∧
      ∃ i, digitAt d (chainTask c) w r T t = laneDigit (below 𝕋 i) i (lane (zoneFirst (ZONE w) + T)) r t := by
  unfold digitAt halfOf
  --> ⊢ (… ∧ (if t % 2 = 0 then tape d (chainTask c) (tileAt w r T + t / 2) % 4294967296 else tape d (chainTask c) (tileAt w r T + t / 2) / 17179869184) ≤ 536870912) ∧ ∃ i, (if t % 2 = 0 then tape d (chainTask c) (tileAt w r T + t / 2) % 4294967296 else tape d (chainTask c) (tileAt w r T + t / 2) / 17179869184) = …
  generalize hi : tileAt w r T + t / 2 = i
  --> i : ℕ;  hi : tileAt w r T + t / 2 = i
  --> ⊢ (tape d (chainTask c) i % 17179869184 < 1073741824 ∧ (if t % 2 = 0 then tape d (chainTask c) i % 4294967296 else tape d (chainTask c) i / 17179869184) ≤ 536870912) ∧ ∃ i_1, (if t % 2 = 0 then tape d (chainTask c) i % 4294967296 else tape d (chainTask c) i / 17179869184) = laneDigit (below (tape d (chainTask c)) i_1) i_1 … r t
  obtain ⟨le, e⟩ := (h.word (d := d) hr hT (by omega) hi).imp_left (ok i)
  --> le : tape d (chainTask c) i ≤ 18446744073709551615
  --> e : tape d (chainTask c) i = stripWord (below (tape d (chainTask c)) i) i (zoneOf (baseOf c) (stripAt w / 16)) r T (t / 2)
  simp (disch := omega) only [stripWord, ↓if_neg, small_eq, sum_range_succ, sum_range_zero, if_true] at e
  --> e : tape d (chainTask c) i = 0 + laneDigit (below (tape d (chainTask c)) i) i (lane (zoneFirst … + T)) r (2 * (t / 2) + 0) * 1 + laneDigit (below (tape d (chainTask c)) i) i (lane (zoneFirst (zoneOf (baseOf c) (stripAt w / 16)) + T)) r (2 * (t / 2) + 1) * 17179869184
  generalize lane _ = w at *
  --> h : IsStrip c w✝;  hT : T < stripLen w✝;  hi : tileAt w✝ r T + t / 2 = i
  --> e : tape d (chainTask c) i = 0 + laneDigit (below (tape d (chainTask c)) i) i w r (2 * (t / 2) + 0) * 1 + laneDigit (below (tape d (chainTask c)) i) i w r (2 * (t / 2) + 1) * 17179869184
  --> ⊢ … ∧ ∃ i_1, … = laneDigit (below (tape d (chainTask c)) i_1) i_1 w r t
  have B (t) : laneDigit (below 𝕋 i) i w r t ≤ MAX → laneDigit (below 𝕋 i) i w r t ≤ 536870912 := fun h =>
    have ⟨a, b⟩ := of_chk h; b.trans_le (by omega)
  have := B (2 * (t / 2) + 0); have := B (2 * (t / 2) + 1)
  --> this✝ : laneDigit (below (tape d (chainTask c)) i) i w r (2 * (t / 2) + 0) ≤ 18446744073709551615 → laneDigit (below (tape d (chainTask c)) i) i w r (2 * (t / 2) + 0) ≤ 536870912
  --> this : laneDigit (below (tape d (chainTask c)) i) i w r (2 * (t / 2) + 1) ≤ 18446744073709551615 → laneDigit (below (tape d (chainTask c)) i) i w r (2 * (t / 2) + 1) ≤ 536870912
  split <;> refine ⟨by omega, i, ?_⟩
  --> h✝ : t % 2 = 0
  --> ⊢ tape d (chainTask c) i % 4294967296 = laneDigit (below (tape d (chainTask c)) i) i w r t
  · rw [show t = 2 * (t / 2) + 0 by omega]; /-> ⊢ tape d (chainTask c) i % 4294967296 = laneDigit (below (tape d (chainTask c)) i) i w r (2 * (t / 2) + 0) -/ omega
  --> h✝ : ¬t % 2 = 0
  --> ⊢ tape d (chainTask c) i / 17179869184 = laneDigit (below (tape d (chainTask c)) i) i w r t
  · rw [show t = 2 * (t / 2) + 1 by omega]; /-> ⊢ tape d (chainTask c) i / 17179869184 = laneDigit (below (tape d (chainTask c)) i) i w r (2 * (t / 2) + 1) -/ omega

theorem four_is (h : b = a + (min n 3 + 1)) : Span 0 (four (below 𝕋 i) i n (u - a) (v - a)) (crossTo d c u v) a b := .chk fun _ => Is.refl.eq <| by
  --> ⊢ ↑(link (below (tape d (chainTask c)) i) n (u - a) (v - a) 3 (link (below (tape d (chainTask c)) i) n (u - a) (v - a) 2 (link (below (tape d (chainTask c)) i) n (u - a) (v - a) 1 (crossOf (below (tape d (chainTask c)) i (v - a)) (coef (u - a)))))) = ↑0 + (crossTo d c u v b - crossTo d c u v a)
  rw [h, crossTo, sum_range_add, ← crossTo]
  --> ⊢ … = ↑0 + (crossTo d c u v a + ∑ x ∈ range (min n 3 + 1), ↑(crossOf (tape d (chainTask c) (v - (a + x))) (coef (u - (a + x)))) - crossTo d c u v a)
  obtain - | - | - | n := n <;> simp (disch := omega) [link, below, if_pos, sum_range_succ, Nat.sub_sub]

theorem shortRun_is (hn : n < 28) (ha : a = p) (hb : b = a + n + 1) : Span 0 (shortRun (below 𝕋 i) i n (u - p) (v - p)) (crossTo d c u v) a b :=
  .chk fun _ => .eq (Span.sum (x := 0) (a := a) (b := b) 4 (by omega) (by omega) fun t _ => by
    --> ⊢ Span 0 (four (below (tape d (chainTask c)) i) i (n - 4 * t % 32) (u - p - 4 * t % 32) (v - p - 4 * t % 32)) (?m.49 x✝¹) (min (a + 4 * t) b) (min (a + 4 * (t + 1)) b)
    convert four_is (d := d) (c := c) (u := u) (v := v) (i := i) (n := n - 4 * t) ?_ using 2 <;> omega) (by simp)

theorem longRun_is (h : colLast g < 28) (hm : colMore g < 7) : Is (longRun (below 𝕋 i) i g u v) (crossTo d c (u - 1) v (runLen g)) :=
  .eq (Span.sum (a := 0) (b := 28 * colMore g + colLast g + 1) 28 hm (by omega) fun t _ => by apply shortRun_is <;> grind) (by simp [crossTo, runLen])

theorem cross_eq (hg : g ≠ 0) (he : colEnd g < zoneLen z) (hl : runLen g ≤ colEnd g + 1) (hn : n ≤ colNeg g) (hu : colCoef g - n * colNeg g = u)
    (h : zeroOk (runLen g) u = 1) : ∑ f ∈ range (2 * zoneLen z), coefOf g f n * fieldVal d c z q f
      = crossTo d c (u - 1) (16 * zoneAt z + q * zoneLen z + colEnd g) (runLen g) - coef u := by
  simp only [zeroOk, flag, ↓unhint] at h
  --> h : coef u = ∑ x ∈ range (runLen g), crossOf 9223372037928517632 (coef (u - 1 - x))
  rw [h, sum_blocks, crossTo, Nat.cast_sum, ← sum_sub_distrib]; clear h
  --> ⊢ ∑ j ∈ range (zoneLen z), ∑ k ∈ range 2, ↑(coefOf g (2 * j + k) n) * fieldVal d c z q (2 * j + k) = ∑ x ∈ range (runLen g), (↑(crossOf (tape d (chainTask c) (16 * zoneAt z + q * zoneLen z + colEnd g - x)) (coef (u - 1 - x))) - ↑(crossOf 9223372037928517632 (coef (u - 1 - x))))
  refine (sum_of_injOn (colEnd g - ·) (by intro; grind) (by intro; grind) (fun t _ e => ?_) fun t ht => ?_).symm
  --> t : ℕ;  x✝ : t ∈ range (zoneLen z);  e : t ∉ (fun x => colEnd g - x) '' ↑(range (runLen g))
  --> ⊢ ∑ k ∈ range 2, ↑(coefOf g (2 * t + k) n) * fieldVal d c z q (2 * t + k) = 0
  · simp [sum_range_succ, coefOf, Nat.mul_add_div, show ¬(t ≤ colEnd g ∧ colEnd g < t + runLen g) from fun _ => e ⟨colEnd g - t, by grind⟩]
  --> t : ℕ;  ht : t ∈ range (runLen g)
  --> ⊢ ↑(crossOf (tape d (chainTask c) (… - t)) (coef (u - 1 - t))) - ↑(crossOf 9223372037928517632 (coef (u - 1 - t))) = ∑ k ∈ range 2, ↑(coefOf g (2 * (colEnd g - t) + k) n) * fieldVal d c z q (2 * (colEnd g - t) + k)
  · rw [mem_range] at ht
    --> ht : t < runLen g
    simp (disch := omega) [sum_range_succ, coefOf, fieldVal, Nat.mul_add_div, if_pos, hu, Nat.sub_sub_self, halfWord, crossOf, Nat.add_sub_assoc]; ring_nf

theorem column_is (h : colOk (zoneLen z) g = 1) (hw : laneAt w = zoneAt z) (hq : q < 256) (ha : Is a y) :
    Is (column (below 𝕋 i) i w q g a) (y + colVal d c z q g) := by
  by_cases hg : g = 0; /-> hg : g = 0 -/ · simpa [column, colVal, coefOf, hg]
  --> hg : ¬g = 0
  obtain ⟨s, e, l, ⟨last, more⟩, P, N⟩ := (flag.1 h).resolve_left hg
  --> s : colStride g = zoneLen z;  e : colEnd g < zoneLen z;  l : runLen g ≤ colEnd g + 1
  --> last : colLast g < 28;  more : colMore g < 7;  P : zeroOk (runLen g) (colCoef g) = 1
  --> N : colNeg g = 0 ∨ zeroOk (runLen g) (colCoef g - colNeg g) = 1
  have L {u v} := @longRun_is d c g i u v last more
  --> L : ∀ {u v : ℕ}, Is (longRun (below (tape d (chainTask c)) i) i g u v) (crossTo d c (u - 1) v (runLen g))
  simp only [column, colVal, hg, if_false, twice_eq, hw, s, Nat.mod_eq_of_lt hq, sub_mul, sum_sub_distrib, cross_eq hg e l (Nat.zero_le _) (by simp) P]
  have F : g % W32 < 2097152 → colNeg g = 0 ∧ colMore g = 0 := by unfold colNeg colMore; /-> ⊢ g % 4294967296 < 2097152 → g / 16777216 % 256 = 0 ∧ g / 2097152 % 8 = 0 -/ omega
  split_ifs with f n
  --> f : g % 4294967296 < 2097152
  --> ⊢ Is (minus (a + shortRun (below (tape d (chainTask c)) i) i (colLast g) (colCoef g - 1) (16 * zoneAt z + q * zoneLen z + colEnd g)) (coef (colCoef g))) (y + (crossTo d c (colCoef g - 1) (16 * zoneAt z + q * zoneLen z + colEnd g) (runLen g) - ↑(coef (colCoef g)) - ∑ x ∈ range (2 * zoneLen z), ↑(coefOf g x 1) * fieldVal d c z q x))
  · exact ((ha.add (shortRun_is (p := 0) last rfl rfl)).minus .refl).eq (by simp [coefOf, runLen, F f, crossTo]; /-> ⊢ y + ∑ x ∈ range (colLast g + 1), ↑(crossOf (tape d (chainTask c) (16 * zoneAt z + q * zoneLen z + colEnd g - x)) (coef (colCoef g - 1 - x))) - ↑(coef (colCoef g)) = y + (∑ x ∈ range (colLast g + 1), ↑(crossOf (tape d (chainTask c) (16 * zoneAt z + q * zoneLen z + colEnd g - x)) (coef (colCoef g - 1 - x))) - ↑(coef (colCoef g))) -/ ring)
  --> f : ¬g % 4294967296 < 2097152;  n : colNeg g = 0
  --> ⊢ Is (minus (a + longRun (below (tape d (chainTask c)) i) i g (colCoef g) (16 * zoneAt z + q * zoneLen z + colEnd g)) (coef (colCoef g))) (y + (crossTo d c (colCoef g - 1) (16 * zoneAt z + q * zoneLen z + colEnd g) (runLen g) - ↑(coef (colCoef g)) - ∑ x ∈ range (2 * zoneLen z), ↑(coefOf g x 1) * fieldVal d c z q x))
  · exact ((ha.add L).minus .refl).eq (by simp [coefOf, n]; /-> ⊢ y + … - ↑(coef (colCoef g)) = y + (crossTo d c (colCoef g - 1) (16 * zoneAt z + q * zoneLen z + colEnd g) (runLen g) - ↑(coef (colCoef g))) -/ ring)
  --> f : ¬g % 4294967296 < 2097152;  n : ¬colNeg g = 0  ⊢ (long)
  · exact ((((ha.add L).minus .refl).add .refl).minus L).eq (by rw [cross_eq hg e l (by omega) (by simp) (N.resolve_left n)]; ring)

theorem horner_succ (x n) : horner x (n + 1) = BB * horner x n + x n := by
  simp [horner, sum_range_succ', mul_sum, pow_succ', mul_assoc, Nat.sub_sub, add_comm 1]

theorem lane_is (h : laneOk w o l z f p = 1)
    (hx : ∀ k ≤ outHidden o + l, ∀ a y, Is a y → Is (column (below 𝕋 i) i w (source f r t) (col (outCol o + k)) a) (y + x k)) :
    Is (laneDigit (below 𝕋 i) i w r t)
      (ZP + (rounded x (outHidden o) (l + 1) - BB * rounded x (outHidden o) l) + ↑(if p ≠ 0 ∧ r = t then pow2 (p - 1) else 0)) := by
  obtain ⟨e, top, depth, -, rfl, rfl⟩ := flag.1 h
  --> e : laneCol w = outCol o + (outHidden o + l);  top : laneTop w = 1 - l
  --> depth : laneDepth w = if l = 0 then outHidden o else min (outHidden o + l) 2
  --> hx : ∀ k ≤ outHidden o + l, ∀ (a : ℕ) (y : ℤ), Is a y → Is (column (below (tape d (chainTask c)) i) i w (source (laneFlip w) r t) (col (outCol o + k)) a) (y + x k)
  --> h : laneOk w o l z (laneFlip w) (lanePad w) = 1
  --> ⊢ Is … (… + ↑(if lanePad w ≠ 0 ∧ r = t then pow2 (lanePad w - 1) else 0))
  simp only [laneDigit, rounded, Nat.succ_ne_zero, if_false, ← Nat.add_assoc, horner_succ]
  generalize source _ r t = q, below 𝕋 i = tp, (if lanePad w ≠ 0 ∧ r = t then pow2 _ else 0) = p, hn : outHidden o + l = n at *
  --> q : ℕ;  tp : ℕ → ℕ;  n : ℕ;  hn : outHidden o + l = n;  e : laneCol w = outCol o + n
  --> depth : laneDepth w = if l = 0 then outHidden o else min n 2
  --> hx : ∀ k ≤ n, ∀ (a : ℕ) (y : ℤ), Is a y → Is (column tp i w q (col (outCol o + k)) a) (y + x k)
  --> ⊢ (long)
  have C (j) {a y} (h : Is a y) (_ : j ≤ n) : Is (column tp i w q (col (laneCol w - j)) a) (y + x (n - j)) := by
    rw [e, Nat.add_sub_assoc ‹_›]; /-> ⊢ Is (column tp i w q (col (outCol o + (n - j))) a) (y + x (n - j)) -/ exact hx _ (by omega) _ _ h
  have H (j) (_ : j < n) := show n - (j + 1) + 1 = n - j by omega ▸ horner_succ x (n - (j + 1))
  --> H : ∀ j < n, horner x (n - j) = 134217728 * horner x (n - (j + 1)) + x (n - (j + 1))  ⊢ (long)
  clear hx e h
  suffices h : Is (carries tp i w q) (W62 + BB * (horner x n - W33 * if l = 0 then 0 else (horner x n + W32) / W33)) from
    .chk fun _ _ => by have := C 0 h (by omega); simp only [Is, Nat.sub_zero] at this; omega
  --> ⊢ Is (carries tp i w q) (4611686018427387904 + 134217728 * (horner x n - 8589934592 * if l = 0 then 0 else (horner x n + 4294967296) / 8589934592))
  split_ifs at depth ⊢
  --> h✝ : l = 0;  depth : laneDepth w = outHidden o
  --> ⊢ Is (carries tp i w q) (4611686018427387904 + 134217728 * (horner x n - 8589934592 * 0))
  · have S (j) {a} (h : Is a (W62 + BB * horner x (n - (j + 1)))) : Is (carryIf tp i w q (j + 1) a) (W62 + BB * horner x (n - j)) := by
      unfold carryIf; split; swap; /-> h✝ : ¬j + 1 ≤ laneDepth w  ⊢ Is 4611686018427387904 (4611686018427387904 + 134217728 * horner x (n - j)) -/ simp [show n - j = 0 by omega, horner, Is]
      --> h✝ : j + 1 ≤ laneDepth w
      --> ⊢ Is (carry tp i w q (j + 1) a) (4611686018427387904 + 134217728 * horner x (n - j))
      have a := C (j + 1) h (by omega); have := H j (by omega)
      --> h : Is a✝ (4611686018427387904 + 134217728 * horner x (n - (j + 1)))
      --> a : Is (column tp i w q (col (laneCol w - (j + 1))) a✝) (4611686018427387904 + 134217728 * horner x (n - (j + 1)) + x (n - (j + 1)))
      --> this : horner x (n - j) = 134217728 * horner x (n - (j + 1)) + x (n - (j + 1))
      --> ⊢ Is (carry tp i w q (j + 1) a✝) (4611686018427387904 + 134217728 * horner x (n - j))
      simp only [carry, leftover, Is, minus] at a ⊢; /-> a : column tp i w q (col (laneCol w - (j + 1))) a✝ ≤ 18446744073709551615 → ↑… = … + x (n - (j + 1))  ⊢ (long) -/ split_ifs <;> omega
    convert S 0 <| S 1 <| S 2 <| S 3 <| S 4 <| S 5 <| S 6 (a := W62) (by simp [show n - 7 = 0 by unfold laneDepth at depth; omega, horner, Is]) using 1 <;>
      simp only [carries, Nat.reduceAdd, carryIf, Nat.sub_zero]
    obtain - | - | - | _ := laneDepth w <;> simp
    --> ⊢ 4611686018427387904 + 134217728 * (horner x n - 8589934592 * 0) = 4611686018427387904 + 134217728 * horner x n
    simp
  --> h✝ : ¬l = 0;  depth : laneDepth w = min n 2
  --> ⊢ Is (carries tp i w q) (4611686018427387904 + 134217728 * (horner x n - 8589934592 * ((horner x n + 4294967296) / 8589934592)))
  have S (j) {a y} (h : Is a y) (hj : j ≤ n) : Is (carry tp i w q j a) (BB * (30064771072 + (W32 + y + x (n - j)) % W33)) := by
    have a := C j h hj
    --> h : Is a✝ y;  a : Is (column tp i w q (col (laneCol w - j)) a✝) (y + x (n - j))
    --> ⊢ Is (carry tp i w q j a✝) (134217728 * (30064771072 + (4294967296 + y + x (n - j)) % 8589934592))
    simp only [carry, leftover, Is, minus] at a ⊢; /-> a : column tp i w q (col (laneCol w - j)) a✝ ≤ 18446744073709551615 → ↑… = y + x (n - j)  ⊢ (long) -/ split_ifs <;> omega
  have a := H 0 (by omega)
  --> a : horner x (n - 0) = 134217728 * horner x (n - (0 + 1)) + x (n - (0 + 1))
  simp only [carries, Nat.sub_zero, Nat.zero_add] at a ⊢; split_ifs <;> try omega
  --> a : horner x n = 134217728 * horner x (n - 1) + x (n - 1);  h✝¹ : ¬laneDepth w = 0
  --> h✝ : laneDepth w = 1  ⊢ Is (carry tp i w q 1 4611686018427387904) …
  · have : horner x (n - 1) = 0 := by rw [show n = 1 by omega]; /-> ⊢ horner x (1 - 1) = 0 -/ rfl
    exact (S 1 .refl (by omega)).eq (by omega)
  --> a : horner x n = 134217728 * horner x (n - 1) + x (n - 1);  h✝² : ¬laneDepth w = 0
  --> h✝¹ : ¬laneDepth w = 1;  h✝ : laneDepth w = 2
  --> ⊢ Is (carry tp i w q 1 (carry tp i w q 2 4611686018427387904)) …
  · have : _ = _ * horner x (n - 2) + x (n - 2) := H 1 (by omega)
    --> this : horner x (n - 1) = 134217728 * horner x (n - 2) + x (n - 2)
    exact (S 1 (S 2 .refl (by omega)) (by omega)).eq (by omega)

end
end Tape
end

section -- Tape2.Fields
/-! Positions hold sums of shifted dot products. -/
namespace Tape
open Finset Numerics Chance
noncomputable section

variable (d : Draw) (c k : ℕ)

def table : ℕ → ℕ := if k = 0 then stat else locWord d

def sdigit (x t : ℕ) : ℤ := statDigit (table d k) x t - ZA

structure GoodRow (x T a : ℕ) : Prop where
  lt : x < W31
  side : (sideOf (table d k) k x : ℤ) = W62 + 993043717835194368 * (T + 1) - ↑(∑ t ∈ range (T + 1), rowPairs 4611686018695823360 (table d k) (8 * (x - t) + 7))
  word : ∀ j < 8, table d k (8 * x + j) % W34 ≤ 167772160 ∧ table d k (8 * x + j) / W34 ≤ 167772160
  sum : ∑ t ∈ range 16, |sdigit d k x t| ≤ sumTo k (a + 1) - sumTo k a

def GoodStat (w : ℕ) : Prop := ∀ r < 16, ∀ T < stripLen w, GoodRow d k (rowAt w r T) (T % 7) (stripAt w / 16 + T)

def tileDot (q a b T : ℕ) : ℤ := ∑ t ∈ range 16, sdigit d k (rowAt a (q / 16) T) t * digit d c b (q % 16) T t

def dotTo (q a b n : ℕ) : ℤ := ∑ T ∈ range n, tileDot d c k q a b T

def jobVal (w : ℕ) (x : ℤ) : ℤ := if jobUp w = 0 then x / pow2 (jobShift w) else x * pow2 (jobShift w)

def jobsTo (q y n : ℕ) : ℤ :=
  ∑ t ∈ range n, letI w := job (y + t); jobVal w (dotTo d c k q (strip (jobLeft w)) (strip (jobRight w)) (countOf (jobLast w)))

def Pair (a b n : ℕ) : Prop := GoodStat d k a ∧ IsStrip c b ∧ n ≤ min (stripLen a) (stripLen b)

def GoodJob (w : ℕ) : Prop := countOk (jobLast w) = 1 ∧ jobShift w ≤ 61 ∧ Pair d c k (strip (jobLeft w)) (strip (jobRight w)) (countOf (jobLast w))

def GoodPiece (g : ℕ) : Prop := countOk (fieldLast g) = 1 ∧ ∀ t < jobCount g, GoodJob d c k (job (fieldJob g + t))

/-- What entry `q` of a half-step with table `k` relies on. -/
structure Ok (q : ℕ) : Prop where
  range : InRange d c
  kind : k < 2
  lt : q < 256

variable {d c k} {a b e f g i j n q r s t w x y z T : ℕ}

theorem octal (h : countOk n = 1) : ∃ a < 7, ∃ b < 7, ∃ c < 7, n = a + 8 * b + 64 * c ∧ countOf n = a + 7 * b + 49 * c + 1 := by
  obtain ⟨a, b, c⟩ := flag.1 h
  --> a : n % 8 < 7;  b : n / 8 % 8 < 7;  c : n / 64 < 7
  exact ⟨_, a, _, b, _, c, by have := Nat.div_div_eq_div_mul n 8 8; omega, rfl⟩

theorem side_eq (h : IsStrip c w) (hr : r < 16) (hT : T % 7 = 0) (hn : n < 7) (hl : T + n < stripLen w) :
    𝕋 (tileAt w r (T + n) + 8) = ∑ t ∈ range (n + 1), rowPairs 1441151880842444800 𝕋 (tileAt w r (T + t) + 7) := by
  induction n using Nat.strong_induction_on with | _ n ih =>
  --> ih : ∀ m < n, m < 7 → T + m < stripLen w → tape d (chainTask c) (tileAt w r (T + m) + 8) = ∑ t ∈ range (m + 1), rowPairs 1441151880842444800 (tape d (chainTask c)) (tileAt w r (T + t) + 7)
  rw [(h.word hr hl (by omega) rfl).2, sum_range_succ_comm]
  --> ⊢ stripWord (below (tape d (chainTask c)) (tileAt w r (T + n) + 8)) (tileAt w r (T + n) + 8) (zoneOf (baseOf c) (stripAt w / 16)) r (T + n) 8 = rowPairs 1441151880842444800 (tape d (chainTask c)) (tileAt w r (T + n) + 7) + ∑ x ∈ range n, rowPairs 1441151880842444800 (tape d (chainTask c)) (tileAt w r (T + x) + 7)
  simp only [stripWord, if_true, twice_eq, Nat.le_add_left]
  --> ⊢ (rowPairs 1441151880842444800 … (tileAt w r (T + n) + 8 - 1) + if (T + n) % 7 = 0 then 0 else below (tape d (chainTask c)) (tileAt w r (T + n) + 8) (tileAt w r (T + n) + 8 - 1 - 8)) = …
  refine congrArg₂ _ (by simp [rowPairs, below]) ?_
  --> ⊢ (if (T + n) % 7 = 0 then 0 else …) = …
  obtain - | n := n; /-> ih : ∀ m < 0, m < 7 → T + m < stripLen w → tape d (chainTask c) (tileAt w r (T + m) + 8) = ∑ t ∈ range (m + 1), rowPairs 1441151880842444800 (tape d (chainTask c)) (tileAt w r (T + t) + 7);  hn : 0 < 7;  hl : T + 0 < stripLen w  ⊢ (if (T + 0) % 7 = 0 then 0 else below (tape d (chainTask c)) (tileAt w r (T + 0) + 8) (tileAt w r (T + 0) + 8 - 1 - 8)) = ∑ x ∈ range 0, … -/ · simp [hT]
  --> ih : ∀ m < n + 1, …;  hn : n + 1 < 7;  hl : T + (n + 1) < stripLen w
  --> ⊢ (if (T + (n + 1)) % 7 = 0 then 0 else below (tape d (chainTask c)) (tileAt w r (T + (n + 1)) + 8) (tileAt w r (T + (n + 1)) + 8 - 1 - 8)) = ∑ x ∈ range (n + 1), …
  rw [← ih n (by omega) (by omega) (by omega), if_neg (by omega), below, if_pos (by omega), tileAt, tileAt]; /-> ⊢ tape d (chainTask c) (stripAt w + 9 * (r * stripLen w + (T + (n + 1))) + 8 - 1 - 8) = tape d (chainTask c) (stripAt w + 9 * (r * stripLen w + (T + n)) + 8) -/ congr 1

theorem winograd {u v : ℕ} (hu : u % W34 < W30) (hv : v % W34 < W30) : (pairOf (u + v) : ℤ) = pairOf (4611686018695823360 + u)
    + pairOf (1441151880842444800 + v) - (ZA + ZP) ^ 2 + (↑(u / W34) - ZA) * (↑(v % W32) - ZP) + (↑(u % W32) - ZA) * (↑(v / W34) - ZP) := by
  have e {u v : ℕ} (_ : u % W34 < 2 ^ 30) (_ : v % W34 < 2 ^ 30) : pairOf (u + v) = (u / W34 + v / W34) * (u % W32 + v % W32) :=
    congrArg₂ _ (by omega) (by omega)
  rw [e hu hv, e (by simp) hu, e (by simp) hv]
  --> ⊢ ↑((u / 17179869184 + v / 17179869184) * (u % 4294967296 + v % 4294967296)) = ↑((4611686018695823360 / 17179869184 + u / 17179869184) * (4611686018695823360 % 4294967296 + u % 4294967296)) + ↑((1441151880842444800 / 17179869184 + v / 17179869184) * (1441151880842444800 % 4294967296 + v % 4294967296)) - (83886080 + 268435456) ^ 2 + … + …
  generalize u % W32 = a, u / W34 = b, v % W32 = x, v / W34 = y
  --> a b x y : ℕ
  --> ⊢ ↑((b + y) * (a + x)) = ↑((4611686018695823360 / 17179869184 + b) * (4611686018695823360 % 4294967296 + a)) + ↑((1441151880842444800 / 17179869184 + y) * (1441151880842444800 % 4294967296 + x)) - (83886080 + 268435456) ^ 2 + (↑b - 83886080) * (↑x - 268435456) + (↑a - 83886080) * (↑y - 268435456)
  push_cast; /-> ⊢ (↑b + ↑y) * (↑a + ↑x) = (268435456 + ↑b) * (268435456 + ↑a) + (83886080 + ↑y) * (83886080 + ↑x) - 124130464729399296 + (↑b - 83886080) * (↑x - 268435456) + (↑a - 83886080) * (↑y - 268435456) -/ ring

theorem shifted_is {v : ℤ} (hw : jobShift w ≤ 61) (h : Is s (W61 + v)) : Is (shifted w s) (W61 + jobVal w v) := .chk fun l => by
  --> ⊢ Is (if jobUp w = 0 then s / scale (2 * jobShift w + 1) + scale (2 * jobShift w + 1 - 1) else minus s (scale (2 * jobShift w + 1 - 1)) * scale (2 * jobShift w + 1)) (2305843009213693952 + jobVal w v)
  obtain ⟨m, e⟩ : pow2 (jobShift w) ∣ W61 := pow_dvd_pow 2 hw
  have p : 0 < pow2 (jobShift w) := Nat.two_pow_pos _
  simp [scale, jobVal, Nat.mul_add_div, Nat.div_eq_of_eq_mul_right p e]
  --> ⊢ Is (if jobUp w = 0 then s / pow2 (jobShift w) + (2305843009213693952 - m) else minus s (2305843009213693952 - m) * pow2 (jobShift w)) (2305843009213693952 + if jobUp w = 0 then v / ↑(pow2 (jobShift w)) else v * ↑(pow2 (jobShift w)))
  generalize pow2 _ = n at *
  --> n : ℕ;  e : 2305843009213693952 = n * m;  p : 0 < n
  --> ⊢ Is (if jobUp w = 0 then s / n + (2305843009213693952 - m) else minus s (2305843009213693952 - m) * n) (2305843009213693952 + if jobUp w = 0 then v / ↑n else v * ↑n)
  have hm : m ≤ W61 := e ▸ Nat.le_mul_of_pos_left m p
  zify at e
  --> e : 2305843009213693952 = ↑n * ↑m
  split
  --> h✝ : jobUp w = 0  ⊢ Is (s / n + (2305843009213693952 - m)) (2305843009213693952 + v / ↑n)
  · refine Is.refl.eq ?_
    --> ⊢ ↑(s / n + (2305843009213693952 - m)) = 2305843009213693952 + v / ↑n
    push_cast [hm, h l]; rw [e, Int.mul_add_ediv_left _ _ (by omega)]; /-> ⊢ ↑m + v / ↑n + (↑n * ↑m - ↑m) = ↑n * ↑m + v / ↑n -/ ring
  --> h✝ : ¬jobUp w = 0  ⊢ Is (minus s (2305843009213693952 - m) * n) (2305843009213693952 + v * ↑n)
  · intro k
    --> k : minus s (2305843009213693952 - m) * n ≤ 18446744073709551615
    --> ⊢ ↑(minus s (2305843009213693952 - m) * n) = 2305843009213693952 + v * ↑n
    push_cast [h.minus .refl ((Nat.le_mul_of_pos_right _ p).trans k), hm]; /-> ⊢ (2305843009213693952 + v - (2305843009213693952 - ↑m)) * ↑n = 2305843009213693952 + v * ↑n -/ linear_combination -e

theorem of_joined (h : w = joined x y) (_ : w ≤ MAX) : w % W31 = x / W31 ∧ w / W33 = y := by
  unfold joined at h; split_ifs at h; swap; /-> h✝ : ¬x < 4611686018427387904;  h : w = 18446744073709551615 + 1 -/ omega
  --> h✝ : x < 4611686018427387904;  h : w = x / 2147483648 + 8589934592 * y
  have : x / W31 < W31 := by omega
  generalize x / W31 = a at *; /-> a : ℕ;  h : w = a + 8589934592 * y;  this : a < 2147483648  ⊢ w % 2147483648 = a ∧ w / 8589934592 = y -/ omega

namespace Ok
variable (ok : Ok d c k q)
include ok

theorem tile (h : Pair d c k a b e) (he : T + t < e) (ht : t < 7) (hi : tileAt b (q % 16) T + 66 < i) :
    Is (small 2 (halfTile (below 𝕋 i) (table d k) z (8 * rowAt a (q / 16) T + 66) (tileAt b (q % 16) T + 66) t))
      (rowPairs 4611686018695823360 (table d k) (8 * rowAt a (q / 16) (T + t) + 7) + rowPairs 1441151880842444800 𝕋 (tileAt b (q % 16) (T + t) + 7)
        - 993043717835194368 + tileDot d c k q a b (T + t)) := by
  obtain ⟨ha, hb, _⟩ := h
  --> ha : GoodStat d k a;  hb : IsStrip c b;  right✝ : e ≤ min (stripLen a) (stripLen b)
  have := ok.lt
  --> this : q < 256
  have e := sum_eq fun j (hj : j < 8) => winograd (((ha (q / 16) (by omega) (T + t) (by omega)).word j hj).1.trans_lt (by simp))
    (digit_eq ok.range hb (r := q % 16) (T := T + t) (t := 2 * j) (by omega) (by omega) (by omega)).1.1
  --> he : T + t < e✝;  right✝ : e✝ ≤ min (stripLen a) (stripLen b)
  have u (h) (_ : h < 2) : 8 * rowAt a (q / 16) T + 66 - (63 - (8 * t % 64 + 4 * h % 8) % 64) = 8 * rowAt a (q / 16) (T + t) + (4 * h + 3) ∧
      tileAt b (q % 16) T + 66 - (63 - (9 * t % 64 + 4 * h % 8) % 64) = tileAt b (q % 16) (T + t) + (4 * h + 3) := by
    simp (disch := omega) only [rowAt, tileAt, Nat.mod_eq_of_lt]; /-> ⊢ 8 * (stripAt a + (q / 16 * stripLen a + T)) + 66 - (63 - (8 * t + 4 * h)) = 8 * (stripAt a + (q / 16 * stripLen a + (T + t))) + (4 * h + 3) ∧ stripAt b + 9 * (q % 16 * stripLen b + T) + 66 - (63 - (9 * t + 4 * h)) = stripAt b + 9 * (q % 16 * stripLen b + (T + t)) + (4 * h + 3) -/ omega
  have : tileAt b (q % 16) (T + t) + 7 < i := by unfold tileAt at hi ⊢; /-> hi : stripAt b + 9 * (q % 16 * stripLen b + T) + 66 < i  ⊢ stripAt b + 9 * (q % 16 * stripLen b + (T + t)) + 7 < i -/ omega
  rw [small_eq (by omega)]
  --> ⊢ Is (∑ t_1 ∈ Finset.range 2, halfTile (below (tape d (chainTask c)) i) (table d k) z (8 * rowAt a (q / 16) T + 66) (tileAt b (q % 16) T + 66) t t_1) …
  refine (Is.sum fun h hh => .chk fun _ => .refl).eq ?_
  simp (disch := omega) only [sum_range_succ, sum_range_zero, ↓u, below, ↓if_pos, rowPairs, tileDot, sdigit, digit, digitAt, statDigit] at e ⊢
  simp [halfOf] at e ⊢; linear_combination e

theorem short (h : Pair d c k a b e) (hT : T % 7 = 0) (hs : s = T + (min n 6 + 1)) (he : s ≤ e)
    (hx : x = rowAt a (q / 16) 0 + T) (hy : y = tileAt b (q % 16) 0 + 9 * T) :
    Span W61 (shortDot (below 𝕋 i) i (table d k) k z n x y) (dotTo d c k q a b) T s := by
  have := ok.lt
  --> this : q < 256
  have ⟨ha, hb, _⟩ := h
  --> ha : GoodStat d k a;  hb : IsStrip c b;  right✝ : e ≤ min (stripLen a) (stripLen b)
  have hn := min_le_right n 6
  --> hn : min n 6 ≤ 6
  unfold shortDot; generalize min n 6 = n at *
  --> hs : s = T + (n + 1);  hn : n ≤ 6
  --> ⊢ Span 2305843009213693952 (have v := y % 4294967296 + 66; have l := 63 - (9 * n + 5) % 64; chk (v < i) (minus ((small (n + 1) fun t => small 2 (halfTile (below (tape d (chainTask c)) i) (table d k) z (8 * (x % 4294967296) + 66) v t)) + sideOf (table d k) k (x % 4294967296 + n)) (chk (l ≤ v) (2305843009213693952 + below (tape d (chainTask c)) i (v - l))))) (dotTo d c k q a b) T s
  have R := ha (q / 16) (by omega) (T + n) (by omega)
  --> R : GoodRow d k (rowAt a (q / 16) (T + n)) ((T + n) % 7) (stripAt a / 16 + (T + n))
  have := R.lt
  --> this : rowAt a (q / 16) (T + n) < 2147483648
  have := (hb.word (d := d) (r := q % 16) (T := T) (j := 0) (by omega) (by omega) (by omega) rfl).1
  --> this : tileAt b (q % 16) T + 0 < min (256 * taskLen (chainTask c)) 2147483648
  have ⟨u, v, w⟩ : x % W32 = rowAt a (q / 16) T ∧ y % W32 = tileAt b (q % 16) T ∧
      tileAt b (q % 16) T + 66 - (63 - (9 * n + 5) % 64) = tileAt b (q % 16) (T + n) + 8 := by clear R; unfold rowAt tileAt at *; omega
  simp only [u, v]; clear u v hx hy
  refine .chk fun hi => ?_
  --> hi : tileAt b (q % 16) T + 66 < i  ⊢ (long)
  rw [small_eq (by omega), below, if_pos (by omega), w, side_eq hb (by omega) hT (by omega) (by omega)]
  refine (((Is.sum fun t _ => ok.tile h (by omega) (by omega) hi).add .refl).minus (.chk fun _ => .refl)).eq ?_
  rw [show rowAt a (q / 16) T + n = rowAt a (q / 16) (T + n) by unfold rowAt; omega, R.side, show (T + n) % 7 = n by omega, hs, dotTo, sum_range_add _ T,
    ← sum_flip fun t => rowPairs .., sum_eq (f := fun t => rowPairs ..) fun t _ => by rw [show rowAt a (q / 16) (T + n) - (n - t) = rowAt a (q / 16) (T + t) by unfold rowAt; /-> t : ℕ;  x✝ : t < n + 1  ⊢ stripAt a + (q / 16 * stripLen a + (T + n)) - (n - t) = stripAt a + (q / 16 * stripLen a + (T + t)) -/ omega]]
  simp [sum_add_distrib, dotTo]; ring

theorem long (h : Pair d c k a b e) (hT : T % 7 = 0) (hn : n % 8 < 7 ∧ n / 8 < 7) (hs : s = T + n % 8 + 7 * (n / 8) + 1) (he : s ≤ e)
    (hx : x = rowAt a (q / 16) 0 + T) (hy : y = tileAt b (q % 16) 0 + 9 * T) :
    Span W61 (longDot (below 𝕋 i) i (table d k) k n x y) (dotTo d c k q a b) T s := by
  rw [longDot, Nat.mod_eq_of_lt (by omega)]
  --> ⊢ Span 2305843009213693952 (minus (small (n / 8 + 1) fun t => shortDot (below (tape d (chainTask c)) i) i (table d k) k 802 (n - 8 * t) (x + 7 * t) (y + 63 * t)) (2305843009213693952 * (n / 8))) (dotTo d c k q a b) T s
  exact .tree 7 hn.2 (by omega) fun t _ => by rw [min_eq_left (by omega)]; /-> t : ℕ;  x✝ : t ≤ n / 8  ⊢ Span 2305843009213693952 (shortDot (below (tape d (chainTask c)) i) i (table d k) k 802 (n - 8 * t) (x + 7 * t) (y + 63 * t)) (dotTo d c k q a b) (T + 7 * t) (min (T + 7 * (t + 1)) s) -/ apply ok.short h <;> omega

theorem any (h : Pair d c k a b e) (hn : countOk n = 1) (_ : n < 128) (he : countOf n = e) (hx : x = rowAt a (q / 16) 0) (hy : y = tileAt b (q % 16) 0) :
    Span W61 (anyDot i (shortDot (below 𝕋 i) i (table d k) k 800) (longDot (below 𝕋 i) i (table d k) k) n x y) (dotTo d c k q a b) 0 e := by
  obtain ⟨_, _, _, _, _, _, _⟩ := octal hn
  --> left✝² : w✝² < 7;  left✝¹ : w✝¹ < 7;  left✝ : w✝ < 7
  --> right✝ : n = w✝² + 8 * w✝¹ + 64 * w✝ ∧ countOf n = w✝² + 7 * w✝¹ + 49 * w✝ + 1
  have S (n x y T) := ok.short (i := i) (z := 800) (n := n) (x := x) (y := y) (T := T) (s := e) h
  --> S : ∀ (n x y T : ℕ), T % 7 = 0 → e = T + (min n 6 + 1) → e ≤ e → x = rowAt a (q / 16) 0 + T → y = tileAt b (q % 16) 0 + 9 * T → Span 2305843009213693952 (shortDot (below (tape d (chainTask c)) i) i (table d k) k 800 n x y) (dotTo d c k q a b) T e
  have L (n x y T s) := ok.long (i := i) (n := n) (x := x) (y := y) (T := T) (s := s) h
  --> L : ∀ (n x y T s : ℕ), T % 7 = 0 → n % 8 < 7 ∧ n / 8 < 7 → s = T + n % 8 + 7 * (n / 8) + 1 → s ≤ e → x = rowAt a (q / 16) 0 + T → y = tileAt b (q % 16) 0 + 9 * T → Span 2305843009213693952 (longDot (below (tape d (chainTask c)) i) i (table d k) k n x y) (dotTo d c k q a b) T s
  generalize shortDot _ _ _ _ _ = short, longDot _ _ _ _ = long, dotTo _ _ _ _ _ _ = G, rowAt _ _ _ = u, tileAt _ _ _ = v at *
  --> short long : ℕ → ℕ → ℕ → ℕ;  G : ℕ → ℤ;  u v : ℕ;  hx : x = u;  hy : y = v
  --> S : ∀ (n x y T : ℕ), T % 7 = 0 → e = T + (min n 6 + 1) → e ≤ e → x = u + T → y = v + 9 * T → Span 2305843009213693952 (short n x y) G T e
  --> L : ∀ (n x y T s : ℕ), T % 7 = 0 → n % 8 < 7 ∧ n / 8 < 7 → s = T + n % 8 + 7 * (n / 8) + 1 → s ≤ e → x = u + T → y = v + 9 * T → Span 2305843009213693952 (long n x y) G T s
  --> ⊢ Span 2305843009213693952 (anyDot i short long n x y) G 0 e
  rw [anyDot, twice_eq]; split_ifs
  --> h✝ : n < 8  ⊢ Span 2305843009213693952 (short n x y) G 0 e
  · apply S <;> omega
  --> h✝¹ : ¬n < 8;  h✝ : n < 64  ⊢ Span 2305843009213693952 (long n x y) G 0 e
  · apply L <;> omega
  --> h✝² : ¬n < 8;  h✝¹ : ¬n < 64;  h✝ : n < 72
  --> ⊢ Span 2305843009213693952 (minus (long 54 x y + short (n - 64) (x + 49) (441 + y)) 2305843009213693952) G 0 e
  all_goals refine ((Is.add (L 54 x y 0 49 rfl (by decide) rfl (by omega) hx hy) (?_ : Span W61 _ G 49 e)).minus .refl).eq (by omega)
  --> ⊢ Span 2305843009213693952 (short (n - 64) (x + 49) (441 + y)) G 49 e
  · apply S <;> omega
  --> h✝ : ¬n < 72  ⊢ Span 2305843009213693952 (long (n - 64) (x + 49) (441 + y)) G 49 e
  · apply L <;> omega

theorem job (h : GoodJob d c k w) : Is (oneJob (below 𝕋 i) i (locWord d) (q + 256 * k) w)
    (W61 + jobVal w (dotTo d c k q (strip (jobLeft w)) (strip (jobRight w)) (countOf (jobLast w)))) := by
  have e := shifted_is h.2.1 (ok.any (i := i) h.2.2 h.1 (Nat.mod_lt _ (by simp)) rfl rfl rfl)
  --> e : Is (shifted w (anyDot i (shortDot (below (tape d (chainTask c)) i) i (table d k) k 800) (longDot (below (tape d (chainTask c)) i) i (table d k) k) (jobLast w) (rowAt (strip (jobLeft w)) (q / 16) 0) (tileAt (strip (jobRight w)) (q % 16) 0))) (2305843009213693952 + jobVal w (dotTo d c k q (strip (jobLeft w)) (strip (jobRight w)) (countOf (jobLast w)) - dotTo d c k q (strip (jobLeft w)) (strip (jobRight w)) 0))
  obtain ⟨-, hk, hq⟩ := ok
  --> hk : k < 2;  hq : q < 256
  rw [dotTo.eq_1 _ _ _ _ _ _ 0, sum_range_zero, sub_zero] at e
  --> e : Is … (2305843009213693952 + jobVal w (dotTo d c k q (strip (jobLeft w)) (strip (jobRight w)) (countOf (jobLast w))))
  simp only [oneJob, show (q + 256 * k) / 16 % 16 = q / 16 ∧ (q + 256 * k) % 16 = q % 16 ∧ (q + 256 * k < 256 ↔ k = 0) by omega]
  obtain rfl | rfl : k = 0 ∨ k = 1 := by omega
  all_goals simpa only [table, one_ne_zero, if_true, if_false] using e

theorem piece (h : GoodPiece d c k g) :
    Is (piece (below 𝕋 i) i (locWord d) (q + 256 * k) g) (W30 + (W61 + jobsTo d c k q (fieldJob g) (jobCount g))) := by
  refine Is.refl.add (.eq (?_ : Span W61 _ (jobsTo d c k q _) 0 (jobCount g)) (congrArg _ (sub_zero _)))
  obtain ⟨_, _, _, _, _, _, _⟩ := octal h.1; have e := jobCount.eq_1 g
  --> left✝² : w✝² < 7;  left✝¹ : w✝¹ < 7;  left✝ : w✝ < 7
  --> right✝ : fieldLast g = w✝² + 8 * w✝¹ + 64 * w✝ ∧ countOf (fieldLast g) = w✝² + 7 * w✝¹ + 49 * w✝ + 1
  --> e : jobCount g = if fieldJob g = 0 then 0 else countOf (fieldLast g)  ⊢ (long)
  replace h (t ht) := ok.job (i := i) (h.2 t ht)
  --> h : ∀ t < jobCount g, Is (oneJob (below (tape d (chainTask c)) i) i (locWord d) (q + 256 * k) (Numerics.job (fieldJob g + t))) (2305843009213693952 + jobVal (Numerics.job (fieldJob g + t)) (dotTo d c k q (strip (jobLeft (Numerics.job (fieldJob g + t)))) (strip (jobRight (Numerics.job (fieldJob g + t)))) (countOf (jobLast (Numerics.job (fieldJob g + t))))))
  --> ⊢ (long)
  generalize below 𝕋 i = tp, locWord d = S, q + _ = p, jobCount g = N at *
  --> tp S : ℕ → ℕ;  p N : ℕ;  e : N = if fieldJob g = 0 then 0 else countOf (fieldLast g)
  --> h : ∀ t < N, Is (oneJob tp i S p (Numerics.job (fieldJob g + t))) …
  --> ⊢ Span 2305843009213693952 (if fieldJob g = 0 then 2305843009213693952 else if fieldLast g < 8 then jobs1 tp i S p (fieldLast g) (fieldJob g) else if fieldLast g < 64 then jobs2 tp i S p (fieldLast g) (fieldJob g) else jobs3 tp i S p (fieldLast g) (fieldJob g)) (jobsTo d c k q (fieldJob g)) 0 N
  have A {n y a b} (_ : y = fieldJob g + a ∧ b = a + min n 6 + 1 ∧ b ≤ N) : Span W61 (jobs1 tp i S p n y) (jobsTo d c k q (fieldJob g)) a b :=
    by
      unfold jobs1; generalize hm : min n 6 = m at *
      --> m : ℕ;  hm : min n 6 = m;  x✝ : y = fieldJob g + a ∧ b = a + m + 1 ∧ b ≤ N
      --> ⊢ Span 2305843009213693952 (minus (small (m + 1) fun t => oneJob tp i S p (Numerics.job (y + t))) (2305843009213693952 * m)) (jobsTo d c k q (fieldJob g)) a b
      refine .tree 1 (by omega) (by omega) fun t _ => ?_
      --> t : ℕ;  x✝ : t ≤ m
      --> ⊢ Span 2305843009213693952 (oneJob tp i S p (Numerics.job (y + t))) (jobsTo d c k q (fieldJob g)) (min (a + 1 * t) b) (min (a + 1 * (t + 1)) b)
      rw [min_eq_left (by omega), min_eq_left (by omega), show y + t = fieldJob g + (a + t) by omega]
      --> ⊢ Span 2305843009213693952 (oneJob tp i S p (Numerics.job (fieldJob g + (a + t)))) (jobsTo d c k q (fieldJob g)) (a + 1 * t) (a + 1 * (t + 1))
      exact (h (a + t) (by omega)).eq (by simp only [one_mul, jobsTo, ← Nat.add_assoc a, sum_range_succ, add_sub_cancel_left, Nat.cast_ofNat])
  have B {n y a b} (_ : y = fieldJob g + a ∧ n % 8 < 7 ∧ n / 8 < 7 ∧ b = a + n % 8 + 7 * (n / 8) + 1 ∧ b ≤ N) :
      Span W61 (jobs2 tp i S p n y) (jobsTo d c k q (fieldJob g)) a b := .tree 7 (by omega) (by omega) fun t _ => A (by omega)
  split_ifs at e ⊢
  --> h✝ : fieldJob g = 0;  e : N = 0
  --> ⊢ Span 2305843009213693952 2305843009213693952 (jobsTo d c k q (fieldJob g)) 0 N
  exacts [by simp [e, Span, Is], A (by lia), B (by lia), .tree 49 (by lia) (by lia) fun t _ => B (by lia)]

theorem fields (hz : IsZone c z (16 * zoneLen z)) (hk : zoneKind z = k) (hf : f < 2 * zoneLen z) (hg : field (zoneFirst z + f) = g) :
    |fieldVal d c z q f| ≤ W30 ∧ (GoodPiece d c k g → fieldLow g = 0 → letI r := jobsTo d c k q (fieldJob g) (jobCount g) - W31 * fieldVal d c z q f
      |r| ≤ W30 ∧ (f % 2 = 0 → fieldLow (field (zoneFirst z + f + 1)) ≠ 0 → r = fieldVal d c z q (f + 1))) := by
  obtain ⟨a, b, _⟩ := div_mod (show f / 2 < zoneLen z by omega) ok.lt
  --> a : (q * zoneLen z + f / 2) / zoneLen z = q;  b : (q * zoneLen z + f / 2) % zoneLen z = f / 2
  --> right✝ : q * zoneLen z + f / 2 < 256 * zoneLen z
  have := ok.kind
  --> this : k < 2
  have : zoneLen z < 256 := by unfold zoneLen; /-> ⊢ z % 256 < 256 -/ omega
  simp +contextual only [fieldVal, abs_le, show f % 2 = 0 → (f + 1) / 2 = f / 2 ∧ (f + 1) % 2 ≠ 0 by omega, if_true, if_false]
  generalize q * _ + f / 2 = o at *
  --> o : ℕ;  a : o / zoneLen z = q;  b : o % zoneLen z = f / 2;  right✝ : o < 256 * zoneLen z  ⊢ (long)
  generalize hi : 16 * _ + o = i
  --> i : ℕ;  hi : 16 * zoneAt z + o = i  ⊢ (long)
  obtain ⟨le, e⟩ := (hz.word (d := d) (by omega) hi).imp_left (ok.range i)
  --> le : tape d (chainTask c) i ≤ 18446744073709551615
  --> e : tape d (chainTask c) i = word (below (tape d (chainTask c)) i) i (locWord d) z  ⊢ (long)
  simp only [word, hk, show (i - 16 * zoneAt z) % 65536 = o ∧ zoneLen z ≠ 0 ∧ k < 2 by omega, a, b, ↓reduceIte, fieldWord] at e
  have P := ok.piece (i := i) (g := g)
  --> P : GoodPiece d c k g → Is (Tape.piece (below (tape d (chainTask c)) i) i (locWord d) (q + 256 * k) g) (1073741824 + (2305843009213693952 + jobsTo d c k q (fieldJob g) (jobCount g)))
  --> ⊢ (long)
  generalize Tape.piece _ _ _ _ = p, 𝕋 i = v, jobsTo _ _ _ _ _ _ = J at *
  --> p : ℕ → ℕ;  v : ℕ;  J : ℤ;  le : v ≤ 18446744073709551615
  --> e : v = if fieldLow (field (zoneFirst z + 2 * (f / 2) + 1)) = 0 then joined (p (field (zoneFirst z + 2 * (f / 2)))) (p (field (zoneFirst z + 2 * (f / 2) + 1)) / 2147483648) else joined (p (field (zoneFirst z + 2 * (f / 2)))) (p (field (zoneFirst z + 2 * (f / 2))) % 2147483648)
  --> P : GoodPiece d c k g → Is (p g) (1073741824 + (2305843009213693952 + J))  ⊢ (long)
  clear * - e le P hg
  obtain ⟨f, rfl | rfl⟩ := f.even_or_odd' <;> simp only [← Nat.add_assoc, show 2 * f / 2 = f ∧ (2 * f + 1) / 2 = f ∧ 2 * f % 2 = 0 ∧ (2 * f + 1) % 2 ≠ 0 by clear * -; omega,
    if_true, if_false, false_implies, true_implies, and_true] at hg e ⊢ <;>
    simp only [hg] at e <;> refine ⟨by clear e; omega, fun h _ => ?_⟩ <;> specialize P h <;> unfold Is at P <;> split_ifs at e <;>
    have := of_joined e le <;> clear e <;> omega

end Ok
end
end Tape
end

section -- Tape2.Number
/-! `errNum` bounds the error of a number: the omitted products, the floors, and the omitted low fields. -/
namespace Tape
open Finset Numerics Chance
noncomputable section

theorem cut_near {α β : Type} {P : Finset α} {J : Finset β} (φ : β → α) (F : α → ℝ) (G : β → ℝ) (a : α → ℕ) (b : β → ℕ) {u : ℝ} (inj : Set.InjOn φ J)
    (hP : ∀ x ∈ P, a x < W40 → Near (F x) 0 (u * a x)) (hJ : ∀ j ∈ J, φ j ∈ P ∧ (b j < W40 → Near (F (φ j)) (G j) (u * b j))) :
    letI E := ∑ x ∈ P, a x - ∑ j ∈ J, a (φ j) + ∑ j ∈ J, b j; E < W40 → Near (∑ x ∈ P, F x) (∑ j ∈ J, G j) (u * E) := by
  classical
  simp only [← sum_sdiff (image_subset_iff.2 fun j h => (hJ j h).1), sum_image inj, Nat.add_sub_cancel, Nat.cast_add, mul_add]
  --> ⊢ ∑ x ∈ P \ image φ J, a x + ∑ j ∈ J, b j < 1099511627776 → Near (∑ x ∈ P \ image φ J, F x + ∑ x ∈ J, F (φ x)) (∑ j ∈ J, G j) (u * ↑(∑ x ∈ P \ image φ J, a x) + u * ↑(∑ j ∈ J, b j))
  refine fun h => .of (.add (x := ∑ x ∈ P \ J.image φ, F x) (z := ∑ j ∈ J, F (φ j)) (w := ∑ j ∈ J, G j) (y := ∑ _ ∈ P \ J.image φ, 0) ?_ ?_) (by rw [sum_const_zero, zero_add]) rfl <;>
    grw [Near, ← sum_sub_distrib, abs_sum_le_sum_abs, Nat.cast_sum, mul_sum] <;> refine sum_le_sum fun x hx => ?_
  --> h : ∑ x ∈ P \ image φ J, a x + ∑ j ∈ J, b j < 1099511627776;  x : α;  hx : x ∈ P \ image φ J
  --> ⊢ |F x - 0| ≤ u * ↑(a x)
  · exact hP x (sdiff_subset hx) ((single_le_sum (by simp) hx).trans_lt (by omega))
  --> h : ∑ x ∈ P \ image φ J, a x + ∑ j ∈ J, b j < 1099511627776;  x : β;  hx : x ∈ J
  --> ⊢ |F (φ x) - G x| ≤ u * ↑(b x)
  · exact (hJ x hx).2 ((single_le_sum (by simp) hx).trans_lt (by omega))

variable (d : Draw) (c k q N : ℕ)

def segDot (u v : ℕ) : ℝ := ∑ T ∈ range N, ∑ t ∈ range 16, statVec (table d k) u (q / 16) T t * tapeVec d (chainTask c) v (q % 16) T t

def pairTo (a b n : ℕ) : ℝ := twoPow (stripExp a) * twoPow (stripExp b) * dotTo d c k q a b n

def pairVal (a b : ℕ) : ℝ := pairTo d c k q a b (min (stripLen a) (stripLen b))

def jobExact (w : ℕ) : ℝ := pairTo d c k q (strip (jobLeft w)) (strip (jobRight w)) (countOf (jobLast w))

def limbs (v : ℕ) : Finset ℕ := Ico (vecFirst v) (vecFirst v + vecLimbs v)

def GoodVec (v : ℕ) : Prop := ∀ l < vecLimbs v, stripLen (limbOf v l) ≤ N ∧ IsStrip c (limbOf v l)

def fieldReal (z y f : ℕ) : ℝ := twoPow (fieldExp (fieldOf y f)) * fieldVal d c z q (numFirst y + f)

variable {d c k q N} {a b e j m n p u v w y z : ℕ}

theorem sum_limbs {R : Type} [AddCommMonoid R] (f : ℕ → R) : ∑ y ∈ limbs v, f y = ∑ l ∈ range (vecLimbs v), f (vecFirst v + l) := by
  simp [limbs, sum_Ico_eq_sum_range]

theorem of_limbs {P : ℕ → Prop} (h : ∀ l < vecLimbs v, P (limbOf v l)) (hy : y ∈ limbs v) : P (strip y) := by
  obtain ⟨a, b⟩ := mem_Ico.1 hy
  --> a : vecFirst v ≤ y;  b : y < vecFirst v + vecLimbs v
  obtain ⟨l, rfl⟩ := Nat.exists_eq_add_of_le a
  --> l : ℕ;  hy : vecFirst v + l ∈ limbs v;  a : vecFirst v ≤ vecFirst v + l
  --> b : vecFirst v + l < vecFirst v + vecLimbs v  ⊢ P (strip (vecFirst v + l))
  exact h l (by omega)

theorem segDot_eq (h : GoodVec c N v) :
    segDot d c k q N u v = ∑ i ∈ range (vecLimbs u), ∑ l ∈ range (vecLimbs v), pairVal d c k q (limbOf u i) (limbOf v l) := by
  simp only [segDot, statVec, tapeVec, sum_mul_sum, sum_comm (s := range N)]; simp only [sum_comm (s := range 16)]
  --> ⊢ (∑ x ∈ range (vecLimbs u), ∑ x_1 ∈ range (vecLimbs v), ∑ y ∈ range N, ∑ x_2 ∈ range 16, (if y < stripLen (limbOf u x) then twoPow (stripExp (limbOf u x)) * (↑(statDigit (table d k) (rowAt (limbOf u x) (q / 16) y) x_2) - 83886080) else 0) * if y < stripLen (limbOf v x_1) then twoPow (stripExp (limbOf v x_1)) * (↑(digitAt d (chainTask c) (limbOf v x_1) (q % 16) y x_2) - 268435456) else 0) = …
  refine sum_eq fun i _ => sum_eq fun l hl => ?_
  --> i : ℕ;  x✝ : i < vecLimbs u;  l : ℕ;  hl : l < vecLimbs v
  --> ⊢ (∑ y ∈ range N, ∑ x ∈ range 16, (if y < stripLen (limbOf u i) then twoPow (stripExp (limbOf u i)) * (↑(statDigit (table d k) (rowAt (limbOf u i) (q / 16) y) x) - 83886080) else 0) * if y < stripLen (limbOf v l) then twoPow (stripExp (limbOf v l)) * (↑(digitAt d (chainTask c) (limbOf v l) (q % 16) y x) - 268435456) else 0) = …
  rw [pairVal, pairTo, dotTo, Int.cast_sum, mul_sum]
  --> ⊢ … = ∑ i_1 ∈ range (min (stripLen (limbOf u i)) (stripLen (limbOf v l))), twoPow (stripExp (limbOf u i)) * twoPow (stripExp (limbOf v l)) * ↑(tileDot d c k q (limbOf u i) (limbOf v l) i_1)
  refine sum_cut (min_le_of_right_le (h l hl).1) fun T _ => ?_
  --> T : ℕ;  x✝ : T < N  ⊢ (long)
  simp only [ite_zero_mul_ite_zero]; simp [tileDot, sdigit, digit, mul_sum, mul_mul_mul_comm]

theorem jobVal_near (h : jobOk n u v p e w = 1) (x : ℤ) : Near (twoPow (stripExp (strip (jobLeft w))) * twoPow (stripExp (strip (jobRight w))) * x)
    (twoPow e / 2 ^ 31 * jobVal w x) (twoPow e / 2 ^ 31 * ↑(1 - jobUp w)) := by
  simp only [jobOk, flag, ↓unhint] at h
  obtain ⟨-, -, -, -, -, -, ⟨up, h⟩ | ⟨up, h⟩⟩ := h
  --> up : jobUp w = 0
  --> h : stripExp (strip (jobLeft w)) + stripExp (strip (jobRight w)) + jobShift w = 993 + e
  · rw [show twoPow _ * twoPow _ = twoPow e / 2 ^ 31 / pow2 (jobShift w) by two_pow, div_mul_eq_mul_div, mul_div_assoc]
    --> ⊢ Near (twoPow e / 2 ^ 31 * (↑x / ↑(pow2 (jobShift w)))) (twoPow e / 2 ^ 31 * ↑(jobVal w x)) …
    refine .scale ?_ (unit_pos ..)
    --> ⊢ Near (↑x / ↑(pow2 (jobShift w))) ↑(jobVal w x) ↑(1 - jobUp w)
    simpa [jobVal, up, Near, Int.fract, Int.floor_div_natCast] using (Int.abs_fract.trans_lt (Int.fract_lt_one (x / pow2 (jobShift w) : ℝ))).le
  --> up : jobUp w ≠ 0
  --> h : stripExp (strip (jobLeft w)) + stripExp (strip (jobRight w)) = 993 + e + jobShift w
  · rw [show twoPow _ * twoPow _ = twoPow e / 2 ^ 31 * pow2 (jobShift w) by two_pow, mul_assoc]
    --> ⊢ Near (twoPow e / 2 ^ 31 * (↑(pow2 (jobShift w)) * ↑x)) (twoPow e / 2 ^ 31 * ↑(jobVal w x)) …
    exact .scale (by simp [jobVal, up, Near, mul_comm]) (unit_pos ..)

namespace Ok
variable (ok : Ok d c k q)
include ok

theorem tail (h : Pair d c k a b m) (he : tailErr k a b m e < W40) : Near (pairVal d c k q a b) (pairTo d c k q a b m) (twoPow e * tailErr k a b m e) := by
  obtain ⟨ha, hb, hm⟩ := h
  --> ha : GoodStat d k a;  hb : IsStrip c b;  hm : m ≤ min (stripLen a) (stripLen b)
  have := ok.lt
  --> this : q < 256
  have B (n) (hm : m ≤ n) (hn : n ≤ min (stripLen a) (stripLen b)) :
      |dotTo d c k q a b n - dotTo d c k q a b m| ≤ (sumTo k (stripAt a / 16 + n) - sumTo k (stripAt a / 16 + m)) * ZP := by
    induction n, hm using Nat.le_induction with
    --> hm hn : m ≤ min (stripLen a) (stripLen b)
    --> ⊢ |dotTo d c k q a b m - dotTo d c k q a b m| ≤ (↑(sumTo k (stripAt a / 16 + m)) - ↑(sumTo k (stripAt a / 16 + m))) * 268435456
    | base => simp
    | succ n _ ih =>
      --> hm : m ≤ min (stripLen a) (stripLen b)
      --> ih : n ≤ min (stripLen a) (stripLen b) → |dotTo d c k q a b n - dotTo d c k q a b m| ≤ (↑(sumTo k (stripAt a / 16 + n)) - ↑(sumTo k (stripAt a / 16 + m))) * 268435456
      --> hn : n + 1 ≤ min (stripLen a) (stripLen b)
      --> ⊢ |dotTo d c k q a b (n + 1) - dotTo d c k q a b m| ≤ (↑(sumTo k (stripAt a / 16 + (n + 1))) - ↑(sumTo k (stripAt a / 16 + m))) * 268435456
      have : |tileDot d c k q a b n| ≤ (sumTo k (stripAt a / 16 + n + 1) - sumTo k (stripAt a / 16 + n)) * ZP := by
        grw [← (ha (q / 16) (by omega) n (by omega)).sum, tileDot, abs_sum_le_sum_abs, sum_mul]
        --> ⊢ ∑ i ∈ Finset.range 16, |sdigit d k (rowAt a (q / 16) n) i * digit d c b (q % 16) n i| ≤ ∑ i ∈ Finset.range 16, |sdigit d k (rowAt a (q / 16) n) i| * 268435456
        gcongr with t ht; rw [abs_mul]; gcongr
        --> t : ℕ;  ht : t ∈ Finset.range 16  ⊢ |digit d c b (q % 16) n t| ≤ 268435456
        have := (digit_eq (r := q % 16) (T := n) ok.range hb (by omega) (by omega) (mem_range.1 ht)).1.2
        --> this : digitAt d (chainTask c) b (q % 16) n t ≤ 536870912
        rw [abs_le, digit]; /-> ⊢ -268435456 ≤ ↑(digitAt d (chainTask c) b (q % 16) n t) - 268435456 ∧ ↑(digitAt d (chainTask c) b (q % 16) n t) - 268435456 ≤ 268435456 -/ omega
      grw [dotTo, sum_range_succ, add_sub_right_comm, abs_add_le, this, ← dotTo, ih (by omega), ← add_assoc]
      --> ⊢ (↑(sumTo k (stripAt a / 16 + n)) - ↑(sumTo k (stripAt a / 16 + m))) * 268435456 + (↑(sumTo k (stripAt a / 16 + n + 1)) - ↑(sumTo k (stripAt a / 16 + n))) * 268435456 ≤ (↑(sumTo k (stripAt a / 16 + n + 1)) - ↑(sumTo k (stripAt a / 16 + m))) * 268435456
      linarith
  simp only [tailErr, ↓unhint] at he ⊢
  --> he : (if sumTo k (stripAt a / 16 + min (stripLen a) (stripLen b)) - sumTo k (stripAt a / 16 + m) < pow2 (min (1036 + e - (stripExp a + stripExp b)) 63) then scaleUp (sumTo k (stripAt a / 16 + min (stripLen a) (stripLen b)) - sumTo k (stripAt a / 16 + m)) (stripExp a + stripExp b) (996 + e) else 1099511627776) < 1099511627776
  --> ⊢ Near (pairVal d c k q a b) (pairTo d c k q a b m) (twoPow e * ↑(if sumTo k (stripAt a / 16 + min (stripLen a) (stripLen b)) - sumTo k (stripAt a / 16 + m) < pow2 (min (1036 + e - (stripExp a + stripExp b)) 63) then scaleUp (sumTo k (stripAt a / 16 + min (stripLen a) (stripLen b)) - sumTo k (stripAt a / 16 + m)) (stripExp a + stripExp b) (996 + e) else 1099511627776))
  split_ifs at he ⊢; swap; /-> h✝ : ¬sumTo k (stripAt a / 16 + min (stripLen a) (stripLen b)) - sumTo k (stripAt a / 16 + m) < pow2 (min (1036 + e - (stripExp a + stripExp b)) 63);  he : 1099511627776 < 1099511627776  ⊢ Near (pairVal d c k q a b) (pairTo d c k q a b m) (twoPow e * ↑1099511627776) -/ omega
  --> h✝ : sumTo k (stripAt a / 16 + min (stripLen a) (stripLen b)) - sumTo k (stripAt a / 16 + m) < pow2 (min (1036 + e - (stripExp a + stripExp b)) 63)
  --> he : … < 1099511627776
  --> ⊢ Near (pairVal d c k q a b) (pairTo d c k q a b m) (twoPow e * ↑(scaleUp … (stripExp a + stripExp b) (996 + e)))
  refine .up (twoPow (stripExp a) * twoPow (stripExp b) * 2 ^ 28) <| .of (.scale ?_ (mul_pos (twoPow_pos _) (twoPow_pos _))) rfl (mul_assoc ..).symm
  --> ⊢ Near (↑(dotTo d c k q a b (min (stripLen a) (stripLen b)))) (↑(dotTo d c k q a b m)) (2 ^ 28 * ↑…)
  specialize B _ hm le_rfl
  --> B : |dotTo d c k q a b (min (stripLen a) (stripLen b)) - dotTo d c k q a b m| ≤ (↑(sumTo k (stripAt a / 16 + min (stripLen a) (stripLen b))) - ↑(sumTo k (stripAt a / 16 + m))) * 268435456
  unfold Near; norm_cast; /-> ⊢ |dotTo d c k q a b (min (stripLen a) (stripLen b)) - dotTo d c k q a b m| ≤ ↑(2 ^ 28 * …) -/ omega

variable (hz : IsZone c z (16 * zoneLen z)) (hk : zoneKind z = k) (hy : numBase y = zoneFirst z) (hl : numFirst y + numLen y ≤ 2 * zoneLen z)
include hz hk hy hl

theorem round (h : pieceOk n u v p y j = 1) (hj : j < pieceCount y) (good : ∀ e w, jobOk n u v p e w = 1 → GoodJob d c k w) :
    Near (∑ t ∈ .range (jobCount (fieldOf y (2 * j))), jobExact d c k q (jobOf (fieldOf y (2 * j)) t))
      (∑ t ∈ .range 2, if 2 * j + t < numLen y then fieldReal d c q z y (2 * j + t) else 0) (twoPow (numUnit y) * roundErr y j) := by
  obtain ⟨count, high, low, h⟩ := flag.1 h
  --> count : countOk (fieldLast (fieldOf y (2 * j))) = 1;  high : fieldLow (fieldOf y (2 * j)) = 0
  --> low : numLen y ≤ 2 * j + 1 ∨ numFirst y % 2 = 0 ∧ fieldLow (fieldOf y (2 * j + 1)) ≠ 0 ∧ fieldExp (fieldOf y (2 * j)) = 31 + fieldExp (fieldOf y (2 * j + 1))
  --> h : ∀ t < jobCount (fieldOf y (2 * j)), jobOk n u v p (fieldExp (fieldOf y (2 * j))) (jobOf (fieldOf y (2 * j)) t) = 1 ∧ onlyJob y j t (jobOf (fieldOf y (2 * j)) t) = 1
  replace hj : 2 * j < numLen y := by unfold pieceCount at hj; /-> hj : j < (numLen y + 1) / 2 -/ omega
  obtain ⟨R, L⟩ := (ok.fields hz hk (f := numFirst y + 2 * j) (g := fieldOf y (2 * j)) (by omega) (hy ▸ rfl)).2 ⟨count, fun t ht => good _ _ (h t ht).1⟩ high
  --> R : |jobsTo d c k q (fieldJob (fieldOf y (2 * j))) (jobCount (fieldOf y (2 * j))) - 2147483648 * fieldVal d c z q (numFirst y + 2 * j)| ≤ 1073741824
  --> L : (numFirst y + 2 * j) % 2 = 0 → fieldLow (field (zoneFirst z + (numFirst y + 2 * j) + 1)) ≠ 0 → jobsTo d c k q (fieldJob (fieldOf y (2 * j))) (jobCount (fieldOf y (2 * j))) - 2147483648 * fieldVal d c z q (numFirst y + 2 * j) = fieldVal d c z q (numFirst y + 2 * j + 1)
  refine .up (twoPow (fieldExp (fieldOf y (2 * j))) / 2 ^ 31) ?_
  --> ⊢ Near … … (twoPow (fieldExp (fieldOf y (2 * j))) / 2 ^ 31 * ↑(∑ t ∈ Finset.range (jobCount (fieldOf y (2 * j))), (1 - jobUp (jobOf (fieldOf y (2 * j)) t)) + if 2 * j + 1 < numLen y then 0 else 1073741824))
  rw [Nat.cast_add, Nat.cast_sum, mul_add, mul_sum]
  --> ⊢ Near … … (∑ i ∈ …, twoPow (fieldExp (fieldOf y (2 * j))) / 2 ^ 31 * ↑(1 - jobUp (jobOf (fieldOf y (2 * j)) i)) + twoPow (fieldExp (fieldOf y (2 * j))) / 2 ^ 31 * ↑(if 2 * j + 1 < numLen y then 0 else 1073741824))
  refine .trans (y := _ * (jobsTo d c k q (fieldJob _) (jobCount _) : ℝ)) (by rw [jobsTo, Int.cast_sum, mul_sum]; exact .sum fun t ht => jobVal_near (h t ht).1 _) ?_
  --> ⊢ Near (… * ↑(jobsTo d c k q (fieldJob (fieldOf y (2 * j))) (jobCount (fieldOf y (2 * j))))) (∑ t ∈ Finset.range 2, if 2 * j + t < numLen y then fieldReal d c q z y (2 * j + t) else 0) (… * …)
  simp only [sum_range_succ, sum_range_zero, add_zero, hj, if_true, fieldReal]
  --> ⊢ Near … (0 + … * ↑(fieldVal d c z q (numFirst y + 2 * j)) + if 2 * j + 1 < numLen y then twoPow (fieldExp (fieldOf y (2 * j + 1))) * ↑(fieldVal d c z q (numFirst y + (2 * j + 1))) else 0) (twoPow (fieldExp (fieldOf y (2 * j))) / 2 ^ 31 * …)
  generalize jobsTo _ _ _ _ _ _ = J at *
  --> J : ℤ;  R : |J - 2147483648 * fieldVal d c z q (numFirst y + 2 * j)| ≤ 1073741824
  --> L : (numFirst y + 2 * j) % 2 = 0 → … → J - … = …  ⊢ Near (… * ↑J) … …
  split
  --> h✝ : 2 * j + 1 < numLen y  ⊢ Near … (… + …) (… * ↑0)
  · obtain ⟨a, b, e⟩ := low.resolve_left (by omega)
    --> a : numFirst y % 2 = 0;  b : fieldLow (fieldOf y (2 * j + 1)) ≠ 0
    --> e : fieldExp (fieldOf y (2 * j)) = 31 + fieldExp (fieldOf y (2 * j + 1))
    rw [← Nat.add_assoc, ← L (by omega) (hy ▸ b), e, add_comm 31, twoPow_add]
    --> ⊢ Near (… * 2 ^ 31 / 2 ^ 31 * ↑J) (0 + twoPow (fieldExp (fieldOf y (2 * j + 1))) * 2 ^ 31 * ↑(fieldVal d c z q (numFirst y + 2 * j)) + twoPow (fieldExp (fieldOf y (2 * j + 1))) * ↑(J - 2147483648 * fieldVal d c z q (numFirst y + 2 * j))) (twoPow (fieldExp (fieldOf y (2 * j + 1))) * 2 ^ 31 / 2 ^ 31 * ↑0)
    simp [Near]; /-> ⊢ … * ↑J - (… + … * (↑J - 2147483648 * ↑(fieldVal d c z q (numFirst y + 2 * j)))) = 0 -/ ring
  --> h✝ : ¬2 * j + 1 < numLen y  ⊢ Near … (… + 0) (… * ↑1073741824)
  · exact (Near.scale (x := J) (y := W31 * fieldVal d c z q (numFirst y + 2 * j)) (by unfold Near; exact_mod_cast R) (unit_pos ..)).of (by ring) rfl

theorem number (h : numOk k n u v p y = 1) (hu : ∀ g < n, ∀ l < vecLimbs (vec (u + g)), GoodStat d k (limbOf (vec (u + g)) l))
    (hv : ∀ g < n, GoodVec c N (rightVec v p g)) :
    Near (∑ g ∈ .range n, segDot d c k q N (vec (u + g)) (rightVec v p g)) (∑ f ∈ .range (numLen y), fieldReal d c q z y f)
      (twoPow (numUnit y) * errNum k n u v p y) := by
  obtain ⟨cut, h⟩ := flag.1 h
  --> cut : cutErr k n u v p y < 1099511627776;  h : ∀ j < pieceCount y, pieceOk n u v p y j = 1
  let P := (Finset.range n).sigma fun g => limbs (vec (u + g)) ×ˢ limbs (rightVec v p g)
  let J := (Finset.range (pieceCount y)).sigma fun j => .range (jobCount (fieldOf y (2 * j)))
  let φ (w) : Σ _ : ℕ, ℕ × ℕ := ⟨jobSeg w, jobLeft w, jobRight w⟩
  let w (x : Σ _ : ℕ, ℕ) := jobOf (fieldOf y (2 * x.1)) x.2
  let E (x : Σ _ : ℕ, ℕ × ℕ) (m) := tailErr k (strip x.2.1) (strip x.2.2) m (numUnit y)
  have pair {x m} (h : x ∈ P) (hm) : Pair d c k (strip x.2.1) (strip x.2.2) m :=
    have ⟨g, a, b⟩ := (mem_sigma.1 h).imp_right mem_product.1
    ⟨of_limbs (hu _ (mem_range.1 g)) a, of_limbs (fun l h => (hv _ (mem_range.1 g) l h).2) b, hm⟩
  have good (e w) (h : jobOk n u v p e w = 1) : φ w ∈ P ∧ GoodJob d c k w :=
    have ⟨g, a, b, x, y, z, _⟩ := flag.1 h
    have h : φ w ∈ P := mem_sigma.2 ⟨mem_range.2 g, mem_product.2 ⟨mem_Ico.2 (flag.1 a), mem_Ico.2 (flag.1 b)⟩⟩
    ⟨h, x, z, pair h y⟩
  have job (x) (hx : x ∈ J) := (flag.1 (h _ (mem_range.1 (mem_sigma.1 hx).1))).2.2.2 _ (mem_range.1 (mem_sigma.1 hx).2)
  --> job : ∀ x ∈ J, jobOk n u v p (fieldExp (fieldOf y (2 * x.fst))) (jobOf (fieldOf y (2 * x.fst)) x.snd) = 1 ∧ onlyJob y x.fst x.snd (jobOf (fieldOf y (2 * x.fst)) x.snd) = 1
  rw [errNum, Nat.cast_add, Nat.cast_sum, mul_add, mul_sum, ← sum_cut (m := numLen y) (n := 2 * pieceCount y) (by unfold pieceCount; omega) fun _ _ => rfl, sum_blocks]
  --> ⊢ Near … (∑ j ∈ Finset.range (pieceCount y), ∑ k ∈ Finset.range 2, if 2 * j + k < numLen y then fieldReal d c q z y (2 * j + k) else 0) (twoPow (numUnit y) * ↑(cutErr k n u v p y) + ∑ i ∈ Finset.range (pieceCount y), twoPow (numUnit y) * ↑(roundErr y i))
  refine .trans ?_ (.sum fun j hj => ok.round hz hk hy hl (h j hj) hj fun e w h => (good e w h).2)
  --> ⊢ Near … (∑ t ∈ Finset.range (pieceCount y), ∑ t_1 ∈ Finset.range (jobCount (fieldOf y (2 * t))), jobExact d c k q (jobOf (fieldOf y (2 * t)) t_1)) (twoPow (numUnit y) * ↑(cutErr k n u v p y))
  have e := cut_near (P := P) (J := J) (φ <| w ·) (fun x => pairVal d c k q (strip x.2.1) (strip x.2.2)) (jobExact d c k q <| w ·) (E · 0)
    (fun x => E (φ (w x)) (countOf (jobLast (w x)))) (u := twoPow (numUnit y)) (fun a ha b hb e => ?_)
    (fun x hx h => (ok.tail (pair hx (Nat.zero_le _)) h).of (by simp [pairTo, dotTo]) rfl) fun x hx => (good _ _ (job x hx).1).imp_right (ok.tail ·.2.2)
  --> e : ∑ x ∈ P, E x 0 - ∑ j ∈ J, E (φ (w j)) 0 + ∑ j ∈ J, E (φ (w j)) (countOf (jobLast (w j))) < 1099511627776 → Near (∑ x ∈ P, pairVal d c k q (strip x.snd.1) (strip x.snd.2)) (∑ j ∈ J, jobExact d c k q (w j)) (twoPow (numUnit y) * ↑(∑ x ∈ P, E x 0 - ∑ j ∈ J, E (φ (w j)) 0 + ∑ j ∈ J, E (φ (w j)) (countOf (jobLast (w j)))))
  · simp only [P, J, E, φ, w, sum_sigma, sum_product, sum_limbs] at e
    simp only [sum_eq fun g hg => segDot_eq (u := vec (u + g)) (hv g hg), cutErr, jobSum, limbOf, ↓unhint, zero_mul, one_mul] at cut ⊢
    exact e cut
  --> a : (_ : ℕ) × ℕ;  ha : a ∈ ↑J;  b : (_ : ℕ) × ℕ;  hb : b ∈ ↑J
  --> e : (fun x => φ (w x)) a = (fun x => φ (w x)) b  ⊢ a = b
  have ⟨x, y⟩ := (flag.1 (flag.1 (job b hb).2 _ (mem_range.1 (mem_sigma.1 ha).1)) _ (mem_range.1 (mem_sigma.1 ha).2)).resolve_left <| not_not.2 <|
    Nat.ext_div_mod (n := 33554432) (by simp only [Nat.div_div_eq_div_mul]; exact congr($(e).2.2)) congr($(e).2.1)
  --> hy : numBase y✝ = zoneFirst z;  hl : numFirst y✝ + numLen y✝ ≤ 2 * zoneLen z
  --> h✝ : numOk k n u v p y✝ = 1;  cut : cutErr k n u v p y✝ < 1099511627776
  --> h : ∀ j < pieceCount y✝, pieceOk n u v p y✝ j = 1
  --> job : ∀ x ∈ J, jobOk n u v p (fieldExp (fieldOf y✝ (2 * x.fst))) (jobOf (fieldOf y✝ (2 * x.fst)) x.snd) = 1 ∧ onlyJob y✝ x.fst x.snd (jobOf (fieldOf y✝ (2 * x.fst)) x.snd) = 1
  --> x : a.fst = b.fst;  y : a.snd = b.snd
  exact Sigma.ext x y.heq

end Ok
end
end Tape
end

section -- Tape2.Output
/-! `errOut` bounds the error of an output: that of its numbers, that of the coefficients, and the last rounding. -/
namespace Tape
open Finset Numerics Chance
noncomputable section

variable (d : Draw) (c q : ℕ)

def outVal (z o : ℕ) : ℝ := twoPow (outExp o) * rounded (fun k => colVal d c z q (col (outCol o + k))) (outHidden o) (outCols o - outHidden o)

def weight (o f : ℕ) : ℝ :=
  ∑ k ∈ range (outCols o), letI g := col (outCol o + (outCols o - 1 - k)); twoPow (outExp o + 27 * k) / 2 ^ 9 * (64 * (coefOf g f 0 - coefOf g f 1))

def share (z o a n : ℕ) : ℝ := ∑ f ∈ range n, fieldVal d c z q (a + f) / W30 * weight o (a + f)

def lastErr (o : ℕ) : ℝ := twoPow (outUnit o) * ↑(if outCols o = 0 then 0 else scaleUp 1 (outExp o) (outUnit o + 1))

/-- The exact value of entry `q` of a number. -/
def number (s I V n : ℕ) : ℝ := ∑ g ∈ range (segCount c s),
  segDot d c (tableOf (kindOf c s)) q (colHalf c (s - 1)) (vec (leftRow c s I + n + g)) (rightVec (vecRow c (s - 1) V) (I + n) g)

structure Half (s : ℕ) : Prop where
  inRange : InRange d c
  now : halfOk c s = 1
  stop : stopOf (chainTask c) (s / 2) ≤ min (16 * LEN) BB
  right : ∀ V < 2 * colHalf c s, ∀ g < segCount c s, ∀ p < 2, GoodVec c (colHalf c (s - 1)) (vecId c (s - 1) g V p)
  left : ∀ I < 2 * rowHalf c s, ∀ n < inCount c s, ∀ g < segCount c s,
    letI u := vec (leftRow c s I + n + g); ∀ l < vecLimbs u, GoodStat d (tableOf (kindOf c s)) (limbOf u l)

variable {d c q} {a b e f g m n o r s t v x y z I N T V : ℕ}

theorem isZone (h : zoneOk (baseOf c) b z n = 1) (hb : b ≤ min (16 * LEN) BB) : IsZone c z n := (flag.1 h).imp_left (·.trans hb)

theorem goodVec (h : halfOk c s = 1) (hs : stopOf (chainTask c) (s / 2) ≤ min (16 * LEN) BB) (hI : I < 2 * rowHalf c s) (hm : m < outCount c s) (hp : t < 2) :
    GoodVec c (colHalf c s) (vecId c s m I t) := fun l hl =>
  (flag.1 ((flag.1 h).2.1 I hI m hm t hp) l hl).imp_right fun h => have ⟨a, b, c, h⟩ := flag.1 h; ⟨a, b, c, isZone h hs⟩

theorem tapeVec_eq (ok : InRange d c) (h : outOk (baseOf c) v T o z f g = 1) (hv : GoodVec c N v) (hr : r < 16) (ht : t < 16) :
    tapeVec d (chainTask c) v r T t = outVal d c (source f r t) z o + if g ≠ 0 ∧ r = t then twoPow g else 0 := by
  simp only [outOk, flag] at h
  obtain ⟨-, le, pad, h, cols⟩ := h
  --> le : outCols o - outHidden o ≤ vecLimbs v
  --> pad : g = 0 ∨ padLane o g < outCols o - outHidden o ∧ stripExp (limbOf v (padLane o g)) ≤ g
  --> h : ∀ l < vecLimbs v, outCols o - outHidden o ≤ l ∧ stripLen (limbOf v l) ≤ T ∨ l < outCols o - outHidden o ∧ T < stripLen (limbOf v l) ∧ stripExp (limbOf v l) = outExp o + 27 * (outCols o - outHidden o - 1 - l) ∧ laneOk (lane (zoneFirst (zoneOf (baseOf c) (stripAt (limbOf v l) / 16)) + T)) o l z f (if g ≠ 0 ∧ l = padLane o g then g + 1 - stripExp (limbOf v l) else 0) = 1
  --> cols : ∀ j < outCols o, colOk (zoneLen z) (col (outCol o + j)) = 1
  let R := rounded (fun k => colVal d c z (source f r t) (col (outCol o + k))) (outHidden o)
  rw [outVal]; generalize hn : outCols o - outHidden o = n, padLane o g = k at *
  --> n k : ℕ;  hn : outCols o - outHidden o = n;  le : n ≤ vecLimbs v
  --> pad : g = 0 ∨ k < n ∧ stripExp (limbOf v k) ≤ g
  --> h : ∀ l < vecLimbs v, n ≤ l ∧ stripLen (limbOf v l) ≤ T ∨ l < n ∧ T < stripLen (limbOf v l) ∧ stripExp (limbOf v l) = outExp o + 27 * (n - 1 - l) ∧ laneOk … o l z f (if g ≠ 0 ∧ l = k then g + 1 - stripExp (limbOf v l) else 0) = 1
  --> ⊢ tapeVec d (chainTask c) v r T t = twoPow (outExp o) * ↑(rounded (fun k => colVal d c z (source f r t) (col (outCol o + k))) (outHidden o) n) + …
  let F (l) := twoPow (outExp o + 27 * (n - l)) * R l
  trans ∑ l ∈ range n, (F (l + 1) - F l + if l = k then if g ≠ 0 ∧ r = t then twoPow g else 0 else 0)
  swap; rw [sum_add_distrib, sum_range_sub]; /-> ⊢ (F n - F 0 + ∑ x ∈ range n, if x = k then … else 0) = twoPow (outExp o) * ↑(rounded (fun k => colVal d c z (source f r t) (col (outCol o + k))) (outHidden o) n) + if g ≠ 0 ∧ r = t then twoPow g else 0 -/ obtain h | h := pad <;> simp [F, h, R, rounded.eq_1 _ _ 0]
  --> ⊢ tapeVec d (chainTask c) v r T t = ∑ l ∈ range n, (F (l + 1) - F l + if l = k then … else 0)
  refine sum_cut le fun l hl => ?_
  --> l : ℕ;  hl : l < vecLimbs v
  --> ⊢ (if T < stripLen (limbOf v l) then twoPow (stripExp (limbOf v l)) * (↑(digitAt d (chainTask c) (limbOf v l) r T t) - 268435456) else 0) = if l < n then F (l + 1) - F l + … else 0
  obtain ⟨a, b⟩ | ⟨a, hT, e, h⟩ := h l hl; /-> a : n ≤ l;  b : stripLen (limbOf v l) ≤ T -/ · rw [if_neg a.not_gt, if_neg b.not_gt]
  --> a : l < n;  hT : T < stripLen (limbOf v l);  e : stripExp (limbOf v l) = outExp o + 27 * (n - 1 - l)
  --> h : laneOk (lane (zoneFirst (zoneOf (baseOf c) (stripAt (limbOf v l) / 16)) + T)) o l z f (if g ≠ 0 ∧ l = k then g + 1 - stripExp (limbOf v l) else 0) = 1
  obtain ⟨⟨-, le⟩, i, D⟩ := digit_eq ok (hv l hl).2 hr hT ht
  --> le : digitAt d (chainTask c) (limbOf v l) r T t ≤ 536870912;  i : ℕ
  --> D : digitAt d (chainTask c) (limbOf v l) r T t = laneDigit (below (tape d (chainTask c)) i) i (lane (zoneFirst (zoneOf (baseOf c) (stripAt (limbOf v l) / 16)) + T)) r t
  have L := lane_is (d := d) (c := c) (i := i) (r := r) (t := t) h (fun j _ _ _ => column_is (cols j (by clear le D; omega)) (flag.1 h).2.2.2.1
    (by clear * - hr ht; unfold source; split_ifs <;> omega)) (D ▸ le.trans (by simp))
  rw [if_pos hT, if_pos a, D, ← Int.cast_natCast, L, Int.cast_add, add_sub_right_comm, mul_add]
  refine congrArg₂ _ ?_ ?_
  --> ⊢ twoPow (stripExp (limbOf v l)) * (↑(268435456 + (rounded (fun j => colVal d c z (source f r t) (col (outCol o + j))) (outHidden o) (l + 1) - 134217728 * rounded (fun j => colVal d c z (source f r t) (col (outCol o + j))) (outHidden o) l)) - 268435456) = F (l + 1) - F l
  · simp only [F, R, e, show n - l = n - 1 - l + 1 ∧ n - (l + 1) = n - 1 - l by clear * - a; omega, twoPow_add]; push_cast; ring
  --> ⊢ twoPow (stripExp (limbOf v l)) * ↑↑(if (if g ≠ 0 ∧ l = k then g + 1 - stripExp (limbOf v l) else 0) ≠ 0 ∧ r = t then pow2 ((if g ≠ 0 ∧ l = k then g + 1 - stripExp (limbOf v l) else 0) - 1) else 0) = …
  clear * - pad
  by_cases z : g = 0; /-> z : g = 0 -/ · simp [z]
  --> z : ¬g = 0
  obtain rfl | e := eq_or_ne l k; swap; /-> e : l ≠ k -/ simp [e]
  --> pad : g = 0 ∨ l < n ∧ stripExp (limbOf v l) ≤ g
  --> ⊢ twoPow (stripExp (limbOf v l)) * ↑↑(if (if g ≠ 0 ∧ l = l then g + 1 - stripExp (limbOf v l) else 0) ≠ 0 ∧ r = t then pow2 ((if g ≠ 0 ∧ l = l then g + 1 - stripExp (limbOf v l) else 0) - 1) else 0) = if l = l then … else 0
  have := (pad.resolve_left z).2
  --> this : stripExp (limbOf v l) ≤ g
  simp [z, show g + 1 - stripExp (limbOf v l) ≠ 0 by omega, pow2, ← twoPow_add]; congr 2; /-> ⊢ stripExp (limbOf v l) + (g + 1 - stripExp (limbOf v l) - 1) = g -/ omega

theorem outVal_near (h : outHidden o ≤ outCols o - 1) : Near (outVal d c q z o) (share d c q z o 0 (2 * zoneLen z)) (lastErr o) := by
  have e : share d c q z o 0 (2 * zoneLen z) = twoPow (outExp o) * (horner (fun k => colVal d c z q (col (outCol o + k))) (outCols o) / W33) := by
    push_cast [share, weight, horner, colVal, mul_sum, sum_div, twoPow_add, pow_mul, zero_add]; rw [sum_comm]; congr! 2; ring
  rw [e, outVal, lastErr, rounded]
  --> ⊢ Near (twoPow (outExp o) * ↑(if outCols o - outHidden o = 0 then 0 else (horner (fun k => colVal d c z q (col (outCol o + k))) (outHidden o + (outCols o - outHidden o)) + 4294967296) / 8589934592)) (twoPow (outExp o) * (↑(horner (fun k => colVal d c z q (col (outCol o + k))) (outCols o)) / 8589934592)) (twoPow (outUnit o) * ↑(if outCols o = 0 then 0 else scaleUp 1 (outExp o) (outUnit o + 1)))
  by_cases z : outCols o = 0; · simp [Near, horner, z]
  --> e : share d c q z✝ o 0 (2 * zoneLen z✝) = twoPow (outExp o) * (↑(horner (fun k => colVal d c z✝ q (col (outCol o + k))) (outCols o)) / 8589934592)
  --> z : ¬outCols o = 0
  --> ⊢ Near (twoPow (outExp o) * ↑(if outCols o - outHidden o = 0 then 0 else (horner (fun k => colVal d c z✝ q (col (outCol o + k))) … + 4294967296) / 8589934592)) (twoPow (outExp o) * (↑(horner (fun k => colVal d c z✝ q (col (outCol o + k))) (outCols o)) / 8589934592)) …
  rw [if_neg z, if_neg (by omega), Nat.add_sub_cancel' (by omega)]
  --> ⊢ Near (twoPow (outExp o) * ↑((horner … (outCols o) + 4294967296) / 8589934592)) … (twoPow (outUnit o) * ↑(scaleUp 1 (outExp o) (outUnit o + 1)))
  generalize horner _ _ = x
  --> x : ℤ
  --> ⊢ Near (twoPow (outExp o) * ↑((x + 4294967296) / 8589934592)) (twoPow (outExp o) * (↑x / 8589934592)) …
  refine .up (twoPow (outExp o) / 2 ^ 1) <| .of (.scale (e := 1 / 2) ?_ (twoPow_pos _)) rfl (by push_cast; /-> ⊢ twoPow (outExp o) * (1 / 2) = twoPow (outExp o) / 2 ^ 1 * 1 -/ ring)
  --> ⊢ Near (↑((x + 4294967296) / 8589934592)) (↑x / 8589934592) (1 / 2)
  have : W33 * ((x + W32) / W33) ≤ x + W32 ∧ x ≤ W33 * ((x + W32) / W33) + W32 := by omega
  rify at this; rw [Near, abs_le]; /-> this : 8589934592 * ↑((x + 4294967296) / 8589934592) ≤ ↑x + 4294967296 ∧ ↑x ≤ 8589934592 * ↑((x + 4294967296) / 8589934592) + 4294967296  ⊢ -(1 / 2) ≤ ↑((x + 4294967296) / 8589934592) - ↑x / 8589934592 ∧ ↑((x + 4294967296) / 8589934592) - ↑x / 8589934592 ≤ 1 / 2 -/ constructor <;> linarith

theorem windows {f : ℕ → ℕ} (h : ∀ j < n, f j / BB = f (j + 1) % 137438953472) (z : ∀ j ≥ n, f j = 0) (i) :
    f i = (∑ t ∈ range n, BB ^ t * (f t % BB)) / BB ^ i % (BB * 137438953472) := by
  induction n generalizing f i with
  --> h : ∀ j < 0, f j / 134217728 = f (j + 1) % 137438953472;  z : ∀ j ≥ 0, f j = 0
  --> ⊢ f i = (∑ t ∈ range 0, 134217728 ^ t * (f t % 134217728)) / 134217728 ^ i % (134217728 * 137438953472)
  | zero => simp [z]
  | succ n ih =>
    --> ih : ∀ {f : ℕ → ℕ}, (∀ j < n, f j / 134217728 = f (j + 1) % 137438953472) → (∀ j ≥ n, f j = 0) → ∀ (i : ℕ), f i = (∑ t ∈ range n, 134217728 ^ t * (f t % 134217728)) / 134217728 ^ i % (134217728 * 137438953472)
    --> h : ∀ j < n + 1, f j / 134217728 = f (j + 1) % 137438953472;  z : ∀ j ≥ n + 1, f j = 0
    --> ⊢ f i = (∑ t ∈ range (n + 1), 134217728 ^ t * (f t % 134217728)) / 134217728 ^ i % (134217728 * 137438953472)
    specialize @ih (fun t => f (t + 1)) (fun _ _ => h _ (by omega)) fun _ _ => z _ (by omega)
    --> ih : ∀ (i : ℕ), f (i + 1) = (∑ t ∈ range n, 134217728 ^ t * (f (t + 1) % 134217728)) / 134217728 ^ i % (134217728 * 137438953472)
    have p : 0 < BB := by simp
    simp only [sum_range_succ', pow_succ', mul_assoc, ← mul_sum, pow_zero, one_mul]
    --> ⊢ f i = (134217728 * ∑ i ∈ range n, 134217728 ^ i * (f (i + 1) % 134217728) + f 0 % 134217728) / 134217728 ^ i % (134217728 * 137438953472)
    obtain - | i := i
    --> ⊢ f 0 = … / 134217728 ^ 0 % (134217728 * 137438953472)
    · rw [pow_zero, Nat.div_one, Nat.mod_mul, Nat.mul_add_div p]
      --> ⊢ f 0 = … % 134217728 + 134217728 * ((∑ i ∈ range n, 134217728 ^ i * (f (i + 1) % 134217728) + f 0 % 134217728 / 134217728) % 137438953472)
      exact (Nat.mod_add_div _ BB).symm.trans (by rw [h 0 n.succ_pos, ih 0]; /-> ⊢ f 0 % 134217728 + 134217728 * ((∑ t ∈ range n, 134217728 ^ t * (f (t + 1) % 134217728)) / 134217728 ^ 0 % (134217728 * 137438953472) % 137438953472) = … -/ simp)
    --> ⊢ f (i + 1) = … / 134217728 ^ (i + 1) % (134217728 * 137438953472)
    · rw [ih, pow_succ', ← Nat.div_div_eq_div_mul, Nat.mul_add_div p]; /-> ⊢ (∑ t ∈ range n, 134217728 ^ t * (f (t + 1) % 134217728)) / 134217728 ^ i % (134217728 * 137438953472) = (… + f 0 % 134217728 / 134217728) / 134217728 ^ i % (134217728 * 137438953472) -/ simp

theorem mantissa {x : ℝ} (h : mixOk x y = 1) :
    ∃ z : ℕ, z < 2 ^ mixLen y ∧ Near x ((-1) ^ mixSign y * z * twoPow (mixLow y)) (twoPow (mixLow y)) ∧ ∀ p, mixBits y p = z / 2 ^ p % 2 ^ 38 := by
  obtain ⟨w, lt, -, h⟩ := flag.1 h
  --> w : ∀ j < mixLen y / 27 + 1, winOf y j / 134217728 = winOf y (j + 1) % 137438953472
  --> lt : ∑ j ∈ range (mixLen y / 27 + 1), twoPow (1024 + 27 * j) * ↑(winOf y j % 134217728) < twoPow (1024 + mixLen y)
  --> h : |x - (if mixSign y = 0 then ∑ j ∈ range (mixLen y / 27 + 1), twoPow (1024 + 27 * j) * ↑(winOf y j % 134217728) else -∑ j ∈ range (mixLen y / 27 + 1), twoPow (1024 + 27 * j) * ↑(winOf y j % 134217728)) * twoPow (mixLow y)| ≤ twoPow (mixLow y)
  replace w := windows w fun j _ => if_neg (by omega)
  --> w : ∀ (i : ℕ), winOf y i = (∑ t ∈ range (mixLen y / 27 + 1), 134217728 ^ t * (winOf y t % 134217728)) / 134217728 ^ i % (134217728 * 137438953472)
  have e (n) : twoPow (1024 + n) = 2 ^ n := by two_pow
  refine ⟨∑ t ∈ range (mixLen y / 27 + 1), BB ^ t * (winOf y t % BB), ?_, ?_, fun p => ?_⟩
  --> ⊢ ∑ t ∈ range (mixLen y / 27 + 1), 134217728 ^ t * (winOf y t % 134217728) < 2 ^ mixLen y
  · norm_num only [e, pow_mul] at lt; /-> lt : ∑ x ∈ range (mixLen y / 27 + 1), 134217728 ^ x * ↑(winOf y x % 134217728) < 2 ^ mixLen y -/ exact_mod_cast lt
  --> ⊢ Near x ((-1) ^ mixSign y * ↑(∑ t ∈ range (mixLen y / 27 + 1), 134217728 ^ t * (winOf y t % 134217728)) * twoPow (mixLow y)) (twoPow (mixLow y))
  · obtain s | s : mixSign y = 0 ∨ mixSign y = 1 := Nat.mod_two_eq_zero_or_one _ <;> norm_num [e, pow_mul, s, Near] at h ⊢ <;> exact h
  --> p : ℕ
  --> ⊢ mixBits y p = (∑ t ∈ range (mixLen y / 27 + 1), 134217728 ^ t * (winOf y t % 134217728)) / 2 ^ p % 2 ^ 38
  simp only [mixBits, ↓unhint, pow2]; rw [w]; generalize (range _).sum (_ : ℕ → ℕ) = z
  --> z : ℕ
  --> ⊢ z / 134217728 ^ (p / 27) % (134217728 * 137438953472) / 2 ^ (p % 27) % 274877906944 = z / 2 ^ p % 2 ^ 38
  rw [show BB * 137438953472 = 2 ^ 64 by simp, show BB = 2 ^ 27 from rfl, show 274877906944 = 2 ^ 38 from rfl, ← pow_mul]
  --> ⊢ z / 2 ^ (27 * (p / 27)) % 2 ^ 64 / 2 ^ (p % 27) % 2 ^ 38 = z / 2 ^ p % 2 ^ 38
  refine Nat.eq_of_testBit_eq fun i => ?_
  --> i : ℕ
  --> ⊢ (z / 2 ^ (27 * (p / 27)) % 2 ^ 64 / 2 ^ (p % 27) % 2 ^ 38).testBit i = (z / 2 ^ p % 2 ^ 38).testBit i
  simp only [Nat.testBit_mod_two_pow, Nat.testBit_div_two_pow, Nat.add_assoc, Nat.mod_add_div]
  --> ⊢ (decide (i < 38) && (decide (i + p % 27 < 64) && z.testBit (i + p))) = (decide (i < 38) && z.testBit (i + p))
  clear * -; by_cases i < 38 <;> simp [*]; /-> h✝ : i < 38  ⊢ z.testBit (i + p) = true → i + p % 27 < 64 -/ omega

theorem mixDigit_sum (h : ∀ p, mixBits y p = z / 2 ^ p % 2 ^ 38) (hn : n ≠ 0) (lt : z < 2 ^ (t + 27 * n + 11)) :
    ∑ k ∈ range n, 2 ^ (27 * k) * (mixDigit y t k n : ℤ) = ↑(z / 2 ^ t) := by
  let w (k) := z / 2 ^ (t + 27 * k)
  let F (k) : ℤ := 2 ^ (27 * k) * ↑(if k = n then 0 else w k - if k = 0 then 0 else w k % 64)
  refine (sum_eq fun k hk => ?_).trans <| (sum_range_sub' F n).trans (by simp [F, w, hn.symm])
  --> k : ℕ;  hk : k < n  ⊢ 2 ^ (27 * k) * ↑(mixDigit y t k n) = F k - F (k + 1)
  have e : w (k + 1) = w k / 2 ^ 27 := by rw [Nat.div_div_eq_div_mul, ← pow_add]; /-> ⊢ w (k + 1) = z / 2 ^ (t + 27 * k + 27) -/ rfl
  have (_ : k + 1 = n) : w k < 2 ^ 38 := Nat.div_lt_of_lt_mul <| lt.trans_eq <| by rw [← pow_add]; congr 1; /-> x✝ : k + 1 = n  ⊢ t + 27 * n + 11 = t + 27 * k + 38 -/ omega
  simp only [F, mixDigit, show mixBits _ _ = w k % _ from h _, hk.ne, if_false, Nat.succ_ne_zero, Nat.mul_succ, pow_add _ (27 * k), mul_assoc, ← mul_sub, e]
  --> ⊢ 2 ^ (27 * k) * ↑((if k + 1 = n then w k % 2 ^ 38 else w k % 2 ^ 38 % 8589934592) - if k = 0 then 0 else w k % 2 ^ 38 % 64) = 2 ^ (27 * k) * (↑(w k - if k = 0 then 0 else w k % 64) - 2 ^ 27 * ↑(if k + 1 = n then 0 else w k / 2 ^ 27 - w k / 2 ^ 27 % 64))
  refine congrArg _ ?_
  --> ⊢ ↑((if k + 1 = n then w k % 2 ^ 38 else w k % 2 ^ 38 % 8589934592) - if k = 0 then 0 else w k % 2 ^ 38 % 64) = ↑(w k - if k = 0 then 0 else w k % 64) - 2 ^ 27 * ↑(if k + 1 = n then 0 else w k / 2 ^ 27 - w k / 2 ^ 27 % 64)
  generalize w k = x at this; clear * - this; /-> x : ℕ;  this : k + 1 = n → x < 2 ^ 38  ⊢ ↑((if k + 1 = n then x % 2 ^ 38 else x % 2 ^ 38 % 8589934592) - if k = 0 then 0 else x % 2 ^ 38 % 64) = ↑(x - if k = 0 then 0 else x % 64) - 2 ^ 27 * ↑(if k + 1 = n then 0 else x / 2 ^ 27 - x / 2 ^ 27 % 64) -/ split_ifs <;> lia

theorem weight_near {x : ℝ} (h : mixOk x y = 1) : Near (twoPow (e + 30) * x) (weight o f) (twoPow (outUnit o) * fieldErr o y f e) := by
  obtain ⟨z, lt, N, bits⟩ := mantissa h
  --> z : ℕ;  lt : z < 2 ^ mixLen y
  --> N : Near x ((-1) ^ mixSign y * ↑z * twoPow (mixLow y)) (twoPow (mixLow y))
  --> bits : ∀ (p : ℕ), mixBits y p = z / 2 ^ p % 2 ^ 38
  simp only [fieldErr, ↓unhint, flag]
  generalize hp : 985 + outExp o - (mixLow y + e) = p
  --> p : ℕ;  hp : 985 + outExp o - (mixLow y + e) = p  ⊢ (long)
  rw [Nat.cast_add, Nat.cast_sum, mul_add, mul_sum]
  have K (g m : ℕ) : Near ((-1) ^ mixSign y * m) (64 * (coefOf g f 0 - coefOf g f 1)) (missOf g f (mixSign y) m) := by
    obtain s | s : mixSign y = 0 ∨ mixSign y = 1 := Nat.mod_two_eq_zero_or_one _ <;> push_cast [missOf, s, min_le_max, max_sub_min_eq_abs]
    --> ⊢ Near ((-1) ^ 0 * ↑m) … |64 * ↑(coefOf g f 1) + ↑m - 64 * ↑(coefOf g f 0)|
    exacts [.of le_rfl (by ring) rfl, .of (.symm le_rfl) (by ring) rfl]
  refine .trans ?_ (.sum fun k _ => .up _ ((K ..).scale (unit_pos ..)))
  split; swap
  --> h✝ : ¬(p < mixLen y ∧ outCols o ≠ 0 ∧ mixLow y + e ≤ 985 + outExp o ∧ mixLen y ≤ p + 27 * outCols o + 11)
  --> ⊢ Near (twoPow (e + 30) * x) (∑ x ∈ range (outCols o), twoPow (outExp o + 27 * x) / 2 ^ 9 * ((-1) ^ mixSign y * ↑0)) (twoPow (outUnit o) * ↑(scaleUp (mixMant y) (mixLow y + e + mixLen y) (999 + outUnit o)))
  · simp only [Nat.cast_zero, mul_zero, sum_const_zero]
    --> ⊢ Near (twoPow (e + 30) * x) 0 …
    exact .up (twoPow (e + 30) * twoPow (mixLow y + mixLen y) / 2 ^ 5) <| .of (.scale (x := x) (y := 0) (e := twoPow (mixLow y + mixLen y) * mixMant y / 32)
      (by rw [Near, sub_zero]; linarith only [(flag.1 h).2.2.1]) (twoPow_pos (e + 30))) (by ring) (by ring)
  --> h✝ : p < mixLen y ∧ outCols o ≠ 0 ∧ mixLow y + e ≤ 985 + outExp o ∧ mixLen y ≤ p + 27 * outCols o + 11
  --> ⊢ Near (twoPow (e + 30) * x) (∑ x ∈ range (outCols o), twoPow (outExp o + 27 * x) / 2 ^ 9 * ((-1) ^ mixSign y * ↑(mixDigit y p x (outCols o)))) (twoPow (outUnit o) * ↑(scaleUp 2 (outExp o) (9 + outUnit o)))
  obtain ⟨-, n, _, len⟩ := ‹_ ∧ _›
  --> n : outCols o ≠ 0;  left✝ : mixLow y + e ≤ 985 + outExp o;  len : mixLen y ≤ p + 27 * outCols o + 11
  have S := mixDigit_sum bits n (lt.trans_le (Nat.pow_le_pow_right two_pos len))
  --> S : ∑ k ∈ range (outCols o), 2 ^ (27 * k) * ↑(mixDigit y p k (outCols o)) = ↑(z / 2 ^ p)
  have Q : Near (z / 2 ^ p) ↑(z / 2 ^ p) 1 := by rw [← Nat.floor_div_eq_div (K := ℝ)]; push_cast; /-> ⊢ Near (↑z / 2 ^ p) (↑⌊↑z / 2 ^ p⌋₊) 1 -/ exact Nat.abs_sub_floor_le (by positivity)
  have E : twoPow (outExp o) = twoPow (e + 30) * twoPow (mixLow y) * 2 ^ 9 * 2 ^ p := by two_pow
  generalize z / 2 ^ p = w at *
  --> w : ℕ;  S : ∑ k ∈ range (outCols o), 2 ^ (27 * k) * ↑(mixDigit y p k (outCols o)) = ↑w
  --> Q : Near (↑z / 2 ^ p) (↑w) 1
  rify at S
  --> S : ∑ x ∈ range (outCols o), 2 ^ (27 * x) * ↑(mixDigit y p x (outCols o)) = ↑w
  refine .up (twoPow (outExp o) / 2 ^ 9) <| ((N.scale (twoPow_pos _)).trans
    (((Q.mul ((-1) ^ mixSign y)).scale (unit_pos (outExp o) 9)).of (congrArg₂ _ ?_ ?_) rfl)).mono ?_
  --> ⊢ twoPow (e + 30) * ((-1) ^ mixSign y * ↑z * twoPow (mixLow y)) = twoPow (outExp o) / 2 ^ 9 * ((-1) ^ mixSign y * (↑z / 2 ^ p))
  · rw [E]; /-> ⊢ … = twoPow (e + 30) * twoPow (mixLow y) * 2 ^ 9 * 2 ^ p / 2 ^ 9 * ((-1) ^ mixSign y * (↑z / 2 ^ p)) -/ field_simp
  --> ⊢ ∑ x ∈ range (outCols o), … = twoPow (outExp o) / 2 ^ 9 * ((-1) ^ mixSign y * ↑w)
  · simp only [← S, mul_sum, twoPow_add]; congr! 1; /-> a✝ : x✝ ∈ range (outCols o)  ⊢ twoPow (outExp o) * 2 ^ (27 * x✝) / 2 ^ 9 * ((-1) ^ mixSign y * ↑(mixDigit y p x✝ (outCols o))) = twoPow (outExp o) / 2 ^ 9 * ((-1) ^ mixSign y * (2 ^ (27 * x✝) * ↑(mixDigit y p x✝ (outCols o)))) -/ ring
  --> ⊢ twoPow (e + 30) * twoPow (mixLow y) + twoPow (outExp o) / 2 ^ 9 * (|(-1) ^ mixSign y| * 1) ≤ twoPow (outExp o) / 2 ^ 9 * ↑2
  · simp [E]; /-> ⊢ twoPow (e + 30) * twoPow (mixLow y) + twoPow (e + 30) * twoPow (mixLow y) * 2 ^ 9 * 2 ^ p / 2 ^ 9 ≤ twoPow (e + 30) * twoPow (mixLow y) * 2 ^ 9 * 2 ^ p / 2 ^ 9 * 2 -/ nlinarith only [mul_pos (twoPow_pos (e + 30)) (twoPow_pos (mixLow y)), one_le_pow₀ (n := p) (one_le_two (α := ℝ))]

theorem level_near {x v : ℝ} (h : mixOk x (mixWord r) = 1) (N : Near v (∑ f ∈ range (numLen y), fieldReal d c q z y f) (twoPow (numUnit y) * e))
    (B : ∀ f < numLen y, |fieldVal d c z q (numFirst y + f)| ≤ W30) :
    Near (x * v) (share d c q z o (numFirst y) (numLen y)) (twoPow (outUnit o) * levelErr o r y e) := by
  simp only [levelErr, ↓unhint]
  --> ⊢ Near (x * v) … (twoPow (outUnit o) * ↑(if e = 0 ∧ numLen y = 0 then 0 else scaleUp (mixMant (mixWord r) * e) (mixLow (mixWord r) + numUnit y + mixLen (mixWord r)) (1029 + outUnit o) + ∑ x ∈ range (numLen y), fieldErr o (mixWord r) (numFirst y + x) (fieldExp (fieldOf y x))))
  generalize mixWord r = w at *
  --> w : ℕ;  h : mixOk x w = 1
  --> ⊢ Near (x * v) … (twoPow (outUnit o) * ↑(if e = 0 ∧ numLen y = 0 then 0 else scaleUp (mixMant w * e) (mixLow w + numUnit y + mixLen w) (1029 + outUnit o) + ∑ x ∈ range (numLen y), fieldErr o w (numFirst y + x) (fieldExp (fieldOf y x))))
  rw [ite_eq_right_iff.2 fun h => by simp [h, scaleUp], Nat.cast_add, Nat.cast_sum, mul_add]
  --> ⊢ Near (x * v) … (twoPow (outUnit o) * ↑(scaleUp (mixMant w * e) (mixLow w + numUnit y + mixLen w) (1029 + outUnit o)) + twoPow (outUnit o) * ∑ x ∈ range (numLen y), ↑(fieldErr o w (numFirst y + x) (fieldExp (fieldOf y x))))
  refine .trans (.up (twoPow (mixLow w + mixLen w) * twoPow (numUnit y) / 2 ^ 5) ((N.mul x).mono ?_)) ?_
  --> ⊢ |x| * (twoPow (numUnit y) * ↑e) ≤ twoPow (mixLow w + mixLen w) * twoPow (numUnit y) / 2 ^ 5 * ↑(mixMant w * e)
  · push_cast; /-> ⊢ |x| * (twoPow (numUnit y) * ↑e) ≤ … * (↑(mixMant w) * ↑e) -/ nlinarith only [(flag.1 h).2.2.1, (abs_nonneg _).trans N]
  --> ⊢ Near (x * ∑ f ∈ range (numLen y), fieldReal d c q z y f) … (twoPow (outUnit o) * …)
  simp only [mul_sum, fieldReal]
  --> ⊢ Near (∑ i ∈ range (numLen y), x * (twoPow (fieldExp (fieldOf y i)) * ↑(fieldVal d c z q (numFirst y + i)))) … (∑ i ∈ range (numLen y), twoPow (outUnit o) * ↑(fieldErr o w (numFirst y + i) (fieldExp (fieldOf y i))))
  refine .sum fun f hf => (((weight_near h).mul (fieldVal d c z q (numFirst y + f) / W30)).mono
    (mul_le_of_le_one_left ((abs_nonneg _).trans (weight_near h)) ?_)).of (by rw [twoPow_add]; ring) rfl
  --> f : ℕ;  hf : f < numLen y  ⊢ |↑(fieldVal d c z q (numFirst y + f)) / 1073741824| ≤ 1
  rw [abs_div, div_le_one (by simp)]; /-> ⊢ |↑(fieldVal d c z q (numFirst y + f))| ≤ |1073741824| -/ exact_mod_cast B f hf

theorem errReal_add (x n) : errReal (x + 4096 * n) = errReal x + twoPow (x % 4096) * n := by simp [errReal, Nat.add_mul_div_left, mul_add]

namespace Half
variable (H : Half d c s)
include H

theorem mixed (hI : I < 2 * rowHalf c s) (hV : V < 2 * colHalf c s) (h : posOk (baseOf c) (stopOf (chainTask c) (s / 2)) c s I V = 1)
    (hm : m ≤ outCount c s) (hq : q < 256) : lastErr (outId c s m I V) + ∑ n ∈ range (inCount c s), |mixOf c s m n * number d c q s I V n
      - share d c q (posZone c s I V) (outId c s m I V) (numFirst (numId c s I V n)) (numLen (numId c s I V n))| ≤ errReal (errOut c s m I V) := by
  have ok : Ok d c (tableOf (kindOf c s)) q := ⟨H.inRange, by unfold tableOf; split <;> simp, hq⟩
  have e (o n) : errReal (4096 * n + outUnit o) = twoPow (outUnit o) * n := by simp [errReal, outUnit, Nat.mul_add_div]
  obtain ⟨k, z, -, last, -, h⟩ := flag.1 h
  --> k : zoneKind (posZone c s I V) = tableOf (kindOf c s)
  --> z : zoneOk (baseOf c) (stopOf (chainTask c) (s / 2)) (posZone c s I V) (16 * zoneLen (posZone c s I V)) = 1
  --> last : numFirst (numId c s I V (inCount c s)) = 2 * zoneLen (posZone c s I V)
  --> h : ∀ n < inCount c s, (fun n y => if numBase y = zoneFirst (posZone c s I V) ∧ numFirst (numId c s I V (n + 1)) = numFirst y + numLen y ∧ numFirst y + numLen y ≤ 2 * zoneLen (posZone c s I V) ∧ numOk (tableOf (kindOf c s)) (segCount c s) (leftRow c s I + n) (vecRow c (s - 1) V) (I + n) y = 1 then 1 else 0) n (numId c s I V n) = 1
  simp only [errOut, e, Nat.cast_add, Nat.cast_sum]; rw [mul_add, mul_sum, lastErr]
  gcongr with n hn; rw [mem_range] at hn
  --> n : ℕ;  hn : n < inCount c s
  --> ⊢ … ≤ twoPow (outUnit (outId c s m I V)) * ↑(levelErr (outId c s m I V) (mixRow c s m + n) (numId c s I V n) (errNum (tableOf (kindOf c s)) (segCount c s) (leftRow c s I + n) (vecRow c (s - 1) V) (I + n) (numId c s I V n)))
  obtain ⟨a, -, b, h⟩ := flag.1 (h n hn)
  --> a : numBase (numId c s I V n) = zoneFirst (posZone c s I V)
  --> b : numFirst (numId c s I V n) + numLen (numId c s I V n) ≤ 2 * zoneLen (posZone c s I V)
  --> h : numOk (tableOf (kindOf c s)) (segCount c s) (leftRow c s I + n) (vecRow c (s - 1) V) (I + n) (numId c s I V n) = 1
  replace z := isZone z H.stop
  --> z : IsZone c (posZone c s I V) (16 * zoneLen (posZone c s I V))
  exact level_near ((flag.1 H.now).1 m (by omega) n hn) (ok.number z k a b h (H.left I hI n hn) fun g hg => H.right V hV g hg _ (Nat.mod_lt _ two_pos))
    fun f _ => (ok.fields z k (by omega) rfl).1

variable (hx : x < 32 * rowHalf c s) (hy : y < 32 * colHalf c s)
include hx hy

theorem value (hm : m < outCount c s) (hf : flipOf c s (x / 16) (y / 16) = f) (ha : (if f = 2 then y / 16 else x / 16) = a)
    (hb : (if f = 2 then x / 16 else y / 16) = b) : letI o := outId c s m a b; outHidden o ≤ outCols o - 1 ∧
    half d c s m x y = outVal d c (source f (x % 16) (y % 16)) (posZone c s a b) o + if y = x then diagOf c s (y / 16) else 0 := by
  have h := (flag.1 ((flag.1 H.now).2.2 (x / 16) (by omega) (y / 16) (by omega))).2 m hm
  simp only [hf, ha, hb, Nat.div_div_eq_div_mul] at h
  --> h : outOk (baseOf c) (vecId c s m (x / 16) (y / 16 % 2)) (y / (16 * 2)) (outId c s m a b) (posZone c s a b) f (if x / 16 = y / 16 then padOf c s (x / 16) else 0) = 1
  refine ⟨(flag.1 h).1, (if_pos ⟨hm, hx, hy⟩).trans <|
    (tapeVec_eq H.inRange h (goodVec H.now H.stop (by omega) hm (by omega)) (by omega) (by omega)).trans (congrArg _ ?_)⟩
  --> ⊢ (if (if x / 16 = y / 16 then padOf c s (x / 16) else 0) ≠ 0 ∧ x % 16 = y % 16 then twoPow (if x / 16 = y / 16 then padOf c s (x / 16) else 0) else 0) = …
  simp only [padOf, diagOf, Nat.ext_div_mod_iff 16 y x]; clear * -; /-> ⊢ (if (if x / 16 = y / 16 then if s % 2 = 1 then 0 else diagExp c (s / 2) (x / 16) else 0) ≠ 0 ∧ x % 16 = y % 16 then twoPow (if x / 16 = y / 16 then if s % 2 = 1 then 0 else diagExp c (s / 2) (x / 16) else 0) else 0) = if y / 16 = x / 16 ∧ y % 16 = x % 16 then if s % 2 = 1 ∨ diagExp c (s / 2) (y / 16) = 0 then 0 else twoPow (diagExp c (s / 2) (y / 16)) else 0 -/ grind only

theorem pos (h : mirrored c s = 0 ∨ y ≤ x) : posOk (baseOf c) (stopOf (chainTask c) (s / 2)) c s (x / 16) (y / 16) = 1 ∧
    flipOf c s (x / 16) (y / 16) ≠ 2 ∧ source (flipOf c s (x / 16) (y / 16)) (x % 16) (y % 16) = 16 * (x % 16) + y % 16 := by
  refine (and_iff_right_of_imp fun h => (flag.1 ((flag.1 H.now).2.2 _ (by omega) _ (by omega))).1.resolve_left h.1).2 ?_
  --> ⊢ flipOf c s (x / 16) (y / 16) ≠ 2 ∧ source (flipOf c s (x / 16) (y / 16)) (x % 16) (y % 16) = 16 * (x % 16) + y % 16
  clear * - h; grind [source, flipOf]

theorem near (hm : m < outCount c s) (h : mirrored c s = 0 ∨ y ≤ x) : Near (half d c s m x y - if y = x then diagOf c s (y / 16) else 0)
    (∑ n ∈ range (inCount c s), mixOf c s m n * number d c (16 * (x % 16) + y % 16) s (x / 16) (y / 16) n) (errReal (errOut c s m (x / 16) (y / 16))) := by
  obtain ⟨h, z, q⟩ := H.pos hx hy h
  --> h : posOk (baseOf c) (stopOf (chainTask c) (s / 2)) c s (x / 16) (y / 16) = 1
  --> z : flipOf c s (x / 16) (y / 16) ≠ 2
  --> q : source (flipOf c s (x / 16) (y / 16)) (x % 16) (y % 16) = 16 * (x % 16) + y % 16
  obtain ⟨out, e⟩ := H.value hx hy hm rfl (if_neg z) (if_neg z)
  --> out : outHidden (outId c s m (x / 16) (y / 16)) ≤ outCols (outId c s m (x / 16) (y / 16)) - 1
  --> e : half d c s m x y = outVal d c (source (flipOf c s (x / 16) (y / 16)) (x % 16) (y % 16)) (posZone c s (x / 16) (y / 16)) (outId c s m (x / 16) (y / 16)) + if y = x then diagOf c s (y / 16) else 0
  rw [e, q, add_sub_cancel_right]
  --> ⊢ Near (outVal d c (16 * (x % 16) + y % 16) (posZone c s (x / 16) (y / 16)) (outId c s m (x / 16) (y / 16))) … …
  refine ((outVal_near out).trans ?_).mono (H.mixed (q := 16 * (x % 16) + y % 16) (by omega) (by omega) h hm.le (by omega))
  obtain ⟨-, -, first, last, -, h⟩ := flag.1 h
  --> first : numFirst (numId c s (x / 16) (y / 16) 0) = 0
  --> last : numFirst (numId c s (x / 16) (y / 16) (inCount c s)) = 2 * zoneLen (posZone c s (x / 16) (y / 16))
  --> h : ∀ n < inCount c s, (fun n y_1 => if numBase y_1 = zoneFirst (posZone c s (x / 16) (y / 16)) ∧ numFirst (numId c s (x / 16) (y / 16) (n + 1)) = numFirst y_1 + numLen y_1 ∧ numFirst y_1 + numLen y_1 ≤ 2 * zoneLen (posZone c s (x / 16) (y / 16)) ∧ numOk (tableOf (kindOf c s)) (segCount c s) (leftRow c s (x / 16) + n) (vecRow c (s - 1) (y / 16)) (x / 16 + n) y_1 = 1 then 1 else 0) n (numId c s (x / 16) (y / 16) n) = 1
  --> ⊢ (long)
  rw [← last]
  refine (Near.sum fun _ _ => le_rfl).symm.of (congrArg (· - _) (.symm ?_)) rfl
  --> ⊢ ∑ t ∈ range (inCount c s), share d c (16 * (x % 16) + y % 16) (posZone c s (x / 16) (y / 16)) (outId c s m (x / 16) (y / 16)) (numFirst (numId c s (x / 16) (y / 16) t)) (numLen (numId c s (x / 16) (y / 16) t)) = share d c (16 * (x % 16) + y % 16) (posZone c s (x / 16) (y / 16)) (outId c s m (x / 16) (y / 16)) 0 (numFirst (numId c s (x / 16) (y / 16) (inCount c s)))
  exact sum_range_induction _ (fun n => share _ _ _ _ _ 0 (numFirst (numId c s _ _ n))) (by simp [share, first]) _ fun n hn => by
    --> n : ℕ;  hn : n < inCount c s  ⊢ (long)
    simp only [(flag.1 (h n hn)).2.1, share, sum_range_add, zero_add]

theorem tail (h : mirrored c s = 0) : ∑ n ∈ range (inCount c s), |mixOf c s (outCount c s) n * number d c (16 * (x % 16) + y % 16) s (x / 16) (y / 16) n|
    ≤ errReal (errOut c s (outCount c s) (x / 16) (y / 16)) := by
  replace h := (H.pos hx hy (.inl h)).1
  --> h : posOk (baseOf c) (stopOf (chainTask c) (s / 2)) c s (x / 16) (y / 16) = 1
  grw [← H.mixed (q := 16 * (x % 16) + y % 16) (by omega) (by omega) h le_rfl (by omega)]
  --> ⊢ … ≤ lastErr (outId c s (outCount c s) (x / 16) (y / 16)) + ∑ n ∈ range (inCount c s), |mixOf c s (outCount c s) n * number d c (16 * (x % 16) + y % 16) s (x / 16) (y / 16) n - share d c (16 * (x % 16) + y % 16) (posZone c s (x / 16) (y / 16)) (outId c s (outCount c s) (x / 16) (y / 16)) (numFirst (numId c s (x / 16) (y / 16) n)) (numLen (numId c s (x / 16) (y / 16) n))|
  simp [share, weight, (flag.1 h).2.2.2.2.1, lastErr]

omit hx hy

theorem symm (h : mirrored c s ≠ 0) (e : rowHalf c s = colHalf c s) : half d c s m x y = half d c s m y x := by
  wlog l : y ≤ x; · exact (this H h e (by omega)).symm
  --> l : y ≤ x
  by_cases k : m < outCount c s ∧ x < 32 * rowHalf c s
  swap; rw [half, half, if_neg (by omega), if_neg (by omega)]
  --> k : m < outCount c s ∧ x < 32 * rowHalf c s
  obtain ⟨-, z, q⟩ := H.pos k.2 (by omega) (.inr l)
  --> z : flipOf c s (x / 16) (y / 16) ≠ 2
  --> q : source (flipOf c s (x / 16) (y / 16)) (x % 16) (y % 16) = 16 * (x % 16) + y % 16
  rw [(H.value k.2 (by omega) k.1 rfl (if_neg z) (if_neg z)).2, q, (H.value (a := x / 16) (b := y / 16) (by omega) (by omega) k.1 rfl _ _).2] <;>
    clear * - h l <;> grind [flipOf, source]

end Half
end
end Tape
end

section -- Tape2.Tensor
/-! The static tables hold `A`, its transpose, `G` and `hMat`. -/
namespace Tape
open Finset Numerics Chance

variable {d : Draw} {a b c j k l n p r t u w x I N T : ℕ}

def RowOk (d : Draw) (k a x : ℕ) : Prop :=
  0 < sideOf (table d k) k x ∧ sumTo k a + ∑ j ∈ range 8, wordSize (table d k (8 * x + j)) ≤ min (sumTo k (a + 1)) MAX

def Valid (d : Draw) (k : ℕ) : Prop := ∀ a < tileCount k, ∀ r < 16, RowOk d k a (keyedRow (keyOf k a) a r)

theorem Checked.valid (C : Checked) : Valid d 0 := fun a ha r hr => by
  --> ⊢ RowOk d 0 a (keyedRow (keyOf 0 a) a r)
  simpa only [RowOk, sideOf, statSide, rowPairs, pairOf, keyCol, keyLen, table, if_true, ↓unhint] using flag.1 (flag.1 (flag.1 C.1 a ha) r hr)

theorem loc_valid (h : tapeOk d t = 1) (e : locTiles t = tileCount 1) : Valid d 1 := fun a ha r hr => by
  --> ⊢ RowOk d 1 a (keyedRow (keyOf 1 a) a r)
  simpa only [RowOk, sideOf, locSide, loc, rowPairs, pairOf, keyCol, keyLen, table, one_ne_zero, if_false, ↓unhint]
    using flag.1 (flag.1 ((flag.1 h).2.1 a (e ▸ ha)) r hr)

theorem row_key (h : stripOk k j n I l w = 1) (hr : r < 16) (hT : T < stripLen w) :
    letI q := keyOf (tableOf k) (rowAt w r T / 16); letI o := 16 * keyCol q + rowAt w r T % 16
    rowAt w r T < W31 ∧ o / keyLen q = r ∧ o % keyLen q = T ∧ keyLimb q = l ∧ keyLevel q = n ∧ keyRow q = I ∧ keyStep q = j := by
  obtain ⟨_, _, -, -, h⟩ := flag.1 h
  --> left✝¹ : stripAt w % 16 = 0
  --> left✝ : stripAt w / 16 + stripLen w ≤ min (tileCount (tableOf k)) 134217728
  --> h : ∀ t < stripLen w, (fun t q => if keyCol q = t ∧ keyLen q = stripLen w ∧ keyLimb q = l ∧ keyLevel q = n ∧ keyRow q = I ∧ keyStep q = j then 1 else 0) t (keyOf (tableOf k) (stripAt w / 16 + t)) = 1
  obtain ⟨a, b, _⟩ := div_mod hT hr
  --> a : (r * stripLen w + T) / stripLen w = r;  b : (r * stripLen w + T) % stripLen w = T
  --> right✝ : r * stripLen w + T < 16 * stripLen w
  unfold rowAt; generalize r * _ + T = o at *
  --> o : ℕ;  a : o / stripLen w = r;  b : o % stripLen w = T;  right✝ : o < 16 * stripLen w  ⊢ (long)
  simp only [show (stripAt w + o) / 16 = stripAt w / 16 + o / 16 ∧ (stripAt w + o) % 16 = o % 16 ∧ stripAt w + o < W31 by omega,
    flag.1 (h (o / 16) (by omega)), Nat.div_add_mod, a, b, and_self]

theorem goodStat (V : Valid d (tableOf k)) (h : stripOk k j n I l w = 1) : GoodStat d (tableOf k) w := fun r hr T hT => by
  --> ⊢ GoodRow d (tableOf k) (rowAt w r T) (T % 7) (stripAt w / 16 + T)
  obtain ⟨lt, -, e, -⟩ := row_key h hr hT
  --> lt : rowAt w r T < 2147483648
  --> e : (16 * keyCol (keyOf (tableOf k) (rowAt w r T / 16)) + rowAt w r T % 16) % keyLen (keyOf (tableOf k) (rowAt w r T / 16)) = T
  obtain ⟨_, _, -, -, h⟩ := flag.1 h
  --> left✝¹ : stripAt w % 16 = 0
  --> left✝ : stripAt w / 16 + stripLen w ≤ min (tileCount (tableOf k)) 134217728
  --> h : ∀ t < stripLen w, (fun t q => if keyCol q = t ∧ keyLen q = stripLen w ∧ keyLimb q = l ∧ keyLevel q = n ∧ keyRow q = I ∧ keyStep q = j then 1 else 0) t (keyOf (tableOf k) (stripAt w / 16 + t)) = 1
  obtain ⟨a, b, -⟩ := flag.1 (h T hT)
  --> a : keyCol (keyOf (tableOf k) (stripAt w / 16 + T)) = T
  --> b : keyLen (keyOf (tableOf k) (stripAt w / 16 + T)) = stripLen w
  obtain ⟨side, sum⟩ : RowOk d (tableOf k) (stripAt w / 16 + T) (rowAt w r T) := by
    convert V (stripAt w / 16 + T) (by omega) r hr; rw [keyedRow, rowAt, a, b]; /-> ⊢ stripAt w + (r * stripLen w + T) = 16 * (stripAt w / 16 + T - T) + (r * stripLen w + T) -/ omega
  generalize tableOf k = k, rowAt w r T = x at *
  --> h✝ : stripOk k✝ j n I l w = 1;  x : ℕ;  V : Valid d k;  lt : x < 2147483648
  --> e : (16 * keyCol (keyOf k (x / 16)) + x % 16) % keyLen (keyOf k (x / 16)) = T
  --> left✝ : stripAt w / 16 + stripLen w ≤ min (tileCount k) 134217728
  --> h : ∀ t < stripLen w, … t (keyOf k (stripAt w / 16 + t)) = 1
  --> a : keyCol (keyOf k (stripAt w / 16 + T)) = T;  b : keyLen (keyOf k (stripAt w / 16 + T)) = stripLen w
  --> side : 0 < sideOf (table d k) k x
  --> sum : sumTo k (stripAt w / 16 + T) + ∑ j ∈ range 8, wordSize (table d k (8 * x + j)) ≤ min (sumTo k (stripAt w / 16 + T + 1)) 18446744073709551615
  --> ⊢ GoodRow d k x (T % 7) (stripAt w / 16 + T)
  clear * - lt e side sum
  have W (j) (hj : j < 8) := of_chk <| (single_le_sum (f := fun j => wordSize (table d k (8 * x + j))) (by simp) (mem_range.2 hj)).trans (by omega)
  --> W : ∀ j < 8, (table d k (8 * x + j) % 17179869184 ≤ 167772160 ∧ table d k (8 * x + j) / 17179869184 ≤ 167772160) ∧ chk (table d k (8 * x + j) % 17179869184 ≤ 167772160 ∧ table d k (8 * x + j) / 17179869184 ≤ 167772160) (absDigit (table d k (8 * x + j) % 4294967296) + absDigit (table d k (8 * x + j) / 17179869184)) = absDigit (table d k (8 * x + j) % 4294967296) + absDigit (table d k (8 * x + j) / 17179869184)
  refine ⟨lt, by simp only [sideOf, e] at side ⊢; omega, (W · · |>.1), le_of_eq_of_le (b := ↑(∑ j ∈ range 8, wordSize (table d k (8 * x + j)))) ?_ (by omega)⟩
  --> ⊢ ∑ t ∈ range 16, |sdigit d k x t| = ↑(∑ j ∈ range 8, wordSize (table d k (8 * x + j)))
  have A (x) : absDigit x = |(x - ZA : ℤ)| := by rw [absDigit, abs_eq_max_neg]; omega
  rw [sum_blocks 2 8, Nat.cast_sum]
  --> ⊢ ∑ j ∈ range 8, ∑ k_1 ∈ range 2, |sdigit d k x (2 * j + k_1)| = ∑ x_1 ∈ range 8, ↑(wordSize (table d k (8 * x + x_1)))
  exact sum_eq fun j hj => by simp [sum_range_succ, wordSize, (W j hj).1, A, sdigit, statDigit, halfOf, Nat.mul_add_div, Nat.add_assoc]; /-> hj : j < 8  ⊢ |↑(table d k (8 * x + j)) / 17179869184 - 83886080| + |↑(table d k (8 * x + j)) % 4294967296 - 83886080| = |↑(table d k (8 * x + j)) % 4294967296 - 83886080| + |↑(table d k (8 * x + j)) / 17179869184 - 83886080| -/ exact add_comm ..

theorem stored_limbIf : stored (limbIf u l) r T t = if l < vecLimbs u ∧ T < stripLen (limbOf u l) then statDigit stat (rowAt (limbOf u l) r T) t else ZA := by
  unfold limbIf; /-> ⊢ stored (if l < vecLimbs u then limbOf u l else 0) r T t = … -/ split <;> simp [*, stored, statDigit, stripLen.eq_1 0]

theorem statVec_eq {s : ℕ → ℝ} (h : ∀ l < vecLimbs u, twoPow (stripExp (limbOf u l)) = s l) (hN : vecLimbs u ≤ N) :
    statVec stat u r T t = ∑ l ∈ range N, s l * (stored (limbIf u l) r T t - ZA) :=
  .symm <| sum_cut hN fun l _ => by rw [stored_limbIf, ite_and]; /-> ⊢ s l * (↑(if l < vecLimbs u then if T < stripLen (limbOf u l) then statDigit stat (rowAt (limbOf u l) r T) t else 83886080 else 83886080) - 83886080) = if l < vecLimbs u then if T < stripLen (limbOf u l) then twoPow (stripExp (limbOf u l)) * (↑(statDigit stat (rowAt (limbOf u l) r T) t) - 83886080) else 0 else 0 -/ split_ifs <;> simp [*]

theorem twin_eq (h : twinOk a b T N = 1) (hr : r < 16) (ht : t < 16) : stored a r T t = stored b t N r := by
  obtain ⟨x, y⟩ | ⟨x, h⟩ := flag.1 h
  --> x : stripLen a ≤ T;  y : stripLen b ≤ N
  · simp [stored, x.not_gt, y.not_gt]
  --> x : T < stripLen a
  --> h : ∀ r < 16, (fun x y => have hintZ104 := 0 + 0; have hint104 := fun hintK => stat (if hintZ104 = 1 ∧ hintK % 3 = 1 ∧ hintK % 5 = 1 then hint … (55 numbers)  hintK else hintK); if ∀ t < 16, halfOf (hint104 (x + t / 2)) (t + 1) = stored b t N y then 1 else 0) (8 * rowAt a r T) r = 1
  · exact (if_pos x).trans (flag.1 (h r hr) t ht)

theorem transpose_eq (h : tensorOk 1 j n (a / 16) = 1) (h0 : tensorOk 0 (aSites - 1 - j) n (b / 16) = 1) (hj : j < aSites)
    (hb : b < 32 * aHalf j) :
    2 ^ hardExp j (b / 16) / 2 ^ hardExp (j + 1) (a / 16) * statMat stat 0 (aSites - 1 - j) n b a = statMat stat 1 j n a b := by
  rw [statMat, mul_ite, mul_zero]
  --> ⊢ (if a / 16 % 2 = (b / 16 + n) % 2 then … * statVec stat (statId 0 (aSites - 1 - j) n (b / 16)) (b % 16) (a / 32) (a % 16) else 0) = statMat stat 1 j n a b
  refine if_ctx_congr (by omega) (fun p => ?_) fun _ => rfl
  --> p : b / 16 % 2 = (a / 16 + n) % 2
  --> ⊢ … = statVec stat (statId 1 j n (a / 16)) (a % 16) (b / 32) (b % 16)
  obtain ⟨e, -, twin, -⟩ := flag.1 h
  --> e : ∀ l < vecLimbs (statId 1 j n (a / 16)), stripOk 1 j n (a / 16) l (limbOf (statId 1 j n (a / 16)) l) = 1
  --> twin : 1 ≠ 1 ∨ ∀ T < aHalf j, (fun T v => if ∀ l < max (vecLimbs (statId 1 j n (a / 16))) (vecLimbs v), twinOk (limbIf (statId 1 j n (a / 16)) l) (limbIf v l) T (a / 16 / 2) = 1 then 1 else 0) T (statId 0 (aSites - 1 - j) n (2 * T + (a / 16 + n) % 2)) = 1
  replace twin := flag.1 (twin.resolve_left (by simp) (b / 32) (by omega))
  --> twin : ∀ l < max (vecLimbs (statId 1 j n (a / 16))) (vecLimbs (statId 0 (aSites - 1 - j) n (2 * (b / 32) + (a / 16 + n) % 2))), twinOk (limbIf (statId 1 j n (a / 16)) l) (limbIf (statId 0 (aSites - 1 - j) n (2 * (b / 32) + (a / 16 + n) % 2)) l) (b / 32) (a / 16 / 2) = 1
  simp only [show 2 * (b / 32) + (a / 16 + n) % 2 = b / 16 ∧ a / 16 / 2 = a / 32 by omega] at twin
  --> twin : ∀ l < max (vecLimbs (statId 1 j n (a / 16))) (vecLimbs (statId 0 (aSites - 1 - j) n (b / 16))), twinOk (limbIf (statId 1 j n (a / 16)) l) (limbIf (statId 0 (aSites - 1 - j) n (b / 16)) l) (b / 32) (a / 32) = 1
  rw [statVec_eq (s := fun l => 2 ^ (27 * l) / 2 ^ hardExp j (b / 16)) _ (le_max_right (vecLimbs (statId 1 j n (a / 16))) _),
    statVec_eq (s := fun l => 2 ^ (27 * l) / 2 ^ hardExp (j + 1) (a / 16)) _ (le_max_left ..), mul_sum]
  · exact sum_eq fun l hl => by rw [twin_eq (twin l hl) (by omega) (by omega)]; /-> l : ℕ;  hl : l < max (vecLimbs (statId 1 j n (a / 16))) (vecLimbs (statId 0 (aSites - 1 - j) n (b / 16)))  ⊢ … * (2 ^ (27 * l) / 2 ^ hardExp j (b / 16) * (↑(stored (limbIf … l) (b % 16) (a / 32) (a % 16)) - 83886080)) = 2 ^ (27 * l) / 2 ^ hardExp (j + 1) (a / 16) * (↑(stored (limbIf (statId 0 (aSites - 1 - j) n (b / 16)) l) (b % 16) (a / 32) (a % 16)) - 83886080) -/ field_simp
  --> ⊢ ∀ l < vecLimbs (statId 1 j n (a / 16)), twoPow (stripExp (limbOf (statId 1 j n (a / 16)) l)) = 2 ^ (27 * l) / 2 ^ hardExp (j + 1) (a / 16)
  all_goals intro l hl
  --> l : ℕ;  hl : l < vecLimbs (statId 1 j n (a / 16))
  · have := (flag.1 (e l hl)).2.2.2.1; simp at this; /-> this : stripExp (limbOf (statId 1 j n (a / 16)) l) + (1024 + hardExp (j + 1) (a / 16)) = 2048 + 27 * l -/ two_pow
  --> l : ℕ;  hl : l < vecLimbs (statId 0 (aSites - 1 - j) n (b / 16))
  --> ⊢ twoPow (stripExp (limbOf (statId 0 (aSites - 1 - j) n (b / 16)) l)) = 2 ^ (27 * l) / 2 ^ hardExp j (b / 16)
  · have := (flag.1 ((flag.1 h0).1 l hl)).2.2.2.1
    --> this : (stripExp (limbOf (statId 0 (aSites - 1 - j) n (b / 16)) l) + if 0 = 0 then 1024 + aExp (aSites - 1 - (aSites - 1 - j)) (b / 16) else if 0 = 1 then 1024 + hardExp (aSites - 1 - j + 1) (b / 16) else if 0 = 2 then gExp (aSites - 1 - j) (b / 16) else 1024 + hExp (aSites - 1 - j)) = 2048 + 27 * l
    simp [Nat.sub_sub_self (Nat.le_sub_one_of_lt hj)] at this; rw [hardExp, if_pos hj]; /-> this : stripExp (limbOf (statId 0 (aSites - 1 - j) n (b / 16)) l) + (1024 + aExp j (b / 16)) = 2048 + 27 * l  ⊢ twoPow (stripExp (limbOf (statId 0 (aSites - 1 - j) n (b / 16)) l)) = 2 ^ (27 * l) / 2 ^ aExp j (b / 16) -/ two_pow

theorem random_eq (V : Valid d 1) (h : tensorOk 2 j n (a / 16) = 1) (hc : c < nChains) (hk : rightKind c = 2 ∧ n < mixTop c j) :
    G d j n a b = statMat (locWord d) 2 j n a b := by
  refine if_ctx_congr .rfl (fun p => ?_) fun _ => rfl
  --> p : b / 16 % 2 = (a / 16 + n) % 2
  --> ⊢ (2 ^ (1024 - ↑(gExp j (a / 16))) * ∑ l ∈ range (gLimbs j n (a / 16)), if b / 32 < gLen j n (a / 16) l then 2 ^ (27 * l) * (↑(gDigit d j n l a b) - 83886080) else 0) = statVec (locWord d) (statId 2 j n (a / 16)) (a % 16) (b / 32) (b % 16)
  obtain ⟨e, -, -, g⟩ := flag.1 h
  --> e : ∀ l < vecLimbs (statId 2 j n (a / 16)), stripOk 2 j n (a / 16) l (limbOf (statId 2 j n (a / 16)) l) = 1
  --> g : ∀ c < nChains, 2 < 2 ∨ rightKind c ≠ 2 ∨ mixTop c j ≤ n ∨ (2 = 2 ∧ vecLimbs (statId 2 j n (a / 16)) = gLimbs j n (a / 16) ∧ ∀ l < vecLimbs (statId 2 j n (a / 16)), stripLen (limbOf (statId 2 j n (a / 16)) l) = gLen j n (a / 16) l) ∨ 2 = 3 ∧ ∀ r < 16, ∀ v < 32 * hHalf j, hMat j n (16 * (a / 16) + r) v = if v / 16 % 2 = (a / 16 + n) % 2 then statEntry (statId 2 j n (a / 16)) r (v / 32) (v % 16) else 0
  specialize g c hc
  --> g : 2 < 2 ∨ rightKind c ≠ 2 ∨ mixTop c j ≤ n ∨ (2 = 2 ∧ vecLimbs (statId 2 j n (a / 16)) = gLimbs j n (a / 16) ∧ ∀ l < vecLimbs (statId 2 j n (a / 16)), stripLen (limbOf (statId 2 j n (a / 16)) l) = gLen j n (a / 16) l) ∨ 2 = 3 ∧ ∀ r < 16, ∀ v < 32 * hHalf j, hMat j n (16 * (a / 16) + r) v = if v / 16 % 2 = (a / 16 + n) % 2 then statEntry (statId 2 j n (a / 16)) r (v / 32) (v % 16) else 0
  simp [hk, hk.2.not_ge] at g
  --> g : vecLimbs (statId 2 j n (a / 16)) = gLimbs j n (a / 16) ∧ ∀ l < vecLimbs (statId 2 j n (a / 16)), stripLen (limbOf (statId 2 j n (a / 16)) l) = gLen j n (a / 16) l
  rw [mul_sum, ← g.1]
  --> ⊢ (∑ i ∈ range (vecLimbs (statId 2 j n (a / 16))), 2 ^ (1024 - ↑(gExp j (a / 16))) * if b / 32 < gLen j n (a / 16) i then 2 ^ (27 * i) * (↑(gDigit d j n i a b) - 83886080) else 0) = …
  refine sum_eq fun l hl => ?_
  --> l : ℕ;  hl : l < vecLimbs (statId 2 j n (a / 16))
  --> ⊢ (2 ^ (1024 - ↑(gExp j (a / 16))) * if b / 32 < gLen j n (a / 16) l then 2 ^ (27 * l) * (↑(gDigit d j n l a b) - 83886080) else 0) = if b / 32 < stripLen (limbOf (statId 2 j n (a / 16)) l) then twoPow (stripExp (limbOf (statId 2 j n (a / 16)) l)) * (↑(statDigit (locWord d) (rowAt (limbOf (statId 2 j n (a / 16)) l) (a % 16) (b / 32)) (b % 16)) - 83886080) else 0
  rw [mul_ite, mul_zero, ← g.2 l hl]
  --> ⊢ (if … then 2 ^ (1024 - ↑(gExp j (a / 16))) * (2 ^ (27 * l) * (↑(gDigit d j n l a b) - 83886080)) else 0) = if b / 32 < stripLen (limbOf (statId 2 j n (a / 16)) l) then … else 0
  refine if_ctx_congr .rfl (fun ht => ?_) fun _ => rfl
  --> ht : b / 32 < stripLen (limbOf (statId 2 j n (a / 16)) l)
  --> ⊢ 2 ^ (1024 - ↑(gExp j (a / 16))) * (2 ^ (27 * l) * (↑(gDigit d j n l a b) - 83886080)) = twoPow (stripExp (limbOf (statId 2 j n (a / 16)) l)) * (↑(statDigit (locWord d) (rowAt (limbOf (statId 2 j n (a / 16)) l) (a % 16) (b / 32)) (b % 16)) - 83886080)
  have K := row_key (e l hl) (r := a % 16) (by omega) ht
  have W := (goodStat (k := 2) V (e l hl) (a % 16) (by omega) _ ht).word (b % 16 / 2) (by omega)
  --> W : table d (tableOf 2) (8 * rowAt (limbOf (statId 2 j n (a / 16)) l) (a % 16) (b / 32) + b % 16 / 2) % 17179869184 ≤ 167772160 ∧ table d (tableOf 2) (8 * rowAt (limbOf (statId 2 j n (a / 16)) l) (a % 16) (b / 32) + b % 16 / 2) / 17179869184 ≤ 167772160
  replace e := (flag.1 (e l hl)).2.2.2.1; simp at e
  --> e : stripExp (limbOf (statId 2 j n (a / 16)) l) + gExp j (a / 16) = 2048 + 27 * l
  rw [← mul_assoc]; refine congrArg₂ (fun x (y : ℕ) => (x * (y - ZA) : ℝ)) (by two_pow) ?_
  --> ⊢ gDigit d j n l a b = statDigit (locWord d) … (b % 16)
  have D (f : ℕ → ℕ) (t) : letI w := min (f (2 * (t / 2) + 1)) 536870912 + W34 * min (f (2 * (t / 2))) 536870912
      w % W34 ≤ 167772160 ∧ w / W34 ≤ 167772160 → f t = halfOf w (t + 1) := by
    clear * -; unfold halfOf; split
    --> h✝ : (t + 1) % 2 = 0  ⊢ … → f t = … % 4294967296
    exacts [by rw [show 2 * (t / 2) + 1 = t by omega]; omega, by rw [show 2 * (t / 2) = t by omega]; /-> h✝ : ¬(t + 1) % 2 = 0  ⊢ (min (f (t + 1)) 536870912 + 17179869184 * min (f t) 536870912) % 17179869184 ≤ 167772160 ∧ (min (f (t + 1)) 536870912 + 17179869184 * min (f t) 536870912) / 17179869184 ≤ 167772160 → f t = (min (f (t + 1)) 536870912 + 17179869184 * min (f t) 536870912) / 17179869184 -/ omega]
  generalize rowAt _ _ _ = x at K W ⊢
  --> x : ℕ
  --> K : x < 2147483648 ∧ (16 * keyCol (keyOf (tableOf 2) (x / 16)) + x % 16) / keyLen (keyOf (tableOf 2) (x / 16)) = a % 16 ∧ (16 * keyCol (keyOf (tableOf 2) (x / 16)) + x % 16) % keyLen (keyOf (tableOf 2) (x / 16)) = b / 32 ∧ keyLimb (keyOf (tableOf 2) (x / 16)) = l ∧ keyLevel (keyOf (tableOf 2) (x / 16)) = n ∧ keyRow (keyOf (tableOf 2) (x / 16)) = a / 16 ∧ keyStep (keyOf (tableOf 2) (x / 16)) = j
  --> W : table d (tableOf 2) (8 * x + b % 16 / 2) % 17179869184 ≤ 167772160 ∧ table d (tableOf 2) (8 * x + b % 16 / 2) / 17179869184 ≤ 167772160
  --> ⊢ gDigit d j n l a b = statDigit (locWord d) x (b % 16)
  have : letI y := 8 * x + b % 16 / 2; y / 128 = x / 16 ∧ y / 8 = x ∧ y % 8 = b % 16 / 2 := by clear * -; omega
  rw [show tableOf 2 = 1 from rfl] at K W
  --> K : x < 2147483648 ∧ (16 * keyCol (keyOf 1 (x / 16)) + x % 16) / keyLen (keyOf 1 (x / 16)) = a % 16 ∧ (16 * keyCol (keyOf 1 (x / 16)) + x % 16) % keyLen (keyOf 1 (x / 16)) = b / 32 ∧ keyLimb (keyOf 1 (x / 16)) = l ∧ keyLevel (keyOf 1 (x / 16)) = n ∧ keyRow (keyOf 1 (x / 16)) = a / 16 ∧ keyStep (keyOf 1 (x / 16)) = j
  --> W : table d 1 (8 * x + b % 16 / 2) % 17179869184 ≤ 167772160 ∧ table d 1 (8 * x + b % 16 / 2) / 17179869184 ≤ 167772160
  simp only [statDigit, table, one_ne_zero, if_false, locWord, this, K, Nat.div_add_mod] at W ⊢
  --> ⊢ gDigit d j n l a b = halfOf (min (gDigit d j n l a (oldIndex (a / 16 + n) (16 * (b / 32) + (2 * (b % 16 / 2) + 1)))) 536870912 + 17179869184 * min (gDigit d j n l a (oldIndex (a / 16 + n) (16 * (b / 32) + 2 * (b % 16 / 2)))) 536870912) (b % 16 + 1)
  exact .trans (congrArg _ (by unfold oldIndex; clear * - p; omega)) (D (fun t => gDigit _ _ _ _ _ (oldIndex _ (_ + t))) _ W)

def Level (n : ℕ) : Prop := ∀ k < 4, ∀ j < aSites, ∀ I < 2 * bondHalf k (j + 1), tensorOk k j n I = 1

theorem op_eq (C : Checked) (V : Valid d (tableOf k)) (L : Level n) (hc : c < nChains) (hk : k < 2 ∨ k < 4 ∧ rightKind c = k ∧ n < mixTop c j) (hj : j < aSites)
    (ha : a < 32 * bondHalf k (j + 1)) (hb : b < 32 * bondHalf k j) : op d k j n a b = statMat (table d (tableOf k)) k j n a b := by
  have Z {i j a b} (e : i + j + 1 = aSites) (ha : a < 32 * aHalf i) (hb : b < 32 * aHalf (i + 1)) :
      tensorOk 0 j n (a / 16) = 1 ∧ A i n a b = statMat stat 0 j n a b := by
    have e : aSites - (j + 1) = i ∧ aSites - 1 - i = j ∧ aSites - 1 - j = i := by omega
    have h := L 0 (by omega) j (by omega) (a / 16) (by simp [bondHalf, e]; omega)
    --> h : tensorOk 0 j n (a / 16) = 1
    refine ⟨h, ?_⟩
    --> ⊢ A i n a b = statMat stat 0 j n a b
    obtain z | z := e.2.2 ▸ (flag.1 h).2.1.resolve_left (by simp) <;> simp [A, e, ha, hb, z, statMat, statVec]
  have h := L k (by omega) j hj (a / 16) (by omega)
  --> h : tensorOk k j n (a / 16) = 1
  obtain rfl | rfl | rfl | rfl : k = 0 ∨ k = 1 ∨ k = 2 ∨ k = 3 := by omega
  --> ⊢ op d 0 j n a b = statMat (table d (tableOf 0)) 0 j n a b
  · exact (Z (by omega) (by rwa [Nat.sub_right_comm]) (by rwa [show aSites - 1 - j + 1 = aSites - j by omega])).2
  --> ⊢ op d 1 j n a b = statMat (table d (tableOf 1)) 1 j n a b
  · obtain ⟨z, e⟩ := Z (j := aSites - 1 - j) (by omega) hb ha
    --> z : tensorOk 0 (aSites - 1 - j) n (b / 16) = 1;  e : A j n b a = statMat stat 0 (aSites - 1 - j) n b a
    rw [op, e]; /-> ⊢ 2 ^ hardExp j (b / 16) / 2 ^ hardExp (j + 1) (a / 16) * statMat stat 0 (aSites - 1 - j) n b a = … -/ exact transpose_eq h z hj hb
  --> ⊢ op d 2 j n a b = statMat (table d (tableOf 2)) 2 j n a b
  · exact random_eq V h hc (by omega)
  --> ⊢ op d 3 j n a b = statMat (table d (tableOf 3)) 3 j n a b
  have g := (flag.1 h).2.2.2 c hc
  --> g : 3 < 2 ∨ rightKind c ≠ 3 ∨ mixTop c j ≤ n ∨ (3 = 2 ∧ vecLimbs (statId 3 j n (a / 16)) = gLimbs j n (a / 16) ∧ ∀ l < vecLimbs (statId 3 j n (a / 16)), stripLen (limbOf (statId 3 j n (a / 16)) l) = gLen j n (a / 16) l) ∨ 3 = 3 ∧ ∀ r < 16, ∀ v < 32 * hHalf j, hMat j n (16 * (a / 16) + r) v = if v / 16 % 2 = (a / 16 + n) % 2 then statEntry (statId 3 j n (a / 16)) r (v / 32) (v % 16) else 0
  simp [show rightKind c = 3 ∧ ¬mixTop c j ≤ n by omega] at g
  --> g : ∀ r < 16, ∀ v < 32 * hHalf j, hMat j n (16 * (a / 16) + r) v = if v / 16 % 2 = (a / 16 + n) % 2 then statEntry (statId 3 j n (a / 16)) r (v / 32) (v % 16) else 0
  specialize g (a % 16) (by omega) b hb
  --> g : hMat j n (16 * (a / 16) + a % 16) b = if b / 16 % 2 = (a / 16 + n) % 2 then statEntry (statId 3 j n (a / 16)) (a % 16) (b / 32) (b % 16) else 0
  rw [Nat.div_add_mod] at g
  --> g : hMat j n a b = …
  exact g.trans <| if_congr .rfl statEntry_eq rfl

theorem sum_parity {f : ℕ → ℝ} (p) (g : ℕ → ℕ → ℝ) (h : ∀ b < 32 * N, f b = if b / 16 % 2 = p % 2 then g (b / 32) (b % 16) else 0) :
    ∑ b ∈ range (32 * N), f b = ∑ T ∈ range N, ∑ t ∈ range 16, g T t := …  -- left out, as it's much like another proof

theorem spread_le {E : ℕ → ℝ} (V : Valid d (tableOf k)) (h : tensorOk k j n (a / 16) = 1) (hu : statId k j n (a / 16) = u) (hE : ∀ V, 0 ≤ E V) :
    ∑ b ∈ range (dim k j), |statMat (table d (tableOf k)) k j n a b| * E (b / 16) ≤ ∑ l ∈ range (vecLimbs u), ∑ t ∈ range (stripLen (limbOf u l)),
      twoPow (stripExp (limbOf u l)) * tileSum (tableOf k) (stripAt (limbOf u l) / 16 + t) * E (2 * t + (a / 16 + n) % 2) := by
  replace h := hu ▸ (flag.1 h).1
  --> h : ∀ l < vecLimbs u, stripOk k j n (a / 16) l (limbOf u l) = 1
  rw [dim, sum_parity (a / 16 + n) (fun T t => |statVec (table d (tableOf k)) u (a % 16) T t| * E (2 * T + (a / 16 + n) % 2))
    fun b _ => by rw [statMat, hu]; split; /-> b : ℕ;  x✝ : b < 32 * bondHalf k j;  h✝ : b / 16 % 2 = (a / 16 + n) % 2  ⊢ |statVec (table d (tableOf k)) u (a % 16) (b / 32) (b % 16)| * E (b / 16) = |statVec (table d (tableOf k)) u (a % 16) (b / 32) (b % 16)| * E (2 * (b / 32) + (a / 16 + n) % 2) -/ exacts [by congr 2; omega, by simp],
    ← sum_eq fun l hl => sum_cut (flag.1 (h l hl)).2.2.1 fun _ _ => rfl, sum_comm (s := range (vecLimbs u))]
  --> ⊢ ∑ T ∈ range (bondHalf k j), ∑ t ∈ range 16, |statVec (table d (tableOf k)) u (a % 16) T t| * E (2 * T + (a / 16 + n) % 2) ≤ ∑ y ∈ range (bondHalf k j), ∑ x ∈ range (vecLimbs u), if y < stripLen (limbOf u x) then twoPow (stripExp (limbOf u x)) * ↑(tileSum (tableOf k) (stripAt (limbOf u x) / 16 + y)) * E (2 * y + (a / 16 + n) % 2) else 0
  gcongr with T; simp only [← ite_zero_mul _ _ (E _), ← sum_mul]; refine mul_le_mul_of_nonneg_right ?_ (hE _)
  --> T : ℕ;  a✝ : T ∈ range (bondHalf k j)
  --> ⊢ ∑ i ∈ range 16, |statVec (table d (tableOf k)) u (a % 16) T i| ≤ ∑ i ∈ range (vecLimbs u), if T < stripLen (limbOf u i) then twoPow (stripExp (limbOf u i)) * ↑(tileSum (tableOf k) (stripAt (limbOf u i) / 16 + T)) else 0
  unfold statVec; grw [abs_sum_le_sum_abs, sum_comm]
  --> ⊢ ∑ y ∈ range (vecLimbs u), ∑ x ∈ range 16, |if T < stripLen (limbOf u y) then twoPow (stripExp (limbOf u y)) * (↑(statDigit (table d (tableOf k)) (rowAt (limbOf u y) (a % 16) T) x) - 83886080) else 0| ≤ …
  gcongr with l hl; split; swap; /-> l : ℕ;  hl : l ∈ range (vecLimbs u);  h✝ : ¬T < stripLen (limbOf u l)  ⊢ ∑ x ∈ range 16, |0| ≤ 0 -/ simp
  --> l : ℕ;  hl : l ∈ range (vecLimbs u);  h✝ : T < stripLen (limbOf u l)
  --> ⊢ ∑ x ∈ range 16, |twoPow (stripExp (limbOf u l)) * (↑(statDigit (table d (tableOf k)) (rowAt (limbOf u l) (a % 16) T) x) - 83886080)| ≤ twoPow (stripExp (limbOf u l)) * ↑(tileSum (tableOf k) (stripAt (limbOf u l) / 16 + T))
  have := (goodStat V (h l (mem_range.1 hl)) (a % 16) (by omega) T ‹_›).sum.trans (Int.le_natCast_sub ..)
  --> this : ∑ t ∈ range 16, |sdigit d (tableOf k) (rowAt (limbOf u l) (a % 16) T) t| ≤ ↑(sumTo (tableOf k) (stripAt (limbOf u l) / 16 + T + 1) - sumTo (tableOf k) (stripAt (limbOf u l) / 16 + T))
  simp only [abs_mul, ← mul_sum, abs_of_pos (twoPow_pos _), mul_le_mul_iff_right₀ (twoPow_pos _)]
  --> ⊢ ∑ i ∈ range 16, |↑(statDigit (table d (tableOf k)) (rowAt (limbOf u l) (a % 16) T) i) - 83886080| ≤ …
  rify [sdigit] at this; /-> this : ∑ x ∈ range 16, |↑(statDigit (table d (tableOf k)) (rowAt (limbOf u l) (a % 16) T) x) - 83886080| ≤ … -/ exact this

end Tape
end

section -- Tape2.Past
/-! The tape before step `j` does not depend on the later random tensors. -/
namespace Tape
open Finset Numerics Chance

variable {d d' : Draw} {c g i j n q s w : ℕ} {tp S S' : ℕ → ℕ}

theorem small_congr (h : ∀ t < n, t < 7 → S t = S' t) : small n S = small n S' := sum_eq fun t _ => by rw [h] <;> omega

theorem tree_congr (h : ∀ t < n, t < 7 → S t = S' t) : minus (small n S) w = minus (small n S') w := by rw [small_congr h]

theorem job_congr (h : ∀ x, x / 128 < s → S x = S' x) (hw : q < 256 ∨ stripAt (strip (jobLeft w)) + 15 * stripLen (strip (jobLeft w)) + 112 < 16 * s) :
    oneJob tp i S q w = oneJob tp i S' q w := by
  obtain hw | hw := hw; /-> hw : q < 256 -/ · simp only [oneJob, hw, if_true]
  --> hw : stripAt (strip (jobLeft w)) + 15 * stripLen (strip (jobLeft w)) + 112 < 16 * s
  have A (z n a b) (_ : a + 8 < 16 * s) : shortDot tp i S 1 z n a b = shortDot tp i S' 1 z n a b := by
    have e (x) (_ : x ≤ 8 * (a % W32) + 66) := h x (by omega)
    --> e : ∀ x ≤ 8 * (a % 4294967296) + 66, S x = S' x
    unfold shortDot; generalize a % W32 = a at e
    --> x✝ : a✝ + 8 < 16 * s;  e : ∀ x ≤ 8 * a + 66, S x = S' x  ⊢ (long)
    simp (disch := (clear * -; omega)) only [funext (halfTile.eq_1 _ _ _ _ _ _), sideOf, rowPairs, Nat.sub_sub, e]
  have B (n a b) (_ : a + 50 < 16 * s) : longDot tp i S 1 n a b = longDot tp i S' 1 n a b := tree_congr fun _ _ _ => A _ _ _ _ (by omega)
  replace hw : rowAt (strip (jobLeft w)) (q / 16 % 16) 0 + 112 < 16 * s := by grw [rowAt, show q / 16 % 16 ≤ 15 by omega]; /-> ⊢ stripAt (strip (jobLeft w)) + (15 * stripLen (strip (jobLeft w)) + 0) + 112 < 16 * s -/ exact hw
  unfold oneJob; generalize rowAt _ _ _ = a at *
  --> a : ℕ;  hw : a + 112 < 16 * s  ⊢ (long)
  simp (disch := omega) only [anyDot, A, B]

theorem piece_congr (n : countOk (fieldLast g) = 1) (h : ∀ t < jobCount g, oneJob tp i S q (job (fieldJob g + t)) = oneJob tp i S' q (job (fieldJob g + t))) :
    piece tp i S q g = piece tp i S' q g := by
  refine congrArg (W30 + ·) (if_ctx_congr .rfl (fun _ => rfl) fun z => ?_)
  --> z : ¬fieldJob g = 0
  --> ⊢ (if fieldLast g < 8 then jobs1 tp i S q (fieldLast g) (fieldJob g) else if fieldLast g < 64 then jobs2 tp i S q (fieldLast g) (fieldJob g) else jobs3 tp i S q (fieldLast g) (fieldJob g)) = if fieldLast g < 8 then jobs1 tp i S' q (fieldLast g) (fieldJob g) else if fieldLast g < 64 then jobs2 tp i S' q (fieldLast g) (fieldJob g) else jobs3 tp i S' q (fieldLast g) (fieldJob g)
  obtain ⟨_, _, _, _, _, _, _⟩ := octal n
  --> left✝² : w✝² < 7;  left✝¹ : w✝¹ < 7;  left✝ : w✝ < 7
  --> right✝ : fieldLast g = w✝² + 8 * w✝¹ + 64 * w✝ ∧ countOf (fieldLast g) = w✝² + 7 * w✝¹ + 49 * w✝ + 1
  rw [jobCount, if_neg z] at h
  --> h : ∀ t < countOf (fieldLast g), oneJob tp i S q (job (fieldJob g + t)) = oneJob tp i S' q (job (fieldJob g + t))
  generalize countOf _ = N, fieldJob g = a at *
  --> N a : ℕ;  h : ∀ t < N, oneJob tp i S q (job (a + t)) = oneJob tp i S' q (job (a + t));  z : ¬a = 0
  --> right✝ : fieldLast g = w✝² + 8 * w✝¹ + 64 * w✝ ∧ N = w✝² + 7 * w✝¹ + 49 * w✝ + 1
  --> ⊢ (if fieldLast g < 8 then jobs1 tp i S q (fieldLast g) a else if fieldLast g < 64 then jobs2 tp i S q (fieldLast g) a else jobs3 tp i S q (fieldLast g) a) = if fieldLast g < 8 then jobs1 tp i S' q (fieldLast g) a else if fieldLast g < 64 then jobs2 tp i S' q (fieldLast g) a else jobs3 tp i S' q (fieldLast g) a
  have A {n y} (_ : a ≤ y ∧ y + min n 6 < a + N) : jobs1 tp i S q n y = jobs1 tp i S' q n y := tree_congr fun t _ _ => by
    --> n y : ℕ;  x✝² : a ≤ y ∧ y + min n 6 < a + N;  t : ℕ;  x✝¹ : t < min n 6 + 1;  x✝ : t < 7
    --> ⊢ oneJob tp i S q (job (y + t)) = oneJob tp i S' q (job (y + t))
    rw [show y + t = a + (y + t - a) by omega, h _ (by omega)]
  have B {n y} (_ : a ≤ y ∧ y + n % 8 + 7 * (n / 8) < a + N) : jobs2 tp i S q n y = jobs2 tp i S' q n y := tree_congr fun _ _ _ => A (by lia)
  split_ifs
  --> h✝ : fieldLast g < 8  ⊢ jobs1 tp i S q (fieldLast g) a = jobs1 tp i S' q (fieldLast g) a
  exacts [A (by lia), B (by lia), tree_congr fun _ _ _ => B (by lia)]

theorem tape_past (P : ∀ k ≤ j, pastOk c k = 1) (hk : rightKind c = 2) (h : ∀ k < j, gDigit d k = gDigit d' k) (hi : i / 16 < stopOf (chainTask c) j) :
    𝕋 i = tape d' (chainTask c) i := by
  induction i using Nat.strong_induction_on generalizing j with | _ i ih =>
  --> ih : ∀ m < i, ∀ {j : ℕ}, (∀ k ≤ j, pastOk c k = 1) → (∀ k < j, gDigit d k = gDigit d' k) → m / 16 < stopOf (chainTask c) j → tape d (chainTask c) m = tape d' (chainTask c) m
  induction j using Nat.strong_induction_on with | _ j jh =>
  --> jh : ∀ m < j, (∀ k ≤ m, pastOk c k = 1) → (∀ k < m, gDigit d k = gDigit d' k) → i / 16 < stopOf (chainTask c) m → tape d (chainTask c) i = tape d' (chainTask c) i
  by_cases lo : i / 16 < if j = 0 then 0 else stopOf (chainTask c) (j - 1)
  --> lo : i / 16 < if j = 0 then 0 else stopOf (chainTask c) (j - 1)
  · split_ifs at lo; /-> h✝ : j = 0;  lo : i / 16 < 0 -/ · omega
    --> h✝ : ¬j = 0;  lo : i / 16 < stopOf (chainTask c) (j - 1)
    exact jh _ (by omega) (fun _ _ => P _ (by omega)) (fun _ _ => h _ (by omega)) lo
  --> lo : ¬i / 16 < if j = 0 then 0 else stopOf (chainTask c) (j - 1)
  obtain ⟨key, B⟩ := (flag.1 (P j le_rfl)).2.resolve_left (by simpa)
  --> key : ∀ x < locStop j, keyStep (keyOf 1 x) < j
  rw [not_lt] at lo
  --> lo : (if j = 0 then 0 else stopOf (chainTask c) (j - 1)) ≤ i / 16
  specialize B _ (Nat.sub_lt_sub_right lo hi)
  simp only [Nat.add_sub_cancel' lo, flag, ↓unhint, jobOf] at B
  rw [tape_eq, tape_eq, ← baseOf, show below 𝕋 i = below (tape d' (chainTask c)) i from
    funext fun x => if_ctx_congr .rfl (fun l => ih x l P h (by omega)) fun _ => rfl]
  --> ⊢ word (below (tape d' (chainTask c)) i) i (locWord d) (zoneOf (baseOf c) (i / 16)) = word (below (tape d' (chainTask c)) i) i (locWord d') (zoneOf (baseOf c) (i / 16))
  have J {tp q w} := @job_congr i q (locStop j) w tp (locWord d) (locWord d') fun x hx => by simp only [locWord, h _ (key _ hx)]
  --> J : ∀ {tp : ℕ → ℕ} {q w : ℕ}, q < 256 ∨ stripAt (strip (jobLeft w)) + 15 * stripLen (strip (jobLeft w)) + 112 < 16 * locStop j → oneJob tp i (locWord d) q w = oneJob tp i (locWord d') q w
  generalize zoneOf _ (i / 16) = z, below _ _ = tp, locWord d = S, locWord d' = S' at B J ⊢
  --> z : ℕ;  tp S S' : ℕ → ℕ
  --> B : zoneLen z = 0 ∨ i / 16 < zoneAt z + 16 * zoneLen z ∧ (zoneKind z ≠ 1 ∨ ∀ f < 2 * zoneLen z, countOk (fieldLast (field (zoneFirst z + f))) = 1 ∧ ∀ t < jobCount (field (zoneFirst z + f)), stripAt (strip (jobLeft (job (fieldJob (field (zoneFirst z + f)) + t)))) + 15 * stripLen (strip (jobLeft (job (fieldJob (field (zoneFirst z + f)) + t)))) + 112 < 16 * locStop j)
  --> J : ∀ {tp : ℕ → ℕ} {q w : ℕ}, … → oneJob tp i S q w = oneJob tp i S' q w
  --> ⊢ word tp i S z = word tp i S' z
  clear * - B J
  refine if_ctx_congr .rfl (fun _ => rfl) fun n => if_ctx_congr .rfl (fun k => ?_) fun _ => rfl
  --> n : ¬zoneLen z = 0;  k : zoneKind z < 2
  --> ⊢ fieldWord tp i S (zoneFirst z + 2 * ((i - 16 * zoneAt z) % 65536 % zoneLen z)) ((i - 16 * zoneAt z) % 65536 / zoneLen z + 256 * zoneKind z) = fieldWord tp i S' (zoneFirst z + 2 * ((i - 16 * zoneAt z) % 65536 % zoneLen z)) ((i - 16 * zoneAt z) % 65536 / zoneLen z + 256 * zoneKind z)
  obtain ⟨_, _ | B⟩ := B.resolve_left n
  --> left✝ : i / 16 < zoneAt z + 16 * zoneLen z;  h✝ : zoneKind z ≠ 1
  · have : (i - 16 * zoneAt z) % 65536 / zoneLen z < 256 := Nat.div_lt_of_lt_mul (by omega)
    simp only [fieldWord, piece, jobs3, jobs2, jobs1, show 256 * zoneKind z = 0 by omega, Nat.add_zero, J (.inl this)]
  --> left✝ : i / 16 < zoneAt z + 16 * zoneLen z
  --> B : ∀ f < 2 * zoneLen z, countOk (fieldLast (field (zoneFirst z + f))) = 1 ∧ ∀ t < jobCount (field (zoneFirst z + f)), stripAt (strip (jobLeft (job (fieldJob (field (zoneFirst z + f)) + t)))) + 15 * stripLen (strip (jobLeft (job (fieldJob (field (zoneFirst z + f)) + t)))) + 112 < 16 * locStop j
  have E (q f hf) := @piece_congr _ i q tp S S' (B f hf).1 fun t ht => J (.inr ((B f hf).2 t ht))
  --> E : ∀ (q f : ℕ), f < 2 * zoneLen z → piece tp i S q (field (zoneFirst z + f)) = piece tp i S' q (field (zoneFirst z + f))
  have := Nat.mod_lt ((i - 16 * zoneAt z) % 65536) (Nat.pos_of_ne_zero n)
  --> this : (i - 16 * zoneAt z) % 65536 % zoneLen z < zoneLen z
  simp (disch := omega) only [fieldWord, Nat.add_assoc, E]

theorem half_past (H : halfOk c s = 1) (h : ∀ i, i / 16 < stopOf (chainTask c) (s / 2) → 𝕋 i = tape d' (chainTask c) i) : half d c s = half d' c s := by
  funext m x y
  --> m x y : ℕ  ⊢ half d c s m x y = half d' c s m x y
  refine if_ctx_congr .rfl (fun k => sum_eq fun l hl => if_ctx_congr .rfl (fun ht => ?_) fun _ => rfl) fun _ => rfl
  --> k : m < outCount c s ∧ x < 32 * rowHalf c s ∧ y < 32 * colHalf c s;  l : ℕ
  --> hl : l < vecLimbs (vecId c s m (x / 16) (y / 16 % 2))
  --> ht : y / 32 < stripLen (limbOf (vecId c s m (x / 16) (y / 16 % 2)) l)
  --> ⊢ twoPow (stripExp (limbOf (vecId c s m (x / 16) (y / 16 % 2)) l)) * (↑(digitAt d (chainTask c) (limbOf (vecId c s m (x / 16) (y / 16 % 2)) l) (x % 16) (y / 32) (y % 16)) - 268435456) = twoPow (stripExp (limbOf (vecId c s m (x / 16) (y / 16 % 2)) l)) * (↑(digitAt d' (chainTask c) (limbOf (vecId c s m (x / 16) (y / 16 % 2)) l) (x % 16) (y / 32) (y % 16)) - 268435456)
  obtain ⟨_, -, -, z⟩ := flag.1 (flag.1 ((flag.1 H).2.1 (x / 16) (by omega) m k.1 (y / 16 % 2) (by omega)) l hl).2
  --> left✝ : stripAt (limbOf (vecId c s m (x / 16) (y / 16 % 2)) l) = 16 * zoneAt (zoneOf (baseOf c) (stripAt (limbOf (vecId c s m (x / 16) (y / 16 % 2)) l) / 16))
  --> z : zoneOk (baseOf c) (stopOf (chainTask c) (s / 2)) (zoneOf (baseOf c) (stripAt (limbOf (vecId c s m (x / 16) (y / 16 % 2)) l) / 16)) (9 * stripLen (limbOf (vecId c s m (x / 16) (y / 16 % 2)) l)) = 1
  have := (flag.1 z).1; have := (div_mod ht (show x % 16 < 16 by omega)).2.2
  --> this✝ : zoneAt (zoneOf (baseOf c) (stripAt (limbOf (vecId c s m (x / 16) (y / 16 % 2)) l) / 16)) + 9 * stripLen (limbOf (vecId c s m (x / 16) (y / 16 % 2)) l) ≤ stopOf (chainTask c) (s / 2)
  --> this : x % 16 * stripLen (limbOf (vecId c s m (x / 16) (y / 16 % 2)) l) + y / 32 < 16 * stripLen (limbOf (vecId c s m (x / 16) (y / 16 % 2)) l)
  rw [digitAt, digitAt, tileAt, h]; /-> ⊢ (stripAt … + 9 * (x % 16 * stripLen … + y / 32) + y % 16 / 2) / 16 < stopOf (chainTask c) (s / 2) -/ omega

end Tape
end

section -- Tape2.Glue
/-! Two half-steps make a step. -/
namespace Tape
open Finset Numerics Chance

variable {d : Draw} {a c j m n s u v x y : ℕ}

@[local congr] theorem sum_range_congr {f g : ℕ → ℝ} (e : m = n) (h : ∀ t < n, f t = g t) : (range m).sum f = (range n).sum g := by
  rw [e]; exact sum_eq h

theorem sum_tiles (f : ℕ → ℝ) : ∑ a ∈ range (dim n j), f (a / 16) = 16 * ∑ I ∈ range (2 * bondHalf n j), f I := …  -- left out, as it's much like another proof

theorem shape (c j) : (kindOf c (2 * j + 1) = leftKind c ∧ kindOf c (2 * j) = rightKind c) ∧
    (32 * rowHalf c (2 * j + 1) = dim (leftKind c) (j + 1) ∧ 32 * colHalf c (2 * j + 1) = dim (rightKind c) j) ∧
    (32 * rowHalf c (2 * j) = dim (rightKind c) j ∧ 32 * colHalf c (2 * j) = dim (leftKind c) j) ∧
    (inCount c (2 * j + 1) = levels c j ∧ outCount c (2 * j + 1) = mixTop c j ∧ inCount c (2 * j) = 1 ∧ outCount c (2 * j) = 1) ∧
    mirrored c (2 * j + 1) = 0 ∧ (mirrored c (2 * j) = 0 ↔ leftKind c ≠ rightKind c) := …  -- left out, as it's much like another proof

theorem shape_succ (c s) : colHalf c (s + 1) = rowHalf c s ∧ rowHalf c (s + 1) = bondHalf (kindOf c (s + 1)) (s / 2 + 1) ∧ segCount c (s + 1) = outCount c s := by
  simp [rowHalf, colHalf, kindOf, segCount, Nat.add_assoc]

noncomputable section

def errMid (c j I V m : ℕ) : ℕ := let e := errOut c (2 * j + 1) m I V; let x := if outId c (2 * j + 1) m I V = 0 then 0 else e; if x = 0 then e else x

theorem errMid_eq (I V) : errMid c j I V m = errOut c (2 * j + 1) m I V := ite_eq_left_iff.2 fun h => if_neg (ite_ne_left_iff.1 h).1

def errGram (c j I J : ℕ) : ℕ := letI e := errOut c (2 * (j + 1)) 0 J I
  e + 4096 * ∑ m ∈ range (mixTop c j), letI u := vec (leftRow c (2 * (j + 1)) J + m)
  ∑ l ∈ range (vecLimbs u), ∑ t ∈ range (stripLen (limbOf u l)), letI x := errMid c j I (2 * t + (J + m) % 2) m
  scaleUp (tileSum (tableOf (rightKind c)) (stripAt (limbOf u l) / 16 + t) * (x / 4096)) (stripExp (limbOf u l) + x % 4096) (1024 + e % 4096)

def rowErr (c j I : ℕ) : ℝ := 256 * rowW c j I ^ 2 * if leftKind c = rightKind c
    then 2 * ∑ J ∈ range (2 * rowHalf c (2 * (j + 1))), if J < I then 0 else (rowW c j J * errReal (errGram c j I J)) ^ 2
    else ∑ m ∈ range (mixTop c j + 1), ∑ V ∈ range (2 * colHalf c (2 * j + 1)), (colW c j m V * errReal (errMid c j I V m)) ^ 2
      + ∑ J ∈ range (2 * rowHalf c (2 * (j + 1))), (colW c j (mixTop c j + 1) J * errReal (errOut c (2 * (j + 1)) 0 J I)) ^ 2

theorem stepErr_eq : stepErr c j = ∑ I ∈ range (2 * rowHalf c (2 * j + 1)), rowErr c j I := rfl

end

namespace Checked
variable (C : Checked) (hc : c < nChains)
include C hc

theorem kinds : leftKind c < 2 ∧ (rightKind c = leftKind c ∨ rightKind c = 3 ∨ rightKind c = 2 ∧ locTiles (chainTask c) = tileCount 1) := by
  obtain ⟨a, b, -⟩ := flag.1 (flag.1 C.2.2 0 (by omega) c hc); /-> a : leftKind c < 2;  b : rightKind c = leftKind c ∨ rightKind c = 3 ∨ rightKind c = 2 ∧ locTiles (chainTask c) = tileCount 1 -/ exact ⟨a, b⟩

theorem past (hj : j ≤ aSites) : pastOk c j = 1 := (flag.1 (flag.1 C.2.2 j (by omega) c hc)).2.2.1

theorem step (hj : j < aSites) : halfOk c (2 * j + 1) = 1 ∧ stepErr c j ≤ 1 ∧ ∀ n, n < aTop j ∨ n < mixTop c j → Level n := by
  obtain ⟨_, _, a, b⟩ := (flag.1 (flag.1 C.2.2 j (by omega) c hc)).2.2.2.2.resolve_left hj.ne
  exact ⟨a, b, fun n _ k hk i hi => flag.1 C.2.1 k hk i hi n (by omega)⟩

theorem plan (hs : s ≤ 2 * aSites) : halfOk c s = 1 := …  -- left out, as it's much like another proof

theorem level (hs : s < 2 * aSites) (hn : n < inCount c (s + 1)) (hm : m < outCount c s) :
    Level (n + m) ∧ (kindOf c (s + 1) < 2 ∨ kindOf c (s + 1) < 4 ∧ rightKind c = kindOf c (s + 1) ∧ n + m < mixTop c (s / 2)) := by
  have := C.kinds hc
  --> this : leftKind c < 2 ∧ (rightKind c = leftKind c ∨ rightKind c = 3 ∨ rightKind c = 2 ∧ locTiles (chainTask c) = tileCount 1)
  have L (j hj) := (C.step (j := j) hc hj).2.2 (n + m)
  --> L : ∀ j < aSites, n + m < aTop j ∨ n + m < mixTop c j → Level (n + m)
  grind [inCount, outCount, kindOf]

variable (ok : tapeOk d (chainTask c) = 1)
include ok

theorem valids : Valid d (tableOf (kindOf c s)) := by
  unfold tableOf; split
  --> h✝ : kindOf c s = 2  ⊢ Valid d 1
  exacts [loc_valid ok (by have := C.kinds hc; grind [kindOf]), C.valid]

theorem half (hs : s ≤ 2 * aSites) : Half d c s := …  -- left out, as it's proved elsewhere

theorem number (hs : s < 2 * aSites) (hn : n < inCount c (s + 1)) (hx : x < 32 * rowHalf c (s + 1)) (hy : y < 32 * colHalf c (s + 1)) :
    number d c (16 * (x % 16) + y % 16) (s + 1) (x / 16) (y / 16) n = ∑ g ∈ range (outCount c s), ∑ b ∈ range (32 * colHalf c s),
      op d (kindOf c (s + 1)) (s / 2) (n + g) x b * Tape.half d c s g y b := by
  simp only [Tape.number, shape_succ, segDot, show (16 * (x % 16) + y % 16) / 16 = x % 16 ∧ (16 * (x % 16) + y % 16) % 16 = y % 16 by omega] at hx hy ⊢
  --> hx : x < 32 * bondHalf (kindOf c (s + 1)) (s / 2 + 1);  hy : y < 32 * rowHalf c s
  --> ⊢ ∑ g ∈ range (outCount c s), ∑ t ∈ range (colHalf c (s + 1 - 1)), ∑ t_1 ∈ range 16, statVec (table d (tableOf (kindOf c (s + 1)))) (vec (leftRow c (s + 1) (x / 16) + n + g)) (x % 16) t t_1 * tapeVec d (chainTask c) (rightVec (vecRow c (s + 1 - 1) (y / 16)) (x / 16 + n) g) (y % 16) t t_1 = …
  refine sum_eq fun g hg => .symm <| sum_parity (x / 16 + (n + g)) _ fun b hb => ?_
  --> g : ℕ;  hg : g < outCount c s;  b : ℕ;  hb : b < 32 * colHalf c s
  --> ⊢ … = if b / 16 % 2 = (x / 16 + (n + g)) % 2 then statVec (table d (tableOf (kindOf c (s + 1)))) (vec (leftRow c (s + 1) (x / 16) + n + g)) (x % 16) (b / 32) (b % 16) * tapeVec d (chainTask c) (rightVec (vecRow c (s + 1 - 1) (y / 16)) (x / 16 + n) g) (y % 16) (b / 32) (b % 16) else 0
  obtain ⟨L, k⟩ := C.level hc hs hn hg
  --> L : Level (n + g)
  --> k : kindOf c (s + 1) < 2 ∨ kindOf c (s + 1) < 4 ∧ rightKind c = kindOf c (s + 1) ∧ n + g < mixTop c (s / 2)
  rw [op_eq C (C.valids hc ok) L hc k (by omega) hx hb, Tape.half, if_pos ⟨hg, hy, hb⟩, statMat]
  --> ⊢ (if b / 16 % 2 = (x / 16 + (n + g)) % 2 then statVec … (statId (kindOf c (s + 1)) (s / 2) (n + g) (x / 16)) (x % 16) (b / 32) (b % 16) else 0) * tapeVec d (chainTask c) (vecId c s g (y / 16) (b / 16 % 2)) (y % 16) (b / 32) (b % 16) = if b / 16 % 2 = (x / 16 + (n + g)) % 2 then statVec (table d (tableOf (kindOf c (s + 1)))) … (x % 16) (b / 32) (b % 16) * … else 0
  simp +contextual [leftRow, rightVec, statId, vecId, Nat.add_assoc]

theorem symm (e : leftKind c = rightKind c) (hj : j ≤ aSites) (a u) : X d c j a u = X d c j u a :=
  have s := e ▸ shape c j; (C.half hc ok (by omega)).symm (by omega) (by omega)

variable (hj : j < aSites) (ha : a < dim (leftKind c) (j + 1))
include hj ha

theorem first (hv : v < dim (rightKind c) j) : (∀ m < mixTop c j, Near (Z d c j m a v) (mixedT d c j m a v) (errReal (errMid c j (a / 16) (v / 16) m))) ∧
    ∑ n ∈ range (levels c j), |mix c j (mixTop c j) n * T d c j n a v| ≤ errReal (errMid c j (a / 16) (v / 16) (mixTop c j)) := by
  have H := C.half hc ok (s := 2 * j + 1) (by omega)
  --> H : Half d c (2 * j + 1)
  have e (n) := C.number hc ok (s := 2 * j) (n := n) (x := a) (y := v) (by omega)
  --> e : ∀ n < inCount c (2 * j + 1), a < 32 * rowHalf c (2 * j + 1) → v < 32 * colHalf c (2 * j + 1) → Tape.number d c (16 * (a % 16) + v % 16) (2 * j + 1) (a / 16) (v / 16) n = ∑ g ∈ range (outCount c (2 * j)), ∑ b ∈ range (32 * colHalf c (2 * j)), op d (kindOf c (2 * j + 1)) (2 * j / 2) (n + g) a b * Tape.half d c (2 * j) g v b
  have N (m) := H.near (m := m) (x := a) (y := v)
  have B := H.tail (x := a) (y := v)
  --> B : a < 32 * rowHalf c (2 * j + 1) → v < 32 * colHalf c (2 * j + 1) → mirrored c (2 * j + 1) = 0 → ∑ n ∈ range (inCount c (2 * j + 1)), |mixOf c (2 * j + 1) (outCount c (2 * j + 1)) n * Tape.number d c (16 * (a % 16) + v % 16) (2 * j + 1) (a / 16) (v / 16) n| ≤ errReal (errOut c (2 * j + 1) (outCount c (2 * j + 1)) (a / 16) (v / 16))
  simp [shape, ha, hv] at e
  --> e : ∀ n < levels c j, … = ∑ t ∈ range (dim (leftKind c) j), op d (leftKind c) j n a t * Tape.half d c (2 * j) 0 v t
  simp +contextual [shape, ha, hv, e, mixOf, diagOf, Nat.mul_add_div, -abs_mul] at N B
  --> N : ∀ m < mixTop c j, Near (Tape.half d c (2 * j + 1) m a v) (∑ t ∈ range (levels c j), mix c j m t * ∑ t_1 ∈ range (dim (leftKind c) j), op d (leftKind c) j t a t_1 * Tape.half d c (2 * j) 0 v t_1) (errReal (errOut c (2 * j + 1) m (a / 16) (v / 16)))
  --> B : ∑ t ∈ range (levels c j), |mix c j (mixTop c j) t * ∑ t_1 ∈ range (dim (leftKind c) j), op d (leftKind c) j t a t_1 * Tape.half d c (2 * j) 0 v t_1| ≤ errReal (errOut c (2 * j + 1) (mixTop c j) (a / 16) (v / 16))
  simp only [errMid_eq]; /-> ⊢ (∀ m < mixTop c j, Near (Z d c j m a v) (mixedT d c j m a v) (errReal (errOut c (2 * j + 1) m (a / 16) (v / 16)))) ∧ … ≤ errReal (errOut c (2 * j + 1) (mixTop c j) (a / 16) (v / 16)) -/ exact ⟨N, B⟩

theorem second (hu : u < dim (rightKind c) (j + 1)) (h : leftKind c ≠ rightKind c ∨ a ≤ u) :
    |defect d c j (Z d c j) a u| ≤ errReal (errOut c (2 * (j + 1)) 0 (u / 16) (a / 16)) := by
  have e := C.number hc ok (s := 2 * j + 1) (n := 0) (x := u) (y := a) (by omega)
  --> e : 0 < inCount c (2 * j + 1 + 1) → u < 32 * rowHalf c (2 * j + 1 + 1) → a < 32 * colHalf c (2 * j + 1 + 1) → Tape.number d c (16 * (u % 16) + a % 16) (2 * j + 1 + 1) (u / 16) (a / 16) 0 = ∑ g ∈ range (outCount c (2 * j + 1)), ∑ b ∈ range (32 * colHalf c (2 * j + 1)), op d (kindOf c (2 * j + 1 + 1)) ((2 * j + 1) / 2) (0 + g) u b * Tape.half d c (2 * j + 1) g a b
  have N := (C.half hc ok (s := 2 * (j + 1)) (by omega)).near (m := 0) (x := u) (y := a)
  simp [show 2 * j + 1 + 1 = 2 * (j + 1) from rfl, shape, ha, hu, h, mixOf, diagOf, Nat.mul_add_div] at e N
  --> e : Tape.number d c (16 * (u % 16) + a % 16) (2 * (j + 1)) (u / 16) (a / 16) 0 = ∑ t ∈ range (mixTop c j), ∑ t_1 ∈ range (dim (rightKind c) j), op d (rightKind c) j t u t_1 * Tape.half d c (2 * j + 1) t a t_1
  --> N : Near (Tape.half d c (2 * (j + 1)) 0 u a - if a = u then if diagExp c (j + 1) (a / 16) = 0 then 0 else twoPow (diagExp c (j + 1) (a / 16)) else 0) (Tape.number d c (16 * (u % 16) + a % 16) (2 * (j + 1)) (u / 16) (a / 16) 0) (errReal (errOut c (2 * (j + 1)) 0 (u / 16) (a / 16)))
  refine N.of ?_ rfl
  --> ⊢ X d c (j + 1) a u - pad c (j + 1) a u - ∑ m ∈ range (mixTop c j), ∑ v ∈ range (dim (rightKind c) j), op d (rightKind c) j m u v * Z d c j m a v = (Tape.half d c (2 * (j + 1)) 0 u a - if a = u then if diagExp c (j + 1) (a / 16) = 0 then 0 else twoPow (diagExp c (j + 1) (a / 16)) else 0) - Tape.number d c (16 * (u % 16) + a % 16) (2 * (j + 1)) (u / 16) (a / 16) 0
  simp [e, pad, ite_and, X, Z]

theorem both (hu : u < dim (rightKind c) (j + 1)) (h : a ≤ u) : |defect d c j (mixedT d c j) a u| ≤ errReal (errGram c j (a / 16) (u / 16)) := by
  grw [errGram, errReal_add, ← C.second hc ok hj ha hu (.inr h), ← sub_le_iff_le_add', abs_sub_abs_le_abs_sub, defect, defect, sub_sub_sub_cancel_left,
    Nat.cast_sum, mul_sum]
  refine Near.sum fun m hm => ?_
  --> m : ℕ;  hm : m < mixTop c j  ⊢ (long)
  have L := (C.step hc hj).2.2 m (.inr hm)
  --> L : Level m  ⊢ (long)
  have V := (shape c 0).1.2 ▸ C.valids hc ok
  --> V : Valid d (tableOf (rightKind c))  ⊢ (long)
  have := C.kinds hc
  --> this : leftKind c < 2 ∧ (rightKind c = leftKind c ∨ rightKind c = 3 ∨ rightKind c = 2 ∧ locTiles (chainTask c) = tileCount 1)
  --> ⊢ (long)
  refine .mono (.sum fun v hv => ?_) <| (spread_le (a := u) (u := vec (leftRow c (2 * (j + 1)) (u / 16) + m)) (E := (errReal <| errMid c j (a / 16) · m))
    V (L _ (by omega) j hj _ (by unfold dim at hu; omega)) (by simp [statId, leftRow, shape, show (2 * (j + 1) - 1) / 2 = j by omega])
    fun _ => mul_nonneg (twoPow_pos _).le (Nat.cast_nonneg _)).trans ?_
  --> v : ℕ;  hv : v < dim (rightKind c) j
  --> ⊢ Near (op d (rightKind c) j m u v * Z d c j m a v) (op d (rightKind c) j m u v * mixedT d c j m a v) (|statMat (table d (tableOf (rightKind c))) (rightKind c) j m u v| * errReal (errMid c j (a / 16) (v / 16) m))
  · rw [← op_eq C V L hc (by omega) hj hu hv]; /-> ⊢ Near … … (|op d (rightKind c) j m u v| * …) -/ exact ((C.first hc ok hj ha hv).1 m hm).mul _
  simp only [Nat.cast_sum, mul_sum]
  refine sum_le_sum fun l _ => sum_le_sum fun t _ => ?_
  --> l : ℕ;  x✝¹ : l ∈ range (vecLimbs (vec (leftRow c (2 * (j + 1)) (u / 16) + m)));  t : ℕ
  --> x✝ : t ∈ range (stripLen (limbOf (vec (leftRow c (2 * (j + 1)) (u / 16) + m)) l))  ⊢ (long)
  generalize errMid _ _ _ _ _ = x, stripExp _ = y, errOut _ _ _ _ _ = e
  --> x y e : ℕ
  --> ⊢ twoPow y * ↑(tileSum (tableOf (rightKind c)) (stripAt (limbOf (vec (leftRow c (2 * (j + 1)) (u / 16) + m)) l) / 16 + t)) * errReal x ≤ twoPow (e % 4096) * ↑(scaleUp (tileSum (tableOf (rightKind c)) (stripAt (limbOf (vec (leftRow c (2 * (j + 1)) (u / 16) + m)) l) / 16 + t) * (x / 4096)) (y + x % 4096) (1024 + e % 4096))
  exact le_of_eq_of_le (by push_cast [errReal]; ring) (le_up (z := twoPow y * twoPow (x % 4096)) (by clear * -; /-> ⊢ twoPow y * twoPow (x % 4096) = twoPow (e % 4096) * twoPow (y + x % 4096) / twoPow (1024 + e % 4096) -/ two_pow))

omit ha

theorem gram (e : leftKind c = rightKind c) (top : mixTop c j = levels c j) (S : ∀ m < levels c j, ∀ n < levels c j, mix c j m n = mix c j n m) :
    GramStep d c j := …  -- left out, as it's much like another proof

theorem sketch (e : 2 ≤ rightKind c) : SketchStep d c j := by
  have l : leftKind c ≠ rightKind c := by have := C.kinds hc; /-> this : leftKind c < 2 ∧ (rightKind c = leftKind c ∨ rightKind c = 3 ∨ rightKind c = 2 ∧ locTiles (chainTask c) = tileCount 1) -/ omega
  refine le_trans (b := ∑ a ∈ range (dim (leftKind c) (j + 1)), rowErr c j (a / 16) / 16) (sum_le_sum fun a ha => ?_) ?_
  swap; /-> ⊢ ∑ a ∈ range (dim (leftKind c) (j + 1)), rowErr c j (a / 16) / 16 ≤ 1 -/ simpa [← sum_div, sum_tiles, stepErr_eq, shape_succ, shape] using (C.step hc hj).2.1
  --> a : ℕ;  ha : a ∈ range (dim (leftKind c) (j + 1))  ⊢ (long)
  rw [mem_range] at ha
  --> ha : a < dim (leftKind c) (j + 1)  ⊢ (long)
  have k {j} {f g : ℕ → ℝ} (w : ℕ → ℝ) (h : ∀ v < dim (rightKind c) j, |f v| ≤ g (v / 16)) :
      ∑ v ∈ range (dim (rightKind c) j), (w (v / 16) * f v) ^ 2 ≤ 16 * ∑ V ∈ range (2 * bondHalf (rightKind c) j), (w V * g V) ^ 2 := by
    rw [← sum_tiles]; /-> ⊢ … ≤ ∑ a ∈ range (dim (rightKind c) j), (w (a / 16) * g (a / 16)) ^ 2 -/ exact sum_le_sum fun v hv => by grw [mul_pow, ← sq_abs (f v), h v (mem_range.1 hv), mul_pow]
  have F (v) := C.first (v := v) hc ok hj ha
  --> F : ∀ v < dim (rightKind c) j, (∀ m < mixTop c j, Near (Z d c j m a v) (mixedT d c j m a v) (errReal (errMid c j (a / 16) (v / 16) m))) ∧ ∑ n ∈ range (levels c j), |mix c j (mixTop c j) n * T d c j n a v| ≤ errReal (errMid c j (a / 16) (v / 16) (mixTop c j))
  --> ⊢ (long)
  grw [k (g := (errReal <| errOut c _ 0 · _)) _ fun u hu => C.second hc ok hj ha hu (by omega),
    k (g := (errReal <| errMid c j _ · _)) _ fun v hv => (abs_sum_of_nonneg' fun _ => abs_nonneg _).trans_le (F v hv).2,
    sum_le_sum fun m hm => k (g := (errReal <| errMid c j _ · _)) (colW c j m) fun v hv => (F v hv).1 m (mem_range.1 hm)]
  simp [rowErr, l, shape_succ, rowHalf, shape, sum_range_succ, Nat.mul_add_div, ← mul_sum]; linarith

end Checked

theorem correct (C : Checked) : Correct := …  -- left out, as it's much like another proof

end Tape
end
```
